# SiO¹⁸⁺: fourth level: bounds proved in Lean

## Problem

I want rigorous lower and upper bounds on the fourth lowest energy level, in hartree, of SiO¹⁸⁺ with its nuclei 1.5 bohr apart, among states with the symmetry ³Σ⁺ (total spin 1, orbital angular momentum 0 about the axis, even under reflection in a plane that contains the axis). Each multiplet counts as one level. The Hamiltonian is the nonrelativistic Coulomb one, with fixed point nuclei, and the energy includes their repulsion. The Lean file below gives their positions in bohr.

## Result

The exact value is between -176.4251374 and -176.4250543. The bounds differ by 4.7e-7 of the size of the lower one.

## The claim in Lean 4

```lean
import Mathlib

open MeasureTheory

abbrev Space := EuclideanSpace ℝ (Fin 3)

/-- `N` quantum particles: their masses, their potential energy, and a condition on their wave function. -/
structure Particles (N : ℕ) where
  mass : Fin N → ℝ
  potential : (Fin N → Space) → ℝ
  Allowed : ((Fin N → Space) → ℝ) → Prop

def Particles.IsState {N : ℕ} (S : Particles N) (ψ : (Fin N → Space) → ℝ) : Prop :=
  ContDiff ℝ (⊤ : ℕ∞) ψ ∧ HasCompactSupport ψ ∧ S.Allowed ψ ∧ ∫ x, ψ x ^ 2 = 1

noncomputable def kinetic {N : ℕ} (mass : Fin N → ℝ) (ψ : (Fin N → Space) → ℝ)
    (x : Fin N → Space) : ℝ :=
  ∑ i, ∑ k, fderiv ℝ ψ x (Pi.single i (EuclideanSpace.single k 1)) ^ 2 / (2 * mass i)

noncomputable def Particles.energy {N : ℕ} (S : Particles N) (ψ : (Fin N → Space) → ℝ) : ℝ :=
  ∫ x, (kinetic S.mass ψ x + S.potential x * ψ x ^ 2)

noncomputable def Particles.groundEnergy {N : ℕ} (S : Particles N) : ℝ :=
  sInf (S.energy '' {ψ | S.IsState ψ})

/-- The Pauli principle for electrons, of which the first `up` have spin up and the rest spin down. -/
def Pauli {N : ℕ} (up : ℕ) (ψ : (Fin N → Space) → ℝ) : Prop :=
  ∀ i j : Fin N, i ≠ j → (i.val < up ↔ j.val < up) → ∀ x, ψ (x ∘ Equiv.swap i j) = -ψ x

/-- The Coulomb energy of electrons at `x`, among nuclei given as (charge, position). -/
noncomputable def coulomb {N : ℕ} (nuclei : List (ℝ × Space)) (x : Fin N → Space) : ℝ :=
  ∑ i, ((∑ j ∈ Finset.Iio i, 1 / ‖x i - x j‖) - (nuclei.map fun n => n.1 / ‖x i - n.2‖).sum)

/-- The Coulomb repulsion of the nuclei, with each pair counted once. -/
noncomputable def nuclearRepulsion : List (ℝ × Space) → ℝ
  | [] => 0
  | n :: rest => (rest.map fun m => n.1 * m.1 / ‖n.2 - m.2‖).sum + nuclearRepulsion rest

/-- `N` electrons, `up` of them with spin up, among fixed nuclei. -/
noncomputable def molecule (N up : ℕ) (nuclei : List (ℝ × Space)) : Particles N where
  mass _ := 1
  potential x := coulomb nuclei x + nuclearRepulsion nuclei
  Allowed := Pauli up

/-- The same particles, with a further condition on their wave function. -/
def Particles.restrict {N : ℕ} (S : Particles N) (P : ((Fin N → Space) → ℝ) → Prop) : Particles N :=
  { S with Allowed := fun ψ => S.Allowed ψ ∧ P ψ }

/-- The same particles, with `V` added to their potential energy. -/
def Particles.perturb {N : ℕ} (S : Particles N) (V : (Fin N → Space) → ℝ) : Particles N :=
  { S with potential := fun x => S.potential x + V x }

/-- The energy levels, by the min-max principle. They are counted from 0, with multiplicity. -/
noncomputable def Particles.level {N : ℕ} (S : Particles N) (k : ℕ) : ℝ :=
  sInf {E | ∃ ψ : Fin (k + 1) → (Fin N → Space) → ℝ, ∀ c : Fin (k + 1) → ℝ, ∑ a, c a ^ 2 = 1 →
    S.IsState (∑ a, c a • ψ a) ∧ S.energy (∑ a, c a • ψ a) ≤ E}

noncomputable def mean {N : ℕ} (f ψ : (Fin N → Space) → ℝ) : ℝ :=
  ∫ x, f x * ψ x ^ 2

/-- The value of `A` in the ground state, or its least value if there are several: the lower limit of
`A ψ` as the energy of `ψ` tends to the lowest. -/
noncomputable def Particles.groundValue {N : ℕ} (S : Particles N) (A : ((Fin N → Space) → ℝ) → ℝ) : ℝ :=
  sSup {a | ∃ ε > 0, ∀ ψ, S.IsState ψ → S.energy ψ ≤ S.groundEnergy + ε → a ≤ A ψ}

/-- Fock's condition that the spin can't be raised. With `Pauli up`, it makes the total spin exactly `up - N / 2`. -/
def PureSpin {N : ℕ} (up : ℕ) (ψ : (Fin N → Space) → ℝ) : Prop :=
  ∀ j : Fin N, up ≤ j.val → ∀ x, ψ x = ∑ i : Fin N with i.val < up, ψ (x ∘ Equiv.swap i j)

/-- Applying `g` to all the positions at once multiplies `ψ` by `s`. -/
def HasSign {N : ℕ} (g : Space → Space) (s : ℝ) (ψ : (Fin N → Space) → ℝ) : Prop :=
  ∀ x, ψ (g ∘ x) = s * ψ x

noncomputable def rotateAboutZ (θ : ℝ) (r : Space) : Space :=
  !₂[Real.cos θ * r 0 - Real.sin θ * r 1, Real.sin θ * r 0 + Real.cos θ * r 1, r 2]

/-- `ψ` combines only the total orbital angular momenta `m` and `-m` about the z axis. -/
def HasAxialMomentum {N : ℕ} (m : ℕ) (ψ : (Fin N → Space) → ℝ) : Prop :=
  ∀ θ x, ψ (rotateAboutZ θ ∘ x) + ψ (rotateAboutZ (-θ) ∘ x) = 2 * Real.cos (m * θ) * ψ x

noncomputable def nuclei : List (ℝ × Space) :=
  [(14, !₂[0, 0, -0.545]), (8, !₂[0, 0, 0.955])]

noncomputable def states : Particles 4 :=
  (molecule 4 3 nuclei).restrict fun ψ =>
    PureSpin 3 ψ ∧
    HasAxialMomentum 0 ψ ∧
    HasSign (fun r => !₂[r 0, -r 1, r 2]) 1 ψ

noncomputable def quantity : ℝ :=
  states.level 3

def Claim (bound : ℝ) : Prop :=
  bound ≤ quantity
```

## Numerical facts

These assertions were checked in ball arithmetic. The proof assumes them, as the proposition `Facts` about exact real numbers, with their definitions in the namespace `Numerics`. A body of `...` stands for an array in the certificate.

```python
bits = 128

# ---- Sizes and scalars.
def dNat(k: Nat) -> Nat: ...
def dReal(k: Nat) -> Real: ...
nItem = dNat(0)
nList = dNat(1)
nRow = dNat(2)
nOut = dNat(3)
nBas = dNat(4)

# ---- Elementary Gaussian integrals.
cPi = pi
def Pw(x: Real) -> Real:
    return x * sqrt(x)
def Nv(s: Real, d: Real) -> Real:
    return exp(-d / s) / Pw(cPi * s)
def Rw(s: Real, d: Real) -> Real:
    x = d / s
    return 2 / sqrt(cPi * s) * boys(0, x) if x < 0.00000000000000001 else erf(sqrt(x)) / sqrt(d)
def Rr(s: Real, d: Real) -> Real:
    return (s / 2 + d) * Rw(s, d) + s * exp(-(d / s)) / sqrt(cPi * s)
def Zn(k: Nat) -> Real:
    return -0.545 if k % 2 == 0 else 0.955
def Sq3(x: Real, y: Real, z: Real) -> Real:
    return x * x + y * y + z * z
def Rad(k: Nat, s: Real, d: Real) -> Real:
    return Rw(s, d) if k < 4 else Rr(s, d) if k < 6 else 1.5 * s + d
def Prim1(k: Nat, s: Real, x: Real, y: Real, z: Real, t: Real, X: Real, Y: Real, Z: Real) -> Real:
    u = s + t
    d = Sq3(x - X, y - Y, z - Z)
    return Nv(u, d) * (1 if k == 0 else (6 - 4 * (d / u)) / u if k == 1 else (60 - 80 * (d / u) + 16 * (d / u) ** 2) / u ** 2 if k == 8 else
        Rad(k, s * t / u, Sq3(x + s / u * (X - x), y + s / u * (Y - y), z + s / u * (Z - z) - Zn(k))))
cPi3 = pi ** 3
def Prim2(k: Nat, a: Real, o: Real, b: Real, m: Real, n: Real, A: Real, O: Real, B: Real, M: Real, N: Real) -> Real:
    p = a * b - o * o
    q = A * B - O * O
    D = (a + A) * (b + B) - (o + O) * (o + O)
    d = m - M
    e = n - N
    r = (a * q + A * p) / D
    s = (o * q + O * p) / D
    w = r * d + s * e
    def u(i: Nat) -> Real:
        return (M + ((b + B) * (a * d + o * e) - (o + O) * (o * d + b * e)) / D if i == 0 else
                N + ((a + A) * (o * d + b * e) - (o + O) * (a * d + o * e)) / D)
    return cPi3 / Pw(D) * exp(-(d * w + e * (s * d + (b * q + B * p) / D * e))) * (1 if k == 0 else 6 * r - 4 * w * w if k == 1 else
        Rw((a + A + (b + B) + 2 * (o + O)) / D, (u(0) - u(1)) ** 2) if k == 4 else Rw((b + B) / D, (u(0) - Zn(k)) ** 2))

# ---- The library of Gaussian sums. A reference is twice an item's number, plus one to exchange its two variables.
def iOff(i: Nat) -> Nat: ...
def iLen(i: Nat) -> Nat: ...
def iAr(i: Nat) -> Nat: ...
def aDat(k: Nat, c: Nat) -> Real: ...
def Raw(i: Nat, k: Nat, c: Nat) -> Real:
    return aDat(iOff(i) + k, c)
assert all((iAr(i) != 1 or (0 < Raw(i, k, 1) and Raw(i, k, 2) == 0 and Raw(i, k, 3) == 0)) and
           (iAr(i) != 2 or (0 < Raw(i, k, 1) and 0 < Raw(i, k, 3) and 0 < Raw(i, k, 1) * Raw(i, k, 3) - Raw(i, k, 2) * Raw(i, k, 2)))
           for i in range(nItem) for k in range(iLen(i)))
assert iLen(1) == 1 and Raw(1, 0, 0) == 1 and Raw(1, 0, 1) == 0 and Raw(1, 0, 2) == 0 and Raw(1, 0, 3) == 0

# Items 2, 3 and 4 are the orbitals, which are made exactly orthonormal here.
def Ov(m: Nat, i: Nat, l: Nat, j: Nat) -> Real:
    return Pw(cPi * (1 / Raw(m, i, 1))) * Pw(cPi * (1 / Raw(l, j, 1))) * Nv(1 / Raw(m, i, 1) + 1 / Raw(l, j, 1), (Raw(m, i, 4) - Raw(l, j, 4)) ** 2)
normC = sum(Raw(4, i, 0) * sum(Ov(4, i, 4, j) * Raw(4, j, 0) for j in range(iLen(4))) for i in range(iLen(4)))
@table(iLen(4))
def CoC(i: Nat) -> Real:
    return Raw(4, i, 0) / sqrt(normC)
def OvC(m: Nat, i: Nat) -> Real:
    return sum(Ov(m, i, 4, j) * CoC(j) for j in range(iLen(4)))
@table(iLen(2))
def PreA(i: Nat) -> Real:
    return Raw(2, i, 0) - (sum(Raw(2, j, 0) * OvC(2, j) for j in range(iLen(2))) / OvC(2, 0) if i == 0 else 0)
normA = sum(PreA(i) * sum(Ov(2, i, 2, j) * PreA(j) for j in range(iLen(2))) for i in range(iLen(2)))
@table(iLen(2))
def CoA(i: Nat) -> Real:
    return PreA(i) / sqrt(normA)
def OvA(i: Nat) -> Real:
    return sum(Ov(3, i, 2, j) * CoA(j) for j in range(iLen(2)))
ovBC = sum(Raw(3, j, 0) * OvC(3, j) for j in range(iLen(3)))
ovBA = sum(Raw(3, j, 0) * OvA(j) for j in range(iLen(3)))
detB = OvC(3, 0) * OvA(1) - OvC(3, 1) * OvA(0)
@table(iLen(3))
def PreB(i: Nat) -> Real:
    return Raw(3, i, 0) - ((ovBC * OvA(1) - ovBA * OvC(3, 1)) / detB if i == 0 else 0) - ((OvC(3, 0) * ovBA - OvA(0) * ovBC) / detB if i == 1 else 0)
normB = sum(PreB(i) * sum(Ov(3, i, 3, j) * PreB(j) for j in range(iLen(3))) for i in range(iLen(3)))
@table(iLen(3))
def CoB(i: Nat) -> Real:
    return PreB(i) / sqrt(normB)
assert 4 < nItem and iAr(2) == 1 and iAr(3) == 1 and iAr(4) == 1 and 0 < normA and 0 < normB and 0 < normC and OvC(2, 0) != 0 and detB != 0 and 0 < iLen(2) and 1 < iLen(3)

def Len(r: Nat) -> Nat:
    return iLen(r // 2)
def Ar(r: Nat) -> Nat:
    return iAr(r // 2) if r // 2 < nItem and (r % 2 == 0 or iAr(r // 2) == 2) else 0
def Co(r: Nat, i: Nat) -> Real:
    return CoA(i) if r // 2 == 2 else CoB(i) if r // 2 == 3 else CoC(i) if r // 2 == 4 else Raw(r // 2, i, 0)
def At(r: Nat, i: Nat, c: Nat) -> Real:
    return Raw(r // 2, i, c if r % 2 == 0 else 4 - c if c < 4 else 9 - c)
def Tr(r: Nat) -> Nat:
    return r + 1 - 2 * (r % 2)
def Ob(m: Nat) -> Nat:
    return 4 + 2 * min(m, 2)
def Wt(r: Nat, i: Nat) -> Real:
    return Co(r, i) * Pw(cPi * (1 / At(r, i, 1)))
def G1s(k: Nat, r: Nat, x: Real, y: Real, s: Nat, X: Real, Y: Real) -> Real:
    return sum(Wt(r, i) * sum(Prim1(k, 1 / At(r, i, 1), x, y, At(r, i, 4), 1 / At(s, j, 1), X, Y, At(s, j, 4)) * Wt(s, j) for j in range(Len(s))) for i in range(Len(r)))
def G1(k: Nat, r: Nat, s: Nat) -> Real:
    return G1s(k, r, 0, 0, s, 0, 0)
def G2a(k: Nat, r: Nat, A: Real, O: Real, B: Real, M: Real, N: Real) -> Real:
    return sum(Co(r, i) * Prim2(k, At(r, i, 1), At(r, i, 2), At(r, i, 3), At(r, i, 4), At(r, i, 5), A, O, B, M, N) for i in range(Len(r)))
def G2(k: Nat, r: Nat, s: Nat) -> Real:
    return sum(Co(s, j) * G2a(k, r, At(s, j, 1), At(s, j, 2), At(s, j, 3), At(s, j, 4), At(s, j, 5)) for j in range(Len(s)))
def G3(k: Nat, r: Nat, f: Nat, g: Nat) -> Real:
    return sum(Co(f, i) * sum(Co(g, j) * G2a(k, r, At(f, i, 1), 0, At(g, j, 1), At(f, i, 4), At(g, j, 4)) for j in range(Len(g))) for i in range(Len(f)))
def Self0(r: Nat, k: Nat) -> Real:
    return G1(k, r, r) if Ar(r) == 1 else G2(k, r, r) if Ar(r) == 2 else 0
@table(2 * nItem, 2)
def SelfT(r: Nat, k: Nat) -> Real:
    return Self0(r, k) if Len(r) < 560 else 0
def Self(r: Nat, k: Nat) -> Real:
    return SelfT(r, k) if Len(r) < 560 else Self0(r, k)
def Nrm(r: Nat) -> Real:
    return sqrt(Self(r, 0))
def Dis1(r: Nat, s: Nat) -> Real:
    return 0 if r == s else sqrt(Self(r, 0) - 2 * G1(0, r, s) + Self(s, 0))
def Dis2(r: Nat, s: Nat) -> Real:
    return 0 if r == s else sqrt(Self(r, 0) - 2 * G2(0, r, s) + Self(s, 0))
def H1(e: Real, r: Nat, s: Nat) -> Real:
    return 1 / 2 * G1(1, r, s) - 14 * G1(2, r, s) - 8 * G1(3, r, s) - e * G1(0, r, s)

# ---- A basis of shifted one-electron items, and the products of two of them.
def bItem(p: Nat) -> Nat: ...
def bPos(p: Nat, c: Nat) -> Real: ...
assert 9 <= nBas and all(Ar(bItem(p)) == 1 for p in range(nBas)) and all(bPos(p, 0) == 0 and bPos(p, 1) == 0 for p in range(9)) and all(bItem(p) == Ob(p) for p in range(3))
def DLen(p: Nat, q: Nat) -> Nat:
    return Len(bItem(p)) * Len(bItem(q))
def DMul(p: Nat, q: Nat, k: Nat) -> Nat:
    n = Len(bItem(q))
    return 1 if p != q or k % n == k // n else 2 if k % n < k // n else 0
def Den(p: Nat, q: Nat, k: Nat, c: Nat) -> Real:
    i = k // Len(bItem(q))
    j = k % Len(bItem(q))
    s = 1 / At(bItem(p), i, 1)
    t = 1 / At(bItem(q), j, 1)
    return (bPos(p, c) + s / (s + t) * (bPos(q, c) - bPos(p, c)) if c < 2 else
            At(bItem(p), i, 4) + s / (s + t) * (At(bItem(q), j, 4) - At(bItem(p), i, 4)) if c == 2 else s * t / (s + t) if c == 3 else
            DMul(p, q, k) * (Wt(bItem(p), i) * Wt(bItem(q), j) * Nv(s + t, Sq3(bPos(p, 0) - bPos(q, 0), bPos(p, 1) - bPos(q, 1), At(bItem(p), i, 4) - At(bItem(q), j, 4)))))
def DenR(p: Nat, q: Nat, r: Nat, s: Nat) -> Real:
    @table(DLen(p, q), 5)
    def A(k: Nat, c: Nat) -> Real:
        return Den(p, q, k, c)
    @table(DLen(r, s), 5)
    def B(k: Nat, c: Nat) -> Real:
        return Den(r, s, k, c)
    return sum(A(k, 4) * sum(0 if DMul(r, s, l) == 0 else Rr(A(k, 3) + B(l, 3), Sq3(A(k, 0) - B(l, 0), A(k, 1) - B(l, 1), A(k, 2) - B(l, 2))) * B(l, 4)
               for l in range(DLen(r, s))) for k in range(DLen(p, q)))
def DenW(p: Nat, q: Nat) -> Real:
    @table(DLen(p, q), 5)
    def A(k: Nat, c: Nat) -> Real:
        return Den(p, q, k, c)
    def F(k: Nat, l: Nat) -> Real:
        return 0 if DMul(p, q, k) * DMul(p, q, l) == 0 else A(k, 4) * Rw(A(k, 3) + A(l, 3), (A(k, 2) - A(l, 2)) ** 2) * A(l, 4)
    return sum(F(k, k) + 2 * sum(F(k, l) for l in range(k)) for k in range(DLen(p, q)))
def DenV(p: Nat, q: Nat, v: Nat) -> Real:
    @table(DLen(p, q), 5)
    def A(k: Nat, c: Nat) -> Real:
        return Den(p, q, k, c)
    return sum(Wt(v, i) * sum(0 if DMul(p, q, l) == 0 else Nv(1 / At(v, i, 1) + A(l, 3), (At(v, i, 4) - A(l, 2)) ** 2) * A(l, 4) for l in range(DLen(p, q))) for i in range(Len(v)))

# ---- Coulomb integrals of the orbitals, and fitted potentials.
def vFit(t: Nat) -> Nat: ...
def PIx(q: Nat, g: Nat) -> Nat:
    return 2 * q if q == g else 2 * q + 1 if g == (q + 1) % 3 else 2 * g + 1
@table(6)
def SelfW(t: Nat) -> Real:
    return DenW(t // 2, (t + 1) // 2 % 3)
def PotErr(t: Nat, v: Nat) -> Real:
    return sqrt(SelfW(t) - 2 * DenV(t // 2, (t + 1) // 2 % 3, v) + Self(v, 1) / (4 * cPi))
assert all(Ar(vFit(t)) == 1 for t in range(6))
@table(6)
def FitErr(t: Nat) -> Real:
    return PotErr(t, vFit(t))
@table(6, 6)
def FitV(t: Nat, u: Nat) -> Real:
    return DenV(t // 2, (t + 1) // 2 % 3, vFit(u))
def Eri(t: Nat, u: Nat) -> Real:
    return FitV(t, u) + FitV(u, t) - G1(1, vFit(u), vFit(t)) / (4 * cPi)

# ---- Fixed-point logarithms and exponentials, with 46 fractional bits.
def Bisect(x: Real, k: Nat, a: Nat, h: Nat) -> Nat:
    return a if k == 0 else Bisect(x, k - 1, a + h if real(a + h) < x else a, h // 2)
def Round(x: Real) -> Nat:
    k = (26 if 4000000.37 < x else 22) if x < 67000000.37 else 30 if x < 1070000000.37 else 33 if x < 8000000000.37 else 63
    return Bisect(x + 0.4999371, k, 0, 2 ** (k - 1))
def RoundAt(z: Nat, x: Real) -> Nat:
    return z + Round(x) if -0.3713 < x else z - Round(-x)
def Coarse(x: Real) -> Nat:
    return 17592186044416 * Bisect(4 * x + 0.4999371, 12, 0, 2048)
cLn2 = log(2)
def Ex2(y: Real) -> Real:
    return exp(y * (cLn2 / 70368744177664))
@table(64)
def Two(k: Nat) -> Nat:
    return 2 ** k
@table(32768)
def ExT(i: Nat) -> Nat:
    e = Ex2(real(i // 2) * 4294967296)
    return Round(70368744177664 * e) * 65536 + Round(65536 * cLn2 * cLn2 * e) if i % 2 == 0 else Round(2147483648 * cLn2 * e)
@table(32768)
def LgT(i: Nat) -> Nat:
    x = 1 + real(i // 2) / 16384
    return Round(70368744177664 * log(x) / cLn2) * 131072 + Round(65536 / (x * x * cLn2)) if i % 2 == 0 else Round(2147483648 / (x * cLn2))
@table(8192)
def LzT(i: Nat) -> Nat:
    return sum(1 if i < 2 ** (k + 1) else 0 for k in range(12))
assert all(abs(real(ExT(2 * i) // 65536) - 70368744177664 * Ex2(real(i) * 4294967296)) <= 0.6 and abs(real(ExT(2 * i + 1)) - 2147483648 * cLn2 * Ex2(real(i) * 4294967296)) <= 0.6 and
           abs(real(ExT(2 * i) % 65536) - 65536 * cLn2 * cLn2 * Ex2(real(i) * 4294967296)) <= 0.6 for i in range(16384))
assert all(abs(real(LgT(2 * i) // 131072) - 70368744177664 * log(1 + real(i) / 16384) / cLn2) <= 0.6 and abs(real(LgT(2 * i + 1)) - 2147483648 / ((1 + real(i) / 16384) * cLn2)) <= 0.6 and
           abs(real(LgT(2 * i) % 131072) - 65536 / ((1 + real(i) / 16384) ** 2 * cLn2)) <= 0.6 and 131072 <= LgT(2 * i + 1) for i in range(16384))
assert all(i == 0 or (4096 <= i * Two(LzT(i)) and (i + 1) * Two(LzT(i)) <= 8192) for i in range(8192))
def FEx(z: Nat) -> Nat:
    y = min(z, 4362862139015168)
    i = y // 4294967296 % 16384
    t = y % 4294967296
    e = ExT(2 * i)
    m = e // 65536 + (ExT(2 * i + 1) + e % 65536 * t // 4294967296) * t // 2147483648
    p = Two(y // 70368744177664)
    return m * (p // 70368744177664) + m * (p // 1073741824 % 65536) // 65536 + m // 65536 * (p % 1073741824) // 1073741824
def FLg(x: Nat) -> Nat:
    s = 13 * ((1 if x < 2251799813685248 else 0) + (1 if x < 274877906944 else 0) + (1 if x < 33554432 else 0) + (1 if x < 4096 else 0))
    u = x * Two(s)
    z = LzT(u // 2251799813685248)
    v = u * Two(z) // 131072
    i = v // 4294967296 % 16384
    t = v % 4294967296
    e = LgT(2 * i)
    return (63 - (s + z)) * 70368744177664 + (e // 131072 + (LgT(2 * i + 1) - e % 131072 * t // 4294967296) * t // 2147483648)
# An upper (c = 0) or lower (c = 1) bound for 2^(B - O) D^(-3/2) 2^(-K N / D), given logarithms l and h of D.
def FVal(c: Nat, B: Nat, O: Nat, K: Nat, l: Nat, h: Nat, N: Nat) -> Nat:
    q = 0 if N == 0 else FEx(FLg(N) + K + 100 * c - (h + 50))
    return FEx(B + 40 - (O + 3 * l // 2 + q + 80 * c)) + 1 - 2 * c
def AbsD(x: Nat, y: Nat) -> Nat:
    return max(x, y) - min(x, y)
def Neg1(x: Nat, y: Nat) -> Nat:
    return 1 if x < y else 0
def Wide(x: Nat, y: Nat) -> Nat:
    return x * (y // 4294967296) + x * (y % 4294967296) // 4294967296
def Wider(x: Nat, y: Nat) -> Nat:
    return x // 4294967296 * y + Wide(x % 4294967296, y)
def Twice(w: Nat, f: Nat) -> Nat:
    return w * ((f + 1) % 2 * 2)

# ---- Symmetric matrices of order n <= 3, with entries 00, 11, 22, 01, 02, 12.
def Ix(i: Nat, j: Nat) -> Nat:
    return i if i == j else i + j + 2
def Det(n: Nat, a: Real, b: Real, c: Real, p: Real, q: Real, r: Real) -> Real:
    return a if n == 1 else a * b - p * p if n == 2 else a * (b * c - r * r) + p * (2 * q * r - c * p) - b * q * q
def Adj(n: Nat, k: Nat, a: Real, b: Real, c: Real, p: Real, q: Real, r: Real) -> Real:
    return (1 if n == 1 else (b if k == 0 else a if k == 1 else -p) if n == 2 else b * c - r * r if k == 0 else a * c - q * q if k == 1 else
            a * b - p * p if k == 2 else q * r - c * p if k == 3 else p * r - b * q if k == 4 else p * q - a * r)
def Minor(n: Nat, a: Real, b: Real, c: Real, p: Real, q: Real, r: Real) -> Nat:
    return 1 if 0 < a and (n == 1 or 0 < a * b - p * p) and 0 < Det(n, a, b, c, p, q, r) else 0
def Quad(n: Nat, a: Real, b: Real, c: Real, p: Real, q: Real, r: Real, d: Real, e: Real, f: Real) -> Real:
    return (d * d if n == 1 else b * d * d + a * e * e - 2 * p * d * e if n == 2 else
            (b * c - r * r) * d * d + (a * c - q * q) * e * e + (a * b - p * p) * f * f + 2 * (d * ((q * r - c * p) * e + (p * r - b * q) * f) + (p * q - a * r) * e * f))
@table(4)
def FourPi(n: Nat) -> Real:
    return (4 * cPi) ** n
def Gram(n: Nat, a: Real, b: Real, c: Real, p: Real, q: Real, r: Real, d: Real, e: Real, f: Real) -> Real:
    D = Det(n, a, b, c, p, q, r)
    return exp(-(Quad(n, a, b, c, p, q, r, d, e, f) / D) / 4) / Pw(FourPi(n) * D)
def Move(u: Nat, v: Nat, w: Nat, c: Nat) -> Nat:
    return u if c == 0 else v if c == 1 else w if c == 2 else Ix(u, v) if c == 3 else Ix(u, w) if c == 4 else Ix(v, w) if c == 5 else 6 + u if c == 6 else 6 + v if c == 7 else 6 + w if c == 8 else c
def Prm(t: Nat, j: Nat) -> Nat:
    return (t + j if t % 2 == 0 else t + 3 - j) % 3
def Cyc(n: Nat, d: Nat, j: Nat) -> Nat:
    return j if n <= j else d if j + 1 == n else j if j < d else j + 1

# ---- Lists: sums of rows, each an operator applied to the product of two items.
def lDim(l: Nat) -> Nat: ...
def lPerm(l: Nat) -> Nat: ...
def lRow(l: Nat) -> Nat: ...
def lMode(l: Nat) -> Nat: ...
def lNum(l: Nat) -> Nat: ...
def lGrid(l: Nat) -> Nat: ...
def lHeat(k: Nat) -> Nat: ...
def lC(l: Nat) -> Real: ...
def lU(l: Nat) -> Real: ...
def lV(l: Nat) -> Real: ...
def bTot(b: Nat) -> Real: ...
def xA(x: Nat) -> Nat: ...
def xB(x: Nat) -> Nat: ...
def xM(x: Nat) -> Nat: ...
def xOp(x: Nat) -> Nat: ...
def xD(x: Nat) -> Nat: ...
def xList(x: Nat) -> Nat: ...
def xOut(x: Nat) -> Nat: ...
def xPtr(x: Nat) -> Nat: ...
def xC(x: Nat) -> Real: ...
def ePtr(k: Nat) -> Nat: ...
def eW(k: Nat) -> Real: ...
def eT(k: Nat) -> Real: ...

def SLen(x: Nat) -> Nat:
    return Len(xA(x)) * Len(xB(x))
def Pos(x: Nat, k: Nat) -> Nat:
    return xOut(x) + (k if xOp(x) == 0 else ePtr(xPtr(x) + k) - ePtr(xPtr(x)))
def Start(l: Nat) -> Nat:
    return Pos(lRow(l), 0)
def Size(l: Nat) -> Nat:
    return Start(l + 1) - Start(l)
def ELen(x: Nat, k: Nat) -> Nat:
    return Pos(x, k + 1) - Pos(x, k)
def EW(x: Nat, k: Nat, m: Nat) -> Real:
    return 1 if xOp(x) == 0 else eW(ePtr(xPtr(x) + k) + m)
def ET(x: Nat, k: Nat, m: Nat) -> Real:
    return 0 if xOp(x) == 0 else eT(ePtr(xPtr(x) + k) + m)
def SA(x: Nat, k: Nat, c: Nat) -> Real:
    return At(xA(x), k // Len(xB(x)), c)
def SB(x: Nat, k: Nat, c: Nat) -> Real:
    return At(xB(x), k % Len(xB(x)), c)
def SLam(x: Nat) -> Real:
    return real(1) if xOp(x) == 4 else 0
def SNuc(x: Nat) -> Real:
    return 0 if xOp(x) == 4 else Zn(xOp(x))
def SMat(x: Nat, k: Nat, t: Real, c: Nat) -> Real:
    return ((SA(x, k, 1) + 2 * SA(x, k, 2) + SA(x, k, 3) + (SB(x, k, 1) + 2 * SB(x, k, 2) + SB(x, k, 3)) + t if c == 0 else 0) if xM(x) == 1 else
            (SA(x, k, 1) + SB(x, k, 1) + t if c == 0 else SA(x, k, 3) + SB(x, k, 3) + SLam(x) * SLam(x) * t if c == 1 else
             SA(x, k, 2) + SB(x, k, 2) - SLam(x) * t if c == 3 else 0) if xM(x) == 2 else
            SA(x, k, 1) + t if c == 0 else SB(x, k, 1) + SLam(x) * SLam(x) * t if c == 1 else SA(x, k, 3) + SB(x, k, 3) if c == 2 else
            -(SLam(x) * t) if c == 3 else SA(x, k, 2) if c == 4 else SB(x, k, 2))
def SLin(x: Nat, k: Nat, t: Real, i: Nat) -> Real:
    return ((SA(x, k, 1) * SA(x, k, 4) + SA(x, k, 2) * SA(x, k, 5) + t * SNuc(x) if i == 0 else 0) +
            (SB(x, k, 1) * SB(x, k, 4) + SB(x, k, 2) * SB(x, k, 5) if i == xM(x) - 2 else 0) +
            (SA(x, k, 2) * SA(x, k, 4) + SA(x, k, 3) * SA(x, k, 5) + (SB(x, k, 2) * SB(x, k, 4) + SB(x, k, 3) * SB(x, k, 5)) if i == xM(x) - 1 else 0))
def Con(a: Real, o: Real, b: Real, m: Real, n: Real) -> Real:
    return m * (a * m + 2 * o * n) + b * n * n
def SCon(x: Nat, k: Nat, t: Real) -> Real:
    return (Con(SA(x, k, 1), SA(x, k, 2), SA(x, k, 3), SA(x, k, 4), SA(x, k, 5)) + Con(SB(x, k, 1), SB(x, k, 2), SB(x, k, 3), SB(x, k, 4), SB(x, k, 5)) +
            t * SNuc(x) * SNuc(x))
def SOk(x: Nat, k: Nat, t: Real) -> Nat:
    return Minor(xM(x), SMat(x, k, t, 0), SMat(x, k, t, 1), SMat(x, k, t, 2), SMat(x, k, t, 3), SMat(x, k, t, 4), SMat(x, k, t, 5))
# The transform of product k of row x times exp(-t r^2): a matrix (0-5), a centre (6-8) and a weight (9).
def Src(x: Nat, k: Nat, t: Real, c: Nat) -> Real:
    n = xM(x)
    @table(6)
    def A(e: Nat) -> Real:
        return SMat(x, k, t, e)
    D = Det(n, A(0), A(1), A(2), A(3), A(4), A(5))
    def M(i: Nat) -> Real:
        return sum(Adj(n, Ix(i, j), A(0), A(1), A(2), A(3), A(4), A(5)) * SLin(x, k, t, j) for j in range(n)) / D
    return (Adj(n, c, A(0), A(1), A(2), A(3), A(4), A(5)) / D / 4 if c < 6 else M(c - 6) if c < 9 else
            Co(xA(x), k // Len(xB(x))) * Co(xB(x), k % Len(xB(x))) * exp(sum(M(i) * SLin(x, k, t, i) for i in range(n)) - SCon(x, k, t)) * Pw(cPi ** n / D))
def Out(x: Nat, k: Nat, m: Nat, c: Nat) -> Real:
    v = Src(x, k, 0 if xOp(x) == 1 else ET(x, k, m), c)
    return xC(x) * EW(x, k, m) * v if c == 9 else v + ET(x, k, m) if c == 0 and xOp(x) == 1 else v
def Used(n: Nat, c: Nat) -> Nat:
    return 1 if n == 3 or c == 0 or c == 6 or c == 9 or (n == 2 and (c == 1 or c == 3 or c == 7)) else 0
def OutP(n: Nat, x: Nat, k: Nat, m: Nat, c: Nat) -> Real:
    return Out(x, k, m, Move(Cyc(n, xD(x), 0), Cyc(n, xD(x), 1), Cyc(n, xD(x), 2), c)) if Used(n, c) == 1 else 0

# Integer Gaussians near these. The proof uses nothing about how they are found.
def FindRow(o: Nat, k: Nat, a: Nat) -> Nat:
    return a if k == 0 else FindRow(o, k - 1, a + Two(k - 1) if a + Two(k - 1) < nRow and xOut(a + Two(k - 1)) <= o else a)
def FindSrc(o: Nat, x: Nat, k: Nat, a: Nat) -> Nat:
    return a if k == 0 else FindSrc(o, x, k - 1, a + Two(k - 1) if a + Two(k - 1) < SLen(x) and Pos(x, a + Two(k - 1)) <= o else a)
def LogW(v: Real) -> Nat:
    return 2048 * Bisect((log(abs(v) + 0.000000000000000000000000000000000000000000000000001) / cLn2 + 200) * 68719476736 + 0.4999371, 44, 0, 8796093022208) + (1 if v < -0.00000000000000000000000000000000000000000000000000000000000000000000001 else 0)
def NearW(x: Nat, i: Nat, j: Nat, e: Nat, t: Real, a: Real, b: Real, c: Real, p: Real, q: Real, r: Real, D: Real) -> Real:
    n = xM(x)
    m0 = At(xA(x), i, 4)
    m1 = At(xA(x), i, 5)
    n0 = At(xB(x), j, 4)
    n1 = At(xB(x), j, 5)
    u0 = At(xA(x), i, 1) * m0 + At(xA(x), i, 2) * m1
    u1 = At(xA(x), i, 2) * m0 + At(xA(x), i, 3) * m1
    v0 = At(xB(x), j, 1) * n0 + At(xB(x), j, 2) * n1
    v1 = At(xB(x), j, 2) * n0 + At(xB(x), j, 3) * n1
    z = t * SNuc(x) if xOp(x) // 2 == 1 else 0
    l0 = u0 + v0 + z if n == 2 else u0 + z
    l2 = u1 + v1
    l1 = l2 if n == 2 else v0
    return ((Adj(n, Ix(e - 6, 0), a, b, c, p, q, r) * l0 + Adj(n, Ix(e - 6, 1), a, b, c, p, q, r) * l1 + (0 if n == 2 else Adj(n, Ix(e - 6, 2), a, b, c, p, q, r) * l2)) / D if e < 9 else
            Co(xA(x), i) * Co(xB(x), j) * exp(Quad(n, a, b, c, p, q, r, l0, l1, l2) / D - (m0 * u0 + m1 * u1 + n0 * v0 + n1 * v1 + z * SNuc(x))) * Pw(cPi ** n / D))
# Near is a quicker form of Out.
def Near(x: Nat, k: Nat, m: Nat, e: Nat) -> Real:
    n = xM(x)
    i = k // Len(xB(x))
    j = k % Len(xB(x))
    t = 0 if xOp(x) < 2 else ET(x, k, m)
    s = t if xOp(x) == 4 else 0
    a = At(xA(x), i, 1) + (At(xB(x), j, 1) + t if n == 2 else t)
    c = At(xA(x), i, 3) + At(xB(x), j, 3)
    b = c + s if n == 2 else At(xB(x), j, 1) + s
    q = At(xA(x), i, 2)
    r = At(xB(x), j, 2)
    p = q + r - s if n == 2 else -s
    D = Det(n, a, b, c, p, q, r)
    v = Adj(n, e, a, b, c, p, q, r) / (4 * D) if e < 6 else NearW(x, i, j, e, t, a, b, c, p, q, r, D)
    return xC(x) * EW(x, k, m) * v if e == 9 else v + ET(x, k, m) if e == 0 and xOp(x) == 1 else v
@table(nList)
def Origin(l: Nat) -> Nat:
    return Round(16 / lV(l))
def Atom1(l: Nat, x: Nat, o: Nat, c: Nat) -> Nat:
    n = lDim(l)
    k = o - xOut(x) if xOp(x) == 0 else FindSrc(o, x, 16, 0)
    e = Move(Cyc(n, xD(x), 0), Cyc(n, xD(x), 1), Cyc(n, xD(x), 2), c)
    v = Out(x, k, o - Pos(x, k), e) if xM(x) == 1 else Near(x, k, o - Pos(x, k), e)
    return Round(v / lU(l)) if c < 3 else RoundAt(2147483648, v / lU(l)) if c < 6 else RoundAt(Origin(l), (v + 16) / lV(l) - Origin(l)) if c < 9 else LogW(v)
@table(10 * nOut)
def Atom0(e: Nat) -> Nat:
    x = FindRow(e // 10, 11, 0)
    return 0 if Used(lDim(xList(x)), e % 10) == 0 else Atom1(xList(x), x, e // 10, e % 10)
# These, and some pairs of opposite Gaussians, are shared out among blocks. Each block but a list's last has a tiny sum.
def lBlk(l: Nat) -> Nat: ...
def lRep(l: Nat) -> Nat: ...
def bOff(b: Nat) -> Nat: ...
def bAux(b: Nat) -> Nat: ...
def wStep(w: Nat) -> Nat: ...
def pBack(r: Nat) -> Nat: ...
def pWt(r: Nat) -> Real: ...
def Base(l: Nat) -> Nat:
    return bOff(lBlk(l))
def FindList(w: Nat, k: Nat, a: Nat) -> Nat:
    return a if k == 0 else FindList(w, k - 1, a + Two(k - 1) if a + Two(k - 1) < nList and Base(a + Two(k - 1)) <= w else a)
def FindOff(w: Nat, k: Nat, a: Nat) -> Nat:
    return a if k == 0 else FindOff(w, k - 1, a + Two(k - 1) if a + Two(k - 1) < lBlk(nList) and bOff(a + Two(k - 1)) <= w else a)
@table(Base(nList))
def Which(w: Nat) -> Nat:
    return wStep(w) // 2 if w == 0 or wStep(w) % 2 == 1 else Which(w - 1) + wStep(w) // 2
def FindIn(e: Nat, z: Nat, k: Nat, a: Nat) -> Nat:
    return (a if Which(a) == e else 0) if k == 0 else FindIn(e, z, k - 1, a + Two(k - 1) if a + Two(k - 1) < z and Which(a + Two(k - 1)) <= e else a)
def FindBlk(e: Nat, k: Nat, b: Nat) -> Nat:
    w = 0 if bOff(b) == bOff(b + 1) or e < Which(bOff(b)) or Which(bOff(b + 1) - 1) < e else FindIn(e, bOff(b + 1), 11 if bOff(b + 1) - bOff(b) < 2048 else 22, bOff(b))
    return w if k == 0 or 0 < w else FindBlk(e, k - 1, b + 1)
@table(Base(nList))
def Where(e: Nat) -> Nat:
    l = FindList(e, 11, 0)
    return FindBlk(e, lBlk(l + 1) - lBlk(l) - 1, lBlk(l))
def RepIx(l: Nat, i: Nat) -> Nat:
    return (Base(l) + i - Start(l + 1)) // 2
def Shape(l: Nat, k: Nat, i: Nat) -> Nat:
    return i if k == 0 or i < Size(l) else Shape(l, k - 1, Which(Where(Base(l) + i + 1 - (i - Size(l)) % 2) - pBack(RepIx(l, i))) - Base(l))
@table(10 * Base(nList))
def Atom(e: Nat) -> Nat:
    l = FindList(e // 10, 11, 0)
    i = Which(e // 10) - Base(l)
    return LogW(pWt(RepIx(l, i)) * (-1) ** (i - Size(l))) if e % 10 == 9 and Size(l) <= i else Atom0(10 * (Start(l) + Shape(l, 20, i)) + e % 10)
def Place(l: Nat, o: Nat) -> Nat:
    return Where(Base(l) + (o - Start(l)))
def Rnd(l: Nat, o: Nat, c: Nat) -> Real:
    a = Atom(10 * o + c)
    return (lU(l) * a if c < 3 else lU(l) * (real(a) - 2147483648) if c < 6 else lV(l) * a - 16 if c < 9 else
            (real(1) if a % 2 == 0 else -1) * Ex2(real(a // 2) - 14073748835532800))
@table(nList, 8)
def HeatW(l: Nat, t: Nat) -> Real:
    return Ex2(real(lHeat(16 * l + 2 * t + 1)) - 14073748835532800)
@table(nList, 8)
def HeatS(l: Nat, t: Nat) -> Real:
    return lU(l) * lHeat(16 * l + 2 * t)
def WGram(l: Nat, a: Real, b: Real, c: Real, p: Real, q: Real, r: Real, d: Real, e: Real, f: Real) -> Real:
    return sum(HeatW(l, t) * Gram(lDim(l), a + HeatS(l, t), b + HeatS(l, t), c + HeatS(l, t), p, q, r, d, e, f) for t in range(lNum(l)))
def RoundErr(l: Nat, x: Nat, k: Nat, m: Nat) -> Real:
    @table(2, 10)
    def V(u: Nat, c: Nat) -> Real:
        return OutP(lDim(l), x, k, m, c) if u == 0 else Rnd(l, Place(l, Pos(x, k) + m), c)
    def G(u: Nat, v: Nat) -> Real:
        return V(u, 9) * V(v, 9) * WGram(l, V(u, 0) + V(v, 0), V(u, 1) + V(v, 1), V(u, 2) + V(v, 2), V(u, 3) + V(v, 3), V(u, 4) + V(v, 4), V(u, 5) + V(v, 5), V(u, 6) - V(v, 6), V(u, 7) - V(v, 7), V(u, 8) - V(v, 8))
    return sqrt(G(0, 0) - 2 * G(0, 1) + G(1, 1))
def KinErr(x: Nat, k: Nat) -> Real:
    n = xM(x)
    @table(6)
    def S(c: Nat) -> Real:
        return 2 * Src(x, k, 0, c)
    D = Det(n, S(0), S(1), S(2), S(3), S(4), S(5))
    E = Adj(n, 0, S(0), S(1), S(2), S(3), S(4), S(5))
    def M(t: Real) -> Real:
        return 1 / Pw(FourPi(n) * (D + E * t))
    return sqrt(M(0) * (3.75 * (E / D) ** 2) - 2 * sum(EW(x, k, m) * (M(ET(x, k, m)) * (1.5 * E / (D + E * ET(x, k, m)))) for m in range(ELen(x, k))) +
                sum(EW(x, k, m) * sum(EW(x, k, j) * M(ET(x, k, m) + ET(x, k, j)) for j in range(ELen(x, k))) for m in range(ELen(x, k))))
def Tilt(j: Nat, s: Real, d: Real, t: Real) -> Real:
    u = 1 + t * s
    return exp(-(t * d / u)) / Pw(u) * Rad(j, s / u, d / (u * u))
def CouErr(x: Nat, k: Nat) -> Real:
    @table(6)
    def S(c: Nat) -> Real:
        return 2 * Src(x, k, 0, c)
    s = S(0) - 2 * SLam(x) * S(3) + SLam(x) * SLam(x) * S(1)
    d = (Src(x, k, 0, 6) - SLam(x) * Src(x, k, 0, 7) - SNuc(x)) ** 2
    return sqrt((1 - 2 * sum(EW(x, k, m) * Tilt(4, s, d, ET(x, k, m)) for m in range(ELen(x, k))) +
                 sum(EW(x, k, m) * sum(EW(x, k, j) * Tilt(6, s, d, ET(x, k, m) + ET(x, k, j)) for j in range(ELen(x, k))) for m in range(ELen(x, k)))) /
                Pw(FourPi(xM(x)) * Det(xM(x), S(0), S(1), S(2), S(3), S(4), S(5))))
def RowErr(l: Nat, x: Nat) -> Real:
    return sum((0 if xOp(x) == 0 else abs(xC(x) * Src(x, k, 0, 9)) * (KinErr(x, k) / sqrt(lC(l)) if xOp(x) == 1 else 2 * CouErr(x, k))) +
               sum(RoundErr(l, x, k, m) for m in range(ELen(x, k))) for k in range(SLen(x)))
def RowOk(n: Nat, x: Nat) -> Nat:
    return 1 if (xD(x) < n and xM(x) <= 3 and xOp(x) <= 4 and (xM(x) == n or (xM(x) == n + 1 and xOp(x) == 0)) and (xOp(x) != 4 or 2 <= n) and
                 Pos(x, SLen(x)) == Pos(x + 1, 0)) else 0
def SrcOk(x: Nat, k: Nat, m: Nat) -> Nat:
    return 1 if xOp(x) == 0 or (Minor(xM(x), Out(x, k, m, 0), Out(x, k, m, 1), Out(x, k, m, 2), Out(x, k, m, 3), Out(x, k, m, 4), Out(x, k, m, 5)) == 1 if xOp(x) == 1 else 0 <= ET(x, k, m) and SOk(x, k, ET(x, k, m)) == 1) else 0
assert all(1 <= lDim(l) and lDim(l) <= 3 and 0 < lC(l) and 0 < lU(l) and 0 < lV(l) and lRow(l) <= lRow(l + 1) and 0 < lNum(l) and lHeat(16 * l) == 0 and
           (lPerm(l) == 1 or (lPerm(l) == 2 and 2 <= lDim(l)) or (lPerm(l) == 6 and lDim(l) == 3)) for l in range(nList))
assert all(1 <= lC(l) * 1.003 ** lGrid(l) * HeatW(l, 0) and
           all(1 <= lC(l) * 1.003 ** j * sum(HeatW(l, t) * exp(-(HeatS(l, t) * (lC(l) * 1.003 ** (j + 1) - lC(l)))) for t in range(lNum(l))) for j in range(lGrid(l)))
           for l in range(nList))
assert all(RowOk(lDim(l), lRow(l) + i) == 1 and
           all(Pos(lRow(l) + i, k) <= Pos(lRow(l) + i, k + 1) and SOk(lRow(l) + i, k, 0) == 1 and
               all(SrcOk(lRow(l) + i, k, m) == 1 for m in range(ELen(lRow(l) + i, k))) for k in range(SLen(lRow(l) + i)))
           for l in range(nList) for i in range(lRow(l + 1) - lRow(l)))
assert all(Minor(lDim(l), Rnd(l, Base(l) + i, 0), Rnd(l, Base(l) + i, 1), Rnd(l, Base(l) + i, 2), Rnd(l, Base(l) + i, 3), Rnd(l, Base(l) + i, 4), Rnd(l, Base(l) + i, 5)) == 1 for l in range(nList) for i in range(Base(l + 1) - Base(l)))
# The dead branches that refer to a table itself make its inner loops run in parallel.
@table(nList, 100)
def RowErrs(l: Nat, i: Nat) -> Real:
    return RowErrs(l - 1, i) if nList < l else RowErr(l, lRow(l) + i) if i < lRow(l + 1) - lRow(l) else 0

def Scale(l: Nat) -> Real:
    return lV(l) * lV(l) / (4 * lU(l)) * (1 if lDim(l) == 1 else 4294967296 if lDim(l) == 2 else 16384) * (70368744177664 / cLn2)
@table(nList)
def LogK(l: Nat) -> Nat:
    return Round(log(Scale(l)) / cLn2 * 70368744177664)
assert all(Ex2(real(LogK(l)) - 1) <= Scale(l) and Scale(l) <= Ex2(real(LogK(l)) + 1) for l in range(nList))
def FChk(c: Nat, B: Nat, O: Nat, K: Nat, D: Nat, N: Nat) -> Nat:
    l = FLg(D)
    return FVal(c, B, O, K, l, l, N) if 0 < D and D // 4294967296 < 4294967296 and N // 4294967296 < 4294967296 and B < 1152921504606846976 else 2305843009213693952
def FChk2(c: Nat, B: Nat, O: Nat, K: Nat, D: Nat, E: Nat, N: Nat) -> Nat:
    return FVal(c, B, O, K, FLg(D), FLg(E), N) if 0 < D and 0 < E and D // 4294967296 < 4294967296 and E // 4294967296 < 4294967296 and N // 4294967296 < 4294967296 and B < 1152921504606846976 else 2305843009213693952
def Term2(g: Nat, B: Nat, O: Nat, K: Nat, a: Nat, b: Nat, p: Nat, dd: Nat, ee: Nat, w: Nat, v: Nat) -> Nat:
    return FChk(g, B, O, K, a * b - p * p, Wide(b, dd) + Wide(a, ee) + v + 6 * g - (w + 3))
def Term3(g: Nat, B: Nat, O: Nat, K: Nat, a: Nat, b: Nat, c: Nat, p: Nat, q: Nat, r: Nat, d: Nat, e: Nat, f: Nat, sp: Nat, sq: Nat, sr: Nat, sd: Nat, se: Nat, sf: Nat) -> Nat:
    u0 = Wider(16384 * a, b * c)
    u1 = Wider(32768 * p, q * r)
    u2 = Wider(16384 * a, r * r)
    u3 = Wider(16384 * b, q * q)
    u4 = Wider(16384 * c, p * p)
    v0 = Wider(b * c, 1 * d * d)
    v1 = Wider(r * r, 1 * d * d)
    v2 = Wider(a * c, 1 * e * e)
    v3 = Wider(q * q, 1 * e * e)
    v4 = Wider(a * b, 1 * f * f)
    v5 = Wider(p * p, 1 * f * f)
    v6 = Wider(q * r, 2 * d * e)
    v7 = Wider(c * p, 2 * d * e)
    v8 = Wider(p * r, 2 * d * f)
    v9 = Wider(b * q, 2 * d * f)
    v10 = Wider(p * q, 2 * e * f)
    v11 = Wider(a * r, 2 * e * f)
    D = Twice(u0, 0) + Twice(u1, sp + sq + sr + 0) + Twice(u2, sr + sr + 1) + Twice(u3, sq + sq + 1) + Twice(u4, sp + sp + 1)
    E = u0 + u1 + u2 + u3 + u4
    N = Twice(v0, sd + sd + 0) + Twice(v1, sr + sr + sd + sd + 1) + Twice(v2, se + se + 0) + Twice(v3, sq + sq + se + se + 1) + Twice(v4, sf + sf + 0) + Twice(v5, sp + sp + sf + sf + 1) + Twice(v6, sq + sr + sd + se + 0) + Twice(v7, sp + sd + se + 1) + Twice(v8, sp + sr + sd + sf + 0) + Twice(v9, sq + sd + sf + 1) + Twice(v10, sp + sq + se + sf + 0) + Twice(v11, sr + se + sf + 1)
    M = v0 + v1 + v2 + v3 + v4 + v5 + v6 + v7 + v8 + v9 + v10 + v11
    return FChk2(g, B, O, K, D + 10 * g - (E + 5), D + 10 * (1 - g) - (E + 5), N + 24 * g - (M + 12))
def Pair1(l: Nat, g: Nat, O: Nat, K: Nat, a: Nat, d: Nat, j: Nat) -> Nat:
    A = a + Atom(j)
    D = AbsD(d, Atom(j + 6))
    B = Atom(j + 9) // 2
    return sum(FChk(g, B + lHeat(16 * l + 2 * t + 1), O, K, A + lHeat(16 * l + 2 * t), D * D) for t in range(lNum(l)))
def Pair2(l: Nat, g: Nat, O: Nat, K: Nat, a: Nat, b: Nat, p: Nat, d: Nat, e: Nat, j: Nat) -> Nat:
    A = a + Atom(j)
    C = b + Atom(j + 1)
    P = AbsD(p + Atom(j + 3), 4294967296)
    D = AbsD(d, Atom(j + 6))
    E = AbsD(e, Atom(j + 7))
    w = Wide(P, 2 * (D * E))
    v = Twice(w, Neg1(p + Atom(j + 3), 4294967296) + (Neg1(d, Atom(j + 6)) + Neg1(e, Atom(j + 7))) + 1)
    B = Atom(j + 9) // 2
    return sum(Term2(g, B + lHeat(16 * l + 2 * t + 1), O, K, A + lHeat(16 * l + 2 * t), C + lHeat(16 * l + 2 * t), P, D * D, E * E, w, v) for t in range(lNum(l)))
def Pair3(l: Nat, g: Nat, O: Nat, K: Nat, a: Nat, b: Nat, c: Nat, p: Nat, q: Nat, r: Nat, d: Nat, e: Nat, f: Nat, j: Nat) -> Nat:
    A = a + Atom(j)
    B = b + Atom(j + 1)
    C = c + Atom(j + 2)
    P = p + Atom(j + 3)
    Q = q + Atom(j + 4)
    R = r + Atom(j + 5)
    D = Atom(j + 6)
    E = Atom(j + 7)
    F = Atom(j + 8)
    W = Atom(j + 9) // 2
    return sum(Term3(g, W + lHeat(16 * l + 2 * t + 1), O, K, A + lHeat(16 * l + 2 * t), B + lHeat(16 * l + 2 * t), C + lHeat(16 * l + 2 * t),
                     AbsD(P, 4294967296), AbsD(Q, 4294967296), AbsD(R, 4294967296), AbsD(d, D), AbsD(e, E), AbsD(f, F),
                     Neg1(P, 4294967296), Neg1(Q, 4294967296), Neg1(R, 4294967296), Neg1(d, D), Neg1(e, E), Neg1(f, F)) for t in range(lNum(l)))
def Sweep(l: Nat, g: Nat, s: Nat, O: Nat, a: Nat, b: Nat, c: Nat, p: Nat, q: Nat, r: Nat, d: Nat, e: Nat, f: Nat, o: Nat, m: Nat) -> Nat:
    K = LogK(l)
    n = lDim(l)
    return sum(0 if (s + Atom(10 * (o + j) + 9)) % 2 != g else Pair1(l, g, O, K, a, d, 10 * (o + j)) if n == 1 else
               Pair2(l, g, O, K, a, b, p, d, e, 10 * (o + j)) if n == 2 else Pair3(l, g, O, K, a, b, c, p, q, r, d, e, f, 10 * (o + j)) for j in range(m))
def Mv(t: Nat, c: Nat) -> Nat:
    return Move(Prm(t, 0), Prm(t, 1), Prm(t, 2), c)
def Exact(l: Nat, i: Nat, t: Nat, j: Nat) -> Real:
    def V(c: Nat) -> Real:
        return 0 if Used(lDim(l), c) == 0 else Rnd(l, i, Mv(t, c)) + Rnd(l, j, c) if c < 6 else Rnd(l, i, Mv(t, c)) - Rnd(l, j, c)
    return Rnd(l, i, 9) * Rnd(l, j, 9) * WGram(l, V(0), V(1), V(2), V(3), V(4), V(5), V(6), V(7), V(8))
# An upper bound for (-1)^s times the sum of the Gram entries of atom i, permuted by t, and the m atoms from o on.
def Upper(l: Nat, i: Nat, t: Nat, s: Nat, o: Nat, m: Nat) -> Real:
    F = Ex2(real(Atom(10 * i + 9) // 2) - 42221246506598400) / Pw(FourPi(lDim(l)) * (lU(l) ** lDim(l) * (262144 if lDim(l) == 3 else 1)))
    O = Coarse(log(sqrt(Exact(l, i, 0, i)) * bTot(FindOff(o, 15, 0)) / F) / cLn2 - 60.5)
    def S(g: Nat) -> Nat:
        return 2305843009213693952 if lMode(l) == 2 else Sweep(l, g, s + Atom(10 * i + 9), O, Atom(10 * i + Mv(t, 0)), Atom(10 * i + Mv(t, 1)), Atom(10 * i + Mv(t, 2)), Atom(10 * i + Mv(t, 3)), Atom(10 * i + Mv(t, 4)), Atom(10 * i + Mv(t, 5)), Atom(10 * i + Mv(t, 6)), Atom(10 * i + Mv(t, 7)), Atom(10 * i + Mv(t, 8)), o, m)
    u = S(0)
    v = S(1)
    return F * Ex2(O) * (real(u) - v) if u < 2305843009213693952 and v < 2305843009213693952 else (-1) ** s * sum(Exact(l, i, t, o + j) for j in range(m))
def Block(l: Nat, k: Nat, o: Nat, m: Nat) -> Real:
    return sqrt(sum(sum(Upper(l, o + i, t, t, o + i, 1) + 2 * Upper(l, o + i, t, t, o, i) for t in range(k)) for i in range(m)) / k)
def Last(l: Nat) -> Nat:
    return bOff(lBlk(l + 1) - 1)
def Left(l: Nat) -> Nat:
    return Base(l + 1) - Last(l)
@table(nList)
def ListErr(l: Nat) -> Real:
    return ListErr(l - 1) if nList < l else (sum(RowErrs(l, i) for i in range(lRow(l + 1) - lRow(l))) +
        sum(Block(bAux(lBlk(l) + b), 1, bOff(lBlk(l) + b), bOff(lBlk(l) + (b + 1)) - bOff(lBlk(l) + b)) for b in range(lBlk(l + 1) - 1 - lBlk(l))))
@table(nList)
def Bound(l: Nat) -> Real:
    return Bound(l - 1) if nList < l else 0 if lMode(l) == 0 else ListErr(l) + Block(l, lPerm(l), Last(l), Left(l))

# Left out here: 15 repetitive lines, which define Key0, Key1, Key2, Key3, Key4, Key5, Key6.

def Key7(k: Nat) -> Nat:
    return (((136630349 if k < 1 else (136616013 if k < 2 else 132403789)) if k < 3 else (132389453 if k < 4 else (136467533 if k < 5 else 136453197))) if k < 6 else ((130318414 if k < 7 else (138682446 if k < 8 else 130170958)) if k < 9 else (136315218 if k < 10 else (136314962 if k < 11 else 136315090))))
# Left out here: 14 repetitive lines, which define Key8, Key9, Key10, Key11, Key12, Key13, Key14.

def Key15(k: Nat) -> Nat:
    return ((136626223 if k < 1 else (132399663 if k < 2 else 136463407)) if k < 3 else (136781935 if k < 4 else (132563055 if k < 5 else 136725103)))
def Key19(k: Nat) -> Nat:
    return ((136323110 if k < 1 else 136315185) if k < 2 else (136314929 if k < 3 else 136315057))
def Key21(k: Nat) -> Nat:
    return ((136331302 if k < 1 else 136315185) if k < 2 else (136314929 if k < 3 else 136315057))
def Key22(k: Nat) -> Nat:
    return ((136331814 if k < 1 else 136315185) if k < 2 else (136314929 if k < 3 else 136315057))
def Key25(k: Nat) -> Nat:
    return ((136331302 if k < 1 else 136315153) if k < 2 else (136314897 if k < 3 else (136315025 if k < 4 else 136315185)))
def Key26(k: Nat) -> Nat:
    return ((136331814 if k < 1 else 136315153) if k < 2 else (136314897 if k < 3 else (136315025 if k < 4 else 136315185)))
def Key28(k: Nat) -> Nat:
    return ((136332326 if k < 1 else 136315153) if k < 2 else (136314897 if k < 3 else (136315025 if k < 4 else 136315185)))
def Key35(k: Nat) -> Nat:
    return (((136323110 if k < 1 else 136445991) if k < 2 else (136347656 if k < 3 else (136445992 if k < 4 else 132251689))) if k < 5 else ((132252329 if k < 6 else 153224361) if k < 7 else (136315185 if k < 8 else (136314929 if k < 9 else 136315057))))
def Key44(k: Nat) -> Nat:
    return (((136332326 if k < 1 else 136773671) if k < 2 else (136675336 if k < 3 else (136773672 if k < 4 else 136773673))) if k < 5 else ((136774313 if k < 6 else (80151721 if k < 7 else 136315153)) if k < 8 else (136314897 if k < 9 else (136315025 if k < 10 else 136315185))))
def Key51(k: Nat) -> Nat:
    return ((((58852393 if k < 1 else 136323110) if k < 2 else (136445991 if k < 3 else (138543144 if k < 4 else 136610089))) if k < 5 else ((132383529 if k < 6 else 138544425) if k < 7 else (136630570 if k < 8 else (132404010 if k < 9 else 136467754)))) if k < 10 else (((138711083 if k < 11 else 130297899) if k < 12 else (142757931 if k < 13 else (130318636 if k < 14 else 136544556))) if k < 15 else ((138682668 if k < 16 else (132227372 if k < 17 else 130171180)) if k < 18 else (136315185 if k < 19 else (136314929 if k < 20 else 136315057)))))
def Key(k: Nat) -> Nat:
    return ((((Key0(k % 64) if k < 64 else (Key1(k % 64) if k < 128 else Key2(k % 64))) if k < 192 else (Key3(k % 64) if k < 256 else (Key4(k % 64) if k < 320 else Key5(k % 64)))) if k < 384 else ((Key6(k % 64) if k < 448 else (Key7(k % 64) if k < 512 else Key8(k % 64))) if k < 576 else (Key9(k % 64) if k < 640 else (Key10(k % 64) if k < 704 else Key11(k % 64))))) if k < 768 else (((Key12(k % 64) if k < 832 else (Key13(k % 64) if k < 896 else Key14(k % 64))) if k < 960 else (Key15(k % 64) if k < 1216 else (Key19(k % 64) if k < 1344 else Key21(k % 64)))) if k < 1408 else ((Key22(k % 64) if k < 1600 else (Key25(k % 64) if k < 1664 else Key26(k % 64))) if k < 1792 else ((Key28(k % 64) if k < 2240 else Key35(k % 64)) if k < 2816 else (Key44(k % 64) if k < 3264 else Key51(k % 64))))))
# Left out here: 4 repetitive lines, which define TLen, EKey.

nEn = 113
# Left out here: 2 repetitive lines, which define ParN.

def Cst(k: Nat) -> Real:
    return (real(ParN(k)) - 10000000000000000) / 1000000000
def Coef(K: Nat) -> Real:
    return real(K // 2097152) - 64
def uItem(S: Nat) -> Nat: ...
def zList(f: Nat, q: Nat, g: Nat) -> Nat: ...
def tList(i: Nat, j: Nat, m: Nat, s: Nat) -> Nat: ...
def rRow(l: Nat, k: Nat) -> Nat: ...
def rList(l: Nat, k: Nat) -> Nat: ...
def eList(e: Nat, s: Nat) -> Nat: ...
def Ur(i: Nat, j: Nat) -> Nat:
    return 2 * uItem(2 ** i + 2 ** j) if i < j else Tr(2 * uItem(2 ** i + 2 ** j))
def Mirror(r: Nat, i: Nat, j: Nat) -> Nat:
    return 1 if (Co(r, j) == -Co(r, i) and At(r, j, 1) == At(r, i, 3) and At(r, j, 2) == At(r, i, 2) and At(r, j, 3) == At(r, i, 1) and
                 At(r, j, 4) == At(r, i, 5) and At(r, j, 5) == At(r, i, 4)) else 0
assert all(Ar(2 * uItem(S)) == 2 for S in range(16))
assert all(Len(2 * uItem(S)) % 2 == 0 and all(Mirror(2 * uItem(S), i, Len(2 * uItem(S)) // 2 + i) == 1 for i in range(Len(2 * uItem(S)) // 2)) for S in range(7))
def IsRow(x: Nat, k: Nat, m: Nat, d: Nat, c: Real) -> Nat:
    return 1 if xOp(x) == k and xM(x) == m and xD(x) == d and xC(x) == c else 0
def Single(x: Nat, k: Nat, m: Nat, d: Nat, c: Real, a: Nat) -> Nat:
    return 1 if IsRow(x, k, m, d, c) == 1 and xA(x) == a and xB(x) == 2 and Ar(a) == m else 0
def HRows(x: Nat, m: Nat, d: Nat, c: Real, e: Real, a: Nat) -> Nat:
    return 1 if (Single(x, 1, m, d, c / 2, a) == 1 and Single(x + 1, 2, m, d, -14 * c, a) == 1 and Single(x + 2, 3, m, d, -8 * c, a) == 1 and
                 Single(x + 3, 0, m, d, -e * c, a) == 1) else 0
def Tensor(x: Nat, k: Nat, d: Nat, c: Real) -> Nat:
    return 1 if IsRow(x, k, 2, d, c) == 1 and Ar(xA(x)) == 1 and Ar(Tr(xB(x))) == 1 else 0
def Contr(x: Nat, c: Real) -> Nat:
    return 1 if IsRow(x, 0, 2, 0, c) == 1 and Ar(xA(x)) == 2 and Ar(Tr(xB(x))) == 1 else 0
def Both(x: Nat, k: Nat, m: Nat, d: Nat, c: Real, a: Nat, b: Nat) -> Nat:
    return 1 if IsRow(x, k, m, d, c) == 1 and Ar(xA(x)) == a and Ar(xB(x)) == b else 0
def IsList(l: Nat, n: Nat, r: Nat) -> Nat:
    return 1 if l < nList and lDim(l) == n and lRow(l + 1) == lRow(l) + r else 0
def Staged(l: Nat, n: Nat, r: Nat) -> Nat:
    return 1 if IsList(l, n, r) == 1 and lPerm(l) == 1 and lMode(l) != 0 else 0

# One-electron functionals, and their fits.
def ZItem(f: Nat, q: Nat, g: Nat) -> Nat:
    return xA(lRow(zList(f, q, g)))
assert all(Staged(zList(f, q, g), 1, 5 if q == 3 else 2) == 1 and lC(zList(f, q, g)) == 12 and Single(lRow(zList(f, q, g)), 0, 1, 0, -1, ZItem(f, q, g)) == 1 and
           (HRows(lRow(zList(f, q, g)) + 1, 1, 0, 1, dReal(1 + f), Ob(f)) == 1 if q == 3 else
            Both(lRow(zList(f, q, g)) + 1, 0, 1, 0, 1, 1, 1) == 1 and xB(lRow(zList(f, q, g)) + 1) == Ob(f)) for f in range(3) for q in range(4) for g in range(3))
@table(3, 4, 3)
def ZErr(f: Nat, q: Nat, g: Nat) -> Real:
    return Bound(zList(f, q, g)) + (0 if q == 3 else PotErr(PIx(q, g), xA(lRow(zList(f, q, g)) + 1)) * sqrt(2 * sqrt(Self(Ob(f), 1))) / sqrt(12))

# The parts of the pair functions that are projected away.
assert all(i == j or (j < i and i < 3) or (Staged(tList(i, j, m, 0), 1, 1) == 1 and
           all(IsList(tList(i, j, m, s), 1, 1) == 1 and Contr(lRow(tList(i, j, m, s)), 1) == 1 and xA(lRow(tList(i, j, m, s))) == Ur(i, j) for s in range(2)))
           for i in range(4) for j in range(4) for m in range(3))
def KinRow(x: Nat) -> Real:
    @table(SLen(x), 3)
    def A(k: Nat, c: Nat) -> Real:
        return 4 * Src(x, k, 0, 0) if c == 0 else Src(x, k, 0, 6) if c == 1 else Src(x, k, 0, 9)
    def F(k: Nat, l: Nat) -> Real:
        u = A(k, 0) + A(l, 0)
        d = (A(k, 1) - A(l, 1)) ** 2
        return A(k, 2) * (Nv(u, d) * ((6 - 4 * (d / u)) / u)) * A(l, 2)
    return sum(F(k, k) + 2 * sum(F(k, l) for l in range(k)) for k in range(SLen(x)))
@table(4, 4, 3, 2)
def Part0(i: Nat, j: Nat, m: Nat, s: Nat) -> Real:
    l = tList(i, j, m, s)
    p = Tr(xB(lRow(l)))
    return Part0(i - 1, j, m, s) if 4 < i else 0 if i == j or (j < i and i < 3) else sqrt(Self(Ur(i, j), s)) * Dis1(Ob(m), p) + sqrt(
        Bound(l) ** 2 * lC(l) + Bound(l) * sqrt(Self(Ur(i, j), 1) * Self(p, 0)) if s == 0 else KinRow(lRow(l)))
def Part1(i: Nat, j: Nat, m: Nat, s: Nat) -> Real:
    return Part0(j, i, m, s) if j < i and i < 3 else Part0(i, j, m, s)
def PartN(i: Nat, j: Nat) -> Real:
    return sqrt(sum(Part1(j, i, m, 0) ** 2 if i < 3 or m == 2 else 0 for m in range(3)) + sum(Part1(i, j, m, 0) ** 2 if j < 3 or m == 2 else 0 for m in range(3)))
def PartK(i: Nat, j: Nat) -> Real:
    return 3 * sum(Part1(j, i, m, 0) ** 2 * Self(Ob(m), 1) if i < 3 or m == 2 else 0 for m in range(3)) + sum(Part1(i, j, m, 1) ** 2 if j < 3 or m == 2 else 0 for m in range(3))
def PartH(c: Real, i: Nat, j: Nat) -> Real:
    return sqrt(PartK(i, j) + PartK(j, i) + c * PartN(i, j) ** 2)

# The rows of the residual.
def KList(l: Nat, k: Nat) -> Nat:
    return 1 if Staged(l, 2, 2) == 1 and lC(l) == 12 and Single(lRow(l), 0, 2, 1, -1, k) == 1 else 0
def TensErr(x: Nat, f: Nat, g: Nat) -> Real:
    return 2 * (Dis1(Ob(g), Tr(xB(x))) + Dis1(Ob(f), xA(x)) * Nrm(Tr(xB(x))))
def TermOk(x: Nat, L: Nat, w: Real, t: Nat, d: Nat, p: Nat, f: Nat, q: Nat, g: Nat, i: Nat, j: Nat) -> Nat:
    return 1 if (Single(x, 0, 1, d, w, ZItem(f, q, g)) == 1 if t == 3 else
                 Contr(x, w) == 1 and KList(L, xA(x)) == 1 and Single(lRow(L) + 1, 4, 2, 1, 1, Ur(i, j)) == 1 if t == 4 else
                 Contr(x, w) == 1 if t == 5 else
                 Tensor(x, 4, d, w) == 1 if t == 6 else
                 Single(x, 4, 2, d, w, xA(x)) == 1 if t == 7 else
                 HRows(x, 2, d, w, dReal(0), Ur(i, j)) == 1 if t == 8 else
                 Single(x, 0, 2, d, xC(x), xA(x)) == 1 if t < 11 else
                 Both(x, 0, 2, d, w, 1, 2) == 1 if t == 11 else
                 Both(x, 0, 3, d, w, 2, 2) == 1 and KList(L, Tr(xA(x))) == 1 and Tensor(lRow(L) + 1, 4, 1, 1) == 1 if t == 12 else
                 Both(x, 0, 3, d, w, 1, 2) == 1 if t == 13 else
                 Both(x, 4, 3, d, w, 2, 1) == 1 if t == 14 else
                 Single(x, 0, 1, d, xC(x), Ob(p)) == 1 if t == 16 else
                 Tensor(x, 0, d, w) == 1 if t == 17 else
                 Both(x, 0, 3, d, w, 2, 1) == 1) else 0
def Scal(t: Nat, p: Nat, f: Nat, q: Nat, g: Nat) -> Real:
    return H1(dReal(0), Ob(p), Ob(f)) if t % 9 == 0 else Eri(PIx(p, f), PIx(q, g))
def ScalErr(t: Nat, p: Nat, f: Nat, q: Nat, g: Nat) -> Real:
    return 0 if t % 9 == 0 else FitErr(PIx(p, f)) * FitErr(PIx(q, g))
def Far(i: Nat, j: Nat, r: Nat) -> Real:
    return PartN(i, j) + Dis2(Ur(i, j), r)
def Corr(c: Real, i: Nat, j: Nat) -> Real:
    return sum((ZErr(m, 3, 0) + Nrm(ZItem(m, 3, 0)) / sqrt(c)) * Part1(j, i, m, 0) if i < 3 or m == 2 else 0 for m in range(3))
def Sob(c: Real, r: Nat) -> Real:
    return sqrt(Self(r, 1) + Self(Tr(r), 1) + c * Self(r, 0))
def TermErr(c: Real, x: Nat, L: Nat, w: Real, t: Nat, p: Nat, f: Nat, q: Nat, g: Nat, i: Nat, j: Nat) -> Real:
    return (((abs(w * Scal(t, p, f, q, g)) + abs(w) * ScalErr(t, p, f, q, g)) * Dis2(Ur(i, j), xA(x)) +
             (abs(w * Scal(t, p, f, q, g) - xC(x)) + abs(w) * ScalErr(t, p, f, q, g)) * Nrm(xA(x))) / sqrt(c) if t == 9 or t == 10 else abs(w) * (
        ZErr(f, q, g) if t == 3 else
        2 * PartN(i, j) + Bound(L) * sqrt(1 + Self(Ob(p), 1) / c) + Nrm(xA(x)) * Dis1(Ob(p), Tr(xB(x))) / sqrt(c) if t == 4 else
        (ZErr(f, q, g) * (Sob(12, Ur(i, j)) + PartH(12, i, j)) + Nrm(ZItem(f, q, g)) * Far(i, j, Tr(xA(x))) + Dis1(ZItem(f, q, g), Tr(xB(x))) * Nrm(Tr(xA(x)))) / sqrt(c) if t == 5 else
        TensErr(x, f, g) if t == 6 else
        2 * Far(i, j, xA(x)) if t == 7 else
        Corr(c, i, j) if t == 8 else
        2 * Far(i, j, xB(x)) + PotErr(PIx(q, g), xA(x)) * sqrt(2 * Nrm(xB(x)) * sqrt(Self(xB(x), 1))) / sqrt(c) if t == 11 else
        2 * Far(i, j, Tr(xB(x))) + (Bound(L) + TensErr(lRow(L) + 1, p, g)) * sqrt(Self(Tr(xB(x)), 0) + Self(Tr(xB(x)), 1) / c) if t == 12 else
        ZErr(f, q, g) * (Nrm(xB(x)) + Far(i, j, xB(x))) + (Nrm(ZItem(f, q, g)) * Far(i, j, xB(x)) + Dis1(ZItem(f, q, g), xA(x)) * Nrm(xB(x))) / sqrt(c) if t == 13 else
        2 * (Far(i, j, xA(x)) + Dis1(Ob(g), xB(x)) * Nrm(xA(x))) if t == 14 else
        0 if t == 16 else
        Dis1(Ob(p), Tr(xB(x))) * Nrm(xA(x)) / sqrt(c) if t == 17 else
        Dis1(Ob(p), xB(x)) * Nrm(xA(x)) / sqrt(c)))
def Ups(S: Nat) -> Nat:
    return S % 2 + S // 2 % 2 + S // 4 % 2
def Perms(S: Nat) -> Nat:
    return 6 if Ups(S) == 3 else max(Ups(S), 1)
assert all(l % 16 == 0 or l % 16 == 15 or (l < nList and lDim(l) == Ups(l % 16) + l % 16 // 8 and lPerm(l) == Perms(l % 16) and lMode(l) != 0 and 12 <= lC(l) and
           rRow(l, 0) == lRow(l) and rRow(l, TLen(l)) == lRow(l + 1) and
           all(rRow(l, k + 1) == rRow(l, k) + (4 if Key(64 * l + k) % 32 == 8 else 1) and
               TermOk(rRow(l, k), rList(l, k), Coef(Key(64 * l + k)), Key(64 * l + k) % 32, Key(64 * l + k) // 32 % 4, Key(64 * l + k) // 128 % 4, Key(64 * l + k) // 512 % 4, Key(64 * l + k) // 2048 % 4, Key(64 * l + k) // 8192 % 4, Key(64 * l + k) // 32768 % 4, Key(64 * l + k) // 131072 % 4) == 1 for k in range(TLen(l)))) for l in range(52))
@table(52, 64)
def TermErrs(l: Nat, k: Nat) -> Real:
    return (0 if l % 16 == 0 or l % 16 == 15 or TLen(l) <= k else
            TermErr(lC(l), rRow(l, k), rList(l, k), Coef(Key(64 * l + k)), Key(64 * l + k) % 32, Key(64 * l + k) // 128 % 4, Key(64 * l + k) // 512 % 4, Key(64 * l + k) // 2048 % 4, Key(64 * l + k) // 8192 % 4, Key(64 * l + k) // 32768 % 4, Key(64 * l + k) // 131072 % 4))
def Sector(l: Nat) -> Real:
    return Bound(l) + sum(TermErrs(l, k) for k in range(TLen(l)))
def Four(i: Nat, j: Nat) -> Real:
    l = 31 - (2 ** i + 2 ** j)
    return abs(Sector(l)) * (Nrm(Ur(i, j)) + PartN(i, j)) / sqrt(3) * sqrt(max(1, 1.5 * lC(l) / Cst(87)))
def Scaled(l: Nat, c: Real) -> Real:
    return abs(Sector(l)) * sqrt(max(1, lC(l) / c))
def Resid0(S: Nat) -> Real:
    return 0 if S == 0 else Four(1, 2) + Four(0, 2) + Four(1, 3) + Four(0, 3) if S == 15 else Scaled(51 if S == 3 else S, Cst(72 + S))

# The product of the two large pair excitations. Electrons i and Tr(i) are a pair, and the label 3 stands for no orbital.
def yList(k: Nat, i: Nat, m: Nat, n: Nat) -> Nat: ...
@table(4, 2)
def YFull(i: Nat, s: Nat) -> Real:
    return Nrm(Ur(i, Tr(i))) + PartN(i, Tr(i)) if s == 0 else sqrt(Self(Ur(i, Tr(i)), 1)) + sqrt(PartK(i, Tr(i)))
def YWeak(i: Nat) -> Real:
    return Bound(yList(4, i, 0, 0)) + PartN(i, Tr(i)) / sqrt(12)
def YOne(i: Nat, m: Nat) -> Real:
    l = yList(0, i, m, 0)
    return abs(Bound(l) + TermErr(lC(l), lRow(l), yList(1, i, m, 0), 1, 4, m, 0, 0, 0, Tr(i), Tr(Tr(i))) + TermErr(lC(l), lRow(l) + 1, 0, 1, 5, 0, m, 3, 0, i, Tr(i)))
@table(4, 3, 3)
def YExch(i: Nat, m: Nat, n: Nat) -> Real:
    return abs(Bound(yList(2, i, m, n)) + TermErr(12, lRow(yList(2, i, m, n)), yList(3, i, m, n), 1, 12, m, 0, 0, n, i, Tr(i)))
yShift = -17 / 4 * H1(dReal(0), Ob(1), Ob(2))
yLevel = 36 * H1(dReal(0), Ob(0), Ob(2))
def YKap(i: Nat) -> Real:
    return 0 if i == 0 else yLevel
def YDens(x: Nat, k: Nat, c: Nat) -> Real:
    return 4 * Src(x, k, 0, 0) if c == 0 else Src(x, k, 0, 6) if c == 1 else Src(x, k, 0, 9)
def YPair(s: Real, d: Real) -> Real:
    return (1 + yShift ** 2 * (s / 2 + d)) * Rw(s, d) + yShift ** 2 * (s * exp(-(d / s)) / sqrt(cPi * s))
def YSpread(x: Nat, y: Nat) -> Real:
    n = Len(xA(x))
    m = Len(xA(y))
    @table(SLen(x), 3)
    def A(k: Nat, c: Nat) -> Real:
        return YDens(x, k, c)
    @table(SLen(y), 3)
    def B(k: Nat, c: Nat) -> Real:
        return YDens(y, k, c)
    def F(k: Nat, l: Nat) -> Real:
        return B(l, 2) * YPair(A(k, 0) + B(l, 0), (A(k, 1) - B(l, 1)) ** 2)
    def G(k: Nat) -> Real:
        return A(k, 2) * sum(F(k, i * m + i) + 2 * sum(F(k, i * m + j) for j in range(i)) for i in range(m))
    return sum(G(i * n + i) + 2 * sum(G(i * n + j) for j in range(i)) for i in range(n))
def YSig0(j: Nat, x: Nat, y: Nat, s: Nat) -> Real:
    return (sqrt(YSpread(x, y) - 2 * yShift * (Self(xA(x), 0) * Self(xA(y), 0))) + Far(0, Tr(0), xA(x)) * sqrt(YFull(j, 1) * YFull(j, 0)) +
            Far(j, Tr(j), xA(y)) * sqrt(sqrt(Self(xA(x), 1)) * Nrm(xA(x))) if s == 0 else
            abs(yShift) * (Far(0, Tr(0), xA(x)) * YFull(j, 0) + Far(j, Tr(j), xA(y)) * Nrm(xA(x))))
@table(2, 2)
def YSig(j: Nat, s: Nat) -> Real:
    return YSig0(j + 2, lRow(yList(5, 0, 0, 0)), lRow(yList(5, j + 2, 0, 0)), s)
def YOut(j: Nat, o: Nat, p: Nat, c: Real) -> Real:
    return YSig(j - 2, 0) / sqrt(2 * sqrt(c)) + YSig(j - 2, 1) / sqrt(c) if o == 3 or p == 3 else YExch(0, o, p) * sqrt(YFull(j, 0) ** 2 + YFull(j, 1) ** 2 / c)
def YHalf(i: Nat, m: Nat, k: Nat) -> Real:
    return YOne(i, m) * sqrt(max(YFull(k, 0) ** 2, lC(yList(0, i, m, 0)) * YWeak(k) ** 2))
def yOrb(m: Nat) -> Nat: ...
def YDrop(i: Nat, o: Nat, p: Nat) -> Real:
    return G3(4, Ur(i, Tr(i)), yOrb(o), yOrb(p))
def YDropErr(i: Nat, o: Nat, p: Nat) -> Real:
    return 2 * sqrt(Self(Ob(o), 1)) * PartN(i, Tr(i)) + 2 * sqrt(Self(Ur(i, Tr(i)), 1)) * (Dis1(Ob(p), yOrb(p)) + Dis1(Ob(o), yOrb(o)) * Nrm(yOrb(p)))
def YIn(i: Nat, o: Nat, p: Nat, c: Real) -> Real:
    return ((Scaled(35 + 9 * i // 2, c) * YFull(2 - i, 0) if p == 3 else YHalf(Tr(i), p, 2 - i)) if o == 3 else YHalf(i, o, 2 - i) if p == 3 else
            (abs(YDrop(i, o, p) + (YKap(i) if o == 2 and p == 2 else 0)) + YDropErr(i, o, p)) * YWeak(2 - i))
def YSec(j: Nat, o: Nat, p: Nat) -> Nat:
    return 0 if o == p and o < 3 and j < 3 else 15 - (2 ** o % 8 + (0 if p == 3 else 8 if j == 3 else 2 ** p))
def YGather(t: Nat, j: Nat, S: Nat) -> Real:
    return sum((YOut(j, o, p, Cst(72 + S)) if t == 1 else YIn(t, o, p, Cst(72 + S))) if (j < 3 or 2 <= p) and YSec(j, o, p) == S else 0 for o in range(4) for p in range(4))
@table(16)
def YRes(S: Nat) -> Real:
    return YRes(S - 1) if 16 < S else YGather(0, 1, S) + YGather(2, 3, S) + 2 * (YGather(1, 2, S) + YGather(1, 3, S))
def Resid(S: Nat) -> Real:
    return Resid0(S) + YRes(S)
yDropA = YDrop(0, 0, 1)
yDropB = YDrop(2, 2, 2)
def YProdErr(i: Nat, k: Nat, l: Nat, v: Real) -> Real:
    return YFull(k, 0) ** 2 * YDropErr(i, i, l) + PartN(k, Tr(k)) * (YFull(k, 0) + Nrm(Ur(k, Tr(k)))) * abs(v)
yMix = sqrt(YFull(0, 1) ** 2 * YFull(3, 0) ** 2 + (YFull(3, 1) ** 2 + 12 * YFull(3, 0) ** 2) * YFull(0, 0) ** 2)
yNorm = sqrt(YFull(2, 0) ** 2 * (YFull(0, 1) ** 2 + YFull(1, 1) ** 2) + YFull(0, 0) ** 2 * (YFull(2, 1) ** 2 + YFull(3, 1) ** 2 + Cst(87) * YFull(2, 0) ** 2))
yVal = show(2 * (Self(Ur(2, Tr(2)), 0) * yDropA + Self(Ur(0, Tr(0)), 0) * yDropB))
yErr = show(2 * (YProdErr(0, 2, 1, yDropA) + YProdErr(2, 0, 2, yDropB)) + (2 * YExch(2, 0, 1) + 2 * YExch(2, 1, 0) + 4 * YExch(0, 2, 2)) * yMix + (Resid0(15) + Resid(15)) * (6 * yNorm))

# The energy.
def EnOk(l: Nat, m: Nat, t: Nat, a: Nat, b: Nat, i: Nat, j: Nat) -> Nat:
    return 1 if t < 11 or ((IsList(l, 2, 1) == 1 and IsList(m, 2, 1) == 1 and lNum(l) == 1 and lHeat(16 * l + 1) == 14073748835532800 and lU(m) == lU(l) and lV(m) == lV(l) and lC(m) == 12) and
        (Single(lRow(l), 0, 2, 1, 1, Ur(a, b)) == 1 and Both(lRow(m), 0, 2, 1, 1, 1, 2) == 1 and xB(lRow(m)) == Ur(i, j) if t == 11 else
         Both(lRow(l), 0, 3, 1, 1, 2, 2) == 1 and xA(lRow(l)) == Ur(i, j) and xB(lRow(l)) == Ur(a, b) and Tensor(lRow(m), 4, 1, 1) == 1)) else 0
assert all(EnOk(eList(e, 0), eList(e, 1), EKey(e) % 32, EKey(e) // 524288 % 4, EKey(e) // 32 % 4, EKey(e) // 32768 % 4, EKey(e) // 131072 % 4) == 1 for e in range(nEn))
@table(nEn, 2)
def Cross(e: Nat, s: Nat) -> Real:
    l = eList(e, 0)
    m = eList(e, 1)
    return Cross(e - 1, s) if nEn < e else 0 if EKey(e) % 32 < 11 else sum(
        Upper(l, Last(m) + i, 0, s, Last(l), Left(l)) + ListErr(l) * sqrt(Exact(l, Last(m) + i, 0, Last(m) + i)) for i in range(Left(m)))
def EnVal(e: Nat, t: Nat, a: Nat, b: Nat, p: Nat, f: Nat, q: Nat, g: Nat, i: Nat, j: Nat) -> Real:
    return (Scal(t, p, f, q, g) if t < 2 else G3(4, Ur(a, b), Ob(f), Ob(g)) if t == 6 else G2(4, Ur(a, b), Ur(i, j)) if t == 7 else
            1 / 2 * G2(1, Ur(a, b), Ur(i, j)) - 14 * G2(2, Ur(a, b), Ur(i, j)) - 8 * G2(3, Ur(a, b), Ur(i, j)) - dReal(0) * G2(0, Ur(a, b), Ur(i, j)) if t == 8 else
            Scal(t, p, f, q, g) * G2(0, Ur(a, b), Ur(i, j)) if t < 11 else (Cross(e, 0) - Cross(e, 1)) / 2)
def EnErr(e: Nat, t: Nat, a: Nat, b: Nat, p: Nat, f: Nat, q: Nat, g: Nat, i: Nat, j: Nat) -> Real:
    m = eList(e, 1)
    return (ScalErr(t, p, f, q, g) if t < 2 else 0 if t < 9 else ScalErr(t, p, f, q, g) * (Nrm(Ur(a, b)) * Nrm(Ur(i, j))) if t < 11 else (Cross(e, 0) + Cross(e, 1)) / 2 + (
            PotErr(PIx(q, g), xA(lRow(m))) * sqrt(2 * Nrm(Ur(i, j)) * sqrt(Self(Ur(i, j), 1))) * Nrm(Ur(a, b)) + ListErr(m) * Sob(12, Ur(a, b)) if t == 11 else
            (TensErr(lRow(m), p, g) + ListErr(m)) * sqrt(Self(Ur(i, j), 1) * Self(Ur(a, b), 0) + (Self(Ur(a, b), 1) + 12 * Self(Ur(a, b), 0)) * Self(Ur(i, j), 0))))
def EnPart(t: Nat, a: Nat, b: Nat, p: Nat, f: Nat, q: Nat, g: Nat, i: Nat, j: Nat) -> Real:
    return (0 if t < 7 else 1 / 2 * (sqrt(PartK(a, b)) * sqrt(PartK(i, j))) + (44 * sqrt(PartK(a, b)) + abs(dReal(0)) * PartN(a, b)) * PartN(i, j) if t == 8 else
            (abs(Scal(t, p, f, q, g)) + ScalErr(t, p, f, q, g)) * (PartN(a, b) * PartN(i, j)) if t == 9 or t == 10 else 2 * PartN(i, j) * PartH(12, a, b))
@table(nEn, 2)
def Energy(e: Nat, s: Nat) -> Real:
    return (Coef(EKey(e)) * EnVal(e, EKey(e) % 32, EKey(e) // 524288 % 4, EKey(e) // 32 % 4, EKey(e) // 128 % 4, EKey(e) // 512 % 4, EKey(e) // 2048 % 4, EKey(e) // 8192 % 4, EKey(e) // 32768 % 4, EKey(e) // 131072 % 4) if s == 0 else
            abs(Coef(EKey(e))) * (EnErr(e, EKey(e) % 32, EKey(e) // 524288 % 4, EKey(e) // 32 % 4, EKey(e) // 128 % 4, EKey(e) // 512 % 4, EKey(e) // 2048 % 4, EKey(e) // 8192 % 4, EKey(e) // 32768 % 4, EKey(e) // 131072 % 4) + EnPart(EKey(e) % 32, EKey(e) // 524288 % 4, EKey(e) // 32 % 4, EKey(e) // 128 % 4, EKey(e) // 512 % 4, EKey(e) // 2048 % 4, EKey(e) // 8192 % 4, EKey(e) // 32768 % 4, EKey(e) // 131072 % 4)))
@table(16, 64)
def Extra(l: Nat, k: Nat) -> Real:
    return (Coef(Key(64 * l + k)) * G3(0, 2 * uItem(l) if Key(64 * l + k) // 32 % 4 == 1 else Tr(2 * uItem(l)), xA(rRow(l, k)), Ob(Key(64 * l + k) // 128 % 4))
            if k < TLen(l) and Key(64 * l + k) % 32 == 17 else 0)
enVal = show(sum(Energy(e, 0) for e in range(nEn)) + 2 * sum(Perms(2 ** i + 2 ** j) * sum(Extra(2 ** i + 2 ** j, k) for k in range(TLen(2 ** i + 2 ** j))) for j in range(4) for i in range(j)))
enErr = show(show(sum(Energy(e, 1) for e in range(nEn))) + 2 * sum(Perms(2 ** i + 2 ** j) * (abs(Sector(2 ** i + 2 ** j)) * PartH(lC(2 ** i + 2 ** j), i, j)) for j in range(4) for i in range(j)))
resSum = show(sum(Resid(S) ** 2 / Cst(56 + S) for S in range(16)))

# ---- One-electron inequalities.
def cNat(T: Nat, k: Nat) -> Nat: ...
def cReal(T: Nat, k: Nat) -> Real: ...
def cWt(T: Nat, u: Nat, k: Nat) -> Real: ...
def cLin(T: Nat, u: Nat, i: Nat) -> Real: ...
def cVec(T: Nat, u: Nat, s: Nat, p: Nat) -> Real: ...
def bUse(t: Nat, p: Nat) -> Nat: ...
nBaz = dNat(5)
nFun = dNat(6)
@table(9, nBas, nBas)
def BG(k: Nat, p: Nat, q: Nat) -> Real:
    return G1s(k, bItem(p), bPos(p, 0), bPos(p, 1), bItem(q), bPos(q, 0), bPos(q, 1))
def Kinds(T: Nat) -> Nat:
    return 3 if T == 0 else 2 if T == 1 else 0
def First(T: Nat, v: Nat) -> Nat:
    return 9 + Kinds(T) * nBaz + (0 if v == 0 else cNat(T, 0) if v == 1 else cNat(T, 0) + cNat(T, 1))
def Dl(i: Nat, j: Nat) -> Real:
    return real(1) if i == j else 0
def Chg(T: Nat, v: Nat) -> Real:
    return 2 * cReal(T, v) * (real(cNat(T, 2 + v)) + 1)
def Form(T: Nat, v: Nat, k: Nat) -> Real:
    return ((1 / 2 - Cst(6 * T + 4) - 0.0001 if k == 0 else real(14) if k == 1 else real(8) if k == 2 else -Cst(6 * T + 3) - 0.0012) if v == 2 else
            1 if k == 0 else cReal(T, v) ** 2 if k == 3 else Chg(T, v) if k == v + 1 else 0)
def Vec0(T: Nat, v: Nat, u: Nat, s: Nat, p: Nat) -> Real:
    return cVec(T, u, v // 2 * 3 + s, p) if s < 3 else Dl(u, p) if u < 6 else cVec(T, u, 6, p)
def Vec1(T: Nat, v: Nat, u: Nat, s: Nat, p: Nat) -> Real:
    return (Vec0(T, v, u, s, p) if s < 4 else
            Form(T, v, 3) * Vec0(T, v, u, 0, p) - Form(T, v, 1) * Vec0(T, v, u, 1, p) - Form(T, v, 2) * Vec0(T, v, u, 2, p) - Vec0(T, v, u, 3, p))
def VG(k: Nat, T: Nat, v: Nat, u: Nat, s: Nat, t: Nat) -> Real:
    @table(nBas)
    def Y(q: Nat) -> Real:
        return Vec1(T, v, u, t, q)
    @table(nBas)
    def Z(q: Nat) -> Nat:
        return 0 if Y(q) == 0 else 1
    return sum(0 if Vec1(T, v, u, s, p) == 0 else Vec1(T, v, u, s, p) * sum(0 if Z(q) == 0 else BG(k, p, q) * Y(q) for q in range(nBas)) for p in range(nBas))
def Res(T: Nat, v: Nat, u: Nat) -> Real:
    a = Form(T, v, 0)
    x = VG(0, T, v, u, 0, 0)
    return (a ** 2 * VG(8, T, v, u, 0, 0) + 2 * a * VG(1, T, v, u, 4, 0) + VG(0, T, v, u, 4, 4)) / cReal(T, 2) + 4 * (
        abs(Form(T, v, 1)) * sqrt(x - 2 * VG(4, T, v, u, 0, 1) + VG(6, T, v, u, 1, 1)) + abs(Form(T, v, 2)) * sqrt(x - 2 * VG(5, T, v, u, 0, 2) + VG(7, T, v, u, 2, 2))) ** 2
@table(6, 3, 4)
def FormT(T: Nat, v: Nat, k: Nat) -> Real:
    return Form(T, v, k)
@table(6, 4, nFun, nBas)
def Act(T: Nat, v: Nat, u: Nat, p: Nat) -> Real:
    return sum(0 if Vec0(T, v, u, 0, q) == 0 else (BG(0, p, q) if v == 3 else
               FormT(T, v, 0) * BG(1, p, q) - FormT(T, v, 1) * BG(2, p, q) - FormT(T, v, 2) * BG(3, p, q) + FormT(T, v, 3) * BG(0, p, q)) * Vec0(T, v, u, 0, q) for q in range(nBas))
@table(6, 4, nFun, nFun)
def Ham(T: Nat, v: Nat, u: Nat, w: Nat) -> Real:
    return sum(Vec0(T, v, u, 3 if v == 3 else 0, p) * Act(T, v, w, p) for p in range(nBas))
def Share(T: Nat, v: Nat) -> Real:
    return (real(14) if v == 0 else 8) / Chg(T, v)
def Count(T: Nat, n: Nat) -> Nat:
    return sum(1 if a + b + c + j < n and (a + b == 0 if T == 0 else j < 2) else 0 for a in range(n) for b in range(n) for c in range(n) for j in range(n))
def Pen(T: Nat, u: Nat) -> Real:
    return 0 if u < First(T, 0) else Share(T, 0 if u < First(T, 1) else 1) * (1 + cWt(T, u, 0))
@table(6, nFun, nFun + 3)
def LinU(T: Nat, u: Nat, i: Nat) -> Real:
    return Dl(u, i) - sum(Ham(T, 3, u, w) * cLin(T, w, i) for w in range(First(T, 2)))
@table(6, nFun, nFun + 3)
def LinV(T: Nat, u: Nat, i: Nat) -> Real:
    return 2 * LinU(T, u, i) + sum(Ham(T, 2, u, w) * cLin(T, w, i) for w in range(First(T, 2))) - cWt(T, u, 1) * cLin(T, u, i)
@table(6, nFun, 3)
def BazO(T: Nat, u: Nat, m: Nat) -> Real:
    return sum(BG(0, m, q) * Vec0(T, 2, u, 3, q) for q in range(nBas))
def LinB(T: Nat, u: Nat, i: Nat) -> Real:
    return Dl(u, i) + sum(BazO(T, u, m) * Dl(First(T, 2) + m, i) for m in range(3))
@table(3, 3)
def HOrb(m: Nat, l: Nat) -> Real:
    return H1(0, Ob(m), Ob(l))
def Final(T: Nat, i: Nat, j: Nat) -> Real:
    D = First(T, 2)
    return (sum(cLin(T, u, i) * LinV(T, u, j) - Pen(T, u) * (LinU(T, u, i) * LinU(T, u, j)) for u in range(D)) +
            sum(LinB(T, 9 + t * nBaz + u, i) * LinB(T, 9 + t * nBaz + u, j) for t in range(Kinds(T)) for u in range(nBaz)) +
            sum(Dl(6 + m, i) * Dl(6 + m, j) + (real(1000000) if T < 4 or m == 2 else 0) * (Dl(m, i) * Dl(m, j)) + Dl(D + m, i) * (
                2 * Dl(3 + m, j) + 2 * dReal(1 + m) * Dl(m, j) + sum(HOrb(m, l) * Dl(D + l, j) for l in range(3)) - (Cst(6 * T + m) + 0.001) * Dl(D + m, j)) for m in range(3)))
assert all(bItem(3 + m) == ZItem(m, 3, 0) and ZErr(m, 3, 0) <= 0.00017 for m in range(3))
assert all((bPos(p, 0) == 0 and bPos(p, 1) == 0) or Vec0(0, v, u, 0, p) == 0 for v in range(3) for u in range(First(0, 2)) for p in range(nBas))
assert all(0 < cReal(T, 2) and all(0 < cWt(T, u, 0) and 0 < cWt(T, u, 1) for u in range(First(T, 2))) and
           all(0 < cReal(T, v) and Count(T, cNat(T, 2 + v)) <= cNat(T, v) and
               psd(cNat(T, v), lambda i, j: -Ham(T, v, First(T, v) + i, First(T, v) + j) - Dl(i, j)) for v in range(2)) for T in range(6))
assert all(show(sum(Res(T, 2, u) / cWt(T, u, 1) for u in range(First(T, 2)))) <=
           show(min(Form(T, 2, 0) - Share(T, 0) - Share(T, 1), (Form(T, 2, 3) - Share(T, 0) * cReal(T, 0) ** 2 - Share(T, 1) * cReal(T, 1) ** 2) / cReal(T, 2)) -
           sum(Share(T, v) * sum((1 + 1 / cWt(T, First(T, v) + i, 0)) * Res(T, v, First(T, v) + i) for i in range(cNat(T, v))) for v in range(2))) for T in range(6))
assert all(psd(First(T, 2) + 3, lambda i, j: Final(T, i, j)) and (T == 0 or sum(VG(0, T, 2, 6 + j, 3, 3) for j in range(3)) <= Cst(6 * T + 5)) for T in range(6))

# Lower bounds for the repulsion.
@table(2, 2, nBas, nBas)
def BazR(o: Nat, x: Nat, p: Nat, q: Nat) -> Real:
    return 0 if bUse(o, p) == 0 or bUse(o, q) == 0 else DenR(p, q, 2 - 2 * o, 2 - 2 * o) if x == 0 else DenR(p, 2 - 2 * o, 2 - 2 * o, q)
@table(2, 3, nBaz, nBas)
def BazA(T: Nat, t: Nat, u: Nat, p: Nat) -> Real:
    return sum((BazR(t // 2, 0, p, q) - (0 if t == 0 else real(1)) * BazR(t // 2, 1, p, q)) * Vec0(T, 2, 9 + t * nBaz + u, 3, q) for q in range(nBas))
assert all(all(bUse(t // 2, p) != 0 or Vec0(T, 2, 9 + t * nBaz + u, 3, p) == 0 for u in range(nBaz) for p in range(nBas)) and
           psd(nBaz, lambda i, j: Dl(i, j) - sum(Vec0(T, 2, 9 + t * nBaz + i, 3, p) * BazA(T, t, j, p) for p in range(nBas))) for T in range(2) for t in range(Kinds(T)))

# The coupling of the core pair.
def Mix(r: Nat, s: Nat, x: Real, y: Real) -> Real:
    return sqrt(G1(0, r, r) + x ** 2 * G1(0, s, s) + y ** 2 + 2 * (x * G1(0, r, s) + y * G1(0, r, Ob(2)) + x * y * G1(0, s, Ob(2))))
assert (Cst(36) <= 2 * HOrb(2, 2) + SelfW(4) and 12 <= Cst(41) and 12 <= Cst(42) and lC(28) <= Cst(43) and Sector(28) ** 2 <= Cst(40) and
        2 * (ZErr(2, 3, 0) + ZErr(2, 2, 2) + Mix(ZItem(2, 3, 0), ZItem(2, 2, 2), 1, dReal(6)) / sqrt(Cst(41))) ** 2 <= Cst(38) and
        all(Self(Ob(m), 1) <= Cst(41) and (ZErr(2, m, 2) + Mix(ZItem(2, m, 2), Ob(2), 0, dReal(4 + m)) / sqrt(Cst(42))) ** 2 <= Cst(39) for m in range(2)))

# Three lower states, and the conclusion.
lowErr = PotErr(0, dNat(7)) + 2 * PotErr(4, dNat(8))
coreE = HOrb(0, 0) + 2 * HOrb(2, 2) + SelfW(4) + 2 * (Eri(0, 4) + FitErr(0) * FitErr(4))
def LowB(p: Nat) -> Nat:
    return p if p < 3 else p + 3
@table(6, 6)
def LowM(i: Nat, j: Nat) -> Real:
    p = LowB(i)
    q = LowB(j)
    return ((1 / 2 + dReal(8) + lowErr) * BG(1, p, q) - 14 * BG(2, p, q) - 8 * BG(3, p, q) + (coreE - dReal(7) + dReal(8) * Cst(74) + lowErr) * BG(0, p, q) +
            DenV(p, q, dNat(7)) + 2 * DenV(p, q, dNat(8)))
def LowC(j: Nat, p: Nat) -> Real:
    return -BG(0, 6 + j, p) if p < 3 else Dl(3 + j, p)
assert Ar(dNat(7)) == 1 and Ar(dNat(8)) == 1 and psd(3, lambda i, j: -sum(LowC(i, p) * LowM(p, q) * LowC(j, q) for p in range(6) for q in range(6)) - 0.000001 * Dl(i, j))
bestLo = show(4 * dReal(0) + 224 / 3 + (enVal + yVal) - (enErr + yErr) - resSum)
bestHi = show(4 * dReal(0) + (enVal + yVal) + (enErr + yErr) + Resid(2) ** 2 / dReal(8))
assert (0 < dReal(8) and 4 * dReal(0) <= dReal(7) and bestHi < dReal(7) and dReal(7) <= Cst(37) and dReal(7) + 224 / 3 < -176.4250543 and
        -176.4251374 <= 4 * dReal(0) + 224 / 3 and -176.4251374 <= bestLo)

# The blocks hold each Gaussian once, and the added ones cancel in pairs.
assert all(lBlk(l) < lBlk(l + 1) and Base(l + 1) == Base(l) + (Size(l) + 2 * lRep(l)) and
           all(bOff(lBlk(l) + b) <= bOff(lBlk(l) + (b + 1)) for b in range(lBlk(l + 1) - lBlk(l))) and
           all(Base(l) <= Where(Base(l) + i) and Where(Base(l) + i) < Base(l + 1) and Which(Where(Base(l) + i)) == Base(l) + i for i in range(Size(l) + 2 * lRep(l))) and
           all(Atom(10 * Where(Base(l) + (Size(l) + (2 * m + 1))) + c) == (Tr(Atom(10 * Where(Base(l) + (Size(l) + 2 * m)) + c)) if c == 9 else
               Atom(10 * Where(Base(l) + (Size(l) + 2 * m)) + c)) for m in range(lRep(l)) for c in range(10)) for l in range(nList))

# The lists for the product of pair excitations have the right rows.
assert all(Staged(yList(0, i, m, 0), 1, 2) == 1 and 12 <= lC(yList(0, i, m, 0)) and
           TermOk(lRow(yList(0, i, m, 0)), yList(1, i, m, 0), 1, 4, 0, m, 0, 0, 0, Tr(i), Tr(Tr(i))) == 1 and
           TermOk(lRow(yList(0, i, m, 0)) + 1, 0, 1, 5, 0, 0, m, 3, 0, i, Tr(i)) == 1 and
           all(Staged(yList(2, i, m, n), 2, 1) == 1 and lC(yList(2, i, m, n)) == 12 and
               TermOk(lRow(yList(2, i, m, n)), yList(3, i, m, n), 1, 12, 1, m, 0, 0, n, i, Tr(i)) == 1 for n in range(3)) for i in range(4) for m in range(3))
assert all(Staged(yList(4, i, 0, 0), 2, 1) == 1 and lC(yList(4, i, 0, 0)) == 12 and Single(lRow(yList(4, i, 0, 0)), 0, 2, 1, 1, Ur(i, Tr(i))) == 1 and
           IsList(yList(5, i, 0, 0), 1, 1) == 1 and Both(lRow(yList(5, i, 0, 0)), 0, 2, 0, 1, 2, 2) == 1 and xB(lRow(yList(5, i, 0, 0))) == xA(lRow(yList(5, i, 0, 0))) for i in range(4))
assert all(12 <= Cst(72 + S) for S in range(16))
assert 0 <= Resid0(15) + Resid(15)
assert all(Ar(yOrb(m)) == 1 for m in range(3))

# A block may be measured with the weights of another list.
assert all((bAux(lBlk(l) + b) == l or 1 < lNum(l)) and bAux(lBlk(l) + b) < nList and lDim(bAux(lBlk(l) + b)) == lDim(l) and lC(bAux(lBlk(l) + b)) == lC(l) and
           lU(bAux(lBlk(l) + b)) == lU(l) and lV(bAux(lBlk(l) + b)) == lV(l) for l in range(nList) for b in range(lBlk(l + 1) - 1 - lBlk(l)))
```

## Proof

Comments that start with `-->` or `/->` are Lean's own output: what is new in the first goal and its hypotheses before the next tactic, apart from very long entries. In them, … is a subterm that hasn't changed since that goal or hypothesis was last shown.

```lean
/- The fourth ³Σ⁺ level of SiO¹⁸⁺.
The trial state is a determinant plus explicitly correlated pair excitations and one product of two of them. Its residual is split by which orbitals are
empty, and each part is bounded in a dual Sobolev norm. A rough operator inequality with the same norms (Bazley's method,
on top of an exact count of hydrogenic levels) then gives a Temple-type lower bound. The upper bound is Rayleigh-Ritz. -/
set_option linter.all false
noncomputable section
namespace SiO
open MeasureTheory Real Finset Function Filter Topology

section dec
variable {E F : Type} [NormedAddCommGroup E] [NormedSpace ℝ E] [NormedAddCommGroup F] [NormedSpace ℝ F]
variable {w w' w'' f g : E → ℝ}

def pd (v : E) (f : E → ℝ) : E → ℝ := fun x => deriv (fun t : ℝ => f (x + t • v)) 0

lemma pd_eq {x v : E} (h : DifferentiableAt ℝ f x) : pd v f x = fderiv ℝ f x v := h.lineDeriv_eq_fderiv

lemma pd_has (h : Differentiable ℝ f) (x v : E) : HasDerivAt (fun t : ℝ => f (x + t • v)) (pd v f x) 0 :=
  DifferentiableAt.hasDerivAt (by fun_prop)

lemma pd_add (hf : Differentiable ℝ f) (hg : Differentiable ℝ g) (v : E) : pd v (f + g) = pd v f + pd v g :=
  funext fun x => ((pd_has hf x v).add (pd_has hg x v)).deriv

lemma pd_smul (c : ℝ) (f : E → ℝ) (v : E) : pd v (c • f) = c • pd v f := by
  ext x; /-> x : E  ⊢ pd v (c • f) x = (c • pd v f) x -/ simp [pd]

lemma pd_mul (hf : Differentiable ℝ f) (hg : Differentiable ℝ g) (v : E) :
    pd v (f * g) = pd v f * g + f * pd v g :=
  funext fun x => ((pd_has hf x v).mul (pd_has hg x v)).deriv.trans (by simp)

def D0 (w f : E → ℝ) : Prop := ∃ C a : ℝ, 0 ≤ C ∧ 0 < a ∧ ∀ x, |f x| ≤ C * exp (-(a * |w x|))

def DecK (w : E → ℝ) : ℕ → (E → ℝ) → Prop
  | 0, _ => True
  | k + 1, f => D0 w f ∧ Differentiable ℝ f ∧ ∀ v, DecK w k (pd v f)

def Dec (w f : E → ℝ) : Prop := ∀ k, DecK w k f

lemma Dec.d0 (h : Dec w f) : D0 w f := (h 1).1
lemma Dec.diff (h : Dec w f) : Differentiable ℝ f := (h 1).2.1
lemma Dec.pd (h : Dec w f) (v : E) : Dec w (pd v f) := fun k => (h (k + 1)).2.2 v

lemma D0.add (hf : D0 w f) (hg : D0 w g) : D0 w (f + g) := by
  obtain ⟨C, a, hC, ha, h⟩ := hf
  --> C a : ℝ;  hC : 0 ≤ C;  ha : 0 < a;  h : ∀ (x : E), |f x| ≤ C * rexp (-(a * |w x|))
  obtain ⟨C', a', hC', ha', h'⟩ := hg
  --> C' a' : ℝ;  hC' : 0 ≤ C';  ha' : 0 < a';  h' : ∀ (x : E), |g x| ≤ C' * rexp (-(a' * |w x|))
  refine ⟨C + C', min a a', by positivity, by positivity, fun x => (abs_add_le _ _).trans ?_⟩
  --> x : E  ⊢ |f x| + |g x| ≤ (C + C') * rexp (-(min a a' * |w x|))
  rw [add_mul]
  --> ⊢ |f x| + |g x| ≤ C * rexp (-(min a a' * |w x|)) + C' * rexp (-(min a a' * |w x|))
  refine add_le_add ((h x).trans ?_) ((h' x).trans ?_) <;> gcongr <;> simp

lemma D0.mul (hf : D0 w f) (hg : D0 w' g) (hw : ∀ x, |w'' x| ≤ |w x| + |w' x|) : D0 w'' (f * g) := by
  obtain ⟨C, a, hC, ha, h⟩ := hf
  --> C a : ℝ;  hC : 0 ≤ C;  ha : 0 < a;  h : ∀ (x : E), |f x| ≤ C * rexp (-(a * |w x|))
  obtain ⟨C', a', hC', ha', h'⟩ := hg
  --> C' a' : ℝ;  hC' : 0 ≤ C';  ha' : 0 < a';  h' : ∀ (x : E), |g x| ≤ C' * rexp (-(a' * |w' x|))
  refine ⟨C * C', min a a', by positivity, by positivity, fun x => ?_⟩
  --> x : E  ⊢ |(f * g) x| ≤ C * C' * rexp (-(min a a' * |w'' x|))
  rw [Pi.mul_apply, abs_mul]
  --> ⊢ |f x| * |g x| ≤ C * C' * rexp (-(min a a' * |w'' x|))
  refine (mul_le_mul (h x) (h' x) (abs_nonneg _) (by positivity)).trans ?_
  --> ⊢ C * rexp (-(a * |w x|)) * (C' * rexp (-(a' * |w' x|))) ≤ C * C' * rexp (-(min a a' * |w'' x|))
  rw [mul_mul_mul_comm, ← exp_add]
  --> ⊢ C * C' * rexp (-(a * |w x|) + -(a' * |w' x|)) ≤ C * C' * rexp (-(min a a' * |w'' x|))
  gcongr
  --> ⊢ -(a * |w x|) + -(a' * |w' x|) ≤ -(min a a' * |w'' x|)
  nlinarith [hw x, min_le_left a a', min_le_right a a', abs_nonneg (w x), abs_nonneg (w' x), lt_min ha ha']

lemma D0.smul (c : ℝ) (hf : D0 w f) : D0 w (c • f) := by
  obtain ⟨C, a, hC, ha, h⟩ := hf
  --> C a : ℝ;  hC : 0 ≤ C;  ha : 0 < a;  h : ∀ (x : E), |f x| ≤ C * rexp (-(a * |w x|))
  refine ⟨|c| * C, a, by positivity, ha, fun x => ?_⟩
  --> x : E  ⊢ |(c • f) x| ≤ |c| * C * rexp (-(a * |w x|))
  rw [Pi.smul_apply, smul_eq_mul, abs_mul, mul_assoc]; gcongr; /-> ⊢ |f x| ≤ C * rexp (-(a * |w x|)) -/ exact h x

lemma DecK.add {k : ℕ} (hf : DecK w k f) (hg : DecK w k g) : DecK w k (f + g) := by
  induction k generalizing f g with
  --> hf : DecK w 0 f;  hg : DecK w 0 g  ⊢ DecK w 0 (f + g)
  | zero => trivial
  | succ k ih =>
    --> ih : ∀ {f g : E → ℝ}, DecK w k f → DecK w k g → DecK w k (f + g);  hf : DecK w (k + 1) f
    --> hg : DecK w (k + 1) g  ⊢ DecK w (k + 1) (f + g)
    exact ⟨hf.1.add hg.1, hf.2.1.add hg.2.1, fun v => pd_add hf.2.1 hg.2.1 v ▸ ih (hf.2.2 v) (hg.2.2 v)⟩

lemma DecK.smul {k : ℕ} (c : ℝ) (hf : DecK w k f) : DecK w k (c • f) := by
  induction k generalizing f with
  --> hf : DecK w 0 f  ⊢ DecK w 0 (c • f)
  | zero => trivial
  --> ih : ∀ {f : E → ℝ}, DecK w k f → DecK w k (c • f);  hf : DecK w (k + 1) f  ⊢ DecK w (k + 1) (c • f)
  | succ k ih => exact ⟨hf.1.smul c, hf.2.1.const_smul c, fun v => pd_smul c f v ▸ ih (hf.2.2 v)⟩

lemma DecK.pred {k : ℕ} (hf : DecK w (k + 1) f) : DecK w k f := by
  induction k generalizing f with
  --> hf : DecK w (0 + 1) f  ⊢ DecK w 0 f
  | zero => trivial
  --> ih : ∀ {f : E → ℝ}, DecK w (k + 1) f → DecK w k f;  hf : DecK w (k + 1 + 1) f  ⊢ DecK w (k + 1) f
  | succ k ih => exact ⟨hf.1, hf.2.1, fun v => ih (hf.2.2 v)⟩

lemma Dec.zero : Dec w (0 : E → ℝ) := by
  intro k
  --> k : ℕ  ⊢ DecK w k 0
  induction k with
  --> ⊢ DecK w 0 0
  | zero => trivial
  | succ k ih =>
    --> ih : DecK w k 0  ⊢ DecK w (k + 1) 0
    refine ⟨⟨0, 1, le_rfl, one_pos, by simp⟩, differentiable_const _, fun v => ?_⟩
    --> v : E  ⊢ DecK w k (SiO.pd v 0)
    convert ih; ext; /-> ⊢ SiO.pd v 0 x✝ = 0 x✝ -/ simp [SiO.pd]

lemma Dec.const (c : ℝ) : Dec (fun _ => 0) (fun _ : E => c) := by
  rintro (_ | k)
  --> ⊢ DecK (fun x => 0) 0 fun x => c
  · trivial
  --> k : ℕ  ⊢ DecK (fun x => 0) (k + 1) fun x => c
  refine ⟨⟨|c|, 1, abs_nonneg _, one_pos, by simp⟩, differentiable_const _, fun v => ?_⟩
  --> v : E  ⊢ DecK (fun x => 0) k (SiO.pd v fun x => c)
  convert Dec.zero (w := fun _ : E => 0) k; ext; /-> ⊢ SiO.pd v (fun x => c) x✝ = 0 x✝ -/ simp [SiO.pd]

lemma Dec.mul (hf : Dec w f) (hg : Dec w' g) (hw : ∀ x, |w'' x| ≤ |w x| + |w' x|) : Dec w'' (f * g) := by
  intro k
  --> k : ℕ  ⊢ DecK w'' k (f * g)
  induction k generalizing f g with
  --> ⊢ DecK w'' 0 (f * g)
  | zero => trivial
  | succ k ih =>
    --> ih : ∀ {f g : E → ℝ}, Dec w f → Dec w' g → DecK w'' k (f * g)  ⊢ DecK w'' (k + 1) (f * g)
    exact ⟨hf.d0.mul hg.d0 hw, hf.diff.mul hg.diff,
      fun v => pd_mul hf.diff hg.diff v ▸ (ih (hf.pd v) hg).add (ih hf (hg.pd v))⟩

lemma Dec.comp (hf : Dec w f) {u : F → ℝ} (T : F → E) (hd : Differentiable ℝ T)
    (hT : ∀ x v (t : ℝ), T (x + t • v) = T x + t • (T v - T 0)) (c : ℝ) (hw : ∀ y, |u y| ≤ |w (T y)| + c) :
    Dec u (fun y => f (T y)) := by
  intro k
  --> k : ℕ  ⊢ DecK u k fun y => f (T y)
  induction k generalizing f with
  --> ⊢ DecK u 0 fun y => f (T y)
  | zero => trivial
  | succ k ih =>
    --> ih : ∀ {f : E → ℝ}, Dec w f → DecK u k fun y => f (T y)  ⊢ DecK u (k + 1) fun y => f (T y)
    refine ⟨?_, hf.diff.comp hd, fun v => ?_⟩
    --> ⊢ D0 u fun y => f (T y)
    · obtain ⟨C, a, hC, ha, h⟩ := hf.d0
      --> C a : ℝ;  hC : 0 ≤ C;  ha : 0 < a;  h : ∀ (x : E), |f x| ≤ C * rexp (-(a * |w x|))
      refine ⟨C * exp (a * c), a, by positivity, ha, fun y => (h _).trans ?_⟩
      --> y : F  ⊢ C * rexp (-(a * |w (T y)|)) ≤ C * rexp (a * c) * rexp (-(a * |u y|))
      rw [mul_assoc, ← exp_add]; gcongr; /-> ⊢ -(a * |w (T y)|) ≤ a * c + -(a * |u y|) -/ nlinarith [hw y]
    --> v : F  ⊢ DecK u k (SiO.pd v fun y => f (T y))
    · convert ih (hf.pd (T v - T 0)) using 1
      --> ⊢ (SiO.pd v fun y => f (T y)) = fun y => SiO.pd (T v - T 0) f (T y)
      ext y; /-> y : F  ⊢ SiO.pd v (fun y => f (T y)) y = SiO.pd (T v - T 0) f (T y) -/ simp only [SiO.pd, hT]

class Nice (f : E → ℝ) : Prop where
  dec : Dec (fun x => ‖x‖) f

lemma Nice.diff (f : E → ℝ) [h : Nice f] : Differentiable ℝ f := h.dec.diff
lemma Nice.cont (f : E → ℝ) [h : Nice f] : Continuous f := h.dec.diff.continuous
lemma Nice.bd (f : E → ℝ) [h : Nice f] : ∃ C a : ℝ, 0 ≤ C ∧ 0 < a ∧ ∀ x, |f x| ≤ C * exp (-(a * ‖x‖)) := by
  simpa only [D0, abs_norm] using h.dec.d0
lemma Nice.congr (h : Nice f) (e : ∀ x, g x = f x) : Nice g := by rwa [funext e]
instance Nice.zero : Nice (0 : E → ℝ) := ⟨Dec.zero⟩
instance Nice.pd [h : Nice f] (v : E) : Nice (pd v f) := ⟨h.dec.pd v⟩
instance Nice.add [h : Nice f] [h' : Nice g] : Nice (f + g) := ⟨fun k => (h.dec k).add (h'.dec k)⟩
instance Nice.smul (c : ℝ) [h : Nice f] : Nice (c • f) := ⟨fun k => (h.dec k).smul c⟩
instance Nice.neg [h : Nice f] : Nice (-f) := (Nice.smul (f := f) (-1)).congr (by simp)
instance Nice.sub [h : Nice f] [h' : Nice g] : Nice (f - g) := by rw [sub_eq_add_neg]; /-> ⊢ Nice (f + -g) -/ infer_instance
instance Nice.mul [h : Nice f] [h' : Nice g] : Nice (f * g) := ⟨h.dec.mul h'.dec (by simp)⟩
lemma Nice.sum' {ι : Type} (s : Finset ι) (f : ι → E → ℝ) (h : ∀ i ∈ s, Nice (f i)) : Nice (∑ i ∈ s, f i) :=
  Finset.sum_induction f Nice (fun _ _ _ _ => Nice.add) Nice.zero h
instance Nice.sum {ι : Type} (s : Finset ι) (f : ι → E → ℝ) [h : ∀ i, Nice (f i)] : Nice (∑ i ∈ s, f i) :=
  Nice.sum' s f fun i _ => h i
instance Nice.ite (p : Prop) [Decidable p] [Nice f] [Nice g] : Nice (if p then f else g) := by
  split_ifs <;> infer_instance

lemma pow_exp_le {a : ℝ} (ha : 0 < a) (k : ℕ) : ∃ C, 0 ≤ C ∧ ∀ r : ℝ, 0 ≤ r → r ^ k * exp (-(a * r)) ≤ C * exp (-(a / 2 * r)) := by
  refine ⟨k.factorial / (a / 2) ^ k, by positivity, fun r hr => ?_⟩
  --> r : ℝ;  hr : 0 ≤ r  ⊢ r ^ k * rexp (-(a * r)) ≤ ↑k.factorial / (a / 2) ^ k * rexp (-(a / 2 * r))
  have h := pow_div_factorial_le_exp (a / 2 * r) (by positivity) k
  --> h : (a / 2 * r) ^ k / ↑k.factorial ≤ rexp (a / 2 * r)
  have : r ^ k ≤ k.factorial / (a / 2) ^ k * exp (a / 2 * r) := by
    rw [div_mul_eq_mul_div, le_div_iff₀ (by positivity)]
    --> ⊢ r ^ k * (a / 2) ^ k ≤ ↑k.factorial * rexp (a / 2 * r)
    rw [div_le_iff₀ (by positivity), mul_pow] at h; /-> h : (a / 2) ^ k * r ^ k ≤ rexp (a / 2 * r) * ↑k.factorial -/ linarith
  refine (mul_le_mul_of_nonneg_right this (exp_pos _).le).trans_eq ?_
  --> ⊢ ↑k.factorial / (a / 2) ^ k * rexp (a / 2 * r) * rexp (-(a * r)) = …
  rw [mul_assoc, ← exp_add]; /-> ⊢ ↑k.factorial / (a / 2) ^ k * rexp (a / 2 * r + -(a * r)) = ↑k.factorial / (a / 2) ^ k * rexp (-(a / 2 * r)) -/ ring_nf

lemma DecK.lin {k : ℕ} (L : E →L[ℝ] ℝ) (hf : DecK (fun x => ‖x‖) k f) : DecK (fun x => ‖x‖) k (⇑L * f) := by
  induction k generalizing f with
  --> hf : DecK (fun x => ‖x‖) 0 f  ⊢ DecK (fun x => ‖x‖) 0 (⇑L * f)
  | zero => trivial
  | succ k ih =>
    --> ih : ∀ {f : E → ℝ}, DecK (fun x => ‖x‖) k f → DecK (fun x => ‖x‖) k (⇑L * f)
    --> hf : DecK (fun x => ‖x‖) (k + 1) f  ⊢ DecK (fun x => ‖x‖) (k + 1) (⇑L * f)
    refine ⟨?_, L.differentiable.mul hf.2.1, fun v => ?_⟩
    --> ⊢ D0 (fun x => ‖x‖) (⇑L * f)
    · obtain ⟨C, a, hC, ha, h⟩ := hf.1
      --> C a : ℝ;  hC : 0 ≤ C;  ha : 0 < a;  h : ∀ (x : E), |f x| ≤ C * rexp (-(a * |(fun x => ‖x‖) x|))
      obtain ⟨B, hB, h'⟩ := pow_exp_le ha 1
      --> B : ℝ;  hB : 0 ≤ B;  h' : ∀ (r : ℝ), 0 ≤ r → r ^ 1 * rexp (-(a * r)) ≤ B * rexp (-(a / 2 * r))
      refine ⟨‖L‖ * C * B, a / 2, by positivity, by positivity, fun x => ?_⟩
      --> x : E  ⊢ |(⇑L * f) x| ≤ ‖L‖ * C * B * rexp (-(a / 2 * |(fun x => ‖x‖) x|))
      simp only [abs_norm, Pi.mul_apply, abs_mul] at h ⊢
      --> h : ∀ (x : E), |f x| ≤ C * rexp (-(a * ‖x‖))  ⊢ |L x| * |f x| ≤ ‖L‖ * C * B * rexp (-(a / 2 * ‖x‖))
      refine (mul_le_mul (L.le_opNorm x) (h x) (abs_nonneg _) (by positivity)).trans ?_
      --> ⊢ ‖L‖ * ‖x‖ * (C * rexp (-(a * ‖x‖))) ≤ ‖L‖ * C * B * rexp (-(a / 2 * ‖x‖))
      have := mul_le_mul_of_nonneg_left (h' ‖x‖ (norm_nonneg _)) (show 0 ≤ ‖L‖ * C by positivity)
      --> this : ‖L‖ * C * (‖x‖ ^ 1 * rexp (-(a * ‖x‖))) ≤ ‖L‖ * C * (B * rexp (-(a / 2 * ‖x‖)))
      linarith
    --> v : E  ⊢ DecK (fun x => ‖x‖) k (pd v (⇑L * f))
    · rw [pd_mul L.differentiable hf.2.1]
      --> ⊢ DecK (fun x => ‖x‖) k (pd v ⇑L * f + ⇑L * pd v f)
      refine DecK.add ?_ (ih (hf.2.2 v))
      --> ⊢ DecK (fun x => ‖x‖) k (pd v ⇑L * f)
      convert hf.pred.smul (L v) using 1
      --> ⊢ pd v ⇑L * f = L v • f
      ext x; /-> x : E  ⊢ (pd v ⇑L * f) x = (L v • f) x -/ simp [pd_eq L.differentiableAt]

lemma nice_of_log (h0 : D0 (fun x => ‖x‖) f) (hd : Differentiable ℝ f)
    (h : ∀ v, ∃ (L : E →L[ℝ] ℝ) (c : ℝ), pd v f = ⇑L * f + c • f) : Nice f := by
  refine ⟨fun k => ?_⟩
  --> k : ℕ  ⊢ DecK (fun x => ‖x‖) k f
  induction k with
  --> ⊢ DecK (fun x => ‖x‖) 0 f
  | zero => trivial
  | succ k ih =>
    --> ih : DecK (fun x => ‖x‖) k f  ⊢ DecK (fun x => ‖x‖) (k + 1) f
    refine ⟨h0, hd, fun v => ?_⟩
    --> v : E  ⊢ DecK (fun x => ‖x‖) k (pd v f)
    obtain ⟨L, c, e⟩ := h v
    --> L : E →L[ℝ] ℝ;  c : ℝ;  e : pd v f = ⇑L * f + c • f
    exact e ▸ (ih.lin L).add (ih.smul c)

variable [FiniteDimensional ℝ E] [FiniteDimensional ℝ F]

lemma Nice.smooth (f : E → ℝ) [h : Nice f] : ContDiff ℝ (⊤ : ℕ∞) f := by
  refine contDiff_infty.2 fun n => ?_
  --> n : ℕ  ⊢ ContDiff ℝ (↑n) f
  induction n generalizing f with
  --> ⊢ ContDiff ℝ (↑0) f
  | zero => exact contDiff_zero.2 h.cont
  | succ n ih =>
    --> ih : ∀ (f : E → ℝ) [h : Nice f], ContDiff ℝ (↑n) f  ⊢ ContDiff ℝ (↑(n + 1)) f
    rw [Nat.cast_succ, contDiff_succ_iff_fderiv_apply]
    --> ⊢ Differentiable ℝ f ∧ (↑n = ⊤ → AnalyticOnNhd ℝ f Set.univ) ∧ ∀ (y : E), ContDiff ℝ ↑n fun x => (fderiv ℝ f x) y
    refine ⟨h.diff, by simp, fun v => ?_⟩
    --> v : E  ⊢ ContDiff ℝ ↑n fun x => (fderiv ℝ f x) v
    convert ih (SiO.pd v f) using 1
    --> ⊢ (fun x => (fderiv ℝ f x) v) = SiO.pd v f
    ext x; /-> x : E  ⊢ (fderiv ℝ f x) v = SiO.pd v f x -/ exact (pd_eq (h.diff _ x)).symm

lemma Nice.iter (n : ℕ) (f : E → ℝ) [h : Nice f] : D0 (fun x => ‖x‖) (fun x => ‖iteratedFDeriv ℝ n f x‖) := by
  induction n generalizing f with
  --> ⊢ D0 (fun x => ‖x‖) fun x => ‖iteratedFDeriv ℝ 0 f x‖
  | zero => simpa [D0] using h.dec.d0
  | succ n ih =>
    --> ih : ∀ (f : E → ℝ) [h : Nice f], D0 (fun x => ‖x‖) fun x => ‖iteratedFDeriv ℝ n f x‖
    --> ⊢ D0 (fun x => ‖x‖) fun x => ‖iteratedFDeriv ℝ (n + 1) f x‖
    let b := Module.finBasis ℝ E
    let L : _ → ℝ →L[ℝ] E →L[ℝ] ℝ := fun i => ContinuousLinearMap.toSpanSingleton ℝ (b.coord i).toContinuousLinearMap
    have e : fderiv ℝ f = ∑ i, (L i ∘ SiO.pd (b i) f) := by
      ext x v
      --> x v : E  ⊢ (fderiv ℝ f x) v = ((∑ i, ⇑(L i) ∘ SiO.pd (b i) f) x) v
      conv_lhs => rw [← b.sum_repr v]
      --> ⊢ (fderiv ℝ f x) (∑ i, (b.repr v) i • b i) = ((∑ i, ⇑(L i) ∘ SiO.pd (b i) f) x) v
      simp [-Module.Basis.sum_repr, L, pd_eq (h.diff _ x), mul_comm]
    have hs : D0 (fun x => ‖x‖) (∑ i, ‖L i‖ • fun x => ‖iteratedFDeriv ℝ n (SiO.pd (b i) f) x‖) :=
      Finset.sum_induction _ _ (fun _ _ => D0.add) Dec.zero.d0 fun i _ => (ih _).smul _
    obtain ⟨C, a, hC, ha, hb⟩ := hs
    --> C a : ℝ;  hC : 0 ≤ C;  ha : 0 < a
    --> hb : ∀ (x : E), |(∑ i, ‖L i‖ • fun x => ‖iteratedFDeriv ℝ n (SiO.pd (b i) f) x‖) x| ≤ C * rexp (-(a * |(fun x => ‖x‖) x|))
    have sm : ∀ i, ContDiff ℝ n (SiO.pd (b i) f) := fun i => contDiff_infty.1 (Nice.smooth _) n
    refine ⟨C, a, hC, ha, fun x => le_trans ?_ ((le_abs_self _).trans (hb x))⟩
    --> x : E
    --> ⊢ |(fun x => ‖iteratedFDeriv ℝ (n + 1) f x‖) x| ≤ (∑ i, ‖L i‖ • fun x => ‖iteratedFDeriv ℝ n (SiO.pd (b i) f) x‖) x
    rw [abs_norm, ← norm_iteratedFDeriv_fderiv, e,
      iteratedFDeriv_sum_apply (fun i _ => ((L i).contDiff.comp (sm i)).contDiffAt), Finset.sum_apply]
    --> ⊢ ‖∑ j, iteratedFDeriv ℝ n (⇑(L j) ∘ SiO.pd (b j) f) x‖ ≤ ∑ c, (‖L c‖ • fun x => ‖iteratedFDeriv ℝ n (SiO.pd (b c) f) x‖) x
    exact norm_sum_le_of_le _ fun i _ => (L i).norm_iteratedFDeriv_comp_left (sm i).contDiffAt le_rfl

def Nice.schwartz (f : E → ℝ) [h : Nice f] : SchwartzMap E ℝ where
  toFun := f
  smooth' := h.smooth
  decay' k n := by
    --> ⊢ ∃ C, ∀ (x : E), ‖x‖ ^ k * ‖iteratedFDeriv ℝ n f x‖ ≤ C
    obtain ⟨C, a, hC, ha, hb⟩ := h.iter n
    --> C a : ℝ;  hC : 0 ≤ C;  ha : 0 < a
    --> hb : ∀ (x : E), |(fun x => ‖iteratedFDeriv ℝ n f x‖) x| ≤ C * rexp (-(a * |(fun x => ‖x‖) x|))
    obtain ⟨B, hB, h'⟩ := pow_exp_le ha k
    --> B : ℝ;  hB : 0 ≤ B;  h' : ∀ (r : ℝ), 0 ≤ r → r ^ k * rexp (-(a * r)) ≤ B * rexp (-(a / 2 * r))
    refine ⟨C * (B * 1), fun x => ?_⟩
    --> x : E  ⊢ ‖x‖ ^ k * ‖iteratedFDeriv ℝ n f x‖ ≤ C * (B * 1)
    simp only [abs_norm] at hb
    --> hb : ∀ (x : E), ‖iteratedFDeriv ℝ n f x‖ ≤ C * rexp (-(a * ‖x‖))
    grw [hb x, mul_left_comm, h' _ (norm_nonneg x)]
    --> ⊢ C * (B * rexp (-(a / 2 * ‖x‖))) ≤ C * (B * 1)
    gcongr; rw [exp_le_one_iff, neg_nonpos]; /-> ⊢ 0 ≤ a / 2 * ‖x‖ -/ positivity

variable [MeasurableSpace F] [BorelSpace F] (μ : Measure F) [μ.IsAddHaarMeasure]

lemma int_exp {a : ℝ} (ha : 0 < a) : Integrable (fun x : F => exp (-(a * ‖x‖))) μ := …  -- left out, as it's proved elsewhere

lemma Nice.integ (f : F → ℝ) [h : Nice f] : Integrable f μ := by
  obtain ⟨C, a, hC, ha, hb⟩ := h.bd
  --> C a : ℝ;  hC : 0 ≤ C;  ha : 0 < a;  hb : ∀ (x : F), |f x| ≤ C * rexp (-(a * ‖x‖))
  exact ((int_exp μ ha).const_mul C).mono' h.cont.aestronglyMeasurable (ae_of_all _ hb)

lemma exp_split {a : ℝ} (ha : 0 < a) (x : E) (y : F) : exp (-(a * ‖(x, y)‖)) ≤ exp (-(a / 2 * ‖x‖)) * exp (-(a / 2 * ‖y‖)) := by
  rw [← exp_add, exp_le_exp]
  --> ⊢ -(a * ‖(x, y)‖) ≤ -(a / 2 * ‖x‖) + -(a / 2 * ‖y‖)
  have h1 : ‖x‖ ≤ ‖(x, y)‖ := norm_fst_le (x, y)
  have h2 : ‖y‖ ≤ ‖(x, y)‖ := norm_snd_le (x, y)
  nlinarith

lemma part_diff (f : E × F → ℝ) [h : Nice f] :
    Differentiable ℝ (fun x => ∫ y, f (x, y) ∂μ) ∧ ∀ v, pd v (fun x => ∫ y, f (x, y) ∂μ) = fun x => ∫ y, pd (v, 0) f (x, y) ∂μ := by
  obtain ⟨C, a, hC, ha, hb⟩ := h.iter 1
  --> C a : ℝ;  hC : 0 ≤ C;  ha : 0 < a
  --> hb : ∀ (x : E × F), |(fun x => ‖iteratedFDeriv ℝ 1 f x‖) x| ≤ C * rexp (-(a * |(fun x => ‖x‖) x|))
  simp only [abs_norm, norm_iteratedFDeriv_one] at hb
  --> hb : ∀ (x : E × F), ‖fderiv ℝ f x‖ ≤ C * rexp (-(a * ‖x‖))
  have hc := h.cont
  --> hc : Continuous[PseudoMetricSpace.toUniformSpace.toTopologicalSpace, _] f
  have hc' : Continuous (fderiv ℝ f) := h.smooth.continuous_fderiv (by simp)
  let F' : E → F → E →L[ℝ] ℝ := fun x y => (fderiv ℝ f (x, y)).comp (.inl ℝ E F)
  have bd : ∀ x y, ‖F' x y‖ ≤ C * exp (-(a * ‖y‖)) := fun x y => by
    --> x : E;  y : F  ⊢ ‖F' x y‖ ≤ C * rexp (-(a * ‖y‖))
    refine (ContinuousLinearMap.opNorm_comp_le _ _).trans ?_
    --> ⊢ ‖fderiv ℝ f (x, y)‖ * ‖ContinuousLinearMap.inl ℝ E F‖ ≤ C * rexp (-(a * ‖y‖))
    grw [ContinuousLinearMap.norm_inl_le_one, mul_one, hb]
    --> ⊢ C * rexp (-(a * ‖(x, y)‖)) ≤ C * rexp (-(a * ‖y‖))
    gcongr; /-> ⊢ ‖y‖ ≤ ‖(x, y)‖ -/ exact norm_snd_le (x, y)
  have hm : ∀ x, AEStronglyMeasurable (F' x) μ := fun x => Continuous.aestronglyMeasurable (by fun_prop)
  have key : ∀ x, HasFDerivAt (fun x => ∫ y, f (x, y) ∂μ) (∫ y, F' x y ∂μ) x := fun x => by
    --> x : E  ⊢ HasFDerivAt (fun x => ∫ (y : F), f (x, y) ∂μ) (∫ (y : F), F' x y ∂μ) x
    have : Nice fun y => f (x, y) := ⟨h.dec.comp (fun y => (x, y)) (by fun_prop) (by simp) 0
      (fun y => by simp only [abs_norm, add_zero]; /-> y : F  ⊢ ‖y‖ ≤ ‖(x, y)‖ -/ exact norm_snd_le (x, y))⟩
    exact hasFDerivAt_integral_of_dominated_of_fderiv_le (F := fun x y => f (x, y)) (F' := F') univ_mem
      (.of_forall fun x => Continuous.aestronglyMeasurable (by fun_prop)) (this.integ μ) (hm x)
      (ae_of_all _ fun y x _ => bd x y) ((int_exp μ ha).const_mul C)
      (ae_of_all _ fun y x _ => (h.diff _ _).hasFDerivAt.comp x (hasFDerivAt_prodMk_left x y))
  refine ⟨fun x => (key x).differentiableAt, fun v => funext fun x => ?_⟩
  --> v x : E  ⊢ pd v (fun x => ∫ (y : F), f (x, y) ∂μ) x = ∫ (y : F), pd (v, 0) f (x, y) ∂μ
  rw [pd_eq (key x).differentiableAt, (key x).fderiv,
    ContinuousLinearMap.integral_apply (((int_exp μ ha).const_mul C).mono' (hm x) (ae_of_all _ (bd x)))]
  --> ⊢ ∫ (x_1 : F), (F' x x_1) v ∂μ = ∫ (y : F), pd (v, 0) f (x, y) ∂μ
  simp [F', pd_eq (h.diff _ _)]

lemma Nice.part (f : E × F → ℝ) [h : Nice f] : Nice (fun x => ∫ y, f (x, y) ∂μ) := by
  refine ⟨fun k => ?_⟩
  --> k : ℕ  ⊢ DecK (fun x => ‖x‖) k fun x => ∫ (y : F), f (x, y) ∂μ
  induction k generalizing f with
  --> ⊢ DecK (fun x => ‖x‖) 0 fun x => ∫ (y : F), f (x, y) ∂μ
  | zero => trivial
  | succ k ih =>
    --> ih : ∀ (f : E × F → ℝ) [h : Nice f], DecK (fun x => ‖x‖) k fun x => ∫ (y : F), f (x, y) ∂μ
    --> ⊢ DecK (fun x => ‖x‖) (k + 1) fun x => ∫ (y : F), f (x, y) ∂μ
    refine ⟨?_, (part_diff μ f).1, fun v => (part_diff μ f).2 v ▸ ih _⟩
    --> ⊢ D0 (fun x => ‖x‖) fun x => ∫ (y : F), f (x, y) ∂μ
    obtain ⟨C, a, hC, ha, hb⟩ := h.bd
    --> C a : ℝ;  hC : 0 ≤ C;  ha : 0 < a;  hb : ∀ (x : E × F), |f x| ≤ C * rexp (-(a * ‖x‖))
    refine ⟨C * ∫ y : F, exp (-(a / 2 * ‖y‖)) ∂μ, a / 2, by positivity, by positivity, fun x => ?_⟩
    --> x : E
    --> ⊢ |(fun x => ∫ (y : F), f (x, y) ∂μ) x| ≤ (C * ∫ (y : F), rexp (-(a / 2 * ‖y‖)) ∂μ) * rexp (-(a / 2 * |(fun x => ‖x‖) x|))
    rw [abs_norm, mul_right_comm, ← integral_const_mul, ← norm_eq_abs]
    --> ⊢ ‖(fun x => ∫ (y : F), f (x, y) ∂μ) x‖ ≤ ∫ (a_1 : F), C * rexp (-(a / 2 * ‖x‖)) * rexp (-(a / 2 * ‖a_1‖)) ∂μ
    refine norm_integral_le_of_norm_le ((int_exp μ (by positivity)).const_mul _) (ae_of_all _ fun y => (hb _).trans ?_)
    --> y : F  ⊢ C * rexp (-(a * ‖(x, y)‖)) ≤ C * rexp (-(a / 2 * ‖x‖)) * rexp (-(a / 2 * ‖y‖))
    rw [mul_assoc]; gcongr; /-> ⊢ rexp (-(a * ‖(x, y)‖)) ≤ rexp (-(a / 2 * ‖x‖)) * rexp (-(a / 2 * ‖y‖)) -/ exact exp_split ha x y
end dec

section l2
variable {E : Type} [MeasureSpace E] {f g h : E → ℝ}

class L2 (f : E → ℝ) : Prop where
  mem : MemLp f 2

instance L2.zero : L2 (0 : E → ℝ) := ⟨MemLp.zero⟩
instance L2.add [a : L2 f] [b : L2 g] : L2 (f + g) := ⟨a.mem.add b.mem⟩
instance L2.sub [a : L2 f] [b : L2 g] : L2 (f - g) := ⟨a.mem.sub b.mem⟩
instance L2.neg [a : L2 f] : L2 (-f) := ⟨a.mem.neg⟩
instance L2.smul (c : ℝ) [a : L2 f] : L2 (c • f) := ⟨a.mem.const_smul c⟩
lemma L2.sum' {ι : Type} (s : Finset ι) (f : ι → E → ℝ) (h : ∀ i ∈ s, L2 (f i)) : L2 (∑ i ∈ s, f i) :=
  Finset.sum_induction f L2 (fun _ _ _ _ => L2.add) L2.zero h
instance L2.sum {ι : Type} (s : Finset ι) (f : ι → E → ℝ) [h : ∀ i, L2 (f i)] : L2 (∑ i ∈ s, f i) :=
  L2.sum' s f fun i _ => h i
lemma L2.imul (f g : E → ℝ) [a : L2 f] [b : L2 g] : Integrable fun x => f x * g x := a.mem.integrable_mul b.mem
lemma L2.of (m : AEStronglyMeasurable f) (h : Integrable fun x => f x ^ 2) : L2 f := ⟨(memLp_two_iff_integrable_sq m).2 h⟩
lemma L2.congr (h : L2 f) (e : ∀ x, g x = f x) : L2 g := by rwa [funext e]

def ip (f g : E → ℝ) : ℝ := ∫ x, f x * g x
def nr (f : E → ℝ) : ℝ := √(ip f f)
def lp (f : E → ℝ) [a : L2 f] : Lp ℝ 2 (volume : Measure E) := a.mem.toLp f

lemma ip_comm (f g : E → ℝ) : ip f g = ip g f := by simp [ip, mul_comm]
lemma ip_self (f : E → ℝ) : 0 ≤ ip f f := integral_nonneg fun x => mul_self_nonneg _
lemma nr_nonneg (f : E → ℝ) : 0 ≤ nr f := sqrt_nonneg _
lemma nr_sq (f : E → ℝ) : nr f ^ 2 = ip f f := sq_sqrt (ip_self f)
lemma ip_lp (f g : E → ℝ) [a : L2 f] [b : L2 g] : ip f g = inner ℝ (lp f) (lp g) := by
  refine integral_congr_ae ?_
  --> ⊢ (fun x => f x * g x) =ᵐ[volume] fun a_1 => inner ℝ (↑↑(lp f) a_1) (↑↑(lp g) a_1)
  filter_upwards [a.mem.coeFn_toLp, b.mem.coeFn_toLp] with x h1 h2
  --> x : E;  h1 : ↑↑(MemLp.toLp f ⋯) x = f x;  h2 : ↑↑(MemLp.toLp g ⋯) x = g x
  --> ⊢ f x * g x = inner ℝ (↑↑(lp f) x) (↑↑(lp g) x)
  simp [lp, h1, h2, mul_comm]
lemma nr_lp (f : E → ℝ) [L2 f] : nr f = ‖lp f‖ := by rw [nr, ip_lp, norm_eq_sqrt_real_inner]
lemma ip_add (f g h : E → ℝ) [L2 f] [L2 g] [L2 h] : ip f (g + h) = ip f g + ip f h := by
  simp only [ip, Pi.add_apply, mul_add]; /-> ⊢ ∫ (x : E), f x * g x + f x * h x = (∫ (x : E), f x * g x) + ∫ (x : E), f x * h x -/ exact integral_add (L2.imul _ _) (L2.imul _ _)
lemma ip_sub (f g h : E → ℝ) [L2 f] [L2 g] [L2 h] : ip f (g - h) = ip f g - ip f h := by
  simp only [ip, Pi.sub_apply, mul_sub]; /-> ⊢ ∫ (x : E), f x * g x - f x * h x = (∫ (x : E), f x * g x) - ∫ (x : E), f x * h x -/ exact integral_sub (L2.imul _ _) (L2.imul _ _)
lemma ip_smul (c : ℝ) (f g : E → ℝ) : ip f (c • g) = c * ip f g := by
  simp [ip, ← integral_const_mul, mul_left_comm]
lemma add_ip (f g h : E → ℝ) [L2 f] [L2 g] [L2 h] : ip (g + h) f = ip g f + ip h f := by
  simp only [ip_comm _ f, ip_add]
lemma sub_ip (f g h : E → ℝ) [L2 f] [L2 g] [L2 h] : ip (g - h) f = ip g f - ip h f := by
  simp only [ip_comm _ f, ip_sub]
lemma smul_ip (c : ℝ) (f g : E → ℝ) : ip (c • g) f = c * ip g f := by simp only [ip_comm _ f, ip_smul]
lemma ip_neg (f g : E → ℝ) : ip f (-g) = -ip f g := by simp [ip, integral_neg]
lemma neg_ip (f g : E → ℝ) : ip (-f) g = -ip f g := by simp [ip, integral_neg]
@[simp] lemma ip_zero (f : E → ℝ) : ip f 0 = 0 := by simp [ip]
@[simp] lemma zero_ip (f : E → ℝ) : ip 0 f = 0 := by simp [ip]
lemma ip_sum' {ι : Type} (s : Finset ι) (f : E → ℝ) [L2 f] (g : ι → E → ℝ) (h : ∀ i ∈ s, L2 (g i)) :
    ip f (∑ i ∈ s, g i) = ∑ i ∈ s, ip f (g i) := by
  simp only [ip, Finset.sum_apply, mul_sum]
  --> ⊢ ∫ (x : E), ∑ i ∈ s, f x * g i x = ∑ i ∈ s, ∫ (x : E), f x * g i x
  exact integral_finsetSum _ fun i hi => have := h i hi; L2.imul _ _
lemma sum_ip' {ι : Type} (s : Finset ι) (f : E → ℝ) [L2 f] (g : ι → E → ℝ) (h : ∀ i ∈ s, L2 (g i)) :
    ip (∑ i ∈ s, g i) f = ∑ i ∈ s, ip (g i) f := by simp only [ip_comm _ f, ip_sum' s f g h]
lemma ip_sum {ι : Type} (s : Finset ι) (f : E → ℝ) [L2 f] (g : ι → E → ℝ) [h : ∀ i, L2 (g i)] :
    ip f (∑ i ∈ s, g i) = ∑ i ∈ s, ip f (g i) := ip_sum' s f g fun i _ => h i
lemma sum_ip {ι : Type} (s : Finset ι) (f : E → ℝ) [L2 f] (g : ι → E → ℝ) [h : ∀ i, L2 (g i)] :
    ip (∑ i ∈ s, g i) f = ∑ i ∈ s, ip (g i) f := sum_ip' s f g fun i _ => h i
lemma ip_le (f g : E → ℝ) [L2 f] [L2 g] : |ip f g| ≤ nr f * nr g := by
  rw [ip_lp, nr_lp, nr_lp]; /-> ⊢ |inner ℝ (lp f) (lp g)| ≤ ‖lp f‖ * ‖lp g‖ -/ exact abs_real_inner_le_norm _ _
lemma nr_add (f g : E → ℝ) [L2 f] [L2 g] : nr (f + g) ≤ nr f + nr g := by
  simp only [nr_lp]; /-> ⊢ ‖lp (f + g)‖ ≤ ‖lp f‖ + ‖lp g‖ -/ exact norm_add_le (lp f) (lp g)
lemma nr_smul (c : ℝ) (f : E → ℝ) : nr (c • f) = |c| * nr f := by
  rw [nr, ip_smul, smul_ip, ← mul_assoc, sqrt_mul (mul_self_nonneg _), sqrt_mul_self_eq_abs, nr]
lemma nr_neg (f : E → ℝ) : nr (-f) = nr f := by simpa using nr_smul (-1) f
@[simp] lemma nr_zero : nr (0 : E → ℝ) = 0 := by simp [nr]
lemma nr_sub (f g : E → ℝ) [L2 f] [L2 g] : nr (f - g) ≤ nr f + nr g := by
  simpa [sub_eq_add_neg, nr_neg] using nr_add f (-g)
lemma nr_sum {ι : Type} (s : Finset ι) (g : ι → E → ℝ) (h : ∀ i ∈ s, L2 (g i)) : nr (∑ i ∈ s, g i) ≤ ∑ i ∈ s, nr (g i) :=
  Finset.le_sum_of_subadditive_on_pred nr L2 nr_zero.le (fun f g _ _ => nr_add f g) (fun _ _ _ _ => L2.add) g h
lemma ip_sub_self (f g : E → ℝ) [L2 f] [L2 g] : ip (f - g) (f - g) = ip f f - 2 * ip f g + ip g g := by
  rw [ip_sub, sub_ip, sub_ip, ip_comm g f]; /-> ⊢ ip f f - ip f g - (ip f g - ip g g) = ip f f - 2 * ip f g + ip g g -/ ring
end l2

section bil
variable {E : Type} [NormedAddCommGroup E] [NormedSpace ℝ E]

instance (priority := low) Nice.l2 [FiniteDimensional ℝ E] [MeasureSpace E] [BorelSpace E] [(volume : Measure E).IsAddHaarMeasure]
    (f : E → ℝ) [h : Nice f] : L2 f :=
  L2.of h.cont.aestronglyMeasurable (by simp only [sq]; /-> ⊢ Integrable (fun x => f x * f x) volume -/ exact Nice.integ volume (f * f))

structure Lin {M : Type} [AddCommGroup M] [Module ℝ M] (l : (E → ℝ) → M) : Prop where
  add : ∀ f g [Nice f] [Nice g], l (f + g) = l f + l g
  smul : ∀ (c : ℝ) f, l (c • f) = c • l f

section
variable {M : Type} [AddCommGroup M] [Module ℝ M] {l l' : (E → ℝ) → M}
lemma Lin.zero (h : Lin l) : l 0 = 0 := by simpa using h.smul 0 0
lemma Lin.neg (h : Lin l) (f) : l (-f) = -l f := by simpa using h.smul (-1) f
lemma Lin.sub (h : Lin l) (f g) [Nice f] [Nice g] : l (f - g) = l f - l g := by
  rw [sub_eq_add_neg, h.add, h.neg, sub_eq_add_neg]
lemma Lin.sum' (h : Lin l) {ι : Type} (s : Finset ι) (g : ι → E → ℝ) (hg : ∀ i ∈ s, Nice (g i)) :
    l (∑ i ∈ s, g i) = ∑ i ∈ s, l (g i) := by
  classical
  induction s using Finset.induction with
  --> hg : ∀ i ∈ ∅, Nice (g i)  ⊢ l (∑ i ∈ ∅, g i) = ∑ i ∈ ∅, l (g i)
  | empty => simpa using h.zero
  | insert a s ha ih =>
    --> a : ι;  ha : a ∉ s;  ih : (∀ i ∈ s, Nice (g i)) → l (∑ i ∈ s, g i) = ∑ i ∈ s, l (g i)
    --> hg : ∀ i ∈ insert a s, Nice (g i)  ⊢ l (∑ i ∈ insert a s, g i) = ∑ i ∈ insert a s, l (g i)
    have := hg a (by simp)
    --> this : Nice (g a)
    have := Nice.sum' s g fun i hi => hg i (by simp [hi])
    --> this : Nice (∑ i ∈ s, g i)
    rw [sum_insert ha, sum_insert ha, h.add, ih fun i hi => hg i (by simp [hi])]
lemma Lin.sum (h : Lin l) {ι : Type} (s : Finset ι) (g : ι → E → ℝ) [hg : ∀ i, Nice (g i)] :
    l (∑ i ∈ s, g i) = ∑ i ∈ s, l (g i) := h.sum' s g fun i _ => hg i
lemma Lin.plus (h : Lin l) (h' : Lin l') : Lin fun f => l f + l' f :=
  ⟨fun f g _ _ => by rw [h.add, h'.add]; abel, fun c f => by rw [h.smul, h'.smul, smul_add]⟩
lemma Lin.minus (h : Lin l) (h' : Lin l') : Lin fun f => l f - l' f :=
  ⟨fun f g _ _ => by rw [h.add, h'.add]; abel, fun c f => by rw [h.smul, h'.smul, smul_sub]⟩
lemma Lin.id : Lin fun f : E → ℝ => f := ⟨fun _ _ _ _ => rfl, fun _ _ => rfl⟩
lemma Lin.sums {ι : Type} (s : Finset ι) {l : ι → (E → ℝ) → M} (h : ∀ i, Lin (l i)) : Lin fun f => ∑ i ∈ s, l i f :=
  ⟨fun f g _ _ => by simp only [(h _).add, sum_add_distrib], fun c f => by simp only [(h _).smul, smul_sum]⟩
lemma Lin.comp {F : Type} [NormedAddCommGroup F] [NormedSpace ℝ F] (h : Lin l) {T : (F → ℝ) → E → ℝ} (hT : Lin T)
    (hn : ∀ f, Nice f → Nice (T f)) : Lin fun f => l (T f) :=
  ⟨fun f g a b => by have := hn f a; have := hn g b; rw [hT.add, h.add], fun c f => by rw [hT.smul, h.smul]⟩
end
lemma Lin.times {l : (E → ℝ) → ℝ} (h : Lin l) (a : ℝ) : Lin fun f => a * l f :=
  ⟨fun f g _ _ => by rw [h.add]; ring, fun c f => by simp only [h.smul, smul_eq_mul]; /-> ⊢ a * (c * l f) = c * (a * l f) -/ ring⟩

lemma pd_lin (v : E) : Lin (pd v) := ⟨fun f g a b => pd_add a.diff b.diff v, fun c f => pd_smul c f v⟩

structure Bil (q : (E → ℝ) → (E → ℝ) → ℝ) : Prop where
  symm : ∀ f g, q f g = q g f
  r : ∀ f [Nice f], Lin (q f)

variable {q q' : (E → ℝ) → (E → ℝ) → ℝ}
lemma Bil.l (h : Bil q) (f) [Nice f] : Lin fun g => q g f := by simpa only [h.symm _ f] using h.r f
lemma Bil.plus (h : Bil q) (h' : Bil q') : Bil fun f g => q f g + q' f g :=
  ⟨fun f g => by rw [h.symm, h'.symm], fun f _ => (h.r f).plus (h'.r f)⟩
lemma Bil.minus (h : Bil q) (h' : Bil q') : Bil fun f g => q f g - q' f g :=
  ⟨fun f g => by rw [h.symm, h'.symm], fun f _ => (h.r f).minus (h'.r f)⟩
lemma Bil.times (h : Bil q) (a : ℝ) : Bil fun f g => a * q f g :=
  ⟨fun f g => by rw [h.symm], fun f _ => (h.r f).times a⟩
lemma Bil.sums {ι : Type} (s : Finset ι) {q : ι → (E → ℝ) → (E → ℝ) → ℝ} (h : ∀ i, Bil (q i)) : Bil fun f g => ∑ i ∈ s, q i f g :=
  ⟨fun f g => by simp only [(h _).symm f g], fun f _ => Lin.sums s fun i => (h i).r f⟩
lemma Bil.comp {F : Type} [NormedAddCommGroup F] [NormedSpace ℝ F] (h : Bil q) {T : (F → ℝ) → E → ℝ} (hT : Lin T)
    (hn : ∀ f, Nice f → Nice (T f)) : Bil fun f g => q (T f) (T g) :=
  ⟨fun f g => h.symm _ _, fun f a => have := hn f a; (h.r (T f)).comp hT hn⟩
lemma Bil.addr (h : Bil q) (f g k) [Nice f] [Nice g] [Nice k] : q f (g + k) = q f g + q f k := (h.r f).add g k
lemma Bil.addl (h : Bil q) (f g k) [Nice f] [Nice g] [Nice k] : q (g + k) f = q g f + q k f := (h.l f).add g k
lemma Bil.subr (h : Bil q) (f g k) [Nice f] [Nice g] [Nice k] : q f (g - k) = q f g - q f k := (h.r f).sub g k
lemma Bil.subl (h : Bil q) (f g k) [Nice f] [Nice g] [Nice k] : q (g - k) f = q g f - q k f := (h.l f).sub g k
lemma Bil.smulr (h : Bil q) (c : ℝ) (f g) [Nice f] : q f (c • g) = c * q f g := (h.r f).smul c g
lemma Bil.smull (h : Bil q) (c : ℝ) (f g) [Nice f] : q (c • g) f = c * q g f := (h.l f).smul c g
lemma Bil.sumr (h : Bil q) {ι : Type} (s : Finset ι) (f) [Nice f] (g : ι → E → ℝ) [∀ i, Nice (g i)] :
    q f (∑ i ∈ s, g i) = ∑ i ∈ s, q f (g i) := (h.r f).sum s g
lemma Bil.suml (h : Bil q) {ι : Type} (s : Finset ι) (f) [Nice f] (g : ι → E → ℝ) [∀ i, Nice (g i)] :
    q (∑ i ∈ s, g i) f = ∑ i ∈ s, q (g i) f := (h.l f).sum s g
lemma Bil.add2 (h : Bil q) (f g) [Nice f] [Nice g] : q (f + g) (f + g) = q f f + 2 * q f g + q g g := by
  rw [h.addl, h.addr, h.addr, h.symm g f]; /-> ⊢ q f f + q f g + (q f g + q g g) = q f f + 2 * q f g + q g g -/ ring
lemma Bil.sub2 (h : Bil q) (f g) [Nice f] [Nice g] : q (f - g) (f - g) = q f f - 2 * q f g + q g g := by
  rw [h.subl, h.subr, h.subr, h.symm g f]; /-> ⊢ q f f - q f g - (q f g - q g g) = q f f - 2 * q f g + q g g -/ ring
lemma Bil.sum2 (h : Bil q) {ι κ : Type} (s : Finset ι) (t : Finset κ) (f : ι → E → ℝ) (g : κ → E → ℝ)
    (hf : ∀ i ∈ s, Nice (f i)) (hg : ∀ i ∈ t, Nice (g i)) :
    q (∑ i ∈ s, f i) (∑ j ∈ t, g j) = ∑ i ∈ s, ∑ j ∈ t, q (f i) (g j) := by
  have := Nice.sum' t g hg
  --> this : Nice (∑ i ∈ t, g i)
  refine ((h.l _).sum' s f hf).trans (sum_congr rfl fun i hi => ?_)
  --> i : ι;  hi : i ∈ s  ⊢ q (f i) (∑ j ∈ t, g j) = ∑ j ∈ t, q (f i) (g j)
  have := hf i hi
  --> this : Nice (f i)
  exact (h.r _).sum' t g hg
lemma Bil.cs (h : Bil q) (hp : ∀ f, Nice f → 0 ≤ q f f) (f g) [a : Nice f] [b : Nice g] : |q f g| ≤ √(q f f) * √(q g g) := by
  rw [← sqrt_mul (hp f a)]
  --> ⊢ |q f g| ≤ √(q f f * q g g)
  refine abs_le_sqrt ?_
  --> ⊢ q f g ^ 2 ≤ q f f * q g g
  have := discrim_le_zero (a := q f f) (b := 2 * q f g) (c := q g g) fun t => by
    --> t : ℝ  ⊢ 0 ≤ q f f * (t * t) + 2 * q f g * t + q g g
    have := hp (t • f + g) inferInstance
    --> this : 0 ≤ q (t • f + g) (t • f + g)
    rw [h.add2, h.smull, h.smull, h.smulr] at this; /-> this : 0 ≤ t * (t * q f f) + 2 * (t * q f g) + q g g -/ linarith
  --> this : discrim (q f f) (2 * q f g) (q g g) ≤ 0
  unfold discrim at this; /-> this : (2 * q f g) ^ 2 - 4 * q f f * q g g ≤ 0 -/ linarith
lemma Bil.tri (h : Bil q) (hp : ∀ f, Nice f → 0 ≤ q f f) (f g) [a : Nice f] [b : Nice g] :
    √(q (f + g) (f + g)) ≤ √(q f f) + √(q g g) := by
  rw [sqrt_le_left (by positivity), h.add2]
  --> ⊢ q f f + 2 * q f g + q g g ≤ (√(q f f) + √(q g g)) ^ 2
  nlinarith [(le_abs_self _).trans (h.cs hp f g), sq_sqrt (hp f a), sq_sqrt (hp g b)]

lemma ip_bil [FiniteDimensional ℝ E] [MeasureSpace E] [BorelSpace E] [(volume : Measure E).IsAddHaarMeasure] :
    Bil (ip (E := E)) := ⟨ip_comm, fun f _ => ⟨fun g h _ _ => ip_add f g h, fun c g => ip_smul c f g⟩⟩

-- Left out here: 15 repetitive declarations (Cf, instIsAddHaarMeasureSpaceVolume, instSigmaFiniteSpaceVolume, …, instSFiniteCfVolume).
end bil
section spl
variable {X Y Z : Type}
  [NormedAddCommGroup X] [NormedSpace ℝ X] [FiniteDimensional ℝ X] [MeasureSpace X] [BorelSpace X] [(volume : Measure X).IsAddHaarMeasure]
  [NormedAddCommGroup Y] [NormedSpace ℝ Y] [FiniteDimensional ℝ Y] [MeasureSpace Y] [BorelSpace Y] [(volume : Measure Y).IsAddHaarMeasure]
  [NormedAddCommGroup Z] [NormedSpace ℝ Z] [FiniteDimensional ℝ Z] [MeasureSpace Z] [BorelSpace Z] [(volume : Measure Z).IsAddHaarMeasure]

def clm {p : X → Y} (h : IsLinearMap ℝ p) : X →L[ℝ] Y := LinearMap.toContinuousLinearMap (h.mk' p)

lemma Nice.decl (f : Y → ℝ) [h : Nice f] {p : X → Y} (hp : IsLinearMap ℝ p) : Dec (fun x => ‖p x‖) fun x => f (p x) :=
  h.dec.comp p (clm hp).differentiable (by simp [hp.map_add, hp.map_smul, hp.map_zero]) 0 (by simp)

lemma Dec.scale {E : Type} [NormedAddCommGroup E] [NormedSpace ℝ E] {w u f : E → ℝ} (h : Dec w f) (K : ℝ) (hK : 0 < K)
    (hu : ∀ x, |u x| ≤ K * |w x|) : Dec u f := by
  intro k
  --> k : ℕ  ⊢ DecK u k f
  induction k generalizing f with
  --> ⊢ DecK u 0 f
  | zero => trivial
  | succ k ih =>
    --> ih : ∀ {f : E → ℝ}, Dec w f → DecK u k f  ⊢ DecK u (k + 1) f
    obtain ⟨C, a, hC, ha, hb⟩ := h.d0
    --> C a : ℝ;  hC : 0 ≤ C;  ha : 0 < a;  hb : ∀ (x : E), |f x| ≤ C * rexp (-(a * |w x|))
    refine ⟨⟨C, a / K, hC, by positivity, fun x => (hb x).trans ?_⟩, h.diff, fun v => ih (h.pd v)⟩
    --> x : E  ⊢ C * rexp (-(a * |w x|)) ≤ C * rexp (-(a / K * |u x|))
    gcongr C * exp (-?_)
    --> ⊢ a / K * |u x| ≤ a * |w x|
    grw [hu x]; apply le_of_eq; /-> ⊢ a / K * (K * |w x|) = a * |w x| -/ field_simp

lemma Nice.equiv {E F : Type} [NormedAddCommGroup E] [NormedSpace ℝ E] [NormedAddCommGroup F] [NormedSpace ℝ F]
    (f : F → ℝ) [h : Nice f] (e : E ≃L[ℝ] F) : Nice fun x => f (e x) := by
  refine ⟨(h.dec.comp (u := fun x => ‖e x‖) e e.differentiable (by simp) 0 (by simp)).scale
    (‖(e.symm : F →L[ℝ] E)‖ + 1) (by positivity) fun x => ?_⟩
  --> x : E  ⊢ |‖x‖| ≤ (‖↑e.symm‖ + 1) * |‖e x‖|
  have := (e.symm : F →L[ℝ] E).le_opNorm (e x)
  --> this : ‖↑e.symm (e x)‖ ≤ ‖↑e.symm‖ * ‖e x‖
  simp at this ⊢; /-> this : ‖x‖ ≤ ‖↑e.symm‖ * ‖e x‖  ⊢ ‖x‖ ≤ (‖↑e.symm‖ + 1) * ‖e x‖ -/ nlinarith [norm_nonneg (e x)]

variable (X Y Z) in
structure Spl where
  j : Y → Z → X
  p : X → Y
  q : X → Z
  pj : ∀ y z, p (j y z) = y
  qj : ∀ y z, q (j y z) = z
  jpq : ∀ x, j (p x) (q x) = x
  pl : IsLinearMap ℝ p
  ql : IsLinearMap ℝ q
  mp : MeasurePreserving (fun x => (p x, q x))

attribute [simp] Spl.pj Spl.qj Spl.jpq
variable (s : Spl X Y Z)

def Spl.sw : Spl X Z Y :=
  ⟨fun z y => s.j y z, s.q, s.p, by simp, by simp, by simp, s.ql, s.pl, Measure.measurePreserving_swap.comp s.mp⟩

def Spl.eq : X ≃L[ℝ] Y × Z := LinearEquiv.toContinuousLinearEquiv
  { toFun := fun x => (s.p x, s.q x), invFun := fun a => s.j a.1 a.2, left_inv := s.jpq, right_inv := fun a => by simp
    map_add' := by simp [s.pl.map_add, s.ql.map_add], map_smul' := by simp [s.pl.map_smul, s.ql.map_smul] }

def Spl.me : (Y × Z) ≃ᵐ X := s.eq.toHomeomorph.toMeasurableEquiv.symm
lemma Spl.mp' : MeasurePreserving s.me := MeasurePreserving.symm s.eq.toHomeomorph.toMeasurableEquiv s.mp
lemma Spl.integ {F : X → ℝ} : Integrable (fun a : Y × Z => F (s.j a.1 a.2)) (volume.prod volume) ↔ Integrable F :=
  s.mp'.integrable_comp_emb s.me.measurableEmbedding
lemma Spl.int_prod (F : X → ℝ) : ∫ x, F x = ∫ a : Y × Z, F (s.j a.1 a.2) ∂(volume.prod volume) := (s.mp'.integral_comp' F).symm
lemma Spl.fub {F : X → ℝ} (h : Integrable F) : ∫ x, F x = ∫ y, ∫ z, F (s.j y z) := by
  rw [s.int_prod, integral_prod _ (s.integ.2 h)]

lemma Spl.jadd (y v : Y) (z u : Z) (t : ℝ) : s.j y z + t • s.j v u = s.j (y + t • v) (z + t • u) := by
  rw [← s.jpq (s.j y z + t • s.j v u)]; /-> ⊢ s.j (s.p (s.j y z + t • s.j v u)) (s.q (s.j y z + t • s.j v u)) = s.j (y + t • v) (z + t • u) -/ simp only [s.pl.map_add, s.ql.map_add, s.pl.map_smul, s.ql.map_smul, s.pj, s.qj]

def Spl.ten (B : Y → ℝ) (A : Z → ℝ) : X → ℝ := fun x => B (s.p x) * A (s.q x)
def Spl.con (G : X → ℝ) (A : Z → ℝ) : Y → ℝ := fun y => ∫ z, G (s.j y z) * A z
def Spl.mar (G : X → ℝ) : Y → ℝ := fun y => ∫ z, G (s.j y z)
def Spl.sli (G : X → ℝ) (z : Z) : Y → ℝ := fun y => G (s.j y z)

lemma Spl.sw_ten (B : Y → ℝ) (A : Z → ℝ) : s.sw.ten A B = s.ten B A := funext fun _ => mul_comm _ _

instance (B : Y → ℝ) (A : Z → ℝ) [b : Nice B] [a : Nice A] : Nice (s.ten B A) := by
  have : Nice fun a : Y × Z => B a.1 * A a.2 :=
    ⟨(b.dec.comp (u := fun a : Y × Z => ‖a.1‖) Prod.fst (by fun_prop) (by simp) 0 (by simp)).mul
      (a.dec.comp (u := fun a : Y × Z => ‖a.2‖) Prod.snd (by fun_prop) (by simp) 0 (by simp))
      (fun a => by simp only [abs_norm]; /-> a : Y × Z  ⊢ ‖a‖ ≤ ‖a.1‖ + ‖a.2‖ -/ simp [Prod.norm_def])⟩
  exact this.equiv _ s.eq

instance Spl.nmar (G : X → ℝ) [g : Nice G] : Nice (s.mar G) := (g.equiv _ s.eq.symm).part volume

instance (G : X → ℝ) [g : Nice G] (z : Z) : Nice (s.sli G z) :=
  ⟨(g.equiv _ s.eq.symm).dec.comp (fun y => (y, z)) (by fun_prop) (by simp) 0
    (fun y => by simp only [abs_norm, add_zero]; /-> ⊢ ‖y‖ ≤ ‖(y, z)‖ -/ exact norm_fst_le (y, z))⟩

lemma Nice.mull (G : X → ℝ) (A : Z → ℝ) [g : Nice G] [a : Nice A] {q : X → Z} (h : IsLinearMap ℝ q) : Nice fun x => G x * A (q x) :=
  ⟨g.dec.mul (a.decl _ h) (by simp)⟩

lemma Spl.con_eq (G : X → ℝ) (A : Z → ℝ) : s.con G A = s.mar fun x => G x * A (s.q x) := by ext; /-> x✝ : Y  ⊢ s.con G A x✝ = s.mar (fun x => G x * A (s.q x)) x✝ -/ simp [con, mar]

instance (G : X → ℝ) (A : Z → ℝ) [g : Nice G] [a : Nice A] : Nice (s.con G A) := by
  have := Nice.mull G A s.ql
  --> this : Nice fun x => G x * A (s.q x)
  rw [s.con_eq]; /-> ⊢ Nice (s.mar fun x => G x * A (s.q x)) -/ infer_instance

lemma Spl.pd_mar (G : X → ℝ) [g : Nice G] (v : Y) : pd v (s.mar G) = s.mar (pd (s.j v 0) G) := by
  have : Nice fun a : Y × Z => G (s.j a.1 a.2) := g.equiv _ s.eq.symm
  refine ((part_diff volume fun a : Y × Z => G (s.j a.1 a.2)).2 v).trans ?_
  --> ⊢ (fun x => ∫ (y : Z), pd (v, 0) (fun a => G (s.j a.1 a.2)) (x, y)) = s.mar (pd (s.j v 0) G)
  ext y; /-> y : Y  ⊢ ∫ (y_1 : Z), pd (v, 0) (fun a => G (s.j a.1 a.2)) (y, y_1) = s.mar (pd (s.j v 0) G) y -/ simp [mar, pd, s.jadd]

lemma Spl.pd_con (G : X → ℝ) (A : Z → ℝ) [g : Nice G] [a : Nice A] (v : Y) : pd v (s.con G A) = s.con (pd (s.j v 0) G) A := by
  have := Nice.mull G A s.ql
  --> this : Nice fun x => G x * A (s.q x)
  rw [s.con_eq, s.con_eq, s.pd_mar]
  --> ⊢ s.mar (pd (s.j v 0) fun x => G x * A (s.q x)) = s.mar fun x => pd (s.j v 0) G x * A (s.q x)
  congr 1; ext x; /-> x : X  ⊢ pd (s.j v 0) (fun x => G x * A (s.q x)) x = pd (s.j v 0) G x * A (s.q x) -/ simp [pd, s.ql.map_add, s.ql.map_smul]

lemma Spl.pd_ten (B : Y → ℝ) (A : Z → ℝ) (v : Y) : pd (s.j v 0) (s.ten B A) = s.ten (pd v B) A := by
  ext x; /-> x : X  ⊢ pd (s.j v 0) (s.ten B A) x = s.ten (pd v B) A x -/ simp [pd, ten, s.ql.map_add, s.ql.map_smul, s.pl.map_add, s.pl.map_smul]

lemma Spl.pd_sli (G : X → ℝ) (z : Z) (v : Y) : pd v (s.sli G z) = s.sli (pd (s.j v 0) G) z := by
  ext y; /-> y : Y  ⊢ pd v (s.sli G z) y = s.sli (pd (s.j v 0) G) z y -/ simp [pd, sli, s.jadd]

lemma Spl.adjw (w : Y → ℝ) (G : X → ℝ) (B : Y → ℝ) (A : Z → ℝ) (h : Integrable fun x => G x * s.ten B A x / w (s.p x)) :
    ∫ x, G x * s.ten B A x / w (s.p x) = ∫ y, s.con G A y * B y / w y := by
  rw [s.fub h]; congr 1; ext y
  --> y : Y  ⊢ ∫ (z : Z), G (s.j y z) * s.ten B A (s.j y z) / w (s.p (s.j y z)) = s.con G A y * B y / w y
  rw [con, ← integral_mul_const, ← integral_div]; congr 1; ext z; simp only [ten, s.pj, s.qj]; /-> z : Z  ⊢ G (s.j y z) * (B y * A z) / w y = G (s.j y z) * A z * B y / w y -/ ring

lemma Spl.adj (G : X → ℝ) (B : Y → ℝ) (A : Z → ℝ) [Nice G] [Nice B] [Nice A] : ip G (s.ten B A) = ip (s.con G A) B := by
  simpa [ip] using s.adjw 1 G B A (by simpa using L2.imul G (s.ten B A))

lemma Spl.con_ten (B : Y → ℝ) (A A' : Z → ℝ) : s.con (s.ten B A) A' = ip A A' • B := by
  ext y; simp only [con, ten, s.pj, s.qj, mul_assoc, integral_const_mul, ip]; /-> y : Y  ⊢ B y * ∫ (a : Z), A a * A' a = ((∫ (x : Z), A x * A' x) • B) y -/ exact mul_comm _ _

lemma Spl.ip_ten (B B' : Y → ℝ) (A A' : Z → ℝ) : ip (s.ten B A) (s.ten B' A') = ip B B' * ip A A' := by
  rw [ip, s.int_prod, ip, ip, ← integral_prod_mul]; congr 1; ext a; simp only [ten, s.pj, s.qj]; /-> a : Y × Z  ⊢ B a.1 * A a.2 * (B' a.1 * A' a.2) = B a.1 * B' a.1 * (A a.2 * A' a.2) -/ ring

lemma Spl.nr_ten (B : Y → ℝ) (A : Z → ℝ) : nr (s.ten B A) = nr B * nr A := by
  rw [nr, s.ip_ten, sqrt_mul (ip_self _)]; /-> ⊢ √(ip B B) * √(ip A A) = nr B * nr A -/ rfl

lemma le_of_sq_le_mul {a b : ℝ} (hb : 0 ≤ b) (h : a ^ 2 ≤ a * b) : a ≤ b := by nlinarith

lemma Spl.nr_con (G : X → ℝ) (A : Z → ℝ) [Nice G] [Nice A] : nr (s.con G A) ≤ nr G * nr A := by
  refine le_of_sq_le_mul (mul_nonneg (nr_nonneg _) (nr_nonneg _)) ?_
  --> ⊢ nr (s.con G A) ^ 2 ≤ nr (s.con G A) * (nr G * nr A)
  have := (le_abs_self _).trans (ip_le G (s.ten (s.con G A) A))
  --> this : ip G (s.ten (s.con G A) A) ≤ nr G * nr (s.ten (s.con G A) A)
  rw [s.adj, s.nr_ten] at this; rw [nr_sq]; /-> this : ip (s.con G A) (s.con G A) ≤ nr G * (nr (s.con G A) * nr A)  ⊢ ip (s.con G A) (s.con G A) ≤ nr (s.con G A) * (nr G * nr A) -/ linarith

lemma Spl.ip_con (G : X → ℝ) (A : Z → ℝ) [Nice G] [Nice A] : ip (s.con G A) (s.con G A) ≤ ip G G * ip A A := by
  simp only [← nr_sq, ← mul_pow]; gcongr; /-> ⊢ 0 ≤ nr (s.con G A) -/ exacts [nr_nonneg _, s.nr_con G A]

lemma Spl.ten_l (A : Z → ℝ) : Lin fun B => s.ten B A :=
  ⟨fun f g _ _ => by ext; simp [ten, add_mul], fun c f => by ext; /-> x✝ : X  ⊢ s.ten (c • f) A x✝ = (c • s.ten f A) x✝ -/ simp [ten, mul_assoc]⟩
lemma Spl.ten_r (B : Y → ℝ) : Lin (s.ten B) :=
  ⟨fun f g _ _ => by ext; simp [ten, mul_add], fun c f => by ext; /-> x✝ : X  ⊢ s.ten B (c • f) x✝ = (c • s.ten B f) x✝ -/ simp [ten, mul_left_comm]⟩
lemma Spl.con_l (A : Z → ℝ) [Nice A] : Lin fun G => s.con G A :=
  ⟨fun f g _ _ => funext fun y => add_ip A (s.sw.sli f y) (s.sw.sli g y), fun c f => funext fun y => by simp [con, mul_assoc, integral_const_mul]⟩
lemma Spl.con_r (G : X → ℝ) [Nice G] : Lin (s.con G) :=
  ⟨fun f g _ _ => funext fun y => ip_add (s.sw.sli G y) f g, fun c f => funext fun y => ip_smul c (s.sw.sli G y) f⟩

/-- `a` is the integral of `f`. -/
def HasI (f : Z → ℝ) (a : ℝ) : Prop := Integrable f ∧ ∫ z, f z = a
lemma HasI.add {f g : Z → ℝ} {a b} (h : HasI f a) (k : HasI g b) : HasI (fun z => f z + g z) (a + b) :=
  ⟨h.1.add k.1, by rw [integral_add h.1 k.1, h.2, k.2]⟩
lemma HasI.sub {f g : Z → ℝ} {a b} (h : HasI f a) (k : HasI g b) : HasI (fun z => f z - g z) (a - b) :=
  ⟨h.1.sub k.1, by rw [integral_sub h.1 k.1, h.2, k.2]⟩
lemma HasI.times {f : Z → ℝ} {a} (h : HasI f a) (c : ℝ) : HasI (fun z => c * f z) (c * a) :=
  ⟨h.1.const_mul c, by rw [integral_const_mul, h.2]⟩
lemma HasI.sum {ι : Type} (t : Finset ι) {f : ι → Z → ℝ} {a : ι → ℝ} (h : ∀ i ∈ t, HasI (f i) (a i)) :
    HasI (fun z => ∑ i ∈ t, f i z) (∑ i ∈ t, a i) :=
  ⟨integrable_finsetSum t fun i hi => (h i hi).1, by
    rw [integral_finsetSum t fun i hi => (h i hi).1]; exact sum_congr rfl fun i hi => (h i hi).2⟩
lemma HasI.le {f g : Z → ℝ} {a b} (h : HasI f a) (k : HasI g b) (e : ∀ z, f z ≤ g z) : a ≤ b :=
  h.2 ▸ k.2 ▸ integral_mono h.1 k.1 e
lemma HasI.congr {f g : Z → ℝ} {a b} (h : HasI f a) (e : ∀ z, g z = f z) (e' : b = a) : HasI g b := by rwa [funext e, e']
lemma Spl.hasI {F : X → ℝ} (h : Integrable F) : HasI (fun z => ∫ y, F (s.j y z)) (∫ x, F x) :=
  ⟨(s.sw.integ.2 h).integral_prod_left, (s.sw.fub h).symm⟩
lemma Spl.hasIp (F G : X → ℝ) [Nice F] [Nice G] : HasI (fun z => ip (s.sli F z) (s.sli G z)) (ip F G) := s.hasI (L2.imul F G)
end spl

variable {n m r : ℕ}

def sl (i : Fin (n + 1)) : Spl (Cf (n + 1)) Space (Cf n) where
  j y z := i.insertNth y z
  p x := x i
  q x := fun k => x (i.succAbove k)
  pj := by simp
  qj := by simp
  jpq x := Fin.insertNth_self_removeNth i x
  pl := ⟨fun _ _ => rfl, fun _ _ => rfl⟩
  ql := ⟨fun _ _ => rfl, fun _ _ => rfl⟩
  mp := volume_preserving_piFinSuccAbove (fun _ => Space) i

def sp (p : Fin m → Fin n) (q : Fin r → Fin n) (h : Bijective (Sum.elim p q)) : Spl (Cf n) (Cf m) (Cf r) where
  j y z := fun k => Sum.elim y z ((Equiv.ofBijective _ h).symm k)
  p x := fun k => x (p k)
  q x := fun k => x (q k)
  pj y z := funext fun k => congrArg (Sum.elim y z) ((Equiv.ofBijective _ h).symm_apply_apply (.inl k))
  qj y z := funext fun k => congrArg (Sum.elim y z) ((Equiv.ofBijective _ h).symm_apply_apply (.inr k))
  jpq x := funext fun k => by
    --> ⊢ Sum.elim (fun k => x (p k)) (fun k => x (q k)) ((Equiv.ofBijective (Sum.elim p q) h).symm k) = x k
    obtain ⟨k, rfl⟩ := (Equiv.ofBijective _ h).surjective k
    --> k : Fin m ⊕ Fin r
    --> ⊢ Sum.elim (fun k => x (p k)) (fun k => x (q k)) (… ((Equiv.ofBijective (Sum.elim p q) h) k)) = x ((Equiv.ofBijective (Sum.elim p q) h) k)
    rw [Equiv.symm_apply_apply]; /-> ⊢ Sum.elim (fun k => x (p k)) (fun k => x (q k)) k = x ((Equiv.ofBijective (Sum.elim p q) h) k) -/ cases k <;> rfl
  pl := ⟨fun _ _ => rfl, fun _ _ => rfl⟩
  ql := ⟨fun _ _ => rfl, fun _ _ => rfl⟩
  mp := (volume_measurePreserving_sumPiEquivProdPi fun _ : Fin m ⊕ Fin r => Space).comp
    (volume_measurePreserving_piCongrLeft (fun _ => Space) (Equiv.ofBijective _ h)).symm

def ee (c : Fin 3) : Space := EuclideanSpace.single c 1
def zz (t : ℝ) : Space := !₂[0, 0, t]
def k1 (f g : F1) : ℝ := ∑ c, ip (pd (ee c) f) (pd (ee c) g)
def v1 (R : Space) (f g : F1) : ℝ := ∫ y, f y * g y / ‖y - R‖
def h1 (e : ℝ) (f g : F1) : ℝ := 1 / 2 * k1 f g - 14 * v1 (zz (-0.545)) f g - 8 * v1 (zz 0.955) f g - e * ip f g
def n1 (c : ℝ) (f : F1) : ℝ := √(k1 f f + c * ip f f)

lemma nsq (y : Space) : ‖y‖ ^ 2 = y 0 ^ 2 + y 1 ^ 2 + y 2 ^ 2 := by
  simp [EuclideanSpace.norm_sq_eq, Fin.sum_univ_three]

lemma co_le (y : Space) (c : Fin 3) : |y c| ≤ ‖y‖ := PiLp.norm_apply_le y c

lemma bump (j : ℕ) (hj : j ≤ 2) : ∃ b : F1, Measurable b ∧ Integrable b ∧ (∀ y, 0 ≤ b y) ∧ ∀ y, (‖y‖ ^ j)⁻¹ ≤ 1 + b y := by
  refine ⟨(Metric.ball 0 1).indicator fun y => (‖y‖ ^ j)⁻¹, .indicator (by fun_prop) measurableSet_ball, ?_,
    fun y => Set.indicator_nonneg (fun _ _ => by positivity) _, fun y => ?_⟩
  --> ⊢ Integrable ((Metric.ball 0 1).indicator fun y => (‖y‖ ^ j)⁻¹) volume
  · rw [integrable_indicator_iff measurableSet_ball]
    --> ⊢ IntegrableOn (fun y => (‖y‖ ^ j)⁻¹) (Metric.ball 0 1) volume
    refine integrableOn_ball_of_norm_le_rpow (C := 1) (α := j) (by simp) ?_ (ae_of_all _ fun y => by simp) (by fun_prop)
    --> ⊢ ↑j < ↑(Module.finrank ℝ Space)
    simp; /-> ⊢ j < 3 -/ omega
  --> y : Space  ⊢ (‖y‖ ^ j)⁻¹ ≤ 1 + (Metric.ball 0 1).indicator (fun y => (‖y‖ ^ j)⁻¹) y
  · by_cases h : ‖y‖ < 1
    --> h : ‖y‖ < 1
    · simp [h]
    --> h : ¬‖y‖ < 1
    · simpa [h] using inv_le_one_of_one_le₀ (one_le_pow₀ (not_lt.1 h))

lemma int_sing {f : F1} (hm : Measurable f) (h : D0 (fun y => ‖y‖) f) (j : ℕ) (hj : j ≤ 2) : Integrable fun y => f y / ‖y‖ ^ j := by
  obtain ⟨b, -, hb, b0, b1⟩ := bump j hj
  --> b : Space → ℝ;  hb : Integrable b volume;  b0 : ∀ (y : Space), 0 ≤ b y
  --> b1 : ∀ (y : Space), (‖y‖ ^ j)⁻¹ ≤ 1 + b y
  obtain ⟨C, a, hC, ha, h⟩ := h
  --> C a : ℝ;  hC : 0 ≤ C;  ha : 0 < a;  h : ∀ (x : Space), |f x| ≤ C * rexp (-(a * |(fun y => ‖y‖) x|))
  refine (((int_exp volume ha).add hb).const_mul C).mono' (Measurable.aestronglyMeasurable (by fun_prop)) (ae_of_all _ fun y => ?_)
  --> y : Space  ⊢ ‖f y / ‖y‖ ^ j‖ ≤ C * ((fun x => rexp (-(a * ‖x‖))) + b) y
  have e : exp (-(a * ‖y‖)) ≤ 1 := by rw [exp_le_one_iff, neg_nonpos]; /-> ⊢ 0 ≤ a * ‖y‖ -/ positivity
  simp only [abs_norm] at h
  --> h : ∀ (x : Space), |f x| ≤ C * rexp (-(a * ‖x‖))
  rw [norm_div, norm_pow, norm_norm, div_eq_mul_inv, norm_eq_abs]
  --> ⊢ |f y| * (‖y‖ ^ j)⁻¹ ≤ C * ((fun x => rexp (-(a * ‖x‖))) + b) y
  grw [h y, b1 y, mul_assoc]
  --> ⊢ C * (rexp (-(a * ‖y‖)) * (1 + b y)) ≤ C * ((fun x => rexp (-(a * ‖x‖))) + b) y
  gcongr; simp only [Pi.add_apply]; /-> ⊢ rexp (-(a * ‖y‖)) * (1 + b y) ≤ rexp (-(a * ‖y‖)) + b y -/ nlinarith [b0 y]

lemma ae_line (c : Fin 3) : ∀ᵐ y : Space, ∀ t : ℝ, y + t • ee c ≠ 0 := by
  have : volume (Submodule.span ℝ {ee c} : Set Space) = 0 := by
    refine Measure.addHaar_submodule _ _ fun h => ?_
    --> h : ℝ ∙ ee c = ⊤  ⊢ False
    have h1 := finrank_span_le_card (R := ℝ) ({ee c} : Set Space)
    --> h1 : Module.finrank ℝ ↥(ℝ ∙ ee c) ≤ #{ee c}.toFinset
    rw [h] at h1; /-> h1 : Module.finrank ℝ ↥⊤ ≤ #{ee c}.toFinset -/ simp at h1
  filter_upwards [compl_mem_ae_iff.2 this] with y hy t h
  --> y : Space;  hy : y ∈ (↑(ℝ ∙ ee c))ᶜ;  t : ℝ;  h : y + t • ee c = 0  ⊢ False
  exact hy (Submodule.mem_span_singleton.2 ⟨-t, by rw [neg_smul]; /-> ⊢ -(t • ee c) = y -/ exact neg_eq_of_add_eq_zero_left h⟩)

lemma ibp0 (c : Fin 3) {F F' : F1} (hm : Measurable F') (h : Integrable F) (h' : Integrable F')
    (hd : ∀ y, y ≠ 0 → HasDerivAt (fun t : ℝ => F (y + t • ee c)) (F' y) 0) : ∫ y, F' y = 0 := by
  have I : Integrable (uncurry fun (t : ℝ) (y : Space) => F' (y + t • ee c)) ((volume.restrict (Set.Ioc 0 1)).prod volume) := by
    rw [integrable_prod_iff (Measurable.aestronglyMeasurable (by unfold uncurry; /-> ⊢ Measurable fun a => (fun t y => F' (y + t • ee c)) a.1 a.2 -/ fun_prop))]
    --> ⊢ (∀ᵐ (x : ℝ) ∂volume.restrict (Set.Ioc 0 1), Integrable (fun y => uncurry (fun t y => F' (y + t • ee c)) (x, y)) volume) ∧ Integrable (fun x => ∫ (y : Space), ‖uncurry (fun t y => F' (y + t • ee c)) (x, y)‖) (volume.restrict (Set.Ioc 0 1))
    refine ⟨ae_of_all _ fun t => h'.comp_add_right (t • ee c), ?_⟩
    --> ⊢ Integrable (fun x => ∫ (y : Space), ‖uncurry (fun t y => F' (y + t • ee c)) (x, y)‖) (volume.restrict (Set.Ioc 0 1))
    simp only [uncurry, integral_add_right_eq_self fun y => ‖F' y‖]
    --> ⊢ Integrable (fun x => ∫ (x : Space), ‖F' x‖ ∂volume) (volume.restrict (Set.Ioc 0 1))
    exact integrable_const _
  have e := integral_integral_swap I
  --> e : ∫ (x : ℝ) in Set.Ioc 0 1, ∫ (y : Space), F' (y + x • ee c) = ∫ (y : Space), ∫ (x : ℝ) in Set.Ioc 0 1, F' (y + x • ee c)
  simp only [integral_add_right_eq_self F'] at e
  --> e : ∫ (x : ℝ) in Set.Ioc 0 1, ∫ (x : Space), F' x ∂volume = …
  have e2 : ∫ y : Space, ∫ t in Set.Ioc (0 : ℝ) 1, F' (y + t • ee c) = ∫ y, F (y + ee c) - F y := by
    refine integral_congr_ae ?_
    --> ⊢ (fun y => ∫ (t : ℝ) in Set.Ioc 0 1, F' (y + t • ee c)) =ᵐ[volume] fun y => F (y + ee c) - F y
    filter_upwards [ae_line c, I.prod_left_ae] with y h1 h2
    --> y : Space;  h1 : ∀ (t : ℝ), y + t • ee c ≠ 0
    --> h2 : Integrable (fun x => uncurry (fun t y => F' (y + t • ee c)) (x, y)) (volume.restrict (Set.Ioc 0 1))
    --> ⊢ ∫ (t : ℝ) in Set.Ioc 0 1, F' (y + t • ee c) = F (y + ee c) - F y
    rw [← intervalIntegral.integral_of_le zero_le_one,
      intervalIntegral.integral_eq_sub_of_hasDerivAt (f := fun t : ℝ => F (y + t • ee c))]
    --> ⊢ F (y + 1 • ee c) - F (y + 0 • ee c) = F (y + ee c) - F y
    · simp
    --> ⊢ ∀ x ∈ Set.uIcc 0 1, HasDerivAt (fun t => F (y + t • ee c)) (F' (y + x • ee c)) x
    · intro t _
      --> t : ℝ;  a✝ : t ∈ Set.uIcc 0 1  ⊢ HasDerivAt (fun t => F (y + t • ee c)) (F' (y + t • ee c)) t
      have := HasDerivAt.comp_sub_const t t (f := fun s : ℝ => F (y + t • ee c + s • ee c)) (by rw [sub_self]; /-> ⊢ HasDerivAt (fun s => F (y + t • ee c + s • ee c)) ?m.370 0 -/ exact hd _ (h1 t))
      --> this : HasDerivAt (fun x => F (y + t • ee c + (x - t) • ee c)) (F' (y + t • ee c)) t
      simpa [sub_smul] using this
    --> ⊢ IntervalIntegrable (fun x => F' (y + x • ee c)) volume 0 1
    · exact (intervalIntegrable_iff_integrableOn_Ioc_of_le zero_le_one).2 h2
  rw [e2, integral_sub (h.comp_add_right _) h, integral_add_right_eq_self F] at e
  --> e : ∫ (x : ℝ) in Set.Ioc 0 1, ∫ (x : Space), F' x ∂volume = ∫ (x : Space), F x ∂volume - ∫ (a : Space), F a
  simpa using e

lemma d_co (y : Space) (c d : Fin 3) : HasDerivAt (fun t : ℝ => (y + t • ee c) d) (if d = c then 1 else 0) 0 := by
  have := ((hasDerivAt_id (0 : ℝ)).mul_const (ee c d)).const_add (y d)
  simpa [ee] using this

lemma d_nsq (y : Space) (c : Fin 3) : HasDerivAt (fun t : ℝ => ‖y + t • ee c‖ ^ 2) (2 * y c) 0 := by
  have := (((hasDerivAt_id (0 : ℝ)).smul_const (ee c)).const_add y).norm_sq
  simpa [ee, EuclideanSpace.inner_single_right] using this

lemma L2.bdd {E : Type} [MeasureSpace E] {f b : E → ℝ} (h : L2 f) (hm : Measurable b) (C : ℝ) (hb : ∀ y, |b y| ≤ C) : L2 fun y => b y * f y :=
  ⟨h.mem.of_le_mul (c := C) (hm.aestronglyMeasurable.mul h.mem.1) (ae_of_all _ fun y => by rw [norm_mul]; gcongr; /-> ⊢ ‖b y‖ ≤ C -/ exact hb y)⟩

lemma L2.dir {f : F1} (h : L2 f) (c : Fin 3) : L2 fun y => y c / ‖y‖ * f y :=
  h.bdd (by fun_prop) 1 fun y => by rw [abs_div, abs_norm]; /-> ⊢ |y.ofLp c| / ‖y‖ ≤ 1 -/ exact div_le_one_of_le₀ (co_le y c) (norm_nonneg _)

lemma l2_sing {f : F1} (hm : Measurable f) (h : D0 (fun y => ‖y‖) f) : L2 fun y => f y / ‖y‖ := by
  refine L2.of (Measurable.aestronglyMeasurable (by fun_prop)) ?_
  --> ⊢ Integrable (fun x => (f x / ‖x‖) ^ 2) volume
  simp only [div_pow, sq (f _)]
  --> ⊢ Integrable (fun x => f x * f x / ‖x‖ ^ 2) volume
  exact int_sing (hm.mul hm) (h.mul h (by simp)) 2 le_rfl

lemma hardy0 (f : F1) [h : Nice f] : ∫ y, (f y / ‖y‖) ^ 2 ≤ 4 * k1 f f := by
  have hc := h.cont
  --> hc : Continuous f
  set u : F1 := fun y => f y / ‖y‖ with hu
  have lu : L2 u := l2_sing hc.measurable h.dec.d0
  let w : Fin 3 → F1 := fun c y => y c / ‖y‖ * u y
  have lw : ∀ c, L2 (w c) := lu.dir
  have I : ∀ (f g : F1) [L2 f] [L2 g], HasI (fun y => f y * g y) (ip f g) := fun f g _ _ => ⟨L2.imul f g, rfl⟩
  have e1 : ∀ c, 2 * ip (w c) (pd (ee c) f) + ip u u - 2 * ip (w c) (w c) = 0 := fun c => by
    --> c : Fin 3  ⊢ 2 * ip (w c) (pd (ee c) f) + ip u u - 2 * ip (w c) (w c) = 0
    have H := (((I (w c) (pd (ee c) f)).times 2).add (I u u)).sub ((I (w c) (w c)).times 2)
    --> H : HasI (fun z => 2 * (w c z * pd (ee c) f z) + u z * u z - 2 * (w c z * w c z)) (2 * ip (w c) (pd (ee c) f) + ip u u - 2 * ip (w c) (w c))
    have := Nice.cont (pd (ee c) f)
    --> this : Continuous (pd (ee c) f)
    rw [← H.2]
    --> ⊢ ∫ (z : Space), (fun z => 2 * (w c z * pd (ee c) f z) + u z * u z - 2 * (w c z * w c z)) z = 0
    refine ibp0 c (F := fun y => f y ^ 2 * y c / ‖y‖ ^ 2) (by simp only [w, u]; fun_prop) ?_ H.1 fun y hy => ?_
    --> ⊢ Integrable (fun y => f y ^ 2 * y.ofLp c / ‖y‖ ^ 2) volume
    · convert L2.imul (w c) f using 2; simp only [w, u]; /-> x✝ : Space  ⊢ f x✝ ^ 2 * x✝.ofLp c / ‖x✝‖ ^ 2 = x✝.ofLp c / ‖x✝‖ * (f x✝ / ‖x✝‖) * f x✝ -/ ring
    --> y : Space;  hy : y ≠ 0
    --> ⊢ HasDerivAt (fun t => f (y + t • ee c) ^ 2 * (y + t • ee c).ofLp c / ‖y + t • ee c‖ ^ 2) (2 * (w c y * pd (ee c) f y) + u y * u y - 2 * (w c y * w c y)) 0
    · have hn : ‖y‖ ≠ 0 := norm_ne_zero_iff.2 hy
      refine ((((pd_has h.diff y (ee c)).fun_pow 2).fun_mul (d_co y c c)).fun_div (d_nsq y c) (by simpa using hy)).congr_deriv ?_
      --> ⊢ ((↑2 * f (y + 0 • ee c) ^ (2 - 1) * pd (ee c) f y * (y + 0 • ee c).ofLp c + f (y + 0 • ee c) ^ 2 * if c = c then 1 else 0) * ‖y + 0 • ee c‖ ^ 2 - f (y + 0 • ee c) ^ 2 * (y + 0 • ee c).ofLp c * (2 * y.ofLp c)) / (‖y + 0 • ee c‖ ^ 2) ^ 2 = … - 2 * (w c y * w c y)
      simp [w, u]; /-> ⊢ ((2 * f y * pd (ee c) f y * y.ofLp c + f y ^ 2) * ‖y‖ ^ 2 - f y ^ 2 * y.ofLp c * (2 * y.ofLp c)) / (‖y‖ ^ 2) ^ 2 = 2 * (y.ofLp c / ‖y‖ * (f y / ‖y‖) * pd (ee c) f y) + f y / ‖y‖ * (f y / ‖y‖) - 2 * (y.ofLp c / ‖y‖ * (f y / ‖y‖) * (y.ofLp c / ‖y‖ * (f y / ‖y‖))) -/ field_simp
  have e2 : ∑ c, ip (w c) (w c) = ip u u := by
    rw [← (HasI.sum univ fun c _ => I (w c) (w c)).2, ip]; congr 1; ext y
    --> y : Space  ⊢ (fun z => ∑ i, w i z * w i z) y = u y * u y
    by_cases hy : ‖y‖ = 0
    --> hy : ‖y‖ = 0
    · simp [w, u, hy]
    --> hy : ¬‖y‖ = 0
    · simp only [Fin.sum_univ_three, w]; field_simp; rw [nsq]; /-> ⊢ u y ^ 2 * (y.ofLp 0 ^ 2 + y.ofLp 1 ^ 2 + y.ofLp 2 ^ 2) = (y.ofLp 0 ^ 2 + y.ofLp 1 ^ 2 + y.ofLp 2 ^ 2) * u y ^ 2 -/ ring
  have e3 : ∀ c, 0 ≤ ip (w c) (w c) + 4 * ip (w c) (pd (ee c) f) + 4 * ip (pd (ee c) f) (pd (ee c) f) := fun c => by
    --> c : Fin 3  ⊢ 0 ≤ ip (w c) (w c) + 4 * ip (w c) (pd (ee c) f) + 4 * ip (pd (ee c) f) (pd (ee c) f)
    have := ip_self (w c - (-2 : ℝ) • pd (ee c) f)
    --> this : 0 ≤ ip (w c - -2 • pd (ee c) f) (w c - -2 • pd (ee c) f)
    rw [ip_sub_self, ip_smul, ip_smul, smul_ip] at this; /-> this : 0 ≤ ip (w c) (w c) - 2 * (-2 * ip (w c) (pd (ee c) f)) + -2 * (-2 * ip (pd (ee c) f) (pd (ee c) f)) -/ linarith
  simp only [sq]; change ip u u ≤ _
  --> ⊢ ip u u ≤ 4 * k1 f f
  simp only [k1, Fin.sum_univ_three] at e2 ⊢
  --> e2 : ip (w 0) (w 0) + ip (w 1) (w 1) + ip (w 2) (w 2) = ip u u
  --> ⊢ ip u u ≤ 4 * (ip (pd (ee 0) f) (pd (ee 0) f) + ip (pd (ee 1) f) (pd (ee 1) f) + ip (pd (ee 2) f) (pd (ee 2) f))
  linarith [e1 0, e1 1, e1 2, e3 0, e3 1, e3 2]

def sh (R : Space) (f : F1) : F1 := fun y => f (y + R)
instance (R : Space) (f : F1) [h : Nice f] : Nice (sh R f) :=
  ⟨h.dec.comp (· + R) (by fun_prop) (fun x v t => by simp; abel) ‖R‖ fun y => by simpa using norm_le_add_norm_add y R⟩
lemma ip_sh (R : Space) (f g : F1) : ip (sh R f) (sh R g) = ip f g := integral_add_right_eq_self (fun y => f y * g y) R
lemma k1_sh (R : Space) (f g : F1) : k1 (sh R f) (sh R g) = k1 f g := by
  have : ∀ v f, pd v (sh R f) = sh R (pd v f) := fun v f => by ext y; /-> v y : Space  ⊢ pd v (sh R f) y = sh R (pd v f) y -/ simp [pd, sh, add_right_comm]
  simp only [k1, this, ip_sh]

lemma hardy1 (R : Space) (f : F1) [h : Nice f] :
    Integrable (fun y => (f y / ‖y - R‖) ^ 2) ∧ ∫ y, (f y / ‖y - R‖) ^ 2 ≤ 4 * k1 f f := by
  constructor
  --> ⊢ Integrable (fun y => (f y / ‖y - R‖) ^ 2) volume
  · simpa [sh] using (l2_sing (Nice.cont (sh R f)).measurable Nice.dec.d0).mem.integrable_sq.comp_sub_right R
  --> ⊢ ∫ (y : Space), (f y / ‖y - R‖) ^ 2 ≤ 4 * k1 f f
  · rw [← k1_sh R, ← integral_add_right_eq_self _ R]; /-> ⊢ ∫ (x : Space), (f (x + R) / ‖x + R - R‖) ^ 2 ∂volume ≤ 4 * k1 (sh R f) (sh R f) -/ simpa [sh] using hardy0 (sh R f)

def DD (i : Fin n) (c : Fin 3) (F : Fn n) : Fn n := pd (Pi.single i (ee c)) F
instance (i : Fin n) (c : Fin 3) (F : Fn n) [Nice F] : Nice (DD i c F) := Nice.pd _
def kin (i : Fin n) (F G : Fn n) : ℝ := ∑ c, ip (DD i c F) (DD i c G)
def cou (i : Fin n) (R : Cf n → Space) (F G : Fn n) : ℝ := ∫ x, F x * G x / ‖x i - R x‖
def ww (i j : Fin n) : Fn n → Fn n → ℝ := cou i fun x => x j
def hh (e : ℝ) (i : Fin n) (F G : Fn n) : ℝ :=
  1 / 2 * kin i F G - 14 * cou i (fun _ => zz (-0.545)) F G - 8 * cou i (fun _ => zz 0.955) F G - e * ip F G
def kt (F G : Fn n) : ℝ := ∑ i, kin i F G
def nn (c : ℝ) (F : Fn n) : ℝ := √(kt F F + c * ip F F)

def IsR (i : Fin n) (R : Cf n → Space) : Prop := Continuous R ∧ ∀ x y, R (update x i y) = R x
lemma isR_c (i : Fin n) (R : Space) : IsR i fun _ => R := ⟨continuous_const, fun _ _ => rfl⟩
lemma isR_v {i j : Fin n} (h : i ≠ j) : IsR i fun x => x j := ⟨continuous_apply j, fun _ _ => update_of_ne h.symm _ _⟩
lemma IsR.sl {i : Fin (n + 1)} {R : Cf (n + 1) → Space} (h : IsR i R) (y z) : R ((sl i).j y z) = R ((sl i).j 0 z) := by
  rw [← h.2 _ 0]; /-> ⊢ R (update ((SiO.sl i).j y z) i 0) = R ((SiO.sl i).j 0 z) -/ simp [SiO.sl]

lemma sl_ji (i : Fin (n + 1)) (y z) : (sl i).j y z i = y := (sl i).pj y z
lemma sl_single (i : Fin (n + 1)) (v : Space) : (sl i).j v 0 = Pi.single i v := Fin.insertNth_zero_right (α := fun _ => Space) i v

lemma hasI_kin (i : Fin (n + 1)) (F G : Fn (n + 1)) [Nice F] [Nice G] :
    HasI (fun z => k1 ((sl i).sli F z) ((sl i).sli G z)) (kin i F G) := by
  simp only [k1, Spl.pd_sli, sl_single]
  --> ⊢ HasI (fun z => ∑ x, ip ((sl i).sli (pd (Pi.single i (ee x)) F) z) ((sl i).sli (pd (Pi.single i (ee x)) G) z)) (kin i F G)
  exact HasI.sum _ fun c _ => (sl i).hasIp _ _

lemma hardy {i : Fin n} {R : Cf n → Space} (hR : IsR i R) (F : Fn n) [h : Nice F] :
    L2 (fun x => F x / ‖x i - R x‖) ∧ nr (fun x => F x / ‖x i - R x‖) ≤ 2 * √(kin i F F) := by
  obtain _ | n := n
  --> i : Fin 0;  R : Cf 0 → Space;  F : Cf 0 → ℝ
  · exact i.elim0
  --> i : Fin (n + 1);  R : Cf (n + 1) → Space;  F : Cf (n + 1) → ℝ
  have hm : Measurable fun x => F x / ‖x i - R x‖ := by have := h.cont; have := hR.1; /-> this✝ : Continuous F;  this : Continuous R -/ fun_prop
  have H : ∀ z, Integrable (fun y => (F ((sl i).j y z) / ‖(sl i).j y z i - R ((sl i).j y z)‖) ^ 2) ∧
      ∫ y, (F ((sl i).j y z) / ‖(sl i).j y z i - R ((sl i).j y z)‖) ^ 2 ≤ 4 * k1 ((sl i).sli F z) ((sl i).sli F z) := fun z => by
    --> z : Cf n
    --> ⊢ Integrable (fun y => (F ((sl i).j y z) / ‖(sl i).j y z i - R ((sl i).j y z)‖) ^ 2) volume ∧ ∫ (y : Space), (F ((sl i).j y z) / ‖(sl i).j y z i - R ((sl i).j y z)‖) ^ 2 ≤ 4 * k1 ((sl i).sli F z) ((sl i).sli F z)
    obtain ⟨R0, e⟩ : ∃ R0, ∀ y, R ((sl i).j y z) = R0 := ⟨_, fun y => hR.sl y z⟩
    simp only [e, sl_ji]; /-> ⊢ Integrable (fun y => (F ((sl i).j y z) / ‖y - R0‖) ^ 2) volume ∧ ∫ (y : Space), (F ((sl i).j y z) / ‖y - R0‖) ^ 2 ≤ … -/ exact hardy1 R0 ((sl i).sli F z)
  have K := (hasI_kin i F F).times 4
  --> K : HasI (fun z => 4 * k1 ((sl i).sli F z) ((sl i).sli F z)) (4 * kin i F F)
  have I : Integrable fun x => (F x / ‖x i - R x‖) ^ 2 := by
    have am : AEStronglyMeasurable ((fun x => (F x / ‖x i - R x‖) ^ 2) ∘ (sl i).sw.me) (volume.prod volume) :=
      ((hm.pow_const 2).comp (sl i).sw.me.measurable).aestronglyMeasurable
    refine (sl i).sw.integ.1 ((integrable_prod_iff am).2 ⟨ae_of_all _ fun z => (H z).1, ?_⟩)
    --> ⊢ Integrable (fun x => ∫ (y : Space), ‖((fun x => (F x / ‖x i - R x‖) ^ 2) ∘ ⇑(sl i).sw.me) (x, y)‖) volume
    refine K.1.mono' am.norm.integral_prod_right' (ae_of_all _ fun z => ?_)
    --> z : Cf n  ⊢ ‖∫ (y : Space), ‖… (z, y)‖‖ ≤ 4 * k1 ((sl i).sli F z) ((sl i).sli F z)
    rw [norm_of_nonneg (by positivity)]
    --> ⊢ ∫ (y : Space), ‖((fun x => (F x / ‖x i - R x‖) ^ 2) ∘ ⇑(sl i).sw.me) (z, y)‖ ≤ 4 * k1 ((sl i).sli F z) ((sl i).sli F z)
    simp only [comp_apply, norm_of_nonneg (sq_nonneg _)]; /-> ⊢ ∫ (y : Space), (F ((sl i).sw.me (z, y)) / ‖(sl i).sw.me (z, y) i - R ((sl i).sw.me (z, y))‖) ^ 2 ≤ … -/ exact (H z).2
  refine ⟨L2.of hm.aestronglyMeasurable I, ?_⟩
  --> ⊢ (nr fun x => F x / ‖x i - R x‖) ≤ 2 * √(kin i F F)
  rw [nr, sqrt_le_left (by positivity), mul_pow, sq_sqrt (show 0 ≤ kin i F F from sum_nonneg fun _ _ => ip_self _)]
  --> ⊢ (ip (fun x => F x / ‖x i - R x‖) fun x => F x / ‖x i - R x‖) ≤ 2 ^ 2 * kin i F F
  have := ((sl i).hasI I).le K fun z => (H z).2
  --> this : ∫ (x : Cf (n + 1)), (F x / ‖x i - R x‖) ^ 2 ≤ 4 * kin i F F
  simp only [sq] at this; /-> this : ∫ (x : Cf (n + 1)), F x / ‖x i - R x‖ * (F x / ‖x i - R x‖) ≤ 4 * kin i F F -/ exact this.trans_eq (by norm_num)

lemma ae_R {i : Fin n} {R : Cf n → Space} (hR : IsR i R) : ∀ᵐ x : Cf n, ‖x i - R x‖ ≠ 0 := by
  obtain _ | n := n
  --> i : Fin 0;  R : Cf 0 → Space  ⊢ ∀ᵐ (x : Cf 0), ‖x i - R x‖ ≠ 0
  · exact i.elim0
  --> i : Fin (n + 1);  R : Cf (n + 1) → Space  ⊢ ∀ᵐ (x : Cf (n + 1)), ‖x i - R x‖ ≠ 0
  have hm : MeasurableSet {x : Cf (n + 1) | ‖x i - R x‖ ≠ 0} := by have := hR.1; /-> this : Continuous R -/ exact (isOpen_ne_fun (by fun_prop) (by fun_prop)).measurableSet
  rw [← (sl i).sw.mp'.map_eq, ae_map_iff (by fun_prop) hm]
  --> ⊢ ∀ᵐ (x : Cf n × Space), ‖(sl i).sw.me x i - R ((sl i).sw.me x)‖ ≠ 0
  refine (Measure.ae_prod_iff_ae_ae ((sl i).sw.me.measurable hm)).2 (ae_of_all _ fun z => ?_)
  --> z : Cf n  ⊢ ∀ᵐ (y : Space), (sl i).sw.me (z, y) ∈ {x | ‖x i - R x‖ ≠ 0}
  filter_upwards [Measure.ae_ne volume (R ((sl i).j 0 z))] with y hy
  --> y : Space;  hy : y ≠ R ((sl i).j 0 z)  ⊢ ‖(sl i).sw.me (z, y) i - R ((sl i).sw.me (z, y))‖ ≠ 0
  change ‖(sl i).j y z i - R ((sl i).j y z)‖ ≠ 0
  rwa [hR.sl, sl_ji, norm_ne_zero_iff, sub_ne_zero]

lemma int_R {i : Fin n} {R : Cf n → Space} (hR : IsR i R) (F : Fn n) [h : Nice F] : Integrable fun x => F x / ‖x i - R x‖ := by
  obtain _ | n := n
  --> i : Fin 0;  R : Cf 0 → Space;  F : Cf 0 → ℝ
  · exact i.elim0
  --> i : Fin (n + 1);  R : Cf (n + 1) → Space;  F : Cf (n + 1) → ℝ
  obtain ⟨b, bm, hb, b0, b1⟩ := bump 1 (by norm_num)
  --> b : Space → ℝ;  bm : Measurable b;  hb : Integrable b volume;  b0 : ∀ (y : Space), 0 ≤ b y
  --> b1 : ∀ (y : Space), (‖y‖ ^ 1)⁻¹ ≤ 1 + b y
  obtain ⟨C, a, hC, ha, hF⟩ := h.bd
  --> C a : ℝ;  hC : 0 ≤ C;  ha : 0 < a;  hF : ∀ (x : Cf (n + 1)), |F x| ≤ C * rexp (-(a * ‖x‖))
  have c1 := hR.1
  --> c1 : Continuous R
  have c2 := h.cont
  --> c2 : Continuous F
  have I : Integrable fun x : Cf (n + 1) => exp (-(a * ‖(sl i).q x‖)) * b (x i - R x) := by
    have hm : Measurable fun x : Cf (n + 1) => exp (-(a * ‖(sl i).q x‖)) * b (x i - R x) := by
      have : Continuous (sl i).q := (clm (sl i).ql).continuous
      fun_prop
    have e : ∀ z y, ((fun x : Cf (n + 1) => exp (-(a * ‖(sl i).q x‖)) * b (x i - R x)) ∘ (sl i).sw.me) (z, y) =
        exp (-(a * ‖z‖)) * b (y - R ((sl i).j 0 z)) := fun z y => by
      --> z : Cf n;  y : Space  ⊢ (… ∘ ⇑(sl i).sw.me) (z, y) = rexp (-(a * ‖z‖)) * b (y - R ((sl i).j 0 z))
      change exp (-(a * ‖(sl i).q ((sl i).j y z)‖)) * b ((sl i).j y z i - R ((sl i).j y z)) = _
      --> ⊢ rexp (-(a * ‖(sl i).q ((sl i).j y z)‖)) * b ((sl i).j y z i - R ((sl i).j y z)) = …
      rw [hR.sl, sl_ji, Spl.qj]
    refine (sl i).sw.integ.1 ((integrable_prod_iff (hm.comp (sl i).sw.me.measurable).aestronglyMeasurable).2 ?_)
    --> ⊢ (∀ᵐ (x : Cf n), Integrable (fun y => (… ∘ ⇑(sl i).sw.me) (x, y)) volume) ∧ Integrable (fun x => ∫ (y : Space), ‖((fun x => rexp (-(a * ‖(sl i).q x‖)) * b (x i - R x)) ∘ ⇑(sl i).sw.me) (x, y)‖) volume
    simp only [e, norm_mul, integral_const_mul, integral_sub_right_eq_self fun y => ‖b y‖]
    --> ⊢ (∀ᵐ (x : Cf n), Integrable (fun y => rexp (-(a * ‖x‖)) * b (y - R ((sl i).j 0 x))) volume) ∧ Integrable (fun x => ‖rexp (-(a * ‖x‖))‖ * ∫ (x : Space), ‖b x‖ ∂volume) volume
    exact ⟨ae_of_all _ fun z => (hb.comp_sub_right _).const_mul _, (int_exp volume ha).norm.mul_const _⟩
  refine ((h.integ volume).abs.add (I.const_mul C)).mono' (Measurable.aestronglyMeasurable (by fun_prop)) (ae_of_all _ fun x => ?_)
  --> x : Cf (n + 1)
  --> ⊢ ‖F x / ‖x i - R x‖‖ ≤ ((fun a => |F a|) + fun x => C * (rexp (-(a * ‖(sl i).q x‖)) * b (x i - R x))) x
  simp only [pow_one] at b1
  --> b1 : ∀ (y : Space), ‖y‖⁻¹ ≤ 1 + b y
  rw [norm_div, norm_norm, div_eq_mul_inv, norm_eq_abs, Pi.add_apply]
  --> ⊢ |F x| * ‖x i - R x‖⁻¹ ≤ |F x| + C * (rexp (-(a * ‖(sl i).q x‖)) * b (x i - R x))
  grw [b1, mul_add, mul_one, ← mul_assoc]
  --> ⊢ |F x| + |F x| * b (x i - R x) ≤ |F x| + C * rexp (-(a * ‖(sl i).q x‖)) * b (x i - R x)
  gcongr
  --> ⊢ 0 ≤ b (x i - R x)
  · exact b0 _
  --> ⊢ |F x| ≤ C * rexp (-(a * ‖(sl i).q x‖))
  refine (hF x).trans ?_
  --> ⊢ C * rexp (-(a * ‖x‖)) ≤ C * rexp (-(a * ‖(sl i).q x‖))
  gcongr
  --> ⊢ ‖(sl i).q x‖ ≤ ‖x‖
  exact (pi_norm_le_iff_of_nonneg (norm_nonneg _)).2 fun k => norm_le_pi_norm x _

lemma cou_bil {i : Fin n} {R : Cf n → Space} (hR : IsR i R) : Bil (cou i R) := by
  refine ⟨fun F G => by simp [cou, mul_comm], fun F _ => ⟨fun G H _ _ => ?_, fun c G => ?_⟩⟩
  --> F : Cf n → ℝ;  x✝² : Nice F;  G H : Cf n → ℝ;  x✝¹ : Nice G;  x✝ : Nice H
  --> ⊢ cou i R F (G + H) = cou i R F G + cou i R F H
  · simp only [cou, Pi.add_apply, mul_add, add_div]; /-> ⊢ ∫ (x : Cf n), F x * G x / ‖x i - R x‖ + F x * H x / ‖x i - R x‖ = (∫ (x : Cf n), F x * G x / ‖x i - R x‖) + ∫ (x : Cf n), F x * H x / ‖x i - R x‖ -/ exact integral_add (int_R hR (F * G)) (int_R hR (F * H))
  --> F : Cf n → ℝ;  x✝ : Nice F;  c : ℝ;  G : Cf n → ℝ  ⊢ cou i R F (c • G) = c • cou i R F G
  · simp only [cou, smul_eq_mul, ← integral_const_mul, Pi.smul_apply]; congr 1; ext; /-> x✝ : Cf n  ⊢ F x✝ * (c * G x✝) / ‖x✝ i - R x✝‖ = c * (F x✝ * G x✝ / ‖x✝ i - R x✝‖) -/ ring
lemma ww_bil {i j : Fin n} (h : i ≠ j) : Bil (ww i j) := cou_bil (isR_v h)
lemma ww_comm (i j : Fin n) : ww i j = ww j i := by ext F G; /-> F G : Cf n → ℝ  ⊢ ww i j F G = ww j i F G -/ simp only [ww, cou, norm_sub_rev]
lemma kin_bil (i : Fin n) : Bil (kin i) := Bil.sums _ fun c => ip_bil.comp (pd_lin _) fun _ _ => inferInstance
lemma k1_bil : Bil k1 := Bil.sums _ fun c => ip_bil.comp (pd_lin _) fun _ _ => inferInstance
lemma kt_bil : Bil (kt (n := n)) := Bil.sums _ kin_bil
lemma hh_bil (e : ℝ) (i : Fin n) : Bil (hh e i) :=
  ((((kin_bil i).times _).minus ((cou_bil (isR_c i _)).times _)).minus ((cou_bil (isR_c i _)).times _)).minus (ip_bil.times e)
lemma kin_nonneg (i : Fin n) (F : Fn n) : 0 ≤ kin i F F := sum_nonneg fun _ _ => ip_self _
lemma k1_nonneg (f : F1) : 0 ≤ k1 f f := sum_nonneg fun _ _ => ip_self _
lemma kt_nonneg (F : Fn n) : 0 ≤ kt F F := sum_nonneg fun _ _ => kin_nonneg _ _
lemma kin_le (i : Fin n) (F : Fn n) : kin i F F ≤ kt F F := single_le_sum (fun i _ => kin_nonneg i F) (mem_univ i)

lemma cou_le {i : Fin n} {R : Cf n → Space} (hR : IsR i R) (F G : Fn n) [Nice F] [Nice G] :
    |cou i R F G| ≤ 2 * √(kin i F F) * nr G := by
  obtain ⟨h1, h2⟩ := hardy hR F
  --> h1 : L2 fun x => F x / ‖x i - R x‖;  h2 : (nr fun x => F x / ‖x i - R x‖) ≤ 2 * √(kin i F F)
  have : cou i R F G = ip (fun x => F x / ‖x i - R x‖) G := by simp only [cou, ip, div_mul_eq_mul_div]
  rw [this]; /-> ⊢ |ip (fun x => F x / ‖x i - R x‖) G| ≤ 2 * √(kin i F F) * nr G -/ exact (ip_le _ _).trans (mul_le_mul_of_nonneg_right h2 (nr_nonneg _))

/-- Permuting the variables. -/
def pm (σ : Fin m → Fin n) (F : Fn m) : Fn n := fun x => F fun k => x (σ k)

lemma nice_pm {σ : Fin m → Fin n} (h : Surjective σ) (F : Fn m) [f : Nice F] : Nice (pm σ F) :=
  ⟨(f.decl _ (p := fun (x : Cf n) k => x (σ k)) ⟨fun _ _ => rfl, fun _ _ => rfl⟩).scale 1 one_pos fun x => by
    --> ⊢ |‖x‖| ≤ 1 * |‖fun k => x (σ k)‖|
    simp only [abs_norm, one_mul]
    --> ⊢ ‖x‖ ≤ ‖fun k => x (σ k)‖
    exact (pi_norm_le_iff_of_nonneg (norm_nonneg _)).2 (h.forall.2 (norm_le_pi_norm fun k => x (σ k)))⟩
instance (σ : Equiv.Perm (Fin n)) (F : Fn n) [Nice F] : Nice (pm σ F) := nice_pm σ.surjective F
lemma pm_lin (σ : Fin m → Fin n) : Lin (pm σ) := ⟨fun _ _ _ _ => rfl, fun _ _ => rfl⟩

variable {σ : Fin n → Fin n}
lemma int_pm (h : Bijective σ) (F : Fn n) : ∫ x, pm σ F x = ∫ x, F x :=
  (volume_measurePreserving_piCongrLeft (fun _ => Space) (Equiv.ofBijective _ h)).symm.integral_comp' F
lemma ip_pm (h : Bijective σ) (F G : Fn n) : ip (pm σ F) (pm σ G) = ip F G := int_pm h (F * G)
lemma nr_pm (h : Bijective σ) (F : Fn n) : nr (pm σ F) = nr F := by rw [nr, ip_pm h, nr]
lemma DD_pm (h : Bijective σ) (i c) (F : Fn n) : DD (σ i) c (pm σ F) = pm σ (DD i c F) := by
  ext x; simp only [DD, pd, pm]; congr 1; ext t; congr 1; ext1 k; /-> x : Cf n;  t : ℝ;  k : Fin n  ⊢ (x + t • Pi.single (σ i) (ee c)) (σ k) = ((fun k => x (σ k)) + t • Pi.single i (ee c)) k -/ simp [Pi.single_apply, h.1.eq_iff]
lemma kin_pm (h : Bijective σ) (i) (F G : Fn n) : kin (σ i) (pm σ F) (pm σ G) = kin i F G := by simp only [kin, DD_pm h, ip_pm h]
lemma ww_pm (h : Bijective σ) (i j) (F G : Fn n) : ww (σ i) (σ j) (pm σ F) (pm σ G) = ww i j F G :=
  int_pm h fun x => F x * G x / ‖x i - x j‖
lemma hh_pm (h : Bijective σ) (e i) (F G : Fn n) : hh e (σ i) (pm σ F) (pm σ G) = hh e i F G := by
  have : ∀ R, cou (σ i) (fun _ => R) (pm σ F) (pm σ G) = cou i (fun _ => R) F G := fun R => int_pm h fun x => F x * G x / ‖x i - R‖
  --> this : ∀ (R : Space), cou (σ i) (fun x => R) (pm σ F) (pm σ G) = cou i (fun x => R) F G
  simp only [hh, this, kin_pm h, ip_pm h]
lemma kt_pm (h : Bijective σ) (F G : Fn n) : kt (pm σ F) (pm σ G) = kt F G := by
  rw [kt, ← h.sum_comp]; /-> ⊢ ∑ i, kin (σ i) (pm σ F) (pm σ G) = kt F G -/ simp only [kin_pm h, kt]
lemma nn_pm (h : Bijective σ) (c) (F : Fn n) : nn c (pm σ F) = nn c F := by simp only [nn, kt_pm h, ip_pm h]

/-- One variable. -/
def f1 (f : F1) : Fn 1 := fun x => f (x 0)
def g1 (G : Fn 1) : F1 := fun y => G fun _ => y
@[simp] lemma f1_g1 (G : Fn 1) : f1 (g1 G) = G := funext fun x => congrArg G (funext fun i => by rw [Subsingleton.elim i 0])
@[simp] lemma g1_f1 (f : F1) : g1 (f1 f) = f := rfl
instance (f : F1) [h : Nice f] : Nice (f1 f) := h.equiv f (ContinuousLinearEquiv.funUnique (Fin 1) ℝ Space)
instance (G : Fn 1) [h : Nice G] : Nice (g1 G) := h.equiv G (ContinuousLinearEquiv.funUnique (Fin 1) ℝ Space).symm
lemma f1_lin : Lin f1 := ⟨fun _ _ _ _ => rfl, fun _ _ => rfl⟩
lemma int_f1 (f : F1) : ∫ x : Cf 1, f (x 0) = ∫ y, f y := (volume_preserving_funUnique (Fin 1) Space).integral_comp' f
lemma ip_f1 (f g : F1) : ip (f1 f) (f1 g) = ip f g := int_f1 (f * g)
lemma nr_f1 (f : F1) : nr (f1 f) = nr f := by rw [nr, ip_f1, nr]
lemma DD_f1 (c) (f : F1) : DD 0 c (f1 f) = f1 (pd (ee c) f) := by ext x; /-> x : Cf 1  ⊢ DD 0 c (f1 f) x = f1 (pd (ee c) f) x -/ simp [DD, pd, f1]
lemma kin_f1 (f g : F1) : kin 0 (f1 f) (f1 g) = k1 f g := by simp only [kin, DD_f1, ip_f1, k1]
lemma cou_f1 (R) (f g : F1) : cou 0 (fun _ => R) (f1 f) (f1 g) = v1 R f g := int_f1 fun y => f y * g y / ‖y - R‖
lemma hh_f1 (e) (f g : F1) : hh e 0 (f1 f) (f1 g) = h1 e f g := by simp only [hh, h1, kin_f1, cou_f1, ip_f1]
lemma nn_f1 (c) (f : F1) : nn c (f1 f) = n1 c f := by simp [nn, n1, kt, kin_f1, ip_f1]
lemma v1_bil (R) : Bil (v1 R) := by
  simpa only [cou_f1] using (cou_bil (isR_c 0 R)).comp f1_lin fun _ _ => inferInstance
lemma h1_bil (e) : Bil (h1 e) := by simpa only [hh_f1] using (hh_bil e 0).comp f1_lin fun _ _ => inferInstance

/-- A splitting whose first part consists of the variables `p`. -/
structure Sub {Z : Type} [NormedAddCommGroup Z] [NormedSpace ℝ Z] [MeasureSpace Z] (s : Spl (Cf n) (Cf m) Z) (p : Fin m → Fin n) : Prop where
  hp : ∀ x k, s.p x k = x (p k)
  hj : ∀ k v, s.j (Pi.single k v) 0 = Pi.single (p k) v

section sub
variable {Z : Type} [NormedAddCommGroup Z] [NormedSpace ℝ Z] [FiniteDimensional ℝ Z] [MeasureSpace Z] [BorelSpace Z]
  [(volume : Measure Z).IsAddHaarMeasure] {s : Spl (Cf n) (Cf m) Z} {p : Fin m → Fin n}

lemma sub_sl (i : Fin (n + 1)) : Sub (sl i).sw i.succAbove := by
  refine ⟨fun _ _ => rfl, fun k v => ?_⟩
  --> k : Fin n;  v : Space  ⊢ (sl i).sw.j (Pi.single k v) 0 = Pi.single (i.succAbove k) v
  rw [← (sl i).sw.jpq (Pi.single (i.succAbove k) v)]; congr 1
  --> ⊢ Pi.single k v = (sl i).sw.p (Pi.single (i.succAbove k) v)
  · ext1 l; /-> l : Fin n  ⊢ Pi.single k v l = (sl i).sw.p (Pi.single (i.succAbove k) v) l -/ simp [Spl.sw, sl, Pi.single_apply]
  --> ⊢ 0 = (sl i).sw.q (Pi.single (i.succAbove k) v)
  · simp [Spl.sw, sl]

lemma sub_sp (p : Fin m → Fin n) (q : Fin r → Fin n) (h) : Sub (sp p q h) p := by
  refine ⟨fun _ _ => rfl, fun k v => ?_⟩
  --> k : Fin m;  v : Space  ⊢ (sp p q h).j (Pi.single k v) 0 = Pi.single (p k) v
  rw [← (sp p q h).jpq (Pi.single (p k) v)]; congr 1 <;> ext1 l
  --> l : Fin m  ⊢ Pi.single k v l = (sp p q h).p (Pi.single (p k) v) l
  · have := @h.1.eq_iff _ _ _ (.inl l) (.inl k); simp at this; /-> this : p l = p k ↔ l = k -/ simp [sp, Pi.single_apply, this]
  --> l : Fin r  ⊢ 0 l = (sp p q h).q (Pi.single (p k) v) l
  · have := @h.1.eq_iff _ _ _ (.inr l) (.inl k); simp at this; /-> this : ¬q l = p k -/ simp [sp, Pi.single_apply, this]

variable (h : Sub s p) (G : Fn n) (B B' : Fn m) (A A' : Z → ℝ) [Nice G] [Nice B] [Nice B'] [Nice A] [Nice A']
include h
lemma Sub.DD_con (k c) : DD k c (s.con G A) = s.con (DD (p k) c G) A := by rw [DD, s.pd_con, h.hj, DD]
lemma Sub.DD_ten (k c) : DD (p k) c (s.ten B A) = s.ten (DD k c B) A := by rw [DD, ← h.hj, s.pd_ten, DD]
lemma Sub.kin_adj (k) : kin (p k) G (s.ten B A) = kin k (s.con G A) B := by
  simp only [kin, h.DD_con, h.DD_ten, s.adj]
lemma Sub.ww_adj (k l) (e : p k ≠ p l) : ww (p k) (p l) G (s.ten B A) = ww k l (s.con G A) B := by
  have := s.adjw (fun y => ‖y k - y l‖) G B A
  --> this : Integrable (fun x => G x * s.ten B A x / ‖s.p x k - s.p x l‖) volume → ∫ (x : Cf n), G x * s.ten B A x / ‖s.p x k - s.p x l‖ = ∫ (y : Cf m), s.con G A y * B y / ‖y k - y l‖
  simp only [h.hp] at this; /-> this : Integrable (fun x => G x * s.ten B A x / ‖x (p k) - x (p l)‖) volume → ∫ (x : Cf n), G x * s.ten B A x / ‖x (p k) - x (p l)‖ = … -/ exact this (int_R (isR_v e) (G * s.ten B A))
lemma Sub.hh_adj (e k) : hh e (p k) G (s.ten B A) = hh e k (s.con G A) B := by
  have : ∀ R, cou (p k) (fun _ => R) G (s.ten B A) = cou k (fun _ => R) (s.con G A) B := fun R => by
    --> R : Space  ⊢ cou (p k) (fun x => R) G (s.ten B A) = cou k (fun x => R) (s.con G A) B
    have := s.adjw (fun y => ‖y k - R‖) G B A
    --> this : Integrable (fun x => G x * s.ten B A x / ‖s.p x k - R‖) volume → ∫ (x : Cf n), G x * s.ten B A x / ‖s.p x k - R‖ = ∫ (y : Cf m), s.con G A y * B y / ‖y k - R‖
    simp only [h.hp] at this; /-> this : Integrable (fun x => G x * s.ten B A x / ‖x (p k) - R‖) volume → ∫ (x : Cf n), G x * s.ten B A x / ‖x (p k) - R‖ = … -/ exact this (int_R (isR_c _ R) (G * s.ten B A))
  --> this : ∀ (R : Space), cou (p k) (fun x => R) G (s.ten B A) = cou k (fun x => R) (s.con G A) B
  simp only [hh, this, h.kin_adj, s.adj]
lemma Sub.kin_ten (k) : kin (p k) (s.ten B' A') (s.ten B A) = ip A' A * kin k B' B := by
  rw [h.kin_adj, s.con_ten, (kin_bil _).smull]
lemma Sub.hh_ten (e k) : hh e (p k) (s.ten B' A') (s.ten B A) = ip A' A * hh e k B' B := by
  rw [h.hh_adj, s.con_ten, (hh_bil _ _).smull]
lemma Sub.ww_ten (k l) (e : p k ≠ p l) : ww (p k) (p l) (s.ten B' A') (s.ten B A) = ip A' A * ww k l B' B := by
  rw [h.ww_adj _ _ _ _ _ e, s.con_ten, (ww_bil fun a => e (congrArg p a)).smull]
lemma Sub.kin_con (k) : kin k (s.con G A) (s.con G A) ≤ kin (p k) G G * ip A A := by
  simp only [kin, h.DD_con, sum_mul]; /-> ⊢ ∑ x, ip (s.con (DD (p k) x G) A) (s.con (DD (p k) x G) A) ≤ ∑ i, ip (DD (p k) i G) (DD (p k) i G) * ip A A -/ exact sum_le_sum fun c _ => s.ip_con _ _
end sub

section slot
variable (i : Fin (n + 1)) (G : Fn (n + 1)) (f g : F1) (A B : Fn n) [Nice G] [Nice f] [Nice g] [Nice A] [Nice B]
lemma sl_kin_adj : kin i G ((sl i).ten f A) = k1 ((sl i).con G A) f := by
  simp only [kin, k1, DD, ← sl_single, Spl.pd_ten, Spl.pd_con, Spl.adj]
lemma sl_hh_adj (e) : hh e i G ((sl i).ten f A) = h1 e ((sl i).con G A) f := by
  have : ∀ R, cou i (fun _ => R) G ((sl i).ten f A) = v1 R ((sl i).con G A) f := fun R =>
    (sl i).adjw (fun y => ‖y - R‖) G f A (int_R (isR_c i R) (G * (sl i).ten f A))
  --> this : ∀ (R : Space), cou i (fun x => R) G ((sl i).ten f A) = v1 R ((sl i).con G A) f
  simp only [hh, h1, this, sl_kin_adj, Spl.adj]
lemma sl_kin_ten : kin i ((sl i).ten g B) ((sl i).ten f A) = ip B A * k1 g f := by rw [sl_kin_adj, Spl.con_ten, k1_bil.smull]
lemma sl_k1_con : k1 ((sl i).con G A) ((sl i).con G A) ≤ kin i G G * ip A A := by
  simp only [kin, k1, Spl.pd_con, sl_single, sum_mul]; /-> ⊢ ∑ x, ip ((sl i).con (pd (Pi.single i (ee x)) G) A) ((sl i).con (pd (Pi.single i (ee x)) G) A) ≤ ∑ i_1, ip (DD i i_1 G) (DD i i_1 G) * ip A A -/ exact sum_le_sum fun c _ => (sl i).ip_con _ _
lemma hasI_hh (e) (F : Fn (n + 1)) [Nice F] : HasI (fun z => h1 e ((sl i).sli F z) ((sl i).sli G z)) (hh e i F G) := by
  have : ∀ R, HasI (fun z => v1 R ((sl i).sli F z) ((sl i).sli G z)) (cou i (fun _ => R) F G) := fun R => by
    --> R : Space  ⊢ HasI (fun z => v1 R ((sl i).sli F z) ((sl i).sli G z)) (cou i (fun x => R) F G)
    have := (sl i).hasI (int_R (isR_c i R) (F * G))
    --> this : HasI (fun z => ∫ (y : Space), (F * G) ((sl i).j y z) / ‖(sl i).j y z i - R‖) (∫ (x : Cf (n + 1)), (F * G) x / ‖x i - R‖)
    simp only [sl_ji] at this; /-> this : HasI (fun z => ∫ (y : Space), (F * G) ((sl i).j y z) / ‖y - R‖) (∫ (x : Cf (n + 1)), (F * G) x / ‖x i - R‖) -/ exact this
  --> this : ∀ (R : Space), HasI (fun z => v1 R ((sl i).sli F z) ((sl i).sli G z)) (cou i (fun x => R) F G)
  exact ((((hasI_kin i F G).times _).sub ((this _).times _)).sub ((this _).times _)).sub (((sl i).hasIp F G).times e)
end slot

def tp (f g : F1) : Fn 2 := fun x => f (x 0) * g (x 1)
lemma tp_eq (f g : F1) : tp f g = (sl 0).ten f (f1 g) := rfl
lemma tp_eq' (f g : F1) : tp f g = (sl 1).ten g (f1 f) := funext fun _ => mul_comm _ _
instance (f g : F1) [Nice f] [Nice g] : Nice (tp f g) := by rw [tp_eq]; /-> ⊢ Nice ((sl 0).ten f (f1 g)) -/ infer_instance
lemma tp_l (g : F1) : Lin fun f => tp f g := (sl 0).ten_l (f1 g)
lemma tp_r (f : F1) : Lin (tp f) := ((sl 0).ten_r f).comp f1_lin fun _ _ => inferInstance
lemma ip_tp (f g p q : F1) : ip (tp f g) (tp p q) = ip f p * ip g q := by rw [tp_eq, tp_eq, Spl.ip_ten, ip_f1]
lemma nr_tp (f g : F1) : nr (tp f g) = nr f * nr g := by rw [tp_eq, Spl.nr_ten, nr_f1]
lemma kin0_tp (f g : F1) [Nice f] [Nice g] : kin 0 (tp f g) (tp f g) = ip g g * k1 f f := by rw [tp_eq, sl_kin_ten, ip_f1]
lemma kin1_tp (f g : F1) [Nice f] [Nice g] : kin 1 (tp f g) (tp f g) = ip f f * k1 g g := by rw [tp_eq', sl_kin_ten, ip_f1]

section norms
variable {c : ℝ} (hc : 0 < c)
lemma nn_nonneg (c) (F : Fn n) : 0 ≤ nn c F := sqrt_nonneg _
lemma n1_nonneg (c) (f : F1) : 0 ≤ n1 c f := sqrt_nonneg _
lemma nn_smul (a : ℝ) (F : Fn n) [Nice F] : nn c (a • F) = |a| * nn c F := by
  rw [nn, nn, ← sqrt_sq_eq_abs, ← sqrt_mul (sq_nonneg _), kt_bil.smull, kt_bil.smulr, ip_smul, smul_ip]; congr 1; /-> ⊢ a * (a * kt F F) + c * (a * (a * ip F F)) = a ^ 2 * (kt F F + c * ip F F) -/ ring
lemma nn_neg (F : Fn n) [Nice F] : nn c (-F) = nn c F := by simpa using nn_smul (c := c) (-1) F
lemma nn_zero : nn c (0 : Fn n) = 0 := by simpa using nn_smul (c := c) 0 (0 : Fn n)
include hc
lemma nn_pos (F : Fn n) : 0 ≤ kt F F + c * ip F F := add_nonneg (kt_nonneg F) (mul_nonneg hc.le (ip_self F))
lemma nn_sq (F : Fn n) : nn c F ^ 2 = kt F F + c * ip F F := sq_sqrt (nn_pos hc F)
lemma n1_sq (f : F1) : n1 c f ^ 2 = k1 f f + c * ip f f := sq_sqrt (add_nonneg (k1_nonneg f) (mul_nonneg hc.le (ip_self f)))
lemma kin_le_nn (i) (F : Fn n) : √(kin i F F) ≤ nn c F := sqrt_le_sqrt (by nlinarith [kin_le i F, ip_self F])
lemma nr_le_nn (F : Fn n) : nr F ≤ nn c F / √c := by
  rw [le_div_iff₀ (by positivity), nr, ← sqrt_mul (ip_self F)]; /-> ⊢ √(ip F F * c) ≤ nn c F -/ exact sqrt_le_sqrt (by linarith [kt_nonneg F])
lemma nr_le_n1 (f : F1) : nr f ≤ n1 c f / √c := by rw [← nr_f1, ← nn_f1]; /-> ⊢ nr (f1 f) ≤ nn c (f1 f) / √c -/ exact nr_le_nn hc _
lemma nn_add (F G : Fn n) [Nice F] [Nice G] : nn c (F + G) ≤ nn c F + nn c G :=
  (kt_bil.plus (ip_bil.times c)).tri (fun F _ => nn_pos hc F) F G
lemma nn_sub (F G : Fn n) [Nice F] [Nice G] : nn c (F - G) ≤ nn c F + nn c G := by
  simpa [sub_eq_add_neg, nn_neg] using nn_add hc F (-G)
lemma nn_sum {ι : Type} (s : Finset ι) (g : ι → Fn n) [h : ∀ i, Nice (g i)] : nn c (∑ i ∈ s, g i) ≤ ∑ i ∈ s, nn c (g i) :=
  Finset.le_sum_of_subadditive_on_pred (nn c) Nice nn_zero.le (fun f g _ _ => nn_add hc f g) (fun _ _ _ _ => Nice.add) g fun i _ => h i
lemma nn_rat (c' : ℝ) (F : Fn n) : nn c' F ≤ √(max 1 (c' / c)) * nn c F := by
  rw [nn, nn, ← sqrt_mul (by positivity)]
  --> ⊢ √(kt F F + c' * ip F F) ≤ √(max 1 (c' / c) * (kt F F + c * ip F F))
  have h1 := le_max_left 1 (c' / c)
  --> h1 : 1 ≤ max 1 (c' / c)
  have h2 := (div_le_iff₀ hc).1 (le_max_right 1 (c' / c))
  --> h2 : c' ≤ max 1 (c' / c) * c
  exact sqrt_le_sqrt (by nlinarith [kt_nonneg F, ip_self F])
end norms
end SiO
end
noncomputable section
namespace SiO
open MeasureTheory Real Finset Function Filter Topology
variable {n : ℕ}
abbrev Mat (n : ℕ) := Matrix (Fin n) (Fin n) ℝ
def dt (k x : Cf n) : ℝ := ∑ i, inner ℝ (k i) (x i)
def mv (A : Mat n) (x : Cf n) : Cf n := fun i => ∑ j, A i j • x j
def qf (A : Mat n) (x : Cf n) : ℝ := dt x (mv A x)
def gs (A : Mat n) (m : Cf n) : Fn n := fun x => exp (-qf A (x - m))
def p32 (x : ℝ) : ℝ := x * √x
def cas (t : ℝ) : ℝ := cos t + sin t
def HT (F : Fn n) : Fn n := fun k => ∫ x, F x * cas (dt k x)
def fa (S : Mat n) (m : Cf n) : Fn n := fun k => exp (-qf S k) * cas (dt k m)
def gr (S : Mat n) (d : Cf n) : ℝ := exp (-qf S⁻¹ d / 4) / p32 ((4 * π) ^ n * S.det)
def cP (n : ℕ) : ℝ := (2 * π) ^ (n * 3)
def mass (A : Mat n) : ℝ := p32 (π ^ n / A.det)

lemma p32_pos {x : ℝ} (h : 0 < x) : 0 < p32 x := by unfold p32; positivity
lemma p32_mul {x : ℝ} (h : 0 ≤ x) (y : ℝ) : p32 (x * y) = p32 x * p32 y := by simp only [p32, sqrt_mul h]; ring
lemma p32_div {x : ℝ} (h : 0 ≤ x) (y : ℝ) : p32 (x / y) = p32 x / p32 y := by simp only [p32, sqrt_div h]; ring
lemma p32_sq (x : ℝ) : p32 (x ^ 2) = |x| ^ 3 := by rw [p32, sqrt_sq_eq_abs, ← sq_abs]; /-> ⊢ |x| ^ 2 * |x| = |x| ^ 3 -/ ring
lemma p32_rpow {x : ℝ} (h : 0 < x) : p32 x = x ^ (3 / 2 : ℝ) := by
  rw [p32, sqrt_eq_rpow, ← rpow_one_add' h.le] <;> norm_num
lemma cP_pos (n : ℕ) : 0 < cP n := by unfold cP; /-> ⊢ 0 < (2 * π) ^ (n * 3) -/ positivity

lemma dt_comm (k x : Cf n) : dt k x = dt x k := by simp only [dt, real_inner_comm]
lemma dt_add (k x y : Cf n) : dt k (x + y) = dt k x + dt k y := by simp only [dt, Pi.add_apply, inner_add_right, sum_add_distrib]
lemma dt_sub (k x y : Cf n) : dt k (x - y) = dt k x - dt k y := by simp only [dt, Pi.sub_apply, inner_sub_right, sum_sub_distrib]
lemma dt_smul (k x : Cf n) (t : ℝ) : dt k (t • x) = t * dt k x := by simp only [dt, Pi.smul_apply, inner_smul_right, mul_sum]
lemma smul_dt (k x : Cf n) (t : ℝ) : dt (t • k) x = t * dt k x := by simp only [dt_comm _ x, dt_smul]
lemma add_dt (k x y : Cf n) : dt (x + y) k = dt x k + dt y k := by simp only [dt_comm _ k, dt_add]
lemma dt_lin (k : Cf n) : IsLinearMap ℝ (dt k) := ⟨dt_add k, fun t x => dt_smul k x t⟩
lemma mv_lin (A : Mat n) : IsLinearMap ℝ (mv A) :=
  ⟨fun x y => by ext1; simp [mv, sum_add_distrib], fun t x => by ext1; /-> x✝ : Fin n  ⊢ mv A (t • x) x✝ = (t • mv A x) x✝ -/ simp [mv, smul_sum, smul_comm t]⟩
lemma mv_mul (A B : Mat n) (x : Cf n) : mv (A * B) x = mv A (mv B x) := by
  ext1; simp only [mv, Matrix.mul_apply, sum_smul, smul_sum, mul_smul]; exact sum_comm
lemma mv_one (x : Cf n) : mv 1 x = x := by ext1; simp [mv, Matrix.one_apply]
lemma dt_mv (A : Mat n) (k x : Cf n) : dt k (mv A.transpose x) = dt (mv A k) x := by
  simp only [dt, mv, inner_sum, sum_inner, inner_smul_right, real_inner_smul_left]; /-> ⊢ ∑ i, ∑ x_1, Matrix.transpose A i x_1 * inner ℝ (k i) (x x_1) = ∑ i, ∑ x_1, A i x_1 * inner ℝ (k x_1) (x i) -/ exact sum_comm
lemma qf_eq (A : Mat n) (x : Cf n) : qf A x = ∑ i, ∑ j, A i j * inner ℝ (x i) (x j) := by
  simp only [qf, dt, mv, inner_sum, inner_smul_right]
lemma qf_add (A B : Mat n) (x : Cf n) : qf (A + B) x = qf A x + qf B x := by
  simp only [qf_eq, Matrix.add_apply, add_mul, sum_add_distrib]
lemma qf_smul (t : ℝ) (A : Mat n) (x : Cf n) : qf (t • A) x = t * qf A x := by
  simp only [qf_eq, Matrix.smul_apply, smul_eq_mul, mul_sum, mul_assoc]
lemma qf_diag (d : Fin n → ℝ) (x : Cf n) : qf (Matrix.diagonal d) x = ∑ i, d i * ‖x i‖ ^ 2 := by
  simp [qf_eq, Matrix.diagonal_apply]
@[fun_prop] lemma dt_cont {α : Type} [TopologicalSpace α] {k x : α → Cf n} (h : Continuous k) (h' : Continuous x) :
    Continuous fun a => dt (k a) (x a) := by unfold dt; /-> ⊢ Continuous[inst✝, _] fun a => ∑ i, inner ℝ (k a i) (x a i) -/ fun_prop
@[fun_prop] lemma cas_cont : Continuous cas := by unfold cas; fun_prop

open MatrixOrder in
lemma pd_root {A : Mat n} (h : A.PosDef) : ∃ B : Mat n, A = B.transpose * B ∧ B.det ≠ 0 := by
  obtain ⟨B, e⟩ := CStarAlgebra.nonneg_iff_eq_star_mul_self.mp h.posSemidef.nonneg
  refine ⟨B, e, fun h0 => ?_⟩
  have := h.det_pos; simp [e, h0] at this

def flat (n : ℕ) : Cf n ≃L[ℝ] (Fin n × Fin 3 → ℝ) := LinearEquiv.toContinuousLinearEquiv
  { toFun := fun x a => x a.1 a.2, invFun := fun u i => WithLp.toLp 2 fun c => u (i, c), map_add' := fun _ _ => rfl, map_smul' := fun _ _ => rfl }

lemma flat_ap (x : Cf n) (a) : flat n x a = x a.1 a.2 := rfl
lemma flat_mp (n : ℕ) : MeasurePreserving (flat n) := by
  refine ⟨(flat n).continuous.measurable, (Measure.pi_eq fun s hs => ?_).symm⟩
  --> s : Fin n × Fin 3 → Set ℝ;  hs : ∀ (i : Fin n × Fin 3), MeasurableSet (s i)
  --> ⊢ (Measure.map (⇑(flat n)) volume) (Set.univ.pi s) = ∏ i, volume (s i)
  rw [Measure.map_apply (flat n).continuous.measurable (.univ_pi hs)]
  --> ⊢ volume (⇑(flat n) ⁻¹' Set.univ.pi s) = ∏ i, volume (s i)
  have : flat n ⁻¹' Set.univ.pi s = Set.univ.pi fun i => WithLp.ofLp ⁻¹' Set.univ.pi fun c => s (i, c) := by
    ext x; /-> x : Cf n  ⊢ x ∈ ⇑(flat n) ⁻¹' Set.univ.pi s ↔ x ∈ Set.univ.pi fun i => WithLp.ofLp ⁻¹' Set.univ.pi fun c => s (i, c) -/ simp [flat_ap]
  rw [this, volume_pi_pi, Fintype.prod_prod_type]
  --> ⊢ ∏ i, volume (WithLp.ofLp ⁻¹' Set.univ.pi fun c => s (i, c)) = ∏ x, ∏ y, volume (s (x, y))
  refine prod_congr rfl fun i _ => ?_
  --> i : Fin n;  x✝ : i ∈ univ
  --> ⊢ volume (WithLp.ofLp ⁻¹' Set.univ.pi fun c => s (i, c)) = ∏ y, volume (s (i, y))
  rw [(PiLp.volume_preserving_ofLp (Fin 3)).measure_preimage (MeasurableSet.univ_pi fun c => hs _).nullMeasurableSet, volume_pi_pi]

def eu (n : ℕ) : Cf n ≃L[ℝ] EuclideanSpace ℝ (Fin n × Fin 3) := (flat n).trans (EuclideanSpace.equiv _ ℝ).symm
lemma eu_mp (n : ℕ) : MeasurePreserving (eu n) := (PiLp.volume_preserving_toLp _).comp (flat_mp n)
lemma eu_int {V : Type} [NormedAddCommGroup V] [NormedSpace ℝ V] (F : EuclideanSpace ℝ (Fin n × Fin 3) → V) :
    ∫ x, F (eu n x) = ∫ u, F u := (eu_mp n).integral_comp (eu n).toHomeomorph.measurableEmbedding F
lemma eu_inner (k x : Cf n) : inner ℝ (eu n k) (eu n x) = dt k x := by
  simp only [dt, PiLp.inner_apply, Fintype.sum_prod_type]; /-> ⊢ ∑ x_1, ∑ y, inner ℝ (((eu n) k).ofLp (x_1, y)) (((eu n) x).ofLp (x_1, y)) = ∑ x_1, ∑ i, inner ℝ ((k x_1).ofLp i) ((x x_1).ofLp i) -/ rfl

lemma int_mv {B : Mat n} (h : B.det ≠ 0) (F : Fn n) (hF : Continuous F) : ∫ x, F (mv B x) = (∫ x, F x) / |B.det| ^ 3 := by
  have fi : ∀ G : (Fin n × Fin 3 → ℝ) → ℝ, ∫ x, G (flat n x) = ∫ u, G u := (flat_mp n).integral_comp (flat n).toHomeomorph.measurableEmbedding
  let M := Matrix.kroneckerMap (· * ·) B (1 : Mat 3)
  have hM : M.det = B.det ^ 3 := by simp [M, Matrix.det_kronecker]
  have e : ∀ x, Matrix.toLin' M (flat n x) = flat n (mv B x) := fun x => by
    --> x : Cf n  ⊢ (Matrix.toLin' M) ((flat n) x) = (flat n) (mv B x)
    ext a; /-> a : Fin n × Fin 3  ⊢ (Matrix.toLin' M) ((flat n) x) a = (flat n) (mv B x) a -/ simp [M, flat_ap, mv, Matrix.mulVec, dotProduct, Fintype.sum_prod_type, Matrix.one_apply]
  have := integral_map (μ := volume) (φ := Matrix.toLin' M) (f := fun u => F ((flat n).symm u))
    (LinearMap.continuous_of_finiteDimensional _).aemeasurable (Continuous.aestronglyMeasurable (by fun_prop))
  --> this : ∫ (y : Fin n × Fin 3 → ℝ), F ((flat n).symm y) ∂Measure.map (⇑(Matrix.toLin' M)) volume = ∫ (x : Fin n × Fin 3 → ℝ), F ((flat n).symm ((Matrix.toLin' M) x))
  rw [map_matrix_volume_pi_eq_smul_volume_pi (by simp [hM, h]), integral_smul_measure, ← fi, ← fi, ENNReal.toReal_ofReal (abs_nonneg _)] at this
  --> this : |M.det⁻¹| • ∫ (x : Cf n), F ((flat n).symm ((flat n) x)) = ∫ (x : Cf n), F ((flat n).symm ((Matrix.toLin' M) ((flat n) x)))
  simp only [e, ContinuousLinearEquiv.symm_apply_apply] at this
  --> this : |M.det⁻¹| • ∫ (x : Cf n), F x = ∫ (x : Cf n), F (mv B x)
  rw [← this, hM, abs_inv, abs_pow, smul_eq_mul, inv_mul_eq_div]

lemma gauss_one (k : Cf n) (θ : ℝ) : ∫ x : Cf n, exp (-dt x x) * cos (dt k x + θ) = p32 (π ^ n) * exp (-dt k k / 4) * cos θ := by
  have I := (GaussianFourier.integrable_cexp_neg_mul_sq_norm_add (b := 1) (by simp) Complex.I (eu n k)).mul_const (Complex.exp (θ * Complex.I))
  --> I : Integrable (fun x => Complex.exp (-1 * ↑‖x‖ ^ 2 + Complex.I * ↑(inner ℝ ((eu n) k) x)) * Complex.exp (↑θ * Complex.I)) volume
  have := integral_re I
  --> this : ∫ (x : EuclideanSpace ℝ (Fin n × Fin 3)), RCLike.re (Complex.exp (-1 * ↑‖x‖ ^ 2 + Complex.I * ↑(inner ℝ ((eu n) k) x)) * Complex.exp (↑θ * Complex.I)) = RCLike.re (∫ (x : EuclideanSpace ℝ (Fin n × Fin 3)), Complex.exp (-1 * ↑‖x‖ ^ 2 + Complex.I * ↑(inner ℝ ((eu n) k) x)) * Complex.exp (↑θ * Complex.I))
  rw [integral_mul_const, GaussianFourier.integral_cexp_neg_mul_sq_norm_add (by simp), ← eu_int] at this
  --> this : ∫ (x : Cf n), RCLike.re (Complex.exp (-1 * ↑‖(eu n) x‖ ^ 2 + Complex.I * ↑(inner ℝ ((eu n) k) ((eu n) x))) * Complex.exp (↑θ * Complex.I)) = RCLike.re ((↑π / 1) ^ (↑(Module.finrank ℝ (EuclideanSpace ℝ (Fin n × Fin 3))) / 2) * Complex.exp (Complex.I ^ 2 * ↑‖(eu n) k‖ ^ 2 / (4 * 1)) * Complex.exp (↑θ * Complex.I))
  have e : ((π : ℂ) / 1) ^ ((Module.finrank ℝ (EuclideanSpace ℝ (Fin n × Fin 3)) : ℂ) / 2) = (p32 (π ^ n) : ℝ) := by
    rw [p32_rpow (by positivity), ← rpow_natCast_mul pi_pos.le, Complex.ofReal_cpow pi_pos.le]; /-> ⊢ (↑π / 1) ^ (↑(Module.finrank ℝ (EuclideanSpace ℝ (Fin n × Fin 3))) / 2) = ↑π ^ ↑(↑n * (3 / 2)) -/ simp [mul_div_assoc]
  simp only [e, mul_assoc, ← Complex.exp_add, ← Complex.ofReal_pow, ← real_inner_self_eq_norm_sq, eu_inner] at this
  --> this : ∫ (x : Cf n), RCLike.re (Complex.exp (-1 * ↑(dt x x) + Complex.I * ↑(dt k x) + ↑θ * Complex.I)) = RCLike.re (↑(p32 (π ^ n)) * Complex.exp (Complex.I ^ 2 * ↑(dt k k) / (4 * 1) + ↑θ * Complex.I))
  simpa [Complex.exp_re, mul_assoc] using this

lemma gauss_cos {A : Mat n} (h : A.PosDef) (k : Cf n) (θ : ℝ) :
    ∫ x, exp (-qf A x) * cos (dt k x + θ) = mass A * exp (-qf A⁻¹ k / 4) * cos θ := by
  obtain ⟨B, rfl, hB⟩ := pd_root h
  --> B : Mat n;  hB : Matrix.det B ≠ 0;  h : (Matrix.transpose B * B).PosDef
  --> ⊢ ∫ (x : Cf n), rexp (-qf (Matrix.transpose B * B) x) * cos (dt k x + θ) = mass (Matrix.transpose B * B) * rexp (-qf (Matrix.transpose B * B)⁻¹ k / 4) * cos θ
  have := int_mv hB (fun x => exp (-dt x x) * cos (dt (mv B⁻¹.transpose k) x + θ)) (by fun_prop)
  --> this : ∫ (x : Cf n), rexp (-dt (mv B x) (mv B x)) * cos (dt (mv (Matrix.transpose B⁻¹) k) (mv B x) + θ) = (∫ (x : Cf n), rexp (-dt x x) * cos (dt (mv (Matrix.transpose B⁻¹) k) x + θ)) / |Matrix.det B| ^ 3
  have e1 : ∀ x, dt (mv B⁻¹.transpose k) (mv B x) = dt k x := fun x => by
    --> x : Cf n  ⊢ dt (mv (Matrix.transpose B⁻¹) k) (mv B x) = dt k x
    rw [← dt_mv, Matrix.transpose_transpose, ← mv_mul, Matrix.nonsing_inv_mul _ hB.isUnit, mv_one]
  have e2 : qf (B.transpose * B)⁻¹ k = dt (mv B⁻¹.transpose k) (mv B⁻¹.transpose k) := by
    rw [← dt_mv, Matrix.transpose_transpose, ← mv_mul, Matrix.mul_inv_rev, Matrix.transpose_nonsing_inv, qf]
  simp only [e1] at this
  --> this : ∫ (x : Cf n), rexp (-dt (mv B x) (mv B x)) * cos (dt k x + θ) = …
  rw [e2]; simp only [qf, mv_mul, dt_mv B]
  --> ⊢ ∫ (x : Cf n), rexp (-dt (mv B x) (mv B x)) * cos (dt k x + θ) = mass (Matrix.transpose B * B) * rexp (-dt (mv (Matrix.transpose B⁻¹) k) (mv (Matrix.transpose B⁻¹) k) / 4) * cos θ
  rw [this, gauss_one, mass, Matrix.det_mul, Matrix.det_transpose, ← sq, p32_div (by positivity), p32_sq]; /-> ⊢ p32 (π ^ n) * … * cos θ / |Matrix.det B| ^ 3 = p32 (π ^ n) / |Matrix.det B| ^ 3 * rexp (-dt (mv (Matrix.transpose B⁻¹) k) (mv (Matrix.transpose B⁻¹) k) / 4) * cos θ -/ ring

lemma nice_gs {A : Mat n} (h : A.PosDef) (m : Cf n) : Nice (gs A m) := by
  obtain ⟨B, rfl, hB⟩ := pd_root h
  --> B : Mat n;  hB : Matrix.det B ≠ 0;  h : (Matrix.transpose B * B).PosDef
  --> ⊢ Nice (gs (Matrix.transpose B * B) m)
  have dd : Differentiable ℝ fun x : Cf n => dt x x := by
    simp only [← eu_inner]; /-> ⊢ Differentiable ℝ fun x => inner ℝ ((eu n) x) ((eu n) x) -/ exact (eu n).differentiable.inner ℝ (eu n).differentiable
  have n0 : Nice fun x : Cf n => exp (-dt x x) := by
    refine nice_of_log ⟨exp 1, 1, by positivity, one_pos, fun x => ?_⟩ dd.neg.exp fun v => ⟨(-2 : ℝ) • clm (dt_lin v), 0, ?_⟩
    --> x : Cf n  ⊢ |(fun x => rexp (-dt x x)) x| ≤ rexp 1 * rexp (-(1 * |(fun x => ‖x‖) x|))
    · rw [abs_exp, ← exp_add, exp_le_exp, abs_norm]
      --> ⊢ -dt x x ≤ 1 + -(1 * ‖x‖)
      have : ‖x‖ ≤ 1 + dt x x := by
        simp only [dt, real_inner_self_eq_norm_sq]
        --> ⊢ ‖x‖ ≤ 1 + ∑ x_1, ‖x x_1‖ ^ 2
        refine (pi_norm_le_iff_of_nonneg (by positivity)).2 fun i => ?_
        --> i : Fin n  ⊢ ‖x i‖ ≤ 1 + ∑ x_1, ‖x x_1‖ ^ 2
        nlinarith [single_le_sum (f := fun i => ‖x i‖ ^ 2) (fun _ _ => sq_nonneg _) (mem_univ i)]
      linarith
    --> v : Cf n
    --> ⊢ (pd v fun x => rexp (-dt x x)) = (⇑(-2 • clm ⋯) * fun x => rexp (-dt x x)) + 0 • fun x => rexp (-dt x x)
    · ext x
      --> x : Cf n
      --> ⊢ pd v (fun x => rexp (-dt x x)) x = ((⇑(-2 • clm ⋯) * fun x => rexp (-dt x x)) + 0 • fun x => rexp (-dt x x)) x
      simp only [pd, dt_add, add_dt, dt_smul, smul_dt, dt_comm x v]
      --> ⊢ deriv (fun t => rexp (-(dt x x + t * dt v x + t * (dt v x + t * dt v v)))) 0 = …
      have H := hasDerivAt_id' (0 : ℝ)
      --> H : HasDerivAt (fun x => x) 1 0
      rw [(((H.mul_const (dt v x)).const_add (dt x x)).fun_add (H.fun_mul ((H.mul_const (dt v v)).const_add (dt v x)))).fun_neg.exp.deriv]
      --> ⊢ rexp (-(dt x x + 0 * dt v x + 0 * (dt v x + 0 * dt v v))) * -(1 * dt v x + (1 * (dt v x + 0 * dt v v) + 0 * (1 * dt v v))) = …
      simp [clm]; /-> ⊢ rexp (-dt x x) * (-dt v x + -dt v x) = -(2 * (dt v x * rexp (-dt x x))) -/ ring
  let e : Cf n ≃L[ℝ] Cf n := LinearEquiv.toContinuousLinearEquiv
    { toFun := mv B, invFun := mv B⁻¹, map_add' := (mv_lin B).1, map_smul' := (mv_lin B).2
      left_inv := fun x => by simp [← mv_mul, hB, mv_one], right_inv := fun x => by simp [← mv_mul, hB, mv_one] }
  refine Nice.congr ⟨(n0.equiv _ e).dec.comp (· - m) (by fun_prop) (fun x v t => by simp; abel) ‖m‖
    fun y => by simpa using norm_le_norm_sub_add y m⟩ fun x => ?_
  --> x : Cf n  ⊢ gs (Matrix.transpose B * B) m x = rexp (-dt (e (x - m)) (e (x - m)))
  simp only [gs, qf, mv_mul, dt_mv]; /-> ⊢ rexp (-dt (mv B (x - m)) (mv B (x - m))) = rexp (-dt (e (x - m)) (e (x - m))) -/ rfl

lemma pd_cos (k v : Cf n) (θ : ℝ) : pd v (fun x => cos (dt k x + θ)) = dt k v • fun x => cos (dt k x + (θ + π / 2)) := by
  ext x; simp only [pd, dt_add, dt_smul]
  --> x : Cf n
  --> ⊢ deriv (fun t => cos (dt k x + t * dt k v + θ)) 0 = (dt k v • fun x => cos (dt k x + (θ + π / 2))) x
  rw [((((hasDerivAt_id' (0 : ℝ)).mul_const (dt k v)).const_add (dt k x)).add_const θ).cos.deriv]
  --> ⊢ -sin (dt k x + 0 * dt k v + θ) * (1 * dt k v) = (dt k v • fun x => cos (dt k x + (θ + π / 2))) x
  simp [← add_assoc, cos_add_pi_div_two, mul_comm]

lemma dec_cos (k : Cf n) (θ : ℝ) : Dec (fun _ => 0) fun x => cos (dt k x + θ) := by
  intro j
  --> j : ℕ  ⊢ DecK (fun x => 0) j fun x => cos (dt k x + θ)
  induction j generalizing θ with
  --> ⊢ DecK (fun x => 0) 0 fun x => cos (dt k x + θ)
  | zero => trivial
  --> ih : ∀ (θ : ℝ), DecK (fun x => 0) j fun x => cos (dt k x + θ)
  --> ⊢ DecK (fun x => 0) (j + 1) fun x => cos (dt k x + θ)
  | succ j ih => exact ⟨⟨1, 1, zero_le_one, one_pos, by simp [abs_cos_le_one]⟩, ((clm (dt_lin k)).differentiable.add_const θ).cos,
      fun v => pd_cos k v θ ▸ (ih _).smul _⟩

lemma nice_cos (F : Fn n) [h : Nice F] (k : Cf n) (θ : ℝ) : Nice fun x => F x * cos (dt k x + θ) :=
  ⟨h.dec.mul (dec_cos k θ) (by simp)⟩
lemma cas_eq (t : ℝ) : cas t = √2 * cos (t + -(π / 4)) := by
  simp [cas, cos_add]; ring_nf; /-> ⊢ cos t + sin t = cos t * √2 ^ 2 * (1 / 2) + sin t * √2 ^ 2 * (1 / 2) -/ simp
lemma nice_cas (F : Fn n) [h : Nice F] (k : Cf n) : Nice fun x => F x * cas (dt k x) :=
  (@Nice.smul _ _ _ _ √2 (nice_cos F k (-(π / 4)))).congr fun x => by simp only [cas_eq, Pi.smul_apply, smul_eq_mul]; /-> ⊢ F x * (√2 * cos (dt k x + -(π / 4))) = √2 * (F x * cos (dt k x + -(π / 4))) -/ ring
lemma nice_g0 {A : Mat n} (h : A.PosDef) : Nice fun x => exp (-qf A x) := (nice_gs h 0).congr (by simp [gs])
lemma nice_fa {A : Mat n} (h : A.PosDef) (m : Cf n) : Nice (fa A m) :=
  (@nice_cas _ _ (nice_g0 h) m).congr fun k => by rw [fa, dt_comm]

lemma HT_eq (F : Fn n) (k) : HT F k = √2 * ∫ x, F x * cos (dt k x + -(π / 4)) := by
  simp only [HT, cas_eq, ← integral_const_mul, mul_left_comm]
lemma HT_lin : Lin (HT (n := n)) := by
  refine ⟨fun f g _ _ => funext fun k => ?_, fun c f => by ext; /-> c : ℝ;  f : Cf n → ℝ;  x✝ : Cf n  ⊢ HT (c • f) x✝ = (c • HT f) x✝ -/ simp [HT, mul_assoc, integral_const_mul]⟩
  --> f g : Cf n → ℝ;  x✝¹ : Nice f;  x✝ : Nice g;  k : Cf n  ⊢ HT (f + g) k = (HT f + HT g) k
  simp only [HT, Pi.add_apply, add_mul]; /-> ⊢ ∫ (x : Cf n), f x * cas (dt k x) + g x * cas (dt k x) = (∫ (x : Cf n), f x * cas (dt k x)) + ∫ (x : Cf n), g x * cas (dt k x) -/ exact integral_add ((nice_cas f k).integ _) ((nice_cas g k).integ _)

lemma gs_cos {A : Mat n} (h : A.PosDef) (m k : Cf n) (θ : ℝ) :
    ∫ x, gs A m x * cos (dt k x + θ) = mass A * exp (-qf A⁻¹ k / 4) * cos (dt k m + θ) := by
  rw [← gauss_cos h, ← integral_add_right_eq_self _ m]; /-> ⊢ ∫ (x : Cf n), gs A m (x + m) * cos (dt k (x + m) + θ) ∂volume = ∫ (x : Cf n), rexp (-qf A x) * cos (dt k x + (dt k m + θ)) -/ simp [gs, dt_add, add_assoc]

lemma HT_gs {A : Mat n} (h : A.PosDef) (m : Cf n) : HT (gs A m) = mass A • fa ((1 / 4 : ℝ) • A⁻¹) m := by
  ext k; simp only [HT_eq, gs_cos h, Pi.smul_apply, fa, cas_eq, qf_smul, smul_eq_mul]; /-> k : Cf n  ⊢ √2 * (mass A * rexp (-qf A⁻¹ k / 4) * cos (dt k m + -(π / 4))) = mass A * (rexp (-(1 / 4 * qf A⁻¹ k)) * (√2 * cos (dt k m + -(π / 4)))) -/ ring_nf

lemma mass_eq {A : Mat n} (h : A.PosDef) : mass A = cP n / p32 ((4 * π) ^ n * A.det) := by
  have := h.det_pos
  --> this : 0 < Matrix.det A
  have e : cP n = p32 (((2 * π) ^ n) ^ 2) := by rw [p32_sq, abs_of_pos (by positivity), cP, pow_mul]
  rw [e, ← p32_div (by positivity), mass]; congr 1
  --> ⊢ π ^ n / Matrix.det A = ((2 * π) ^ n) ^ 2 / ((4 * π) ^ n * Matrix.det A)
  rw [sq, ← mul_pow, show 2 * π * (2 * π) = 4 * π * π by ring, mul_pow (4 * π)]; /-> ⊢ π ^ n / Matrix.det A = (4 * π) ^ n * π ^ n / ((4 * π) ^ n * Matrix.det A) -/ field_simp

lemma fa_gram {S S' T : Mat n} (h : (S + S' + T).PosDef) (m m' : Cf n) :
    HasI (fun k => fa S m k * fa S' m' k * exp (-qf T k)) (cP n * gr (S + S' + T) (m - m')) := by
  have := nice_g0 h
  --> this : Nice fun x => rexp (-qf (S + S' + T) x)
  have H : ∀ d θ, HasI (fun k => exp (-qf (S + S' + T) k) * cos (dt d k + θ)) _ := fun d θ => ⟨(nice_cos _ d θ).integ _, gauss_cos h d θ⟩
  --> H : ∀ (d : Cf n) (θ : ℝ), HasI (fun k => rexp (-qf (S + S' + T) k) * cos (dt d k + θ)) (mass (S + S' + T) * rexp (-qf (S + S' + T)⁻¹ d / 4) * cos θ)
  refine ((H (m - m') 0).sub (H (m + m') (π / 2))).congr (fun k => ?_) ?_
  --> k : Cf n
  --> ⊢ … = rexp (-qf (S + S' + T) k) * cos (dt (m - m') k + 0) - rexp (-qf (S + S' + T) k) * cos (dt (m + m') k + π / 2)
  · simp only [fa, cas, dt_comm _ k, dt_add, dt_sub, qf_add, neg_add, exp_add, add_zero, cos_add_pi_div_two, cos_sub, sin_add]; /-> ⊢ rexp (-qf S k) * (cos (dt k m) + sin (dt k m)) * (rexp (-qf S' k) * (cos (dt k m') + sin (dt k m'))) * rexp (-qf T k) = rexp (-qf S k) * rexp (-qf S' k) * rexp (-qf T k) * (cos (dt k m) * cos (dt k m') + sin (dt k m) * sin (dt k m')) - rexp (-qf S k) * rexp (-qf S' k) * rexp (-qf T k) * (-(sin (dt k m) * cos (dt k m')) + -(cos (dt k m) * sin (dt k m'))) -/ ring
  --> ⊢ cP n * gr (S + S' + T) (m - m') = mass (S + S' + T) * rexp (-qf (S + S' + T)⁻¹ (m - m') / 4) * cos 0 - mass (S + S' + T) * rexp (-qf (S + S' + T)⁻¹ (m + m') / 4) * cos (π / 2)
  · simp [gr, mass_eq h]; /-> ⊢ cP n * (… / p32 ((4 * π) ^ n * Matrix.det (S + S' + T))) = cP n / p32 ((4 * π) ^ n * Matrix.det (S + S' + T)) * rexp (-qf (S + S' + T)⁻¹ (m - m') / 4) -/ ring

lemma ibp {E : Type} [NormedAddCommGroup E] [NormedSpace ℝ E] [FiniteDimensional ℝ E] [MeasureSpace E] [BorelSpace E]
    [(volume : Measure E).IsAddHaarMeasure] (F : E → ℝ) [h : Nice F] {w g : E → ℝ} (hg : Dec w g) (v : E) :
    ip (pd v F) g = -ip F (pd v g) := by
  have I : ∀ (F g : E → ℝ) [Nice F], Dec w g → Integrable fun x => F x * g x := fun F g h hg => Nice.integ (h := ⟨h.dec.mul hg (by simp)⟩) _ _
  have := integral_mul_fderiv_eq_neg_fderiv_mul_of_integrable (μ := volume) (f := F) (g := g) (v := v)
  --> this : Integrable (fun x => (fderiv ℝ F x) v * g x) volume → Integrable (fun x => F x * (fderiv ℝ g x) v) volume → Integrable (fun x => F x * g x) volume → (∀ x ∈ tsupport g, DifferentiableAt ℝ F x) → (∀ x ∈ tsupport F, DifferentiableAt ℝ g x) → ∫ (x : E), F x * (fderiv ℝ g x) v = -∫ (x : E), (fderiv ℝ F x) v * g x
  simp only [← pd_eq (h.diff _ _), ← pd_eq (hg.diff _)] at this
  --> this : Integrable (fun x => pd v F x * g x) volume → Integrable (fun x => F x * pd v g x) volume → … → … → … → ∫ (x : E), F x * pd v g x = -∫ (x : E), pd v F x * g x
  rw [ip, ip, this (I _ _ hg) (I _ _ (hg.pd v)) (I _ _ hg) (fun _ _ => h.diff _ _) fun _ _ => hg.diff _, neg_neg]

def LL (i : Fin n) (F : Fn n) : Fn n := -∑ c, DD i c (DD i c F)
instance (i : Fin n) (F : Fn n) [Nice F] : Nice (LL i F) := by unfold LL; /-> ⊢ Nice (-∑ c, DD i c (DD i c F)) -/ infer_instance
lemma kin_LL (i : Fin n) (F G : Fn n) [Nice F] [Nice G] : kin i F G = ip F (LL i G) := by
  rw [LL, ip_neg, ip_sum, ← sum_neg_distrib]; /-> ⊢ kin i F G = ∑ x, -ip F (DD i x (DD i x G)) -/ exact sum_congr rfl fun c _ => ibp F Nice.dec _

lemma HT_LL (i : Fin n) (F : Fn n) [Nice F] (k) : HT (LL i F) k = HT F k * ‖k i‖ ^ 2 := by
  have : ∀ v, HT (pd v (pd v F)) k = -(HT F k * dt k v ^ 2) := fun v => by
    --> v : Cf n  ⊢ HT (pd v (pd v F)) k = -(HT F k * dt k v ^ 2)
    rw [HT_eq, HT_eq]; change _ * ip _ _ = -(_ * ip _ _ * _)
    --> ⊢ (√2 * ip (pd v (pd v F)) fun x => cos (dt k x + -(π / 4))) = -((√2 * ip F fun x => cos (dt k x + -(π / 4))) * dt k v ^ 2)
    rw [ibp _ (dec_cos k _), pd_cos, ip_smul, ibp _ (dec_cos k _), pd_cos, ip_smul]
    --> ⊢ √2 * -(dt k v * -(dt k v * ip F fun x => cos (dt k x + (-(π / 4) + π / 2 + π / 2)))) = …
    simp only [ip, ← add_assoc, cos_add_pi_div_two, sin_add_pi_div_two, mul_neg, integral_neg]; /-> ⊢ - - -(√2 * (dt k v * (dt k v * ∫ (a : Cf n), F a * cos (dt k a + -(π / 4))))) = -((√2 * ∫ (x : Cf n), F x * cos (dt k x + -(π / 4))) * dt k v ^ 2) -/ ring
  rw [LL, HT_lin.neg, HT_lin.sum]
  --> ⊢ (-∑ i_1, HT (DD i i_1 (DD i i_1 F))) k = HT F k * ‖k i‖ ^ 2
  have e : ∀ c, dt k (Pi.single i (ee c)) = k i c := fun c => by
    --> c : Fin 3  ⊢ dt k (Pi.single i (ee c)) = (k i).ofLp c
    simp [dt, Pi.single_apply, apply_ite, ee, EuclideanSpace.inner_single_right]
  simp [DD, this, e, nsq, Fin.sum_univ_three]; /-> ⊢ HT F k * (k i).ofLp 2 ^ 2 + (HT F k * (k i).ofLp 1 ^ 2 + HT F k * (k i).ofLp 0 ^ 2) = HT F k * ((k i).ofLp 0 ^ 2 + (k i).ofLp 1 ^ 2 + (k i).ofLp 2 ^ 2) -/ ring

open FourierTransform in
lemma parseval0 (F : Fn n) [h : Nice F] : HasI (fun k => HT F k ^ 2) (cP n * ip F F) ∧ Continuous (HT F) := by
  have := h.equiv F (eu n).symm
  --> this : Nice fun x => F ((eu n).symm x)
  let f : SchwartzMap _ ℂ := (Nice.schwartz fun u => F ((eu n).symm u)).postcompCLM Complex.ofRealCLM
  have hf : ∀ x, f (eu n x) = F x := fun x => congrArg (fun x => (F x : ℂ)) ((eu n).symm_apply_apply x)
  let a : ℝ := -(2 * π)⁻¹
  have ha : a ≠ 0 := by simp [a]
  let g : Cf n → ℂ := fun k => 𝓕 f (eu n (a • k))
  have hc := h.cont
  --> hc : Continuous F
  have e : ∀ k (s : ℝ), (g k).re + s * (g k).im = ∫ x, F x * (cos (dt k x) + s * sin (dt k x)) := fun k s => by
    --> k : Cf n;  s : ℝ  ⊢ (g k).re + s * (g k).im = ∫ (x : Cf n), F x * (cos (dt k x) + s * sin (dt k x))
    have e0 : g k = ∫ x, Complex.exp ((dt k x : ℝ) * Complex.I) * F x := by
      simp only [g, SchwartzMap.fourier_coe, fourier_eq']
      --> ⊢ ∫ (v : EuclideanSpace ℝ (Fin n × Fin 3)), Complex.exp (↑(-2 * π * inner ℝ v ((eu n) (a • k))) * Complex.I) • f v = …
      rw [← eu_int]; congr 1; ext x
      --> x : Cf n
      --> ⊢ Complex.exp (↑(-2 * π * inner ℝ ((eu n) x) ((eu n) (a • k))) * Complex.I) • f ((eu n) x) = …
      rw [eu_inner, hf, dt_smul, dt_comm, smul_eq_mul]; congr 4; simp only [a]; /-> ⊢ -2 * π * (-(2 * π)⁻¹ * dt k x) = dt k x -/ field_simp
    have I : Integrable fun x => Complex.exp ((dt k x : ℝ) * Complex.I) * F x :=
      (h.integ volume).ofReal.bdd_mul (c := 1) (Continuous.aestronglyMeasurable (by fun_prop)) (ae_of_all _ fun x => by simp)
    have := (HasI.add ⟨I.re, integral_re I⟩ (HasI.times ⟨I.im, integral_im I⟩ s)).2
    --> this : ∫ (z : Cf n), (fun z => RCLike.re (Complex.exp (↑(dt k z) * Complex.I) * ↑(F z)) + s * RCLike.im (Complex.exp (↑(dt k z) * Complex.I) * ↑(F z))) z = RCLike.re (∫ (x : Cf n), Complex.exp (↑(dt k x) * Complex.I) * ↑(F x)) + s * RCLike.im (∫ (x : Cf n), Complex.exp (↑(dt k x) * Complex.I) * ↑(F x))
    rw [← e0] at this
    --> this : … = RCLike.re (g k) + s * RCLike.im (g k)
    refine this.symm.trans ?_
    --> ⊢ ∫ (z : Cf n), (fun z => RCLike.re (Complex.exp (↑(dt k z) * Complex.I) * ↑(F z)) + s * RCLike.im (Complex.exp (↑(dt k z) * Complex.I) * ↑(F z))) z = …
    congr 1; ext x; simp [Complex.exp_re, Complex.exp_im]; /-> x : Cf n  ⊢ cos (dt k x) * F x + s * (sin (dt k x) * F x) = F x * (cos (dt k x) + s * sin (dt k x)) -/ ring
  have e1 : ∀ k, HT F k = (g k).re + (g k).im := fun k => by simpa [HT, cas] using (e k 1).symm
  have e2 : ∀ k, HT F (-k) = (g k).re + -(g k).im := fun k => by
    --> k : Cf n  ⊢ HT F (-k) = (g k).re + -(g k).im
    have : ∀ x, dt (-k) x = -dt k x := fun x => by simpa using smul_dt k x (-1)
    simpa [HT, cas, this] using (e k (-1)).symm
  have gc : Continuous g := (𝓕 f).continuous.comp (by fun_prop)
  have hc : Continuous (HT F) := by rw [funext e1]; /-> ⊢ Continuous fun x => (g x).re + (g x).im -/ fun_prop
  have e3 : ∀ k, HT F k ^ 2 + HT F (-k) ^ 2 = 2 * ‖g k‖ ^ 2 := fun k => by
    --> k : Cf n  ⊢ HT F k ^ 2 + HT F (-k) ^ 2 = 2 * ‖g k‖ ^ 2
    rw [e2, e1, Complex.sq_norm, Complex.normSq_apply]; /-> ⊢ ((g k).re + (g k).im) ^ 2 + ((g k).re + -(g k).im) ^ 2 = 2 * ((g k).re * (g k).re + (g k).im * (g k).im) -/ ring
  have gi : Integrable fun k => ‖g k‖ ^ 2 :=
    Integrable.comp_smul (f := fun k => ‖𝓕 f (eu n k)‖ ^ 2) ((((𝓕 f).memLp 2).comp_measurePreserving (eu_mp n)).norm.integrable_sq) ha
  have g2 : ∫ k, ‖g k‖ ^ 2 = cP n * ip F F := by
    rw [Measure.integral_comp_smul volume (fun k => ‖𝓕 f (eu n k)‖ ^ 2) a, eu_int fun u => ‖𝓕 f u‖ ^ 2,
      SchwartzMap.integral_norm_sq_fourier, ← eu_int, (eu n).toLinearEquiv.finrank_eq]
    --> ⊢ |(a ^ Module.finrank ℝ (EuclideanSpace ℝ (Fin n × Fin 3)))⁻¹| • ∫ (x : Cf n), ‖f ((eu n) x)‖ ^ 2 = cP n * ip F F
    simp only [hf, a, abs_inv, abs_pow, abs_neg, inv_pow, inv_inv, abs_of_pos two_pi_pos]
    --> ⊢ (2 * π) ^ Module.finrank ℝ (EuclideanSpace ℝ (Fin n × Fin 3)) • ∫ (x : Cf n), ‖↑(F x)‖ ^ 2 = cP n * ip F F
    simp [cP, ip, sq]
  have I : Integrable fun k => HT F k ^ 2 := (gi.const_mul 2).mono' (hc.pow 2).aestronglyMeasurable
    (ae_of_all _ fun k => by rw [norm_of_nonneg (sq_nonneg _), ← e3]; /-> k : Cf n  ⊢ HT F k ^ 2 ≤ HT F k ^ 2 + HT F (-k) ^ 2 -/ simp [sq_nonneg])
  refine ⟨⟨I, ?_⟩, hc⟩
  --> ⊢ ∫ (z : Cf n), (fun k => HT F k ^ 2) z = cP n * ip F F
  have := integral_add I I.comp_neg
  --> this : ∫ (a : Cf n), HT F a ^ 2 + HT F (-a) ^ 2 = (∫ (a : Cf n), HT F a ^ 2) + ∫ (a : Cf n), HT F (-a) ^ 2
  simp only [e3] at this
  --> this : ∫ (a : Cf n), 2 * ‖g a‖ ^ 2 = (∫ (a : Cf n), HT F a ^ 2) + ∫ (a : Cf n), HT F (-a) ^ 2
  rw [integral_const_mul, g2, integral_neg_eq_self (fun k => HT F k ^ 2)] at this
  --> this : 2 * (cP n * ip F F) = (∫ (a : Cf n), HT F a ^ 2) + ∫ (x : Cf n), HT F x ^ 2 ∂volume
  linarith

instance (F : Fn n) [Nice F] : L2 (HT F) := L2.of (parseval0 F).2.aestronglyMeasurable (parseval0 F).1.1

lemma parseval (F G : Fn n) [Nice F] [Nice G] : ip (HT F) (HT G) = cP n * ip F G := by
  have H : ∀ (F : Fn n) [Nice F], ip (HT F) (HT F) = cP n * ip F F := fun F _ => by simpa only [sq, ip] using (parseval0 F).1.2
  have := H (F - G)
  --> this : ip (HT (F - G)) (HT (F - G)) = cP n * ip (F - G) (F - G)
  rw [HT_lin.sub, ip_sub_self, ip_sub_self, H, H] at this; /-> this : cP n * ip F F - 2 * ip (HT F) (HT G) + cP n * ip G G = cP n * (ip F F - 2 * ip F G + ip G G) -/ linarith

/-- Pairing with a function of the momenta. -/
def fp (G u : Fn n) : ℝ := ip (HT G) u / cP n
lemma fp_HT (F G : Fn n) [Nice F] [Nice G] : fp F (HT G) = ip F G := by rw [fp, parseval]; /-> ⊢ cP n * ip F G / cP n = ip F G -/ field_simp [(cP_pos n).ne']
lemma fp_lin (G : Fn n) [Nice G] : Lin (fp G) :=
  ⟨fun f g _ _ => by simp only [fp, ip_add, add_div], fun c f => by simp only [fp, ip_smul, smul_eq_mul, mul_div_assoc]⟩

lemma fp_le (G u w : Fn n) [Nice G] [Nice u] {c M : ℝ} (hc : 0 < c) (hw : ∀ k, 1 ≤ (∑ i, ‖k i‖ ^ 2 + c) * w k)
    (hM : HasI (fun k => u k * u k * w k) (cP n * M)) : |fp G u| ≤ √M * nn c G := by
  have I : ∀ (F : Fn n) [Nice F], HasI (fun k => HT G k * HT F k) (cP n * ip G F) := fun F _ => ⟨L2.imul _ _, parseval G F⟩
  have J := (HasI.sum univ fun i _ => I (LL i G)).add ((I G).times c)
  --> J : HasI (fun z => ∑ i, HT G z * HT (LL i G) z + c * (HT G z * HT G z)) (∑ i, cP n * ip G (LL i G) + c * (cP n * ip G G))
  simp only [HT_LL, ← kin_LL, ← mul_sum] at J
  --> J : HasI (fun z => HT G z * (HT G z * ∑ i, ‖z i‖ ^ 2) + c * (HT G z * HT G z)) (cP n * ∑ i, kin i G G + c * (cP n * ip G G))
  have K : HasI (fun k => HT G k * u k) (cP n * fp G u) := ⟨L2.imul _ _, by rw [fp, mul_div_cancel₀ _ (cP_pos n).ne']; /-> ⊢ ∫ (z : Cf n), (fun k => HT G k * u k) z = ip (HT G) u -/ rfl⟩
  rw [nn, ← sqrt_mul' _ (nn_pos hc G)]
  --> ⊢ |fp G u| ≤ √(M * (kt G G + c * ip G G))
  refine abs_le_sqrt ?_
  --> ⊢ fp G u ^ 2 ≤ M * (kt G G + c * ip G G)
  have := discrim_le_zero (a := kt G G + c * ip G G) (b := -2 * fp G u) (c := M) fun t => by
    --> t : ℝ  ⊢ 0 ≤ (kt G G + c * ip G G) * (t * t) + -2 * fp G u * t + M
    have := (K.times (2 * t)).le ((J.times (t * t)).add hM) fun k => by
      --> k : Cf n
      --> ⊢ 2 * t * (HT G k * u k) ≤ t * t * (HT G k * (HT G k * ∑ i, ‖k i‖ ^ 2) + c * (HT G k * HT G k)) + u k * u k * w k
      have hp : 0 < ∑ i, ‖k i‖ ^ 2 + c := by positivity
      refine le_of_mul_le_mul_left ?_ hp
      --> ⊢ (∑ i, ‖k i‖ ^ 2 + c) * (2 * t * (HT G k * u k)) ≤ (∑ i, ‖k i‖ ^ 2 + c) * (… + u k * u k * w k)
      linarith [sq_nonneg ((∑ i, ‖k i‖ ^ 2 + c) * t * HT G k - u k), mul_le_mul_of_nonneg_left (hw k) (sq_nonneg (u k))]
    --> this : 2 * t * (cP n * fp G u) ≤ t * t * (cP n * ∑ i, kin i G G + c * (cP n * ip G G)) + cP n * M
    refine le_of_mul_le_mul_left ?_ (cP_pos n)
    --> ⊢ cP n * 0 ≤ cP n * ((kt G G + c * ip G G) * (t * t) + -2 * fp G u * t + M)
    unfold kt; /-> ⊢ cP n * 0 ≤ cP n * ((∑ i, kin i G G + c * ip G G) * (t * t) + -2 * fp G u * t + M) -/ linarith
  --> this : discrim (kt G G + c * ip G G) (-2 * fp G u) M ≤ 0
  unfold discrim at this; /-> this : (-2 * fp G u) ^ 2 - 4 * (kt G G + c * ip G G) * M ≤ 0 -/ linarith

lemma laplace {E : Type} [MeasureSpace E] {f X : E → ℝ} (hX : Measurable X) (h0 : ∀ x, 0 ≤ X x) (hf : Integrable f)
    (hfX : Integrable fun x => f x * X x) {Φ : ℝ → ℝ} (hΦ : ∀ t, 0 ≤ t → ∫ x, f x * exp (-(t * X x)) = Φ t) {t d : ℝ} (ht : 0 ≤ t)
    (hd : HasDerivAt Φ (-d) t) : ∫ x, f x * X x * exp (-(t * X x)) = d := by
  have le1 : ∀ s x, 0 ≤ s → exp (-(s * X x)) ≤ 1 := fun s x hs => by rw [exp_le_one_iff, neg_nonpos]; /-> s : ℝ;  x : E;  hs : 0 ≤ s  ⊢ 0 ≤ s * X x -/ exact mul_nonneg hs (h0 x)
  have I : ∀ s, 0 ≤ s → Integrable fun x => f x * exp (-(s * X x)) := fun s hs =>
    hf.mul_bdd (c := 1) (Measurable.aestronglyMeasurable (by fun_prop)) (ae_of_all _ fun x => by simpa using le1 s x hs)
  have T := tendsto_integral_filter_of_dominated_convergence (l := 𝓝[>] (0 : ℝ)) (μ := volume)
    (F := fun h x => h⁻¹ • (f x * exp (-((t + h) * X x)) - f x * exp (-(t * X x)))) (f := fun x => -(f x * X x * exp (-(t * X x))))
    (fun x => ‖f x * X x‖) ?_ ?_ hfX.norm (ae_of_all _ fun x => ?_)
  --> T : Tendsto (fun n => ∫ (a : E), n⁻¹ • (f a * rexp (-((t + n) * X a)) - f a * rexp (-(t * X a)))) (𝓝[>] 0) (𝓝 (∫ (a : E), -(f a * X a * rexp (-(t * X a)))))
  · have := tendsto_nhds_unique_of_eventuallyEq T hd.tendsto_slope_zero_right (by
      --> ⊢ (fun n => ∫ (a : E), n⁻¹ • (f a * rexp (-((t + n) * X a)) - f a * rexp (-(t * X a)))) =ᶠ[𝓝[>] 0] fun t_1 => t_1⁻¹ • (Φ (t + t_1) - Φ t)
      filter_upwards [self_mem_nhdsWithin] with h (hh : 0 < h)
      --> h : ℝ;  hh : 0 < h
      --> ⊢ ∫ (a : E), h⁻¹ • (f a * rexp (-((t + h) * X a)) - f a * rexp (-(t * X a))) = h⁻¹ • (Φ (t + h) - Φ t)
      rw [integral_smul, integral_sub (I _ (by positivity)) (I _ ht), hΦ _ ht, hΦ _ (by positivity)])
    --> this : ∫ (a : E), -(f a * X a * rexp (-(t * X a))) = -d
    rwa [integral_neg, neg_inj] at this
  --> ⊢ ∀ᶠ (n : ℝ) in 𝓝[>] 0, AEStronglyMeasurable (fun x => n⁻¹ • (f x * rexp (-((t + n) * X x)) - f x * rexp (-(t * X x)))) volume
  · filter_upwards [self_mem_nhdsWithin] with h (hh : 0 < h)
    --> h : ℝ;  hh : 0 < h
    --> ⊢ AEStronglyMeasurable (fun x => h⁻¹ • (f x * rexp (-((t + h) * X x)) - f x * rexp (-(t * X x)))) volume
    exact (((I _ (by positivity)).sub (I _ ht)).smul h⁻¹).1
  --> ⊢ ∀ᶠ (n : ℝ) in 𝓝[>] 0, ∀ᵐ (a : E), ‖n⁻¹ • (f a * rexp (-((t + n) * X a)) - f a * rexp (-(t * X a)))‖ ≤ ‖f a * X a‖
  · filter_upwards [self_mem_nhdsWithin] with h (hh : 0 < h)
    --> h : ℝ;  hh : 0 < h
    --> ⊢ ∀ᵐ (a : E), ‖h⁻¹ • (f a * rexp (-((t + h) * X a)) - f a * rexp (-(t * X a)))‖ ≤ ‖f a * X a‖
    refine ae_of_all _ fun x => ?_
    --> x : E  ⊢ ‖h⁻¹ • (f x * rexp (-((t + h) * X x)) - f x * rexp (-(t * X x)))‖ ≤ ‖f x * X x‖
    have e : h⁻¹ • (f x * exp (-((t + h) * X x)) - f x * exp (-(t * X x))) = -f x * (exp (-(t * X x)) * ((1 - exp (-(h * X x))) / h)) := by
      rw [add_mul, neg_add, exp_add, smul_eq_mul]; /-> ⊢ h⁻¹ * (f x * (rexp (-(t * X x)) * rexp (-(h * X x))) - f x * rexp (-(t * X x))) = … -/ ring
    have p := sub_nonneg.2 (le1 h x hh.le)
    --> p : 0 ≤ 1 - rexp (-(h * X x))
    rw [e, norm_mul, norm_neg, norm_mul (f x), norm_of_nonneg (h0 x), norm_of_nonneg (r := _ * _) (by positivity)]
    --> ⊢ ‖f x‖ * (rexp (-(t * X x)) * ((1 - rexp (-(h * X x))) / h)) ≤ ‖f x‖ * X x
    gcongr
    --> ⊢ rexp (-(t * X x)) * ((1 - rexp (-(h * X x))) / h) ≤ X x
    grw [le1 t x ht, one_mul, div_le_iff₀ hh]; /-> ⊢ 1 - rexp (-(h * X x)) ≤ X x * h -/ linarith [add_one_le_exp (-(h * X x))]
  --> x : E
  --> ⊢ Tendsto (fun n => n⁻¹ • (f x * rexp (-((t + n) * X x)) - f x * rexp (-(t * X x)))) (𝓝[>] 0) (𝓝 (-(f x * X x * rexp (-(t * X x)))))
  · exact ((((hasDerivAt_id' t).mul_const (X x)).fun_neg.exp.const_mul (f x)).congr_deriv (by ring)).tendsto_slope_zero_right

lemma nice_nsq {E : Type} [NormedAddCommGroup E] [NormedSpace ℝ E] (f : E → ℝ) [Nice f] (L : E →L[ℝ] Space) (R : Space) :
    Nice fun x => f x * ‖L x - R‖ ^ 2 := by
  have H : ∀ (c : Fin 3) (f : E → ℝ), Nice f → Nice fun x => (L x c - R c) * f x := fun c f h =>
    have : Nice (⇑((EuclideanSpace.proj c).comp L) * f) := ⟨fun k => (h.dec k).lin _⟩
    (Nice.sub (h := this) (g := R c • f)).congr fun x => by simp; /-> c : Fin 3;  h : Nice f;  this : Nice (⇑(EuclideanSpace.proj c ∘SL L) * f);  x : E  ⊢ ((L x).ofLp c - R.ofLp c) * f x = (L x).ofLp c * f x - R.ofLp c * f x -/ ring
  refine (Nice.sum' univ _ fun c _ => H c _ (H c f ‹_›)).congr fun x => ?_
  --> x : E
  --> ⊢ f x * ‖L x - R‖ ^ 2 = (∑ i, fun x => ((L x).ofLp i - R.ofLp i) * (((L x).ofLp i - R.ofLp i) * f x)) x
  simp [nsq, Fin.sum_univ_three]; /-> ⊢ f x * (((L x).ofLp 0 - R.ofLp 0) ^ 2 + ((L x).ofLp 1 - R.ofLp 1) ^ 2 + ((L x).ofLp 2 - R.ofLp 2) ^ 2) = ((L x).ofLp 0 - R.ofLp 0) * (((L x).ofLp 0 - R.ofLp 0) * f x) + ((L x).ofLp 1 - R.ofLp 1) * (((L x).ofLp 1 - R.ofLp 1) * f x) + ((L x).ofLp 2 - R.ofLp 2) * (((L x).ofLp 2 - R.ofLp 2) * f x) -/ ring

/-- Second and fourth moments in one momentum. -/
lemma fa_mom {S S' : Mat n} (h : S.PosDef) (h' : S'.PosDef) (m m' : Cf n) (i : Fin n) {D D' N N' : ℝ} (hD : 0 < D) (hD' : 0 ≤ D')
    (e : ∀ t, 0 ≤ t → gr (S + S' + Matrix.diagonal (Pi.single i t)) (m - m') =
      exp (-((N + N' * t) / (D + D' * t)) / 4) / p32 ((4 * π) ^ n * (D + D' * t))) :
    HasI (fun k => fa S m k * fa S' m' k * ‖k i‖ ^ 2) (cP n * gr (S + S') (m - m') * (1.5 * D' / D + (N' * D - N * D') / (4 * D ^ 2))) ∧
    HasI (fun k => fa S m k * fa S' m' k * ‖k i‖ ^ 2 * ‖k i‖ ^ 2) (cP n * gr (S + S') (m - m') *
      ((1.5 * D' / D + (N' * D - N * D') / (4 * D ^ 2)) ^ 2 + 1.5 * (D' / D) ^ 2 + (N' * D - N * D') * D' / (2 * D ^ 3))) := by
  have := nice_fa h m
  --> this : Nice (fa S m)
  have := nice_fa h' m'
  --> this : Nice (fa S' m')
  have n0 : Nice fun k => fa S m k * fa S' m' k := Nice.mul
  have nn : ∀ f : Fn n, Nice f → Nice fun k => f k * ‖k i‖ ^ 2 := fun f _ => by simpa using nice_nsq f (.proj i) 0
  let Φ := fun t : ℝ => cP n * (exp (-((N + N' * t) / (D + D' * t)) / 4) / p32 ((4 * π) ^ n * (D + D' * t)))
  let L := fun t : ℝ => 1.5 * D' / (D + D' * t) + (N' * D - N * D') / (4 * (D + D' * t) ^ 2)
  have dl : ∀ a b t : ℝ, HasDerivAt (fun t => a + b * t) b t := fun a b t => by simpa using ((hasDerivAt_id' t).const_mul b).const_add a
  have d1 : ∀ t, 0 ≤ t → HasDerivAt Φ (-(Φ t * L t)) t := fun t ht => by
    --> t : ℝ;  ht : 0 ≤ t  ⊢ HasDerivAt Φ (-(Φ t * L t)) t
    have hp : 0 < D + D' * t := by positivity
    have h4 := p32_pos (x := (4 * π) ^ n) (by positivity)
    --> h4 : 0 < p32 ((4 * π) ^ n)
    simp only [Φ, L, p32_mul (x := (4 * π) ^ n) (by positivity)]
    --> ⊢ HasDerivAt (fun t => cP n * (rexp (-((N + N' * t) / (D + D' * t)) / 4) / (p32 ((4 * π) ^ n) * p32 (D + D' * t)))) (-(cP n * (rexp (-((N + N' * t) / (D + D' * t)) / 4) / (p32 ((4 * π) ^ n) * p32 (D + D' * t))) * (1.5 * D' / (D + D' * t) + (N' * D - N * D') / (4 * (D + D' * t) ^ 2)))) t
    generalize p32 ((4 * π) ^ n) = K at h4
    --> K : ℝ;  h4 : 0 < K
    --> ⊢ HasDerivAt (fun t => cP n * (… / (K * p32 (D + D' * t)))) (-(cP n * (… / (K * p32 (D + D' * t))) * …)) t
    refine (((((dl N N' t).fun_div (dl D D' t) hp.ne').fun_neg.div_const 4).exp.fun_div
      (((dl D D' t).fun_mul ((dl D D' t).sqrt hp.ne')).const_mul K) (by positivity)).const_mul (cP n)).congr_deriv ?_
    --> ⊢ cP n * ((… * (-((N' * (D + D' * t) - (N + N' * t) * D') / (D + D' * t) ^ 2) / 4) * (K * ((D + D' * t) * √(D + D' * t))) - … * (K * (D' * √(D + D' * t) + (D + D' * t) * (D' / (2 * √(D + D' * t)))))) / (K * ((D + D' * t) * √(D + D' * t))) ^ 2) = -(cP n * (rexp (-((N + N' * t) / (D + D' * t)) / 4) / (K * p32 (D + D' * t))) * …)
    simp only [p32]; generalize exp _ = Z
    --> Z : ℝ  ⊢ cP n * ((Z * … * … - Z * …) / …) = -(cP n * (Z / (K * ((D + D' * t) * √(D + D' * t)))) * …)
    obtain ⟨s, hs, e⟩ : ∃ s, 0 < s ∧ D + D' * t = s ^ 2 := ⟨_, sqrt_pos.2 hp, (sq_sqrt hp.le).symm⟩
    rw [e, sqrt_sq hs.le, eq_sub_of_add_eq e]; field_simp; /-> ⊢ cP n * Z * (-((N' * s ^ 2 - (N + N' * t) * D') * 2) - s ^ 2 * D' * 4 * (2 + 1)) = -(cP n * Z * 2 * (s ^ 2 * D' * 4 * 1.5 + (N' * (s ^ 2 - t * D') - N * D'))) -/ ring
  have e0 : ∀ t, 0 ≤ t → ∫ k, fa S m k * fa S' m' k * exp (-(t * ‖k i‖ ^ 2)) = Φ t := fun t ht => by
    --> t : ℝ;  ht : 0 ≤ t  ⊢ ∫ (k : Cf n), fa S m k * fa S' m' k * rexp (-(t * ‖k i‖ ^ 2)) = Φ t
    have := (fa_gram ((h.add h').add_posSemidef (Matrix.PosSemidef.diagonal (Pi.single_nonneg (i := i) |>.2 ht))) m m').2
    --> this : ∫ (z : Cf n), (fun k => fa S m k * fa S' m' k * rexp (-qf (Matrix.diagonal (Pi.single i t)) k)) z = cP n * gr (S + S' + Matrix.diagonal (Pi.single i t)) (m - m')
    rw [e t ht] at this; /-> this : … = cP n * (rexp (-((N + N' * t) / (D + D' * t)) / 4) / p32 ((4 * π) ^ n * (D + D' * t))) -/ simpa [qf_diag, Pi.single_apply] using this
  have e1 := fun t ht => laplace (by fun_prop) (fun _ => sq_nonneg _) (n0.integ _) ((nn _ n0).integ _) e0 ht (d1 t ht)
  --> e1 : ∀ (t : ℝ), 0 ≤ t → ∫ (x : Cf n), fa S m x * fa S' m' x * ‖x i‖ ^ 2 * rexp (-(t * ‖x i‖ ^ 2)) = Φ t * L t
  have g0 : cP n * gr (S + S') (m - m') = Φ 0 := by simp only [Φ, ← e 0 le_rfl]; /-> ⊢ cP n * gr (S + S') (m - m') = cP n * gr (S + S' + Matrix.diagonal (Pi.single i 0)) (m - m') -/ simp
  rw [g0]
  --> ⊢ HasI … (Φ 0 * …) ∧ HasI … (Φ 0 * …)
  refine ⟨⟨(nn _ n0).integ _, by simpa [L] using e1 0 le_rfl⟩, (nn _ (nn _ n0)).integ _, ?_⟩
  --> ⊢ ∫ (z : Cf n), … z = Φ 0 * …
  have dL : HasDerivAt L _ 0 := ((hasDerivAt_const 0 _).fun_div (dl D D' 0) (by positivity)).fun_add
    ((hasDerivAt_const 0 _).fun_div (((dl D D' 0).fun_pow 2).const_mul 4) (by positivity))
  --> dL : HasDerivAt L ((0 * (D + D' * 0) - 1.5 * D' * D') / (D + D' * 0) ^ 2 + (0 * (4 * (D + D' * 0) ^ 2) - (N' * D - N * D') * (4 * (↑2 * (D + D' * 0) ^ (2 - 1) * D'))) / (4 * (D + D' * 0) ^ 2) ^ 2) 0
  have := laplace (by fun_prop) (fun _ => sq_nonneg _) ((nn _ n0).integ _) ((nn _ (nn _ n0)).integ _) e1 le_rfl
    (((d1 0 le_rfl).fun_mul dL).congr_deriv (neg_neg _).symm)
  --> this : ∫ (x : Cf n), fa S m x * fa S' m' x * ‖x i‖ ^ 2 * ‖x i‖ ^ 2 * rexp (-(0 * ‖x i‖ ^ 2)) = -(-(Φ 0 * L 0) * L 0 + Φ 0 * ((0 * (D + D' * 0) - 1.5 * D' * D') / (D + D' * 0) ^ 2 + (0 * (4 * (D + D' * 0) ^ 2) - (N' * D - N * D') * (4 * (↑2 * (D + D' * 0) ^ (2 - 1) * D'))) / (4 * (D + D' * 0) ^ 2) ^ 2))
  simp only [zero_mul, neg_zero, exp_zero, mul_one] at this
  --> this : ∫ (x : Cf n), … = -(-(Φ 0 * L 0) * L 0 + Φ 0 * ((0 - 1.5 * D' * D') / (D + D' * 0) ^ 2 + (0 - …) / (4 * (D + D' * 0) ^ 2) ^ 2))
  rw [this]; simp [L]; field_simp; /-> ⊢ Φ 0 * 2 * (-(D' * D * 4 * (-(1.5 * D' * D * 4) + -((D * N' - D' * N) * 2))) + (1.5 * D' * D * 4 + (D * N' - D' * N)) ^ 2) = Φ 0 * (2 * ((1.5 * D' * D * 4 + (D * N' - D' * N)) ^ 2 + 1.5 * D' ^ 2 * D ^ 2 * 4 ^ 2) + D' * D * (D * N' - D' * N) * 4 ^ 2) -/ ring

/-- Normalised Gaussians on space. -/
def nv (s d : ℝ) : ℝ := exp (-d / s) / p32 (π * s)
def nd (s : ℝ) (μ : Space) : F1 := fun y => nv s (‖y - μ‖ ^ 2)
def m1 (s : ℝ) : Mat 1 := Matrix.diagonal fun _ => s
lemma m1_pd {s : ℝ} (h : 0 < s) : (m1 s).PosDef := .diagonal fun _ => h
lemma m1_inv (s : ℝ) : (m1 s)⁻¹ = m1 s⁻¹ := by simp [m1]
lemma m1_det (s : ℝ) : (m1 s).det = s := by simp [m1]
lemma m1_qf (s : ℝ) (x) : qf (m1 s) x = s * ‖x 0‖ ^ 2 := by rw [m1, qf_diag]; /-> ⊢ ∑ i, s * ‖x i‖ ^ 2 = s * ‖x 0‖ ^ 2 -/ simp
lemma m1_add (s t : ℝ) : m1 s + m1 t = m1 (s + t) := by simp [m1]
lemma nd_gs (s : ℝ) (μ) : f1 (nd s μ) = (p32 (π * s))⁻¹ • gs (m1 s⁻¹) fun _ => μ := by
  ext x; simp only [f1, nd, nv, gs, m1_qf, Pi.smul_apply, Pi.sub_apply, smul_eq_mul]; /-> x : Cf 1  ⊢ rexp (-‖x 0 - μ‖ ^ 2 / s) / p32 (π * s) = (p32 (π * s))⁻¹ * rexp (-(s⁻¹ * ‖x 0 - μ‖ ^ 2)) -/ ring_nf
lemma nice_nd {s : ℝ} (h : 0 < s) (μ) : Nice (nd s μ) := by
  have := nice_gs (m1_pd (inv_pos.2 h)) fun _ => μ
  --> this : Nice (gs (m1 s⁻¹) fun x => μ)
  rw [← g1_f1 (nd s μ), nd_gs]; /-> ⊢ Nice (g1 ((p32 (π * s))⁻¹ • gs (m1 s⁻¹) fun x => μ)) -/ infer_instance
lemma nd_pos {s : ℝ} (h : 0 < s) (μ y) : 0 < nd s μ y := div_pos (exp_pos _) (p32_pos (by positivity))

lemma nd_cos {s : ℝ} (h : 0 < s) (μ k : Space) (θ : ℝ) :
    ∫ y, nd s μ y * cos (inner ℝ k y + θ) = exp (-(s * ‖k‖ ^ 2) / 4) * cos (inner ℝ k μ + θ) := by
  have := gs_cos (m1_pd (inv_pos.2 h)) (fun _ => μ) (fun _ => k) θ
  --> this : ∫ (x : Cf 1), gs (m1 s⁻¹) (fun x => μ) x * cos (dt (fun x => k) x + θ) = mass (m1 s⁻¹) * rexp ((-qf (m1 s⁻¹)⁻¹ fun x => k) / 4) * cos ((dt (fun x => k) fun x => μ) + θ)
  have e := congrFun (nd_gs s μ)
  --> e : ∀ (a : Cf 1), f1 (nd s μ) a = ((p32 (π * s))⁻¹ • gs (m1 s⁻¹) fun x => μ) a
  have := p32_pos (x := π * s) (by positivity)
  --> this : 0 < p32 (π * s)
  simp only [f1] at e
  --> e : ∀ (a : Cf 1), nd s μ (a 0) = ((p32 (π * s))⁻¹ • gs (m1 s⁻¹) fun x => μ) a
  rw [← int_f1]; simp_all [dt, mul_assoc, integral_const_mul, mass, m1_det, -Matrix.inv_subsingleton, m1_inv, m1_qf]
  --> this✝ : ∫ (x : Cf 1), gs (m1 s⁻¹) (fun x => μ) x * cos (inner ℝ k (x 0) + θ) = p32 (π / m1 s⁻¹ 0 0) * (rexp (-(s * ‖k‖ ^ 2) / 4) * cos (inner ℝ k μ + θ))
  --> e : ∀ (a : Cf 1), nd s μ (a 0) = (p32 (π * s))⁻¹ * gs (m1 s⁻¹) (fun x => μ) a
  --> ⊢ (p32 (π * s))⁻¹ * (p32 (π / m1 s⁻¹ 0 0) * (rexp (-(s * ‖k‖ ^ 2) / 4) * cos (inner ℝ k μ + θ))) = …
  simp [m1]; /-> ⊢ (p32 (π * s))⁻¹ * (p32 (π * s) * …) = … -/ field_simp
lemma int_nd {s : ℝ} (h : 0 < s) (μ) : ∫ y, nd s μ y = 1 := by simpa using nd_cos h μ 0 0
lemma HT_nd {s : ℝ} (h : 0 < s) (μ) : HT (f1 (nd s μ)) = fa (m1 (s / 4)) fun _ => μ := by
  ext k
  --> k : Cf 1  ⊢ HT (f1 (nd s μ)) k = fa (m1 (s / 4)) (fun x => μ) k
  have := nd_cos h μ (k 0) (-(π / 4))
  --> this : ∫ (y : Space), nd s μ y * cos (inner ℝ (k 0) y + -(π / 4)) = rexp (-(s * ‖k 0‖ ^ 2) / 4) * cos (inner ℝ (k 0) μ + -(π / 4))
  rw [← int_f1] at this
  --> this : ∫ (x : Cf 1), nd s μ (x 0) * cos (inner ℝ (k 0) (x 0) + -(π / 4)) = …
  simp only [HT_eq, f1, fa, dt, Fin.sum_univ_one, this, cas_eq, m1_qf]; /-> ⊢ √2 * (rexp (-(s * ‖k 0‖ ^ 2) / 4) * cos (inner ℝ (k 0) μ + -(π / 4))) = rexp (-(s / 4 * ‖k 0‖ ^ 2)) * (√2 * cos (inner ℝ (k 0) μ + -(π / 4))) -/ ring_nf

lemma int_dens {E V : Type} [MeasureSpace E] [NormedAddCommGroup V] [NormedSpace ℝ V] {g : E → ℝ} (hg : Measurable g) (h0 : ∀ x, 0 ≤ g x)
    (F : E → V) : ∫ x, F x ∂(volume.withDensity fun x => ENNReal.ofReal (g x)) = ∫ x, g x • F x := by
  rw [integral_withDensity_eq_integral_toReal_smul hg.ennreal_ofReal (by simp)]; simp [h0]

/-- The law of a linear combination of the variables. -/
lemma gs_law {A : Mat n} (h : A.PosDef) (m : Cf n) (l : Fin n → ℝ) (R : Space) {s : ℝ} (hs : 0 < s)
    (es : ∑ i, ∑ j, A⁻¹ i j * l i * l j = s) {F : F1} (hF : Measurable F) :
    ∫ x, gs A m x * F (∑ i, l i • x i - R) = mass A * ∫ y, nd s (∑ i, l i • m i - R) y * F y := by
  set μ := ∑ i, l i • m i - R with hμ
  --> ⊢ ∫ (x : Cf n), gs A m x * F (∑ i, l i • x i - R) = mass A * ∫ (y : Space), nd s μ y * F y
  have n1 := nice_gs h m
  --> n1 : Nice (gs A m)
  have n2 : Nice fun y => mass A * nd s μ y := Nice.smul (h := nice_nd hs μ) (mass A)
  have p1 : ∀ x, 0 ≤ gs A m x := fun x => (exp_pos _).le
  have p2 : ∀ y, 0 ≤ mass A * nd s μ y := fun y => (mul_pos (p32_pos (div_pos (by positivity) h.det_pos)) (nd_pos hs μ y)).le
  have := isFiniteMeasure_withDensity_ofReal (n1.integ volume).2
  --> this : IsFiniteMeasure (volume.withDensity fun x => ENNReal.ofReal (gs A m x))
  have := isFiniteMeasure_withDensity_ofReal (n2.integ volume).2
  --> this : IsFiniteMeasure (volume.withDensity fun x => ENNReal.ofReal (mass A * nd s μ x))
  let ν1 := (volume.withDensity fun x => ENNReal.ofReal (gs A m x)).map fun x => ∑ i, l i • x i - R
  let ν2 := volume.withDensity fun y => ENNReal.ofReal (mass A * nd s μ y)
  have e1 : ∀ F : F1, Measurable F → ∫ y, F y ∂ν1 = ∫ x, gs A m x * F (∑ i, l i • x i - R) := fun F hF => by
    --> hF✝ : Measurable F✝  ⊢ ∫ (y : Space), F y ∂ν1 = ∫ (x : Cf n), gs A m x * F (∑ i, l i • x i - R)
    rw [integral_map (Continuous.aemeasurable (by fun_prop)) hF.aestronglyMeasurable, int_dens n1.cont.measurable p1]; /-> ⊢ ∫ (x : Cf n), gs A m x • F (∑ i, l i • x i - R) = ∫ (x : Cf n), gs A m x * F (∑ i, l i • x i - R) -/ rfl
  have e2 : ∀ F : F1, ∫ y, F y ∂ν2 = mass A * ∫ y, nd s μ y * F y := fun F => by
    --> hF : Measurable F✝  ⊢ ∫ (y : Space), F y ∂ν2 = mass A * ∫ (y : Space), nd s μ y * F y
    rw [int_dens n2.cont.measurable p2, ← integral_const_mul]; /-> ⊢ ∫ (x : Space), (mass A * nd s μ x) • F x = ∫ (a : Space), mass A * (nd s μ a * F a) -/ simp [mul_assoc]
  have key : ∀ (k : Space) θ, ∫ y, cos (inner ℝ k y + θ) ∂ν1 = ∫ y, cos (inner ℝ k y + θ) ∂ν2 := fun k θ => by
    --> k : Space;  θ : ℝ
    --> ⊢ ∫ (y : Space), cos (inner ℝ k y + θ) ∂ν1 = ∫ (y : Space), cos (inner ℝ k y + θ) ∂ν2
    have e : ∀ x : Cf n, inner ℝ k (∑ i, l i • x i - R) + θ = dt (fun i => l i • k) x + (θ - inner ℝ k R) := fun x => by
      --> x : Cf n  ⊢ inner ℝ k (∑ i, l i • x i - R) + θ = dt (fun i => l i • k) x + (θ - inner ℝ k R)
      simp only [dt, inner_sub_right, inner_sum, inner_smul_right, real_inner_smul_left]; /-> ⊢ ∑ x_1, l x_1 * inner ℝ k (x x_1) - inner ℝ k R + θ = ∑ x_1, l x_1 * inner ℝ k (x x_1) + (θ - inner ℝ k R) -/ ring
    rw [e1 _ (Continuous.measurable (by fun_prop)), e2, nd_cos hs, hμ]; simp only [e]
    --> ⊢ ∫ (x : Cf n), gs A m x * cos (dt (fun i => l i • k) x + (θ - inner ℝ k R)) = mass A * (rexp (-(s * ‖k‖ ^ 2) / 4) * cos (dt (fun i => l i • k) m + (θ - inner ℝ k R)))
    rw [gs_cos h, mul_assoc, ← es]; congr 5
    --> ⊢ (qf A⁻¹ fun i => l i • k) = (∑ i, ∑ j, A⁻¹ i j * l i * l j) * ‖k‖ ^ 2
    simp only [qf_eq, sum_mul, inner_smul_right, real_inner_smul_left, real_inner_self_eq_norm_sq k]
    --> ⊢ ∑ x, ∑ x_1, A⁻¹ x x_1 * (l x_1 * (l x * ‖k‖ ^ 2)) = ∑ x, ∑ i, A⁻¹ x i * l x * l i * ‖k‖ ^ 2
    congr! 2; /-> x✝¹ : Fin n;  a✝¹ : x✝¹ ∈ univ;  x✝ : Fin n;  a✝ : x✝ ∈ univ  ⊢ A⁻¹ x✝¹ x✝ * (l x✝ * (l x✝¹ * ‖k‖ ^ 2)) = A⁻¹ x✝¹ x✝ * l x✝¹ * l x✝ * ‖k‖ ^ 2 -/ ring
  have : ν1 = ν2 := by
    refine Measure.ext_of_charFun (funext fun k => ?_)
    --> k : Space  ⊢ charFun ν1 k = charFun ν2 k
    have I : ∀ (ν : Measure Space) [IsFiniteMeasure ν], Integrable (fun y => Complex.exp ((inner ℝ y k : ℝ) * Complex.I)) ν := fun ν _ =>
      .of_bound (Continuous.aestronglyMeasurable (by fun_prop)) 1 (ae_of_all _ fun y => by simp)
    simp only [charFun_apply]
    --> ⊢ ∫ (x : Space), Complex.exp (↑(inner ℝ x k) * Complex.I) ∂ν1 = ∫ (x : Space), Complex.exp (↑(inner ℝ x k) * Complex.I) ∂ν2
    refine RCLike.ext ?_ ?_
    --> ⊢ RCLike.re (∫ (x : Space), … ∂ν1) = RCLike.re (∫ (x : Space), … ∂ν2)
    · rw [← integral_re (I _), ← integral_re (I _)]; /-> ⊢ ∫ (x : Space), RCLike.re (Complex.exp (↑(inner ℝ x k) * Complex.I)) ∂ν1 = ∫ (x : Space), RCLike.re (Complex.exp (↑(inner ℝ x k) * Complex.I)) ∂ν2 -/ simpa [Complex.exp_re, real_inner_comm k] using key k 0
    --> ⊢ RCLike.im (∫ (x : Space), … ∂ν1) = RCLike.im (∫ (x : Space), … ∂ν2)
    · rw [← integral_im (I _), ← integral_im (I _)]
      --> ⊢ ∫ (x : Space), RCLike.im (Complex.exp (↑(inner ℝ x k) * Complex.I)) ∂ν1 = ∫ (x : Space), RCLike.im (Complex.exp (↑(inner ℝ x k) * Complex.I)) ∂ν2
      simpa [Complex.exp_im, real_inner_comm k, cos_add_pi_div_two, integral_neg] using key k (π / 2)
  rw [← e1 F hF, ← e2, this]

lemma nd_mul {s t : ℝ} (hs : 0 < s) (ht : 0 < t) (μ ν y : Space) :
    nd s μ y * nd t ν y = nv (s + t) (‖μ - ν‖ ^ 2) * nd (s * t / (s + t)) (μ + (s / (s + t)) • (ν - μ)) y := by
  simp only [nd, nv, div_mul_div_comm, ← exp_add]
  --> ⊢ rexp (-‖y - μ‖ ^ 2 / s + -‖y - ν‖ ^ 2 / t) / (p32 (π * s) * p32 (π * t)) = rexp (-‖μ - ν‖ ^ 2 / (s + t) + -‖y - (μ + (s / (s + t)) • (ν - μ))‖ ^ 2 / (s * t / (s + t))) / (p32 (π * (s + t)) * p32 (π * (s * t / (s + t))))
  rw [← p32_mul (by positivity), ← p32_mul (by positivity)]; congr 2
  --> ⊢ -‖y - μ‖ ^ 2 / s + -‖y - ν‖ ^ 2 / t = -‖μ - ν‖ ^ 2 / (s + t) + …
  · simp [nsq]; field_simp; ring
  --> ⊢ π * s * (π * t) = π * (s + t) * (π * (s * t / (s + t)))
  · field_simp

lemma nd_tilt {s t : ℝ} (hs : 0 < s) (ht : 0 ≤ t) (μ y : Space) :
    nd s μ y * exp (-(t * ‖y‖ ^ 2)) = exp (-(t * ‖μ‖ ^ 2 / (1 + t * s))) / p32 (1 + t * s) * nd (s / (1 + t * s)) ((1 + t * s)⁻¹ • μ) y := by
  simp only [nd, nv, div_mul_div_comm]; rw [div_mul_eq_mul_div, ← exp_add, ← exp_add, ← p32_mul (by positivity)]; congr 2
  --> ⊢ -‖y - μ‖ ^ 2 / s + -(t * ‖y‖ ^ 2) = -(t * ‖μ‖ ^ 2 / (1 + t * s)) + -‖y - (1 + t * s)⁻¹ • μ‖ ^ 2 / (s / (1 + t * s))
  · simp [nsq]; field_simp; /-> ⊢ (-(y.ofLp 2 - μ.ofLp 2) ^ 2 + (-(y.ofLp 1 - μ.ofLp 1) ^ 2 + -(y.ofLp 0 - μ.ofLp 0) ^ 2) + -(s * t * (y.ofLp 0 ^ 2 + y.ofLp 1 ^ 2 + y.ofLp 2 ^ 2))) * (1 + s * t) = -(s * t * (μ.ofLp 0 ^ 2 + μ.ofLp 1 ^ 2 + μ.ofLp 2 ^ 2)) + (-(y.ofLp 2 * (1 + s * t) - μ.ofLp 2) ^ 2 + (-(y.ofLp 1 * (1 + s * t) - μ.ofLp 1) ^ 2 + -(y.ofLp 0 * (1 + s * t) - μ.ofLp 0) ^ 2)) -/ ring
  --> ⊢ π * s = (1 + t * s) * (π * (s / (1 + t * s)))
  · field_simp

def F0 (x : ℝ) : ℝ := ∫ t in (0 : ℝ)..1, exp (-x * t ^ 2)
def rW (s d : ℝ) : ℝ := 2 / √(π * s) * F0 (d / s)
def rR (s d : ℝ) : ℝ := ((s + 2 * d) * F0 (d / s) + s * exp (-(d / s))) / √(π * s)

lemma F0_scale (x : ℝ) {s : ℝ} (hs : s ≠ 0) : F0 (x * s ^ 2) = (∫ t in (0 : ℝ)..s, exp (-x * t ^ 2)) / s := by
  have := intervalIntegral.integral_comp_mul_left (a := 0) (b := 1) (fun t => exp (-x * t ^ 2)) hs
  --> this : ∫ (x_1 : ℝ) in 0..1, rexp (-x * (s * x_1) ^ 2) = s⁻¹ • ∫ (x_1 : ℝ) in s * 0..s * 1, rexp (-x * x_1 ^ 2)
  simpa [F0, mul_pow, mul_assoc, div_eq_inv_mul] using this
lemma d_prim (x s : ℝ) : HasDerivAt (fun s => ∫ t in (0 : ℝ)..s, exp (-x * t ^ 2)) (exp (-x * s ^ 2)) s :=
  (Continuous.integral_hasStrictDerivAt (f := fun t => exp (-x * t ^ 2)) (by fun_prop) 0 s).hasDerivAt
lemma d_F0 (x : ℝ) {w : ℝ → ℝ} {w' : ℝ} (h : HasDerivAt w w' 0) (h1 : w 0 = 1) :
    HasDerivAt (fun t => F0 (x * w t)) ((exp (-x) - F0 x) / 2 * w') 0 := by
  have hs := h.sqrt (by simp [h1])
  --> hs : HasDerivAt (fun y => √(w y)) (w' / (2 * √(w 0))) 0
  refine ((((d_prim x _).comp 0 hs).fun_div hs (by simp [h1])).congr_of_eventuallyEq ?_).congr_deriv ?_
  --> ⊢ (fun t => F0 (x * w t)) =ᶠ[𝓝 0] fun y => ((fun s => ∫ (t : ℝ) in 0..s, rexp (-x * t ^ 2)) ∘ fun y => √(w y)) y / √(w y)
  · filter_upwards [h.continuousAt.eventually (lt_mem_nhds (show 0 < w 0 by simp [h1]))] with t ht
    --> t : ℝ;  ht : 0 < w t
    --> ⊢ F0 (x * w t) = ((fun s => ∫ (t : ℝ) in 0..s, rexp (-x * t ^ 2)) ∘ fun y => √(w y)) t / √(w t)
    rw [comp_apply, ← F0_scale x (sqrt_pos.2 ht).ne', sq_sqrt ht.le]
  --> ⊢ (rexp (-x * √(w 0) ^ 2) * (w' / (2 * √(w 0))) * √(w 0) - ((fun s => ∫ (t : ℝ) in 0..s, rexp (-x * t ^ 2)) ∘ fun y => √(w y)) 0 * (w' / (2 * √(w 0)))) / √(w 0) ^ 2 = (rexp (-x) - F0 x) / 2 * w'
  · simp [h1, F0]; /-> ⊢ rexp (-x) * (w' / 2) - (∫ (t : ℝ) in 0..1, rexp (-(x * t ^ 2))) * (w' / 2) = (rexp (-x) - ∫ (t : ℝ) in 0..1, rexp (-(x * t ^ 2))) / 2 * w' -/ ring

lemma inv_rep {E : Type} [MeasureSpace E] [SFinite (volume : Measure E)] {f r : E → ℝ} (hf : Measurable f) (hr : Measurable r) (h0 : ∀ᵐ x, 0 < r x)
    (I : Integrable fun x => f x / r x) : ∫ x, f x / r x = 2 / √π * ∫ u in Set.Ioi (0 : ℝ), ∫ x, f x * exp (-(u ^ 2 * r x ^ 2)) := by
  have e : ∀ (a r : ℝ), 0 < r → ∫ u in Set.Ioi (0 : ℝ), a * exp (-(u ^ 2 * r ^ 2)) = √π / 2 * (a / r) := fun a r hr => by
    --> hr✝ : Measurable r✝;  h0 : ∀ᵐ (x : E), 0 < r✝ x;  I : Integrable (fun x => f x / r✝ x) volume
    --> a r : ℝ;  hr : 0 < r  ⊢ ∫ (u : ℝ) in Set.Ioi 0, a * rexp (-(u ^ 2 * r ^ 2)) = √π / 2 * (a / r)
    simp only [mul_comm _ (r ^ 2), ← neg_mul, integral_const_mul, integral_gaussian_Ioi, sqrt_div pi_pos.le, sqrt_sq hr.le]; /-> ⊢ a * (√π / r / 2) = √π / 2 * (a / r) -/ ring
  rw [← integral_integral_swap, ← integral_const_mul]
  --> ⊢ ∫ (x : E), f x / r x = ∫ (a : E), 2 / √π * ∫ (y : ℝ) in Set.Ioi 0, f a * rexp (-(y ^ 2 * r a ^ 2))
  · refine integral_congr_ae (h0.mono fun x hx => ?_)
    --> x : E;  hx : 0 < r x
    --> ⊢ (fun x => f x / r x) x = (fun a => 2 / √π * ∫ (y : ℝ) in Set.Ioi 0, f a * rexp (-(y ^ 2 * r a ^ 2))) x
    simp only [e _ _ hx]; /-> ⊢ f x / r x = 2 / √π * (√π / 2 * (f x / r x)) -/ field_simp
  --> ⊢ Integrable (uncurry fun x u => f x * rexp (-(u ^ 2 * r x ^ 2))) (volume.prod (volume.restrict (Set.Ioi 0)))
  refine (integrable_prod_iff (Measurable.aestronglyMeasurable (by unfold uncurry; fun_prop))).2 ⟨h0.mono fun x hx => ?_, ?_⟩
  --> x : E;  hx : 0 < r x
  --> ⊢ Integrable (fun y => uncurry (fun x u => f x * rexp (-(u ^ 2 * r x ^ 2))) (x, y)) (volume.restrict (Set.Ioi 0))
  · simp only [uncurry, mul_comm _ (r x ^ 2), ← neg_mul]
    --> ⊢ Integrable (fun y => f x * rexp (-r x ^ 2 * y ^ 2)) (volume.restrict (Set.Ioi 0))
    exact ((integrable_exp_neg_mul_sq (by positivity)).const_mul _).integrableOn
  --> ⊢ Integrable (fun x => ∫ (y : ℝ) in Set.Ioi 0, ‖uncurry (fun x u => f x * rexp (-(u ^ 2 * r x ^ 2))) (x, y)‖) volume
  · refine (I.norm.const_mul (√π / 2)).congr (h0.mono fun x hx => ?_)
    --> x : E;  hx : 0 < r x  ⊢ (fun x => √π / 2 * ‖f x / r x‖) x = … x
    simp only [uncurry, norm_mul, norm_of_nonneg (exp_pos _).le, e _ _ hx, norm_div, norm_of_nonneg hx.le]

lemma int_inv (f : F1) [h : Nice f] : Integrable fun y => f y / ‖y‖ := by
  simpa using int_sing h.cont.measurable h.dec.d0 1 (by norm_num)

lemma nd_W {s : ℝ} (hs : 0 < s) (μ : Space) : ∫ y, nd s μ y / ‖y‖ = rW s (‖μ‖ ^ 2) := by
  have n0 := nice_nd hs μ
  --> n0 : Nice (nd s μ)
  rw [inv_rep n0.cont.measurable measurable_norm ((Measure.ae_ne volume 0).mono fun y => norm_pos_iff.2) (int_inv _)]
  --> ⊢ 2 / √π * ∫ (u : ℝ) in Set.Ioi 0, ∫ (x : Space), nd s μ x * rexp (-(u ^ 2 * ‖x‖ ^ 2)) = rW s (‖μ‖ ^ 2)
  have e : ∀ u : ℝ, ∫ y, nd s μ y * exp (-(u ^ 2 * ‖y‖ ^ 2)) = exp (-(u ^ 2 * ‖μ‖ ^ 2 / (1 + u ^ 2 * s))) / p32 (1 + u ^ 2 * s) := fun u => by
    --> u : ℝ
    --> ⊢ ∫ (y : Space), nd s μ y * rexp (-(u ^ 2 * ‖y‖ ^ 2)) = rexp (-(u ^ 2 * ‖μ‖ ^ 2 / (1 + u ^ 2 * s))) / p32 (1 + u ^ 2 * s)
    simp only [nd_tilt hs (sq_nonneg u)]; /-> ⊢ ∫ (y : Space), … * nd (s / (1 + u ^ 2 * s)) ((1 + u ^ 2 * s)⁻¹ • μ) y = rexp (-(u ^ 2 * ‖μ‖ ^ 2 / (1 + u ^ 2 * s))) / p32 (1 + u ^ 2 * s) -/ rw [integral_const_mul, int_nd (by positivity), mul_one]
  simp only [e]; generalize ‖μ‖ ^ 2 = d
  --> d : ℝ
  --> ⊢ 2 / √π * ∫ (u : ℝ) in Set.Ioi 0, rexp (-(u ^ 2 * d / (1 + u ^ 2 * s))) / p32 (1 + u ^ 2 * s) = rW s d
  obtain ⟨a, ha, rfl⟩ : ∃ a, 0 < a ∧ s = a ^ 2 := ⟨_, sqrt_pos.2 hs, (sq_sqrt hs.le).symm⟩
  --> ⊢ 2 / √π * ∫ (u : ℝ) in Set.Ioi 0, rexp (-(u ^ 2 * d / (1 + u ^ 2 * a ^ 2))) / p32 (1 + u ^ 2 * a ^ 2) = rW (a ^ 2) d
  rw [integral_Ioi_of_hasDerivAt_of_nonneg' (g := fun u => (∫ t in (0 : ℝ)..sin (arctan (u * a)), exp (-(d / a ^ 2) * t ^ 2)) / a) (l := F0 (d / a ^ 2) / a)]
  --> ⊢ 2 / √π * (F0 (d / a ^ 2) / a - (∫ (t : ℝ) in 0..sin (arctan (0 * a)), rexp (-(d / a ^ 2) * t ^ 2)) / a) = rW (a ^ 2) d
  · simp [rW, sqrt_mul pi_pos.le, sqrt_sq ha.le]; /-> ⊢ 2 / √π * (F0 (d / a ^ 2) / a) = 2 / (√π * a) * F0 (d / a ^ 2) -/ ring
  --> ⊢ ∀ x ∈ Set.Ici 0, HasDerivAt (fun u => (∫ (t : ℝ) in 0..sin (arctan (u * a)), rexp (-(d / a ^ 2) * t ^ 2)) / a) (rexp (-(x ^ 2 * d / (1 + x ^ 2 * a ^ 2))) / p32 (1 + x ^ 2 * a ^ 2)) x
  · intro u _
    --> u : ℝ;  a✝ : u ∈ Set.Ici 0
    --> ⊢ HasDerivAt … (rexp (-(u ^ 2 * d / (1 + u ^ 2 * a ^ 2))) / p32 (1 + u ^ 2 * a ^ 2)) u
    refine (((d_prim _ _).comp u ((hasDerivAt_id' u).mul_const a).arctan.sin).div_const a).congr_deriv ?_
    --> ⊢ rexp (-(d / a ^ 2) * sin (arctan (u * a)) ^ 2) * (cos (arctan (u * a)) * (1 / (1 + (u * a) ^ 2) * (1 * a))) / a = … / p32 (1 + u ^ 2 * a ^ 2)
    rw [sin_arctan, cos_arctan, div_pow, sq_sqrt (by positivity), mul_pow, p32]; /-> ⊢ rexp (-(d / a ^ 2) * (u ^ 2 * a ^ 2 / (1 + u ^ 2 * a ^ 2))) * (1 / √(1 + u ^ 2 * a ^ 2) * (1 / (1 + u ^ 2 * a ^ 2) * (1 * a))) / a = … / ((1 + u ^ 2 * a ^ 2) * √(1 + u ^ 2 * a ^ 2)) -/ field_simp
  --> ⊢ ∀ x ∈ Set.Ioi 0, 0 ≤ rexp (-(x ^ 2 * d / (1 + x ^ 2 * a ^ 2))) / p32 (1 + x ^ 2 * a ^ 2)
  · exact fun u _ => (div_pos (exp_pos _) (p32_pos (by positivity))).le
  --> ⊢ Tendsto (fun u => (∫ (t : ℝ) in 0..sin (arctan (u * a)), rexp (-(d / a ^ 2) * t ^ 2)) / a) atTop (𝓝 (F0 (d / a ^ 2) / a))
  · refine ((d_prim _ 1).continuousAt.tendsto.comp ?_).div_const a
    --> ⊢ Tendsto (fun u => sin (arctan (u * a))) atTop (𝓝 1)
    rw [← sin_pi_div_two]
    --> ⊢ Tendsto (fun u => sin (arctan (u * a))) atTop (𝓝 (sin (π / 2)))
    exact (continuous_sin.tendsto _).comp ((tendsto_nhds_of_tendsto_nhdsWithin tendsto_arctan_atTop).comp (tendsto_id.atTop_mul_const ha))

lemma nice_r2 (f : F1) [Nice f] (R : Space) : Nice fun y => f y * ‖y - R‖ ^ 2 := nice_nsq f (.id ℝ _) R
lemma nice_r0 (f : F1) [Nice f] : Nice fun y => f y * ‖y‖ ^ 2 := by simpa using nice_r2 f 0
lemma d_one (s : ℝ) : HasDerivAt (fun t : ℝ => 1 + t * s) s 0 := by simpa using ((hasDerivAt_id' (0 : ℝ)).mul_const s).const_add 1

lemma nd_R2 {s : ℝ} (hs : 0 < s) (μ : Space) : ∫ y, nd s μ y * ‖y‖ ^ 2 = 1.5 * s + ‖μ‖ ^ 2 := by
  have n0 := nice_nd hs μ
  --> n0 : Nice (nd s μ)
  have := laplace (f := nd s μ) (X := fun y => ‖y‖ ^ 2) (d := 1.5 * s + ‖μ‖ ^ 2) (by fun_prop) (fun _ => sq_nonneg _) (n0.integ _) ((nice_r0 _).integ _)
    (Φ := fun t => exp (-(t * ‖μ‖ ^ 2 / (1 + t * s))) / p32 (1 + t * s))
    (fun t ht => by simp only [nd_tilt hs ht]; rw [integral_const_mul, int_nd (by positivity), mul_one]) le_rfl
    (((((hasDerivAt_id' 0).mul_const _).fun_div (d_one s) (by simp)).fun_neg.exp.fun_div
      ((d_one s).fun_mul ((d_one s).sqrt (by simp))) (by simp)).congr_deriv (by simp; /-> ⊢ -‖μ‖ ^ 2 - (s + s / 2) = -‖μ‖ ^ 2 + -(1.5 * s) -/ ring))
  --> this : ∫ (x : Space), nd s μ x * ‖x‖ ^ 2 * rexp (-(0 * ‖x‖ ^ 2)) = 1.5 * s + ‖μ‖ ^ 2
  simpa using this

lemma nd_R {s : ℝ} (hs : 0 < s) (μ : Space) : ∫ y, nd s μ y * ‖y‖ = rR s (‖μ‖ ^ 2) := by
  have n0 := nice_nd hs μ
  --> n0 : Nice (nd s μ)
  have n1 := nice_r0 (nd s μ)
  --> n1 : Nice fun y => nd s μ y * ‖y‖ ^ 2
  have dw := (d_one s).fun_inv (by simp)
  --> dw : HasDerivAt (fun i => (1 + i * s)⁻¹) (-s / (1 + 0 * s) ^ 2) 0
  have := laplace (f := fun y => nd s μ y / ‖y‖) (X := fun y => ‖y‖ ^ 2) (d := rR s (‖μ‖ ^ 2)) (by fun_prop) (fun _ => sq_nonneg _) (int_inv _)
    (by simp only [div_mul_eq_mul_div]; /-> ⊢ Integrable (fun x => nd s μ x * ‖x‖ ^ 2 / ‖x‖) volume -/ exact int_inv _)
    (Φ := fun t => 2 / √(π * s) * (exp (-(t * ‖μ‖ ^ 2 / (1 + t * s))) * (1 + t * s)⁻¹ * F0 (‖μ‖ ^ 2 / s * (1 + t * s)⁻¹)))
    (fun t ht => ?_) le_rfl
    (((((((hasDerivAt_id' 0).mul_const _).fun_div (d_one s) (by simp)).fun_neg.exp.fun_mul dw).fun_mul
      (d_F0 _ dw (by simp))).const_mul _).congr_deriv (by simp [rR]; /-> ⊢ 2 / √(π * s) * ((-‖μ‖ ^ 2 + -s) * F0 (‖μ‖ ^ 2 / s) + -((rexp (-(‖μ‖ ^ 2 / s)) - F0 (‖μ‖ ^ 2 / s)) / 2 * s)) = -(((s + 2 * ‖μ‖ ^ 2) * F0 (‖μ‖ ^ 2 / s) + s * rexp (-(‖μ‖ ^ 2 / s))) / √(π * s)) -/ ring))
  --> this : ∫ (x : Space), nd s μ x / ‖x‖ * ‖x‖ ^ 2 * rexp (-(0 * ‖x‖ ^ 2)) = rR s (‖μ‖ ^ 2)
  · rw [← this]; congr 1; ext y
    --> y : Space  ⊢ nd s μ y * ‖y‖ = nd s μ y / ‖y‖ * ‖y‖ ^ 2 * rexp (-(0 * ‖y‖ ^ 2))
    by_cases h : ‖y‖ = 0 <;> simp [h]; /-> h : ¬‖y‖ = 0  ⊢ nd s μ y * ‖y‖ = nd s μ y / ‖y‖ * ‖y‖ ^ 2 -/ field_simp
  --> t : ℝ;  ht : 0 ≤ t
  --> ⊢ ∫ (x : Space), nd s μ x / ‖x‖ * rexp (-(t * ‖x‖ ^ 2)) = 2 / √(π * s) * (rexp (-(t * ‖μ‖ ^ 2 / (1 + t * s))) * (1 + t * s)⁻¹ * F0 (‖μ‖ ^ 2 / s * (1 + t * s)⁻¹))
  have hp : 0 < 1 + t * s := by positivity
  simp only [div_mul_eq_mul_div (nd _ _ _), nd_tilt hs ht, mul_div_assoc _ (nd _ _ _)]
  --> ⊢ ∫ (x : Space), rexp (-(t * ‖μ‖ ^ 2 / (1 + t * s))) / p32 (1 + t * s) * (nd (s / (1 + t * s)) ((1 + t * s)⁻¹ • μ) x / ‖x‖) = …
  rw [integral_const_mul, nd_W (by positivity), rW, norm_smul, norm_of_nonneg (by positivity), ← mul_div_assoc π, sqrt_div (by positivity), p32]
  --> ⊢ rexp (-(t * ‖μ‖ ^ 2 / (1 + t * s))) / ((1 + t * s) * √(1 + t * s)) * (2 / (√(π * s) / √(1 + t * s)) * F0 (((1 + t * s)⁻¹ * ‖μ‖) ^ 2 / (s / (1 + t * s)))) = …
  field_simp

def lap (f : F1) : F1 := -∑ c, pd (ee c) (pd (ee c) f)
instance (f : F1) [Nice f] : Nice (lap f) := by unfold lap; /-> ⊢ Nice (-∑ c, pd (ee c) (pd (ee c) f)) -/ infer_instance
lemma LL_f1 (f : F1) : LL 0 (f1 f) = f1 (lap f) := by ext x; /-> x : Cf 1  ⊢ LL 0 (f1 f) x = f1 (lap f) x -/ simp [LL, lap, DD_f1, f1]
lemma k1_lap (f g : F1) [Nice f] [Nice g] : k1 f g = ip f (lap g) := by rw [← kin_f1, kin_LL, LL_f1, ip_f1]
lemma lap_lin : Lin lap := by
  have h := Lin.sums univ fun c : Fin 3 => (pd_lin (ee c)).comp (pd_lin (ee c)) fun _ _ => inferInstance
  --> h : Lin fun f => ∑ i, pd (ee i) (pd (ee i) f)
  exact ⟨fun f g _ _ => by simp only [lap, h.add, neg_add], fun c f => by simp only [lap, h.smul, smul_neg]⟩

lemma lap_nd {s : ℝ} (hs : 0 < s) (μ y : Space) : lap (nd s μ) y = nd s μ y * (6 / s - 4 / s ^ 2 * ‖y - μ‖ ^ 2) := by
  have d1 : ∀ c y, HasDerivAt (fun t : ℝ => nd s μ (y + t • ee c)) (-2 / s * (nd s μ y * (y - μ) c)) 0 := fun c y => by
    --> c : Fin 3  ⊢ HasDerivAt (fun t => nd s μ (y + t • ee c)) (-2 / s * (nd s μ y * (y - μ).ofLp c)) 0
    simp only [nd, nv, add_sub_right_comm]
    --> ⊢ HasDerivAt (fun t => rexp (-‖y - μ + t • ee c‖ ^ 2 / s) / p32 (π * s)) (-2 / s * (rexp (-‖y - μ‖ ^ 2 / s) / p32 (π * s) * (y - μ).ofLp c)) 0
    exact (((d_nsq (y - μ) c).fun_neg.div_const s).exp.div_const _).congr_deriv (by simp; /-> ⊢ rexp (-‖y - μ‖ ^ 2 / s) * (-(2 * (y.ofLp c - μ.ofLp c)) / s) / p32 (π * s) = -2 / s * (… * (y.ofLp c - μ.ofLp c)) -/ ring)
  have d2 : ∀ c, pd (ee c) (pd (ee c) (nd s μ)) y = nd s μ y * (4 / s ^ 2 * (y - μ) c ^ 2 - 2 / s) := fun c => by
    --> c : Fin 3  ⊢ pd (ee c) (pd (ee c) (nd s μ)) y = nd s μ y * (4 / s ^ 2 * (y - μ).ofLp c ^ 2 - 2 / s)
    simp only [pd, (d1 _ _).deriv, add_sub_right_comm]
    --> ⊢ deriv (fun t => -2 / s * (nd s μ (y + t • ee c) * (y - μ + t • ee c).ofLp c)) 0 = …
    rw [(((d1 c y).fun_mul (d_co (y - μ) c c)).const_mul _).deriv]; simp; /-> ⊢ -2 / s * (-2 / s * (nd s μ y * (y.ofLp c - μ.ofLp c)) * (y.ofLp c - μ.ofLp c) + nd s μ y) = nd s μ y * (4 / s ^ 2 * (y.ofLp c - μ.ofLp c) ^ 2 - 2 / s) -/ ring
  simp only [lap, Fin.sum_univ_three, Pi.neg_apply, Pi.add_apply, d2, nsq]; /-> ⊢ -(nd s μ y * (4 / s ^ 2 * (y - μ).ofLp 0 ^ 2 - 2 / s) + nd s μ y * (4 / s ^ 2 * (y - μ).ofLp 1 ^ 2 - 2 / s) + nd s μ y * (4 / s ^ 2 * (y - μ).ofLp 2 ^ 2 - 2 / s)) = nd s μ y * (6 / s - 4 / s ^ 2 * ((y - μ).ofLp 0 ^ 2 + (y - μ).ofLp 1 ^ 2 + (y - μ).ofLp 2 ^ 2)) -/ ring

def pot (x : Space) (f : F1) : ℝ := ∫ y, f y / ‖y - x‖
lemma pot_eq (x : Space) (f : F1) : pot x f = ∫ y, sh x f y / ‖y‖ := by rw [pot, ← integral_add_right_eq_self _ x]; /-> ⊢ ∫ (x_1 : Space), f (x_1 + x) / ‖x_1 + x - x‖ ∂volume = ∫ (y : Space), sh x f y / ‖y‖ -/ simp [sh]
lemma pot_lin (x : Space) : Lin (pot x) := by
  refine ⟨fun f g _ _ => ?_, fun c f => by simp [pot, mul_div_assoc, integral_const_mul]⟩
  --> f g : Space → ℝ;  x✝¹ : Nice f;  x✝ : Nice g  ⊢ pot x (f + g) = pot x f + pot x g
  simp only [pot_eq]; rw [← integral_add (int_inv _) (int_inv _)]; /-> ⊢ ∫ (y : Space), sh x (f + g) y / ‖y‖ = ∫ (a : Space), sh x f a / ‖a‖ + sh x g a / ‖a‖ -/ simp [sh, add_div]
lemma nd_shift (s : ℝ) (μ x y : Space) : nd s μ (y + x) = nd s (μ - x) y := by simp only [nd, sub_sub_eq_add_sub]

lemma green_nd {s : ℝ} (hs : 0 < s) (μ x : Space) : pot x (lap (nd s μ)) = 4 * π * nd s μ x := by
  rw [show nd s μ x = nv s (‖μ - x‖ ^ 2) by rw [nd, norm_sub_rev]]
  --> ⊢ pot x (lap (nd s μ)) = 4 * π * nv s (‖μ - x‖ ^ 2)
  simp only [pot_eq, sh, lap_nd hs, nd_shift, ← sub_sub_eq_add_sub]
  --> ⊢ ∫ (y : Space), nd s (μ - x) y * (6 / s - 4 / s ^ 2 * ‖y - (μ - x)‖ ^ 2) / ‖y‖ = 4 * π * nv s (‖μ - x‖ ^ 2)
  generalize μ - x = μ
  --> ⊢ ∫ (y : Space), nd s μ y * (6 / s - 4 / s ^ 2 * ‖y - μ‖ ^ 2) / ‖y‖ = 4 * π * nv s (‖μ‖ ^ 2)
  have n0 := nice_nd hs μ
  --> n0 : Nice (nd s μ)
  have n1 := nice_r2 (nd s μ) μ
  --> n1 : Nice fun y => nd s μ y * ‖y - μ‖ ^ 2
  have I : Integrable fun y => nd s μ y / ‖y‖ * ‖y - μ‖ ^ 2 := by simp only [div_mul_eq_mul_div]; /-> ⊢ Integrable (fun y => nd s μ y * ‖y - μ‖ ^ 2 / ‖y‖) volume -/ exact int_inv _
  have := laplace (f := fun y => nd s μ y / ‖y‖) (by fun_prop) (fun _ => sq_nonneg _) (int_inv _) I
    (Φ := fun t => 2 / √(π * s) * (F0 (‖μ‖ ^ 2 / s * (1 + t * s)) / (1 + t * s))) (fun t ht => ?_) le_rfl
    ((((d_F0 _ (d_one s) (by simp)).fun_div (d_one s) (by simp)).const_mul _).congr_deriv (neg_neg _).symm)
  --> this : ∫ (x : Space), nd s μ x / ‖x‖ * ‖x - μ‖ ^ 2 * rexp (-(0 * ‖x - μ‖ ^ 2)) = -(2 / √(π * s) * (((rexp (-(‖μ‖ ^ 2 / s)) - F0 (‖μ‖ ^ 2 / s)) / 2 * s * (1 + 0 * s) - F0 (‖μ‖ ^ 2 / s * (1 + 0 * s)) * s) / (1 + 0 * s) ^ 2))
  · simp only [zero_mul, neg_zero, exp_zero, mul_one, add_zero] at this
    --> this : ∫ (x : Space), nd s μ x / ‖x‖ * ‖x - μ‖ ^ 2 = -(2 / √(π * s) * ((… - F0 (‖μ‖ ^ 2 / s) * s) / 1 ^ 2))
    refine (((HasI.times ⟨int_inv _, nd_W hs μ⟩ (6 / s)).sub (HasI.times ⟨I, this⟩ (4 / s ^ 2))).congr (fun y => by ring) ?_).2
    --> ⊢ 4 * π * nv s (‖μ‖ ^ 2) = 6 / s * rW s (‖μ‖ ^ 2) - 4 / s ^ 2 * -(2 / √(π * s) * (((rexp (-(‖μ‖ ^ 2 / s)) - F0 (‖μ‖ ^ 2 / s)) / 2 * s - F0 (‖μ‖ ^ 2 / s) * s) / 1 ^ 2))
    simp only [rW, nv, p32, neg_div]; field_simp; /-> ⊢ 4 * rexp (-(‖μ‖ ^ 2 / s)) = 6 * 2 * F0 (‖μ‖ ^ 2 / s) - -(4 * (rexp (-(‖μ‖ ^ 2 / s)) - F0 (‖μ‖ ^ 2 / s) - 2 * F0 (‖μ‖ ^ 2 / s))) -/ ring
  --> t : ℝ;  ht : 0 ≤ t
  --> ⊢ ∫ (x : Space), nd s μ x / ‖x‖ * rexp (-(t * ‖x - μ‖ ^ 2)) = 2 / √(π * s) * (F0 (‖μ‖ ^ 2 / s * (1 + t * s)) / (1 + t * s))
  have hp : 0 < 1 + t * s := by positivity
  have e : ∀ y, nd s μ y / ‖y‖ * exp (-(t * ‖y - μ‖ ^ 2)) = (p32 (1 + t * s))⁻¹ * (nd (s / (1 + t * s)) μ y / ‖y‖) := fun y => by
    --> y : Space
    --> ⊢ nd s μ y / ‖y‖ * rexp (-(t * ‖y - μ‖ ^ 2)) = (p32 (1 + t * s))⁻¹ * (nd (s / (1 + t * s)) μ y / ‖y‖)
    have := nd_tilt hs ht 0 (y - μ)
    --> this : nd s 0 (y - μ) * rexp (-(t * ‖y - μ‖ ^ 2)) = rexp (-(t * ‖0‖ ^ 2 / (1 + t * s))) / p32 (1 + t * s) * nd (s / (1 + t * s)) ((1 + t * s)⁻¹ • 0) (y - μ)
    simp [nd] at this; simp only [nd]; /-> this : nv s (‖y - μ‖ ^ 2) * rexp (-(t * ‖y - μ‖ ^ 2)) = (p32 (1 + t * s))⁻¹ * nv (s / (1 + t * s)) (‖y - μ‖ ^ 2)  ⊢ nv s (‖y - μ‖ ^ 2) / ‖y‖ * rexp (-(t * ‖y - μ‖ ^ 2)) = (p32 (1 + t * s))⁻¹ * (nv (s / (1 + t * s)) (‖y - μ‖ ^ 2) / ‖y‖) -/ linear_combination this / ‖y‖
  simp only [e]
  --> ⊢ ∫ (x : Space), (p32 (1 + t * s))⁻¹ * (nd (s / (1 + t * s)) μ x / ‖x‖) = …
  rw [integral_const_mul, nd_W (by positivity), rW, ← mul_div_assoc π, sqrt_div (by positivity), p32]; /-> ⊢ ((1 + t * s) * √(1 + t * s))⁻¹ * (2 / (√(π * s) / √(1 + t * s)) * F0 (‖μ‖ ^ 2 / (s / (1 + t * s)))) = … -/ field_simp

lemma nd_rad {s t : ℝ} (hs : 0 < s) (ht : 0 < t) (μ ν R : Space) (F : F1) :
    ∫ y, nd s μ y * nd t ν y * F (y - R) = nv (s + t) (‖μ - ν‖ ^ 2) * ∫ y, nd (s * t / (s + t)) (μ + (s / (s + t)) • (ν - μ) - R) y * F y := by
  rw [← integral_add_right_eq_self _ R]
  --> ⊢ ∫ (x : Space), nd s μ (x + R) * nd t ν (x + R) * F (x + R - R) ∂volume = …
  simp only [nd_mul hs ht, mul_assoc (nv _ _), integral_const_mul, add_sub_cancel_right]; /-> ⊢ nv (s + t) (‖μ - ν‖ ^ 2) * ∫ (a : Space), nd (s * t / (s + t)) (μ + (s / (s + t)) • (ν - μ)) (a + R) * F a ∂volume = … -/ simp only [nd_shift]

lemma nd_ip {s t : ℝ} (hs : 0 < s) (ht : 0 < t) (μ ν : Space) : ip (nd s μ) (nd t ν) = nv (s + t) (‖μ - ν‖ ^ 2) := by
  simp only [ip, nd_mul hs ht]; /-> ⊢ ∫ (x : Space), nv (s + t) (‖μ - ν‖ ^ 2) * nd (s * t / (s + t)) (μ + (s / (s + t)) • (ν - μ)) x = nv (s + t) (‖μ - ν‖ ^ 2) -/ rw [integral_const_mul, int_nd (by positivity), mul_one]

lemma nd_k1 {s t : ℝ} (hs : 0 < s) (ht : 0 < t) (μ ν : Space) :
    k1 (nd s μ) (nd t ν) = nv (s + t) (‖μ - ν‖ ^ 2) * ((6 - 4 * (‖μ - ν‖ ^ 2 / (s + t))) / (s + t)) ∧
    ip (lap (nd s μ)) (lap (nd t ν)) = nv (s + t) (‖μ - ν‖ ^ 2) * ((60 - 80 * (‖μ - ν‖ ^ 2 / (s + t)) + 16 * (‖μ - ν‖ ^ 2 / (s + t)) ^ 2) / (s + t) ^ 2) := by
  have := nice_nd hs μ
  --> this : Nice (nd s μ)
  have := nice_nd ht ν
  --> this : Nice (nd t ν)
  have e : ∀ u : ℝ, Matrix.diagonal (Pi.single 0 u) = m1 u := fun u => by unfold m1; congr 1; ext i; /-> u : ℝ;  i : Fin 1  ⊢ Pi.single 0 u i = u -/ simp [Subsingleton.elim i 0]
  have g : ∀ u : ℝ, gr (m1 u) ((fun _ => μ) - fun _ => ν) = exp (-(‖μ - ν‖ ^ 2 / u) / 4) / p32 (4 * π * u) := fun u => by
    --> u : ℝ  ⊢ gr (m1 u) ((fun x => μ) - fun x => ν) = rexp (-(‖μ - ν‖ ^ 2 / u) / 4) / p32 (4 * π * u)
    rw [gr, m1_inv, m1_qf, m1_det, pow_one, inv_mul_eq_div]; /-> ⊢ rexp (-(‖((fun x => μ) - fun x => ν) 0‖ ^ 2 / u) / 4) / p32 (4 * π * u) = … -/ rfl
  --> g : ∀ (u : ℝ), gr (m1 u) ((fun x => μ) - fun x => ν) = rexp (-(‖μ - ν‖ ^ 2 / u) / 4) / p32 (4 * π * u)
  obtain ⟨h1, h2⟩ := fa_mom (m1_pd (s := s / 4) (by positivity)) (m1_pd (s := t / 4) (by positivity)) (fun _ => μ) (fun _ => ν) 0
    (D := s / 4 + t / 4) (D' := 1) (N := ‖μ - ν‖ ^ 2) (N' := 0) (by positivity) zero_le_one fun u _ => by simp [e, m1_add, g]
  --> h1 : HasI (fun k => fa (m1 (s / 4)) (fun x => μ) k * fa (m1 (t / 4)) (fun x => ν) k * ‖k 0‖ ^ 2) (cP 1 * gr (m1 (s / 4) + m1 (t / 4)) ((fun x => μ) - fun x => ν) * (1.5 * 1 / (s / 4 + t / 4) + (0 * (s / 4 + t / 4) - ‖μ - ν‖ ^ 2 * 1) / (4 * (s / 4 + t / 4) ^ 2)))
  --> h2 : HasI (fun k => fa (m1 (s / 4)) (fun x => μ) k * fa (m1 (t / 4)) (fun x => ν) k * ‖k 0‖ ^ 2 * ‖k 0‖ ^ 2) (cP 1 * gr (m1 (s / 4) + m1 (t / 4)) ((fun x => μ) - fun x => ν) * ((1.5 * 1 / (s / 4 + t / 4) + (0 * (s / 4 + t / 4) - ‖μ - ν‖ ^ 2 * 1) / (4 * (s / 4 + t / 4) ^ 2)) ^ 2 + 1.5 * (1 / (s / 4 + t / 4)) ^ 2 + (0 * (s / 4 + t / 4) - ‖μ - ν‖ ^ 2 * 1) * 1 / (2 * (s / 4 + t / 4) ^ 3)))
  have g2 : gr (m1 (s / 4) + m1 (t / 4)) ((fun _ => μ) - fun _ => ν) = nv (s + t) (‖μ - ν‖ ^ 2) := by
    rw [m1_add, g, nv]; /-> ⊢ rexp (-(‖μ - ν‖ ^ 2 / (s / 4 + t / 4)) / 4) / p32 (4 * π * (s / 4 + t / 4)) = rexp (-‖μ - ν‖ ^ 2 / (s + t)) / p32 (π * (s + t)) -/ congr 2 <;> field_simp
  --> g2 : gr (m1 (s / 4) + m1 (t / 4)) ((fun x => μ) - fun x => ν) = nv (s + t) (‖μ - ν‖ ^ 2)
  have := cP_pos 1
  --> this : 0 < cP 1
  rw [k1_lap, ← ip_f1, ← ip_f1, ← LL_f1, ← LL_f1, ← fp_HT, ← fp_HT]
  --> ⊢ fp (f1 (nd s μ)) (HT (LL 0 (f1 (nd t ν)))) = … ∧ fp (LL 0 (f1 (nd s μ))) (HT (LL 0 (f1 (nd t ν)))) = …
  simp only [fp, ip, HT_LL, HT_nd hs, HT_nd ht, div_eq_iff this.ne']
  --> ⊢ ∫ (x : Cf 1), fa (m1 (s / 4)) (fun x => μ) x * (fa (m1 (t / 4)) (fun x => ν) x * ‖x 0‖ ^ 2) = … * cP 1 ∧ ∫ (x : Cf 1), fa (m1 (s / 4)) (fun x => μ) x * ‖x 0‖ ^ 2 * (fa (m1 (t / 4)) (fun x => ν) x * ‖x 0‖ ^ 2) = … * cP 1
  constructor
  --> ⊢ ∫ (x : Cf 1), fa (m1 (s / 4)) (fun x => μ) x * (fa (m1 (t / 4)) (fun x => ν) x * ‖x 0‖ ^ 2) = nv (s + t) (‖μ - ν‖ ^ 2) * ((6 - 4 * (‖μ - ν‖ ^ 2 / (s + t))) / (s + t)) * cP 1
  · exact (h1.congr (fun k => by ring) (by rw [g2]; field_simp; ring)).2
  --> ⊢ ∫ (x : Cf 1), fa (m1 (s / 4)) (fun x => μ) x * ‖x 0‖ ^ 2 * (fa (m1 (t / 4)) (fun x => ν) x * ‖x 0‖ ^ 2) = nv (s + t) (‖μ - ν‖ ^ 2) * ((60 - 80 * (‖μ - ν‖ ^ 2 / (s + t)) + 16 * (‖μ - ν‖ ^ 2 / (s + t)) ^ 2) / (s + t) ^ 2) * cP 1
  · exact (h2.congr (fun k => by ring) (by rw [g2]; field_simp; ring)).2

/-- The Coulomb form on densities. -/
def cf (f g : F1) : ℝ := ∫ x : Cf 2, tp f g x / ‖x 0 - x 1‖
lemma cf_int (f g : F1) [Nice f] [Nice g] : Integrable fun x : Cf 2 => tp f g x / ‖x 0 - x 1‖ := int_R (isR_v (by decide)) _
lemma cf_bil : Bil cf := by
  refine ⟨fun f g => ?_, fun f _ => ⟨fun g h _ _ => ?_, fun c g => ?_⟩⟩
  --> f g : Space → ℝ  ⊢ cf f g = cf g f
  · rw [cf, ← int_pm (σ := ![1, 0]) (by decide)]; /-> ⊢ ∫ (x : Cf (Nat.succ 0).succ), pm ![1, 0] (fun x => tp f g x / ‖x 0 - x 1‖) x = cf g f -/ simp [cf, pm, tp, mul_comm, norm_sub_rev]
  --> f : Space → ℝ;  x✝² : Nice f;  g h : Space → ℝ;  x✝¹ : Nice g;  x✝ : Nice h
  --> ⊢ cf f (g + h) = cf f g + cf f h
  · simp only [cf, (tp_r f).add, Pi.add_apply, add_div]; /-> ⊢ ∫ (x : Cf 2), tp f g x / ‖x 0 - x 1‖ + tp f h x / ‖x 0 - x 1‖ = (∫ (x : Cf 2), tp f g x / ‖x 0 - x 1‖) + ∫ (x : Cf 2), tp f h x / ‖x 0 - x 1‖ -/ exact integral_add (cf_int _ _) (cf_int _ _)
  --> f : Space → ℝ;  x✝ : Nice f;  c : ℝ;  g : Space → ℝ  ⊢ cf f (c • g) = c • cf f g
  · simp [cf, (tp_r f).smul, mul_div_assoc, integral_const_mul]
lemma ww_tp (p q f g : F1) : ww 0 1 (tp p q) (tp f g) = cf (p * f) (q * g) := by
  simp only [ww, cou, cf, tp, Pi.mul_apply, mul_mul_mul_comm (p _)]
lemma cf_pot (f g : F1) [Nice f] [Nice g] : cf f g = ∫ x, f x * pot x g := by
  rw [cf, (sl 0).fub (cf_int f g)]; congr 1; ext x
  --> x : Space  ⊢ ∫ (z : Cf 1), tp f g ((sl 0).j x z) / ‖(sl 0).j x z 0 - (sl 0).j x z 1‖ = f x * pot x g
  rw [pot, ← integral_const_mul, ← int_f1]; congr 1; ext z
  --> z : Cf 1  ⊢ tp f g ((sl 0).j x z) / ‖(sl 0).j x z 0 - (sl 0).j x z 1‖ = f x * (g (z 0) / ‖z 0 - x‖)
  simp [tp, sl, mul_div_assoc, norm_sub_rev]

lemma cf_nonneg (f : F1) (h : Nice f) : 0 ≤ cf f f := by
  rw [cf, inv_rep (Nice.cont _).measurable (by fun_prop) ((ae_R (isR_v (i := (0 : Fin 2)) (j := 1) (by decide))).mono fun x h => by positivity) (cf_int f f)]
  --> ⊢ 0 ≤ 2 / √π * ∫ (u : ℝ) in Set.Ioi 0, ∫ (x : Cf 2), tp f f x * rexp (-(u ^ 2 * ‖x 0 - x 1‖ ^ 2))
  refine mul_nonneg (by positivity) (setIntegral_nonneg measurableSet_Ioi fun u (hu : 0 < u) => ?_)
  --> u : ℝ;  hu : 0 < u  ⊢ 0 ≤ ∫ (x : Cf 2), tp f f x * rexp (-(u ^ 2 * ‖x 0 - x 1‖ ^ 2))
  obtain ⟨s, hs, e⟩ : ∃ s : ℝ, 0 < s ∧ u ^ 2 = (s + s)⁻¹ := ⟨(u ^ 2)⁻¹ / 2, by positivity, by simp⟩
  have hp := p32_pos (x := π * (s + s)) (by positivity)
  --> hp : 0 < p32 (π * (s + s))
  have e1 : ∀ x : Cf 2, tp f f x * exp (-(u ^ 2 * ‖x 0 - x 1‖ ^ 2)) = p32 (π * (s + s)) * ∫ z, tp f f x * (nd s (x 0) z * nd s (x 1) z) := fun x => by
    --> x : Cf 2  ⊢ … = p32 (π * (s + s)) * ∫ (z : Space), tp f f x * (nd s (x 0) z * nd s (x 1) z)
    rw [integral_const_mul, ← ip, nd_ip hs hs, nv, e]; generalize p32 _ = Z at hp; /-> Z : ℝ;  hp : 0 < Z  ⊢ tp f f x * rexp (-((s + s)⁻¹ * ‖x 0 - x 1‖ ^ 2)) = Z * (tp f f x * (rexp (-‖x 0 - x 1‖ ^ 2 / (s + s)) / Z)) -/ field_simp
  simp only [e1]; rw [integral_const_mul, integral_integral_swap]
  --> ⊢ 0 ≤ p32 (π * (s + s)) * ∫ (y : Space) (x : Cf 2), tp f f x * (nd s (x 0) y * nd s (x 1) y)
  · refine mul_nonneg hp.le (integral_nonneg fun z => ?_)
    --> z : Space  ⊢ 0 z ≤ ∫ (x : Cf 2), tp f f x * (nd s (x 0) z * nd s (x 1) z)
    exact (mul_self_nonneg _).trans_eq (ip_tp f f (fun y => nd s y z) fun y => nd s y z).symm
  --> ⊢ Integrable (uncurry fun a z => tp f f a * (nd s (a 0) z * nd s (a 1) z)) (volume.prod volume)
  have hc := Nice.cont (tp f f)
  --> hc : Continuous (tp f f)
  refine (integrable_prod_iff (Continuous.aestronglyMeasurable (by unfold uncurry nd nv; fun_prop))).2 ⟨ae_of_all _ fun x => ?_, ?_⟩
  --> x : Cf 2
  --> ⊢ Integrable (fun y => uncurry (fun a z => tp f f a * (nd s (a 0) z * nd s (a 1) z)) (x, y)) volume
  · have := nice_nd hs; /-> this : ∀ (μ : Space), Nice (nd s μ) -/ exact (L2.imul (nd s (x 0)) (nd s (x 1))).const_mul (tp f f x)
  --> ⊢ Integrable (fun x => ∫ (y : Space), ‖uncurry (fun a z => …) (x, y)‖) volume
  · simp only [uncurry, norm_mul, norm_of_nonneg (nd_pos hs _ _).le, integral_const_mul]
    --> ⊢ Integrable (fun x => ‖tp f f x‖ * ∫ (a : Space), nd s (x 0) a * nd s (x 1) a) volume
    change Integrable fun x : Cf 2 => _ * ip _ _
    --> ⊢ Integrable (fun x => ‖tp f f x‖ * ip (nd s (x 0)) (nd s (x 1))) volume
    simp only [nd_ip hs hs, nv, ← mul_div_assoc]
    --> ⊢ Integrable (fun x => ‖tp f f x‖ * rexp (-‖x 0 - x 1‖ ^ 2 / (s + s)) / p32 (π * (s + s))) volume
    refine ((Nice.integ _ _).norm.mul_bdd (c := 1) (Continuous.aestronglyMeasurable (by fun_prop)) (ae_of_all _ fun x => ?_)).div_const _
    --> x : Cf 2  ⊢ ‖rexp (-‖x 0 - x 1‖ ^ 2 / (s + s))‖ ≤ 1
    rw [norm_of_nonneg (exp_pos _).le, exp_le_one_iff, neg_div, neg_nonpos]; /-> ⊢ 0 ≤ ‖x 0 - x 1‖ ^ 2 / (s + s) -/ positivity

def Green (v : F1) : Prop := ∀ x, pot x (lap v) = 4 * π * v x
def pe (r v : F1) : ℝ := √(cf r r - 2 * ip r v + k1 v v / (4 * π))
lemma Green.rho {v : F1} [Nice v] (h : Green v) : ∃ t, Nice t ∧ (∀ (f : F1) [Nice f], cf f t = ip f v) ∧ ∀ (f : F1) [Nice f], ip t f = k1 f v / (4 * π) := by
  refine ⟨(4 * π)⁻¹ • lap v, inferInstance, fun f _ => ?_, fun f _ => ?_⟩
  --> f : Space → ℝ;  x✝ : Nice f  ⊢ cf f ((4 * π)⁻¹ • lap v) = ip f v
  · rw [cf_pot, ip]; congr 1; ext x; rw [(pot_lin x).smul, h x, smul_eq_mul]; /-> x : Space  ⊢ f x * ((4 * π)⁻¹ * (4 * π * v x)) = f x * v x -/ field_simp
  --> f : Space → ℝ;  x✝ : Nice f  ⊢ ip ((4 * π)⁻¹ • lap v) f = k1 f v / (4 * π)
  · rw [smul_ip, ip_comm, k1_lap]; /-> ⊢ (4 * π)⁻¹ * ip f (lap v) = ip f (lap v) / (4 * π) -/ ring

lemma poisson {v : F1} [Nice v] (h : Green v) (f r : F1) [Nice f] [Nice r] : |cf f r - ip f v| ≤ √(cf f f) * pe r v := by
  obtain ⟨t, _, h1, h2⟩ := h.rho
  --> t : Space → ℝ;  left✝ : Nice t;  h1 : ∀ (f : Space → ℝ) [Nice f], cf f t = ip f v
  --> h2 : ∀ (f : Space → ℝ) [Nice f], ip t f = k1 f v / (4 * π)
  have := cf_bil.cs cf_nonneg f (r - t)
  --> this : |cf f (r - t)| ≤ √(cf f f) * √(cf (r - t) (r - t))
  rwa [cf_bil.sub2, cf_bil.subr, h1, h1, h1, h2] at this

lemma poisson2 {v w : F1} [Nice v] [Nice w] (h : Green v) (k : Green w) (r f : F1) [Nice f] [Nice r] :
    |cf r f - (ip r w + ip f v - k1 w v / (4 * π))| ≤ pe r v * pe f w := by
  obtain ⟨t, _, h1, h2⟩ := h.rho
  --> t : Space → ℝ;  left✝ : Nice t;  h1 : ∀ (f : Space → ℝ) [Nice f], cf f t = ip f v
  --> h2 : ∀ (f : Space → ℝ) [Nice f], ip t f = k1 f v / (4 * π)
  obtain ⟨u, _, k1, k2⟩ := k.rho
  --> u : Space → ℝ;  left✝ : Nice u;  k1 : ∀ (f : Space → ℝ) [Nice f], cf f u = ip f w
  --> k2 : ∀ (f : Space → ℝ) [Nice f], ip u f = SiO.k1 f w / (4 * π)
  have := cf_bil.cs cf_nonneg (r - t) (f - u)
  --> this : |cf (r - t) (f - u)| ≤ √(cf (r - t) (r - t)) * √(cf (f - u) (f - u))
  --> ⊢ |cf r f - (ip r w + ip f v - SiO.k1 w v / (4 * π))| ≤ pe r v * pe f w
  rw [cf_bil.sub2, cf_bil.sub2, cf_bil.subr, cf_bil.subl, cf_bil.subl, cf_bil.symm t f] at this
  --> this : |cf r f - cf f t - (cf r u - cf t u)| ≤ √(cf r r - 2 * cf r t + cf t t) * √(cf f f - 2 * cf f u + cf u u)
  simp only [h1, k1, h2, k2] at this
  --> this : |cf r f - ip f v - (ip r w - SiO.k1 w v / (4 * π))| ≤ √(cf r r - 2 * ip r v + SiO.k1 v v / (4 * π)) * √(cf f f - 2 * ip f w + SiO.k1 w w / (4 * π))
  exact le_trans (le_of_eq (by congr 1; ring)) this

lemma cf_mar (G A : Fn (n + 1)) [Nice G] [Nice A] :
    √(cf ((sl 0).mar (G * A)) ((sl 0).mar (G * A))) ≤ nr G * √(2 * nr A * √(kin 0 A A)) := by
  have hp : ∀ x, |pot x ((sl 0).mar (G * A))| ≤ 2 * √(kin 0 A A) * nr G := fun x => by
    --> x : Space  ⊢ |pot x ((sl 0).mar (G * A))| ≤ 2 * √(kin 0 A A) * nr G
    refine le_trans (le_of_eq ?_) (cou_le (isR_c 0 x) A G)
    --> ⊢ |pot x ((sl 0).mar (G * A))| = |cou 0 (fun x_1 => x) A G|
    rw [(cou_bil (isR_c 0 x)).symm]; congr 1
    --> ⊢ pot x ((sl 0).mar (G * A)) = cou 0 (fun x_1 => x) G A
    refine Eq.trans ?_ ((sl 0).fub (int_R (isR_c 0 x) (G * A))).symm
    --> ⊢ pot x ((sl 0).mar (G * A)) = ∫ (y : Space) (z : Cf n), (G * A) ((sl 0).j y z) / ‖(sl 0).j y z 0 - x‖
    simp only [pot, Spl.mar, sl_ji, integral_div]
  have la : ∀ (F : Fn (n + 1)) [Nice F], L2 fun x => |F x| := fun F _ => ⟨(L2.mem (f := F)).abs⟩
  have na : ∀ F : Fn (n + 1), nr (fun x => |F x|) = nr F := fun F => by simp [nr, ip]
  have H := ((sl 0).sw.hasI (L2.imul (fun x => |G x|) fun x => |A x|)).times (2 * √(kin 0 A A) * nr G)
  --> H : HasI (fun z => 2 * √(kin 0 A A) * nr G * ∫ (y : Cf n), |G ((sl 0).sw.j y z)| * |A ((sl 0).sw.j y z)|) (2 * √(kin 0 A A) * nr G * ∫ (x : Cf (n + 1)), |G x| * |A x|)
  have := nr_nonneg G
  --> this : 0 ≤ nr G
  have := nr_nonneg A
  --> this : 0 ≤ nr A
  rw [sqrt_le_left (by positivity), mul_pow, sq_sqrt (by positivity), cf_pot]
  --> ⊢ ∫ (x : Space), (sl 0).mar (G * A) x * pot x ((sl 0).mar (G * A)) ≤ nr G ^ 2 * (2 * nr A * √(kin 0 A A))
  refine (le_norm_self _).trans ((norm_integral_le_of_norm_le H.1 (ae_of_all _ fun x => ?_)).trans ?_)
  --> x : Space
  --> ⊢ ‖…‖ ≤ 2 * √(kin 0 A A) * nr G * ∫ (y : Cf n), |G ((sl 0).sw.j y x)| * |A ((sl 0).sw.j y x)|
  · rw [norm_mul, mul_comm]
    --> ⊢ ‖pot x ((sl 0).mar (G * A))‖ * ‖(sl 0).mar (G * A) x‖ ≤ …
    exact mul_le_mul (hp x) ((norm_integral_le_integral_norm _).trans_eq (by simp [Spl.sw])) (norm_nonneg _) (by positivity)
  --> ⊢ ∫ (x : Space), 2 * √(kin 0 A A) * nr G * ∫ (y : Cf n), |G ((sl 0).sw.j y x)| * |A ((sl 0).sw.j y x)| ≤ …
  · rw [H.2]; change _ * ip _ _ ≤ _
    --> ⊢ (2 * √(kin 0 A A) * nr G * ip (fun x => |G x|) fun x => |A x|) ≤ nr G ^ 2 * (2 * nr A * √(kin 0 A A))
    grw [le_abs_self (ip _ _), ip_le, na, na]; /-> ⊢ 2 * √(kin 0 A A) * nr G * (nr G * nr A) ≤ nr G ^ 2 * (2 * nr A * √(kin 0 A A)) -/ exact le_of_eq (by ring)
end SiO
end

set_option autoImplicit false
set_option synthInstance.maxSize 4000
noncomputable section
namespace SiO
open MeasureTheory Real Finset Function Filter Topology
variable {n m r : ℕ}
def Ax (v : F1) : Prop := ∀ x y : Space, x 2 = y 2 → ‖x‖ = ‖y‖ → v x = v y

structure Orb where
  φ : ℕ → F1
  nice : ∀ m, Nice (φ m)
  orth : ∀ m l, ip (φ m) (φ l) = if min m 2 = min l 2 then 1 else 0
  ax : ∀ m, Ax (φ m)
  cl : ∀ m, φ (min m 2) = φ m
instance (O : Orb) (m) : Nice (O.φ m) := O.nice m
lemma Orb.one (O : Orb) (m) : ip (O.φ m) (O.φ m) = 1 := by simp [O.orth]
lemma Orb.nr (O : Orb) (m) : nr (O.φ m) = 1 := by simp [SiO.nr, O.one]

abbrev Lb := Option (Fin 4)
def osl (k : Fin 4) : List (Fin 4) := if k = 3 then [3] else [0, 1, 2]
def os (k : Fin 4) : Finset (Fin 4) := ⟨osl k, by revert k; /-> ⊢ ∀ (k : Fin 4), (↑(osl k)).Nodup -/ decide⟩
def labl (k : Fin 4) : List Lb := none :: (osl k).map some
def labs (k : Fin 4) : Finset Lb := ⟨labl k, by revert k; /-> ⊢ ∀ (k : Fin 4), (↑(labl k)).Nodup -/ decide⟩
lemma sum_labs {M : Type} [AddCommMonoid M] (k) (f : Lb → M) : ∑ o ∈ labs k, f o = f none + ∑ m ∈ os k, f (some m) := by
  simp [labs, labl, os, comp_def]
lemma mem_labs {k m} : some m ∈ labs k ↔ m ∈ os k := by revert k m; /-> ⊢ ∀ {k m : Fin 4}, some m ∈ labs k ↔ m ∈ os k -/ decide
lemma Orb.orth' (O : Orb) {k m l : Fin 4} (h : m ∈ os k) (h' : l ∈ os k) : ip (O.φ m) (O.φ l) = if m = l then 1 else 0 := by
  rw [O.orth]; refine if_congr ?_ rfl rfl; revert k m l; /-> ⊢ ∀ {k m l : Fin 4}, m ∈ os k → l ∈ os k → (min (↑m) 2 = min (↑l) 2 ↔ m = l) -/ decide

def PP (i : Fin n) (f : F1) (F : Fn n) : Fn n := fun x => (∫ y, F (update x i y) * f y) * f (x i)
lemma sl_upd (i : Fin (n + 1)) (x y) : (sl i).j y ((sl i).q x) = update x i y := Fin.insertNth_removeNth (α := fun _ => Space) i y x
lemma PP_eq (i : Fin (n + 1)) (f F) : PP i f F = (sl i).sw.ten ((sl i).sw.con F f) f := by
  ext x; simp only [PP, ← sl_upd]; /-> x : Cf (n + 1)  ⊢ (∫ (y : Space), F ((sl i).j y ((sl i).q x)) * f y) * f (x i) = (sl i).sw.ten ((sl i).sw.con F f) f x -/ rfl
instance (i : Fin n) (f F) [Nice f] [Nice F] : Nice (PP i f F) := by
  obtain _ | n := n
  --> i : Fin 0;  F : Cf 0 → ℝ
  · exact i.elim0
  --> i : Fin (n + 1);  F : Cf (n + 1) → ℝ
  rw [PP_eq]; /-> ⊢ Nice ((sl i).sw.ten ((sl i).sw.con F f) f) -/ infer_instance
lemma PP_lin (i : Fin n) (f) [Nice f] : Lin (PP i f) := by
  obtain _ | n := n
  --> i : Fin 0
  · exact i.elim0
  --> i : Fin (n + 1)
  rw [funext (PP_eq i f)]; /-> ⊢ Lin fun x => (sl i).sw.ten ((sl i).sw.con x f) f -/ exact ((sl i).sw.ten_l f).comp ((sl i).sw.con_l f) fun _ _ => inferInstance
lemma PP_sli (i : Fin (n + 1)) (f F z) : (sl i).sli (PP i f F) z = ip ((sl i).sli F z) f • f := by
  ext y; /-> y : Space  ⊢ (sl i).sli (PP i f F) z y = (ip ((sl i).sli F z) f • f) y -/ simp [PP_eq, Spl.sli, Spl.ten, Spl.con, Spl.sw, ip]
lemma PP_PP (i : Fin n) (f g F x) : PP i f (PP i g F) x = ip g f * ((∫ y, F (update x i y) * g y) * f (x i)) := by
  simp only [PP, update_idem, update_self, mul_assoc, integral_const_mul, ip]; /-> ⊢ … * ((∫ (a : Space), g a * f a) * f (x i)) = (∫ (x : Space), g x * f x) * ((∫ (y : Space), F (update x i y) * g y) * f (x i)) -/ ring
lemma PP_idem (i : Fin n) (f F) : PP i f (PP i f F) = ip f f • PP i f F := funext (PP_PP i f f F)
lemma PP_pm {σ : Fin m → Fin n} (h : Injective σ) (i f F) : pm σ (PP i f F) = PP (σ i) f (pm σ F) := by
  ext x; /-> x : Cf n  ⊢ pm σ (PP i f F) x = PP (σ i) f (pm σ F) x -/ simp only [pm, PP, update_comp_eq_of_injective' x h]
lemma PP_mul (i : Fin n) (f) (F a : Fn n) (h : ∀ x y, a (update x i y) = a x) : PP i f (F * a) = PP i f F * a := by
  ext x; /-> x : Cf n  ⊢ PP i f (F * a) x = (PP i f F * a) x -/ simp only [PP, Pi.mul_apply, h, mul_right_comm _ (a x), integral_mul_const]

lemma hasI_PP (i : Fin (n + 1)) (f F G) [Nice f] [Nice F] [Nice G] :
    HasI (fun z => ip ((sl i).sli F z) f * ip ((sl i).sli G z) f) (ip F (PP i f G)) :=
  ((sl i).hasIp F (PP i f G)).congr (fun z => by rw [PP_sli, ip_smul, mul_comm]) rfl

structure Loc (q : Fn n → Fn n → ℝ) (i : Fin n) : Prop where
  b : Bil q
  sa : ∀ f F G [Nice f] [Nice F] [Nice G], q (PP i f F) G = q F (PP i f G)

lemma loc_ip (i : Fin n) : Loc ip i := by
  obtain _ | n := n
  --> i : Fin 0
  · exact i.elim0
  --> i : Fin (n + 1)
  exact ⟨ip_bil, fun f F G _ _ _ => by rw [ip_comm, ← (hasI_PP i f F G).2, ← (hasI_PP i f G F).2]; /-> f : Space → ℝ;  F G : Cf (n + 1) → ℝ;  x✝² : Nice f;  x✝¹ : Nice F;  x✝ : Nice G  ⊢ ∫ (z : Cf n), (fun z => ip ((sl i).sli G z) f * ip ((sl i).sli F z) f) z = ∫ (z : Cf n), (fun z => ip ((sl i).sli F z) f * ip ((sl i).sli G z) f) z -/ simp only [mul_comm]⟩

lemma nice_ext {F G : Fn n} [Nice F] [Nice G] (h : ∀ (H : Fn n) [Nice H], ip F H = ip G H) : F = G := by
  have e : ip (F - G) (F - G) = 0 := by rw [sub_ip, h, sub_self]
  have := (Nice.cont ((F - G) * (F - G))).ae_eq_iff_eq volume continuous_zero |>.1
    ((integral_eq_zero_iff_of_nonneg (fun x => mul_self_nonneg _) (L2.imul (F - G) (F - G))).1 e)
  --> this : (F - G) * (F - G) = 0
  ext x; /-> x : Cf n  ⊢ F x = G x -/ simpa [sub_eq_zero] using congrFun this x

lemma DD_PP {i j : Fin n} (h : j ≠ i) (c f F) [Nice f] [Nice F] : DD j c (PP i f F) = PP i f (DD j c F) := by
  obtain _ | n := n
  --> i j : Fin 0;  F : Cf 0 → ℝ
  · exact i.elim0
  --> i j : Fin (n + 1);  F : Cf (n + 1) → ℝ
  obtain ⟨j, rfl⟩ := Fin.exists_succAbove_eq h
  --> j : Fin n;  h : i.succAbove j ≠ i
  --> ⊢ DD (i.succAbove j) c (PP i f F) = PP i f (DD (i.succAbove j) c F)
  rw [PP_eq, PP_eq, (sub_sl i).DD_ten, (sub_sl i).DD_con]

lemma loc_cou {i j : Fin n} {R} (h : j ≠ i) (h1 : IsR j R) (h2 : IsR i R) : Loc (cou j R) i := by
  obtain _ | n := n
  --> i j : Fin 0;  R : Cf 0 → Space
  · exact i.elim0
  --> i j : Fin (n + 1);  R : Cf (n + 1) → Space
  refine ⟨cou_bil h1, fun f F G _ _ _ => ?_⟩
  --> f : Space → ℝ;  F G : Cf (n + 1) → ℝ;  x✝² : Nice f;  x✝¹ : Nice F;  x✝ : Nice G
  --> ⊢ cou j R (PP i f F) G = cou j R F (PP i f G)
  have : ∀ (F G : Fn (n + 1)) [Nice F] [Nice G], cou j R F (PP i f G) = ∫ z, (sl i).sw.con F f z * (sl i).sw.con G f z / ‖(sl i).j 0 z j - R ((sl i).j 0 z)‖ := fun F G _ _ => by
    --> x✝³ : Nice F✝;  x✝² : Nice G✝
    --> ⊢ cou j R F (PP i f G) = ∫ (z : Cf n), (sl i).sw.con F f z * (sl i).sw.con G f z / ‖(sl i).j 0 z j - R ((sl i).j 0 z)‖
    have := (sl i).sw.adjw (fun z => ‖(sl i).j 0 z j - R ((sl i).j 0 z)‖) F ((sl i).sw.con G f) f
    --> this : Integrable (fun x => F x * (sl i).sw.ten ((sl i).sw.con G f) f x / ‖(sl i).j 0 ((sl i).sw.p x) j - R ((sl i).j 0 ((sl i).sw.p x))‖) volume → ∫ (x : Cf (n + 1)), F x * (sl i).sw.ten ((sl i).sw.con G f) f x / ‖(sl i).j 0 ((sl i).sw.p x) j - R ((sl i).j 0 ((sl i).sw.p x))‖ = ∫ (y : Cf n), (sl i).sw.con F f y * (sl i).sw.con G f y / ‖(sl i).j 0 y j - R ((sl i).j 0 y)‖
    simp only [show (sl i).sw.p = (sl i).q from rfl, sl_upd, h2.2, update_of_ne h, ← PP_eq] at this
    --> this : Integrable (fun x => F x * PP i f G x / ‖x j - R x‖) volume → ∫ (x : Cf (n + 1)), F x * PP i f G x / ‖x j - R x‖ = …
    exact this (int_R h1 (F * PP i f G))
  rw [(cou_bil h1).symm, this, this]; /-> ⊢ ∫ (z : Cf n), (sl i).sw.con G f z * (sl i).sw.con F f z / ‖(sl i).j 0 z j - R ((sl i).j 0 z)‖ = ∫ (z : Cf n), (sl i).sw.con F f z * (sl i).sw.con G f z / ‖(sl i).j 0 z j - R ((sl i).j 0 z)‖ -/ simp only [mul_comm]

lemma loc_ww {i j k : Fin n} (h : j ≠ k) (h1 : j ≠ i) (h2 : k ≠ i) : Loc (ww j k) i := loc_cou h1 (isR_v h) (isR_v h2.symm)
lemma loc_hh (e) {i j : Fin n} (h : j ≠ i) : Loc (hh e j) i :=
  ⟨hh_bil e j, fun f F G _ _ _ => by simp only [hh, kin, DD_PP h, (loc_ip i).sa, (loc_cou h (isR_c _ _) (isR_c _ _)).sa]⟩

lemma PP_comm {i j : Fin n} (h : j ≠ i) (f g F) [Nice f] [Nice g] [hF : Nice F] : PP i f (PP j g F) = PP j g (PP i f F) := by
  obtain _ | n := n
  --> i j : Fin 0;  F : Cf 0 → ℝ
  · exact i.elim0
  --> i j : Fin (n + 1);  F : Cf (n + 1) → ℝ
  obtain ⟨j, rfl⟩ := Fin.exists_succAbove_eq h
  --> j : Fin n;  h : i.succAbove j ≠ i
  --> ⊢ PP i f (PP (i.succAbove j) g F) = PP (i.succAbove j) g (PP i f F)
  have e : ∀ A, PP (i.succAbove j) g ((sl i).sw.ten A f) = (sl i).sw.ten (PP j g A) f := fun A =>
    (PP_mul _ g (pm i.succAbove A) (fun x => f (x i)) (by simp)).trans (by rw [← PP_pm Fin.succAbove_right_injective]; /-> A : Cf n → ℝ  ⊢ (pm i.succAbove (PP j g A) * fun x => f (x i)) = (sl i).sw.ten (PP j g A) f -/ rfl)
  rw [PP_eq i, PP_eq i, e]; congr 1
  --> ⊢ (sl i).sw.con (PP (i.succAbove j) g F) f = PP j g ((sl i).sw.con F f)
  exact nice_ext fun H _ => by rw [← Spl.adj, (loc_ip _).sa, e, Spl.adj, (loc_ip _).sa]

section sp
variable {p : Fin m → Fin n} {q : Fin r → Fin n} (h : Bijective (Sum.elim p q))
include h
lemma sp_ne (i j) : q j ≠ p i := fun e => Sum.inr_ne_inl (@h.1 (.inr j) (.inl i) e)
lemma sp_inj : Injective p := h.1.comp Sum.inl_injective
lemma PP_ten (i f B A) : (sp p q h).ten (PP i f B) A = PP (p i) f ((sp p q h).ten B A) :=
  ((PP_mul _ f (pm p B) (pm q A) (by simp [pm, sp_ne h])).trans (by rw [← PP_pm (sp_inj h)]; rfl)).symm
lemma PP_con (i f G A) [Nice f] [Nice G] [Nice A] : (sp p q h).con (PP (p i) f G) A = PP i f ((sp p q h).con G A) :=
  nice_ext fun H _ => by rw [← Spl.adj, (loc_ip _).sa, ← PP_ten, Spl.adj, (loc_ip _).sa]
end sp

namespace Orb
variable (O : Orb)
def Pr (i : Fin n) (k : Fin 4) : Lb → Fn n → Fn n
  | none, F => F - ∑ m ∈ os k, PP i (O.φ m) F
  | some m, F => PP i (O.φ m) F
instance (i : Fin n) (k o F) [Nice F] : Nice (O.Pr i k o F) := by cases o <;> unfold Pr <;> infer_instance
lemma Pr_lin (i : Fin n) (k o) : Lin (O.Pr i k o) := by
  cases o; /-> ⊢ Lin (O.Pr i k none) -/ exacts [Lin.id.minus (Lin.sums _ fun _ => PP_lin _ _), PP_lin _ _]
lemma Pr_map {T : Fn n → Fn m} (hT : Lin T) {i j} (h : ∀ m F, Nice F → T (PP i (O.φ m) F) = PP j (O.φ m) (T F)) (k o F) [Nice F] :
    T (O.Pr i k o F) = O.Pr j k o (T F) := by
  cases o <;> simp only [Pr, hT.sub, hT.sum, h _ F ‹_›]
lemma Pr_comm {i j : Fin n} (h : i ≠ j) (k l o p F) [Nice F] : O.Pr i k o (O.Pr j l p F) = O.Pr j l p (O.Pr i k o F) :=
  O.Pr_map (O.Pr_lin i k o) (fun m F _ => (O.Pr_map (PP_lin j _) (fun _ _ _ => PP_comm h _ _ _) k o F).symm) l p F
lemma Pr_sort {i j : Fin n} (h : j < i) (k l o p F) [Nice F] : O.Pr i k o (O.Pr j l p F) = O.Pr j l p (O.Pr i k o F) := O.Pr_comm h.ne' ..
lemma Pr_pm {σ : Fin m → Fin n} (h : Injective σ) (i k o F) [Nice F] : pm σ (O.Pr i k o F) = O.Pr (σ i) k o (pm σ F) :=
  O.Pr_map (pm_lin σ) (fun _ _ _ => PP_pm h _ _ _) k o F
lemma Pr_sum (i : Fin n) (k F) : ∑ o ∈ labs k, O.Pr i k o F = F := by simp [sum_labs, Pr]
lemma Pr_Pr (i : Fin n) {k o p} (ho : o ∈ labs k) (hp : p ∈ labs k) (F) [Nice F] :
    O.Pr i k o (O.Pr i k p F) = if o = p then O.Pr i k p F else 0 := by
  have e : ∀ m ∈ os k, ∀ l ∈ os k, PP i (O.φ m) (PP i (O.φ l) F) = if m = l then PP i (O.φ l) F else 0 := fun m hm l hl => by
    --> m : Fin 4;  hm : m ∈ os k;  l : Fin 4;  hl : l ∈ os k
    --> ⊢ PP i (O.φ ↑m) (PP i (O.φ ↑l) F) = if m = l then PP i (O.φ ↑l) F else 0
    ext x; rw [PP_PP, ip_comm, O.orth' hm hl]; /-> x : Cf n  ⊢ (if m = l then 1 else 0) * ((∫ (y : Space), F (update x i y) * O.φ (↑l) y) * O.φ (↑m) (x i)) = (if m = l then PP i (O.φ ↑l) F else 0) x -/ split_ifs with h <;> simp [h, PP]
  have e2 : ∀ m ∈ os k, PP i (O.φ m) (O.Pr i k p F) = if some m = p then O.Pr i k p F else 0 := fun m hm => by
    --> m : Fin 4;  hm : m ∈ os k  ⊢ PP i (O.φ ↑m) (O.Pr i k p F) = if some m = p then O.Pr i k p F else 0
    cases p with
    --> hp : none ∈ labs k  ⊢ PP i (O.φ ↑m) (O.Pr i k none F) = if some m = none then O.Pr i k none F else 0
    | none => rw [Pr, (PP_lin _ _).sub, (PP_lin _ _).sum, sum_congr rfl (e m hm)]; /-> ⊢ (PP i (O.φ ↑m) F - ∑ x ∈ os k, if m = x then PP i (O.φ ↑x) F else 0) = if some m = none then F - ∑ m ∈ os k, PP i (O.φ ↑m) F else 0 -/ simp [hm]
    --> l : Fin 4;  hp : some l ∈ labs k
    --> ⊢ PP i (O.φ ↑m) (O.Pr i k (some l) F) = if some m = some l then O.Pr i k (some l) F else 0
    | some l => simpa [Pr] using e m hm l (mem_labs.1 hp)
  cases o with
  --> m : Fin 4;  ho : some m ∈ labs k
  --> ⊢ O.Pr i k (some m) (O.Pr i k p F) = if some m = p then O.Pr i k p F else 0
  | some m => exact e2 m (mem_labs.1 ho)
  | none =>
    --> ho : none ∈ labs k  ⊢ O.Pr i k none (O.Pr i k p F) = if none = p then O.Pr i k p F else 0
    rw [Pr, sum_congr rfl e2]
    --> ⊢ (O.Pr i k p F - ∑ x ∈ os k, if some x = p then O.Pr i k p F else 0) = if none = p then O.Pr i k p F else 0
    cases p with
    --> hp : none ∈ labs k
    --> e2 : ∀ m ∈ os k, PP i (O.φ ↑m) (O.Pr i k none F) = if some m = none then O.Pr i k none F else 0
    --> ⊢ (O.Pr i k none F - ∑ x ∈ os k, if some x = none then O.Pr i k none F else 0) = if none = none then O.Pr i k none F else 0
    | none => simp
    --> l : Fin 4;  hp : some l ∈ labs k
    --> e2 : ∀ m ∈ os k, PP i (O.φ ↑m) (O.Pr i k (some l) F) = if some m = some l then O.Pr i k (some l) F else 0
    --> ⊢ (O.Pr i k (some l) F - ∑ x ∈ os k, if some x = some l then O.Pr i k (some l) F else 0) = if none = some l then O.Pr i k (some l) F else 0
    | some l => simp [mem_labs.1 hp]
lemma Pr_sa {q} {i : Fin n} (h : Loc q i) (k o F G) [Nice F] [Nice G] : q (O.Pr i k o F) G = q F (O.Pr i k o G) := by
  cases o <;> simp only [Pr, h.b.subl, h.b.subr, h.b.suml, h.b.sumr, h.sa]
lemma pyth {q} {i : Fin n} (h : Loc q i) (k F) [Nice F] : q F F = ∑ o ∈ labs k, q (O.Pr i k o F) (O.Pr i k o F) := by
  refine (congrArg (q F) (O.Pr_sum i k F).symm).trans ((h.b.sumr _ _ _).trans (sum_congr rfl fun o ho => ?_))
  --> o : Lb;  ho : o ∈ labs k  ⊢ q F (O.Pr i k o F) = q (O.Pr i k o F) (O.Pr i k o F)
  rw [O.Pr_sa h, O.Pr_Pr i ho ho, if_pos rfl]

def Qs (i : Fin n) (k : Fin 4) (F : Fn n) : Prop := ∀ m ∈ os k, PP i (O.φ m) F = 0
lemma none_mem (k) : none ∈ labs k := by revert k; /-> ⊢ ∀ (k : Fin 4), none ∈ labs k -/ decide
lemma Qs_Pr (i : Fin n) (k F) [Nice F] : O.Qs i k (O.Pr i k none F) := fun m hm =>
  (O.Pr_Pr i (mem_labs.2 hm) (none_mem k) F).trans (by simp)
variable {O}
lemma Qs.pr {i : Fin n} {k F} (h : O.Qs i k F) : O.Pr i k none F = F := by rw [Pr, sum_eq_zero h, sub_zero]
lemma Qs.pm {i : Fin m} {k F} (h : O.Qs i k F) {σ : Fin m → Fin n} (hσ : Injective σ) : O.Qs (σ i) k (pm σ F) :=
  fun m hm => by rw [← PP_pm hσ, h m hm]; /-> ⊢ SiO.pm σ 0 = 0 -/ rfl
lemma Qs.smul {i : Fin n} {k F} (h : O.Qs i k F) (t : ℝ) : O.Qs i k (t • F) := fun m hm => by rw [(PP_lin _ _).smul, h m hm, smul_zero]
lemma Qs.ip {i : Fin (n + 1)} {k F} [Nice F] (h : O.Qs i k F) {m} (hm : m ∈ os k) (A) [Nice A] : ip F ((sl i).ten (O.φ m) A) = 0 := by
  have : PP i (O.φ m) ((sl i).ten (O.φ m) A) = (sl i).ten (O.φ m) A := by rw [← (sl i).sw_ten, PP_eq, Spl.con_ten, O.one, one_smul]
  rw [← this, ← (loc_ip i).sa, h m hm, zero_ip]
variable (O)

def sec (L : Fin 4 → Lb) (F : Fn 4) : Fn 4 := O.Pr 0 0 (L 0) (O.Pr 1 0 (L 1) (O.Pr 2 0 (L 2) (O.Pr 3 3 (L 3) F)))
instance (L F) [Nice F] : Nice (O.sec L F) := by unfold sec; /-> ⊢ Nice (O.Pr 0 0 (L 0) (O.Pr 1 0 (L 1) (O.Pr 2 0 (L 2) (O.Pr 3 3 (L 3) F)))) -/ infer_instance
lemma sec_lin (L) : Lin (O.sec L) :=
  (O.Pr_lin _ _ _).comp ((O.Pr_lin _ _ _).comp ((O.Pr_lin _ _ _).comp (O.Pr_lin _ _ _) fun _ _ => inferInstance) fun _ _ => inferInstance) fun _ _ => inferInstance
lemma Pr_k1 (i : Fin n) : O.Pr i 1 = O.Pr i 0 := by ext o; /-> o : Lb;  x✝¹ : Cf n → ℝ;  x✝ : Cf n  ⊢ O.Pr i 1 o x✝¹ x✝ = O.Pr i 0 o x✝¹ x✝ -/ cases o <;> rfl
lemma Pr_k2 (i : Fin n) : O.Pr i 2 = O.Pr i 0 := by ext o; cases o <;> rfl
def Lab (L : Fin 4 → Lb) (F : Fn 4) : Prop := ∀ i, L i ∈ labs i ∧ O.Pr i i (L i) F = F

lemma sec_any (L F) [Nice F] {i j k l : Fin 4} (h : [i, j, k, l].Nodup) :
    O.Pr i i (L i) (O.Pr j j (L j) (O.Pr k k (L k) (O.Pr l l (L l) F))) = O.sec L F := by
  let f : Fin 4 → {F : Fn 4 // Nice F} → {F : Fn 4 // Nice F} := fun i F => ⟨O.Pr i i (L i) F.1, have := F.2; inferInstance⟩
  have : LeftCommutative f := ⟨fun a b F => by
    --> a b : Fin 4;  F : { F // Nice F }  ⊢ f a (f b F) = f b (f a F)
    by_cases e : a = b
    --> e : a = b
    · rw [e]
    --> e : ¬a = b
    · have := F.2; /-> this : Nice ↑F -/ exact Subtype.ext (O.Pr_comm e ..)⟩
  have hp : [i, j, k, l].Perm [0, 1, 2, 3] := by revert i j k l; /-> ⊢ ∀ {i j k l : Fin 4}, [i, j, k, l].Nodup → [i, j, k, l].Perm [0, 1, 2, 3] -/ decide
  simpa only [List.foldr, f, Pr_k1, Pr_k2, sec] using congrArg Subtype.val (hp.foldr_eq (f := f) ⟨F, ‹_›⟩)

lemma lab_sec {L} (h : ∀ i, L i ∈ labs i) (F) [Nice F] : O.Lab L (O.sec L F) := fun i => ⟨h i, by
  --> ⊢ O.Pr i i (L i) (O.sec L F) = O.sec L F
  rw [← O.sec_any L F (i := i) (j := i + 1) (k := i + 2) (l := i + 3) (by revert i; decide), O.Pr_Pr i (h i) (h i), if_pos rfl]⟩
variable {O}
lemma Lab.pr {L F} [Nice F] (h : O.Lab L F) {i o} (ho : o ∈ labs i) : O.Pr i i o F = (if o = L i then 1 else 0 : ℝ) • F := by
  have := O.Pr_Pr i ho (h i).1 F
  --> this : O.Pr i i o (O.Pr i i (L i) F) = if o = L i then O.Pr i i (L i) F else 0
  rw [(h i).2] at this; /-> this : O.Pr i i o F = if o = L i then F else 0 -/ simp [this]
lemma Lab.sec {L L' F} [Nice F] (h : O.Lab L F) (h' : ∀ i, L' i ∈ labs i) : O.sec L' F = if L' = L then F else 0 := by
  rw [← O.sec_any L' F (i := 0) (j := 1) (k := 2) (l := 3) (by decide)]
  --> ⊢ O.Pr 0 0 (L' 0) (O.Pr 1 1 (L' 1) (O.Pr 2 2 (L' 2) (O.Pr 3 3 (L' 3) F))) = if L' = L then F else 0
  simp only [h.pr (h' _), (O.Pr_lin _ _ _).smul]
  --> ⊢ (if L' 3 = L 3 then 1 else 0) • (if L' 2 = L 2 then 1 else 0) • (if L' 1 = L 1 then 1 else 0) • (if L' 0 = L 0 then 1 else 0) • F = if L' = L then F else 0
  have : L' = L ↔ L' 3 = L 3 ∧ L' 2 = L 2 ∧ L' 1 = L 1 ∧ L' 0 = L 0 := by simp [funext_iff, Fin.forall_fin_succ]; /-> ⊢ L' 0 = L 0 ∧ L' 1 = L 1 ∧ L' 2 = L 2 ∧ L' 3 = L 3 ↔ L' 3 = L 3 ∧ L' 2 = L 2 ∧ L' 1 = L 1 ∧ L' 0 = L 0 -/ tauto
  simp only [this, ite_and, ite_smul, one_smul, zero_smul]
lemma Lab.loc {L F q i} [Nice F] (h : O.Lab L F) (hq : Loc q i) (G) [Nice G] : q (O.Pr i i (L i) G) F = q G F := by rw [O.Pr_sa hq, (h i).2]
end Orb

/-- Tables of permutations and of sectors. -/
def prm (t j : ℕ) : ℕ := if j < 3 then (if t % 2 = 0 then t + j else t + 3 - j) % 3 else j
def rs (n : ℕ) (f : ℕ → ℕ) (j : Fin n) : Fin n := if h : f j < n then ⟨f j, h⟩ else j
def pr (n t : ℕ) : Fin n → Fin n := rs n (prm t)
def hole (S : ℕ) (k : Fin 4) : Bool := S / 2 ^ k.1 % 2 == 1
def lamS (S : ℕ) (k : Fin 4) : Lb := bif hole S k then none else some k
def nu (S : ℕ) : ℕ := S % 2 + S / 2 % 2 + S / 4 % 2
def dim (S : ℕ) : ℕ := nu S + S / 8
def np (S : ℕ) : ℕ := if nu S = 3 then 6 else max (nu S) 1
def hs (S n : ℕ) (j : Fin n) : Fin 4 := ([0, 1, 2, 3].filter (hole S)).getD j 0
def cs (S n : ℕ) (j : Fin n) : Fin 4 := ([0, 1, 2, 3].filter (!hole S ·)).getD j 0
lemma hcs : ∀ S < 16, Bijective (Sum.elim (hs S (dim S)) (cs S (4 - dim S))) := by decide +kernel
lemma lam_hs : ∀ S < 16, (∀ j, lamS S (hs S (dim S) j) = none) ∧ ∀ j, lamS S (cs S (4 - dim S) j) = some (cs S (4 - dim S) j) := by decide +kernel
lemma lam_ok : ∀ S < 16, ∀ i, lamS S i ∈ labs i := by decide +kernel
lemma pr_bij : ∀ t < 6, Bijective (pr 4 t) := by decide +kernel
def Asym (k : ℕ) (G : Fn n) : Prop := ∀ t < k, pm (pr n t) G = (-1 : ℝ) ^ t • G
def Odd2 (i j : Fin n) (G : Fn n) : Prop := pm (Equiv.swap i j) G = -G
lemma pm_pm (σ : Fin m → Fin n) (τ : Fin r → Fin m) (F) : pm σ (pm τ F) = pm (σ ∘ τ) F := rfl
lemma Asym.odd {F : Fn 4} (h : Asym 6 F) {i j : Fin 4} (e : i ≠ j) (hi : i ≠ 3) (hj : j ≠ 3) : Odd2 i j F := by
  obtain ⟨t, ht, e, o⟩ : ∃ t < 6, ⇑(Equiv.swap i j) = pr 4 t ∧ Odd t := by revert i j; /-> ⊢ ∀ {i j : Fin 4}, i ≠ j → i ≠ 3 → j ≠ 3 → ∃ t < 6, ⇑(Equiv.swap i j) = pr 4 t ∧ Odd t -/ decide +kernel
  rw [Odd2, e, h t ht, o.neg_one_pow, neg_one_smul]

namespace Orb
variable (O : Orb)
lemma sec_pm {t} (ht : t < 6) (L F) [Nice F] : pm (pr 4 t) (O.sec (L ∘ pr 4 t) F) = O.sec L (pm (pr 4 t) F) := by
  have := nice_pm (pr_bij t ht).2 F
  --> this : Nice (pm (pr 4 t) F)
  rw [← O.sec_any L _ (i := pr 4 t 0) (j := pr 4 t 1) (k := pr 4 t 2) (l := pr 4 t 3) (by clear this; revert t; /-> ⊢ ∀ {t : ℕ}, t < 6 → [pr 4 t 0, pr 4 t 1, pr 4 t 2, pr 4 t 3].Nodup -/ decide +kernel)]
  --> ⊢ pm (pr 4 t) (O.sec (L ∘ pr 4 t) F) = O.Pr (pr 4 t 0) (pr 4 t 0) (L (pr 4 t 0)) (O.Pr (pr 4 t 1) (pr 4 t 1) (L (pr 4 t 1)) (O.Pr (pr 4 t 2) (pr 4 t 2) (L (pr 4 t 2)) (O.Pr (pr 4 t 3) (pr 4 t 3) (L (pr 4 t 3)) (pm (pr 4 t) F))))
  have e : ∀ k (i : Fin 4), O.Pr i (pr 4 t k) = O.Pr i k := fun k i => by
    --> k i : Fin 4  ⊢ O.Pr i (pr 4 t k) = O.Pr i k
    have : os (pr 4 t k) = os k := by clear this; revert k; revert t; /-> ⊢ ∀ {t : ℕ}, t < 6 → ∀ (k : Fin 4), os (pr 4 t k) = os k -/ decide +kernel
    ext o; /-> o : Lb;  x✝ : Cf 4  ⊢ O.Pr i (pr 4 t k) o x✝¹ x✝ = O.Pr i k o x✝¹ x✝ -/ cases o <;> simp only [Pr, this]
  simp only [sec, O.Pr_pm (pr_bij t ht).1, e, Pr_k1, Pr_k2, comp_apply]

lemma sec_asym {F} [Nice F] (h : Asym 6 F) {t} (ht : t < 6) (L) : O.sec L F = (-1 : ℝ) ^ t • pm (pr 4 t) (O.sec (L ∘ pr 4 t) F) := by
  rw [O.sec_pm ht, h t ht, (O.sec_lin L).smul, smul_smul, ← mul_pow]; /-> ⊢ O.sec L F = (-1 * -1) ^ t • O.sec L F -/ simp

lemma sec_odd {F} [Nice F] (h : Asym 6 F) {i j : Fin 4} (e : i ≠ j) (hi : i ≠ 3) (hj : j ≠ 3) {L} (hL : L i = L j) : Odd2 i j (O.sec L F) := by
  obtain ⟨t, ht, e'⟩ : ∃ t < 6, pr 4 t = ⇑(Equiv.swap i j) := by clear hL; revert i j; /-> ⊢ ∀ {i j : Fin 4}, i ≠ j → i ≠ 3 → j ≠ 3 → ∃ t < 6, pr 4 t = ⇑(Equiv.swap i j) -/ decide +kernel
  have := O.sec_pm ht L F
  --> this : pm (pr 4 t) (O.sec (L ∘ pr 4 t) F) = O.sec L (pm (pr 4 t) F)
  rwa [e', h.odd e hi hj, (O.sec_lin L).neg, show L ∘ Equiv.swap i j = L from funext (Equiv.apply_swap_eq_self hL)] at this

def fo (o : Lb) (y : Space) : ℝ := o.elim 1 fun m => O.φ m y
def mkF (S : ℕ) (G : Fn n) : Fn 4 := fun x => G (fun j => x (hs S n j)) * ∏ k, O.fo (lamS S k) (x k)
def prd (q : Fin r → Fin 4) : Fn r := fun z => ∏ j, O.φ (q j) (z j)
instance (q : Fin r → Fin 4) : Nice (O.prd q) := by
  induction r with
  --> q : Fin 0 → Fin 4
  | zero => exact Nice.congr ⟨(Dec.const 1).scale 1 one_pos fun x => by simp [Subsingleton.elim x 0]⟩ (by simp [prd])
  --> ih : ∀ (q : Fin r → Fin 4), Nice (O.prd q);  q : Fin (r + 1) → Fin 4
  | succ r ih => exact Nice.congr (f := (sl 0).ten (O.φ (q 0)) (O.prd (q ∘ Fin.succ))) inferInstance fun x => Fin.prod_univ_succ _
lemma ip_prd (q : Fin r → Fin 4) : ip (O.prd q) (O.prd q) = 1 := by
  simp only [ip, prd, ← prod_mul_distrib]
  --> ⊢ ∫ (x : Cf r), ∏ x_1, O.φ (↑(q x_1)) (x x_1) * O.φ (↑(q x_1)) (x x_1) = 1
  rw [integral_fintype_prod_volume_eq_prod fun j y => O.φ (q j) y * O.φ (q j) y]; /-> ⊢ ∏ i, ∫ (x : Space), O.φ (↑(q i)) x * O.φ (↑(q i)) x = 1 -/ exact prod_eq_one fun j _ => O.one _
lemma mkF_eq {S} (h : S < 16) (G) : O.mkF S G = (sp _ _ (hcs S h)).ten G (O.prd (cs S (4 - dim S))) := by
  ext x; rw [mkF, ← (hcs S h).prod_comp]; simp [(lam_hs S h).1, (lam_hs S h).2, fo]; /-> x : Cf 4  ⊢ (G fun j => x (hs S (dim S) j)) * ∏ a₂, O.φ (↑(cs S (4 - dim S) a₂)) (x (cs S (4 - dim S) a₂)) = … G (O.prd (cs S (4 - dim S))) x -/ rfl
lemma nice_mkF {S} (h : S < 16) (G : Fn (dim S)) [Nice G] : Nice (O.mkF S G) := by rw [O.mkF_eq h]; /-> ⊢ Nice ((sp (hs S (dim S)) (cs S (4 - dim S)) ⋯).ten G (O.prd (cs S (4 - dim S)))) -/ infer_instance
lemma mkF_lin (S) : Lin (O.mkF (n := n) S) := ⟨fun f g _ _ => by ext; simp [mkF, add_mul], fun c f => by ext; /-> x✝ : Cf 4  ⊢ O.mkF S (c • f) x✝ = (c • O.mkF S f) x✝ -/ simp [mkF, mul_assoc]⟩
lemma mkF_inj {S} (h : S < 16) {G G' : Fn (dim S)} (e : O.mkF S G = O.mkF S G') : G = G' := by
  simpa [O.mkF_eq h, Spl.con_ten, ip_prd] using congrArg (fun F => (sp _ _ (hcs S h)).con F (O.prd (cs S (4 - dim S)))) e
lemma mkF_pm {S t} (ht : t < 6) (σ : Fin n → Fin n) (h : lamS S ∘ pr 4 t = lamS S ∧ pr 4 t ∘ hs S n = hs S n ∘ σ) (G) :
    pm (pr 4 t) (O.mkF S G) = O.mkF S (pm σ G) := by
  have h1 := congrFun h.1
  --> h1 : ∀ (a : Fin 4), (lamS S ∘ pr 4 t) a = lamS S a
  have h2 := congrFun h.2
  --> h2 : ∀ (a : Fin n), (pr 4 t ∘ hs S n) a = (hs S n ∘ σ) a
  simp only [comp_apply] at h1 h2
  --> h1 : ∀ (a : Fin 4), lamS S (pr 4 t a) = lamS S a
  --> h2 : ∀ (a : Fin n), pr 4 t (hs S n a) = hs S n (σ a)
  ext x; simp only [pm, mkF, h2]; congr 1; symm; rw [← (pr_bij t ht).prod_comp]; /-> x : Cf 4  ⊢ ∏ i, O.fo (lamS S (pr 4 t i)) (x (pr 4 t i)) = ∏ x_1, O.fo (lamS S x_1) (x (pr 4 t x_1)) -/ simp only [h1]
lemma mkF_PP {S} (h : S < 16) (j f) (G : Fn (dim S)) : O.mkF S (PP j f G) = PP (hs S (dim S) j) f (O.mkF S G) := by
  simp only [O.mkF_eq h, PP_ten]

abbrev _root_.SiO.Fam := (S n : ℕ) → Fn n
def Rep (F : Fn 4) (G : Fam) : Prop := Asym 6 F ∧ ∀ S < 16, O.sec (lamS S) F = O.mkF S (G S (dim S))
def Good (S : ℕ) (G : Fn n) : Prop := Asym (np S) G ∧ ∀ j, O.Qs j (hs S n j) G

lemma exists_rep {F} [Nice F] (h : Asym 6 F) : ∃ G : Fam, (∀ S n, Nice (G S n)) ∧ O.Rep F G := by
  suffices ∀ S n, ∃ G : Fn n, Nice G ∧ (S < 16 → n = dim S → O.sec (lamS S) F = O.mkF S G) by
    --> this : ∀ (S n : ℕ), ∃ G, Nice G ∧ (S < 16 → n = dim S → O.sec (lamS S) F = O.mkF S G)
    choose G a b using this; /-> G : ℕ → (n : ℕ) → Cf n → ℝ;  a : ∀ (S n : ℕ), Nice (G S n);  b : ∀ (S n : ℕ), S < 16 → n = dim S → O.sec (lamS S) F = O.mkF S (G S n) -/ exact ⟨G, a, h, fun S hS => b S _ hS rfl⟩
  intro S n
  --> S n : ℕ
  by_cases e : S < 16 ∧ n = dim S
  swap; /-> e : ¬(S < 16 ∧ n = dim S) -/ · exact ⟨0, inferInstance, by tauto⟩
  --> e : S < 16 ∧ n = dim S
  obtain ⟨hS, rfl⟩ := e
  --> hS : S < 16  ⊢ ∃ G, Nice G ∧ (S < 16 → dim S = dim S → O.sec (lamS S) F = O.mkF S G)
  have hl := O.lab_sec (lam_ok S hS) F
  --> hl : O.Lab (lamS S) (O.sec (lamS S) F)
  have hn : Nice (O.sec (lamS S) F) := inferInstance
  generalize O.sec (lamS S) F = H at hl hn
  --> H : Cf 4 → ℝ;  hl : O.Lab (lamS S) H;  hn : Nice H
  --> ⊢ ∃ G, Nice G ∧ (S < 16 → dim S = dim S → H = O.mkF S G)
  have hq := fun j => (hl (cs S (4 - dim S) j)).2
  --> hq : ∀ (j : Fin (4 - dim S)), O.Pr (cs S (4 - dim S) j) (cs S (4 - dim S) j) (lamS S (cs S (4 - dim S) j)) H = H
  simp only [(lam_hs S hS).2, Pr] at hq
  --> hq : ∀ (j : Fin (4 - dim S)), PP (cs S (4 - dim S) j) (O.φ ↑(cs S (4 - dim S) j)) H = H
  simp only [O.mkF_eq hS]
  --> ⊢ ∃ G, Nice G ∧ (S < 16 → True → H = (sp (hs S (dim S)) (cs S (4 - dim S)) ⋯).ten G (O.prd (cs S (4 - dim S))))
  suffices ∀ {m r} (p : Fin m → Fin 4) (q : Fin r → Fin 4) hb, (∀ j, PP (q j) (O.φ (q j)) H = H) → ∃ G, Nice G ∧ H = (sp p q hb).ten G (O.prd q) by
    --> this : ∀ {m r : ℕ} (p : Fin m → Fin 4) (q : Fin r → Fin 4) (hb : Bijective (Sum.elim p q)), (∀ (j : Fin r), PP (q j) (O.φ ↑(q j)) H = H) → ∃ G, Nice G ∧ H = (sp p q hb).ten G (O.prd q)
    obtain ⟨G, a, b⟩ := this _ _ (hcs S hS) hq; /-> G : Cf (dim S) → ℝ;  a : Nice G;  b : H = (sp (hs S (dim S)) (cs S (4 - dim S)) ⋯).ten G (O.prd (cs S (4 - dim S))) -/ exact ⟨G, a, fun _ _ => b⟩
  intro m r p q hb hq
  --> m r : ℕ;  p : Fin m → Fin 4;  q : Fin r → Fin 4;  hb : Bijective (Sum.elim p q)
  --> hq : ∀ (j : Fin r), PP (q j) (O.φ ↑(q j)) H = H
  obtain ⟨z, hz⟩ : ∃ z, O.prd q z ≠ 0 := by by_contra! e; /-> e : ∀ (z : Cf r), O.prd q z = 0  ⊢ False -/ simpa [ip, e] using O.ip_prd q
  refine ⟨(O.prd q z)⁻¹ • (sp p q hb).sli H z, inferInstance, funext fun x => ?_⟩
  --> x : Cf 4  ⊢ H x = (sp p q hb).ten ((O.prd q z)⁻¹ • (sp p q hb).sli H z) (O.prd q) x
  obtain ⟨y, w, rfl⟩ : ∃ y w, (sp p q hb).j y w = x := ⟨_, _, Spl.jpq _ x⟩
  --> ⊢ H ((sp p q hb).j y w) = (sp p q hb).ten ((O.prd q z)⁻¹ • (sp p q hb).sli H z) (O.prd q) ((sp p q hb).j y w)
  have qj : ∀ w j, (sp p q hb).j y w (q j) = w j := fun w => congrFun ((sp p q hb).qj y w)
  have pj : ∀ w j, (sp p q hb).j y w (p j) = y j := fun w => congrFun ((sp p q hb).pj y w)
  have up : ∀ w j a, (sp p q hb).j y (update w j a) = update ((sp p q hb).j y w) (q j) a := fun w j a => by
    --> w : Fin r → Space;  j : Fin r;  a : Space
    --> ⊢ (sp p q hb).j y (update w j a) = update ((sp p q hb).j y w) (q j) a
    have qi : Injective q := hb.1.comp Sum.inr_injective
    refine funext (hb.2.forall.2 ?_)
    --> ⊢ ∀ (x : Fin m ⊕ Fin r), (sp p q hb).j y (update w j a) (Sum.elim p q x) = update ((sp p q hb).j y w) (q j) a (Sum.elim p q x)
    rintro (k | k) <;> simp [qj, pj, update_apply, (sp_ne hb _ _).symm, qi.eq_iff]
  have key : ∀ s : Finset _, H ((sp p q hb).j y w) * ∏ j ∈ s, O.φ (q j) (z j) = H ((sp p q hb).j y (s.piecewise z w)) * ∏ j ∈ s, O.φ (q j) (w j) := fun s => by
    --> s : Finset (Fin r)
    --> ⊢ H ((sp p q hb).j y w) * ∏ j ∈ s, O.φ (↑(q j)) (z j) = H ((sp p q hb).j y (s.piecewise z w)) * ∏ j ∈ s, O.φ (↑(q j)) (w j)
    induction s using Finset.induction with
    --> ⊢ H ((sp p q hb).j y w) * ∏ j ∈ ∅, O.φ (↑(q j)) (z j) = H ((sp p q hb).j y (∅.piecewise z w)) * ∏ j ∈ ∅, O.φ (↑(q j)) (w j)
    | empty => simp
    | insert j s hj ih =>
      --> j : Fin r;  hj : j ∉ s
      --> ih : H ((sp p q hb).j y w) * ∏ j ∈ s, O.φ (↑(q j)) (z j) = H ((sp p q hb).j y (s.piecewise z w)) * ∏ j ∈ s, O.φ (↑(q j)) (w j)
      --> ⊢ H ((sp p q hb).j y w) * ∏ j ∈ insert j s, O.φ (↑(q j)) (z j) = H ((sp p q hb).j y ((insert j s).piecewise z w)) * ∏ j ∈ insert j s, O.φ (↑(q j)) (w j)
      rw [prod_insert hj, prod_insert hj, mul_left_comm, ih, piecewise_insert, up, ← hq j]
      --> ⊢ O.φ (↑(q j)) (z j) * (PP (q j) (O.φ ↑(q j)) H ((sp p q hb).j y (s.piecewise z w)) * ∏ j ∈ s, O.φ (↑(q j)) (w j)) = PP (q j) (O.φ ↑(q j)) H (update ((sp p q hb).j y (s.piecewise z w)) (q j) (z j)) * (O.φ (↑(q j)) (w j) * ∏ x ∈ s, O.φ (↑(q x)) (w x))
      simp only [PP, update_idem, update_self, qj, piecewise_eq_of_notMem _ _ _ hj]; /-> ⊢ O.φ (↑(q j)) (z j) * ((∫ (y_1 : Space), H (update ((sp p q hb).j y (s.piecewise z w)) (q j) y_1) * O.φ (↑(q j)) y_1) * O.φ (↑(q j)) (w j) * ∏ j ∈ s, O.φ (↑(q j)) (w j)) = (∫ (y_1 : Space), H (update ((sp p q hb).j y (s.piecewise z w)) (q j) y_1) * O.φ (↑(q j)) y_1) * O.φ (↑(q j)) (z j) * (O.φ (↑(q j)) (w j) * ∏ j ∈ s, O.φ (↑(q j)) (w j)) -/ ring
  --> key : ∀ (s : Finset (Fin r)), H ((sp p q hb).j y w) * ∏ j ∈ s, O.φ (↑(q j)) (z j) = H ((sp p q hb).j y (s.piecewise z w)) * ∏ j ∈ s, O.φ (↑(q j)) (w j)
  have : _ * O.prd q z = _ * O.prd q w := key univ
  --> this : H ((sp p q hb).j y w) * O.prd q z = H ((sp p q hb).j y (univ.piecewise z w)) * O.prd q w
  simp only [Spl.ten, Spl.pj, Spl.qj, Spl.sli, Pi.smul_apply, smul_eq_mul, piecewise_univ] at this ⊢
  --> this : H ((sp p q hb).j y w) * O.prd q z = H ((sp p q hb).j y z) * O.prd q w
  --> ⊢ H ((sp p q hb).j y w) = (O.prd q z)⁻¹ * H ((sp p q hb).j y z) * O.prd q w
  field_simp; /-> ⊢ H ((sp p q hb).j y w) * O.prd q z = H ((sp p q hb).j y z) * O.prd q w -/ exact this

lemma Rep.good {O : Orb} {F G} [Nice F] (h : O.Rep F G) {S} (hS : S < 16) : O.Good S (G S (dim S)) := by
  refine ⟨fun t ht => O.mkF_inj hS ?_, fun j m hm => O.mkF_inj hS ?_⟩
  --> t : ℕ;  ht : t < np S  ⊢ O.mkF S (pm (pr (dim S) t) (G S (dim S))) = O.mkF S ((-1) ^ t • G S (dim S))
  · obtain ⟨u, hu, e, e'⟩ : ∃ u < 6, (lamS S ∘ pr 4 u = lamS S ∧ pr 4 u ∘ hs S (dim S) = hs S (dim S) ∘ pr (dim S) t) ∧ u % 2 = t % 2 := by
      revert t; revert S; /-> ⊢ ∀ {S : ℕ}, S < 16 → ∀ t < np S, … -/ decide +kernel
    have := O.sec_pm hu (lamS S) F
    --> this : pm (pr 4 u) (O.sec (lamS S ∘ pr 4 u) F) = O.sec (lamS S) (pm (pr 4 u) F)
    rw [e.1, h.1 u hu, (O.sec_lin _).smul, h.2 S hS, O.mkF_pm hu _ e] at this
    --> this : O.mkF S (pm (pr (dim S) t) (G S (dim S))) = (-1) ^ u • O.mkF S (G S (dim S))
    rw [this, (O.mkF_lin S).smul, neg_one_pow_eq_pow_mod_two, e', ← neg_one_pow_eq_pow_mod_two]
  --> j : Fin (dim S);  m : Fin 4;  hm : m ∈ os (hs S (dim S) j)
  --> ⊢ O.mkF S (PP j (O.φ ↑m) (G S (dim S))) = O.mkF S 0
  · have := (O.lab_sec (lam_ok S hS) F).pr (mem_labs.2 hm)
    --> this : O.Pr (hs S (dim S) j) (hs S (dim S) j) (some m) (O.sec (lamS S) F) = (if some m = lamS S (hs S (dim S) j) then 1 else 0) • O.sec (lamS S) F
    rw [O.mkF_PP hS, ← h.2 S hS, (O.mkF_lin S).zero]
    --> ⊢ PP (hs S (dim S) j) (O.φ ↑m) (O.sec (lamS S) F) = 0
    simpa [(lam_hs S hS).1, Pr] using this

lemma lab_mkF {S} (hS : S < 16) {G : Fn (dim S)} (h : ∀ j, O.Qs j (hs S (dim S) j) G) : O.Lab (lamS S) (O.mkF S G) := by
  refine fun i => ⟨lam_ok S hS i, ?_⟩
  --> i : Fin 4  ⊢ O.Pr i i (lamS S i) (O.mkF S G) = O.mkF S G
  obtain ⟨j | j, rfl⟩ := (hcs S hS).2 i
  --> j : Fin (dim S)
  --> ⊢ O.Pr (Sum.elim (hs S (dim S)) (cs S (4 - dim S)) (Sum.inl j)) (Sum.elim (hs S (dim S)) (cs S (4 - dim S)) (Sum.inl j)) (lamS S (Sum.elim (hs S (dim S)) (cs S (4 - dim S)) (Sum.inl j))) (O.mkF S G) = O.mkF S G
  · rw [Sum.elim_inl, (lam_hs S hS).1]; /-> ⊢ O.Pr (hs S (dim S) j) (hs S (dim S) j) none (O.mkF S G) = O.mkF S G -/ exact Qs.pr fun m hm => by rw [← O.mkF_PP hS, h j m hm, (O.mkF_lin S).zero]
  --> j : Fin (4 - dim S)
  --> ⊢ O.Pr (Sum.elim (hs S (dim S)) (cs S (4 - dim S)) (Sum.inr j)) (Sum.elim (hs S (dim S)) (cs S (4 - dim S)) (Sum.inr j)) (lamS S (Sum.elim (hs S (dim S)) (cs S (4 - dim S)) (Sum.inr j))) (O.mkF S G) = O.mkF S G
  · rw [Sum.elim_inr, (lam_hs S hS).2, Pr]
    --> ⊢ PP (cs S (4 - dim S) j) (O.φ ↑(cs S (4 - dim S) j)) (O.mkF S G) = O.mkF S G
    set i := cs S (4 - dim S) j
    --> ⊢ PP i (O.φ ↑i) (O.mkF S G) = O.mkF S G
    have e : O.mkF S G = (fun x => O.φ i (x i)) * fun x => G (fun j => x (hs S _ j)) * ∏ k : Fin 3, O.fo (lamS S (i.succAbove k)) (x (i.succAbove k)) := by
      ext x; simp only [mkF, Fin.prod_univ_succAbove _ i, i, (lam_hs S hS).2, fo, Option.elim, Pi.mul_apply]; /-> x : Cf 4  ⊢ (long) -/ ring
    --> e : O.mkF S G = (fun x => O.φ (↑i) (x i)) * fun x => (G fun j => x (hs S (dim S) j)) * ∏ k, O.fo (lamS S (i.succAbove k)) (x (i.succAbove k))
    rw [e, PP_mul _ _ _ _ (by simp [i, (sp_ne (hcs S hS) _ _).symm])]; congr 1
    --> ⊢ (PP i (O.φ ↑i) fun x => O.φ (↑i) (x i)) = fun x => O.φ (↑i) (x i)
    ext x; have := O.one i; unfold ip at this; /-> x : Cf 4;  this : ∫ (x : Space), O.φ (↑i) x * O.φ (↑i) x = 1  ⊢ PP i (O.φ ↑i) (fun x => O.φ (↑i) (x i)) x = O.φ (↑i) (x i) -/ simp [PP, this]

def _root_.SiO.AS (F : Fn 4) : Fn 4 := ∑ t ∈ range 6, (-1 : ℝ) ^ t • pm (pr 4 t) F
instance (F) [Nice F] : Nice (AS F) := Nice.sum' _ _ fun t ht => have := nice_pm (pr_bij t (mem_range.1 ht)).2 F; inferInstance
lemma _root_.SiO.AS_lin : Lin AS := Lin.sums _ fun t => ⟨fun f g _ _ => smul_add _ (pm _ f) (pm _ g), fun c f => smul_comm _ c (pm _ f)⟩
def _root_.SiO.mul6 (t u : ℕ) : ℕ := (t + if t % 2 = 0 then u else 6 - u) % 6
lemma _root_.SiO.sum_mul6 {M : Type} [AddCommGroup M] [Module ℝ M] {k t} (hk : k = 1 ∨ k = 2 ∨ k = 6) (ht : t < k) (f : ℕ → M) :
    ∑ u ∈ range k, (-1 : ℝ) ^ u • f (mul6 t u) = (-1 : ℝ) ^ t • ∑ u ∈ range k, (-1 : ℝ) ^ u • f u := by
  rcases hk with rfl | rfl | rfl <;> interval_cases t <;> simp only [sum_range_succ, sum_range_zero, mul6] <;> norm_num <;> abel
lemma _root_.SiO.asym_AS (F) : Asym 6 (AS F) := fun t ht => by
  --> ⊢ pm (pr 4 t) (AS F) = (-1) ^ t • AS F
  rw [AS, ← sum_mul6 (by simp) ht fun u => pm (pr 4 u) F]
  --> ⊢ pm (pr 4 t) (∑ t ∈ range 6, (-1) ^ t • pm (pr 4 t) F) = ∑ u ∈ range 6, (-1) ^ u • pm (pr 4 (mul6 t u)) F
  have e : ∀ u < 6, pr 4 (mul6 t u) = pr 4 t ∘ pr 4 u := by revert t; /-> ⊢ ∀ t < 6, ∀ u < 6, pr 4 (mul6 t u) = pr 4 t ∘ pr 4 u -/ decide +kernel
  ext x; simp only [pm, Finset.sum_apply]; /-> x : Cf 4  ⊢ (∑ c ∈ range 6, ((-1) ^ c • pm (pr 4 c) F) fun k => x (pr 4 t k)) = ∑ c ∈ range 6, ((-1) ^ c • pm (pr 4 (mul6 t c)) F) x -/ exact sum_congr rfl fun u hu => by rw [e u (mem_range.1 hu)]; /-> u : ℕ;  hu : u ∈ range 6  ⊢ (((-1) ^ u • pm (pr 4 u) F) fun k => x (pr 4 t k)) = ((-1) ^ u • pm (pr 4 t ∘ pr 4 u) F) x -/ rfl

def ket (g : Fam) : Fn 4 := ∑ S ∈ range 16, O.mkF S (g S (dim S))
instance (g : Fam) [∀ S n, Nice (g S n)] : Nice (O.ket g) := Nice.sum' _ _ fun S h => O.nice_mkF (mem_range.1 h) _

lemma rep_ket (g : Fam) [∀ S n, Nice (g S n)] (h : ∀ S < 16, O.Good S (g S (dim S))) : O.Rep (AS (O.ket g)) fun S n => (np S : ℝ) • g S n := by
  refine ⟨asym_AS _, fun S hS => ?_⟩
  --> S : ℕ;  hS : S < 16
  --> ⊢ O.sec (lamS S) (AS (O.ket g)) = O.mkF S ((fun S n => ↑(np S) • g S n) S (dim S))
  have nS := fun S (h : S ∈ range 16) => O.nice_mkF (mem_range.1 h) (g S (dim S))
  --> nS : ∀ S ∈ range 16, Nice (O.mkF S (g S (dim S)))
  have key : ∀ t ∈ range 6, O.sec (lamS S) ((-1 : ℝ) ^ t • pm (pr 4 t) (O.ket g)) = if lamS S ∘ pr 4 t = lamS S then O.mkF S (g S (dim S)) else 0 := fun t ht => by
    --> t : ℕ;  ht : t ∈ range 6
    --> ⊢ O.sec (lamS S) ((-1) ^ t • pm (pr 4 t) (O.ket g)) = if lamS S ∘ pr 4 t = lamS S then O.mkF S (g S (dim S)) else 0
    rw [mem_range] at ht
    --> ht : t < 6
    obtain ⟨v, a, b⟩ : (∀ i, (lamS S ∘ pr 4 t) i ∈ labs i) ∧ (∀ T < 16, T ≠ S → lamS S ∘ pr 4 t ≠ lamS T) ∧
        (lamS S ∘ pr 4 t = lamS S → ∃ u < np S, pr 4 t ∘ hs S (dim S) = hs S (dim S) ∘ pr (dim S) u ∧ Even (t + u)) := by
      refine ⟨?_, ?_, ?_⟩ <;> revert t <;> revert S <;> decide +kernel
    have e := fun T hT => have := nS T hT; (O.lab_mkF (mem_range.1 hT) (h T (mem_range.1 hT)).2).sec v
    --> e : ∀ T ∈ range 16, O.sec (lamS S ∘ pr 4 t) (O.mkF T (g T (dim T))) = if lamS S ∘ pr 4 t = lamS T then O.mkF T (g T (dim T)) else 0
    rw [(O.sec_lin _).smul, ← O.sec_pm ht, ket, (O.sec_lin _).sum' _ _ nS, sum_congr rfl e,
      sum_eq_single_of_mem S (mem_range.2 hS) fun T hT ne => if_neg (a T (mem_range.1 hT) ne)]
    --> ⊢ (-1) ^ t • pm (pr 4 t) (if lamS S ∘ pr 4 t = lamS S then O.mkF S (g S (dim S)) else 0) = …
    split_ifs with c
    --> c : lamS S ∘ pr 4 t = lamS S
    --> ⊢ (-1) ^ t • pm (pr 4 t) (O.mkF S (g S (dim S))) = O.mkF S (g S (dim S))
    · obtain ⟨u, hu, e1, e2⟩ := b c
      --> u : ℕ;  hu : u < np S;  e1 : pr 4 t ∘ hs S (dim S) = hs S (dim S) ∘ pr (dim S) u;  e2 : Even (t + u)
      rw [O.mkF_pm ht _ ⟨c, e1⟩, (h S hS).1 u hu, (O.mkF_lin S).smul, smul_smul, ← pow_add, e2.neg_one_pow, one_smul]
    --> c : ¬lamS S ∘ pr 4 t = lamS S  ⊢ (-1) ^ t • pm (pr 4 t) 0 = 0
    · exact smul_zero _
  rw [AS, (O.sec_lin _).sum' _ _ fun t ht => have := nice_pm (pr_bij t (mem_range.1 ht)).2 (O.ket g); inferInstance,
    sum_congr rfl key, ← sum_filter, sum_const, (O.mkF_lin S).smul, Nat.cast_smul_eq_nsmul]
  --> ⊢ #({a ∈ range 6 | lamS S ∘ pr 4 a = lamS S}) • O.mkF S (g S (dim S)) = np S • O.mkF S (g S (dim S))
  congr 1; clear key; revert S; /-> ⊢ ∀ S < 16, #({a ∈ range 6 | lamS S ∘ pr 4 a = lamS S}) = np S -/ decide +kernel
end Orb

def dup (L : Fin 4 → Lb) : Bool := (L 0).isSome && (L 0 == L 1 || L 0 == L 2) || (L 1).isSome && L 1 == L 2
def secOf (L : Fin 4 → Lb) : ℕ := 15 - ([0, 1, 2, 3].map fun k => (L k).elim 0 fun m => 2 ^ m.1).sum

lemma Odd2.PP {i j : Fin n} {G} (h : Odd2 i j G) (e : i ≠ j) (f) [Nice f] [Nice G] : PP i f (PP j f G) = 0 := by
  have h1 : pm (Equiv.swap i j) (SiO.PP i f (SiO.PP j f G)) = -SiO.PP i f (SiO.PP j f G) := by
    rw [PP_pm (Equiv.injective _), PP_pm (Equiv.injective _), h, (PP_lin _ _).neg, (PP_lin _ _).neg]; /-> ⊢ -SiO.PP ((Equiv.swap i j) i) f (SiO.PP ((Equiv.swap i j) j) f G) = -SiO.PP i f (SiO.PP j f G) -/ simp [PP_comm e]
  ext x
  --> x : Cf n  ⊢ SiO.PP i f (SiO.PP j f G) x = 0 x
  have u : ∀ a b, update (update (fun k => x (Equiv.swap i j k)) i a) j b = update (update x i a) j b := fun a b => by
    --> a b : Space  ⊢ update (update (fun k => x ((Equiv.swap i j) k)) i a) j b = update (update x i a) j b
    ext1 k; simp only [update_apply, Equiv.swap_apply_def]; /-> k : Fin n  ⊢ (if k = j then b else if k = i then a else x (if k = i then j else if k = j then i else k)) = if k = j then b else if k = i then a else x k -/ split_ifs <;> rfl
  have v : ∀ x, SiO.PP i f (SiO.PP j f G) x = (∫ a, (∫ b, G (update (update x i a) j b) * f b) * f a) * f (x j) * f (x i) := fun x => by
    --> u : ∀ (a b : Space), update (update (fun k => x✝ ((Equiv.swap i j) k)) i a) j b = update (update x✝ i a) j b
    --> ⊢ SiO.PP i f (SiO.PP j f G) x = (∫ (a : Space), (∫ (b : Space), G (update (update x i a) j b) * f b) * f a) * f (x j) * f (x i)
    rw [SiO.PP]; congr 1; rw [← integral_mul_const]; congr 1; ext a; rw [SiO.PP, update_of_ne e.symm]; /-> a : Space  ⊢ (∫ (y : Space), G (update (update x i a) j y) * f y) * f (x j) * f a = … * f (x j) -/ ring
  have := congrFun h1 x
  --> this : pm (⇑(Equiv.swap i j)) (SiO.PP i f (SiO.PP j f G)) x = (-SiO.PP i f (SiO.PP j f G)) x
  simp only [pm, v, u, Pi.neg_apply, Equiv.swap_apply_left, Equiv.swap_apply_right, Pi.zero_apply] at this ⊢
  --> this : (∫ (a : Space), (∫ (b : Space), G (update (update x i a) j b) * f b) * f a) * f (x i) * f (x j) = -((∫ (a : Space), (∫ (b : Space), G (update (update x i a) j b) * f b) * f a) * f (x j) * f (x i))
  --> ⊢ (∫ (a : Space), (∫ (b : Space), G (update (update x i a) j b) * f b) * f a) * f (x j) * f (x i) = 0
  linarith

lemma Orb.sec_dup (O : Orb) {F} [Nice F] (h : Asym 6 F) {L} (hL : ∀ i, L i ∈ labs i) (d : dup L) : O.sec L F = 0 := by
  obtain ⟨i, j, e, hi, hj, s, q⟩ : ∃ i j : Fin 4, i ≠ j ∧ i ≠ 3 ∧ j ≠ 3 ∧ (L i).isSome ∧ L i = L j := by
    simp only [dup, Bool.or_eq_true, Bool.and_eq_true, beq_iff_eq] at d
    --> d : Option.isSome (L 0) = true ∧ (L 0 = L 1 ∨ L 0 = L 2) ∨ Option.isSome (L 1) = true ∧ L 1 = L 2
    rcases d with ⟨a, b | b⟩ | ⟨a, b⟩ <;> exact ⟨_, _, by decide, by decide, by decide, a, b⟩
  obtain ⟨m, hm⟩ := Option.isSome_iff_exists.1 s
  --> m : Fin 4;  hm : L i = some m
  have a := (O.lab_sec hL F i).2
  --> a : O.Pr i i (L i) (O.sec L F) = O.sec L F
  have b := (O.lab_sec hL F j).2
  --> b : O.Pr j j (L j) (O.sec L F) = O.sec L F
  rw [← q] at b; rw [hm, Orb.Pr] at a b
  --> a : PP i (O.φ ↑m) (O.sec L F) = O.sec L F;  b : PP j (O.φ ↑m) (O.sec L F) = O.sec L F
  rw [← (O.sec_odd h e hi hj q).PP e (O.φ m), b, a]

lemma ip_swap (i j : Fin n) (F G : Fn n) : ip F (pm (Equiv.swap i j) G) = ip (pm (Equiv.swap i j) F) G := by
  rw [← ip_pm (Equiv.swap i j).bijective]; congr 1; ext x; /-> x : Cf n  ⊢ pm (⇑(Equiv.swap i j)) (pm (⇑(Equiv.swap i j)) G) x = G x -/ simp [pm]

lemma pauli1 (I : Finset (Fin (n + 1))) {i} (hi : i ∈ I) (G f) [Nice G] [Nice f] (h : ∀ i ∈ I, ∀ j ∈ I, i ≠ j → Odd2 i j G) :
    I.card * ip G (PP i f G) ≤ ip f f * ip G G := by
  have e : ∀ j ∈ I, ip G (PP j f G) = ip G (PP i f G) := fun j hj => by
    --> j : Fin (n + 1);  hj : j ∈ I  ⊢ ip G (PP j f G) = ip G (PP i f G)
    by_cases e : i = j
    --> e : i = j
    · rw [e]
    --> e : ¬i = j
    rw [← ip_pm (Equiv.swap i j).bijective, PP_pm (Equiv.injective _), h i hi j hj e, (PP_lin _ _).neg]; /-> ⊢ ip (-G) (-PP ((Equiv.swap i j) j) f G) = ip G (PP i f G) -/ simp [ip_neg, neg_ip]
  have e1 : ip G (∑ j ∈ I, PP j f G) = I.card * ip G (PP i f G) := by rw [ip_sum, sum_congr rfl e]; /-> ⊢ ∑ x ∈ I, ip G (PP i f G) = ↑(#I) * ip G (PP i f G) -/ simp
  have e2 : ip (∑ j ∈ I, PP j f G) (∑ j ∈ I, PP j f G) = ip f f * (I.card * ip G (PP i f G)) := by
    rw [← e1, sum_ip, ip_sum, mul_sum]; refine sum_congr rfl fun j hj => ?_
    --> j : Fin (n + 1);  hj : j ∈ I  ⊢ ip (PP j f G) (∑ j ∈ I, PP j f G) = ip f f * ip G (PP j f G)
    rw [(loc_ip j).sa, (PP_lin _ _).sum, sum_eq_single_of_mem j hj fun k hk e => (h j hj k hk e.symm).PP e.symm f, PP_idem, ip_smul]
  have := pow_le_pow_left₀ (abs_nonneg _) (ip_le G (∑ j ∈ I, PP j f G)) 2
  --> this : |ip G (∑ j ∈ I, PP j f G)| ^ 2 ≤ (nr G * nr (∑ j ∈ I, PP j f G)) ^ 2
  rw [sq_abs, mul_pow, nr_sq, nr_sq, e1, e2] at this
  --> this : (↑(#I) * ip G (PP i f G)) ^ 2 ≤ ip G G * (ip f f * (↑(#I) * ip G (PP i f G)))
  exact le_of_sq_le_mul (mul_nonneg (ip_self _) (ip_self _)) (by linarith)

lemma exch {p q : Fin 2 → Fin 4} (h) (i j) (g A : Fn 2) [Nice g] [Nice A] :
    0 ≤ ip ((sp p q h).ten g A) (pm (Equiv.swap (p i) (q j)) ((sp p q h).ten g A)) := by
  obtain ⟨hb, e⟩ : Bijective (Sum.elim ![p (i + 1), q (j + 1)] ![p i, q j]) ∧ ∀ k,
      p k = (if k = i then p i else p (i + 1)) ∧ q k = (if k = j then q j else q (j + 1)) ∧
      Equiv.swap (p i) (q j) (p k) = (if k = i then q j else p (i + 1)) ∧ Equiv.swap (p i) (q j) (q k) = (if k = j then p i else q (j + 1)) := by
    obtain ⟨a, b, rfl⟩ : ∃ a b, p = ![a, b] := ⟨p 0, p 1, by ext k; /-> k : Fin 2  ⊢ ↑(p k) = ↑(![p 0, p 1] k) -/ fin_cases k <;> rfl⟩
    --> ⊢ Bijective (Sum.elim ![![a, b] (i + 1), q (j + 1)] ![![a, b] i, q j]) ∧ ∀ (k : Fin 2), (![a, b] k = if k = i then ![a, b] i else ![a, b] (i + 1)) ∧ … ∧ ((Equiv.swap (![a, b] i) (q j)) (![a, b] k) = if k = i then q j else ![a, b] (i + 1)) ∧ (Equiv.swap (![a, b] i) (q j)) (q k) = if k = j then ![a, b] i else q (j + 1)
    obtain ⟨c, d, rfl⟩ : ∃ a b, q = ![a, b] := ⟨q 0, q 1, by ext k; /-> k : Fin 2  ⊢ ↑(q k) = ↑(![q 0, q 1] k) -/ fin_cases k <;> rfl⟩
    --> ⊢ Bijective (Sum.elim ![![a, b] (i + 1), ![c, d] (j + 1)] ![![a, b] i, ![c, d] j]) ∧ ∀ (k : Fin 2), … ∧ (![c, d] k = if k = j then ![c, d] j else ![c, d] (j + 1)) ∧ ((Equiv.swap (![a, b] i) (![c, d] j)) (![a, b] k) = if k = i then ![c, d] j else ![a, b] (i + 1)) ∧ (Equiv.swap (![a, b] i) (![c, d] j)) (![c, d] k) = if k = j then ![a, b] i else ![c, d] (j + 1)
    constructor <;> revert i j h <;> revert a b c d <;> decide +kernel
  rw [ip, (sp _ _ hb).fub (L2.imul _ _)]
  --> ⊢ 0 ≤ ∫ (y : Cf (Nat.succ 0).succ) (z : Cf (Nat.succ 0).succ), (sp p q h).ten g A ((sp ![p (i + 1), q (j + 1)] ![p i, q j] hb).j y z) * pm (⇑(Equiv.swap (p i) (q j))) ((sp p q h).ten g A) ((sp ![p (i + 1), q (j + 1)] ![p i, q j] hb).j y z)
  refine integral_nonneg fun y => ?_
  --> y : Cf (Nat.succ 0).succ  ⊢ 0 y ≤ ∫ (z : Cf (Nat.succ 0).succ), …
  let u : F1 := fun t => g fun k => if k = i then t else y 0
  let v : F1 := fun t => A fun k => if k = j then t else y 1
  refine (mul_self_nonneg _).trans_eq ((ip_tp u u v v).symm.trans (congrArg (integral volume) (funext fun z => ?_)))
  --> z : Cf 2  ⊢ tp u u z * tp v v z = …
  have a := congrFun ((sp _ _ hb).pj y z)
  --> a : ∀ (a : Fin (Nat.succ 0).succ), (sp ![p (i + 1), q (j + 1)] ![p i, q j] hb).p ((sp ![p (i + 1), q (j + 1)] ![p i, q j] hb).j y z) a = y a
  have b := congrFun ((sp _ _ hb).qj y z)
  --> b : ∀ (a : Fin (Nat.succ 0).succ), (sp ![p (i + 1), q (j + 1)] ![p i, q j] hb).q ((sp ![p (i + 1), q (j + 1)] ![p i, q j] hb).j y z) a = z a
  generalize (sp _ _ hb).j y z = x at a b
  --> x : Cf 4;  a : ∀ (a : Fin (Nat.succ 0).succ), (sp ![p (i + 1), q (j + 1)] ![p i, q j] hb).p x a = y a
  --> b : ∀ (a : Fin (Nat.succ 0).succ), (sp ![p (i + 1), q (j + 1)] ![p i, q j] hb).q x a = z a
  --> ⊢ tp u u z * tp v v z = (sp p q h).ten g A x * pm (⇑(Equiv.swap (p i) (q j))) ((sp p q h).ten g A) x
  simp [sp, Fin.forall_fin_two] at a b
  --> a : x (p (i + 1)) = y 0 ∧ x (q (j + 1)) = y 1;  b : x (p i) = z 0 ∧ x (q j) = z 1
  have w : ∀ k, x (p k) = (if k = i then z 0 else y 0) ∧ x (q k) = (if k = j then z 1 else y 1) ∧
      x (Equiv.swap (p i) (q j) (p k)) = (if k = i then z 1 else y 0) ∧ x (Equiv.swap (p i) (q j) (q k)) = (if k = j then z 0 else y 1) := fun k => by
    --> k : Fin 2
    --> ⊢ (x (p k) = if k = i then z 0 else y 0) ∧ (x (q k) = if k = j then z 1 else y 1) ∧ (x ((Equiv.swap (p i) (q j)) (p k)) = if k = i then z 1 else y 0) ∧ x ((Equiv.swap (p i) (q j)) (q k)) = if k = j then z 0 else y 1
    obtain ⟨e1, e2, e3, e4⟩ := e k
    --> e1 : p k = if k = i then p i else p (i + 1);  e2 : q k = if k = j then q j else q (j + 1)
    --> e3 : (Equiv.swap (p i) (q j)) (p k) = if k = i then q j else p (i + 1)
    --> e4 : (Equiv.swap (p i) (q j)) (q k) = if k = j then p i else q (j + 1)
    simp only [← a.1, ← a.2, ← b.1, ← b.2, ← apply_ite x, ← e1, ← e2, ← e3, ← e4, and_self]
  simp only [tp, pm, Spl.ten, sp, w, u, v]; /-> ⊢ ((g fun k => if k = i then z 0 else y 0) * g fun k => if k = i then z 1 else y 0) * ((A fun k => if k = j then z 0 else y 1) * A fun k => if k = j then z 1 else y 1) = ((g fun k => if k = i then z 0 else y 0) * A fun k => if k = j then z 1 else y 1) * ((g fun k => if k = i then z 1 else y 0) * A fun k => if k = j then z 0 else y 1) -/ ring

lemma pauli_aux {p q : Fin 2 → Fin 4} {h} {G B : Fn 4} {A : Fn 2} [Nice G] [Nice A] [Nice B] {k : ℝ} (hk : 0 < k)
    (e1 : ip G B = k * ip G ((sp p q h).ten ((sp p q h).con G A) A))
    (e2 : ip B B ≤ k * ip ((sp p q h).ten ((sp p q h).con G A) A) ((sp p q h).ten ((sp p q h).con G A) A)) :
    k * ip ((sp p q h).con G A) ((sp p q h).con G A) ≤ ip G G * ip A A := by
  have := pow_le_pow_left₀ (abs_nonneg _) (ip_le G B) 2
  --> this : |ip G B| ^ 2 ≤ (nr G * nr B) ^ 2
  rw [sq_abs, mul_pow, nr_sq, nr_sq, e1, Spl.adj] at this; rw [Spl.ip_ten] at e2
  --> e2 : ip B B ≤ k * (ip ((sp p q h).con G A) ((sp p q h).con G A) * ip A A)
  --> this : (k * ip ((sp p q h).con G A) ((sp p q h).con G A)) ^ 2 ≤ ip G G * ip B B
  exact le_of_sq_le_mul (mul_nonneg (ip_self _) (ip_self _)) (by linarith [mul_le_mul_of_nonneg_left e2 (ip_self G)])

lemma pauli2 {p q : Fin 2 → Fin 4} (h) (i j) (G : Fn 4) (A : Fn 2) [Nice G] [Nice A] (o : Odd2 (p i) (q j) G) :
    2 * ip ((sp p q h).con G A) ((sp p q h).con G A) ≤ ip G G * ip A A := by
  have := exch h i j ((sp p q h).con G A) A
  --> this : 0 ≤ ip ((sp p q h).ten ((sp p q h).con G A) A) (pm (⇑(Equiv.swap (p i) (q j))) ((sp p q h).ten ((sp p q h).con G A) A))
  set F := (sp p q h).ten ((sp p q h).con G A) A
  refine pauli_aux (B := F - pm (Equiv.swap (p i) (q j)) F) two_pos ?_ ?_
  --> ⊢ ip G (F - pm (⇑(Equiv.swap (p i) (q j))) F) = 2 * ip G ((sp p q h).ten ((sp p q h).con G A) A)
  · rw [ip_sub, ip_swap, o, neg_ip]; /-> ⊢ ip G F - -ip G F = 2 * ip G ((sp p q h).ten ((sp p q h).con G A) A) -/ ring
  --> ⊢ ip (F - pm (⇑(Equiv.swap (p i) (q j))) F) (F - pm (⇑(Equiv.swap (p i) (q j))) F) ≤ 2 * ip ((sp p q h).ten ((sp p q h).con G A) A) ((sp p q h).ten ((sp p q h).con G A) A)
  · rw [ip_sub_self, ip_pm (Equiv.bijective _)]; /-> ⊢ ip F F - 2 * ip F (pm (⇑(Equiv.swap (p i) (q j))) F) + ip F F ≤ … -/ linarith

lemma h22 : Bijective (Sum.elim (![0, 1] : Fin 2 → Fin 4) ![2, 3]) := by decide
lemma pauli3 (G : Fn 4) (A : Fn 2) [Nice G] [Nice A] (o : Odd2 0 2 G) (o' : Odd2 0 3 G) (oA : pm ![1, 0] A = -A) :
    3 * ip ((sp _ _ h22).con G A) ((sp _ _ h22).con G A) ≤ ip G G * ip A A := by
  have x1 : 0 ≤ ip _ (pm (Equiv.swap 0 2) _) := exch h22 0 0 ((sp _ _ h22).con G A) A
  --> x1 : 0 ≤ ip ((sp ![0, 1] ![2, 3] h22).ten ((sp ![0, 1] ![2, 3] h22).con G A) A) (pm (⇑(Equiv.swap 0 2)) ((sp ![0, 1] ![2, 3] h22).ten ((sp ![0, 1] ![2, 3] h22).con G A) A))
  have x2 : 0 ≤ ip _ (pm (Equiv.swap 0 3) _) := exch h22 0 1 ((sp _ _ h22).con G A) A
  --> x2 : 0 ≤ ip ((sp ![0, 1] ![2, 3] h22).ten ((sp ![0, 1] ![2, 3] h22).con G A) A) (pm (⇑(Equiv.swap 0 3)) ((sp ![0, 1] ![2, 3] h22).ten ((sp ![0, 1] ![2, 3] h22).con G A) A))
  have e : ∀ g, pm (Equiv.swap 2 3) ((sp _ _ h22).ten g A) = -(sp _ _ h22).ten g A := fun g => by
    --> g : Cf (Nat.succ 1) → ℝ
    --> ⊢ pm (⇑(Equiv.swap 2 3)) ((sp ![0, 1] ![2, 3] h22).ten g A) = -(sp ![0, 1] ![2, 3] h22).ten g A
    rw [← (Spl.ten_r _ g).neg, ← oA]; ext x; simp only [pm, Spl.ten, sp]; /-> x : Cf 4  ⊢ ((g fun k => x ((Equiv.swap 2 3) (![0, 1] k))) * A fun k => x ((Equiv.swap 2 3) (![2, 3] k))) = (g fun k => x (![0, 1] k)) * A fun k => x (![2, 3] (![1, 0] k)) -/ congr 2 <;> ext1 k <;> fin_cases k <;> rfl
  --> e : ∀ (g : Cf (Nat.succ 1) → ℝ), pm (⇑(Equiv.swap 2 3)) ((sp ![0, 1] ![2, 3] h22).ten g A) = -(sp ![0, 1] ![2, 3] h22).ten g A
  specialize e ((sp _ _ h22).con G A)
  --> e : pm (⇑(Equiv.swap 2 3)) ((sp ![0, 1] ![2, 3] h22).ten ((sp ![0, 1] ![2, 3] h22).con G A) A) = -(sp ![0, 1] ![2, 3] h22).ten ((sp ![0, 1] ![2, 3] h22).con G A) A
  set F := (sp _ _ h22).ten ((sp _ _ h22).con G A) A
  refine pauli_aux (B := F - pm (Equiv.swap 0 2) F - pm (Equiv.swap 0 3) F) three_pos ?_ ?_
  --> ⊢ ip G (F - pm (⇑(Equiv.swap 0 2)) F - pm (⇑(Equiv.swap 0 3)) F) = 3 * ip G ((sp ![0, 1] ![2, 3] h22).ten ((sp ![0, 1] ![2, 3] h22).con G A) A)
  · rw [ip_sub, ip_sub, ip_swap, ip_swap, o, o', neg_ip]; /-> ⊢ ip G F - -ip G F - -ip G F = 3 * ip G ((sp ![0, 1] ![2, 3] h22).ten ((sp ![0, 1] ![2, 3] h22).con G A) A) -/ ring
  --> ⊢ ip (F - pm (⇑(Equiv.swap 0 2)) F - pm (⇑(Equiv.swap 0 3)) F) (F - pm (⇑(Equiv.swap 0 2)) F - pm (⇑(Equiv.swap 0 3)) F) ≤ 3 * ip ((sp ![0, 1] ![2, 3] h22).ten ((sp ![0, 1] ![2, 3] h22).con G A) A) ((sp ![0, 1] ![2, 3] h22).ten ((sp ![0, 1] ![2, 3] h22).con G A) A)
  · have : ip (pm (Equiv.swap 0 2) F) (pm (Equiv.swap 0 3) F) = -ip F (pm (Equiv.swap 0 2) F) := by
      rw [ip_swap 0 3, ip_comm, ← ip_neg, ← (pm_lin _).neg, ← e, pm_pm, pm_pm]; congr 2; /-> ⊢ ⇑(Equiv.swap 0 3) ∘ ⇑(Equiv.swap 0 2) = ⇑(Equiv.swap 0 2) ∘ ⇑(Equiv.swap 2 3) -/ decide
    rw [ip_sub_self, ip_sub_self, sub_ip, ip_pm (Equiv.bijective _), ip_pm (Equiv.bijective _)]; /-> ⊢ ip F F - 2 * ip F (pm (⇑(Equiv.swap 0 2)) F) + ip F F - 2 * (ip F (pm (⇑(Equiv.swap 0 3)) F) - ip (pm (⇑(Equiv.swap 0 2)) F) (pm (⇑(Equiv.swap 0 3)) F)) + ip F F ≤ … -/ linarith

lemma Odd2.DD {i j k : Fin n} {G} (o : Odd2 i j G) (h : k ≠ i) (h' : k ≠ j) (c) : Odd2 i j (DD k c G) := by
  rw [Odd2, ← DD_pm (Equiv.bijective _), o, Equiv.swap_apply_of_ne_of_ne h h']; /-> ⊢ SiO.DD k c (-G) = -SiO.DD k c G -/ exact (pd_lin _).neg G
lemma Bil.negs {q : Fn n → Fn n → ℝ} (h : Bil q) (F) [Nice F] : q (-F) (-F) = q F F := by rw [(h.r _).neg, (h.l F).neg, neg_neg]
lemma Odd2.kin {i j : Fin n} {G} [Nice G] (o : Odd2 i j G) : kin j G G = kin i G G := by
  rw [← kin_pm (Equiv.swap i j).bijective, o, (kin_bil _).negs]; /-> ⊢ SiO.kin ((Equiv.swap i j) j) G G = SiO.kin i G G -/ simp

lemma pauliK (G : Fn 4) (A : Fn 2) [Nice G] [Nice A] (d : Fin 4) (o : ∀ i j, i ≠ j → i ≠ d → j ≠ d → Odd2 i j G)
    (hd : d = 3 ∨ d = 1 ∧ pm ![1, 0] A = -A) {c : ℝ} (hc : 0 < c) : nn c ((sp _ _ h22).con G A) ≤ nr A / √3 * nn (1.5 * c) G := by
  have S := sub_sp _ _ h22
  --> S : Sub (sp ![0, 1] ![2, 3] h22) ![0, 1]
  have N := pauli2 h22 0 0 G A (o 0 2 (by decide) (by omega) (by omega))
  --> N : 2 * ip ((sp ![0, 1] ![2, 3] h22).con G A) ((sp ![0, 1] ![2, 3] h22).con G A) ≤ ip G G * ip A A
  have K : 3 * kt ((sp _ _ h22).con G A) ((sp _ _ h22).con G A) ≤ kt G G * ip A A := by
    simp only [kt, Fin.sum_univ_two, Fin.sum_univ_four]
    --> ⊢ 3 * (kin 0 ((sp ![0, 1] ![2, 3] h22).con G A) ((sp ![0, 1] ![2, 3] h22).con G A) + kin 1 ((sp ![0, 1] ![2, 3] h22).con G A) ((sp ![0, 1] ![2, 3] h22).con G A)) ≤ (kin 0 G G + kin 1 G G + kin 2 G G + kin 3 G G) * ip A A
    have L : ∀ (k : ℝ) i, (∀ c, k * ip ((sp _ _ h22).con (DD (![0, 1] i) c G) A) ((sp _ _ h22).con (DD (![0, 1] i) c G) A) ≤
        ip (DD (![0, 1] i) c G) (DD (![0, 1] i) c G) * ip A A) → k * kin i ((sp _ _ h22).con G A) ((sp _ _ h22).con G A) ≤ kin (![0, 1] i) G G * ip A A :=
      fun k i h => by simp only [kin, S.DD_con, mul_sum, sum_mul]; exact sum_le_sum fun c _ => h c
    --> L : ∀ (k : ℝ) (i : Fin (Nat.succ 0).succ), (∀ (c : Fin 3), k * ip ((sp ![0, 1] ![2, 3] h22).con (DD (![0, 1] i) c G) A) ((sp ![0, 1] ![2, 3] h22).con (DD (![0, 1] i) c G) A) ≤ ip (DD (![0, 1] i) c G) (DD (![0, 1] i) c G) * ip A A) → k * kin i ((sp ![0, 1] ![2, 3] h22).con G A) ((sp ![0, 1] ![2, 3] h22).con G A) ≤ kin (![0, 1] i) G G * ip A A
    rcases hd with rfl | ⟨rfl, oA⟩
    --> o : ∀ (i j : Fin 4), i ≠ j → i ≠ 3 → j ≠ 3 → Odd2 i j G
    · have a : _ ≤ kin 0 G G * _ := L 2 0 fun c => pauli2 h22 1 0 _ A ((o 1 2 (by decide) (by decide) (by decide)).DD (by decide) (by decide) c)
      --> a : 2 * kin 0 ((sp ![0, 1] ![2, 3] h22).con G A) ((sp ![0, 1] ![2, 3] h22).con G A) ≤ kin 0 G G * ip A A
      have b : _ ≤ kin 1 G G * _ := L 2 1 fun c => pauli2 h22 0 0 _ A ((o 0 2 (by decide) (by decide) (by decide)).DD (by decide) (by decide) c)
      --> b : 2 * kin 1 ((sp ![0, 1] ![2, 3] h22).con G A) ((sp ![0, 1] ![2, 3] h22).con G A) ≤ kin 1 G G * ip A A
      rw [(o 0 2 (by decide) (by decide) (by decide)).kin]; rw [(o 0 1 (by decide) (by decide) (by decide)).kin] at b ⊢
      --> b : 2 * kin 1 ((sp ![0, 1] ![2, 3] h22).con G A) ((sp ![0, 1] ![2, 3] h22).con G A) ≤ kin 0 G G * ip A A
      --> ⊢ … ≤ (kin 0 G G + kin 0 G G + kin 0 G G + kin 3 G G) * ip A A
      linarith [mul_nonneg (kin_nonneg 3 G) (ip_self A)]
    --> oA : pm ![1, 0] A = -A;  o : ∀ (i j : Fin 4), i ≠ j → i ≠ 1 → j ≠ 1 → Odd2 i j G
    · have a : _ ≤ kin 0 G G * _ := S.kin_con G A 0
      --> a : kin 0 ((sp ![0, 1] ![2, 3] h22).con G A) ((sp ![0, 1] ![2, 3] h22).con G A) ≤ kin 0 G G * ip A A
      have b : _ ≤ kin 1 G G * _ := L 3 1 fun c => pauli3 _ A ((o 0 2 (by decide) (by decide) (by decide)).DD (by decide) (by decide) c)
        ((o 0 3 (by decide) (by decide) (by decide)).DD (by decide) (by decide) c) oA
      --> b : 3 * kin 1 ((sp ![0, 1] ![2, 3] h22).con G A) ((sp ![0, 1] ![2, 3] h22).con G A) ≤ kin 1 G G * ip A A
      rw [(o 0 2 (by decide) (by decide) (by decide)).kin, (o 0 3 (by decide) (by decide) (by decide)).kin]; /-> ⊢ … ≤ (kin 0 G G + kin 1 G G + kin 0 G G + kin 0 G G) * ip A A -/ linarith
  --> K : 3 * kt ((sp ![0, 1] ![2, 3] h22).con G A) ((sp ![0, 1] ![2, 3] h22).con G A) ≤ kt G G * ip A A
  rw [nr, ← sqrt_div (ip_self A), nn, nn, ← sqrt_mul (by have := ip_self A; /-> this : 0 ≤ ip A A  ⊢ 0 ≤ ip A A / 3 -/ positivity)]
  --> ⊢ √(kt ((sp ![0, 1] ![2, 3] h22).con G A) ((sp ![0, 1] ![2, 3] h22).con G A) + c * ip ((sp ![0, 1] ![2, 3] h22).con G A) ((sp ![0, 1] ![2, 3] h22).con G A)) ≤ √(ip A A / 3 * (kt G G + 1.5 * c * ip G G))
  exact sqrt_le_sqrt (by linarith [mul_le_mul_of_nonneg_left N hc.le])

def HH (e : ℝ) (F G : Fn 4) : ℝ := ∑ i, (hh e i F G + ∑ j, if i = j then 0 else 1 / 2 * ww i j F G)
lemma HH_bil (e) : Bil (HH e) := Bil.sums _ fun i => (hh_bil e i).plus <| Bil.sums _ fun j => by
  --> ⊢ Bil fun f g => if i = j then 0 else 1 / 2 * ww i j f g
  by_cases h : i = j
  --> h : i = j
  · simpa [h] using (ip_bil (E := Cf 4)).times 0
  --> h : ¬i = j
  · simpa only [h, if_false] using (ww_bil h).times _
lemma HH_pm {σ : Fin 4 → Fin 4} (h : Bijective σ) (e F G) : HH e (pm σ F) (pm σ G) = HH e F G := by
  rw [HH, ← h.sum_comp]; refine sum_congr rfl fun i _ => ?_
  --> i : Fin 4;  x✝ : i ∈ univ
  --> ⊢ (hh e (σ i) (pm σ F) (pm σ G) + ∑ j, if σ i = j then 0 else 1 / 2 * ww (σ i) j (pm σ F) (pm σ G)) = hh e i F G + ∑ j, if i = j then 0 else 1 / 2 * ww i j F G
  rw [← h.sum_comp]; /-> ⊢ (hh e (σ i) (pm σ F) (pm σ G) + ∑ i_1, if σ i = σ i_1 then 0 else 1 / 2 * ww (σ i) (σ i_1) (pm σ F) (pm σ G)) = … -/ simp only [hh_pm h, ww_pm h, h.1.eq_iff]
lemma HH_eq (e F G) : HH e F G = hh e 0 F G + hh e 1 F G + hh e 2 F G + hh e 3 F G +
    ww 0 1 F G + ww 0 2 F G + ww 0 3 F G + ww 1 2 F G + ww 1 3 F G + ww 2 3 F G := by
  have w := ww_comm (n := 4)
  --> w : ∀ (i j : Fin 4), ww i j = ww j i
  simp [HH, Fin.sum_univ_four, w 1 0, w 2 0, w 3 0, w 2 1, w 3 1, w 3 2]; /-> ⊢ hh e 0 F G + (2⁻¹ * ww 0 1 F G + 2⁻¹ * ww 0 2 F G + 2⁻¹ * ww 0 3 F G) + (hh e 1 F G + (2⁻¹ * ww 0 1 F G + 2⁻¹ * ww 1 2 F G + 2⁻¹ * ww 1 3 F G)) + (hh e 2 F G + (2⁻¹ * ww 0 2 F G + 2⁻¹ * ww 1 2 F G + 2⁻¹ * ww 2 3 F G)) + (hh e 3 F G + (2⁻¹ * ww 0 3 F G + 2⁻¹ * ww 1 3 F G + 2⁻¹ * ww 2 3 F G)) = … -/ ring
lemma HH_shift (e e' F G) : HH e F G = HH e' F G - 4 * (e - e') * ip F G := by simp only [HH_eq, hh]; ring
end SiO
end

set_option synthInstance.maxSize 4000
set_option autoImplicit false
noncomputable section
namespace SiO
open MeasureTheory Real Finset Function Filter Topology
instance (priority := low) nb1 (F : Fn 1) [h : Nice F] : Nice (E := Cf (0 + 1)) F := h
instance (priority := low) nb2 (F : Fn 2) [h : Nice F] : Nice (E := Cf (1 + 1)) F := h
instance (priority := low) nb2' (F : Fn 2) [h : Nice F] : Nice (E := Cf (0 + 2)) F := h
instance (priority := low) nb3 (F : Fn 3) [h : Nice F] : Nice (E := Cf (2 + 1)) F := h
instance (priority := low) nb3' (F : Fn 3) [h : Nice F] : Nice (E := Cf (1 + 2)) F := h
instance (priority := low) nb4 (F : Fn 4) [h : Nice F] : Nice (E := Cf (3 + 1)) F := h
end SiO
end
noncomputable section
namespace SiO
open MeasureTheory Real Finset Function Filter Topology
section count
open MvPolynomial ProbabilityTheory

lemma mom_zero {w : F1} (hw : Measurable w) {Φ : Space → Fin 4 → ℝ} (hΦ : Continuous Φ) (hb : ∀ y, ‖Φ y‖ ≤ ‖y‖) {b : ℝ} (b0 : 0 < b)
    (I : Integrable fun y => w y * exp (b * ‖y‖))
    (H : ∀ (L : StrongDual ℝ (Fin 4 → ℝ)) (n : ℕ), HasI (fun y => w y * L (Φ y) ^ n) 0)
    {h : (Fin 4 → ℝ) → ℝ} (hh : Measurable h) (J : Integrable fun y => w y * h (Φ y)) : ∫ y, w y * h (Φ y) = 0 := by
  let d : Bool → F1 := fun s y => max (if s then w y else -w y) 0
  have dm : ∀ s, Measurable (d s) := fun s => by cases s <;> simp [d] <;> fun_prop
  have d0 : ∀ s y, 0 ≤ d s y := fun s y => le_max_right _ _
  have dl : ∀ s y, d s y ≤ |w y| := fun s y => by cases s <;> simp [d, le_abs_self, neg_le_abs]
  let ν : Bool → Measure Space := fun s => volume.withDensity fun y => ENNReal.ofReal (d s y)
  have di : ∀ s (f g : F1), Measurable f → (∀ y, |f y| ≤ |g y|) → Integrable (fun y => w y * g y) → Integrable fun y => d s y * f y :=
    fun s f g hf hl hg => hg.mono ((dm s).mul hf).aestronglyMeasurable (ae_of_all _ fun y => by
      --> s : Bool;  f g : Space → ℝ;  hf : Measurable f;  hl : ∀ (y : Space), |f y| ≤ |g y|
      --> hg : Integrable (fun y => w y * g y) ℙ;  y : Space  ⊢ ‖d s y * f y‖ ≤ ‖w y * g y‖
      simp only [norm_mul, norm_eq_abs, abs_of_nonneg (d0 s y)]; /-> ⊢ d s y * |f y| ≤ |w y| * |g y| -/ exact mul_le_mul (dl s y) (hl y) (abs_nonneg _) (abs_nonneg _))
  have fin : ∀ s, IsFiniteMeasure (ν s) := fun s => isFiniteMeasure_withDensity_ofReal (by
    --> s : Bool  ⊢ HasFiniteIntegral (d s) ℙ
    simpa using (di s 1 _ measurable_const (fun y => by simp; positivity) I).2)
  have df : ∀ f : F1, Measurable f → Integrable (fun y => w y * f y) → ∫ y, w y * f y = ∫ y, f y ∂ν true - ∫ y, f y ∂ν false := fun f hf hi => by
    --> f : Space → ℝ;  hf : Measurable f;  hi : Integrable (fun y => w y * f y) ℙ
    --> ⊢ ∫ (y : Space), w y * f y = ∫ (y : Space), f y ∂ν true - ∫ (y : Space), f y ∂ν false
    simp only [ν, int_dens (dm _) (d0 _), smul_eq_mul]
    --> ⊢ ∫ (y : Space), w y * f y = (∫ (x : Space), d true x * f x) - ∫ (x : Space), d false x * f x
    rw [← integral_sub (di _ f f hf (fun _ => le_rfl) hi) (di _ f f hf (fun _ => le_rfl) hi)]
    --> ⊢ ∫ (y : Space), w y * f y = ∫ (a : Space), d true a * f a - d false a * f a ∂ℙ
    simp [d, ← sub_mul]
  have key : (ν true).map Φ = (ν false).map Φ := by
    refine Measure.ext_of_charFunDual (funext fun L => ?_)
    --> L : StrongDual ℝ (Fin 4 → ℝ)
    --> ⊢ charFunDual (Measure.map Φ (ν true)) L = charFunDual (Measure.map Φ (ν false)) L
    let X : F1 := fun y => L (Φ y)
    let r := b / (‖L‖ + 1)
    have r0 : 0 < r := by positivity
    have sub : ∀ s, Metric.ball 0 r ⊆ interior (integrableExpSet X (ν s)) := fun s => interior_maximal (fun t ht => by
      --> s : Bool;  t : ℝ;  ht : t ∈ Metric.ball 0 r  ⊢ t ∈ integrableExpSet X (ν s)
      refine (integrable_withDensity_iff_integrable_smul' (dm s).ennreal_ofReal (by simp)).2 ?_
      --> ⊢ Integrable (fun x => (ENNReal.ofReal (d s x)).toReal • rexp (t * X x)) ℙ
      simp only [ENNReal.toReal_ofReal (d0 _ _), smul_eq_mul]
      --> ⊢ Integrable (fun x => d s x * rexp (t * X x)) ℙ
      refine di s _ _ (by fun_prop) (fun y => ?_) I
      --> y : Space  ⊢ |rexp (t * X y)| ≤ |rexp (b * ‖y‖)|
      rw [abs_exp, abs_exp, exp_le_exp]
      --> ⊢ t * X y ≤ b * ‖y‖
      refine (le_abs_self _).trans ?_
      --> ⊢ |t * X y| ≤ b * ‖y‖
      rw [abs_mul]
      --> ⊢ |t| * |X y| ≤ b * ‖y‖
      refine (mul_le_mul (mem_ball_zero_iff.1 ht).le (L.le_of_opNorm_le_of_le (lt_add_one _).le (hb y)) (abs_nonneg _) r0.le).trans_eq ?_
      --> ⊢ r * ((‖L‖ + 1) * ‖y‖) = b * ‖y‖
      simp only [r]; field_simp) Metric.isOpen_ball
    have z0 : ∀ s, (0 : ℂ).re ∈ interior (integrableExpSet X (ν s)) := fun s => sub s (by simpa using r0)
    have an : ∀ s, AnalyticOnNhd ℂ (complexMGF X (ν s)) (Complex.reLm ⁻¹' Metric.ball 0 r) := fun s z hz => analyticAt_complexMGF (sub s hz)
    have it : ∀ n, iteratedDeriv n (complexMGF X (ν true)) 0 = iteratedDeriv n (complexMGF X (ν false)) 0 := fun n => by
      --> n : ℕ  ⊢ iteratedDeriv n (complexMGF X (ν true)) 0 = iteratedDeriv n (complexMGF X (ν false)) 0
      have := (df _ (by fun_prop) (H L n).1).symm.trans (H L n).2
      --> this : ∫ (y : Space), L (Φ y) ^ n ∂ν true - ∫ (y : Space), L (Φ y) ^ n ∂ν false = 0
      simp only [iteratedDeriv_complexMGF (z0 _), zero_mul, Complex.exp_zero, mul_one, ← Complex.ofReal_pow, integral_complex_ofReal]
      --> ⊢ ↑(∫ (x : Space), X x ^ n ∂ν true) = ↑(∫ (x : Space), X x ^ n ∂ν false)
      exact congrArg _ (sub_eq_zero.1 this)
    have p1 := (analyticAt_complexMGF (z0 true)).hasFPowerSeriesAt
    --> p1 : HasFPowerSeriesAt (complexMGF X (ν true)) (FormalMultilinearSeries.ofScalars ℂ fun n => iteratedDeriv n (complexMGF X (ν true)) 0 / ↑n.factorial) 0
    have p2 := (analyticAt_complexMGF (z0 false)).hasFPowerSeriesAt
    --> p2 : HasFPowerSeriesAt (complexMGF X (ν false)) (FormalMultilinearSeries.ofScalars ℂ fun n => iteratedDeriv n (complexMGF X (ν false)) 0 / ↑n.factorial) 0
    simp only [it] at p1
    --> p1 : HasFPowerSeriesAt (complexMGF X (ν true)) (FormalMultilinearSeries.ofScalars ℂ fun n => iteratedDeriv n (complexMGF X (ν false)) 0 / ↑n.factorial) 0
    have p3 := p1.sub p2
    --> p3 : HasFPowerSeriesAt (complexMGF X (ν true) - complexMGF X (ν false)) ((FormalMultilinearSeries.ofScalars ℂ fun n => iteratedDeriv n (complexMGF X (ν false)) 0 / ↑n.factorial) - FormalMultilinearSeries.ofScalars ℂ fun n => iteratedDeriv n (complexMGF X (ν false)) 0 / ↑n.factorial) 0
    rw [sub_self] at p3
    --> p3 : HasFPowerSeriesAt (complexMGF X (ν true) - complexMGF X (ν false)) 0 0
    have := (an true).eqOn_of_preconnected_of_eventuallyEq (an false) ((convex_ball 0 r).linear_preimage _).isPreconnected (z₀ := 0)
      (by simpa using r0) (p3.eventually_eq_zero.mono fun z hz => sub_eq_zero.1 hz) (show Complex.I ∈ _ by simpa using r0)
    --> this : complexMGF X (ν true) Complex.I = complexMGF X (ν false) Complex.I
    simp only [charFunDual_apply]
    --> ⊢ ∫ (v : Fin 4 → ℝ), Complex.exp (↑(L v) * Complex.I) ∂Measure.map Φ (ν true) = ∫ (v : Fin 4 → ℝ), Complex.exp (↑(L v) * Complex.I) ∂Measure.map Φ (ν false)
    rw [integral_map hΦ.aemeasurable (by fun_prop), integral_map hΦ.aemeasurable (by fun_prop)]
    --> ⊢ ∫ (x : Space), Complex.exp (↑(L (Φ x)) * Complex.I) ∂ν true = ∫ (x : Space), Complex.exp (↑(L (Φ x)) * Complex.I) ∂ν false
    simpa only [complexMGF, mul_comm Complex.I] using this
  rw [df _ (by fun_prop) J, ← integral_map hΦ.aemeasurable hh.aestronglyMeasurable, key,
    integral_map hΦ.aemeasurable hh.aestronglyMeasurable, sub_self]

lemma ladder {H P : Type} [NormedAddCommGroup H] [InnerProductSpace ℝ H] [AddCommGroup P] [Module ℝ P]
    (A : P →ₗ[ℝ] H) (B : Fin 4 → P →ₗ[ℝ] H) (a : H) (b : Fin 4 → H) (V : ℕ → Submodule ℝ P) (hV : Monotone V)
    (hf : ∀ n, FiniteDimensional ℝ ((V n).map A)) (K : P → P) (l : ℕ → ℝ) (hl : Monotone l)
    (K1 : ∀ p q, ∑ c, inner ℝ (B c p) (B c q) = inner ℝ (A (K p)) (A q))
    (K2 : ∀ p, ∑ c, inner ℝ (B c p) (b c) = inner ℝ (A (K p)) a)
    (K3 : ∀ n, ∀ p ∈ V (n + 1), K p - l n • p ∈ V n) (N : ℕ) (l0 : 0 ≤ l N) (ho : ∀ p ∈ V N, inner ℝ (A p) a = 0)
    (hc : a ∈ ((⨆ n, V n).map A).topologicalClosure) : l N * ‖a‖ ^ 2 ≤ ∑ c, ‖b c‖ ^ 2 := by
  have ind : ∀ M, N ≤ M → ∃ p ∈ V M, (∀ q ∈ V M, inner ℝ (A q) (a - A p) = 0) ∧
      ∑ c, ‖b c - B c p‖ ^ 2 - l N * ‖a - A p‖ ^ 2 ≤ ∑ c, ‖b c‖ ^ 2 - l N * ‖a‖ ^ 2 := by
    intro M hM
    --> M : ℕ;  hM : N ≤ M
    induction M, hM using Nat.le_induction with
    --> ⊢ ∃ p ∈ V N, (∀ q ∈ V N, inner ℝ (A q) (a - A p) = 0) ∧ …
    | base => exact ⟨0, zero_mem _, by simpa using ho, by simp⟩
    | succ M hM ih =>
      --> ih : ∃ p ∈ V M, (∀ q ∈ V M, inner ℝ (A q) (a - A p) = 0) ∧ ∑ c, ‖b c - (B c) p‖ ^ 2 - l N * ‖a - A p‖ ^ 2 ≤ ∑ c, ‖b c‖ ^ 2 - l N * ‖a‖ ^ 2
      --> ⊢ ∃ p ∈ V (M + 1), (∀ q ∈ V (M + 1), inner ℝ (A q) (a - A p) = 0) ∧ …
      obtain ⟨p, hp, o, le⟩ := ih
      --> p : P;  hp : p ∈ V M;  o : ∀ q ∈ V M, inner ℝ (A q) (a - A p) = 0
      --> le : ∑ c, ‖b c - (B c) p‖ ^ 2 - l N * ‖a - A p‖ ^ 2 ≤ ∑ c, ‖b c‖ ^ 2 - l N * ‖a‖ ^ 2
      obtain ⟨_, ⟨u, hu, rfl⟩, ou⟩ := Submodule.HasOrthogonalProjection.exists_orthogonal (K := (V (M + 1)).map A) (a - A p)
      --> u : P;  hu : u ∈ ↑(V (M + 1));  ou : a - A p - A u ∈ (Submodule.map A (V (M + 1)))ᗮ
      have o2 : ∀ q ∈ V (M + 1), inner ℝ (A q) (a - A p - A u) = 0 := fun q hq => ou _ ⟨q, hq, rfl⟩
      refine ⟨p + u, add_mem (hV M.le_succ hp) hu, by simpa only [map_add, ← sub_sub] using o2, le_trans ?_ le⟩
      --> ⊢ ∑ c, ‖b c - (B c) (p + u)‖ ^ 2 - l N * ‖a - A (p + u)‖ ^ 2 ≤ ∑ c, ‖b c - (B c) p‖ ^ 2 - l N * ‖a - A p‖ ^ 2
      have e1 := o _ (K3 M u hu)
      --> e1 : inner ℝ (A (K u - l M • u)) (a - A p) = 0
      have e2 := o2 _ (hV M.le_succ (K3 M u hu))
      --> e2 : inner ℝ (A (K u - l M • u)) (a - A p - A u) = 0
      have e3 := o2 u hu
      --> e3 : inner ℝ (A u) (a - A p - A u) = 0
      have e4 : ∑ c, inner ℝ (b c - B c p) (B c u) = inner ℝ (A (K u)) (a - A p) := by
        simp only [real_inner_comm (B _ u), inner_sub_right, sum_sub_distrib, K1, K2]
      have e5 := K1 u u
      --> e5 : ∑ c, inner ℝ ((B c) u) ((B c) u) = inner ℝ (A (K u)) (A u)
      simp only [map_add, ← sub_sub, norm_sub_sq_real (_ - _), sum_add_distrib, sum_sub_distrib, ← mul_sum, e4]
      --> ⊢ ∑ x, ‖b x - (B x) p‖ ^ 2 - 2 * inner ℝ (A (K u)) (a - A p) + ∑ x, ‖(B x) u‖ ^ 2 - l N * (‖a - A p‖ ^ 2 - 2 * inner ℝ (a - A p) (A u) + ‖A u‖ ^ 2) ≤ …
      generalize a - A p = a' at *
      --> a' : H;  o : ∀ q ∈ V M, inner ℝ (A q) a' = 0
      --> le : ∑ c, ‖b c - (B c) p‖ ^ 2 - l N * ‖a'‖ ^ 2 ≤ ∑ c, ‖b c‖ ^ 2 - l N * ‖a‖ ^ 2
      --> ou : a' - A u ∈ (Submodule.map A (V (M + 1)))ᗮ;  o2 : ∀ q ∈ V (M + 1), inner ℝ (A q) (a' - A u) = 0
      --> e1 : inner ℝ (A (K u - l M • u)) a' = 0;  e2 : inner ℝ (A (K u - l M • u)) (a' - A u) = 0
      --> e3 : inner ℝ (A u) (a' - A u) = 0;  e4 : ∑ c, inner ℝ (b c - (B c) p) ((B c) u) = inner ℝ (A (K u)) a'
      --> ⊢ ∑ x, ‖b x - (B x) p‖ ^ 2 - 2 * inner ℝ (A (K u)) a' + ∑ x, ‖(B x) u‖ ^ 2 - l N * (‖a'‖ ^ 2 - 2 * inner ℝ a' (A u) + ‖A u‖ ^ 2) ≤ ∑ c, ‖b c - (B c) p‖ ^ 2 - l N * ‖a'‖ ^ 2
      simp only [map_sub, map_smul, inner_sub_left, inner_sub_right, real_inner_smul_left, real_inner_self_eq_norm_sq] at e1 e2 e3 e5
      --> e1 : inner ℝ (A (K u)) a' - l M * inner ℝ (A u) a' = 0
      --> e2 : inner ℝ (A (K u)) a' - l M * inner ℝ (A u) a' - (inner ℝ (A (K u)) (A u) - l M * ‖A u‖ ^ 2) = 0
      --> e3 : inner ℝ (A u) a' - ‖A u‖ ^ 2 = 0;  e5 : ∑ x, ‖(B x) u‖ ^ 2 = inner ℝ (A (K u)) (A u)
      rw [real_inner_comm (A u) a', e5]; rw [sub_eq_zero.1 e3] at e1 e2 ⊢
      --> e1 : inner ℝ (A (K u)) a' - l M * ‖A u‖ ^ 2 = 0
      --> e2 : inner ℝ (A (K u)) a' - l M * ‖A u‖ ^ 2 - (inner ℝ (A (K u)) (A u) - l M * ‖A u‖ ^ 2) = 0
      --> ⊢ … + inner ℝ (A (K u)) (A u) - l N * (‖a'‖ ^ 2 - 2 * ‖A u‖ ^ 2 + ‖A u‖ ^ 2) ≤ …
      nlinarith [mul_le_mul_of_nonneg_right (hl hM) (sq_nonneg ‖A u‖)]
  have : ∀ x ∈ ((⨆ n, V n).map A : Set H), l N * (‖a‖ ^ 2 - ‖a - x‖ ^ 2) ≤ ∑ c, ‖b c‖ ^ 2 := by
    rintro _ ⟨q, hq, rfl⟩
    --> q : P;  hq : q ∈ ↑(⨆ n, V n)  ⊢ l N * (‖a‖ ^ 2 - ‖a - A q‖ ^ 2) ≤ ∑ c, ‖b c‖ ^ 2
    obtain ⟨M, hq⟩ := (Submodule.mem_iSup_of_directed V hV.directed_le).1 hq
    --> M : ℕ;  hq : q ∈ V M
    obtain ⟨p, hp, o, le⟩ := ind (M + N) (by omega)
    --> p : P;  hp : p ∈ V (M + N);  o : ∀ q ∈ V (M + N), inner ℝ (A q) (a - A p) = 0
    --> le : ∑ c, ‖b c - (B c) p‖ ^ 2 - l N * ‖a - A p‖ ^ 2 ≤ ∑ c, ‖b c‖ ^ 2 - l N * ‖a‖ ^ 2
    have e := norm_add_sq_real (A (p - q)) (a - A p)
    --> e : ‖A (p - q) + (a - A p)‖ ^ 2 = ‖A (p - q)‖ ^ 2 + 2 * inner ℝ (A (p - q)) (a - A p) + ‖a - A p‖ ^ 2
    rw [o _ (sub_mem hp (hV (by omega) hq)), map_sub, sub_add_sub_cancel'] at e
    --> e : ‖a - A q‖ ^ 2 = ‖A p - A q‖ ^ 2 + 2 * 0 + ‖a - A p‖ ^ 2
    have : 0 ≤ ∑ c, ‖b c - B c p‖ ^ 2 := by positivity
    rw [e]; /-> ⊢ l N * (‖a‖ ^ 2 - (‖A p - A q‖ ^ 2 + 2 * 0 + ‖a - A p‖ ^ 2)) ≤ ∑ c, ‖b c‖ ^ 2 -/ linarith [mul_nonneg l0 (sq_nonneg ‖A p - A q‖)]
  simpa using le_on_closure this (by fun_prop) continuousOn_const hc

abbrev Pol := MvPolynomial (Fin 4) ℝ
def crd (y : Space) : Fin 4 → ℝ := ![y 0, y 1, y 2, ‖y‖]
def pf (k : ℝ) (p : Pol) : F1 := fun y => MvPolynomial.eval (crd y) p * exp (-(k * ‖y‖))
def mon (a b c j : ℕ) : Pol := X 0 ^ a * X 1 ^ b * X 2 ^ c * X 3 ^ j
def VV (ax : Bool) (n : ℕ) : Submodule ℝ Pol := .span ℝ {p | ∃ a b c j, a + b + c + j < n ∧ (ax → a + b = 0) ∧ p = mon a b c j}
def dl (k : ℝ) (p : Pol) : Pol := pderiv 3 p - k • p
def gp (k : ℝ) (c : Fin 3) (p : Pol) : F1 := fun y => pf k (pderiv c.castSucc p) y + y c / ‖y‖ * pf k (dl k p) y
def KK (k : ℝ) (p : Pol) : Pol := X 3 * (k ^ 2 • p - dl k (dl k p)) - (2 : ℝ) • dl k p -
  ∑ c : Fin 3, (X 3 * pderiv c.castSucc (pderiv c.castSucc p) + X c.castSucc * (dl k (pderiv c.castSucc p) + pderiv c.castSucc (dl k p)))

lemma crd_le (y : Space) (i) : |crd y i| ≤ ‖y‖ := by fin_cases i <;> simp [crd, co_le]
@[fun_prop] lemma crd_cont : Continuous crd := by unfold crd; fun_prop
@[fun_prop] lemma pf_cont (k p) : Continuous (pf k p) := ((continuous_eval p).comp crd_cont).mul (by fun_prop)
lemma pf_D0 {k : ℝ} (hk : 0 < k) (p : Pol) : D0 (fun y => ‖y‖) (pf k p) := by
  induction p using MvPolynomial.induction_on with
  --> a : ℝ  ⊢ D0 (fun y => ‖y‖) (pf k (C a))
  | C a => exact ⟨|a|, k, abs_nonneg _, hk, by simp [pf]⟩
  --> p q : MvPolynomial (Fin 4) ℝ;  h1 : D0 (fun y => ‖y‖) (pf k p);  h2 : D0 (fun y => ‖y‖) (pf k q)
  --> ⊢ D0 (fun y => ‖y‖) (pf k (p + q))
  | add p q h1 h2 => convert h1.add h2; ext; /-> x✝ : Space  ⊢ pf k (p + q) x✝ = (pf k p + pf k q) x✝ -/ simp [pf, add_mul]
  | mul_X p i h =>
    --> p : MvPolynomial (Fin 4) ℝ;  i : Fin 4;  h : D0 (fun y => ‖y‖) (pf k p)
    --> ⊢ D0 (fun y => ‖y‖) (pf k (p * X i))
    obtain ⟨C, a, hC, ha, h⟩ := h
    --> C a : ℝ;  hC : 0 ≤ C;  ha : 0 < a
    --> h : ∀ (x : Space), |pf k p x| ≤ C * rexp (-(a * |(fun y => ‖y‖) x|))
    obtain ⟨B, hB, h'⟩ := pow_exp_le ha 1
    --> B : ℝ;  hB : 0 ≤ B;  h' : ∀ (r : ℝ), 0 ≤ r → r ^ 1 * rexp (-(a * r)) ≤ B * rexp (-(a / 2 * r))
    refine ⟨C * B, a / 2, by positivity, by positivity, fun y => ?_⟩
    --> y : Space  ⊢ |pf k (p * X i) y| ≤ C * B * rexp (-(a / 2 * |(fun y => ‖y‖) y|))
    rw [show pf k (p * X i) y = crd y i * pf k p y by simp [pf]; ring, abs_mul]
    --> ⊢ |crd y i| * |pf k p y| ≤ C * B * rexp (-(a / 2 * |(fun y => ‖y‖) y|))
    simp only [abs_norm, pow_one] at h h' ⊢
    --> h : ∀ (x : Space), |pf k p x| ≤ C * rexp (-(a * ‖x‖))
    --> h' : ∀ (r : ℝ), 0 ≤ r → r * rexp (-(a * r)) ≤ B * rexp (-(a / 2 * r))
    --> ⊢ |crd y i| * |pf k p y| ≤ C * B * rexp (-(a / 2 * ‖y‖))
    grw [crd_le, h, mul_left_comm, h' _ (norm_nonneg _), mul_assoc]

lemma d_norm {y : Space} (hy : y ≠ 0) (c) : HasDerivAt (fun t : ℝ => ‖y + t • ee c‖) (y c / ‖y‖) 0 := by
  simpa [mul_div_mul_left] using (d_nsq y c).sqrt (by simpa using hy)

lemma d_pf (k p c) {y : Space} (hy : y ≠ 0) : HasDerivAt (fun t : ℝ => pf k p (y + t • ee c)) (gp k c p y) 0 := by
  have dc : ∀ i, HasDerivAt (fun t : ℝ => crd (y + t • ee c) i) ((if i = c.castSucc then 1 else 0) + if i = 3 then y c / ‖y‖ else 0) 0 := fun i => by
    --> i : Fin 4
    --> ⊢ HasDerivAt (fun t => crd (y + t • ee c) i) ((if i = c.castSucc then 1 else 0) + if i = 3 then y.ofLp c / ‖y‖ else 0) 0
    fin_cases i
    --> ⊢ HasDerivAt (fun t => crd (y + t • ee c) ((fun i => i) ⟨0, ⋯⟩)) ((if (fun i => i) ⟨0, ⋯⟩ = c.castSucc then 1 else 0) + if (fun i => i) ⟨0, ⋯⟩ = 3 then y.ofLp c / ‖y‖ else 0) 0
    · exact (d_co y c 0).congr_deriv (by fin_cases c <;> simp)
    --> ⊢ HasDerivAt (fun t => crd (y + t • ee c) ((fun i => i) ⟨1, ⋯⟩)) ((if (fun i => i) ⟨1, ⋯⟩ = c.castSucc then 1 else 0) + if (fun i => i) ⟨1, ⋯⟩ = 3 then y.ofLp c / ‖y‖ else 0) 0
    · exact (d_co y c 1).congr_deriv (by fin_cases c <;> simp)
    --> ⊢ HasDerivAt (fun t => crd (y + t • ee c) ((fun i => i) ⟨2, ⋯⟩)) ((if (fun i => i) ⟨2, ⋯⟩ = c.castSucc then 1 else 0) + if (fun i => i) ⟨2, ⋯⟩ = 3 then y.ofLp c / ‖y‖ else 0) 0
    · exact (d_co y c 2).congr_deriv (by fin_cases c <;> simp)
    --> ⊢ HasDerivAt (fun t => crd (y + t • ee c) ((fun i => i) ⟨3, ⋯⟩)) ((if (fun i => i) ⟨3, ⋯⟩ = c.castSucc then 1 else 0) + if (fun i => i) ⟨3, ⋯⟩ = 3 then y.ofLp c / ‖y‖ else 0) 0
    · exact (d_norm hy c).congr_deriv (by fin_cases c <;> simp)
  induction p using MvPolynomial.induction_on with
  --> a : ℝ  ⊢ HasDerivAt (fun t => pf k (C a) (y + t • ee c)) (gp k c (C a) y) 0
  | C a => simp only [pf, eval_C]; /-> ⊢ HasDerivAt (fun t => a * rexp (-(k * ‖y + t • ee c‖))) (gp k c (C a) y) 0 -/ exact ((((d_norm hy c).const_mul k).fun_neg.exp).const_mul a).congr_deriv (by simp [gp, pf, dl]; /-> ⊢ a * (rexp (-(k * ‖y‖)) * (k * (y.ofLp c / ‖y‖))) = y.ofLp c / ‖y‖ * (k * a * rexp (-(k * ‖y‖))) -/ ring)
  --> p q : MvPolynomial (Fin 4) ℝ;  h1 : HasDerivAt (fun t => pf k p (y + t • ee c)) (gp k c p y) 0
  --> h2 : HasDerivAt (fun t => pf k q (y + t • ee c)) (gp k c q y) 0
  --> ⊢ HasDerivAt (fun t => pf k (p + q) (y + t • ee c)) (gp k c (p + q) y) 0
  | add p q h1 h2 => simp only [pf, map_add, add_mul]; /-> ⊢ HasDerivAt (fun t => (MvPolynomial.eval (crd (y + t • ee c))) p * rexp (-(k * ‖y + t • ee c‖)) + (MvPolynomial.eval (crd (y + t • ee c))) q * rexp (-(k * ‖y + t • ee c‖))) (gp k c (p + q) y) 0 -/ exact (h1.fun_add h2).congr_deriv (by simp [gp, pf, dl]; ring)
  | mul_X p i h =>
    --> p : MvPolynomial (Fin 4) ℝ;  i : Fin 4
    --> h : HasDerivAt (fun t => pf k p (y + t • ee c)) (gp k c p y) 0
    --> ⊢ HasDerivAt (fun t => pf k (p * X i) (y + t • ee c)) (gp k c (p * X i) y) 0
    simp only [pf, map_mul, eval_X, mul_right_comm _ (crd _ _)]
    --> ⊢ HasDerivAt (fun t => (MvPolynomial.eval (crd (y + t • ee c))) p * rexp (-(k * ‖y + t • ee c‖)) * crd (y + t • ee c) i) (gp k c (p * X i) y) 0
    refine (h.fun_mul (dc i)).congr_deriv ?_
    --> ⊢ gp k c p y * crd (y + 0 • ee c) i + pf k p (y + 0 • ee c) * ((if i = c.castSucc then 1 else 0) + if i = 3 then y.ofLp c / ‖y‖ else 0) = gp k c (p * X i) y
    simp [gp, pf, dl, Pi.single_apply]; split_ifs <;> (try simp) <;> ring

structure Tst (v : F1) (d : Fin 3 → F1) : Prop where
  m : Measurable v
  d0 : D0 (fun y => ‖y‖) v
  dm : ∀ c, Measurable (d c)
  l : ∀ c, L2 (d c)
  h : ∀ c y, y ≠ 0 → HasDerivAt (fun t : ℝ => v (y + t • ee c)) (d c y) 0

def sr (v : F1) : F1 := fun y => v y / √‖y‖
lemma l2_D0 {v : F1} (m : Measurable v) (h : D0 (fun y => ‖y‖) v) : L2 v :=
  L2.of m.aestronglyMeasurable (by simpa [sq] using int_sing (m.mul m) (h.mul h (by simp)) 0 (by norm_num))
lemma l2_sr {v : F1} (m : Measurable v) (h : D0 (fun y => ‖y‖) v) : L2 (sr v) :=
  L2.of (Measurable.aestronglyMeasurable (by unfold sr; /-> ⊢ Measurable fun y => v y / √‖y‖ -/ fun_prop))
    (by simpa [sr, div_pow, sq (v _)] using int_sing (m.mul m) (h.mul h (by simp)) 1 (by norm_num))
lemma sr_mul (u v : F1) (y) : sr u y * sr v y = u y * v y / ‖y‖ := by simp only [sr, div_mul_div_comm, mul_self_sqrt (norm_nonneg _)]
lemma pf_l2 {k : ℝ} (hk : 0 < k) (p) : L2 (pf k p) := l2_D0 (pf_cont k p).measurable (pf_D0 hk p)
lemma pf_tst {k : ℝ} (hk : 0 < k) (p) : Tst (pf k p) fun c => gp k c p :=
  ⟨(pf_cont k p).measurable, pf_D0 hk p, fun c => by unfold gp; fun_prop, fun c => L2.add (a := pf_l2 hk _) (b := (pf_l2 hk _).dir c),
    fun c _ hy => d_pf k p c hy⟩

lemma weak {k : ℝ} (hk : 0 < k) (p : Pol) {v d} (h : Tst v d) :
    ∑ c, ip (gp k c p) (d c) + k ^ 2 * ip (pf k p) v = ip (sr (pf k (KK k p))) (sr v) := by
  have lv := l2_D0 h.m h.d0
  --> lv : L2 v
  have lp := pf_l2 hk
  --> lp : ∀ (p : Pol), L2 (pf k p)
  have ld := h.l
  --> ld : ∀ (c : Fin 3), L2 (d c)
  have lg := fun p => (pf_tst hk p).l
  --> lg : ∀ (p : Pol) (c : Fin 3), L2 (gp k c p)
  have ls := l2_sing (pf_cont k (dl k p)).measurable (pf_D0 hk _)
  --> ls : L2 fun y => pf k (dl k p) y / ‖y‖
  let g2 : Fin 3 → F1 := fun c y => gp k c (pderiv c.castSucc p) y + y c / ‖y‖ * gp k c (dl k p) y +
    (pf k (dl k p) y / ‖y‖ - y c / ‖y‖ * (y c / ‖y‖ * (pf k (dl k p) y / ‖y‖)))
  have l2 : ∀ c, L2 (g2 c) := fun c => ⟨((lg _ c).mem.add ((lg _ c).dir c).mem).add (ls.mem.sub ((ls.dir c).dir c).mem)⟩
  have I : ∀ (f g : F1) [L2 f] [L2 g], HasI (fun y => f y * g y) (ip f g) := fun f g _ _ => ⟨L2.imul f g, rfl⟩
  have e : ∀ c, ip (gp k c p) (d c) = -ip (g2 c) v := fun c => by
    --> c : Fin 3  ⊢ ip (gp k c p) (d c) = -ip (g2 c) v
    have H := (I (g2 c) v).add (I (gp k c p) (d c))
    --> H : HasI (fun z => g2 c z * v z + gp k c p z * d c z) (ip (g2 c) v + ip (gp k c p) (d c))
    have := h.m
    --> this : Measurable v
    have := h.dm c
    --> this : Measurable (d c)
    rw [eq_neg_iff_add_eq_zero, add_comm, ← H.2]
    --> ⊢ ∫ (z : Space), (fun z => g2 c z * v z + gp k c p z * d c z) z = 0
    refine ibp0 c (by simp only [g2, gp]; fun_prop) (L2.imul (gp k c p) v) H.1 fun y hy => ?_
    --> y : Space;  hy : y ≠ 0
    --> ⊢ HasDerivAt (fun t => gp k c p (y + t • ee c) * v (y + t • ee c)) (g2 c y * v y + gp k c p y * d c y) 0
    have hn : ‖y‖ ≠ 0 := norm_ne_zero_iff.2 hy
    refine (((d_pf k _ c hy).fun_add (((d_co y c c).fun_div (d_norm hy c) (by simpa using hy)).fun_mul (d_pf k _ c hy))).fun_mul (h.h c y hy)).congr_deriv ?_
    simp [g2, gp]; left; field_simp; ring
  simp only [e, sum_neg_distrib, neg_add_eq_sub]
  --> ⊢ k ^ 2 * ip (pf k p) v - ∑ x, ip (g2 x) v = ip (sr (pf k (KK k p))) (sr v)
  rw [← (((I (pf k p) v).times (k ^ 2)).sub (HasI.sum univ fun c _ => I (g2 c) v)).2]
  --> ⊢ ∫ (z : Space), (fun z => k ^ 2 * (pf k p z * v z) - ∑ i, g2 i z * v z) z = ip (sr (pf k (KK k p))) (sr v)
  refine integral_congr_ae ((Measure.ae_ne volume 0).mono fun y hy => ?_)
  --> y : Space;  hy : y ≠ 0
  --> ⊢ (fun z => k ^ 2 * (pf k p z * v z) - ∑ i, g2 i z * v z) y = (fun x => sr (pf k (KK k p)) x * sr v x) y
  have hn : ‖y‖ ≠ 0 := norm_ne_zero_iff.2 hy
  simp only [sr_mul]
  --> ⊢ k ^ 2 * (pf k p y * v y) - ∑ i, g2 i y * v y = pf k (KK k p) y * v y / ‖y‖
  simp [g2, gp, pf, KK, Fin.sum_univ_three]
  simp only [show crd y 0 = y 0 from rfl, show crd y 1 = y 1 from rfl, show crd y 2 = y 2 from rfl, show crd y 3 = ‖y‖ from rfl]
  linear_combination (norm := (field_simp; ring))
    (v y * exp (-(k * ‖y‖)) * (MvPolynomial.eval (crd y) (dl k (dl k p)) / ‖y‖ ^ 2 - MvPolynomial.eval (crd y) (dl k p) / ‖y‖ ^ 3)) * nsq y

lemma KK_mon (k : ℝ) (a b c j : ℕ) : KK k (mon a b c j) = (2 * k * (a + b + c + j + 1)) • mon a b c j -
    ((a : ℝ) * (a - 1 : ℕ)) • mon (a - 1 - 1) b c (j + 1) - ((b : ℝ) * (b - 1 : ℕ)) • mon a (b - 1 - 1) c (j + 1) -
    ((c : ℝ) * (c - 1 : ℕ)) • mon a b (c - 1 - 1) (j + 1) - ((j : ℝ) * ((j - 1 : ℕ) + 2 + 2 * (a + b + c))) • mon a b c (j - 1) := by
  have d : ∀ a b c j, pderiv 0 (mon a b c j) = (a : ℝ) • mon (a - 1) b c j ∧ pderiv 1 (mon a b c j) = (b : ℝ) • mon a (b - 1) c j ∧
      pderiv 2 (mon a b c j) = (c : ℝ) • mon a b (c - 1) j ∧ pderiv 3 (mon a b c j) = (j : ℝ) • mon a b c (j - 1) := fun a b c j => by
    --> ⊢ (pderiv 0) (mon a b c j) = ↑a • mon (a - 1) b c j ∧ (pderiv 1) (mon a b c j) = ↑b • mon a (b - 1) c j ∧ (pderiv 2) (mon a b c j) = ↑c • mon a b (c - 1) j ∧ (pderiv 3) (mon a b c j) = ↑j • mon a b c (j - 1)
    simp [mon, smul_eq_C_mul]; refine ⟨?_, ?_, ?_, ?_⟩ <;> ring
  have E : ∀ (x : ℝ) (n : ℕ), x * (n * x ^ (n - 1)) = n * x ^ n := fun x n => by cases n <;> simp; /-> x : ℝ  ⊢ x * ((↑n✝ + 1) * x ^ n✝) = (↑n✝ + 1) * x ^ (n✝ + 1) -/ ring
  refine MvPolynomial.funext fun x => ?_
  --> x : Fin 4 → ℝ  ⊢ (MvPolynomial.eval x) (KK k (mon a b c j)) = (MvPolynomial.eval x) (… - …)
  simp [KK, dl, Fin.sum_univ_three, d]; simp [mon]
  linear_combination (2 * k * x 3 ^ j - 2 * j * x 3 ^ (j - 1)) * (x 1 ^ b * x 2 ^ c * E (x 0) a + x 0 ^ a * x 2 ^ c * E (x 1) b + x 0 ^ a * x 1 ^ b * E (x 2) c) +
    x 0 ^ a * x 1 ^ b * x 2 ^ c * (2 * k * E (x 3) j - j * E (x 3) (j - 1))

lemma mon_mem {ax : Bool} {n a b c j : ℕ} {t : ℝ} (h : t = 0 ∨ a + b + c + j < n) (h' : ax → a + b = 0) : t • mon a b c j ∈ VV ax n := by
  rcases h with h | h
  --> h : t = 0
  · simp [h]
  --> h : a + b + c + j < n
  · exact Submodule.smul_mem _ _ (Submodule.subset_span ⟨a, b, c, j, h, h', rfl⟩)

lemma KK_mem (k : ℝ) (ax : Bool) (n : ℕ) (p) (hp : p ∈ VV ax (n + 1)) : KK k p - (2 * k * (n + 1)) • p ∈ VV ax n := by
  induction hp using Submodule.span_induction with
  --> ⊢ KK k 0 - (2 * k * (↑n + 1)) • 0 ∈ VV ax n
  | zero => simp [KK, dl]
  | add p q _ _ h1 h2 =>
    --> q : Pol
    --> hx✝ : p ∈ Submodule.span ℝ {p | ∃ a b c j, a + b + c + j < n + 1 ∧ (ax = true → a + b = 0) ∧ p = mon a b c j}
    --> hy✝ : q ∈ Submodule.span ℝ {p | ∃ a b c j, a + b + c + j < n + 1 ∧ (ax = true → a + b = 0) ∧ p = mon a b c j}
    --> h1 : KK k p - (2 * k * (↑n + 1)) • p ∈ VV ax n;  h2 : KK k q - (2 * k * (↑n + 1)) • q ∈ VV ax n
    --> ⊢ KK k (p + q) - (2 * k * (↑n + 1)) • (p + q) ∈ VV ax n
    convert add_mem h1 h2 using 1
    --> ⊢ … = KK k p - (2 * k * (↑n + 1)) • p + (KK k q - (2 * k * (↑n + 1)) • q)
    refine MvPolynomial.funext fun x => ?_
    --> x : Fin 4 → ℝ
    --> ⊢ (MvPolynomial.eval x) (KK k (p + q) - (2 * k * (↑n + 1)) • (p + q)) = (MvPolynomial.eval x) (KK k p - (2 * k * (↑n + 1)) • p + (KK k q - (2 * k * (↑n + 1)) • q))
    simp [KK, dl, Fin.sum_univ_three]; ring
  | smul t p _ h =>
    --> t : ℝ
    --> hx✝ : p ∈ Submodule.span ℝ {p | ∃ a b c j, a + b + c + j < n + 1 ∧ (ax = true → a + b = 0) ∧ p = mon a b c j}
    --> h : KK k p - (2 * k * (↑n + 1)) • p ∈ VV ax n  ⊢ KK k (t • p) - (2 * k * (↑n + 1)) • t • p ∈ VV ax n
    convert Submodule.smul_mem _ t h using 1
    --> ⊢ KK k (t • p) - (2 * k * (↑n + 1)) • t • p = t • (KK k p - (2 * k * (↑n + 1)) • p)
    refine MvPolynomial.funext fun x => ?_
    --> x : Fin 4 → ℝ
    --> ⊢ (MvPolynomial.eval x) (KK k (t • p) - (2 * k * (↑n + 1)) • t • p) = (MvPolynomial.eval x) (t • (KK k p - (2 * k * (↑n + 1)) • p))
    simp [KK, dl, Fin.sum_univ_three]; ring
  | mem p h =>
    --> h : p ∈ {p | ∃ a b c j, a + b + c + j < n + 1 ∧ (ax = true → a + b = 0) ∧ p = mon a b c j}
    obtain ⟨a, b, c, j, h, h', rfl⟩ := h
    --> a b c j : ℕ;  h : a + b + c + j < n + 1;  h' : ax = true → a + b = 0
    --> ⊢ KK k (mon a b c j) - (2 * k * (↑n + 1)) • mon a b c j ∈ VV ax n
    rw [KK_mon]; simp only [sub_right_comm _ _ ((2 * k * (n + 1)) • mon a b c j)]; rw [← sub_smul]
    --> ⊢ (2 * k * (↑a + ↑b + ↑c + ↑j + 1) - 2 * k * (↑n + 1)) • mon a b c j - (↑a * ↑(a - 1)) • mon (a - 1 - 1) b c (j + 1) - (↑b * ↑(b - 1)) • mon a (b - 1 - 1) c (j + 1) - (↑c * ↑(c - 1)) • mon a b (c - 1 - 1) (j + 1) - (↑j * (↑(j - 1) + 2 + 2 * (↑a + ↑b + ↑c))) • mon a b c (j - 1) ∈ VV ax n
    refine sub_mem (sub_mem (sub_mem (sub_mem ?_ ?_) ?_) ?_) ?_ <;> refine mon_mem ?_ (fun e => by have := h' e; omega)
    --> ⊢ 2 * k * (↑a + ↑b + ↑c + ↑j + 1) - 2 * k * (↑n + 1) = 0 ∨ a + b + c + j < n
    · rcases Nat.lt_succ_iff_lt_or_eq.1 h with h | rfl
      --> h : a + b + c + j < n
      · exact .inr h
      --> h : a + b + c + j < a + b + c + j + 1
      --> ⊢ 2 * k * (↑a + ↑b + ↑c + ↑j + 1) - 2 * k * (↑(a + b + c + j) + 1) = 0 ∨ a + b + c + j < a + b + c + j
      · left; /-> ⊢ 2 * k * (↑a + ↑b + ↑c + ↑j + 1) - 2 * k * (↑(a + b + c + j) + 1) = 0 -/ simp
    --> ⊢ ↑a * ↑(a - 1) = 0 ∨ a - 1 - 1 + b + c + (j + 1) < n
    iterate 3 (simp only [mul_eq_zero, Nat.cast_eq_zero]; omega)
    --> ⊢ ↑j * (↑(j - 1) + 2 + 2 * (↑a + ↑b + ↑c)) = 0 ∨ a + b + c + (j - 1) < n
    rcases j with _ | j
    --> h : a + b + c + 0 < n + 1  ⊢ ↑0 * (↑(0 - 1) + 2 + 2 * (↑a + ↑b + ↑c)) = 0 ∨ a + b + c + (0 - 1) < n
    · simp
    --> h : a + b + c + (j + 1) < n + 1
    --> ⊢ ↑(j + 1) * (↑(j + 1 - 1) + 2 + 2 * (↑a + ↑b + ↑c)) = 0 ∨ a + b + c + (j + 1 - 1) < n
    · right; /-> ⊢ a + b + c + (j + 1 - 1) < n -/ omega

lemma VV_mono (ax) : Monotone (VV ax) := fun n m h => Submodule.span_mono fun p ⟨a, b, c, j, h1, h2⟩ => ⟨a, b, c, j, by omega, h2⟩


def cnt (ax : Bool) (n : ℕ) : Finset (ℕ × ℕ × ℕ × ℕ) :=
  (range n ×ˢ range n ×ˢ range n ×ˢ range n).filter fun t => t.1 + t.2.1 + t.2.2.1 + t.2.2.2 < n ∧ if ax then t.1 + t.2.1 = 0 else t.2.2.2 < 2

def lpl {P : Type} [AddCommGroup P] [Module ℝ P] (f : P → F1) (h : ∀ p, L2 (f p)) (ha : ∀ p q y, f (p + q) y = f p y + f q y)
    (hs : ∀ (t : ℝ) p y, f (t • p) y = t * f p y) : P →ₗ[ℝ] Lp ℝ 2 (volume : Measure Space) where
  toFun p := lp (f p)
  map_add' p q := MemLp.toLp_congr _ ((h p).mem.add (h q).mem) (ae_of_all _ (ha p q))
  map_smul' t p := MemLp.toLp_congr _ ((h p).mem.const_smul t) (ae_of_all _ (hs t p))

lemma complete {k : ℝ} (hk : 0 < k) (ax : Bool) (v : F1) [hv : Nice v] (ha : ax → Ax v) (g : F1) [L2 g] (hg : Measurable g)
    (H : ∀ p ∈ ⨆ n, VV ax n, ip (sr (pf k p)) g = 0) : ip (sr v) g = 0 := by
  have ls := fun k hk p => l2_sr (pf_cont k p).measurable (pf_D0 hk p)
  --> ls : ∀ (k : ℝ), 0 < k → ∀ (p : Pol), L2 (sr (pf k p))
  have lv := l2_sr hv.cont.measurable hv.dec.d0
  --> lv : L2 (sr v)
  have vc := hv.cont
  --> vc : Continuous v
  let s : Fin 4 → ℝ := fun i => if ax ∧ i < 2 then 0 else 1
  let Φ : Space → Fin 4 → ℝ := fun y i => s i * crd y i
  obtain ⟨u, uc, hu⟩ : ∃ u : (Fin 4 → ℝ) → ℝ, Continuous u ∧ ∀ y, u (Φ y) = v y := by
    cases ax
    --> ha : false = true → Ax v;  H : ∀ p ∈ ⨆ n, VV false n, ip (sr (pf k p)) g = 0
    · exact ⟨fun t => v !₂[t 0, t 1, t 2], by fun_prop, fun y => congrArg v (by ext i; /-> y : Space;  i : Fin 3  ⊢ !₂[Φ y 0, Φ y 1, Φ y 2].ofLp i = y.ofLp i -/ fin_cases i <;> simp [Φ, s, crd])⟩
    --> ha : true = true → Ax v;  H : ∀ p ∈ ⨆ n, VV true n, ip (sr (pf k p)) g = 0
    · refine ⟨fun t => v !₂[√(t 3 ^ 2 - t 2 ^ 2), 0, t 2], by fun_prop, fun y => ha rfl _ _ (by simp [Φ, s, crd]) ?_⟩
      --> y : Space  ⊢ ‖!₂[√(Φ y 3 ^ 2 - Φ y 2 ^ 2), 0, Φ y 2]‖ = ‖y‖
      rw [← sq_eq_sq₀ (norm_nonneg _) (norm_nonneg _)]; simp [nsq, Φ, s, crd]; /-> ⊢ √(y.ofLp 0 ^ 2 + y.ofLp 1 ^ 2) ^ 2 = y.ofLp 0 ^ 2 + y.ofLp 1 ^ 2 -/ exact sq_sqrt (by positivity)
  have e : ∀ y, sr v y * g y = sr (pf k 1) y * g y * (u (Φ y) * exp (k * Φ y 3)) := fun y => by
    --> y : Space  ⊢ sr v y * g y = sr (pf k 1) y * g y * (u (Φ y) * rexp (k * Φ y 3))
    rw [hu]; simp [sr, pf, Φ, s, crd, exp_neg]; /-> ⊢ v y / √‖y‖ * g y = (rexp (k * ‖y‖))⁻¹ / √‖y‖ * g y * (v y * rexp (k * ‖y‖)) -/ field_simp
  have mx : ∀ i, ∀ p ∈ ⨆ n, VV ax n, s i • (X i * p) ∈ ⨆ n, VV ax n := fun i p hp => by
    --> i : Fin 4;  p : Pol;  hp : p ∈ ⨆ n, VV ax n  ⊢ s i • (X i * p) ∈ ⨆ n, VV ax n
    obtain ⟨n, hp'⟩ := (Submodule.mem_iSup_of_directed _ (VV_mono ax).directed_le).1 hp
    --> n : ℕ;  hp' : p ∈ VV ax n
    refine Submodule.mem_iSup_of_mem (n + 1) ?_
    --> ⊢ s i • (X i * p) ∈ VV ax (n + 1)
    clear hp
    induction hp' using Submodule.span_induction with
    --> ⊢ s i • (X i * 0) ∈ VV ax (n + 1)
    | zero => simp
    --> q : Pol
    --> hx✝ : p ∈ Submodule.span ℝ {p | ∃ a b c j, a + b + c + j < n ∧ (ax = true → a + b = 0) ∧ p = mon a b c j}
    --> hy✝ : q ∈ Submodule.span ℝ {p | ∃ a b c j, a + b + c + j < n ∧ (ax = true → a + b = 0) ∧ p = mon a b c j}
    --> h1 : s i • (X i * p) ∈ VV ax (n + 1);  h2 : s i • (X i * q) ∈ VV ax (n + 1)
    --> ⊢ s i • (X i * (p + q)) ∈ VV ax (n + 1)
    | add p q _ _ h1 h2 => rw [mul_add, smul_add]; /-> ⊢ s i • (X i * p) + s i • (X i * q) ∈ VV ax (n + 1) -/ exact add_mem h1 h2
    --> t : ℝ
    --> hx✝ : p ∈ Submodule.span ℝ {p | ∃ a b c j, a + b + c + j < n ∧ (ax = true → a + b = 0) ∧ p = mon a b c j}
    --> h : s i • (X i * p) ∈ VV ax (n + 1)  ⊢ s i • (X i * t • p) ∈ VV ax (n + 1)
    | smul t p _ h => rw [mul_smul_comm, smul_comm]; /-> ⊢ t • s i • (X i * p) ∈ VV ax (n + 1) -/ exact Submodule.smul_mem _ t h
    | mem p h =>
      --> h : p ∈ {p | ∃ a b c j, a + b + c + j < n ∧ (ax = true → a + b = 0) ∧ p = mon a b c j}
      obtain ⟨a, b, c, j, h, h', rfl⟩ := h
      --> a b c j : ℕ;  h : a + b + c + j < n;  h' : ax = true → a + b = 0
      --> ⊢ s i • (X i * mon a b c j) ∈ VV ax (n + 1)
      by_cases hs : ax ∧ i < 2
      --> hs : ax = true ∧ i < 2
      · simp [s, hs]
      --> hs : ¬(ax = true ∧ i < 2)
      refine Submodule.smul_mem _ _ (Submodule.subset_span ?_)
      --> ⊢ X i * mon a b c j ∈ {p | ∃ a b c j, a + b + c + j < n + 1 ∧ (ax = true → a + b = 0) ∧ p = mon a b c j}
      fin_cases i
      --> hs : ¬(ax = true ∧ (fun i => i) ⟨0, ⋯⟩ < 2)  ⊢ X ((fun i => i) ⟨0, ⋯⟩) * mon a b c j ∈ …
      · exact ⟨a + 1, b, c, j, by omega, by simp_all, by simp [mon]; /-> ⊢ X 0 * (X 0 ^ a * X 1 ^ b * X 2 ^ c * X 3 ^ j) = X 0 ^ (a + 1) * X 1 ^ b * X 2 ^ c * X 3 ^ j -/ ring⟩
      --> hs : ¬(ax = true ∧ (fun i => i) ⟨1, ⋯⟩ < 2)  ⊢ X ((fun i => i) ⟨1, ⋯⟩) * mon a b c j ∈ …
      · exact ⟨a, b + 1, c, j, by omega, by simp_all, by simp [mon]; /-> ⊢ X 1 * (X 0 ^ a * X 1 ^ b * X 2 ^ c * X 3 ^ j) = X 0 ^ a * X 1 ^ (b + 1) * X 2 ^ c * X 3 ^ j -/ ring⟩
      --> hs : ¬(ax = true ∧ (fun i => i) ⟨2, ⋯⟩ < 2)  ⊢ X ((fun i => i) ⟨2, ⋯⟩) * mon a b c j ∈ …
      · exact ⟨a, b, c + 1, j, by omega, h', by simp [mon]; /-> ⊢ X 2 * (X 0 ^ a * X 1 ^ b * X 2 ^ c * X 3 ^ j) = X 0 ^ a * X 1 ^ b * X 2 ^ (c + 1) * X 3 ^ j -/ ring⟩
      --> hs : ¬(ax = true ∧ (fun i => i) ⟨3, ⋯⟩ < 2)  ⊢ X ((fun i => i) ⟨3, ⋯⟩) * mon a b c j ∈ …
      · exact ⟨a, b, c, j + 1, by omega, h', by simp [mon]; /-> ⊢ X 3 * (X 0 ^ a * X 1 ^ b * X 2 ^ c * X 3 ^ j) = X 0 ^ a * X 1 ^ b * X 2 ^ c * X 3 ^ (j + 1) -/ ring⟩
  have J := L2.imul (sr v) g
  --> J : Integrable (fun x => sr v x * g x) ℙ
  simp only [ip, e] at J ⊢
  --> J : Integrable (fun x => sr (pf k 1) x * g x * (u (Φ x) * rexp (k * Φ x 3))) ℙ
  --> ⊢ ∫ (x : Space), sr (pf k 1) x * g x * (u (Φ x) * rexp (k * Φ x 3)) = 0
  refine mom_zero (Φ := Φ) (h := fun t => u t * exp (k * t 3)) (by unfold sr; fun_prop) (by fun_prop) (fun y => ?_) (half_pos hk) ?_ (fun L n => ?_) (by fun_prop) J
  --> y : Space  ⊢ ‖Φ y‖ ≤ ‖y‖
  · refine (pi_norm_le_iff_of_nonneg (norm_nonneg _)).2 fun i => ?_
    --> i : Fin 4  ⊢ ‖Φ y i‖ ≤ ‖y‖
    simp only [Φ, s]; /-> ⊢ ‖(if ax = true ∧ i < 2 then 0 else 1) * crd y i‖ ≤ ‖y‖ -/ split_ifs <;> simp [crd_le]
  --> ⊢ Integrable (fun y => sr (pf k 1) y * g y * rexp (k / 2 * ‖y‖)) ℙ
  · have := ls _ (half_pos hk) 1
    --> this : L2 (sr (pf (k / 2) 1))
    convert L2.imul (sr (pf (k / 2) 1)) g using 2 with y
    --> y : Space  ⊢ sr (pf k 1) y * g y * rexp (k / 2 * ‖y‖) = sr (pf (k / 2) 1) y * g y
    simp only [sr, pf, map_one, one_mul]; rw [show -(k / 2 * ‖y‖) = -(k * ‖y‖) + k / 2 * ‖y‖ by ring, exp_add]; /-> ⊢ rexp (-(k * ‖y‖)) / √‖y‖ * g y * rexp (k / 2 * ‖y‖) = rexp (-(k * ‖y‖)) * rexp (k / 2 * ‖y‖) / √‖y‖ * g y -/ ring
  --> L : StrongDual ℝ (Fin 4 → ℝ);  n : ℕ  ⊢ HasI (fun y => sr (pf k 1) y * g y * L (Φ y) ^ n) 0
  obtain ⟨p, hp, ep⟩ : ∃ p ∈ ⨆ n, VV ax n, ∀ y, MvPolynomial.eval (crd y) p = L (Φ y) ^ n := by
    induction n with
    --> ⊢ ∃ p ∈ ⨆ n, VV ax n, ∀ (y : Space), (MvPolynomial.eval (crd y)) p = L (Φ y) ^ 0
    | zero => exact ⟨1, Submodule.mem_iSup_of_mem 1 (Submodule.subset_span ⟨0, 0, 0, 0, by simp [mon]⟩), by simp⟩
    | succ n ih =>
      --> ih : ∃ p ∈ ⨆ n, VV ax n, ∀ (y : Space), (MvPolynomial.eval (crd y)) p = L (Φ y) ^ n
      --> ⊢ ∃ p ∈ ⨆ n, VV ax n, ∀ (y : Space), (MvPolynomial.eval (crd y)) p = L (Φ y) ^ (n + 1)
      obtain ⟨p, hp, ep⟩ := ih
      --> p : Pol;  hp : p ∈ ⨆ n, VV ax n;  ep : ∀ (y : Space), (MvPolynomial.eval (crd y)) p = L (Φ y) ^ n
      refine ⟨∑ i, L (fun j => if i = j then 1 else 0) • s i • (X i * p), sum_mem fun i _ => Submodule.smul_mem _ _ (mx i p hp), fun y => ?_⟩
      --> y : Space
      --> ⊢ (MvPolynomial.eval (crd y)) (∑ i, (L fun j => if i = j then 1 else 0) • s i • (X i * p)) = L (Φ y) ^ (n + 1)
      have := LinearMap.pi_apply_eq_sum_univ L.toLinearMap (Φ y)
      --> this : ↑L (Φ y) = ∑ i, Φ y i • ↑L fun j => if i = j then 1 else 0
      simp only [map_sum, smul_eval, map_mul, eval_X, ep, pow_succ]
      --> ⊢ ∑ x, (L fun j => if x = j then 1 else 0) * (s x * (crd y x * L (Φ y) ^ n)) = L (Φ y) ^ n * L (Φ y)
      generalize L (Φ y) ^ n = Z
      --> Z : ℝ  ⊢ ∑ x, (L fun j => if x = j then 1 else 0) * (s x * (crd y x * Z)) = Z * L (Φ y)
      rw [show L (Φ y) = _ from this, mul_sum]; congr 1; ext i; simp [Φ]; /-> i : Fin 4  ⊢ (L fun j => if i = j then 1 else 0) * (s i * (crd y i * Z)) = Z * (s i * crd y i * L fun j => if i = j then 1 else 0) -/ ring
  have := ls k hk p
  --> this : L2 (sr (pf k p))
  exact HasI.congr ⟨L2.imul (sr (pf k p)) g, H p hp⟩ (fun y => by simp [sr, pf, ep]; ring) rfl

theorem count0 {k : ℝ} (hk : 0 < k) (ax : Bool) (N : ℕ) (v : F1) [hv : Nice v] (ha : ax → Ax v)
    (H : ∀ t ∈ cnt ax N, ip (sr (pf k (mon t.1 t.2.1 t.2.2.1 t.2.2.2))) (sr v) = 0) :
    2 * k * (N + 1) * v1 0 v v ≤ k1 v v + k ^ 2 * ip v v := by
  have ls := fun p => l2_sr (pf_cont k p).measurable (pf_D0 hk p)
  --> ls : ∀ (p : Pol), L2 (sr (pf k p))
  have lv := l2_sr hv.cont.measurable hv.dec.d0
  --> lv : L2 (sr v)
  have l0 := pf_l2 hk
  --> l0 : ∀ (p : Pol), L2 (pf k p)
  have lg := fun c p => (pf_tst hk p).l c
  --> lg : ∀ (c : Fin 3) (p : Pol), L2 (gp k c p)
  let A := lpl (fun p => sr (pf k p)) ls (by intros; simp [sr, pf]; ring) (by intros; simp [sr, pf]; /-> p✝ : Pol;  y✝ : Space  ⊢ t✝ * (MvPolynomial.eval (crd y✝)) p✝ * rexp (-(k * ‖y✝‖)) / √‖y✝‖ = t✝ * ((MvPolynomial.eval (crd y✝)) p✝ * rexp (-(k * ‖y✝‖)) / √‖y✝‖) -/ ring)
  let G := fun c => lpl (gp k c) (lg c) (by intros; simp [gp, pf, dl]; ring) (by intros; simp [gp, pf, dl]; /-> c : Fin 3;  p✝ : Pol;  y✝ : Space  ⊢ (long) -/ ring)
  let B := ![G 0, G 1, G 2, lpl (fun p => k • pf k p) inferInstance (by intros; simp [pf]; ring) (by intros; simp [pf]; /-> p✝ : Pol;  y✝ : Space  ⊢ k * (t✝ * (MvPolynomial.eval (crd y✝)) p✝ * rexp (-(k * ‖y✝‖))) = t✝ * (k * ((MvPolynomial.eval (crd y✝)) p✝ * rexp (-(k * ‖y✝‖)))) -/ ring)]
  have tv : Tst v fun c => pd (ee c) v := ⟨hv.cont.measurable, hv.dec.d0, fun c => (Nice.cont _).measurable, fun c => inferInstance, fun c y _ => pd_has hv.diff _ _⟩
  have W : ∀ p (v : F1) (d : Fin 3 → F1) [L2 v] [L2 (sr v)] [∀ c, L2 (d c)], Tst v d →
      ∑ c, inner ℝ (B c p) (![lp (d 0), lp (d 1), lp (d 2), lp (k • v)] c) = inner ℝ (A (KK k p)) (lp (sr v)) := fun p v d _ _ _ t => by
    --> hv : Nice v✝;  ha : ax = true → Ax v✝
    --> H : ∀ t ∈ cnt ax N, ip (sr (pf k (mon t.1 t.2.1 t.2.2.1 t.2.2.2))) (sr v✝) = 0;  lv : L2 (sr v✝)
    --> tv : Tst v✝ fun c => pd (ee c) v✝;  p : Pol;  d : Fin 3 → Space → ℝ;  x✝² : L2 v
    --> x✝ : ∀ (c : Fin 3), L2 (d c);  t : Tst v d
    --> ⊢ ∑ c, inner ℝ ((B c) p) (![lp (d 0), lp (d 1), lp (d 2), lp (k • v)] c) = inner ℝ (A (KK k p)) (lp (sr v))
    refine Eq.trans ?_ ((weak hk p t).trans (ip_lp _ _))
    --> ⊢ … = ∑ c, ip (gp k c p) (d c) + k ^ 2 * ip (pf k p) v
    rw [Fin.sum_univ_four, Fin.sum_univ_three, sq, mul_assoc, ← ip_smul, ← smul_ip]; simp only [ip_lp]; /-> ⊢ inner ℝ ((B 0) p) (… 0) + inner ℝ ((B 1) p) (![lp (d 0), lp (d 1), lp (d 2), lp (k • v)] 1) + inner ℝ ((B 2) p) (![lp (d 0), lp (d 1), lp (d 2), lp (k • v)] 2) + inner ℝ ((B 3) p) (![lp (d 0), lp (d 1), lp (d 2), lp (k • v)] 3) = inner ℝ (lp (gp k 0 p)) (lp (d 0)) + inner ℝ (lp (gp k 1 p)) (lp (d 1)) + inner ℝ (lp (gp k 2 p)) (lp (d 2)) + inner ℝ (lp (k • pf k p)) (lp (k • v)) -/ rfl
  have sp : ∀ n, (VV ax n).map A ≤ .span ℝ ((fun t : ℕ × ℕ × ℕ × ℕ => A (mon t.1 t.2.1 t.2.2.1 t.2.2.2)) '' cnt ax n) := fun n => by
    --> n : ℕ
    --> ⊢ Submodule.map A (VV ax n) ≤ Submodule.span ℝ ((fun t => A (mon t.1 t.2.1 t.2.2.1 t.2.2.2)) '' ↑(cnt ax n))
    rw [VV, Submodule.map_span_le]
    --> ⊢ ∀ m ∈ {p | ∃ a b c j, a + b + c + j < n ∧ (ax = true → a + b = 0) ∧ p = mon a b c j}, A m ∈ …
    rintro _ ⟨a, b, c, j, h, h', rfl⟩
    --> a b c j : ℕ;  h : a + b + c + j < n;  h' : ax = true → a + b = 0
    --> ⊢ A (mon a b c j) ∈ Submodule.span ℝ ((fun t => A (mon t.1 t.2.1 t.2.2.1 t.2.2.2)) '' ↑(cnt ax n))
    induction j using Nat.strong_induction_on generalizing a b c with
    | _ j ih =>
    --> ih : ∀ m < j, ∀ (a b c : ℕ), a + b + c + m < n → (ax = true → a + b = 0) → A (mon a b c m) ∈ Submodule.span ℝ ((fun t => A (mon t.1 t.2.1 t.2.2.1 t.2.2.2)) '' ↑(cnt ax n))
    by_cases e : ax ∨ j < 2
    --> e : ax = true ∨ j < 2
    · refine Submodule.subset_span ⟨(a, b, c, j), ?_, rfl⟩
      --> ⊢ (a, b, c, j) ∈ ↑(cnt ax n)
      simp only [cnt, coe_filter, mem_product, mem_range, Set.mem_setOf_eq]
      --> ⊢ (a < n ∧ b < n ∧ c < n ∧ j < n) ∧ a + b + c + j < n ∧ if ax = true then a + b = 0 else j < 2
      refine ⟨by omega, h, ?_⟩; /-> ⊢ if ax = true then a + b = 0 else j < 2 -/ split_ifs <;> tauto
    --> e : ¬(ax = true ∨ j < 2)
    obtain ⟨j, rfl⟩ : ∃ i, j = i + 2 := ⟨j - 2, by omega⟩
    --> ⊢ A (mon a b c (j + 2)) ∈ Submodule.span ℝ ((fun t => A (mon t.1 t.2.1 t.2.2.1 t.2.2.2)) '' ↑(cnt ax n))
    have : A (mon a b c (j + 2)) = A (mon (a + 2) b c j + mon a (b + 2) c j + mon a b (c + 2) j) :=
      MemLp.toLp_congr (ls _).mem (ls _).mem (ae_of_all _ fun y => by simp [sr, pf, mon, crd, pow_add, nsq]; /-> y : Space  ⊢ y.ofLp 0 ^ a * y.ofLp 1 ^ b * y.ofLp 2 ^ c * (‖y‖ ^ j * (y.ofLp 0 ^ 2 + y.ofLp 1 ^ 2 + y.ofLp 2 ^ 2)) * rexp (-(k * ‖y‖)) / √‖y‖ = (y.ofLp 0 ^ a * y.ofLp 0 ^ 2 * y.ofLp 1 ^ b * y.ofLp 2 ^ c * ‖y‖ ^ j + y.ofLp 0 ^ a * (y.ofLp 1 ^ b * y.ofLp 1 ^ 2) * y.ofLp 2 ^ c * ‖y‖ ^ j + y.ofLp 0 ^ a * y.ofLp 1 ^ b * (y.ofLp 2 ^ c * y.ofLp 2 ^ 2) * ‖y‖ ^ j) * rexp (-(k * ‖y‖)) / √‖y‖ -/ ring)
    rw [this, map_add, map_add]
    --> ⊢ A (mon (a + 2) b c j) + A (mon a (b + 2) c j) + A (mon a b (c + 2) j) ∈ …
    refine add_mem (add_mem ?_ ?_) ?_ <;> exact ih j (by omega) _ _ _ (by omega) fun x => (e (.inl x)).elim
  have := ladder A B (lp (sr v)) ![lp (pd (ee 0) v), lp (pd (ee 1) v), lp (pd (ee 2) v), lp (k • v)] (VV ax) (VV_mono ax)
    (fun n => have := FiniteDimensional.span_of_finite ℝ ((cnt ax n).finite_toSet.image fun t => A (mon t.1 t.2.1 t.2.2.1 t.2.2.2))
      Submodule.finiteDimensional_of_le (sp n))
    (KK k) (fun n => 2 * k * (n + 1)) (fun a b h => by dsimp only; /-> a b : ℕ;  h : a ≤ b  ⊢ 2 * k * (↑a + 1) ≤ 2 * k * (↑b + 1) -/ gcongr)
    (fun p q => by have := W p _ _ (pf_tst hk q); rw [Fin.sum_univ_four] at this ⊢; exact this) (fun p => W p _ _ tv) (KK_mem k ax) N (by positivity) (fun p hp => ?_) ?_
  --> this : 2 * k * (↑N + 1) * ‖lp (sr v)‖ ^ 2 ≤ ∑ c, ‖![lp (pd (ee 0) v), lp (pd (ee 1) v), lp (pd (ee 2) v), lp (k • v)] c‖ ^ 2
  · simpa [← nr_lp, nr_sq, Fin.sum_univ_four, k1, Fin.sum_univ_three, ip_smul, smul_ip, ← mul_assoc, ← sq, v1,
      show ip (sr v) (sr v) = ∫ y, v y * v y / ‖y‖ by simp only [ip, sr_mul]] using this
  --> p : Pol;  hp : p ∈ VV ax N  ⊢ inner ℝ (A p) (lp (sr v)) = 0
  · refine Submodule.mem_orthogonal_singleton_iff_inner_left.1 (Submodule.span_le.2 ?_ (sp N ⟨p, hp, rfl⟩))
    --> ⊢ (fun t => A (mon t.1 t.2.1 t.2.2.1 t.2.2.2)) '' ↑(cnt ax N) ⊆ ↑(ℝ ∙ lp (sr v))ᗮ
    rintro _ ⟨t, ht, rfl⟩
    --> t : ℕ × ℕ × ℕ × ℕ;  ht : t ∈ ↑(cnt ax N)
    --> ⊢ (fun t => A (mon t.1 t.2.1 t.2.2.1 t.2.2.2)) t ∈ ↑(ℝ ∙ lp (sr v))ᗮ
    exact Submodule.mem_orthogonal_singleton_iff_inner_left.2 ((ip_lp _ _).symm.trans (H t ht))
  --> ⊢ lp (sr v) ∈ (Submodule.map A (⨆ n, VV ax n)).topologicalClosure
  · rw [← Submodule.orthogonal_orthogonal_eq_closure, Submodule.mem_orthogonal']
    --> ⊢ ∀ u ∈ (Submodule.map A (⨆ n, VV ax n))ᗮ, inner ℝ (lp (sr v)) u = 0
    intro g hg
    --> g : ↥(Lp ℝ 2 ℙ);  hg : g ∈ (Submodule.map A (⨆ n, VV ax n))ᗮ  ⊢ inner ℝ (lp (sr v)) g = 0
    have : L2 (g : F1) := ⟨Lp.memLp g⟩
    have e : lp (g : F1) = g := Lp.toLp_coeFn g _
    rw [← e, ← ip_lp]
    --> ⊢ ip (sr v) ↑↑g = 0
    exact complete hk ax v ha g (Lp.stronglyMeasurable g).measurable fun p hp => by rw [ip_lp, e]; /-> p : Pol;  hp : p ∈ ⨆ n, VV ax n  ⊢ inner ℝ (lp (sr (pf k p))) g = 0 -/ exact hg _ ⟨p, hp, rfl⟩
end count

def fm (a u w e : ℝ) (f g : F1) : ℝ := a * k1 f g - u * v1 (zz (-0.545)) f g - w * v1 (zz 0.955) f g + e * ip f g
lemma fm_bil (a u w e) : Bil (fm a u w e) := (((k1_bil.times _).minus ((v1_bil _).times _)).minus ((v1_bil _).times _)).plus (ip_bil.times e)

def Adm (ax : Bool) : Submodule ℝ F1 where
  carrier := {v | Nice v ∧ (ax → Ax v)}
  zero_mem' := ⟨inferInstance, fun _ _ _ _ _ => rfl⟩
  add_mem' := fun ⟨_, a⟩ ⟨_, b⟩ => ⟨inferInstance, fun h x y p q => by simp only [Pi.add_apply, a h x y p q, b h x y p q]⟩
  smul_mem' := fun t v ⟨_, a⟩ => ⟨inferInstance, fun h x y p q => by simp only [Pi.smul_apply, a h x y p q]⟩

lemma exists_ker {ι κ : Type} [Fintype ι] [Fintype κ] (h : Fintype.card κ < Fintype.card ι) (M : κ → ι → ℝ) :
    ∃ x : ι → ℝ, 0 < ∑ i, x i ^ 2 ∧ ∀ k, ∑ i, x i * M k i = 0 := by
  obtain ⟨x, h1, h2⟩ := (Submodule.ne_bot_iff _).1 (LinearMap.ker_ne_bot_of_finrank_lt (f := Matrix.mulVecLin (Matrix.of M)) (by simpa using h))
  --> x : ι → ℝ;  h1 : x ∈ (Matrix.of M).mulVecLin.ker;  h2 : x ≠ 0
  obtain ⟨i, hi⟩ := Function.ne_iff.1 h2
  --> i : ι;  hi : x i ≠ 0 i
  refine ⟨x, sum_pos' (fun _ _ => sq_nonneg _) ⟨i, mem_univ _, sq_pos_of_ne_zero hi⟩, fun k => ?_⟩
  --> k : κ
  simpa [Matrix.mulVec, dotProduct, mul_comm] using congrFun (LinearMap.mem_ker.1 h1) k

lemma lehmann {k : ℝ} (hk : 0 < k) (ax : Bool) (N d : ℕ) (hd : (cnt ax N).card ≤ d) (z : ℝ) {q : F1 → F1 → ℝ} (hq : Bil q)
    (eq : ∀ v, q v v = k1 v v + k ^ 2 * ip v v - 2 * k * (N + 1) * v1 (zz z) v v) (X : ℕ → F1) (hX : ∀ i < d, X i ∈ Adm ax)
    (neg : ∀ x : ℕ → ℝ, ∑ i ∈ range d, ∑ j ∈ range d, x i * q (X i) (X j) * x j ≤ -∑ i ∈ range d, x i ^ 2) (v) (hv : v ∈ Adm ax) :
    -∑ i ∈ range d, q v (X i) ^ 2 ≤ q v v := by
  let l : cnt ax N → F1 → ℝ := fun t v => ip (sr (pf k (mon t.1.1 t.1.2.1 t.1.2.2.1 t.1.2.2.2))) (sr (sh (zz z) v))
  have ll : ∀ t, Lin (l t) := fun t => by
    --> t : ↥(cnt ax N)  ⊢ Lin (l t)
    have ls := fun p => l2_sr (pf_cont k p).measurable (pf_D0 hk p)
    --> ls : ∀ (p : Pol), L2 (sr (pf k p))
    have lv := fun (v : F1) [h : Nice v] => l2_sr h.cont.measurable h.dec.d0
    --> lv : ∀ (v : Space → ℝ) [h : Nice v], L2 (sr v)
    refine ⟨fun f g _ _ => ?_, fun c f => ?_⟩
    --> f g : Space → ℝ;  x✝¹ : Nice f;  x✝ : Nice g  ⊢ l t (f + g) = l t f + l t g
    · simp only [l]; rw [← ip_add]; congr 1; ext; /-> x✝ : Space  ⊢ sr (sh (zz z) (f + g)) x✝ = (sr (sh (zz z) f) + sr (sh (zz z) g)) x✝ -/ simp [sr, sh, add_div]
    --> c : ℝ;  f : Space → ℝ  ⊢ l t (c • f) = c • l t f
    · simp only [l, smul_eq_mul]; rw [← ip_smul]; congr 1; ext; /-> x✝ : Space  ⊢ sr (sh (zz z) (c • f)) x✝ = (c • sr (sh (zz z) f)) x✝ -/ simp [sr, sh, mul_div_assoc]
  obtain ⟨x, x0, hx⟩ := exists_ker (ι := Fin (d + 1)) (κ := cnt ax N) (by simpa using Nat.lt_succ_of_le hd) fun t => Fin.cons (l t v) fun i => l t (X i)
  --> x : Fin (d + 1) → ℝ;  x0 : 0 < ∑ i, x i ^ 2
  --> hx : ∀ (k : ↥(cnt ax N)), ∑ i, x i * Fin.cons (l k v) (fun i => l k (X ↑i)) i = 0
  obtain ⟨y, hy⟩ : ∃ y : ℕ → ℝ, ∀ i : Fin d, x i.succ = y i := ⟨fun i => if h : i < d then x (Fin.succ ⟨i, h⟩) else 0, by simp⟩
  simp only [Fin.sum_univ_succ, Fin.cons_zero, Fin.cons_succ, hy] at x0 hx
  --> x0 : 0 < x 0 ^ 2 + ∑ x, y ↑x ^ 2;  hx : ∀ (k : ↥(cnt ax N)), x 0 * l k v + ∑ x, y ↑x * l k (X ↑x) = 0
  rw [← sum_range fun i => y i ^ 2] at x0
  --> x0 : 0 < x 0 ^ 2 + ∑ i ∈ range d, y i ^ 2
  have hY : ∀ i ∈ range d, y i • X i ∈ Adm ax := fun i hi => Submodule.smul_mem _ _ (hX i (mem_range.1 hi))
  have nY := fun i hi => (hY i hi).1
  --> nY : ∀ i ∈ range d, Nice (y i • X i)
  have nv := hv.1
  --> nv : Nice v
  have nS := (sum_mem hY).1
  --> nS : Nice (∑ c ∈ range d, y c • X c)
  obtain ⟨nw, aw⟩ := add_mem (Submodule.smul_mem _ (x 0) hv) (sum_mem hY)
  --> nw : Nice (x 0 • v + ∑ c ∈ range d, y c • X c)
  --> aw : ax = true → Ax (x 0 • v + ∑ c ∈ range d, y c • X c)
  have pos : 0 ≤ q (x 0 • v + ∑ i ∈ range d, y i • X i) (x 0 • v + ∑ i ∈ range d, y i • X i) := by
    have := count0 hk ax N (sh (zz z) (x 0 • v + ∑ i ∈ range d, y i • X i)) (fun h a b e1 e2 => aw h _ _ (by simp [e1]) (by
      --> h : ax = true;  a b : Space;  e1 : a.ofLp 2 = b.ofLp 2;  e2 : ‖a‖ = ‖b‖  ⊢ ‖a + zz z‖ = ‖b + zz z‖
      rw [← sq_eq_sq₀ (norm_nonneg _) (norm_nonneg _)] at e2 ⊢; simpa [nsq, zz, e1] using e2)) (fun t ht => by
      --> t : ℕ × ℕ × ℕ × ℕ;  ht : t ∈ cnt ax N
      --> ⊢ ip (sr (pf k (mon t.1 t.2.1 t.2.2.1 t.2.2.2))) (sr (sh (zz z) (x 0 • v + ∑ i ∈ range d, y i • X i))) = 0
      refine Eq.trans (?_ : l ⟨t, ht⟩ _ = _) (hx ⟨t, ht⟩)
      --> ⊢ l ⟨t, ht⟩ (x 0 • v + ∑ i ∈ range d, y i • X i) = x 0 * l ⟨t, ht⟩ v + ∑ x, y ↑x * l ⟨t, ht⟩ (X ↑x)
      rw [(ll _).add, (ll _).sum' _ _ nY, sum_range]; /-> ⊢ l ⟨t, ht⟩ (x 0 • v) + ∑ i, l ⟨t, ht⟩ (y ↑i • X ↑i) = x 0 * l ⟨t, ht⟩ v + ∑ x, y ↑x * l ⟨t, ht⟩ (X ↑x) -/ simp only [(ll _).smul, smul_eq_mul])
    --> this : 2 * k * (↑N + 1) * v1 0 (sh (zz z) (x 0 • v + ∑ i ∈ range d, y i • X i)) (sh (zz z) (x 0 • v + ∑ i ∈ range d, y i • X i)) ≤ k1 (sh (zz z) (x 0 • v + ∑ i ∈ range d, y i • X i)) (sh (zz z) (x 0 • v + ∑ i ∈ range d, y i • X i)) + k ^ 2 * ip (sh (zz z) (x 0 • v + ∑ i ∈ range d, y i • X i)) (sh (zz z) (x 0 • v + ∑ i ∈ range d, y i • X i))
    have e : ∀ w, v1 0 (sh (zz z) w) (sh (zz z) w) = v1 (zz z) w w := fun w => by
      --> w : Space → ℝ  ⊢ v1 0 (sh (zz z) w) (sh (zz z) w) = v1 (zz z) w w
      rw [v1, v1, ← integral_sub_right_eq_self _ (zz z)]; /-> ⊢ ∫ (x : Space), sh (zz z) w (x - zz z) * sh (zz z) w (x - zz z) / ‖x - zz z - 0‖ ∂volume = ∫ (y : Space), w y * w y / ‖y - zz z‖ -/ simp [sh]
    rw [k1_sh, ip_sh, e] at this; rw [eq]; /-> this : 2 * k * (↑N + 1) * v1 (zz z) … … ≤ k1 … … + k ^ 2 * ip … …  ⊢ 0 ≤ k1 … … + k ^ 2 * ip (x 0 • v + ∑ i ∈ range d, y i • X i) (x 0 • v + ∑ i ∈ range d, y i • X i) - 2 * k * (↑N + 1) * v1 (zz z) (x 0 • v + ∑ i ∈ range d, y i • X i) (x 0 • v + ∑ i ∈ range d, y i • X i) -/ linarith
  rw [hq.add2, hq.smull, hq.smull, hq.smulr, (hq.r v).sum' _ _ nY, hq.sum2 _ _ _ _ nY nY] at pos
  --> pos : 0 ≤ x 0 * (x 0 * q v v) + 2 * (x 0 * ∑ i ∈ range d, q v (y i • X i)) + ∑ i ∈ range d, ∑ j ∈ range d, q (y i • X i) (y j • X j)
  have e : ∑ i ∈ range d, ∑ j ∈ range d, q (y i • X i) (y j • X j) = ∑ i ∈ range d, ∑ j ∈ range d, y i * q (X i) (X j) * y j :=
    sum_congr rfl fun i hi => sum_congr rfl fun j hj => by
      --> i : ℕ;  hi : i ∈ range d;  j : ℕ;  hj : j ∈ range d
      --> ⊢ q (y i • X i) (y j • X j) = y i * q (X i) (X j) * y j
      have := (hX i (mem_range.1 hi)).1; have := (hX j (mem_range.1 hj)).1; rw [hq.smull, hq.smulr]; /-> this✝ : Nice (X i);  this : Nice (X j)  ⊢ y i * (y j * q (X i) (X j)) = y i * q (X i) (X j) * y j -/ ring
  have am : 2 * (x 0 * ∑ i ∈ range d, q v (y i • X i)) ≤ ∑ i ∈ range d, y i ^ 2 + x 0 ^ 2 * ∑ i ∈ range d, q v (X i) ^ 2 := by
    simp only [mul_sum, ← sum_add_distrib, hq.smulr]; /-> ⊢ ∑ i ∈ range d, 2 * (x 0 * (y i * q v (X i))) ≤ ∑ x_1 ∈ range d, (y x_1 ^ 2 + x 0 ^ 2 * q v (X x_1) ^ 2) -/ exact sum_le_sum fun i _ => by linarith [sq_nonneg (y i - x 0 * q v (X i))]
  have ng := neg y
  --> ng : ∑ i ∈ range d, ∑ j ∈ range d, y i * q (X i) (X j) * y j ≤ -∑ i ∈ range d, y i ^ 2
  by_cases h0 : x 0 = 0
  --> h0 : x 0 = 0
  · rw [h0] at pos x0; /-> x0 : 0 < 0 ^ 2 + ∑ i ∈ range d, y i ^ 2;  pos : 0 ≤ 0 * (0 * q v v) + 2 * (0 * ∑ i ∈ range d, q v (y i • X i)) + … -/ linarith
  --> h0 : ¬x 0 = 0
  · exact le_of_mul_le_mul_left (by linarith) (sq_pos_of_ne_zero h0)

def vr (R : Space) (f g : F1) : ℝ := ∫ y, f y * g y * ‖y - R‖
def vq (R : Space) (f g : F1) : ℝ := ∫ y, f y * g y * ‖y - R‖ ^ 2
lemma vr_int (R) (f : F1) [Nice f] : Integrable fun y => f y * ‖y - R‖ := by
  have := nice_r2 f R
  --> this : Nice fun y => f y * ‖y - R‖ ^ 2
  convert (int_inv (sh R fun y => f y * ‖y - R‖ ^ 2)).comp_sub_right R using 2 with y
  --> y : Space  ⊢ f y * ‖y - R‖ = sh R (fun y => f y * ‖y - R‖ ^ 2) (y - R) / ‖y - R‖
  by_cases h : ‖y - R‖ = 0 <;> simp [sh, h]; /-> h : ¬‖y - R‖ = 0  ⊢ f y * ‖y - R‖ = f y * ‖y - R‖ ^ 2 / ‖y - R‖ -/ field_simp
lemma wt_bil {E : Type} [NormedAddCommGroup E] [NormedSpace ℝ E] [MeasureSpace E] {w : E → ℝ} (h : ∀ f : E → ℝ, Nice f → Integrable fun y => f y * w y) :
    Bil fun f g : E → ℝ => ∫ y, f y * g y * w y := by
  refine ⟨fun F G => by simp [mul_comm], fun F _ => ⟨fun G H _ _ => ?_, fun c G => ?_⟩⟩
  --> F : E → ℝ;  x✝² : Nice F;  G H : E → ℝ;  x✝¹ : Nice G;  x✝ : Nice H
  --> ⊢ ∫ (y : E), F y * (G + H) y * w y = (∫ (y : E), F y * G y * w y) + ∫ (y : E), F y * H y * w y
  · simp only [Pi.add_apply, mul_add, add_mul]; /-> ⊢ ∫ (y : E), F y * G y * w y + F y * H y * w y = (∫ (y : E), F y * G y * w y) + ∫ (y : E), F y * H y * w y -/ exact integral_add (h (F * G) inferInstance) (h (F * H) inferInstance)
  --> F : E → ℝ;  x✝ : Nice F;  c : ℝ;  G : E → ℝ
  --> ⊢ ∫ (y : E), F y * (c • G) y * w y = c • ∫ (y : E), F y * G y * w y
  · simp only [smul_eq_mul, ← integral_const_mul, Pi.smul_apply]; congr 1; ext; /-> x✝ : E  ⊢ F x✝ * (c * G x✝) * w x✝ = c * (F x✝ * G x✝ * w x✝) -/ ring
lemma vr_bil (R) : Bil (vr R) := wt_bil fun f _ => vr_int R f
lemma vq_bil (R) : Bil (vq R) := wt_bil fun f _ => (nice_r2 f R).integ _

lemma v1_fit (R) (v X f : F1) [Nice v] [hX : Nice X] [hf : Nice f] :
    |v1 R v X - ip v f| ≤ 2 * √(ip X X - 2 * vr R X f + vq R f f) * √(k1 v v) := by
  have := Nice.cont v
  --> this : Continuous v
  have := hX.cont
  --> this : Continuous X
  have := hf.cont
  --> this : Continuous f
  have H : HasI (fun y => (X y - ‖y - R‖ * f y) ^ 2) (ip X X - 2 * vr R X f + vq R f f) :=
    ((HasI.sub ⟨L2.imul X X, rfl⟩ (HasI.times ⟨vr_int R (X * f), rfl⟩ 2)).add ⟨(nice_r2 (f * f) R).integ _, rfl⟩).congr (fun y => by simp; ring) rfl
  have l1 : L2 fun y => X y - ‖y - R‖ * f y := L2.of (Continuous.aestronglyMeasurable (by fun_prop)) H.1
  have l2 : L2 fun y => v y / ‖y - R‖ := L2.of (Measurable.aestronglyMeasurable (by fun_prop)) (hardy1 R v).1
  have e : v1 R v X - ip v f = ip (fun y => v y / ‖y - R‖) fun y => X y - ‖y - R‖ * f y := by
    simp only [v1, ← div_mul_eq_mul_div, ip]
    --> ⊢ (∫ (y : Space), v y / ‖y - R‖ * X y) - ∫ (x : Space), v x * f x = ∫ (x : Space), v x / ‖x - R‖ * (X x - ‖x - R‖ * f x)
    rw [← integral_sub (L2.imul _ X) (L2.imul v f)]
    --> ⊢ ∫ (a : Space), v a / ‖a - R‖ * X a - v a * f a = ∫ (x : Space), v x / ‖x - R‖ * (X x - ‖x - R‖ * f x)
    refine integral_congr_ae ((Measure.ae_ne volume R).mono fun y hy => ?_)
    --> y : Space;  hy : y ≠ R
    --> ⊢ (fun a => v a / ‖a - R‖ * X a - v a * f a) y = (fun x => v x / ‖x - R‖ * (X x - ‖x - R‖ * f x)) y
    have : ‖y - R‖ ≠ 0 := by simpa [sub_eq_zero] using hy
    field_simp
  have h2 := H.2
  --> h2 : ∫ (z : Space), (fun y => (X y - ‖y - R‖ * f y) ^ 2) z = ip X X - 2 * vr R X f + vq R f f
  have h3 := (hardy1 R v).2
  --> h3 : ∫ (y : Space), (v y / ‖y - R‖) ^ 2 ≤ 4 * k1 v v
  simp only [sq] at h2 h3
  --> h2 : ∫ (z : Space), (X z - ‖z - R‖ * f z) * (X z - ‖z - R‖ * f z) = ip X X - 2 * vr R X f + vq R f f
  --> h3 : ∫ (y : Space), v y / ‖y - R‖ * (v y / ‖y - R‖) ≤ 4 * k1 v v
  rw [e]; refine (ip_le _ _).trans ?_
  --> ⊢ ((nr fun y => v y / ‖y - R‖) * nr fun y => X y - ‖y - R‖ * f y) ≤ …
  rw [nr, nr, ip, ip, h2]; grw [h3]
  --> ⊢ √(4 * k1 v v) * √(ip X X - 2 * vr R X f + vq R f f) ≤ 2 * √(ip X X - 2 * vr R X f + vq R f f) * √(k1 v v)
  rw [sqrt_mul (by norm_num), show (4 : ℝ) = 2 ^ 2 by norm_num, sqrt_sq (by norm_num)]; /-> ⊢ 2 * √(k1 v v) * √(ip X X - 2 * vr R X f + vq R f f) ≤ 2 * √(ip X X - 2 * vr R X f + vq R f f) * √(k1 v v) -/ exact le_of_eq (by ring)

lemma fm_fit (a u w e : ℝ) {c : ℝ} (hc : 0 < c) (v X f g t : F1) [Nice v] [Nice X] [Nice f] [Nice g] [Nice t] {Y : F1}
    (hY : Y = e • X - u • f - w • g - t) :
    (fm a u w e v X - ip v t) ^ 2 ≤ ((a ^ 2 * ip (lap X) (lap X) + 2 * a * k1 Y X + ip Y Y) / c +
      4 * (|u| * √(ip X X - 2 * vr (zz (-0.545)) X f + vq (zz (-0.545)) f f) + |w| * √(ip X X - 2 * vr (zz 0.955) X g + vq (zz 0.955) g g)) ^ 2) *
      (k1 v v + c * ip v v) := by
  have : Nice Y := by rw [hY]; /-> ⊢ Nice (e • X - u • f - w • g - t) -/ infer_instance
  have e1 : a ^ 2 * ip (lap X) (lap X) + 2 * a * k1 Y X + ip Y Y = nr (Y + a • lap X) ^ 2 := by
    rw [nr_sq, ip_bil.add2, k1_lap]; simp only [ip_smul, smul_ip]; /-> ⊢ a ^ 2 * ip (lap X) (lap X) + 2 * a * ip Y (lap X) + ip Y Y = ip Y Y + 2 * (a * ip Y (lap X)) + a * (a * ip (lap X) (lap X)) -/ ring
  have e2 : fm a u w e v X - ip v t = ip v (Y + a • lap X) - u * (v1 (zz (-0.545)) v X - ip v f) - w * (v1 (zz 0.955) v X - ip v g) := by
    rw [hY, fm, k1_lap]; simp only [ip_add, ip_sub, ip_smul]; /-> ⊢ a * ip v (lap X) - u * v1 (zz (-0.545)) v X - w * v1 (zz 0.955) v X + e * ip v X - ip v t = e * ip v X - u * ip v f - w * ip v g - ip v t + a * ip v (lap X) - u * (v1 (zz (-0.545)) v X - ip v f) - w * (v1 (zz 0.955) v X - ip v g) -/ ring
  have b1 := v1_fit (zz (-0.545)) v X f
  --> b1 : |v1 (zz (-0.545)) v X - ip v f| ≤ 2 * √(ip X X - 2 * vr (zz (-0.545)) X f + vq (zz (-0.545)) f f) * √(k1 v v)
  have b2 := v1_fit (zz 0.955) v X g
  --> b2 : |v1 (zz 0.955) v X - ip v g| ≤ 2 * √(ip X X - 2 * vr (zz 0.955) X g + vq (zz 0.955) g g) * √(k1 v v)
  rw [e1, e2, ← sq_abs, ← nr_sq v, ← sq_sqrt (k1_nonneg v)]
  --> ⊢ |ip v (Y + a • lap X) - u * (v1 (zz (-0.545)) v X - ip v f) - w * (v1 (zz 0.955) v X - ip v g)| ^ 2 ≤ (nr (Y + a • lap X) ^ 2 / c + …) * (√(k1 v v) ^ 2 + c * nr v ^ 2)
  grw [abs_sub, abs_sub, abs_mul, abs_mul, b1, b2, ip_le]
  --> ⊢ (nr v * nr (Y + a • lap X) + |u| * (2 * … * √(k1 v v)) + |w| * (2 * … * √(k1 v v))) ^ 2 ≤ (nr (Y + a • lap X) ^ 2 / c + 4 * (|u| * √(ip X X - 2 * vr (zz (-0.545)) X f + vq (zz (-0.545)) f f) + |w| * √(ip X X - 2 * vr (zz 0.955) X g + vq (zz 0.955) g g)) ^ 2) * (√(k1 v v) ^ 2 + c * nr v ^ 2)
  generalize √(ip X X - 2 * vr (zz (-0.545)) X f + vq (zz (-0.545)) f f) = p
  --> p : ℝ
  --> ⊢ (nr v * nr (Y + a • lap X) + |u| * (2 * p * √(k1 v v)) + …) ^ 2 ≤ (nr (Y + a • lap X) ^ 2 / c + 4 * (|u| * p + …) ^ 2) * (√(k1 v v) ^ 2 + c * nr v ^ 2)
  generalize √(ip X X - 2 * vr (zz 0.955) X g + vq (zz 0.955) g g) = q
  --> q : ℝ
  --> ⊢ (… + |w| * (2 * q * √(k1 v v))) ^ 2 ≤ (nr (Y + a • lap X) ^ 2 / c + 4 * (|u| * p + |w| * q) ^ 2) * (√(k1 v v) ^ 2 + c * nr v ^ 2)
  obtain ⟨r, hr⟩ : ∃ r, nr (Y + a • lap X) = c * r := ⟨_, (mul_div_cancel₀ _ hc.ne').symm⟩
  rw [hr, show (c * r) ^ 2 / c = c * r ^ 2 by field_simp]
  --> ⊢ (nr v * (c * r) + |u| * (2 * p * √(k1 v v)) + |w| * (2 * q * √(k1 v v))) ^ 2 ≤ (c * r ^ 2 + 4 * (|u| * p + |w| * q) ^ 2) * (√(k1 v v) ^ 2 + c * nr v ^ 2)
  linarith [mul_nonneg hc.le (sq_nonneg (r * √(k1 v v) - 2 * (|u| * p + |w| * q) * nr v))]

lemma goerisch {q : F1 → F1 → ℝ} (hq : Bil q) {ax : Bool} {N : F1 → ℝ} (hN : ∀ v, 0 ≤ N v) {α : ℝ} {D : ℕ} {F ε τ : ℕ → ℝ} {X g : ℕ → F1}
    (hX : ∀ i < D, X i ∈ Adm ax) [∀ i, Nice (X i)] [∀ i, Nice (g i)]
    (base : ∀ v ∈ Adm ax, α * N v - ∑ i ∈ range D, F i * ip v (g i) ^ 2 ≤ q v v)
    (res : ∀ i < D, ∀ v, Nice v → (q v (X i) - ip v (g i)) ^ 2 ≤ ε i * N v) (hτ : ∀ i < D, 0 < τ i) (hα : ∑ i ∈ range D, ε i / τ i ≤ α)
    (v) (hv : v ∈ Adm ax) (x u : ℕ → ℝ) (hu : ∀ i < D, u i = ip v (g i) - ∑ j ∈ range D, ip (X j) (g i) * x j) :
    ∑ i ∈ range D, (x i * (2 * u i + ∑ j ∈ range D, q (X i) (X j) * x j - τ i * x i) - F i * (u i * u i)) ≤ q v v := by
  obtain ⟨w, hw, rfl⟩ : ∃ w ∈ Adm ax, v = w + ∑ i ∈ range D, x i • X i :=
    ⟨_, sub_mem hv (sum_mem fun i hi => Submodule.smul_mem _ (x i) (hX i (mem_range.1 hi))), (sub_add_cancel _ _).symm⟩
  --> ⊢ … ≤ q (w + ∑ i ∈ range D, x i • X i) (w + ∑ i ∈ range D, x i • X i)
  have nw := hw.1
  --> nw : Nice w
  have key : ∑ i ∈ range D, (x i * (2 * u i + ∑ j ∈ range D, q (X i) (X j) * x j - τ i * x i) - F i * (u i * u i)) ≤
      ∑ i ∈ range D, (ε i / τ i * N w - F i * ip w (g i) ^ 2 + 2 * q w (x i • X i) + q (x i • X i) (∑ j ∈ range D, x j • X j)) := by
    refine sum_le_sum fun i hi => ?_
    --> i : ℕ;  hi : i ∈ range D  ⊢ … - F i * (u i * u i) ≤ … + …
    rw [mem_range] at hi
    --> hi : i < D
    have e : u i = ip w (g i) := by rw [hu i hi, add_ip, sum_ip]; /-> ⊢ ip w (g i) + ∑ i_1 ∈ range D, ip (x i_1 • X i_1) (g i) - ∑ j ∈ range D, ip (X j) (g i) * x j = ip w (g i) -/ simp [smul_ip, mul_comm]
    have : -(τ i * x i ^ 2) - 2 * x i * (q w (X i) - ip w (g i)) ≤ ε i / τ i * N w := by
      rw [div_mul_eq_mul_div, le_div_iff₀ (hτ i hi)]; /-> ⊢ (-(τ i * x i ^ 2) - 2 * x i * (q w (X i) - ip w (g i))) * τ i ≤ ε i * N w -/ linarith [res i hi w nw, sq_nonneg (τ i * x i + (q w (X i) - ip w (g i)))]
    rw [e, hq.smull, hq.sumr]; simp only [hq.smulr, mul_comm (x _) (q (X i) _)]; /-> ⊢ x i * (2 * ip w (g i) + ∑ j ∈ range D, q (X i) (X j) * x j - τ i * x i) - F i * (ip w (g i) * ip w (g i)) ≤ … + 2 * (x i * q w (X i)) + x i * ∑ x_1 ∈ range D, q (X i) (X x_1) * x x_1 -/ linarith
  simp only [sum_add_distrib, sum_sub_distrib (f := fun i => ε i / τ i * N w), ← sum_mul, ← mul_sum] at key
  --> key : … ≤ (∑ i ∈ range D, ε i / τ i) * N w - ∑ x ∈ range D, F x * ip w (g x) ^ 2 + 2 * ∑ i ∈ range D, q w (x i • X i) + ∑ x_1 ∈ range D, q (x x_1 • X x_1) (∑ j ∈ range D, x j • X j)
  rw [hq.add2, hq.sumr, hq.suml]
  --> ⊢ … ≤ q w w + 2 * ∑ i ∈ range D, q w (x i • X i) + ∑ i ∈ range D, q (x i • X i) (∑ i ∈ range D, x i • X i)
  linarith [base w hw, mul_le_mul_of_nonneg_right hα (hN w)]
end SiO
end

set_option autoImplicit false
set_option synthInstance.maxSize 4000
noncomputable section
namespace SiO
open MeasureTheory Real Finset Function Filter Topology
variable {n m r : ℕ}

def rotI (θ : ℝ) : Space ≃ₗᵢ[ℝ] Space := LinearIsometry.toLinearIsometryEquiv
  { toFun := rotateAboutZ θ
    map_add' := fun x y => by ext i; /-> i : Fin 3  ⊢ (rotateAboutZ θ (x + y)).ofLp i = (rotateAboutZ θ x + rotateAboutZ θ y).ofLp i -/ fin_cases i <;> simp [rotateAboutZ] <;> ring
    map_smul' := fun t x => by ext i; /-> i : Fin 3  ⊢ (rotateAboutZ θ (t • x)).ofLp i = ((RingHom.id ℝ) t • rotateAboutZ θ x).ofLp i -/ fin_cases i <;> simp [rotateAboutZ] <;> ring
    norm_map' := fun x => by
      --> ⊢ ‖{ toFun := rotateAboutZ θ, map_add' := ⋯, map_smul' := ⋯ } x‖ = ‖x‖
      rw [← sq_eq_sq₀ (norm_nonneg _) (norm_nonneg _)]; simp [nsq, rotateAboutZ]
      --> ⊢ (cos θ * x.ofLp 0 - sin θ * x.ofLp 1) ^ 2 + (sin θ * x.ofLp 0 + cos θ * x.ofLp 1) ^ 2 = x.ofLp 0 ^ 2 + x.ofLp 1 ^ 2
      linear_combination (x 0 ^ 2 + x 1 ^ 2) * sin_sq_add_cos_sq θ } rfl
lemma rotI_ap (θ x) : rotI θ x = rotateAboutZ θ x := rfl
lemma rotI_z (θ x) : rotI θ x 2 = x 2 := rfl

lemma exists_rot {x y : Space} (h : x 2 = y 2) (h' : ‖x‖ = ‖y‖) : ∃ θ, rotI θ x = y := by
  let a : ℂ := ⟨x 0, x 1⟩
  let b : ℂ := ⟨y 0, y 1⟩
  have e : ‖a‖ = ‖b‖ := by
    have := congrArg (· ^ 2) h'
    --> this : ‖x‖ ^ 2 = ‖y‖ ^ 2
    simp only [nsq, h] at this; simp only [Complex.norm_def, Complex.normSq_apply, a, b]; congr 1; /-> this : x.ofLp 0 ^ 2 + x.ofLp 1 ^ 2 + y.ofLp 2 ^ 2 = y.ofLp 0 ^ 2 + y.ofLp 1 ^ 2 + y.ofLp 2 ^ 2  ⊢ x.ofLp 0 * x.ofLp 0 + x.ofLp 1 * x.ofLp 1 = y.ofLp 0 * y.ofLp 0 + y.ofLp 1 * y.ofLp 1 -/ linarith
  have a0 : _ = x 0 := Complex.norm_mul_cos_arg a
  --> a0 : ‖a‖ * cos a.arg = x.ofLp 0
  have a1 : _ = x 1 := Complex.norm_mul_sin_arg a
  --> a1 : ‖a‖ * sin a.arg = x.ofLp 1
  have b0 : _ = y 0 := Complex.norm_mul_cos_arg b
  --> b0 : ‖b‖ * cos b.arg = y.ofLp 0
  have b1 : _ = y 1 := Complex.norm_mul_sin_arg b
  --> b1 : ‖b‖ * sin b.arg = y.ofLp 1
  obtain ⟨θ, hθ⟩ : ∃ θ, b.arg = θ + a.arg := ⟨_, (sub_add_cancel _ _).symm⟩
  refine ⟨θ, ?_⟩
  --> ⊢ (rotI θ) x = y
  ext i; /-> i : Fin 3  ⊢ ((rotI θ) x).ofLp i = y.ofLp i -/ fin_cases i <;> simp [rotI_ap, rotateAboutZ, h] <;> simp only [← a0, ← a1, ← b0, ← b1, hθ, e, cos_add, sin_add] <;> ring

def Fix (R : Space → Space) (F : Fn n) : Prop := ∀ x : Cf n, F (R ∘ x) = F x
lemma Fix.pr {R : Space ≃ₗᵢ[ℝ] Space} (hR : ∀ x, R x 2 = x 2) {F : Fn n} (h : Fix R F) (O : Orb) (i k o) : Fix R (O.Pr i k o F) := by
  have e : ∀ m, Fix R (PP i (O.φ m) F) := fun m x => by
    --> m : ℕ;  x : Cf n  ⊢ PP i (O.φ m) F (⇑R ∘ x) = PP i (O.φ m) F x
    have f : ∀ y, O.φ m (R y) = O.φ m y := fun y => O.ax m _ _ (hR y) (R.norm_map y)
    rw [PP, ← R.measurePreserving.integral_comp R.toHomeomorph.measurableEmbedding]
    --> ⊢ (∫ (x_1 : Space), F (update (⇑R ∘ x) i (R x_1)) * O.φ m (R x_1) ∂volume) * O.φ m ((⇑R ∘ x) i) = PP i (O.φ m) F x
    simp only [← comp_update, h _, f, comp_apply, PP]
  intro x; /-> x : Cf n  ⊢ O.Pr i k o F (⇑R ∘ x) = O.Pr i k o F x -/ cases o <;> simp [Orb.Pr, e _ x, h x]

def ix : Lb → ℕ | none => 3 | some m => min m 2
def nb (τ : ℕ) : ℕ := if τ = 0 then 3 else if τ = 1 then 2 else 0

structure Par where
  ε : ℕ → ℕ → ℚ
  Ec : ℚ
  Er : ℚ
  κ : ℕ → ℚ
  c0 : ℕ → ℚ
  η : ℕ → ℕ → ℚ
  ω : ℕ → ℚ
  c : ℕ → ℚ

def kc (a d : Lb) : ℕ := if d = some 3 ∨ a = some 2 then 0 else if a = none then 2 else 1
def vt (b c : Lb) : ℕ := if b = none then ix c else if c = none then ix b else 2
def ta (b c d : Lb) : ℕ :=
  if d = none then (if b = some 2 ∨ c = some 2 then 2 else 3) else if b = some 2 then (if c = some 0 then 0 else if c = some 2 then 2 else 1)
  else if c = some 2 then (if b = some 0 then 0 else 1) else 2
def tb (a : Lb) : ℕ := if a = some 2 then 4 else 5
def opn (b c : Lb) : Finset (Fin 4) := univ.filter fun i => ![none, b, c, some 3] i = none
abbrev Core (b c : Lb) : Prop := b ≠ some 2 ∧ c ≠ some 2
abbrev Q3 := ℚ × ℚ × ℚ

namespace Par
variable (P : Par)
def tA (a b c d : Lb) : Q3 := if (Core b c ∧ d = some 3) ∧ a = some 2 then 0 else
  (P.ε (ta b c d) (ix a) - if a = none ∧ ta b c d ≠ 0 then P.ε (ta b c d) 5 / (opn b c).card else 0, P.ε (ta b c d) 4, 0)
def tB (a d : Lb) : Q3 := if a = some 2 ∧ d = some 3 then 0 else (P.ε (tb a) (ix d) - if d = none then P.ε (tb a) 5 else 0, 0, P.ε (tb a) 4)
def pf (a b c : Lb) : ℚ := if a = none ∧ (b = none ∨ c = none) then 1 / 2 else 1
def pen (a b c d : Lb) : ℚ := if a = some 2 ∧ d = some 3 then 0 else P.κ (kc a d) / P.η (kc a d) (vt b c)
def tC (a b c d : Lb) : Q3 := if a = some 2 ∧ d = some 3 then (P.Ec - ∑ a ∈ labs 0, ∑ d ∈ labs 3, P.pen a b c d, 0, 0) else
  (-P.η (kc a d) (vt b c)) • (pf a b c * P.c0 (kc a d), 1, pf a b c)
def tt (a b c d : Lb) : Q3 := (3 : ℚ) • P.tA a b c d + if Core b c then (if a = some 2 then 3 else 1 : ℚ) • P.tB a d + (3 : ℚ) • P.tC a b c d else 0
def msk (a d : Lb) (t : Q3) : Q3 := (t.1, if a = none then t.2.1 else 0, if d = none then t.2.2 else 0)
def TT (S : ℕ) : Q3 := ∑ b ∈ labs 0, ∑ c ∈ labs 0, ∑ a ∈ labs 0, ∑ d ∈ labs 3,
  if secOf ![a, b, c, d] = S then (if dup ![a, b, c, d] then 0 else msk a d (P.tt a b c d - (P.Er, 0, 0))) else 0
def Check : Prop := (∀ k < 3, 0 ≤ P.κ k ∧ 0 ≤ P.c0 k ∧ ∀ v < 4, 0 < P.η k v) ∧
  ∀ S < 16, (S = 0 ∨ 6 * P.ω S * P.c S ≤ (P.TT S).1) ∧ 6 * P.ω S * nu S ≤ (P.TT S).2.1 ∧ 6 * P.ω S * (S / 8 : ℕ) ≤ (P.TT S).2.2
instance : Decidable P.Check := by unfold Check; /-> ⊢ Decidable ((∀ k < 3, 0 ≤ P.κ k ∧ 0 ≤ P.c0 k ∧ ∀ v < 4, 0 < P.η k v) ∧ ∀ S < 16, (S = 0 ∨ 6 * P.ω S * P.c S ≤ (P.TT S).1) ∧ 6 * P.ω S * ↑(nu S) ≤ (P.TT S).2.1 ∧ 6 * P.ω S * ↑(S / 8) ≤ (P.TT S).2.2) -/ infer_instance
end Par

def Orb.Q1 (O : Orb) (k : Fin 4) (v : F1) : F1 := v - ∑ m ∈ os k, ip v (O.φ m) • O.φ m
instance (O : Orb) (k v) [Nice v] : Nice (O.Q1 k v) := by unfold Orb.Q1; /-> ⊢ Nice (v - ∑ m ∈ os k, ip v (O.φ ↑m) • O.φ ↑m) -/ infer_instance
def O2 (i j : Fin n) (F G : Fn n) : ℝ := hh 0 i F G + hh 0 j F G + ww i j F G

structure Rough (O : Orb) (P : Par) where
  B : ℕ
  β : ℕ → ℕ → ℕ → F1
  χ : ℕ → ℕ → F1
  nβ : ∀ τ t μ, Nice (β τ t μ)
  nχ : ∀ τ j, Nice (χ τ j)
  cert : ∀ τ < 6, ∀ k : Fin 4, k = (if τ < 4 then 0 else 3) → ∀ v, Nice v → (τ = 0 → Ax v) →
    ∑ m ∈ os k, P.ε τ (min m 2) * (ip v (O.φ m) * ip v (O.φ m)) + (P.ε τ 3 * ip (O.Q1 k v) (O.Q1 k v) + P.ε τ 4 * k1 (O.Q1 k v) (O.Q1 k v)) ≤
      h1 0 v v + ∑ t ∈ range (nb τ), ∑ μ ∈ range B, ip v (β τ t μ) * ip v (β τ t μ) + ∑ j ∈ range 3, ip (O.Q1 k v) (χ τ j) * ip (O.Q1 k v) (χ τ j)
  chi : ∀ τ < 6, τ ≠ 0 → ∑ j ∈ range 3, ip (χ τ j) (χ τ j) ≤ P.ε τ 5
  baz : ∀ τ, ∀ t < nb τ, ∀ w : Fn 2, Nice w → (t ≠ 0 → pm ![1, 0] w = -w) →
    (if t = 0 then 1 else 2) * ∑ μ ∈ range B, ip w (tp (β τ t μ) (O.φ (if t = 2 then 0 else 2))) ^ 2 ≤ ww 0 1 w w
  ec : P.Ec ≤ O2 0 1 (tp (O.φ 2) (O.φ 2)) (tp (O.φ 2) (O.φ 2))
  cpl : ∀ a ∈ labs 0, ∀ d ∈ labs 3, ¬(a = some 2 ∧ d = some 3) → ∀ w : Fn 2, Nice w → O.Pr 0 0 a w = w → O.Pr 1 3 d w = w →
    O2 0 1 w (tp (O.φ 2) (O.φ 2)) ^ 2 ≤ P.κ (kc a d) * ((if a = none then kin 0 w w else 0) + (if d = none then kin 1 w w else 0) + P.c0 (kc a d) * ip w w)
  chk : P.Check

lemma PP2 {j k l : Fin 4} (h : Bijective (Sum.elim ![0, j] ![k, l])) (f g G) [Nice f] [Nice g] [Nice G] :
    PP 0 f (PP j g G) = (sp _ _ h).ten (tp f g) ((sp _ _ h).sw.con G (tp f g)) := by
  have ne : j ≠ 0 ∧ k ≠ 0 ∧ l ≠ 0 ∧ k ≠ j ∧ l ≠ j := by revert h; revert j k l; /-> ⊢ ∀ {j k l : Fin 4}, Bijective (Sum.elim ![0, j] ![k, l]) → j ≠ 0 ∧ k ≠ 0 ∧ l ≠ 0 ∧ k ≠ j ∧ l ≠ j -/ decide +kernel
  ext x
  --> x : Cf 4
  --> ⊢ PP 0 f (PP j g G) x = (sp ![0, j] ![k, l] h).ten (tp f g) ((sp ![0, j] ![k, l] h).sw.con G (tp f g)) x
  have e : ∀ y, (sp _ _ h).j y ((sp _ _ h).q x) = update (update x 0 (y 0)) j (y 1) := fun y => by
    --> y : Cf (Nat.succ 0).succ
    --> ⊢ (sp ![0, j] ![k, l] h).j y ((sp ![0, j] ![k, l] h).q x) = update (update x 0 (y 0)) j (y 1)
    rw [← (sp _ _ h).jpq (update _ _ _)]; /-> ⊢ … = (sp ![0, j] ![k, l] h).j ((sp ![0, j] ![k, l] h).p (update (update x 0 (y 0)) j (y 1))) ((sp ![0, j] ![k, l] h).q (update (update x 0 (y 0)) j (y 1))) -/ congr 1 <;> ext1 i <;> fin_cases i <;> simp [sp, ne, ne.1.symm]
  --> e : ∀ (y : Cf (Nat.succ 0).succ), (sp ![0, j] ![k, l] h).j y ((sp ![0, j] ![k, l] h).q x) = update (update x 0 (y 0)) j (y 1)
  have := (sl 0).adj ((sp _ _ h).sli G ((sp _ _ h).q x)) f (f1 g)
  --> this : ip ((sp ![0, j] ![k, l] h).sli G ((sp ![0, j] ![k, l] h).q x)) ((sl 0).ten f (f1 g)) = ip ((sl 0).con ((sp ![0, j] ![k, l] h).sli G ((sp ![0, j] ![k, l] h).q x)) (f1 g)) f
  change _ = f (x 0) * g (x j) * ip ((sp _ _ h).sli G ((sp _ _ h).q x)) ((sl 0).ten f (f1 g))
  --> ⊢ PP 0 f (PP j g G) x = f (x 0) * g (x j) * ip ((sp ![0, j] ![k, l] h).sli G ((sp ![0, j] ![k, l] h).q x)) ((sl 0).ten f (f1 g))
  rw [this]; simp only [PP, update_of_ne ne.1, mul_right_comm _ (g (x j)), integral_mul_const, ip, Spl.con, Spl.sli, e, f1]
  --> ⊢ (∫ (a : Space), (∫ (y : Space), G (update (update x 0 a) j y) * g y) * f a) * f (x 0) * g (x j) = (f (x 0) * ∫ (x_1 : Space), (∫ (z : Cf 1), G (update (update x 0 ((sl 0).j x_1 z 0)) j ((sl 0).j x_1 z 1)) * g (z 0)) * f x_1) * g (x j)
  have e2 : ∀ a, ∫ z : Cf 1, G (update (update x 0 ((sl 0).j a z 0)) j ((sl 0).j a z 1)) * g (z 0) = ∫ y, G (update (update x 0 a) j y) * g y :=
    fun a => int_f1 fun y => G (update (update x 0 a) j y) * g y
  simp only [e2]; /-> ⊢ … = (f (x 0) * ∫ (x_1 : Space), (∫ (y : Space), G (update (update x 0 x_1) j y) * g y) * f x_1) * g (x j) -/ ring

lemma h03 : Bijective (Sum.elim (![0, 3] : Fin 2 → Fin 4) ![1, 2]) := by decide
lemma sum_l0 {M : Type} [AddCommMonoid M] (f : Lb → M) : ∑ o ∈ labs 0, f o = f none + (f (some 0) + (f (some 1) + f (some 2))) := by
  simp [labs, labl, osl]
lemma sum_l3 {M : Type} [AddCommMonoid M] (f : Lb → M) : ∑ o ∈ labs 3, f o = f none + f (some 3) := by simp [labs, labl, osl]
lemma labs_ok {a b c d : Lb} (ha : a ∈ labs 0) (hb : b ∈ labs 0) (hc : c ∈ labs 0) (hd : d ∈ labs 3) (i) : ![a, b, c, d] i ∈ labs i := by
  fin_cases i <;> assumption

def e3 (x y z : ℝ) : Q3 →ₗ[ℚ] ℝ where
  toFun t := t.1 * x + t.2.1 * y + t.2.2 * z
  map_add' s t := by simp; /-> ⊢ (↑s.1 + ↑t.1) * x + (↑s.2.1 + ↑t.2.1) * y + (↑s.2.2 + ↑t.2.2) * z = ↑s.1 * x + ↑s.2.1 * y + ↑s.2.2 * z + (↑t.1 * x + ↑t.2.1 * y + ↑t.2.2 * z) -/ ring
  map_smul' s t := by simp [Rat.smul_def]; /-> ⊢ ↑s * ↑t.1 * x + ↑s * ↑t.2.1 * y + ↑s * ↑t.2.2 * z = ↑s * (↑t.1 * x) + ↑s * (↑t.2.1 * y) + ↑s * (↑t.2.2 * z) -/ ring
lemma e3_ap (x y z t) : e3 x y z t = t.1 * x + t.2.1 * y + t.2.2 * z := rfl
def ev (a d : Lb) (F : Fn 4) := e3 (ip F F) (if a = none then kin 0 F F else 0) (if d = none then kin 3 F F else 0)

namespace Orb
variable (O : Orb) (F : Fn 4) [Nice F]
def GG (b c : Lb) : Fn 4 := O.Pr 1 0 b (O.Pr 2 0 c F)
instance (b c) : Nice (O.GG F b c) := by unfold GG; /-> ⊢ Nice (O.Pr 1 0 b (O.Pr 2 0 c F)) -/ infer_instance
lemma s03 (a b c d) : O.Pr 0 0 a (O.Pr 3 3 d (O.GG F b c)) = O.sec ![a, b, c, d] F := by
  simpa [Pr_k1, Pr_k2, GG] using O.sec_any ![a, b, c, d] F (i := 0) (j := 3) (k := 1) (l := 2) (by decide)
lemma s30 (a b c d) : O.Pr 3 3 d (O.Pr 0 0 a (O.GG F b c)) = O.sec ![a, b, c, d] F := by rw [O.Pr_comm (by decide), s03]
lemma phi3 : O.φ 3 = O.φ 2 := (O.cl 3).symm
end Orb

namespace Rough
variable {O : Orb} {P : Par} (R : Rough O P)
instance (τ t μ) : Nice (R.β τ t μ) := R.nβ τ t μ
instance (τ j) : Nice (R.χ τ j) := R.nχ τ j
def Z (τ t : ℕ) (i : Fin 4) (G : Fn 4) : ℝ := ∑ μ ∈ range R.B, ip G (PP i (R.β τ t μ) G)
def X (τ : ℕ) (i : Fin 4) (G : Fn 4) : ℝ := ∑ j ∈ range 3, ip G (PP i (R.χ τ j) G)
def cv (τ : ℕ) (i : Fin 4) (o : Lb) (F : Fn 4) : ℝ := P.ε τ (ix o) * ip F F + if o = none then P.ε τ 4 * kin i F F - R.X τ i F else 0

lemma lift {τ} (hτ : τ < 6) {k : Fin 4} (hk : k = if τ < 4 then 0 else 3) (G : Fn 4) [Nice G] (ax : τ = 0 → ∀ z, Ax ((sl k).sli G z)) :
    ∑ o ∈ labs k, R.cv τ k o (O.Pr k k o G) ≤ hh 0 k G G + ∑ t ∈ range (nb τ), R.Z τ t k G := by
  have e : ∀ z, (sl k).sli (O.Pr k k none G) z = O.Q1 k ((sl k).sli G z) := fun z => by
    --> z : Cf 3  ⊢ (sl k).sli (O.Pr k k none G) z = O.Q1 k ((sl k).sli G z)
    simp only [Orb.Q1, ← PP_sli]; ext y; /-> y : Space  ⊢ (sl k).sli (O.Pr k k none G) z y = ((sl k).sli G z - ∑ x ∈ os k, (sl k).sli (PP k (O.φ ↑x) G) z) y -/ simp [Orb.Pr, Spl.sli]
  have := ((HasI.sum (os k) fun m _ => (hasI_PP k (O.φ m) G G).times (P.ε τ (min m 2))).add
    ((((sl k).hasIp (O.Pr k k none G) (O.Pr k k none G)).times (P.ε τ 3)).add ((hasI_kin k (O.Pr k k none G) (O.Pr k k none G)).times (P.ε τ 4)))).le
    (((hasI_hh k G 0 G).add (HasI.sum (range (nb τ)) fun t _ => HasI.sum (range R.B) fun μ _ => hasI_PP k (R.β τ t μ) G G)).add
      (HasI.sum (range 3) fun j _ => hasI_PP k (R.χ τ j) (O.Pr k k none G) (O.Pr k k none G)))
    fun z => by simp only [e]; /-> z : Cf 3  ⊢ (long) -/ exact R.cert τ hτ k hk _ inferInstance fun h => ax h z
  --> this : ∑ i ∈ os k, ↑(P.ε τ (min (↑i) 2)) * ip G (PP k (O.φ ↑i) G) + (↑(P.ε τ 3) * ip (O.Pr k k none G) (O.Pr k k none G) + ↑(P.ε τ 4) * kin k (O.Pr k k none G) (O.Pr k k none G)) ≤ hh 0 k G G + ∑ i ∈ range (nb τ), ∑ i_1 ∈ range R.B, ip G (PP k (R.β τ i i_1) G) + ∑ i ∈ range 3, ip (O.Pr k k none G) (PP k (R.χ τ i) (O.Pr k k none G))
  have e2 : ∀ m : Fin 4, ip (O.Pr k k (some m) G) (O.Pr k k (some m) G) = ip G (PP k (O.φ m) G) := fun m => by
    --> m : Fin 4  ⊢ ip (O.Pr k k (some m) G) (O.Pr k k (some m) G) = ip G (PP k (O.φ ↑m) G)
    rw [Orb.Pr, (loc_ip k).sa, PP_idem, O.one, one_smul]
  simp only [sum_labs, cv, ix, e2, if_true, reduceCtorEq, if_false, add_zero, Z, X]; /-> ⊢ ↑(P.ε τ 3) * ip (O.Pr k k none G) (O.Pr k k none G) + (↑(P.ε τ 4) * kin k (O.Pr k k none G) (O.Pr k k none G) - ∑ j ∈ range 3, ip (O.Pr k k none G) (PP k (R.χ τ j) (O.Pr k k none G))) + ∑ x ∈ os k, ↑(P.ε τ (min (↑x) 2)) * ip G (PP k (O.φ ↑x) G) ≤ hh 0 k G G + ∑ t ∈ range (nb τ), ∑ μ ∈ range R.B, ip G (PP k (R.β τ t μ) G) -/ linarith

lemma lift' {τ} (hτ : τ < 6) (h2 : 2 ≤ τ) {k : Fin 4} (hk : k = if τ < 4 then 0 else 3) (G : Fn 4) [Nice G] {p} (hp : p ∈ labs k) :
    (∑ o ∈ labs k, if o = p then 0 else R.cv τ k o (O.Pr k k o G)) + (2 * hh 0 k G (O.Pr k k p G) - hh 0 k (O.Pr k k p G) (O.Pr k k p G)) ≤ hh 0 k G G := by
  have := R.lift hτ hk (G - O.Pr k k p G) (by omega)
  --> this : ∑ o ∈ labs k, R.cv τ k o (O.Pr k k o (G - O.Pr k k p G)) ≤ hh 0 k (G - O.Pr k k p G) (G - O.Pr k k p G) + ∑ t ∈ range (nb τ), R.Z τ t k (G - O.Pr k k p G)
  rw [(hh_bil _ _).sub2, show nb τ = 0 by unfold nb; split_ifs <;> omega, sum_range_zero,
    sum_congr rfl (g := fun o => if o = p then 0 else R.cv τ k o (O.Pr k k o G))] at this
  --> this : (∑ o ∈ labs k, if o = p then 0 else R.cv τ k o (O.Pr k k o G)) ≤ hh 0 k G G - 2 * hh 0 k G (O.Pr k k p G) + hh 0 k (O.Pr k k p G) (O.Pr k k p G) + 0
  · linarith
  --> this : … ≤ hh 0 k G G - 2 * hh 0 k G (O.Pr k k p G) + hh 0 k (O.Pr k k p G) (O.Pr k k p G) + 0
  --> ⊢ ∀ x ∈ labs k, R.cv τ k x (O.Pr k k x (G - O.Pr k k p G)) = if x = p then 0 else R.cv τ k x (O.Pr k k x G)
  intro o ho
  --> o : Lb;  ho : o ∈ labs k
  --> ⊢ R.cv τ k o (O.Pr k k o (G - O.Pr k k p G)) = if o = p then 0 else R.cv τ k o (O.Pr k k o G)
  rw [(O.Pr_lin _ _ _).sub, O.Pr_Pr k ho hp]; /-> ⊢ R.cv τ k o (O.Pr k k o G - if o = p then O.Pr k k p G else 0) = if o = p then 0 else R.cv τ k o (O.Pr k k o G) -/ split_ifs with h <;> simp [h, cv, X, ((kin_bil k).r 0).zero]

lemma bazl {τ t} (ht : t < nb τ) {j k l : Fin 4} (h : Bijective (Sum.elim ![0, j] ![k, l])) (G : Fn 4) [Nice G] (o : t ≠ 0 → Odd2 0 j G) :
    (if t = 0 then 1 else 2) * R.Z τ t 0 (PP j (O.φ (if t = 2 then 0 else 2)) G) ≤ ww 0 j G G := by
  have ne : j ≠ 0 ∧ k ≠ 0 ∧ l ≠ 0 ∧ k ≠ j ∧ l ≠ j := by clear o; revert h; revert j k l; decide +kernel
  have H := R.baz τ t ht
  --> H : ∀ (w : Cf 2 → ℝ), Nice w → (t ≠ 0 → pm ![1, 0] w = -w) → (if t = 0 then 1 else 2) * ∑ μ ∈ range R.B, ip w (tp (R.β τ t μ) (O.φ (if t = 2 then 0 else 2))) ^ 2 ≤ ww 0 1 w w
  generalize (if t = 2 then 0 else 2) = m at H
  --> m : ℕ
  --> H : ∀ (w : Cf 2 → ℝ), Nice w → (t ≠ 0 → pm ![1, 0] w = -w) → (if t = 0 then 1 else 2) * ∑ μ ∈ range R.B, ip w (tp (R.β τ t μ) (O.φ m)) ^ 2 ≤ ww 0 1 w w
  --> ⊢ (if t = 0 then 1 else 2) * R.Z τ t 0 (PP j (O.φ m) G) ≤ ww 0 j G G
  have W := (sp _ _ h).hasI (int_R (isR_v ne.1.symm) (G * G))
  --> W : HasI (fun z => ∫ (y : Cf (Nat.succ 0).succ), (G * G) ((sp ![0, j] ![k, l] h).j y z) / ‖(sp ![0, j] ![k, l] h).j y z 0 - (sp ![0, j] ![k, l] h).j y z j‖) (∫ (x : Cf 4), (G * G) x / ‖x 0 - x j‖)
  refine le_trans (le_of_eq ?_) (((HasI.sum (range R.B) fun μ _ =>
    (⟨L2.imul _ _, rfl⟩ : HasI _ (ip ((sp _ _ h).sw.con G (tp (R.β τ t μ) (O.φ m))) ((sp _ _ h).sw.con G (tp (R.β τ t μ) (O.φ m)))))).times
      (if t = 0 then 1 else 2)).le W fun z => ?_)
  --> ⊢ … = (if t = 0 then 1 else 2) * ∑ i ∈ range R.B, ip ((sp ![0, j] ![k, l] h).sw.con G (tp (R.β τ t i) (O.φ m))) ((sp ![0, j] ![k, l] h).sw.con G (tp (R.β τ t i) (O.φ m)))
  · congr 1; refine sum_congr rfl fun μ _ => ?_
    --> μ : ℕ;  x✝ : μ ∈ range R.B
    --> ⊢ ip (PP j (O.φ m) G) (PP 0 (R.β τ t μ) (PP j (O.φ m) G)) = ip ((sp ![0, j] ![k, l] h).sw.con G (tp (R.β τ t μ) (O.φ m))) ((sp ![0, j] ![k, l] h).sw.con G (tp (R.β τ t μ) (O.φ m)))
    rw [(loc_ip j).sa, PP_comm ne.1.symm, PP_idem, O.one, one_smul, PP2 h, ← Spl.sw_ten, Spl.adj]
  --> z : Cf (Nat.succ 0).succ
  --> ⊢ (if t = 0 then 1 else 2) * ∑ i ∈ range R.B, (sp ![0, j] ![k, l] h).sw.con G (tp (R.β τ t i) (O.φ m)) z * (sp ![0, j] ![k, l] h).sw.con G (tp (R.β τ t i) (O.φ m)) z ≤ ∫ (y : Cf (Nat.succ 0).succ), (G * G) ((sp ![0, j] ![k, l] h).j y z) / ‖(sp ![0, j] ![k, l] h).j y z 0 - (sp ![0, j] ![k, l] h).j y z j‖
  have a : ∀ y, (sp _ _ h).j y z 0 = y 0 := fun y => congrFun ((sp _ _ h).pj y z) 0
  --> a : ∀ (y : Cf (Nat.succ 0).succ), (sp ![0, j] ![k, l] h).j y z 0 = y 0
  have b : ∀ y, (sp _ _ h).j y z j = y 1 := fun y => congrFun ((sp _ _ h).pj y z) 1
  --> b : ∀ (y : Cf (Nat.succ 0).succ), (sp ![0, j] ![k, l] h).j y z j = y 1
  simp only [a, b, ← sq ((sp _ _ h).sw.con _ _ _)]
  --> ⊢ (if t = 0 then 1 else 2) * ∑ x ∈ range R.B, (sp ![0, j] ![k, l] h).sw.con G (tp (R.β τ t x) (O.φ m)) z ^ 2 ≤ ∫ (y : Cf (Nat.succ 0).succ), … / ‖y 0 - y 1‖
  refine H ((sp _ _ h).sli G z) inferInstance fun t0 => funext fun y => ?_
  --> t0 : t ≠ 0;  y : Cf 2
  --> ⊢ pm ![1, 0] ((sp ![0, j] ![k, l] h).sli G z) y = (-(sp ![0, j] ![k, l] h).sli G z) y
  refine Eq.trans (congrArg G ?_) (congrFun (o t0) ((sp _ _ h).j y z))
  --> ⊢ (sp ![0, j] ![k, l] h).j (fun k => y (![1, 0] k)) z = fun k_1 => (sp ![0, j] ![k, l] h).j y z ((Equiv.swap 0 j) k_1)
  have c := congrFun ((sp _ _ h).qj y z)
  --> c : ∀ (a : Fin (Nat.succ 0).succ), (sp ![0, j] ![k, l] h).q ((sp ![0, j] ![k, l] h).j y z) a = z a
  specialize a y; specialize b y
  --> b : (sp ![0, j] ![k, l] h).j y z j = y 1;  a : (sp ![0, j] ![k, l] h).j y z 0 = y 0
  generalize (sp _ _ h).j y z = x at a b c
  --> x : Cf 4;  a : x 0 = y 0;  b : x j = y 1
  --> c : ∀ (a : Fin (Nat.succ 0).succ), (sp ![0, j] ![k, l] h).q x a = z a
  --> ⊢ (sp ![0, j] ![k, l] h).j (fun k => y (![1, 0] k)) z = fun k => x ((Equiv.swap 0 j) k)
  rw [← (sp _ _ h).jpq fun k => x (Equiv.swap 0 j k)]
  --> ⊢ … = (sp ![0, j] ![k, l] h).j ((sp ![0, j] ![k, l] h).p fun k => x ((Equiv.swap 0 j) k)) ((sp ![0, j] ![k, l] h).q fun k => x ((Equiv.swap 0 j) k))
  congr 1 <;> ext1 i <;> fin_cases i <;> simp [← a, ← b, ← c, sp, Equiv.swap_apply_def, ne]

variable {F : Fn 4} [Nice F] (hF : Asym 6 F)
include hF

lemma slot0 (rot : ∀ θ, Fix (rotI θ) F) (con : ∀ j < 3, PP 1 (R.χ 0 j) (O.sec (lamS 2) F) = 0) {b c d} (hb : b ∈ labs 0) (hc : c ∈ labs 0) (hd : d ∈ labs 3) :
    ∑ a ∈ labs 0, ev a d (O.sec ![a, b, c, d] F) (P.tA a b c d) +
      (if Core b c ∧ d = some 3 then 2 * hh 0 0 (O.GG F b c) (O.sec ![some 2, b, c, d] F) - hh 0 0 (O.sec ![some 2, b, c, d] F) (O.sec ![some 2, b, c, d] F)
        else -∑ t ∈ range (nb (ta b c d)), R.Z (ta b c d) t 0 (O.Pr 3 3 d (O.GG F b c))) ≤
      hh 0 0 (O.Pr 3 3 d (O.GG F b c)) (O.Pr 3 3 d (O.GG F b c)) := by
  have t4 : ta b c d < 4 := by unfold ta; /-> ⊢ (if d = none then if b = some 2 ∨ c = some 2 then 2 else 3 else if b = some 2 then if c = some 0 then 0 else if c = some 2 then 2 else 1 else if c = some 2 then if b = some 0 then 0 else 1 else 2) < 4 -/ split_ifs <;> omega
  have key : ∀ a, ev a d (O.sec ![a, b, c, d] F) (P.tA a b c d) ≤ if (Core b c ∧ d = some 3) ∧ a = some 2 then 0 else R.cv (ta b c d) 0 a (O.sec ![a, b, c, d] F) := fun a => by
    --> a : Lb
    --> ⊢ … ≤ if (Core b c ∧ d = some 3) ∧ a = some 2 then 0 else R.cv (ta b c d) 0 a (O.sec ![a, b, c, d] F)
    rw [Par.tA]; by_cases h : (Core b c ∧ d = some 3) ∧ a = some 2
    --> h : (Core b c ∧ d = some 3) ∧ a = some 2
    --> ⊢ (ev a d (O.sec ![a, b, c, d] F)) (if … then 0 else (P.ε (ta b c d) (ix a) - if a = none ∧ ta b c d ≠ 0 then P.ε (ta b c d) 5 / ↑(#(opn b c)) else 0, P.ε (ta b c d) 4, 0)) ≤ if (Core b c ∧ d = some 3) ∧ a = some 2 then 0 else …
    · rw [if_pos h, if_pos h, map_zero]
    --> h : ¬((Core b c ∧ d = some 3) ∧ a = some 2)
    --> ⊢ (ev a d (O.sec ![a, b, c, d] F)) (if … then 0 else (P.ε (ta b c d) (ix a) - if a = none ∧ ta b c d ≠ 0 then P.ε (ta b c d) 5 / ↑(#(opn b c)) else 0, P.ε (ta b c d) 4, 0)) ≤ if (Core b c ∧ d = some 3) ∧ a = some 2 then 0 else …
    rw [if_neg h, if_neg h]
    --> ⊢ (ev a d (O.sec ![a, b, c, d] F)) … ≤ …
    rcases a with _ | a
    swap; /-> a : Fin 4;  h : ¬((Core b c ∧ d = some 3) ∧ some a = some 2)  ⊢ (ev (some a) d (O.sec ![some a, b, c, d] F)) (P.ε (ta b c d) (ix (some a)) - if some a = none ∧ ta b c d ≠ 0 then P.ε (ta b c d) 5 / ↑(#(opn b c)) else 0, P.ε (ta b c d) 4, 0) ≤ R.cv (ta b c d) 0 (some a) (O.sec ![some a, b, c, d] F) -/ · simp [ev, e3_ap, cv]
    --> h : ¬((Core b c ∧ d = some 3) ∧ none = some 2)
    --> ⊢ (ev none d (O.sec ![none, b, c, d] F)) (P.ε (ta b c d) (ix none) - if none = none ∧ ta b c d ≠ 0 then P.ε (ta b c d) 5 / ↑(#(opn b c)) else 0, P.ε (ta b c d) 4, 0) ≤ R.cv (ta b c d) 0 none (O.sec ![none, b, c, d] F)
    by_cases t0 : ta b c d = 0
    --> t0 : ta b c d = 0
    · obtain ⟨t, ht, e1, e2⟩ : ∃ t < 6, ![none, b, c, d] ∘ pr 4 t = lamS 2 ∧ pr 4 t 1 = 0 := by
        clear h t4 hb hc; revert t0 hd; revert b c d; /-> ⊢ ∀ {b c d : Lb}, d ∈ labs 3 → ta b c d = 0 → ∃ t < 6, ![none, b, c, d] ∘ pr 4 t = lamS 2 ∧ pr 4 t 1 = 0 -/ decide +kernel
      have : R.X 0 0 (O.sec ![none, b, c, d] F) = 0 := sum_eq_zero fun j hj => by
        --> j : ℕ;  hj : j ∈ range 3
        --> ⊢ ip (O.sec ![none, b, c, d] F) (PP 0 (R.χ 0 j) (O.sec ![none, b, c, d] F)) = 0
        rw [O.sec_asym hF ht, e1, (PP_lin _ _).smul, ← e2, ← PP_pm (pr_bij t ht).1, con j (mem_range.1 hj), (pm_lin _).zero]; /-> ⊢ ip ((-1) ^ t • pm (pr 4 t) (O.sec (lamS 2) F)) ((-1) ^ t • 0) = 0 -/ simp
      simp [ev, e3_ap, cv, t0, this]
    --> t0 : ¬ta b c d = 0
    have z : 0 ∈ opn b c := by simp [opn]
    have : R.X (ta b c d) 0 (O.sec ![none, b, c, d] F) ≤ P.ε (ta b c d) 5 / (opn b c).card * ip (O.sec ![none, b, c, d] F) (O.sec ![none, b, c, d] F) := by
      rw [div_mul_eq_mul_div, le_div_iff₀' (Nat.cast_pos.2 (card_pos.2 ⟨0, z⟩))]
      --> ⊢ ↑(#(opn b c)) * … ≤ ↑(P.ε (ta b c d) 5) * …
      refine le_trans ?_ (mul_le_mul_of_nonneg_right (R.chi _ (by omega) t0) (ip_self _))
      --> ⊢ … ≤ (∑ j ∈ range 3, ip (R.χ (ta b c d) j) (R.χ (ta b c d) j)) * …
      rw [X, mul_sum, sum_mul]
      --> ⊢ ∑ i ∈ range 3, ↑(#(opn b c)) * ip (O.sec ![none, b, c, d] F) (PP 0 (R.χ (ta b c d) i) (O.sec ![none, b, c, d] F)) ≤ ∑ i ∈ range 3, ip (R.χ (ta b c d) i) (R.χ (ta b c d) i) * …
      have op : ∀ i ∈ opn b c, i ≠ 3 ∧ ![none, b, c, d] i = none := fun i => by fin_cases i <;> simp [opn]
      exact sum_le_sum fun _ _ => pauli1 _ z _ _ fun i hi j hj e => O.sec_odd hF e (op i hi).1 (op j hj).1 ((op i hi).2.trans (op j hj).2.symm)
    simp [ev, e3_ap, cv, t0]; linarith
  grw [sum_le_sum fun a _ => key a]
  --> ⊢ ((∑ i ∈ labs 0, if (Core b c ∧ d = some 3) ∧ i = some 2 then 0 else R.cv (ta b c d) 0 i (O.sec ![i, b, c, d] F)) + …) ≤ …
  by_cases h : Core b c ∧ d = some 3
  --> h : Core b c ∧ d = some 3
  · have := R.lift' (τ := ta b c d) (by omega) (by simp [ta, h.1.1, h.1.2, h.2]) (k := 0) (by simp [t4]) (O.Pr 3 3 d (O.GG F b c)) (p := some 2) (by decide)
    --> this : (∑ o ∈ labs 0, if o = some 2 then 0 else R.cv (ta b c d) 0 o (O.Pr 0 0 o (O.Pr 3 3 d (O.GG F b c)))) + (2 * hh 0 0 (O.Pr 3 3 d (O.GG F b c)) (O.Pr 0 0 (some 2) (O.Pr 3 3 d (O.GG F b c))) - hh 0 0 (O.Pr 0 0 (some 2) (O.Pr 3 3 d (O.GG F b c))) (O.Pr 0 0 (some 2) (O.Pr 3 3 d (O.GG F b c)))) ≤ hh 0 0 (O.Pr 3 3 d (O.GG F b c)) (O.Pr 3 3 d (O.GG F b c))
    simp only [O.s03] at this
    --> this : (∑ x ∈ labs 0, if x = some 2 then 0 else R.cv (ta b c d) 0 x (O.sec ![x, b, c, d] F)) + (2 * hh 0 0 (O.Pr 3 3 d (O.GG F b c)) (O.sec ![some 2, b, c, d] F) - hh 0 0 (O.sec ![some 2, b, c, d] F) (O.sec ![some 2, b, c, d] F)) ≤ …
    rw [← (O.lab_sec (labs_ok (a := some 2) (by decide) hb hc hd) F).loc (loc_hh 0 (i := 3) (j := 0) (by decide)) (O.GG F b c)]
    --> ⊢ (… + if Core b c ∧ d = some 3 then 2 * hh 0 0 (O.Pr 3 3 (![some 2, b, c, d] 3) (O.GG F b c)) (O.sec ![some 2, b, c, d] F) - … else …) ≤ …
    simpa only [eq_true h, true_and, if_true, Matrix.cons_val] using this
  --> h : ¬(Core b c ∧ d = some 3)
  · have := R.lift (τ := ta b c d) (by omega) (k := 0) (by simp [t4]) (O.Pr 3 3 d (O.GG F b c)) fun t0 z x y e1 e2 => ?_
    --> this : ∑ o ∈ labs 0, R.cv (ta b c d) 0 o (O.Pr 0 0 o (O.Pr 3 3 d (O.GG F b c))) ≤ hh 0 0 (O.Pr 3 3 d (O.GG F b c)) (O.Pr 3 3 d (O.GG F b c)) + ∑ t ∈ range (nb (ta b c d)), R.Z (ta b c d) t 0 (O.Pr 3 3 d (O.GG F b c))
    · simp only [O.s03] at this; simp only [eq_false h, false_and, if_false]; /-> this : ∑ x ∈ labs 0, R.cv (ta b c d) 0 x (O.sec ![x, b, c, d] F) ≤ …  ⊢ ∑ x ∈ labs 0, R.cv (ta b c d) 0 x (O.sec ![x, b, c, d] F) + … ≤ … -/ linarith
    --> t0 : ta b c d = 0;  z : Cf 3;  x y : Space;  e1 : x.ofLp 2 = y.ofLp 2;  e2 : ‖x‖ = ‖y‖
    --> ⊢ (sl 0).sli (O.Pr 3 3 d (O.GG F b c)) z x = (sl 0).sli (O.Pr 3 3 d (O.GG F b c)) z y
    obtain ⟨θ, rfl⟩ := exists_rot e1 e2
    --> θ : ℝ;  e1 : x.ofLp 2 = ((rotI θ) x).ofLp 2;  e2 : ‖x‖ = ‖(rotI θ) x‖
    --> ⊢ (sl 0).sli (O.Pr 3 3 d (O.GG F b c)) z x = (sl 0).sli (O.Pr 3 3 d (O.GG F b c)) z ((rotI θ) x)
    have I : Fix (rotI θ) (O.Pr 3 3 d (O.GG F b c)) := (((rot θ).pr (rotI_z θ) O _ _ _).pr (rotI_z θ) O _ _ _).pr (rotI_z θ) O _ _ _
    obtain ⟨b, c, d, rfl, rfl, rfl⟩ : ∃ b' c' d', b = some b' ∧ c = some c' ∧ d = some d' := by
      rcases b with _ | b <;> rcases c with _ | c <;> rcases d with _ | d <;> simp [ta] at t0 ⊢ <;> split_ifs at t0 <;> omega
    --> ⊢ (sl 0).sli (O.Pr 3 3 (some d) (O.GG F (some b) (some c))) z x = (sl 0).sli (O.Pr 3 3 (some d) (O.GG F (some b) (some c))) z ((rotI θ) x)
    have U : ∀ (i : Fin 4) m (G : Fn 4) x, PP i (O.φ m) G (update x i (rotI θ (x i))) = PP i (O.φ m) G x := fun i m G x => by
      --> e1 : x✝.ofLp 2 = ((rotI θ) x✝).ofLp 2;  e2 : ‖x✝‖ = ‖(rotI θ) x✝‖;  i : Fin 4;  m : ℕ;  G : Cf 4 → ℝ
      --> x : Fin 4 → Space  ⊢ PP i (O.φ m) G (update x i ((rotI θ) (x i))) = PP i (O.φ m) G x
      simp only [PP, update_idem, update_self, O.ax m _ _ (rotI_z θ _) ((rotI θ).norm_map _)]
    have V : ∀ i ≠ 0, ∀ x, O.Pr 3 3 (some d) (O.GG F b c) (update x i (rotI θ (x i))) = O.Pr 3 3 (some d) (O.GG F b c) x := fun i hi x => by
      --> e1 : x✝.ofLp 2 = ((rotI θ) x✝).ofLp 2;  e2 : ‖x✝‖ = ‖(rotI θ) x✝‖;  i : Fin 4;  hi : i ≠ 0
      --> x : Fin 4 → Space
      --> ⊢ O.Pr 3 3 (some d) (O.GG F (some b) (some c)) (update x i ((rotI θ) (x i))) = O.Pr 3 3 (some d) (O.GG F (some b) (some c)) x
      obtain rfl | rfl | rfl : i = 1 ∨ i = 2 ∨ i = 3 := by omega
      --> ⊢ O.Pr 3 3 (some d) (O.GG F (some b) (some c)) (update x 1 ((rotI θ) (x 1))) = …
      · rw [Orb.GG, O.Pr_comm (by decide)]; /-> ⊢ O.Pr 1 0 (some b) (O.Pr 3 3 (some d) (O.Pr 2 0 (some c) F)) (update x 1 ((rotI θ) (x 1))) = O.Pr 1 0 (some b) (O.Pr 3 3 (some d) (O.Pr 2 0 (some c) F)) x -/ exact U ..
      --> ⊢ O.Pr 3 3 (some d) (O.GG F (some b) (some c)) (update x 2 ((rotI θ) (x 2))) = …
      · rw [Orb.GG, O.Pr_comm (i := 1) (by decide), O.Pr_comm (by decide)]; /-> ⊢ O.Pr 2 0 (some c) (O.Pr 3 3 (some d) (O.Pr 1 0 (some b) F)) (update x 2 ((rotI θ) (x 2))) = O.Pr 2 0 (some c) (O.Pr 3 3 (some d) (O.Pr 1 0 (some b) F)) x -/ exact U ..
      --> ⊢ O.Pr 3 3 (some d) (O.GG F (some b) (some c)) (update x 3 ((rotI θ) (x 3))) = …
      · exact U ..
    rw [Spl.sli, Spl.sli, ← I]; symm
    --> ⊢ O.Pr 3 3 (some d) (O.GG F (some b) (some c)) ((sl 0).j ((rotI θ) x) z) = O.Pr 3 3 (some d) (O.GG F (some b) (some c)) (⇑(rotI θ) ∘ (sl 0).j x z)
    rw [← V 1 (by decide), ← V 2 (by decide), ← V 3 (by decide)]; congr 1
    --> ⊢ update (update (update ((sl 0).j ((rotI θ) x) z) 1 ((rotI θ) ((sl 0).j ((rotI θ) x) z 1))) 2 ((rotI θ) (update ((sl 0).j ((rotI θ) x) z) 1 ((rotI θ) ((sl 0).j ((rotI θ) x) z 1)) 2))) 3 ((rotI θ) (update (update ((sl 0).j ((rotI θ) x) z) 1 ((rotI θ) ((sl 0).j ((rotI θ) x) z 1))) 2 ((rotI θ) (update ((sl 0).j ((rotI θ) x) z) 1 ((rotI θ) ((sl 0).j ((rotI θ) x) z 1)) 2)) 3)) = ⇑(rotI θ) ∘ (sl 0).j x z
    ext1 i; /-> i : Fin 4  ⊢ update … 3 … i = (⇑(rotI θ) ∘ (sl 0).j x z) i -/ fin_cases i <;> simp [sl] <;> rfl

lemma slot3 {a b c} (ha : a ∈ labs 0) (hb : b ∈ labs 0) (hc : c ∈ labs 0) (R : Rough O P) :
    ∑ d ∈ labs 3, ev a d (O.sec ![a, b, c, d] F) (P.tB a d) +
      (if a = some 2 then 2 * hh 0 3 (O.GG F b c) (O.sec ![a, b, c, some 3] F) - hh 0 3 (O.sec ![a, b, c, some 3] F) (O.sec ![a, b, c, some 3] F) else 0) ≤
      hh 0 3 (O.Pr 0 0 a (O.GG F b c)) (O.Pr 0 0 a (O.GG F b c)) := by
  have t4 : ¬tb a < 4 ∧ tb a < 6 := by unfold tb; /-> ⊢ ¬(if a = some 2 then 4 else 5) < 4 ∧ (if a = some 2 then 4 else 5) < 6 -/ split_ifs <;> omega
  have key : ∀ d, ev a d (O.sec ![a, b, c, d] F) (P.tB a d) ≤ if a = some 2 ∧ d = some 3 then 0 else R.cv (tb a) 3 d (O.sec ![a, b, c, d] F) := fun d => by
    --> d : Lb  ⊢ … ≤ if a = some 2 ∧ d = some 3 then 0 else R.cv (tb a) 3 d (O.sec ![a, b, c, d] F)
    rw [Par.tB]; by_cases h : a = some 2 ∧ d = some 3
    --> h : a = some 2 ∧ d = some 3
    --> ⊢ (ev a d (O.sec ![a, b, c, d] F)) (if a = some 2 ∧ d = some 3 then 0 else (P.ε (tb a) (ix d) - if d = none then P.ε (tb a) 5 else 0, 0, P.ε (tb a) 4)) ≤ …
    · rw [if_pos h, if_pos h, map_zero]
    --> h : ¬(a = some 2 ∧ d = some 3)
    --> ⊢ (ev a d (O.sec ![a, b, c, d] F)) (if a = some 2 ∧ d = some 3 then 0 else (P.ε (tb a) (ix d) - if d = none then P.ε (tb a) 5 else 0, 0, P.ε (tb a) 4)) ≤ …
    rw [if_neg h, if_neg h]
    --> ⊢ (ev a d (O.sec ![a, b, c, d] F)) … ≤ …
    rcases d with _ | d
    swap; /-> d : Fin 4;  h : ¬(a = some 2 ∧ some d = some 3)  ⊢ (ev a (some d) (O.sec ![a, b, c, some d] F)) (P.ε (tb a) (ix (some d)) - if some d = none then P.ε (tb a) 5 else 0, 0, P.ε (tb a) 4) ≤ R.cv (tb a) 3 (some d) (O.sec ![a, b, c, some d] F) -/ · simp [ev, e3_ap, cv]
    --> h : ¬(a = some 2 ∧ none = some 3)
    --> ⊢ (ev a none (O.sec ![a, b, c, none] F)) (P.ε (tb a) (ix none) - if none = none then P.ε (tb a) 5 else 0, 0, P.ε (tb a) 4) ≤ R.cv (tb a) 3 none (O.sec ![a, b, c, none] F)
    have : R.X (tb a) 3 (O.sec ![a, b, c, none] F) ≤ P.ε (tb a) 5 * ip (O.sec ![a, b, c, none] F) (O.sec ![a, b, c, none] F) := by
      refine le_trans ?_ (mul_le_mul_of_nonneg_right (R.chi _ t4.2 (by omega)) (ip_self _))
      --> ⊢ … ≤ (∑ j ∈ range 3, ip (R.χ (tb a) j) (R.χ (tb a) j)) * …
      rw [X, sum_mul]
      --> ⊢ ∑ j ∈ range 3, ip (O.sec ![a, b, c, none] F) (PP 3 (R.χ (tb a) j) (O.sec ![a, b, c, none] F)) ≤ ∑ i ∈ range 3, ip (R.χ (tb a) i) (R.χ (tb a) i) * …
      exact sum_le_sum fun j _ => by simpa using pauli1 {3} (mem_singleton_self 3) (O.sec ![a, b, c, none] F) (R.χ (tb a) j) (by simp)
    simp [ev, e3_ap, cv]; /-> ⊢ (↑(P.ε (tb a) (ix none)) - ↑(P.ε (tb a) 5)) * ip (O.sec ![a, b, c, none] F) (O.sec ![a, b, c, none] F) + ↑(P.ε (tb a) 4) * kin 3 (O.sec ![a, b, c, none] F) (O.sec ![a, b, c, none] F) ≤ ↑(P.ε (tb a) (ix none)) * ip (O.sec ![a, b, c, none] F) (O.sec ![a, b, c, none] F) + (↑(P.ε (tb a) 4) * kin 3 (O.sec ![a, b, c, none] F) (O.sec ![a, b, c, none] F) - R.X (tb a) 3 (O.sec ![a, b, c, none] F)) -/ linarith
  grw [sum_le_sum fun a _ => key a]
  --> ⊢ ((∑ i ∈ labs 3, if a = some 2 ∧ i = some 3 then 0 else R.cv (tb a) 3 i (O.sec ![a, b, c, i] F)) + …) ≤ …
  by_cases h : a = some 2
  --> h : a = some 2
  · have := R.lift' t4.2 (by omega) (k := 3) (by rw [if_neg t4.1]) (O.Pr 0 0 a (O.GG F b c)) (p := some 3) (by decide)
    --> this : (∑ o ∈ labs 3, if o = some 3 then 0 else R.cv (tb a) 3 o (O.Pr 3 3 o (O.Pr 0 0 a (O.GG F b c)))) + (2 * hh 0 3 (O.Pr 0 0 a (O.GG F b c)) (O.Pr 3 3 (some 3) (O.Pr 0 0 a (O.GG F b c))) - hh 0 3 (O.Pr 3 3 (some 3) (O.Pr 0 0 a (O.GG F b c))) (O.Pr 3 3 (some 3) (O.Pr 0 0 a (O.GG F b c)))) ≤ hh 0 3 (O.Pr 0 0 a (O.GG F b c)) (O.Pr 0 0 a (O.GG F b c))
    simp only [O.s30] at this
    --> this : (∑ x ∈ labs 3, if x = some 3 then 0 else R.cv (tb a) 3 x (O.sec ![a, b, c, x] F)) + (2 * hh 0 3 (O.Pr 0 0 a (O.GG F b c)) (O.sec ![a, b, c, some 3] F) - hh 0 3 (O.sec ![a, b, c, some 3] F) (O.sec ![a, b, c, some 3] F)) ≤ …
    rw [← (O.lab_sec (labs_ok (d := some 3) ha hb hc (by decide)) F).loc (loc_hh 0 (i := 0) (j := 3) (by decide)) (O.GG F b c)]
    --> ⊢ (… + if a = some 2 then 2 * hh 0 3 (O.Pr 0 0 (![a, b, c, some 3] 0) (O.GG F b c)) (O.sec ![a, b, c, some 3] F) - … else 0) ≤ …
    simpa only [eq_true h, true_and, if_true, Matrix.cons_val] using this
  --> h : ¬a = some 2
  · have := R.lift t4.2 (k := 3) (by rw [if_neg t4.1]) (O.Pr 0 0 a (O.GG F b c)) (by omega)
    --> this : ∑ o ∈ labs 3, R.cv (tb a) 3 o (O.Pr 3 3 o (O.Pr 0 0 a (O.GG F b c))) ≤ hh 0 3 (O.Pr 0 0 a (O.GG F b c)) (O.Pr 0 0 a (O.GG F b c)) + ∑ t ∈ range (nb (tb a)), R.Z (tb a) t 3 (O.Pr 0 0 a (O.GG F b c))
    simpa [O.s30, h, tb, nb] using this

lemma couple {b c} (hb : b ∈ labs 0) (hc : c ∈ labs 0) (R : Rough O P) :
    ∑ a ∈ labs 0, ∑ d ∈ labs 3, ev a d (O.sec ![a, b, c, d] F) (P.tC a b c d) ≤
      2 * O2 0 3 (O.GG F b c) (O.sec ![some 2, b, c, some 3] F) - O2 0 3 (O.sec ![some 2, b, c, some 3] F) (O.sec ![some 2, b, c, some 3] F) := by
  have S := sub_sp _ _ h03
  --> S : Sub (sp ![0, 3] ![1, 2] h03) ![0, 3]
  obtain ⟨v, nv, e⟩ : ∃ v, Nice v ∧ O.sec ![some 2, b, c, some 3] F = (sp _ _ h03).ten (tp (O.φ 2) (O.φ 2)) v :=
    ⟨(sp _ _ h03).sw.con (O.GG F b c) (tp (O.φ 2) (O.φ 2)), inferInstance, by rw [← O.s03, ← PP2]; /-> ⊢ O.Pr 0 0 (some 2) (O.Pr 3 3 (some 3) (O.GG F b c)) = PP 0 (O.φ 2) (PP 3 (O.φ 2) (O.GG F b c)) -/ simp [Orb.Pr, O.phi3]⟩
  --> v : Cf (Nat.succ 0).succ → ℝ;  nv : Nice v
  --> e : O.sec ![some 2, b, c, some 3] F = (sp ![0, 3] ![1, 2] h03).ten (tp (O.φ 2) (O.φ 2)) v
  have ob : ∀ {n} {i j : Fin n}, i ≠ j → Bil (O2 i j) := fun h => ((hh_bil _ _).plus (hh_bil _ _)).plus (ww_bil h)
  have adj : ∀ (G : Fn 4) [Nice G], O2 0 3 G (O.sec ![some 2, b, c, some 3] F) = O2 0 1 ((sp _ _ h03).con G v) (tp (O.φ 2) (O.φ 2)) := fun G _ => by
    --> G : Cf 4 → ℝ;  x✝ : Nice G
    --> ⊢ O2 0 3 G (O.sec ![some 2, b, c, some 3] F) = O2 0 1 ((sp ![0, 3] ![1, 2] h03).con G v) (tp (O.φ 2) (O.φ 2))
    rw [e, O2, O2, ← S.hh_adj, ← S.hh_adj, ← S.ww_adj _ _ _ _ _ (by decide)]; rfl
  --> adj : ∀ (G : Cf 4 → ℝ) [Nice G], O2 0 3 G (O.sec ![some 2, b, c, some 3] F) = O2 0 1 ((sp ![0, 3] ![1, 2] h03).con G v) (tp (O.φ 2) (O.φ 2))
  have N : ip (O.sec ![some 2, b, c, some 3] F) (O.sec ![some 2, b, c, some 3] F) = ip v v := by simp [e, Spl.ip_ten, ip_tp, O.one]
  have E : P.Ec * ip v v ≤ O2 0 3 (O.sec ![some 2, b, c, some 3] F) (O.sec ![some 2, b, c, some 3] F) := by
    rw [adj, e, Spl.con_ten, (ob (by decide)).smull, mul_comm]; /-> ⊢ ip v v * ↑P.Ec ≤ ip v v * O2 0 1 (tp (O.φ 2) (O.φ 2)) (tp (O.φ 2) (O.φ 2)) -/ exact mul_le_mul_of_nonneg_left R.ec (ip_self v)
  have key : ∀ a ∈ labs 0, ∀ d ∈ labs 3, ¬(a = some 2 ∧ d = some 3) → ev a d (O.sec ![a, b, c, d] F) (P.tC a b c d) - P.pen a b c d * ip v v ≤
      2 * O2 0 3 (O.sec ![a, b, c, d] F) (O.sec ![some 2, b, c, some 3] F) := fun a ha d hd h => by
    --> a : Lb;  ha : a ∈ labs 0;  d : Lb;  hd : d ∈ labs 3;  h : ¬(a = some 2 ∧ d = some 3)
    --> ⊢ … - ↑(P.pen a b c d) * ip v v ≤ 2 * O2 0 3 (O.sec ![a, b, c, d] F) (O.sec ![some 2, b, c, some 3] F)
    have L := O.lab_sec (labs_ok ha hb hc hd) F
    --> L : O.Lab ![a, b, c, d] (O.sec ![a, b, c, d] F)
    have od := fun i j e hi hj => O.sec_odd hF (i := i) (j := j) e hi hj (L := ![a, b, c, d])
    --> od : ∀ (i j : Fin 4), i ≠ j → i ≠ 3 → j ≠ 3 → ![a, b, c, d] i = ![a, b, c, d] j → Odd2 i j (O.sec ![a, b, c, d] F)
    rw [adj]
    --> ⊢ … ≤ 2 * O2 0 1 ((sp ![0, 3] ![1, 2] h03).con (O.sec ![a, b, c, d] F) v) (tp (O.φ 2) (O.φ 2))
    have : Nice (O.sec ![a, b, c, d] F) := inferInstance
    generalize O.sec ![a, b, c, d] F = G at *
    --> G : Cf 4 → ℝ;  L : O.Lab ![a, b, c, d] G
    --> od : ∀ (i j : Fin 4), i ≠ j → i ≠ 3 → j ≠ 3 → ![a, b, c, d] i = ![a, b, c, d] j → Odd2 i j G
    --> this : Nice G
    --> ⊢ (ev a d G) (P.tC a b c d) - ↑(P.pen a b c d) * ip v v ≤ 2 * O2 0 1 ((sp ![0, 3] ![1, 2] h03).con G v) (tp (O.φ 2) (O.φ 2))
    have pc := fun i k o => O.Pr_map ((sp _ _ h03).con_l v) (fun m G _ => PP_con h03 i (O.φ m) G v) k o G
    --> pc : ∀ (i : Fin (Nat.succ 1)) (k : Fin 4) (o : Lb), (sp ![0, 3] ![1, 2] h03).con (O.Pr (![0, 3] i) k o G) v = O.Pr i k o ((sp ![0, 3] ![1, 2] h03).con G v)
    have C := R.cpl a ha d hd h ((sp _ _ h03).con G v) inferInstance ((pc 0 0 a).symm.trans (congrArg (Spl.con _ · v) (L 0).2))
      ((pc 1 3 d).symm.trans (congrArg (Spl.con _ · v) (L 3).2))
    --> C : O2 0 1 ((sp ![0, 3] ![1, 2] h03).con G v) (tp (O.φ 2) (O.φ 2)) ^ 2 ≤ ↑(P.κ (kc a d)) * (((if a = none then kin 0 ((sp ![0, 3] ![1, 2] h03).con G v) ((sp ![0, 3] ![1, 2] h03).con G v) else 0) + if d = none then kin 1 ((sp ![0, 3] ![1, 2] h03).con G v) ((sp ![0, 3] ![1, 2] h03).con G v) else 0) + ↑(P.c0 (kc a d)) * ip ((sp ![0, 3] ![1, 2] h03).con G v) ((sp ![0, 3] ![1, 2] h03).con G v))
    have pl : ∀ (H : Fn 4) [Nice H], (∀ j ≠ 3, Odd2 0 j G → Odd2 0 j H) →
        ip ((sp _ _ h03).con H v) ((sp _ _ h03).con H v) ≤ Par.pf a b c * ip H H * ip v v := fun H _ o => by
      --> H : Cf 4 → ℝ;  x✝ : Nice H;  o : ∀ (j : Fin 4), j ≠ 3 → Odd2 0 j G → Odd2 0 j H
      --> ⊢ ip ((sp ![0, 3] ![1, 2] h03).con H v) ((sp ![0, 3] ![1, 2] h03).con H v) ≤ ↑(Par.pf a b c) * ip H H * ip v v
      rw [Par.pf]; split_ifs with q
      --> q : a = none ∧ (b = none ∨ c = none)
      --> ⊢ ip ((sp ![0, 3] ![1, 2] h03).con H v) ((sp ![0, 3] ![1, 2] h03).con H v) ≤ ↑(1 / 2) * ip H H * ip v v
      · obtain ⟨rfl, rfl | rfl⟩ := q
        --> ha : none ∈ labs 0;  h : ¬(none = some 2 ∧ d = some 3)
        --> C : … ≤ ↑(P.κ (kc none d)) * (((if none = none then … else 0) + …) + ↑(P.c0 (kc none d)) * …)
        --> hb : none ∈ labs 0
        --> e : O.sec ![some 2, none, c, some 3] F = (sp ![0, 3] ![1, 2] h03).ten (tp (O.φ 2) (O.φ 2)) v
        --> adj : ∀ (G : Cf 4 → ℝ) [Nice G], O2 0 3 G (O.sec ![some 2, none, c, some 3] F) = …
        --> N : ip (O.sec ![some 2, none, c, some 3] F) (O.sec ![some 2, none, c, some 3] F) = ip v v
        --> E : ↑P.Ec * ip v v ≤ O2 0 3 (O.sec ![some 2, none, c, some 3] F) (O.sec ![some 2, none, c, some 3] F)
        --> L : O.Lab ![none, none, c, d] G
        --> od : ∀ (i j : Fin 4), i ≠ j → i ≠ 3 → j ≠ 3 → ![none, none, c, d] i = ![none, none, c, d] j → Odd2 i j G
        · have := pauli2 h03 0 0 H v (o 1 (by decide) (od 0 1 (by decide) (by decide) (by decide) rfl)); push_cast; /-> this : 2 * ip ((sp ![0, 3] ![1, 2] h03).con H v) ((sp ![0, 3] ![1, 2] h03).con H v) ≤ ip H H * ip v v  ⊢ ip ((sp ![0, 3] ![1, 2] h03).con H v) ((sp ![0, 3] ![1, 2] h03).con H v) ≤ 1 / 2 * ip H H * ip v v -/ linarith
        --> ha : none ∈ labs 0;  h : ¬(none = some 2 ∧ d = some 3)
        --> C : … ≤ ↑(P.κ (kc none d)) * (((if none = none then … else 0) + …) + ↑(P.c0 (kc none d)) * …)
        --> hc : none ∈ labs 0
        --> e : O.sec ![some 2, b, none, some 3] F = (sp ![0, 3] ![1, 2] h03).ten (tp (O.φ 2) (O.φ 2)) v
        --> adj : ∀ (G : Cf 4 → ℝ) [Nice G], O2 0 3 G (O.sec ![some 2, b, none, some 3] F) = …
        --> N : ip (O.sec ![some 2, b, none, some 3] F) (O.sec ![some 2, b, none, some 3] F) = ip v v
        --> E : ↑P.Ec * ip v v ≤ O2 0 3 (O.sec ![some 2, b, none, some 3] F) (O.sec ![some 2, b, none, some 3] F)
        --> L : O.Lab ![none, b, none, d] G
        --> od : ∀ (i j : Fin 4), i ≠ j → i ≠ 3 → j ≠ 3 → ![none, b, none, d] i = ![none, b, none, d] j → Odd2 i j G
        · have := pauli2 h03 0 1 H v (o 2 (by decide) (od 0 2 (by decide) (by decide) (by decide) rfl)); push_cast; linarith
      --> q : ¬(a = none ∧ (b = none ∨ c = none))
      --> ⊢ ip ((sp ![0, 3] ![1, 2] h03).con H v) ((sp ![0, 3] ![1, 2] h03).con H v) ≤ ↑1 * ip H H * ip v v
      · simpa using (sp _ _ h03).ip_con H v
    --> pl : ∀ (H : Cf 4 → ℝ) [Nice H], (∀ (j : Fin 4), j ≠ 3 → Odd2 0 j G → Odd2 0 j H) → ip ((sp ![0, 3] ![1, 2] h03).con H v) ((sp ![0, 3] ![1, 2] h03).con H v) ≤ ↑(Par.pf a b c) * ip H H * ip v v
    have k0 : _ ≤ kin 0 G G * _ := S.kin_con G v 0
    --> k0 : kin 0 ((sp ![0, 3] ![1, 2] h03).con G v) ((sp ![0, 3] ![1, 2] h03).con G v) ≤ kin 0 G G * ip v v
    have k3 : kin 1 ((sp _ _ h03).con G v) ((sp _ _ h03).con G v) ≤ Par.pf a b c * kin 3 G G * ip v v := by
      simp only [kin, S.DD_con, mul_sum, sum_mul]; /-> ⊢ ∑ x, ip ((sp ![0, 3] ![1, 2] h03).con (DD (![0, 3] 1) x G) v) ((sp ![0, 3] ![1, 2] h03).con (DD (![0, 3] 1) x G) v) ≤ ∑ i, ↑(Par.pf a b c) * ip (DD 3 i G) (DD 3 i G) * ip v v -/ exact sum_le_sum fun c _ => pl (DD 3 c G) fun j hj o => o.DD (by decide) hj.symm c
    --> k3 : kin 1 ((sp ![0, 3] ![1, 2] h03).con G v) ((sp ![0, 3] ![1, 2] h03).con G v) ≤ ↑(Par.pf a b c) * kin 3 G G * ip v v
    obtain ⟨p1, p2, p3⟩ := R.chk.1 (kc a d) (by unfold kc; /-> ⊢ (if d = some 3 ∨ a = some 2 then 0 else if a = none then 2 else 1) < 3 -/ split_ifs <;> omega)
    --> p1 : 0 ≤ P.κ (kc a d);  p2 : 0 ≤ P.c0 (kc a d);  p3 : ∀ v < 4, 0 < P.η (kc a d) v
    replace p3 := p3 (vt b c) (by clear * -; revert b c; /-> ⊢ ∀ {b c : Lb}, vt b c < 4 -/ decide)
    --> p3 : 0 < P.η (kc a d) (vt b c)
    have p4 : 0 ≤ Par.pf a b c := by unfold Par.pf; /-> ⊢ 0 ≤ if a = none ∧ (b = none ∨ c = none) then 1 / 2 else 1 -/ split_ifs <;> norm_num
    rify at p1 p2 p3 p4
    --> p1 : 0 ≤ ↑(P.κ (kc a d));  p2 : 0 ≤ ↑(P.c0 (kc a d));  p3 : 0 < ↑(P.η (kc a d) (vt b c))
    --> p4 : 0 ≤ ↑(Par.pf a b c)
    set Y : ℝ := (if a = none then kin 0 G G else 0) + Par.pf a b c * (if d = none then kin 3 G G else 0) + P.c0 (kc a d) * (Par.pf a b c * ip G G)
    replace C := C.trans (mul_le_mul_of_nonneg_left (show _ ≤ Y * ip v v by
      have := mul_le_mul_of_nonneg_left (pl G fun _ _ o => o) p2
      --> this : ↑(P.c0 (kc a d)) * ip ((sp ![0, 3] ![1, 2] h03).con G v) ((sp ![0, 3] ![1, 2] h03).con G v) ≤ ↑(P.c0 (kc a d)) * (↑(Par.pf a b c) * ip G G * ip v v)
      simp only [Y]; split_ifs <;> linarith) p1)
    --> C : O2 0 1 ((sp ![0, 3] ![1, 2] h03).con G v) (tp (O.φ 2) (O.φ 2)) ^ 2 ≤ ↑(P.κ (kc a d)) * (Y * ip v v)
    have Y0 : 0 ≤ Y := by have := kin_nonneg 0 G; have := kin_nonneg 3 G; have := ip_self G; /-> this✝¹ : 0 ≤ kin 0 G G;  this✝ : 0 ≤ kin 3 G G;  this : 0 ≤ ip G G -/ positivity
    have := ip_self v
    --> this : 0 ≤ ip v v
    have := two_mul_le_add_of_sq_le_mul (r := -O2 0 1 ((sp _ _ h03).con G v) (tp (O.φ 2) (O.φ 2))) (a := P.η (kc a d) (vt b c) * Y)
      (b := P.κ (kc a d) / P.η (kc a d) (vt b c) * ip v v) (by positivity) (by positivity) (by rw [neg_sq]; /-> ⊢ … ^ 2 ≤ ↑(P.η (kc a d) (vt b c)) * Y * (↑(P.κ (kc a d)) / ↑(P.η (kc a d) (vt b c)) * ip v v) -/ exact C.trans_eq (by field_simp))
    --> this : 2 * -O2 0 1 ((sp ![0, 3] ![1, 2] h03).con G v) (tp (O.φ 2) (O.φ 2)) ≤ ↑(P.η (kc a d) (vt b c)) * Y + ↑(P.κ (kc a d)) / ↑(P.η (kc a d) (vt b c)) * ip v v
    simp only [Par.tC, Par.pen, if_neg h, map_smul]; simp only [ev, e3_ap, Rat.smul_def, Y] at this ⊢; push_cast; /-> this : … ≤ ↑(P.η (kc a d) (vt b c)) * (((if a = none then kin 0 G G else 0) + ↑(Par.pf a b c) * if d = none then kin 3 G G else 0) + ↑(P.c0 (kc a d)) * (↑(Par.pf a b c) * ip G G)) + …  ⊢ -↑(P.η (kc a d) (vt b c)) * ((↑(Par.pf a b c) * ↑(P.c0 (kc a d)) * ip G G + 1 * if a = none then kin 0 G G else 0) + ↑(Par.pf a b c) * if d = none then kin 3 G G else 0) - ↑(P.κ (kc a d)) / ↑(P.η (kc a d) (vt b c)) * ip v v ≤ … -/ linarith
  have dec : O.GG F b c = ∑ a ∈ labs 0, ∑ d ∈ labs 3, O.sec ![a, b, c, d] F := by simp only [← O.s30, O.Pr_sum]
  have cc : ev (some 2) (some 3) (O.sec ![some 2, b, c, some 3] F) (P.tC (some 2) b c (some 3)) =
      (P.Ec - ∑ a ∈ labs 0, ∑ d ∈ labs 3, (P.pen a b c d : ℝ)) * ip v v := by simp [Par.tC, ev, e3_ap, N]
  rw [dec]; simp only [(ob (i := (0 : Fin 4)) (j := 3) (by decide)).suml]; simp only [sum_l0, sum_l3] at cc ⊢
  --> cc : … = (↑P.Ec - (↑(P.pen none b c none) + ↑(P.pen none b c (some 3)) + (↑(P.pen (some 0) b c none) + ↑(P.pen (some 0) b c (some 3)) + (↑(P.pen (some 1) b c none) + ↑(P.pen (some 1) b c (some 3)) + (↑(P.pen (some 2) b c none) + ↑(P.pen (some 2) b c (some 3))))))) * ip v v
  --> ⊢ (long)
  have k := fun a d (h : a ∈ labs 0 ∧ d ∈ labs 3 ∧ _) => key a h.1 d h.2.1 h.2.2
  --> k : ∀ (a d : Lb), a ∈ labs 0 ∧ d ∈ labs 3 ∧ ¬(a = some 2 ∧ d = some 3) → (ev a d (O.sec ![a, b, c, d] F)) (P.tC a b c d) - ↑(P.pen a b c d) * ip v v ≤ 2 * O2 0 3 (O.sec ![a, b, c, d] F) (O.sec ![some 2, b, c, some 3] F)
  --> ⊢ (long)
  rw [show P.pen (some 2) b c (some 3) = 0 from if_pos ⟨rfl, rfl⟩, Rat.cast_zero] at cc
  --> cc : … = (↑P.Ec - (… + (… + (… + (↑(P.pen (some 2) b c none) + 0))))) * ip v v  ⊢ (long)
  linarith [k none none (by decide), k (some 0) none (by decide), k (some 1) none (by decide), k (some 2) none (by decide),
    k none (some 3) (by decide), k (some 0) (some 3) (by decide), k (some 1) (some 3) (by decide)]

lemma total (rot : ∀ θ, Fix (rotI θ) F) (con : ∀ j < 3, PP 1 (R.χ 0 j) (O.sec (lamS 2) F) = 0) :
    ∑ b ∈ labs 0, ∑ c ∈ labs 0, ∑ a ∈ labs 0, ∑ d ∈ labs 3, ev a d (O.sec ![a, b, c, d] F) (P.tt a b c d) ≤ HH 0 F F := by
  let f := fun a b c => hh 0 3 (O.Pr 0 0 a (O.GG F b c)) (O.Pr 0 0 a (O.GG F b c))
  let z := fun t b c => R.Z (ta b c (some 3)) t 0 (O.Pr 3 3 (some 3) (O.GG F b c))
  have w0 : ∀ (i j) (G : Fn 4), 0 ≤ ww i j G G := fun i j G => integral_nonneg fun x => div_nonneg (mul_self_nonneg _) (norm_nonneg _)
  have loc : ∀ b ∈ labs 0, ∀ c ∈ labs 0, ∑ a ∈ labs 0, ∑ d ∈ labs 3, ev a d (O.sec ![a, b, c, d] F) (P.tt a b c d) ≤
      3 * hh 0 0 (O.GG F b c) (O.GG F b c) + 3 * ww 0 3 (O.GG F b c) (O.GG F b c) +
      if Core b c then f none b c + f (some 0) b c + f (some 1) b c + 3 * f (some 2) b c else 3 * ∑ t ∈ range (nb (ta b c (some 3)) - 1), z (t + 1) b c := fun b hb c hc => by
    --> b : Lb;  hb : b ∈ labs 0;  c : Lb;  hc : c ∈ labs 0
    --> ⊢ … ≤ 3 * hh 0 0 (O.GG F b c) (O.GG F b c) + 3 * ww 0 3 (O.GG F b c) (O.GG F b c) + if Core b c then f none b c + f (some 0) b c + f (some 1) b c + 3 * f (some 2) b c else 3 * ∑ t ∈ range (nb (ta b c (some 3)) - 1), z (t + 1) b c
    have a1 := R.slot0 hF rot con hb hc (d := none) (by decide)
    --> a1 : (∑ a ∈ labs 0, (ev a none (O.sec ![a, b, c, none] F)) (P.tA a b c none) + if Core b c ∧ none = some 3 then 2 * hh 0 0 (O.GG F b c) (O.sec ![some 2, b, c, none] F) - hh 0 0 (O.sec ![some 2, b, c, none] F) (O.sec ![some 2, b, c, none] F) else -∑ t ∈ range (nb (ta b c none)), R.Z (ta b c none) t 0 (O.Pr 3 3 none (O.GG F b c))) ≤ hh 0 0 (O.Pr 3 3 none (O.GG F b c)) (O.Pr 3 3 none (O.GG F b c))
    have a2 := R.slot0 hF rot con hb hc (d := some 3) (by decide)
    rw [show nb (ta b c none) = 0 by clear * -; revert b c; decide] at a1
    --> a1 : (… + if Core b c ∧ none = some 3 then … else -∑ t ∈ range 0, …) ≤ …
    rw [O.pyth (loc_hh 0 (i := 3) (j := 0) (by decide)) 3]
    --> ⊢ … ≤ 3 * ∑ o ∈ labs 3, hh 0 0 (O.Pr 3 3 o (O.GG F b c)) (O.Pr 3 3 o (O.GG F b c)) + … + …
    by_cases h : Core b c
    --> h : Core b c
    · have b0 := slot3 hF (a := none) (by decide) hb hc R
      --> b0 : (∑ d ∈ labs 3, (ev none d (O.sec ![none, b, c, d] F)) (P.tB none d) + if none = some 2 then 2 * hh 0 3 (O.GG F b c) (O.sec ![none, b, c, some 3] F) - hh 0 3 (O.sec ![none, b, c, some 3] F) (O.sec ![none, b, c, some 3] F) else 0) ≤ hh 0 3 (O.Pr 0 0 none (O.GG F b c)) (O.Pr 0 0 none (O.GG F b c))
      have b1 := slot3 hF (a := some 0) (by decide) hb hc R
      --> b1 : (∑ d ∈ labs 3, (ev (some 0) d (O.sec ![some 0, b, c, d] F)) (P.tB (some 0) d) + if some 0 = some 2 then 2 * hh 0 3 (O.GG F b c) (O.sec ![some 0, b, c, some 3] F) - hh 0 3 (O.sec ![some 0, b, c, some 3] F) (O.sec ![some 0, b, c, some 3] F) else 0) ≤ hh 0 3 (O.Pr 0 0 (some 0) (O.GG F b c)) (O.Pr 0 0 (some 0) (O.GG F b c))
      have b2 := slot3 hF (a := some 1) (by decide) hb hc R
      --> b2 : (∑ d ∈ labs 3, (ev (some 1) d (O.sec ![some 1, b, c, d] F)) (P.tB (some 1) d) + if some 1 = some 2 then 2 * hh 0 3 (O.GG F b c) (O.sec ![some 1, b, c, some 3] F) - hh 0 3 (O.sec ![some 1, b, c, some 3] F) (O.sec ![some 1, b, c, some 3] F) else 0) ≤ hh 0 3 (O.Pr 0 0 (some 1) (O.GG F b c)) (O.Pr 0 0 (some 1) (O.GG F b c))
      have b3 := slot3 hF (a := some 2) (by decide) hb hc R
      --> b3 : (∑ d ∈ labs 3, (ev (some 2) d (O.sec ![some 2, b, c, d] F)) (P.tB (some 2) d) + if some 2 = some 2 then 2 * hh 0 3 (O.GG F b c) (O.sec ![some 2, b, c, some 3] F) - hh 0 3 (O.sec ![some 2, b, c, some 3] F) (O.sec ![some 2, b, c, some 3] F) else 0) ≤ hh 0 3 (O.Pr 0 0 (some 2) (O.GG F b c)) (O.Pr 0 0 (some 2) (O.GG F b c))
      have cp := couple hF hb hc R
      --> cp : ∑ a ∈ labs 0, ∑ d ∈ labs 3, (ev a d (O.sec ![a, b, c, d] F)) (P.tC a b c d) ≤ 2 * O2 0 3 (O.GG F b c) (O.sec ![some 2, b, c, some 3] F) - O2 0 3 (O.sec ![some 2, b, c, some 3] F) (O.sec ![some 2, b, c, some 3] F)
      have := w0 0 3 (O.GG F b c - O.sec ![some 2, b, c, some 3] F)
      --> this : 0 ≤ ww 0 3 (O.GG F b c - O.sec ![some 2, b, c, some 3] F) (O.GG F b c - O.sec ![some 2, b, c, some 3] F)
      rw [(ww_bil (by decide)).sub2] at this
      --> this : 0 ≤ ww 0 3 (O.GG F b c) (O.GG F b c) - 2 * ww 0 3 (O.GG F b c) (O.sec ![some 2, b, c, some 3] F) + ww 0 3 (O.sec ![some 2, b, c, some 3] F) (O.sec ![some 2, b, c, some 3] F)
      simp only [Par.tt, eq_true h, if_true, sum_l0, sum_l3, map_add, map_smul, Rat.smul_def, O2, f, reduceCtorEq, and_false, and_self, if_false,
        Option.some.injEq, Fin.reduceEq, sum_range_zero] at a1 a2 b0 b1 b2 b3 cp ⊢
      --> a1 : (ev none none (O.sec ![none, b, c, none] F)) (P.tA none b c none) + ((ev (some 0) none (O.sec ![some 0, b, c, none] F)) (P.tA (some 0) b c none) + ((ev (some 1) none (O.sec ![some 1, b, c, none] F)) (P.tA (some 1) b c none) + (ev (some 2) none (O.sec ![some 2, b, c, none] F)) (P.tA (some 2) b c none))) + -0 ≤ …
      --> b0 : (ev none none (O.sec ![none, b, c, none] F)) (P.tB none none) + (ev none (some 3) (O.sec ![none, b, c, some 3] F)) (P.tB none (some 3)) + 0 ≤ …
      --> b1 : (ev (some 0) none (O.sec ![some 0, b, c, none] F)) (P.tB (some 0) none) + (ev (some 0) (some 3) (O.sec ![some 0, b, c, some 3] F)) (P.tB (some 0) (some 3)) + 0 ≤ …
      --> b2 : (ev (some 1) none (O.sec ![some 1, b, c, none] F)) (P.tB (some 1) none) + (ev (some 1) (some 3) (O.sec ![some 1, b, c, some 3] F)) (P.tB (some 1) (some 3)) + 0 ≤ …
      --> b3 : (ev (some 2) none (O.sec ![some 2, b, c, none] F)) (P.tB (some 2) none) + (ev (some 2) (some 3) (O.sec ![some 2, b, c, some 3] F)) (P.tB (some 2) (some 3)) + (… - …) ≤ …
      --> ⊢ (long)
      push_cast; linarith
    --> h : ¬Core b c
    · have : ∑ t ∈ range (nb (ta b c (some 3))), z t b c ≤ ww 0 3 (O.GG F b c) (O.GG F b c) + ∑ t ∈ range (nb (ta b c (some 3)) - 1), z (t + 1) b c := by
        have B := fun ht => R.bazl (τ := ta b c (some 3)) (t := 0) ht h03 (O.GG F b c) (by simp)
        --> B : 0 < nb (ta b c (some 3)) → (if 0 = 0 then 1 else 2) * R.Z (ta b c (some 3)) 0 0 (PP 3 (O.φ (if 0 = 2 then 0 else 2)) (O.GG F b c)) ≤ ww 0 3 (O.GG F b c) (O.GG F b c)
        generalize nb _ = k at B
        --> k : ℕ
        --> B : 0 < k → (if 0 = 0 then 1 else 2) * R.Z (ta b c (some 3)) 0 0 (PP 3 (O.φ (if 0 = 2 then 0 else 2)) (O.GG F b c)) ≤ ww 0 3 (O.GG F b c) (O.GG F b c)
        --> ⊢ ∑ t ∈ range k, z t b c ≤ ww 0 3 (O.GG F b c) (O.GG F b c) + ∑ t ∈ range (k - 1), z (t + 1) b c
        rcases k with _ | k
        --> B : 0 < 0 → (if 0 = 0 then 1 else 2) * R.Z (ta b c (some 3)) 0 0 (PP 3 (O.φ (if 0 = 2 then 0 else 2)) (O.GG F b c)) ≤ ww 0 3 (O.GG F b c) (O.GG F b c)
        --> ⊢ ∑ t ∈ range 0, z t b c ≤ ww 0 3 (O.GG F b c) (O.GG F b c) + ∑ t ∈ range (0 - 1), z (t + 1) b c
        · simp [w0]
        --> B : 0 < k + 1 → …
        --> ⊢ ∑ t ∈ range (k + 1), z t b c ≤ ww 0 3 (O.GG F b c) (O.GG F b c) + ∑ t ∈ range (k + 1 - 1), z (t + 1) b c
        rw [sum_range_succ', add_comm]; refine add_le_add ?_ le_rfl
        --> ⊢ z 0 b c ≤ ww 0 3 (O.GG F b c) (O.GG F b c)
        simpa [z, Orb.Pr, O.phi3] using B (by omega)
      simp only [Par.tt, eq_false h, sum_l0, sum_l3, add_zero, map_smul, Rat.smul_def, false_and, if_false, sum_range_zero, z] at a1 a2 this ⊢
      --> a1 : (ev none none (O.sec ![none, b, c, none] F)) (P.tA none b c none) + ((ev (some 0) none (O.sec ![some 0, b, c, none] F)) (P.tA (some 0) b c none) + ((ev (some 1) none (O.sec ![some 1, b, c, none] F)) (P.tA (some 1) b c none) + (ev (some 2) none (O.sec ![some 2, b, c, none] F)) (P.tA (some 2) b c none))) + -0 ≤ …
      --> this : ∑ x ∈ range (nb (ta b c (some 3))), R.Z (ta b c (some 3)) x 0 (O.Pr 3 3 (some 3) (O.GG F b c)) ≤ ww 0 3 (O.GG F b c) (O.GG F b c) + ∑ x ∈ range (nb (ta b c (some 3)) - 1), R.Z (ta b c (some 3)) (x + 1) 0 (O.Pr 3 3 (some 3) (O.GG F b c))
      --> ⊢ (long)
      push_cast; linarith
  refine (sum_le_sum fun b hb => sum_le_sum (loc b hb)).trans ?_
  --> ⊢ ∑ i ∈ labs 0, ∑ i_1 ∈ labs 0, (3 * hh 0 0 (O.GG F i i_1) (O.GG F i i_1) + 3 * ww 0 3 (O.GG F i i_1) (O.GG F i i_1) + if Core i i_1 then f none i i_1 + f (some 0) i i_1 + f (some 1) i i_1 + 3 * f (some 2) i i_1 else 3 * ∑ t ∈ range (nb (ta i i_1 (some 3)) - 1), z (t + 1) i i_1) ≤ HH 0 F F
  have py : ∀ {q}, Loc q 1 → Loc q 2 → ∑ b ∈ labs 0, ∑ c ∈ labs 0, q (O.GG F b c) (O.GG F b c) = q F F := fun h1 h2 => by
    --> q✝ : (Cf 4 → ℝ) → (Cf 4 → ℝ) → ℝ;  h1 : Loc q✝ 1;  h2 : Loc q✝ 2
    --> ⊢ ∑ b ∈ labs 0, ∑ c ∈ labs 0, q✝ (O.GG F b c) (O.GG F b c) = q✝ F F
    rw [O.pyth h2 0 F, sum_comm]; /-> ⊢ ∑ y ∈ labs 0, ∑ x ∈ labs 0, q✝ (O.GG F x y) (O.GG F x y) = ∑ o ∈ labs 0, q✝ (O.Pr 2 0 o F) (O.Pr 2 0 o F) -/ exact sum_congr rfl fun c _ => (O.pyth h1 0 _).symm
  simp only [sum_add_distrib, ← mul_sum]
  --> ⊢ (3 * ∑ i ∈ labs 0, ∑ i_1 ∈ labs 0, … + 3 * ∑ i ∈ labs 0, ∑ i_1 ∈ labs 0, … + ∑ x ∈ labs 0, ∑ x_1 ∈ labs 0, if Core x x_1 then f none x x_1 + f (some 0) x x_1 + f (some 1) x x_1 + 3 * f (some 2) x x_1 else 3 * ∑ t ∈ range (nb (ta x x_1 (some 3)) - 1), z (t + 1) x x_1) ≤ HH 0 F F
  rw [py (loc_hh 0 (by decide)) (loc_hh 0 (by decide)), py (loc_ww (by decide) (by decide) (by decide)) (loc_ww (by decide) (by decide) (by decide))]
  --> ⊢ (3 * hh 0 0 F F + 3 * ww 0 3 F F + …) ≤ HH 0 F F
  have o := fun i j (h : i ≠ j ∧ i ≠ 3 ∧ j ≠ 3) => (hF.odd h.1 h.2.1 h.2.2 : _ = _)
  --> o : ∀ (i j : Fin 4), i ≠ j ∧ i ≠ 3 ∧ j ≠ 3 → Odd2 i j F
  have sw : ∀ i j, i ≠ j ∧ i ≠ 3 ∧ j ≠ 3 → ∀ k l, k ≠ l → ww (Equiv.swap i j k) (Equiv.swap i j l) F F = ww k l F F := fun i j h k l e => by
    --> i j : Fin 4;  h : i ≠ j ∧ i ≠ 3 ∧ j ≠ 3;  k l : Fin 4;  e : k ≠ l
    --> ⊢ ww ((Equiv.swap i j) k) ((Equiv.swap i j) l) F F = ww k l F F
    rw [← ww_pm (Equiv.swap i j).bijective k l, o i j h, (ww_bil (by simpa using e)).negs]
  have sh : ∀ i j, i ≠ j ∧ i ≠ 3 ∧ j ≠ 3 → hh 0 j F F = hh 0 i F F := fun i j h => by
    --> i j : Fin 4;  h : i ≠ j ∧ i ≠ 3 ∧ j ≠ 3  ⊢ hh 0 j F F = hh 0 i F F
    rw [← hh_pm (Equiv.swap i j).bijective, o i j h, (hh_bil _ _).negs]; /-> ⊢ hh 0 ((Equiv.swap i j) j) F F = hh 0 i F F -/ simp
  have e1 : ww 1 2 F F = ww 0 2 F F := sw 0 1 (by decide) 0 2 (by decide)
  have e2 : ww 0 2 F F = ww 0 1 F F := sw 1 2 (by decide) 0 1 (by decide)
  have e3 : ww 1 3 F F = ww 0 3 F F := sw 0 1 (by decide) 0 3 (by decide)
  have e4 : ww 2 3 F F = ww 0 3 F F := sw 0 2 (by decide) 0 3 (by decide)
  have fs : ∀ j, 0 ≠ j ∧ (0 : Fin 4) ≠ 3 ∧ j ≠ 3 → ∀ a b c, f a b c = hh 0 3 (O.Pr j 0 a (O.Pr (Equiv.swap 0 j 1) 0 b (O.Pr (Equiv.swap 0 j 2) 0 c F)))
      (O.Pr j 0 a (O.Pr (Equiv.swap 0 j 1) 0 b (O.Pr (Equiv.swap 0 j 2) 0 c F))) := fun j h a b c => by
    --> j : Fin 4;  h : 0 ≠ j ∧ 0 ≠ 3 ∧ j ≠ 3;  a b c : Lb
    --> ⊢ f a b c = hh 0 3 (O.Pr j 0 a (O.Pr ((Equiv.swap 0 j) 1) 0 b (O.Pr ((Equiv.swap 0 j) 2) 0 c F))) (O.Pr j 0 a (O.Pr ((Equiv.swap 0 j) 1) 0 b (O.Pr ((Equiv.swap 0 j) 2) 0 c F)))
    simp only [f]; rw [← hh_pm (Equiv.swap 0 j).bijective, Equiv.swap_apply_of_ne_of_ne h.2.1.symm h.2.2.symm]
    --> ⊢ hh 0 3 (pm (⇑(Equiv.swap 0 j)) (O.Pr 0 0 a (O.GG F b c))) (pm (⇑(Equiv.swap 0 j)) (O.Pr 0 0 a (O.GG F b c))) = …
    simp only [Orb.GG, O.Pr_pm (Equiv.injective _), show pm _ F = _ from o 0 j h, (O.Pr_lin _ _ _).neg, (hh_bil _ _).negs, Equiv.swap_apply_left]
  have f1 : ∀ a c, f a (some 2) c = f (some 2) a c := fun a c => by
    --> a c : Lb  ⊢ f a (some 2) c = f (some 2) a c
    rw [fs 1 (by decide)]; /-> ⊢ hh 0 3 (O.Pr 1 0 a (O.Pr ((Equiv.swap 0 1) 1) 0 (some 2) (O.Pr ((Equiv.swap 0 1) 2) 0 c F))) (O.Pr 1 0 a (O.Pr ((Equiv.swap 0 1) 1) 0 (some 2) (O.Pr ((Equiv.swap 0 1) 2) 0 c F))) = f (some 2) a c -/ simp [f, Orb.GG, Equiv.swap_apply_def, O.Pr_sort]
  have f2 : ∀ a b, f a b (some 2) = f (some 2) b a := fun a c => by
    --> a c : Lb  ⊢ f a c (some 2) = f (some 2) c a
    rw [fs 2 (by decide)]; /-> ⊢ hh 0 3 (O.Pr 2 0 a (O.Pr ((Equiv.swap 0 2) 1) 0 c (O.Pr ((Equiv.swap 0 2) 2) 0 (some 2) F))) (O.Pr 2 0 a (O.Pr ((Equiv.swap 0 2) 1) 0 c (O.Pr ((Equiv.swap 0 2) 2) 0 (some 2) F))) = f (some 2) c a -/ simp [f, Orb.GG, Equiv.swap_apply_def, O.Pr_sort]
  have fz : ∀ i j, i ≠ j ∧ i ≠ 3 ∧ j ≠ 3 → O.Pr i 0 (some 2) (O.Pr j 0 (some 2) F) = 0 := fun i j h => (hF.odd h.1 h.2.1 h.2.2).PP h.1 _
  have f3 : ∀ c, f (some 2) (some 2) c = 0 := fun c => by
    --> c : Lb  ⊢ f (some 2) (some 2) c = 0
    simp only [f, Orb.GG]; /-> ⊢ hh 0 3 (O.Pr 0 0 (some 2) (O.Pr 1 0 (some 2) (O.Pr 2 0 c F))) (O.Pr 0 0 (some 2) (O.Pr 1 0 (some 2) (O.Pr 2 0 c F))) = 0 -/ rw [O.Pr_comm (i := 1) (by decide), O.Pr_comm (i := 0) (by decide), fz 0 1 (by decide), (O.Pr_lin _ _ _).zero, ((hh_bil _ _).r _).zero]
  have f4 : ∀ c, f (some 2) c (some 2) = 0 := fun c => by
    --> c : Lb  ⊢ f (some 2) c (some 2) = 0
    simp only [f, Orb.GG]; /-> ⊢ hh 0 3 (O.Pr 0 0 (some 2) (O.Pr 1 0 c (O.Pr 2 0 (some 2) F))) (O.Pr 0 0 (some 2) (O.Pr 1 0 c (O.Pr 2 0 (some 2) F))) = 0 -/ rw [O.Pr_comm (i := 0) (by decide), fz 0 2 (by decide), (O.Pr_lin _ _ _).zero, ((hh_bil _ _).r _).zero]
  have h3 : hh 0 3 F F = ∑ b ∈ labs 0, ∑ c ∈ labs 0, ∑ a ∈ labs 0, f a b c := by
    rw [← py (loc_hh 0 (by decide)) (loc_hh 0 (by decide))]
    --> ⊢ ∑ b ∈ labs 0, ∑ c ∈ labs 0, hh 0 3 (O.GG F b c) (O.GG F b c) = …
    exact sum_congr rfl fun b _ => sum_congr rfl fun c _ => O.pyth (loc_hh 0 (by decide)) 0 _
  have W : ∀ j k, j = 1 ∧ k = 2 ∨ j = 2 ∧ k = 1 → ∑ c ∈ labs 0, 2 * R.Z (ta (some (if c = some 2 then 0 else 2)) c (some 3)) (if c = some 2 then 2 else 1) 0
      (O.Pr 3 3 (some 3) (O.Pr j 0 (some (if c = some 2 then 0 else 2)) (O.Pr k 0 c F))) ≤ ww 0 j F F := fun j k h => by
    --> j k : Fin 4;  h : j = 1 ∧ k = 2 ∨ j = 2 ∧ k = 1
    --> ⊢ ∑ c ∈ labs 0, 2 * R.Z (ta (some (if c = some 2 then 0 else 2)) c (some 3)) (if c = some 2 then 2 else 1) 0 (O.Pr 3 3 (some 3) (O.Pr j 0 (some (if c = some 2 then 0 else 2)) (O.Pr k 0 c F))) ≤ ww 0 j F F
    have bj : Bijective (Sum.elim ![0, j] ![k, 3]) := by rcases h with ⟨rfl, rfl⟩ | ⟨rfl, rfl⟩ <;> decide
    rw [O.pyth (loc_ww (i := k) (j := 0) (k := j) (by omega) (by omega) (by omega)) 0]
    --> ⊢ … ≤ ∑ o ∈ labs 0, ww 0 j (O.Pr k 0 o F) (O.Pr k 0 o F)
    refine sum_le_sum fun c hc => ?_
    --> c : Lb;  hc : c ∈ labs 0  ⊢ … ≤ ww 0 j (O.Pr k 0 c F) (O.Pr k 0 c F)
    rw [O.pyth (loc_ww (i := 3) (j := 0) (k := j) (by omega) (by omega) (by omega)) 3, sum_l3, O.Pr_comm (i := 3) (j := j) (by omega)]
    --> ⊢ 2 * R.Z … (if c = some 2 then 2 else 1) 0 (O.Pr j 0 … (O.Pr 3 3 (some 3) (O.Pr k 0 c F))) ≤ ww 0 j (O.Pr 3 3 none (O.Pr k 0 c F)) (O.Pr 3 3 none (O.Pr k 0 c F)) + ww 0 j (O.Pr 3 3 (some 3) (O.Pr k 0 c F)) (O.Pr 3 3 (some 3) (O.Pr k 0 c F))
    refine le_add_of_nonneg_of_le (w0 ..) (le_trans (le_of_eq ?_) (R.bazl (τ := ta (some (if c = some 2 then 0 else 2)) c (some 3))
      (t := if c = some 2 then 2 else 1) (by clear * -; revert c; decide) bj _ fun _ => ?_))
    --> ⊢ … = (if (if c = some 2 then 2 else 1) = 0 then 1 else 2) * R.Z (ta (some (if c = some 2 then 0 else 2)) c (some 3)) (if c = some 2 then 2 else 1) 0 (PP j (O.φ (if (if c = some 2 then 2 else 1) = 2 then 0 else 2)) (O.Pr 3 3 (some 3) (O.Pr k 0 c F)))
    · by_cases e : c = some 2 <;> simp [e, Orb.Pr]
    --> x✝ : (if c = some 2 then 2 else 1) ≠ 0  ⊢ Odd2 0 j (O.Pr 3 3 (some 3) (O.Pr k 0 c F))
    · simp only [Odd2, O.Pr_pm (Equiv.injective _), show pm _ F = _ from o 0 j (by omega), (O.Pr_lin _ _ _).neg]
      --> ⊢ -O.Pr ((Equiv.swap 0 j) 3) 3 (some 3) (O.Pr ((Equiv.swap 0 j) k) 0 c F) = -O.Pr 3 3 (some 3) (O.Pr k 0 c F)
      rw [Equiv.swap_apply_of_ne_of_ne, Equiv.swap_apply_of_ne_of_ne] <;> omega
  have W1 := W 1 2 (by decide)
  --> W1 : ∑ c ∈ labs 0, 2 * R.Z (ta (some (if c = some 2 then 0 else 2)) c (some 3)) (if c = some 2 then 2 else 1) 0 (O.Pr 3 3 (some 3) (O.Pr 1 0 (some (if c = some 2 then 0 else 2)) (O.Pr 2 0 c F))) ≤ ww 0 1 F F
  have W2 := W 2 1 (by decide)
  --> W2 : ∑ c ∈ labs 0, 2 * R.Z (ta (some (if c = some 2 then 0 else 2)) c (some 3)) (if c = some 2 then 2 else 1) 0 (O.Pr 3 3 (some 3) (O.Pr 2 0 (some (if c = some 2 then 0 else 2)) (O.Pr 1 0 c F))) ≤ ww 0 2 F F
  simp only [O.Pr_comm (i := (2 : Fin 4)) (j := 1) (by decide)] at W2
  --> W2 : ∑ x ∈ labs 0, 2 * R.Z (ta (some (if x = some 2 then 0 else 2)) x (some 3)) (if x = some 2 then 2 else 1) 0 (O.Pr 3 3 (some 3) (O.Pr 1 0 x (O.Pr 2 0 (some (if x = some 2 then 0 else 2)) F))) ≤ ww 0 2 F F
  rw [HH_eq, h3, sh 0 1 (by decide), sh 0 2 (by decide)]
  --> ⊢ … ≤ hh 0 0 F F + hh 0 0 F F + hh 0 0 F F + ∑ b ∈ labs 0, ∑ c ∈ labs 0, ∑ a ∈ labs 0, f a b c + ww 0 1 F F + ww 0 2 F F + ww 0 3 F F + ww 1 2 F F + ww 1 3 F F + ww 2 3 F F
  simp only [sum_l0, f3, f4, f1 none, f1 (some 0), f1 (some 1), f2 none, f2 (some 0), f2 (some 1)] at W1 W2 ⊢
  simp [Core, ta, nb, sum_range_succ, z, Orb.GG] at W1 W2 ⊢
  --> W1 : 2 * R.Z 1 1 0 (O.Pr 3 3 (some 3) (O.Pr 1 0 (some 2) (O.Pr 2 0 none F))) + (2 * R.Z 0 1 0 (O.Pr 3 3 (some 3) (O.Pr 1 0 (some 2) (O.Pr 2 0 (some 0) F))) + (2 * R.Z 1 1 0 (O.Pr 3 3 (some 3) (O.Pr 1 0 (some 2) (O.Pr 2 0 (some 1) F))) + 2 * R.Z 0 2 0 (O.Pr 3 3 (some 3) (O.Pr 1 0 (some 0) (O.Pr 2 0 (some 2) F))))) ≤ ww 0 1 F F
  --> W2 : 2 * R.Z 1 1 0 (O.Pr 3 3 (some 3) (O.Pr 1 0 none (O.Pr 2 0 (some 2) F))) + (2 * R.Z 0 1 0 (O.Pr 3 3 (some 3) (O.Pr 1 0 (some 0) (O.Pr 2 0 (some 2) F))) + (2 * R.Z 1 1 0 (O.Pr 3 3 (some 3) (O.Pr 1 0 (some 1) (O.Pr 2 0 (some 2) F))) + 2 * R.Z 0 2 0 (O.Pr 3 3 (some 3) (O.Pr 1 0 (some 2) (O.Pr 2 0 (some 0) F))))) ≤ ww 0 2 F F
  --> ⊢ (long)
  linarith

omit hF in
theorem bound {G : Fam} [∀ S n, Nice (G S n)] (rep : O.Rep F G) (rot : ∀ θ, Fix (rotI θ) F) (c0 : G 0 0 = 0)
    (con : ∀ j < 3, ip (g1 (G 2 1)) (R.χ 0 j) = 0) :
    6 * ∑ S ∈ range 16, P.ω S * (kt (G S (dim S)) (G S (dim S)) + P.c S * ip (G S (dim S)) (G S (dim S))) ≤ HH (P.Er / 4) F F := by
  have hF := rep.1
  --> hF : Asym 6 F
  have T := R.total hF rot fun j hj => by
    --> j : ℕ;  hj : j < 3  ⊢ PP 1 (R.χ 0 j) (O.sec (lamS 2) F) = 0
    have : PP 0 (R.χ 0 j) (G 2 1) = 0 := by
      rw [← f1_g1 (G 2 1)]; ext x; simp only [PP, f1, update_self]; /-> x : Cf 1  ⊢ (∫ (y : Space), g1 (G 2 1) y * R.χ 0 j y) * R.χ 0 j (x 0) = 0 x -/ exact mul_eq_zero_of_left (con j hj) _
    rw [rep.2 2 (by decide)]
    --> ⊢ PP 1 (R.χ 0 j) (O.mkF 2 (G 2 (dim 2))) = 0
    exact (O.mkF_PP (S := 2) (by decide) (0 : Fin 1) _ (G 2 1)).symm.trans ((congrArg (O.mkF 2) this).trans (O.mkF_lin 2).zero)
  --> T : ∑ b ∈ labs 0, ∑ c ∈ labs 0, ∑ a ∈ labs 0, ∑ d ∈ labs 3, (ev a d (O.sec ![a, b, c, d] F)) (P.tt a b c d) ≤ HH 0 F F
  have N : ip F F = ∑ b ∈ labs 0, ∑ c ∈ labs 0, ∑ a ∈ labs 0, ∑ d ∈ labs 3, ip (O.sec ![a, b, c, d] F) (O.sec ![a, b, c, d] F) := by
    rw [sum_comm]; /-> ⊢ ip F F = ∑ y ∈ labs 0, ∑ x ∈ labs 0, ∑ a ∈ labs 0, ∑ d ∈ labs 3, ip (O.sec ![a, x, y, d] F) (O.sec ![a, x, y, d] F) -/ simp only [← O.s30, Orb.GG, ← O.pyth (loc_ip _)]
  let E := fun S => e3 (ip (O.sec (lamS S) F) (O.sec (lamS S) F)) (kin (hs S 1 0) (O.sec (lamS S) F) (O.sec (lamS S) F)) (kin 3 (O.sec (lamS S) F) (O.sec (lamS S) F))
  calc _ ≤ ∑ S ∈ range 16, E S (P.TT S) := ?_
    _ = ∑ b ∈ labs 0, ∑ c ∈ labs 0, ∑ a ∈ labs 0, ∑ d ∈ labs 3, ev a d (O.sec ![a, b, c, d] F) (P.tt a b c d - (P.Er, 0, 0)) := ?_
    _ ≤ _ := by
      have : ∀ a d H, ev a d H (P.Er, 0, 0) = P.Er * ip H H := by simp [ev, e3_ap]
      simp only [map_sub, this, sum_sub_distrib, ← mul_sum, ← N]; rw [HH_shift _ 0]; /-> ⊢ ∑ x ∈ labs 0, ∑ x_1 ∈ labs 0, ∑ x_2 ∈ labs 0, ∑ x_3 ∈ labs 3, (ev x_2 x_3 (O.sec ![x_2, x, x_1, x_3] F)) (P.tt x_2 x x_1 x_3) - ↑P.Er * ip F F ≤ HH 0 F F - 4 * (↑P.Er / 4 - 0) * ip F F -/ linarith
  --> ⊢ … ≤ ∑ S ∈ range 16, (E S) (P.TT S)
  · rw [mul_sum]; refine sum_le_sum fun S hS => ?_
    --> S : ℕ;  hS : S ∈ range 16
    --> ⊢ 6 * (↑(P.ω S) * (kt (G S (dim S)) (G S (dim S)) + ↑(P.c S) * ip (G S (dim S)) (G S (dim S)))) ≤ (E S) (P.TT S)
    rw [mem_range] at hS
    --> hS : S < 16
    obtain ⟨p1, p2, p3⟩ := R.chk.2 S hS
    --> p1 : S = 0 ∨ 6 * P.ω S * P.c S ≤ (P.TT S).1;  p2 : 6 * P.ω S * ↑(nu S) ≤ (P.TT S).2.1
    --> p3 : 6 * P.ω S * ↑(S / 8) ≤ (P.TT S).2.2
    have e1 : ip (O.sec (lamS S) F) (O.sec (lamS S) F) = ip (G S (dim S)) (G S (dim S)) := by rw [rep.2 S hS, O.mkF_eq hS, Spl.ip_ten, O.ip_prd, mul_one]
    obtain ⟨d1, d2, d3⟩ : (∀ j, hs S (dim S) j ≠ 3 → hs S 1 0 ≠ 3 ∧ lamS S (hs S 1 0) = lamS S (hs S (dim S) j)) ∧
        #{j | hs S (dim S) j = 3} = S / 8 ∧ #{j | ¬hs S (dim S) j = 3} = nu S := by clear * - hS; revert S; /-> ⊢ ∀ S < 16, … -/ decide +kernel
    have e2 : ∀ j, kin j (G S (dim S)) (G S (dim S)) = if hs S (dim S) j = 3 then kin 3 (O.sec (lamS S) F) (O.sec (lamS S) F) else
        kin (hs S 1 0) (O.sec (lamS S) F) (O.sec (lamS S) F) := fun j => by
      --> j : Fin (dim S)
      --> ⊢ kin j (G S (dim S)) (G S (dim S)) = if hs S (dim S) j = 3 then kin 3 (O.sec (lamS S) F) (O.sec (lamS S) F) else kin (hs S 1 0) (O.sec (lamS S) F) (O.sec (lamS S) F)
      trans kin (hs S (dim S) j) (O.sec (lamS S) F) (O.sec (lamS S) F)
      --> ⊢ kin j (G S (dim S)) (G S (dim S)) = kin (hs S (dim S) j) (O.sec (lamS S) F) (O.sec (lamS S) F)
      · rw [rep.2 S hS, O.mkF_eq hS, (sub_sp _ _ _).kin_ten, O.ip_prd, one_mul]
      --> ⊢ kin (hs S (dim S) j) (O.sec (lamS S) F) (O.sec (lamS S) F) = …
      split_ifs with h
      --> h : hs S (dim S) j = 3
      --> ⊢ kin (hs S (dim S) j) (O.sec (lamS S) F) (O.sec (lamS S) F) = kin 3 (O.sec (lamS S) F) (O.sec (lamS S) F)
      · rw [h]
      --> h : ¬hs S (dim S) j = 3
      --> ⊢ kin (hs S (dim S) j) (O.sec (lamS S) F) (O.sec (lamS S) F) = kin (hs S 1 0) (O.sec (lamS S) F) (O.sec (lamS S) F)
      by_cases e : hs S 1 0 = hs S (dim S) j
      --> e : hs S 1 0 = hs S (dim S) j
      · rw [e]
      --> e : ¬hs S 1 0 = hs S (dim S) j
      exact (O.sec_odd hF e (d1 j h).1 h (d1 j h).2).kin
    rw [kt]; simp only [e2, sum_ite, sum_const, d2, d3, nsmul_eq_mul, E, e3_ap, e1]
    --> ⊢ 6 * (↑(P.ω S) * (↑(S / 8) * kin 3 (O.sec (lamS S) F) (O.sec (lamS S) F) + ↑(nu S) * kin (hs S 1 0) (O.sec (lamS S) F) (O.sec (lamS S) F) + …)) ≤ ↑(P.TT S).1 * ip (G S (dim S)) (G S (dim S)) + ↑(P.TT S).2.1 * kin (hs S 1 0) (O.sec (lamS S) F) (O.sec (lamS S) F) + ↑(P.TT S).2.2 * kin 3 (O.sec (lamS S) F) (O.sec (lamS S) F)
    generalize S / 8 = u at p3
    --> u : ℕ;  p3 : 6 * P.ω S * ↑u ≤ (P.TT S).2.2  ⊢ 6 * (↑(P.ω S) * (↑u * … + … + …)) ≤ …
    rify at p2 p3
    --> p2 : 6 * ↑(P.ω S) * ↑(nu S) ≤ ↑(P.TT S).2.1;  p3 : 6 * ↑(P.ω S) * ↑u ≤ ↑(P.TT S).2.2
    have q2 := mul_le_mul_of_nonneg_right p2 (kin_nonneg (hs S 1 0) (O.sec (lamS S) F))
    --> q2 : 6 * ↑(P.ω S) * ↑(nu S) * kin (hs S 1 0) (O.sec (lamS S) F) (O.sec (lamS S) F) ≤ ↑(P.TT S).2.1 * kin (hs S 1 0) (O.sec (lamS S) F) (O.sec (lamS S) F)
    have q3 := mul_le_mul_of_nonneg_right p3 (kin_nonneg 3 (O.sec (lamS S) F))
    --> q3 : 6 * ↑(P.ω S) * ↑u * kin 3 (O.sec (lamS S) F) (O.sec (lamS S) F) ≤ ↑(P.TT S).2.2 * kin 3 (O.sec (lamS S) F) (O.sec (lamS S) F)
    rcases p1 with rfl | p1
    --> hS : 0 < 16;  e1 : ip (O.sec (lamS 0) F) (O.sec (lamS 0) F) = ip (G 0 (dim 0)) (G 0 (dim 0))
    --> d1 : ∀ (j : Fin (dim 0)), hs 0 (dim 0) j ≠ 3 → hs 0 1 0 ≠ 3 ∧ lamS 0 (hs 0 1 0) = lamS 0 (hs 0 (dim 0) j)
    --> d2 : #{j | hs 0 (dim 0) j = 3} = 0 / 8;  d3 : #{j | ¬hs 0 (dim 0) j = 3} = nu 0
    --> e2 : ∀ (j : Fin (dim 0)), kin j (G 0 (dim 0)) (G 0 (dim 0)) = if hs 0 (dim 0) j = 3 then kin 3 (O.sec (lamS 0) F) (O.sec (lamS 0) F) else kin (hs 0 1 0) (O.sec (lamS 0) F) (O.sec (lamS 0) F)
    --> p2 : 6 * ↑(P.ω 0) * ↑(nu 0) ≤ ↑(P.TT 0).2.1;  p3 : 6 * ↑(P.ω 0) * ↑u ≤ ↑(P.TT 0).2.2
    --> q2 : 6 * ↑(P.ω 0) * ↑(nu 0) * kin (hs 0 1 0) (O.sec (lamS 0) F) (O.sec (lamS 0) F) ≤ ↑(P.TT 0).2.1 * kin (hs 0 1 0) (O.sec (lamS 0) F) (O.sec (lamS 0) F)
    --> q3 : 6 * ↑(P.ω 0) * ↑u * kin 3 (O.sec (lamS 0) F) (O.sec (lamS 0) F) ≤ ↑(P.TT 0).2.2 * kin 3 (O.sec (lamS 0) F) (O.sec (lamS 0) F)
    --> ⊢ 6 * (↑(P.ω 0) * (↑u * kin 3 (O.sec (lamS 0) F) (O.sec (lamS 0) F) + ↑(nu 0) * kin (hs 0 1 0) (O.sec (lamS 0) F) (O.sec (lamS 0) F) + ↑(P.c 0) * ip (G 0 (dim 0)) (G 0 (dim 0)))) ≤ ↑(P.TT 0).1 * ip (G 0 (dim 0)) (G 0 (dim 0)) + ↑(P.TT 0).2.1 * kin (hs 0 1 0) (O.sec (lamS 0) F) (O.sec (lamS 0) F) + ↑(P.TT 0).2.2 * kin 3 (O.sec (lamS 0) F) (O.sec (lamS 0) F)
    · rw [show G 0 (dim 0) = 0 from c0, ip_zero]; /-> ⊢ 6 * (↑(P.ω 0) * (… + ↑(P.c 0) * 0)) ≤ ↑(P.TT 0).1 * 0 + … + … -/ linarith
    --> p1 : 6 * P.ω S * P.c S ≤ (P.TT S).1
    · rify at p1; /-> p1 : 6 * ↑(P.ω S) * ↑(P.c S) ≤ ↑(P.TT S).1 -/ linarith [mul_le_mul_of_nonneg_right p1 (ip_self (G S (dim S)))]
  --> ⊢ ∑ S ∈ range 16, (E S) (P.TT S) = ∑ b ∈ labs 0, ∑ c ∈ labs 0, ∑ a ∈ labs 0, ∑ d ∈ labs 3, (ev a d (O.sec ![a, b, c, d] F)) (P.tt a b c d - (P.Er, 0, 0))
  · simp only [Par.TT, map_sum]
    --> ⊢ ∑ S ∈ range 16, ∑ x ∈ labs 0, ∑ x_1 ∈ labs 0, ∑ x_2 ∈ labs 0, ∑ x_3 ∈ labs 3, (E S) (if secOf ![x_2, x, x_1, x_3] = S then if dup ![x_2, x, x_1, x_3] = true then 0 else Par.msk x_2 x_3 (P.tt x_2 x x_1 x_3 - (P.Er, 0, 0)) else 0) = …
    rw [sum_comm]; refine sum_congr rfl fun b hb => ?_
    --> b : Lb;  hb : b ∈ labs 0
    --> ⊢ ∑ x ∈ range 16, ∑ x_1 ∈ labs 0, ∑ x_2 ∈ labs 0, ∑ x_3 ∈ labs 3, (E x) (if secOf ![x_2, b, x_1, x_3] = x then if dup ![x_2, b, x_1, x_3] = true then 0 else Par.msk x_2 x_3 (P.tt x_2 b x_1 x_3 - (P.Er, 0, 0)) else 0) = …
    rw [sum_comm]; refine sum_congr rfl fun c hc => ?_
    --> c : Lb;  hc : c ∈ labs 0
    --> ⊢ ∑ x ∈ range 16, ∑ x_1 ∈ labs 0, ∑ x_2 ∈ labs 3, (E x) (if secOf ![x_1, b, c, x_2] = x then if dup ![x_1, b, c, x_2] = true then 0 else Par.msk x_1 x_2 (P.tt x_1 b c x_2 - (P.Er, 0, 0)) else 0) = …
    rw [sum_comm]; refine sum_congr rfl fun a ha => ?_
    --> a : Lb;  ha : a ∈ labs 0
    --> ⊢ ∑ x ∈ range 16, ∑ x_1 ∈ labs 3, (E x) (if secOf ![a, b, c, x_1] = x then if dup ![a, b, c, x_1] = true then 0 else Par.msk a x_1 (P.tt a b c x_1 - (P.Er, 0, 0)) else 0) = …
    rw [sum_comm]; refine sum_congr rfl fun d hd => ?_
    --> d : Lb;  hd : d ∈ labs 3
    --> ⊢ ∑ x ∈ range 16, (E x) (if secOf ![a, b, c, d] = x then if dup ![a, b, c, d] = true then 0 else Par.msk a d (P.tt a b c d - (P.Er, 0, 0)) else 0) = …
    rw [sum_eq_single_of_mem (secOf ![a, b, c, d]) (mem_range.2 (by unfold secOf; omega)) fun S _ h => by rw [if_neg h.symm, map_zero], if_pos rfl]
    --> ⊢ (E (secOf ![a, b, c, d])) (if dup ![a, b, c, d] = true then 0 else …) = …
    split_ifs with h
    --> h : dup ![a, b, c, d] = true
    --> ⊢ (E (secOf ![a, b, c, d])) 0 = (ev a d (O.sec ![a, b, c, d] F)) (P.tt a b c d - (P.Er, 0, 0))
    · simp [O.sec_dup hF (labs_ok ha hb hc hd) h, ev, e3_ap, ((kin_bil _).r 0).zero]
    --> h : ¬dup ![a, b, c, d] = true
    --> ⊢ (E (secOf ![a, b, c, d])) (Par.msk a d (P.tt a b c d - (P.Er, 0, 0))) = …
    obtain ⟨t, ht, e1, e2, e3⟩ : ∃ t < 6, ![a, b, c, d] ∘ pr 4 t = lamS (secOf ![a, b, c, d]) ∧ pr 4 t 3 = 3 ∧ (a = none → pr 4 t (hs (secOf ![a, b, c, d]) 1 0) = 0) := by
      revert d; revert a; revert c; revert b; /-> ⊢ ∀ b ∈ labs 0, ∀ c ∈ labs 0, ∀ a ∈ labs 0, ∀ d ∈ labs 3, ¬dup ![a, b, c, d] = true → … -/ decide +kernel
    have := nice_pm (pr_bij t ht).2 (O.sec (lamS (secOf ![a, b, c, d])) F)
    --> this : Nice (pm (pr 4 t) (O.sec (lamS (secOf ![a, b, c, d])) F))
    have K : ∀ i, kin (pr 4 t i) (O.sec ![a, b, c, d] F) (O.sec ![a, b, c, d] F) = kin i (O.sec (lamS (secOf ![a, b, c, d])) F) (O.sec (lamS (secOf ![a, b, c, d])) F) := fun i => by
      --> i : Fin 4
      --> ⊢ kin (pr 4 t i) (O.sec ![a, b, c, d] F) (O.sec ![a, b, c, d] F) = kin i (O.sec (lamS (secOf ![a, b, c, d])) F) (O.sec (lamS (secOf ![a, b, c, d])) F)
      rw [O.sec_asym hF ht, e1, (kin_bil _).smull, (kin_bil _).smulr, kin_pm (pr_bij t ht), ← mul_assoc, ← mul_pow]; /-> ⊢ (-1 * -1) ^ t * … = kin i (O.sec (lamS (secOf ![a, b, c, d])) F) (O.sec (lamS (secOf ![a, b, c, d])) F) -/ simp
    have I : ip (O.sec ![a, b, c, d] F) (O.sec ![a, b, c, d] F) = ip (O.sec (lamS (secOf ![a, b, c, d])) F) (O.sec (lamS (secOf ![a, b, c, d])) F) := by
      rw [O.sec_asym hF ht, e1, smul_ip, ip_smul, ip_pm (pr_bij t ht), ← mul_assoc, ← mul_pow]; /-> ⊢ (-1 * -1) ^ t * … = ip (O.sec (lamS (secOf ![a, b, c, d])) F) (O.sec (lamS (secOf ![a, b, c, d])) F) -/ simp
    simp only [E, ← K, ← I, e2, ev, e3_ap, Par.msk]
    split_ifs with p <;> (try rw [e3 p]) <;> simp
end Rough
end SiO
end

set_option synthInstance.maxSize 4000
set_option autoImplicit false
noncomputable section
namespace SiO
open MeasureTheory Real Finset Function Filter Topology
class FF : Prop where
  h : Facts
lemma flag {p : Prop} [Decidable p] : (if p then 1 else 0 : ℕ) = 1 ↔ p := by simp
end SiO
end

set_option synthInstance.maxSize 4000
set_option autoImplicit false
set_option maxRecDepth 10000
set_option maxHeartbeats 800000
noncomputable section
namespace SiO
open MeasureTheory Real Finset Function Filter Topology
open Numerics
attribute [local irreducible] ExT LgT LzT Atom LogK Round Coarse Where

def Lg (x : ℝ) : ℝ := 70368744177664 * Real.log x / cLn2
lemma ln2_lo : 0.6931 < cLn2 := lt_trans (by norm_num) log_two_gt_d9
lemma ln2_hi : cLn2 < 0.6932 := lt_trans log_two_lt_d9 (by norm_num)
lemma ln2_pos : 0 < cLn2 := by linarith [ln2_lo]
lemma Ex2_pos (y) : 0 < Ex2 y := exp_pos _
lemma Ex2_add (x y) : Ex2 (x + y) = Ex2 x * Ex2 y := by simp only [Ex2, add_mul, exp_add]
lemma Ex2_zero : Ex2 0 = 1 := by simp [Ex2]
lemma Ex2_le {x y} : Ex2 x ≤ Ex2 y ↔ x ≤ y := by have := ln2_pos; /-> this : 0 < cLn2 -/ rw [Ex2, Ex2, exp_le_exp, mul_le_mul_iff_left₀ (by positivity)]
lemma Ex2_Lg {x} (h : 0 < x) : Ex2 (Lg x) = x := by have := ln2_pos; rw [Ex2, Lg]; field_simp; /-> this : 0 < cLn2  ⊢ rexp (log x) = x -/ exact exp_log h
lemma Lg_le {x y} (h : 0 < x) (l : x ≤ y) : Lg x ≤ Lg y := by rwa [← Ex2_le, Ex2_Lg h, Ex2_Lg (h.trans_le l)]
lemma Lg_mul {x y} (h : 0 < x) (l : 0 < y) : Lg (x * y) = Lg x + Lg y := by simp only [Lg, log_mul h.ne' l.ne']; /-> ⊢ 70368744177664 * (log x + log y) / cLn2 = 70368744177664 * log x / cLn2 + 70368744177664 * log y / cLn2 -/ ring
lemma Lg_div {x y} (h : 0 < x) (l : 0 < y) : Lg (x / y) = Lg x - Lg y := by simp only [Lg, log_div h.ne' l.ne']; /-> ⊢ 70368744177664 * (log x - log y) / cLn2 = 70368744177664 * log x / cLn2 - 70368744177664 * log y / cLn2 -/ ring
lemma Lg_two (k : ℕ) : Lg (2 ^ k) = k * 70368744177664 := by have := ln2_pos; rw [Lg, log_pow, ← cLn2]; /-> this : 0 < cLn2  ⊢ 70368744177664 * (↑k * cLn2) / cLn2 = ↑k * 70368744177664 -/ field_simp

lemma floor_div (a d : ℕ) (h : 0 < d) : ((a / d : ℕ) : ℝ) ≤ a / d ∧ (a : ℝ) / d ≤ (a / d : ℕ) + 1 :=
  ⟨Nat.cast_div_le, by rw [div_le_iff₀' (by positivity)]; exact_mod_cast (Nat.lt_mul_div_succ a h).le⟩
lemma fl {x t d : ℕ} {X e : ℝ} (b : ℕ) (h : |x - X| ≤ e) (d0 : 0 < d) (ht : t ≤ b * d) : |((x * t / d : ℕ) : ℝ) - X * (t / d)| ≤ 1 + e * b := by
  have h1 := floor_div (x * t) d d0
  --> h1 : ↑(x * t / d) ≤ ↑(x * t) / ↑d ∧ ↑(x * t) / ↑d ≤ ↑(x * t / d) + 1
  have h2 : |(x - X) * (t / d)| ≤ e * b := by
    rw [abs_mul]; refine mul_le_mul h ?_ (abs_nonneg _) ((abs_nonneg _).trans h)
    --> ⊢ |↑t / ↑d| ≤ ↑b
    rw [abs_of_nonneg (by positivity), div_le_iff₀ (by positivity)]; /-> ⊢ ↑t ≤ ↑b * ↑d -/ exact_mod_cast ht
  rw [abs_le] at h2 ⊢; rw [Nat.cast_mul, mul_div_assoc] at h1; /-> h1 : ↑(x * t / d) ≤ ↑x * (↑t / ↑d) ∧ ↑x * (↑t / ↑d) ≤ ↑(x * t / d) + 1;  h2 : -(e * ↑b) ≤ (↑x - X) * (↑t / ↑d) ∧ (↑x - X) * (↑t / ↑d) ≤ e * ↑b  ⊢ -(1 + e * ↑b) ≤ ↑(x * t / d) - X * (↑t / ↑d) ∧ ↑(x * t / d) - X * (↑t / ↑d) ≤ 1 + e * ↑b -/ constructor <;> linarith

lemma near_add {a b : ℕ} {x y e f : ℝ} (p : |a - x| ≤ e) (q : |b - y| ≤ f) : |((a + b : ℕ) : ℝ) - (x + y)| ≤ e + f := by
  rw [Nat.cast_add, add_sub_add_comm]; /-> ⊢ |↑a - x + (↑b - y)| ≤ e + f -/ exact (abs_add_le _ _).trans (add_le_add p q)
lemma near_sub {a b : ℕ} {x y e f : ℝ} (h : b ≤ a) (p : |a - x| ≤ e) (q : |b - y| ≤ f) : |((a - b : ℕ) : ℝ) - (x - y)| ≤ e + f := by
  rw [Nat.cast_sub h, sub_sub_sub_comm]; /-> ⊢ |↑a - x - (↑b - y)| ≤ e + f -/ exact (abs_sub _ _).trans (add_le_add p q)
variable [FF]
lemma FEx_spec (z : ℕ) : (FEx z : ℝ) ≤ Ex2 ((min z 4362862139015168 : ℕ) + 13) ∧ Ex2 ((min z 4362862139015168 : ℕ) - 13) ≤ FEx z + 1 := by
  unfold FEx; extract_lets y i t e m p
  --> y i t e m p : ℕ
  --> ⊢ ↑(m * (p / 70368744177664) + m * (p / 1073741824 % 65536) / 65536 + m / 65536 * (p % 1073741824) / 1073741824) ≤ … ∧ … ≤ ↑(m * (p / 70368744177664) + m * (p / 1073741824 % 65536) / 65536 + m / 65536 * (p % 1073741824) / 1073741824) + 1
  have hy : y = y / 70368744177664 * 70368744177664 + (i * 4294967296 + t) := by omega
  have hk : y / 70368744177664 ≤ 62 := by omega
  have hi : i < 16384 := by omega
  have ht : t < 4294967296 := by omega
  have em : m = e / 65536 + (ExT (2 * i + 1) + e % 65536 * t / 4294967296) * t / 2147483648 := rfl
  have ee : e = ExT (2 * i) := rfl
  clear_value m e t i; subst ee
  --> em : m = ExT (2 * i) / 65536 + (ExT (2 * i + 1) + ExT (2 * i) % 65536 * t / 4294967296) * t / 2147483648
  obtain ⟨a0, a1, a2⟩ := FF.h.2.2.2.2.2.1 i hi
  --> a0 : |↑(ExT (2 * i) / 65536) - 70368744177664 * Ex2 (↑i * 4294967296)| ≤ 0.6
  --> a1 : |↑(ExT (2 * i + 1)) - 2147483648 * cLn2 * Ex2 (↑i * 4294967296)| ≤ 0.6
  --> a2 : |↑(ExT (2 * i) % 65536) - 65536 * cLn2 * cLn2 * Ex2 (↑i * 4294967296)| ≤ 0.6
  have l0 := ln2_pos
  --> l0 : 0 < cLn2
  have hm : |m - 70368744177664 * Ex2 (i * 4294967296 + t)| ≤ 8.5 := by
    have E2 : Ex2 (i * 4294967296) ≤ 2 := by
      rw [← Ex2_Lg two_pos, Ex2_le, ← pow_one 2, Lg_two, Nat.cast_one]; /-> ⊢ ↑i * 4294967296 ≤ 1 * 70368744177664 -/ linarith only [show (i : ℝ) < 16384 by exact_mod_cast hi]
    have E0 := Ex2_pos (i * 4294967296)
    --> E0 : 0 < Ex2 (↑i * 4294967296)
    rw [Ex2_add]; generalize Ex2 (i * 4294967296) = E at *
    --> E : ℝ;  a0 : |↑(ExT (2 * i) / 65536) - 70368744177664 * E| ≤ 0.6
    --> a1 : |↑(ExT (2 * i + 1)) - 2147483648 * cLn2 * E| ≤ 0.6
    --> a2 : |↑(ExT (2 * i) % 65536) - 65536 * cLn2 * cLn2 * E| ≤ 0.6;  E2 : E ≤ 2;  E0 : 0 < E
    --> ⊢ |↑m - 70368744177664 * (E * Ex2 ↑t)| ≤ 8.5
    have b1 := fl (t := t) (d := 4294967296) 1 a2 (by norm_num) (by omega)
    --> b1 : |↑(ExT (2 * i) % 65536 * t / 4294967296) - 65536 * cLn2 * cLn2 * E * (↑t / ↑4294967296)| ≤ 1 + 0.6 * ↑1
    have b2 := fl (t := t) (d := 2147483648) 2
      (near_add a1 b1) (by norm_num) (by omega)
    --> b2 : |↑((ExT (2 * i + 1) + ExT (2 * i) % 65536 * t / 4294967296) * t / 2147483648) - (2147483648 * cLn2 * E + 65536 * cLn2 * cLn2 * E * (↑t / ↑4294967296)) * (↑t / ↑2147483648)| ≤ 1 + (0.6 + (1 + 0.6 * ↑1)) * ↑2
    have u : |t * (cLn2 / 70368744177664)| ≤ 4294967296 * (0.6932 / 70368744177664) := by
      rw [abs_of_nonneg (by positivity)]; gcongr; /-> ⊢ ↑t ≤ 4294967296 -/ exacts [mod_cast ht.le, ln2_hi.le]
    have b3 := exp_bound (u.trans (by norm_num)) (n := 3) (by norm_num)
    --> b3 : |rexp (↑t * (cLn2 / 70368744177664)) - ∑ m ∈ range 3, (↑t * (cLn2 / 70368744177664)) ^ m / ↑m.factorial| ≤ |↑t * (cLn2 / 70368744177664)| ^ 3 * (↑(Nat.succ 3) / (↑(Nat.factorial 3) * ↑3))
    grw [u] at b3
    --> b3 : … ≤ (4294967296 * (0.6932 / 70368744177664)) ^ 3 * …
    have b4 := (abs_mul E _).trans_le (mul_le_mul ((abs_of_pos E0).trans_le E2) b3 (abs_nonneg _) two_pos.le)
    --> b4 : |E * (rexp (↑t * (cLn2 / 70368744177664)) - ∑ m ∈ range 3, (↑t * (cLn2 / 70368744177664)) ^ m / ↑m.factorial)| ≤ 2 * ((4294967296 * (0.6932 / 70368744177664)) ^ 3 * (↑(Nat.succ 3) / (↑(Nat.factorial 3) * ↑3)))
    simp only [em, Nat.cast_add, Ex2]
    --> ⊢ |↑(ExT (2 * i) / 65536) + ↑((ExT (2 * i + 1) + ExT (2 * i) % 65536 * t / 4294967296) * t / 2147483648) - 70368744177664 * (E * rexp (↑t * (cLn2 / 70368744177664)))| ≤ 8.5
    norm_num [sum_range_succ, Nat.factorial, -abs_mul] at b2 b4
    --> b2 : |… - (2147483648 * cLn2 * E + 65536 * cLn2 * cLn2 * E * (↑t / 4294967296)) * (↑t / 2147483648)| ≤ 27 / 5
    --> b4 : |E * (rexp (↑t * (cLn2 / 70368744177664)) - (1 + ↑t * (cLn2 / 70368744177664) + (↑t * (cLn2 / 70368744177664)) ^ 2 / 2))| ≤ 5204699837 / 154618822656000000000000
    rw [abs_le] at a0 b2 b4 ⊢; constructor <;> linarith
  have E1 : 1 ≤ Ex2 (i * 4294967296 + t) := by rw [← Ex2_zero, Ex2_le]; /-> ⊢ 0 ≤ ↑i * 4294967296 + ↑t -/ positivity
  have E13 : 1 + 9 / 70368744177664 ≤ Ex2 13 := le_trans (by linarith [ln2_lo]) (add_one_le_exp _)
  have E14 : Ex2 (-13) ≤ 1 - 8.5 / 70368744177664 := by
    have := Ex2_add 13 (-13); rw [add_neg_cancel, Ex2_zero] at this; /-> this : 1 = Ex2 13 * Ex2 (-13) -/ nlinarith [Ex2_pos (-13)]
  have ey : Ex2 y = 2 ^ (y / 70368744177664) * Ex2 (i * 4294967296 + t) := by
    rw [← Ex2_Lg (x := 2 ^ _) (by positivity), ← Ex2_add, Lg_two]; congr 1; /-> ⊢ ↑y = ↑(y / 70368744177664) * 70368744177664 + (↑i * 4294967296 + ↑t) -/ exact_mod_cast hy
  clear em
  have sh : m * (p / 70368744177664) + m * (p / 1073741824 % 65536) / 65536 + m / 65536 * (p % 1073741824) / 1073741824 = m * p / 70368744177664 := by
    simp only [p, Two]; generalize y / 70368744177664 = k at hk; clear * - hk
    --> k : ℕ;  hk : k ≤ 62
    --> ⊢ m * (2 ^ k / 70368744177664) + m * (2 ^ k / 1073741824 % 65536) / 65536 + m / 65536 * (2 ^ k % 1073741824) / 1073741824 = m * 2 ^ k / 70368744177664
    interval_cases k <;> simp only [Nat.reducePow, Nat.reduceDiv, Nat.reduceMod] <;> omega
  have f := floor_div (m * p) 70368744177664 (by norm_num)
  --> f : ↑(m * p / 70368744177664) ≤ ↑(m * p) / ↑70368744177664 ∧ ↑(m * p) / ↑70368744177664 ≤ ↑(m * p / 70368744177664) + 1
  have ep : (p : ℝ) = 2 ^ (y / 70368744177664) := by simp [p, Two]
  rw [sh, sub_eq_add_neg, Ex2_add, Ex2_add, ey, ← ep, mul_assoc, mul_assoc]
  --> ⊢ ↑(m * p / 70368744177664) ≤ ↑p * (Ex2 (↑i * 4294967296 + ↑t) * Ex2 13) ∧ ↑p * (Ex2 (↑i * 4294967296 + ↑t) * Ex2 (-13)) ≤ ↑(m * p / 70368744177664) + 1
  generalize Ex2 (i * 4294967296 + t) = E at hm E1
  --> E : ℝ;  hm : |↑m - 70368744177664 * E| ≤ 8.5;  E1 : 1 ≤ E
  --> ⊢ ↑(m * p / 70368744177664) ≤ ↑p * (E * Ex2 13) ∧ ↑p * (E * Ex2 (-13)) ≤ ↑(m * p / 70368744177664) + 1
  rw [Nat.cast_mul, mul_comm (m : ℝ), mul_div_assoc, Nat.cast_ofNat] at f; rw [abs_le] at hm
  --> f : ↑(m * p / 70368744177664) ≤ ↑p * (↑m / 70368744177664) ∧ ↑p * (↑m / 70368744177664) ≤ ↑(m * p / 70368744177664) + 1
  --> hm : -8.5 ≤ ↑m - 70368744177664 * E ∧ ↑m - 70368744177664 * E ≤ 8.5
  refine ⟨f.1.trans (mul_le_mul_of_nonneg_left ?_ p.cast_nonneg), le_trans (mul_le_mul_of_nonneg_left ?_ p.cast_nonneg) f.2⟩
  --> ⊢ ↑m / 70368744177664 ≤ E * Ex2 13
  · linarith [mul_le_mul_of_nonneg_left E13 (zero_le_one.trans E1)]
  --> ⊢ E * Ex2 (-13) ≤ ↑m / 70368744177664
  · linarith [mul_le_mul_of_nonneg_left E14 (zero_le_one.trans E1)]

lemma FLg_spec {x : ℕ} (h0 : 0 < x) (h1 : x / 4294967296 < 4294967296) : |FLg x - Lg x| ≤ 16 := by
  unfold FLg; extract_lets s u z v i t e
  --> s u z v i t e : ℕ
  --> ⊢ |↑((63 - (s + z)) * 70368744177664 + (e / 131072 + (LgT (2 * i + 1) - e % 131072 * t / 4294967296) * t / 2147483648)) - Lg ↑x| ≤ 16
  have hu : 2251799813685248 ≤ u ∧ u / 2251799813685248 < 8192 := by
    simp only [u, s, Two]; /-> ⊢ 2251799813685248 ≤ x * 2 ^ (13 * ((((if x < 2251799813685248 then 1 else 0) + if x < 274877906944 then 1 else 0) + if x < 33554432 then 1 else 0) + if x < 4096 then 1 else 0)) ∧ x * 2 ^ (13 * ((((if x < 2251799813685248 then 1 else 0) + if x < 274877906944 then 1 else 0) + if x < 33554432 then 1 else 0) + if x < 4096 then 1 else 0)) / 2251799813685248 < 8192 -/ split_ifs <;> simp only [Nat.reduceAdd, Nat.reduceMul, Nat.reducePow] <;> omega
  obtain ⟨z1, z2⟩ := (FF.h.2.2.2.2.2.2.2.1 _ hu.2).resolve_left (by omega)
  --> z1 : 4096 ≤ u / 2251799813685248 * Two (LzT (u / 2251799813685248))
  --> z2 : (u / 2251799813685248 + 1) * Two (LzT (u / 2251799813685248)) ≤ 8192
  have w1 : 9223372036854775808 ≤ u * Two z := by have := Nat.mul_le_mul_right (Two z) (Nat.div_mul_le_self u 2251799813685248); /-> this : u / 2251799813685248 * 2251799813685248 * Two z ≤ u * Two z -/ linarith
  have w2 : u * Two z < 18446744073709551616 := by
    have := Nat.mul_lt_mul_of_pos_right (Nat.lt_mul_div_succ u (b := 2251799813685248) (by norm_num)) (show 0 < Two z from Nat.two_pow_pos z); /-> this : u * Two z < 2251799813685248 * (u / 2251799813685248 + 1) * Two z -/ linarith
  have ew : u * Two z = x * 2 ^ (s + z) := by simp only [u, Two]; /-> ⊢ x * 2 ^ s * 2 ^ z = x * 2 ^ (s + z) -/ ring
  have sz : s + z < 64 := (Nat.pow_lt_pow_iff_right one_lt_two).1 ((Nat.le_mul_of_pos_left _ h0).trans_lt (ew ▸ w2))
  have hv : v = 70368744177664 + i * 4294967296 + t := by omega
  have hi : i < 16384 := by omega
  have ht : t < 4294967296 := by omega
  have v1 : 131072 * v ≤ x * 2 ^ (s + z) ∧ x * 2 ^ (s + z) ≤ 131072 * v + 131072 := by omega
  have ee : LgT (2 * i) = e := rfl
  clear hu z1 z2 w1 w2 ew; clear_value e t i v z u s
  obtain ⟨a0, a1, a2, a3⟩ := ee ▸ FF.h.2.2.2.2.2.2.1 i hi
  --> a0 : |↑(e / 131072) - 70368744177664 * log (1 + ↑i / 16384) / cLn2| ≤ 0.6
  --> a1 : |↑(LgT (2 * i + 1)) - 2147483648 / ((1 + ↑i / 16384) * cLn2)| ≤ 0.6
  --> a2 : |↑(e % 131072) - 65536 / ((1 + ↑i / 16384) ^ 2 * cLn2)| ≤ 0.6;  a3 : 131072 ≤ LgT (2 * i + 1)
  have l0 := ln2_pos
  --> l0 : 0 < cLn2
  have sub : e % 131072 * t / 4294967296 ≤ LgT (2 * i + 1) :=
    (Nat.div_le_of_le_mul (by rw [mul_comm]; exact Nat.mul_le_mul ht.le (by omega))).trans a3
  have b1 := fl (t := t) (d := 4294967296) 1 a2 (by norm_num) (by omega)
  --> b1 : |↑(e % 131072 * t / 4294967296) - 65536 / ((1 + ↑i / 16384) ^ 2 * cLn2) * (↑t / ↑4294967296)| ≤ 1 + 0.6 * ↑1
  have b2 := fl (x := LgT (2 * i + 1) - e % 131072 * t / 4294967296) (t := t) (d := 2147483648) 2
    (near_sub sub a1 b1) (by norm_num) (by omega)
  --> b2 : |↑((LgT (2 * i + 1) - e % 131072 * t / 4294967296) * t / 2147483648) - (2147483648 / ((1 + ↑i / 16384) * cLn2) - 65536 / ((1 + ↑i / 16384) ^ 2 * cLn2) * (↑t / ↑4294967296)) * (↑t / ↑2147483648)| ≤ 1 + (0.6 + (1 + 0.6 * ↑1)) * ↑2
  have X1 : (1 : ℝ) ≤ 1 + i / 16384 := le_add_of_nonneg_right (div_nonneg i.cast_nonneg (by norm_num))
  have ev : (v : ℝ) = 70368744177664 * (1 + i / 16384) + t := by rw [hv]; push_cast; /-> ⊢ 70368744177664 + ↑i * 4294967296 + ↑t = 70368744177664 * (1 + ↑i / 16384) + ↑t -/ ring
  generalize (1 + i / 16384 : ℝ) = X at *
  --> X : ℝ;  a0 : |↑(e / 131072) - 70368744177664 * log X / cLn2| ≤ 0.6
  --> a1 : |↑(LgT (2 * i + 1)) - 2147483648 / (X * cLn2)| ≤ 0.6
  --> a2 : |↑(e % 131072) - 65536 / (X ^ 2 * cLn2)| ≤ 0.6
  --> b1 : |↑(e % 131072 * t / 4294967296) - 65536 / (X ^ 2 * cLn2) * (↑t / ↑4294967296)| ≤ 1 + 0.6 * ↑1
  --> b2 : |… - (2147483648 / (X * cLn2) - 65536 / (X ^ 2 * cLn2) * (↑t / ↑4294967296)) * (↑t / ↑2147483648)| ≤ 1 + (0.6 + (1 + 0.6 * ↑1)) * ↑2
  --> X1 : 1 ≤ X;  ev : ↑v = 70368744177664 * X + ↑t
  obtain ⟨r, r0, er⟩ : ∃ r : ℝ, 0 ≤ r ∧ t = r * (70368744177664 * X) := ⟨t / (70368744177664 * X), by positivity, by field_simp⟩
  have r1 : r ≤ 1 / 16384 := by rify at ht; /-> ht : ↑t < 4294967296 -/ nlinarith only [ht, er, X1, r0]
  have v0 : (70368744177664 : ℝ) ≤ v := by norm_cast; /-> ⊢ 70368744177664 ≤ v -/ omega
  rify at v1
  --> v1 : 131072 * ↑v ≤ ↑x * 2 ^ (s + z) ∧ ↑x * 2 ^ (s + z) ≤ 131072 * ↑v + 131072
  have c1 := Lg_le (x := 2 ^ 63 * X * (1 + r)) (y := x * 2 ^ (s + z)) (by positivity) (by linarith only [v1.1, ev, er])
  --> c1 : Lg (2 ^ 63 * X * (1 + r)) ≤ Lg (↑x * 2 ^ (s + z))
  have c2 := Lg_le (x := x * 2 ^ (s + z)) (y := 2 ^ 63 * X * (1 + r) * (1 + 1 / 70368744177664)) (by positivity) (by linarith only [v1.2, ev, er, v0])
  --> c2 : Lg (↑x * 2 ^ (s + z)) ≤ Lg (2 ^ 63 * X * (1 + r) * (1 + 1 / 70368744177664))
  simp (disch := positivity) only [Lg_mul, Lg_two] at c1 c2
  --> c1 : ↑63 * 70368744177664 + Lg X + Lg (1 + r) ≤ Lg ↑x + ↑(s + z) * 70368744177664
  --> c2 : Lg ↑x + ↑(s + z) * 70368744177664 ≤ ↑63 * 70368744177664 + Lg X + Lg (1 + r) + Lg (1 + 1 / 70368744177664)
  have c3 : Lg (1 + 1 / 70368744177664) ≤ 1.5 := by
    rw [Lg, div_le_iff₀ l0]; /-> ⊢ 70368744177664 * log (1 + 1 / 70368744177664) ≤ 1.5 * cLn2 -/ linarith only [log_le_sub_one_of_pos (x := 1 + 1 / 70368744177664) (by norm_num), ln2_lo]
  have c4 : |Lg (1 + r) - 70368744177664 * (r - r ^ 2 / 2) / cLn2| ≤ 8 := by
    have := abs_log_sub_add_sum_range_le (x := -r) (by rw [abs_neg, abs_of_nonneg r0]; linarith only [r1]) 3
    --> this : |∑ i ∈ range 3, (-r) ^ (i + 1) / (↑i + 1) + log (1 - -r)| ≤ |(-r)| ^ (3 + 1) / (1 - |(-r)|)
    have q4 : r ^ (3 + 1) / (1 - r) ≤ (1 / 16384) ^ (3 + 1) / (1 - 1 / 16384) := by gcongr
    have q3 : r ^ 3 ≤ (1 / 16384) ^ 3 := by gcongr
    rw [abs_neg, abs_of_nonneg r0] at this
    --> this : |∑ i ∈ range 3, (-r) ^ (i + 1) / (↑i + 1) + log (1 - -r)| ≤ r ^ (3 + 1) / (1 - r)
    replace this := abs_le.1 (this.trans q4)
    --> this : -((1 / 16384) ^ (3 + 1) / (1 - 1 / 16384)) ≤ … ∧ ∑ i ∈ range 3, (-r) ^ (i + 1) / (↑i + 1) + log (1 - -r) ≤ (1 / 16384) ^ (3 + 1) / (1 - 1 / 16384)
    norm_num [sum_range_succ] at this
    --> this : -(1 / 72053195991416832) ≤ -r + r ^ 2 / 2 + (-r) ^ 3 / 3 + log (1 + r) ∧ -r + r ^ 2 / 2 + (-r) ^ 3 / 3 + log (1 + r) ≤ 1 / 72053195991416832
    rw [Lg, ← sub_div, abs_div, abs_of_pos l0, div_le_iff₀ l0, abs_le]
    --> ⊢ -(8 * cLn2) ≤ 70368744177664 * log (1 + r) - 70368744177664 * (r - r ^ 2 / 2) ∧ 70368744177664 * log (1 + r) - 70368744177664 * (r - r ^ 2 / 2) ≤ 8 * cLn2
    constructor <;> linarith only [this.1, this.2, q3, pow_nonneg r0 3, ln2_lo]
  rw [show (2147483648 / (X * cLn2) - 65536 / (X ^ 2 * cLn2) * (t / (4294967296 : ℕ))) * (t / (2147483648 : ℕ)) = 70368744177664 * (r - r ^ 2 / 2) / cLn2 by
    rw [er]; push_cast; field_simp; ring] at b2
  --> b2 : |… - 70368744177664 * (r - r ^ 2 / 2) / cLn2| ≤ 1 + (0.6 + (1 + 0.6 * ↑1)) * ↑2
  rw [← Lg] at a0
  --> a0 : |↑(e / 131072) - Lg X| ≤ 0.6
  rw [Nat.cast_add, Nat.cast_add, Nat.cast_mul, Nat.cast_sub (by omega)]
  --> ⊢ |(↑63 - ↑(s + z)) * ↑70368744177664 + (↑(e / 131072) + ↑(… / 2147483648)) - Lg ↑x| ≤ 16
  rw [abs_le] at a0 b2 c4 ⊢; simp only [Nat.cast_ofNat, Nat.cast_one] at b2 c1 c2 ⊢
  --> a0 : -0.6 ≤ ↑(e / 131072) - Lg X ∧ ↑(e / 131072) - Lg X ≤ 0.6
  --> c1 : 63 * 70368744177664 + Lg X + Lg (1 + r) ≤ Lg ↑x + ↑(s + z) * 70368744177664
  --> c2 : Lg ↑x + ↑(s + z) * 70368744177664 ≤ 63 * 70368744177664 + Lg X + Lg (1 + r) + Lg (1 + 1 / 70368744177664)
  --> c4 : -8 ≤ … ∧ Lg (1 + r) - 70368744177664 * (r - r ^ 2 / 2) / cLn2 ≤ 8
  --> b2 : -(1 + (0.6 + (1 + 0.6 * 1)) * 2) ≤ … ∧ ↑((LgT (2 * i + 1) - e % 131072 * t / 4294967296) * t / 2147483648) - 70368744177664 * (r - r ^ 2 / 2) / cLn2 ≤ 1 + (0.6 + (1 + 0.6 * 1)) * 2
  --> ⊢ -16 ≤ (63 - ↑(s + z)) * 70368744177664 + … - Lg ↑x ∧ (63 - ↑(s + z)) * 70368744177664 + (↑(e / 131072) + ↑((LgT (2 * i + 1) - e % 131072 * t / 4294967296) * t / 2147483648)) - Lg ↑x ≤ 16
  constructor <;> linarith only [a0.1, a0.2, b2.1, b2.2, c4.1, c4.2, c1, c2, c3]

attribute [local irreducible] FEx FLg
lemma FEx_zero : FEx 0 ≤ 1 := by
  have := (FEx_spec 0).1.trans_lt (c := 2) (by rw [← Ex2_Lg two_pos, ← not_le, Ex2_le, ← pow_one 2, Lg_two]; /-> ⊢ ¬↑1 * 70368744177664 ≤ ↑(min 0 4362862139015168) + 13 -/ norm_num)
  --> this : ↑(FEx 0) < 2
  exact Nat.le_of_lt_succ (Nat.cast_lt_ofNat.1 this)
lemma FEx_up {a b : ℕ} {v : ℝ} (h : (a : ℝ) - b + 13 ≤ v) : FEx (a - b) ≤ 1 ∨ (FEx (a - b) : ℝ) ≤ Ex2 v := by
  rcases le_total a b with l | l
  --> l : a ≤ b
  · left; rw [Nat.sub_eq_zero_of_le l]; /-> ⊢ FEx 0 ≤ 1 -/ exact FEx_zero
  --> l : b ≤ a
  · exact .inr ((FEx_spec _).1.trans (Ex2_le.2 (by grw [min_le_left, Nat.cast_sub l, h])))
lemma FEx_lo {a b : ℕ} {v : ℝ} (h : v ≤ (a : ℝ) - b - 13) : 2305843009213693952 ≤ FEx (a - b) + 1 ∨ Ex2 v ≤ FEx (a - b) + 1 := by
  have := (FEx_spec (a - b)).2
  --> this : Ex2 (↑(min (a - b) 4362862139015168) - 13) ≤ ↑(FEx (a - b)) + 1
  rcases le_total 4362862139015168 (a - b) with l | l
  --> l : 4362862139015168 ≤ a - b
  · left; rify; refine le_trans ?_ this
    --> ⊢ 2305843009213693952 ≤ Ex2 (↑(min (a - b) 4362862139015168) - 13)
    rw [min_eq_right l, show (2305843009213693952 : ℝ) = 2 ^ 61 by norm_num, ← Ex2_Lg (x := 2 ^ 61) (by norm_num), Ex2_le, Lg_two]; /-> ⊢ ↑61 * 70368744177664 ≤ ↑4362862139015168 - 13 -/ norm_num
  --> l : a - b ≤ 4362862139015168
  · refine .inr (le_trans (Ex2_le.2 (h.trans ?_)) this)
    --> ⊢ ↑a - ↑b - 13 ≤ ↑(min (a - b) 4362862139015168) - 13
    rw [min_eq_left l, sub_le_sub_iff_right, sub_le_iff_le_add]; norm_cast; /-> ⊢ a ≤ a - b + b -/ omega

def Dir (g r : ℕ) (v : ℝ) : Prop := r < 2305843009213693952 → if g = 0 then v ≤ r else r ≤ v
lemma Dir.sum {g} {s : Finset ℕ} {r : ℕ → ℕ} {v : ℕ → ℝ} (h : ∀ i ∈ s, Dir g (r i) (v i)) : Dir g (∑ i ∈ s, r i) (∑ i ∈ s, v i) := fun l => by
  --> ⊢ if g = 0 then ∑ i ∈ s, v i ≤ ↑(∑ i ∈ s, r i) else ↑(∑ i ∈ s, r i) ≤ ∑ i ∈ s, v i
  have := fun i hi => h i hi ((single_le_sum (fun _ _ => Nat.zero_le _) hi).trans_lt l)
  --> this : ∀ i ∈ s, if g = 0 then v i ≤ ↑(r i) else ↑(r i) ≤ v i
  push_cast; /-> ⊢ if g = 0 then ∑ i ∈ s, v i ≤ ∑ x ∈ s, ↑(r x) else ∑ x ∈ s, ↑(r x) ≤ ∑ i ∈ s, v i -/ split_ifs at this ⊢ <;> exact sum_le_sum this
def val (B O : ℕ) (S D N : ℝ) : ℝ := Ex2 (B - O - 1.5 * Lg D - S * N / D)
def KOk (K : ℕ) (S : ℝ) : Prop := Ex2 (K - 1) ≤ S ∧ S ≤ Ex2 (K + 1)

lemma FChk2_spec {g B O K D E N : ℕ} {S d n : ℝ} (hg : g < 2) (hK : KOk K S) (n0 : 0 ≤ n)
    (h : if g = 0 then D ≤ d ∧ d ≤ E ∧ N ≤ n else E ≤ d ∧ d ≤ D ∧ n ≤ N) : Dir g (FChk2 g B O K D E N) (val B O S d n) := by
  unfold FChk2; split_ifs with c
  swap; /-> c : ¬(0 < D ∧ 0 < E ∧ D / 4294967296 < 4294967296 ∧ E / 4294967296 < 4294967296 ∧ N / 4294967296 < 4294967296 ∧ B < 1152921504606846976)  ⊢ Dir g 2305843009213693952 (val B O S d n) -/ · exact fun h => absurd h (lt_irrefl _)
  --> c : 0 < D ∧ 0 < E ∧ D / 4294967296 < 4294967296 ∧ E / 4294967296 < 4294967296 ∧ N / 4294967296 < 4294967296 ∧ B < 1152921504606846976
  --> ⊢ Dir g (FVal g B O K (FLg D) (FLg E) N) (val B O S d n)
  obtain ⟨D0, E0, D1, E1, N1, B1⟩ := c
  --> D0 : 0 < D;  E0 : 0 < E;  D1 : D / 4294967296 < 4294967296;  E1 : E / 4294967296 < 4294967296
  --> N1 : N / 4294967296 < 4294967296;  B1 : B < 1152921504606846976
  have S0 := (Ex2_pos _).trans_le hK.1
  --> S0 : 0 < S
  obtain ⟨k1, k2⟩ := hK
  --> k1 : Ex2 (↑K - 1) ≤ S;  k2 : S ≤ Ex2 (↑K + 1)
  rw [← Ex2_Lg S0, Ex2_le] at k1 k2
  --> k1 : ↑K - 1 ≤ Lg S;  k2 : Lg S ≤ ↑K + 1
  have lD := abs_le.1 (FLg_spec D0 D1)
  --> lD : -16 ≤ ↑(FLg D) - Lg ↑D ∧ ↑(FLg D) - Lg ↑D ≤ 16
  have lE := abs_le.1 (FLg_spec E0 E1)
  --> lE : -16 ≤ ↑(FLg E) - Lg ↑E ∧ ↑(FLg E) - Lg ↑E ≤ 16
  have f := floor_div (3 * FLg D) 2 two_pos
  --> f : ↑(3 * FLg D / 2) ≤ ↑(3 * FLg D) / ↑2 ∧ ↑(3 * FLg D) / ↑2 ≤ ↑(3 * FLg D / 2) + 1
  rify at D0 E0; push_cast at f
  --> D0 : 0 < ↑D;  E0 : 0 < ↑E
  --> f : ↑(3 * FLg D / 2) ≤ 3 * ↑(FLg D) / 2 ∧ 3 * ↑(FLg D) / 2 ≤ ↑(3 * FLg D / 2) + 1
  unfold FVal; extract_lets q
  --> q : ℕ  ⊢ Dir g (FEx (B + 40 - (O + 3 * FLg D / 2 + q + 80 * g)) + 1 - 2 * g) (val B O S d n)
  have eq : q = if N = 0 then 0 else FEx (FLg N + K + 100 * g - (FLg E + 50)) := rfl
  clear_value q
  interval_cases g <;> simp only [if_true, one_ne_zero, if_false] at h <;> intro lt <;> [rw [if_pos rfl]; rw [if_neg one_ne_zero]]
  --> hg : 0 < 2;  eq : q = if N = 0 then 0 else FEx (FLg N + K + 100 * 0 - (FLg E + 50))
  --> h : ↑D ≤ d ∧ d ≤ ↑E ∧ ↑N ≤ n
  --> lt : FEx (B + 40 - (O + 3 * FLg D / 2 + q + 80 * 0)) + 1 - 2 * 0 < 2305843009213693952
  --> ⊢ val B O S d n ≤ ↑(FEx (B + 40 - (O + 3 * FLg D / 2 + q + 80 * 0)) + 1 - 2 * 0)
  · have d0 := D0.trans_le h.1
    --> d0 : 0 < d
    have hq : q ≤ S * n / d + 1 := by
      rw [eq]; by_cases z : N = 0 <;> [rw [if_pos z]; rw [if_neg z]]
      --> z : N = 0  ⊢ ↑0 ≤ S * n / d + 1
      · push_cast; /-> ⊢ 0 ≤ S * n / d + 1 -/ positivity
      --> z : ¬N = 0  ⊢ ↑(FEx (FLg N + K + 100 * 0 - (FLg E + 50))) ≤ S * n / d + 1
      have lN := abs_le.1 (FLg_spec (by omega) N1)
      --> lN : -16 ≤ ↑(FLg N) - Lg ↑N ∧ ↑(FLg N) - Lg ↑N ≤ 16
      have N0 : (0 : ℝ) < N := by positivity
      have n1 := N0.trans_le h.2.2
      --> n1 : 0 < n
      obtain a | a := FEx_up (a := FLg N + K + 100 * 0) (b := FLg E + 50) (v := Lg (S * n / d))
        (by rw [Lg_div (by positivity) d0, Lg_mul S0 n1]; push_cast; /-> ⊢ ↑(FLg N) + ↑K + 0 - (↑(FLg E) + 50) + 13 ≤ Lg S + Lg n - Lg d -/ linarith [Lg_le N0 h.2.2, Lg_le d0 h.2.1])
      --> a : FEx (FLg N + K + 100 * 0 - (FLg E + 50)) ≤ 1
      · exact le_add_of_nonneg_of_le (by positivity) (Nat.cast_le_one.2 a)
      --> a : ↑(FEx (FLg N + K + 100 * 0 - (FLg E + 50))) ≤ Ex2 (Lg (S * n / d))
      · rw [Ex2_Lg (by positivity)] at a; /-> a : ↑(FEx (FLg N + K + 100 * 0 - (FLg E + 50))) ≤ S * n / d -/ linarith
    obtain a | a := FEx_lo (a := B + 40) (b := O + 3 * FLg D / 2 + q + 80 * 0) (v := B - O - 1.5 * Lg d - S * n / d) (by push_cast; /-> ⊢ ↑B - ↑O - 1.5 * Lg d - S * n / d ≤ ↑B + 40 - (↑O + ↑(3 * FLg D / 2) + ↑q + 0) - 13 -/ linarith [Lg_le D0 h.1])
    --> a : 2305843009213693952 ≤ FEx (B + 40 - (O + 3 * FLg D / 2 + q + 80 * 0)) + 1
    · omega
    --> a : Ex2 (↑B - ↑O - 1.5 * Lg d - S * n / d) ≤ ↑(FEx (B + 40 - (O + 3 * FLg D / 2 + q + 80 * 0))) + 1
    · simpa [val] using a
  --> hg : 1 < 2;  eq : q = if N = 0 then 0 else FEx (FLg N + K + 100 * 1 - (FLg E + 50))
  --> h : ↑E ≤ d ∧ d ≤ ↑D ∧ n ≤ ↑N
  --> lt : FEx (B + 40 - (O + 3 * FLg D / 2 + q + 80 * 1)) + 1 - 2 * 1 < 2305843009213693952
  --> ⊢ ↑(FEx (B + 40 - (O + 3 * FLg D / 2 + q + 80 * 1)) + 1 - 2 * 1) ≤ val B O S d n
  · have d0 := E0.trans_le h.1
    --> d0 : 0 < d
    have hq : 2305843009213693952 ≤ q + 1 ∨ S * n / d ≤ q + 1 := by
      rcases n0.eq_or_lt with rfl | n1
      --> n0 : 0 ≤ 0;  h : ↑E ≤ d ∧ d ≤ ↑D ∧ 0 ≤ ↑N  ⊢ 2305843009213693952 ≤ q + 1 ∨ S * 0 / d ≤ ↑q + 1
      · right; simp; /-> ⊢ 0 ≤ ↑q + 1 -/ positivity
      --> n1 : 0 < n
      have N0 : 0 < N := Nat.cast_pos.1 (n1.trans_le h.2.2)
      have lN := abs_le.1 (FLg_spec N0 N1)
      --> lN : -16 ≤ ↑(FLg N) - Lg ↑N ∧ ↑(FLg N) - Lg ↑N ≤ 16
      rw [eq, if_neg N0.ne']; rw [← Ex2_Lg (x := S * n / d) (by positivity)]
      --> ⊢ 2305843009213693952 ≤ FEx (FLg N + K + 100 * 1 - (FLg E + 50)) + 1 ∨ Ex2 (Lg (S * n / d)) ≤ ↑(FEx (FLg N + K + 100 * 1 - (FLg E + 50))) + 1
      exact FEx_lo (by rw [Lg_div (by positivity) d0, Lg_mul S0 n1]; push_cast; /-> ⊢ Lg S + Lg n - Lg d ≤ ↑(FLg N) + ↑K + 100 - (↑(FLg E) + 50) - 13 -/ linarith [Lg_le n1 h.2.2, Lg_le E0 h.1])
    have z : ∀ k : ℕ, k ≤ 1 → ((k + 1 - 2 * 1 : ℕ) : ℝ) ≤ val B O S d n := fun k hk => by
      --> k : ℕ;  hk : k ≤ 1  ⊢ ↑(k + 1 - 2 * 1) ≤ val B O S d n
      rw [show k + 1 - 2 * 1 = 0 by omega, Nat.cast_zero]; /-> ⊢ 0 ≤ val B O S d n -/ exact (Ex2_pos _).le
    obtain hq | hq := hq
    --> hq : 2305843009213693952 ≤ q + 1
    · exact z _ (by rw [Nat.sub_eq_zero_of_le (by omega)]; exact FEx_zero)
    --> hq : S * n / d ≤ ↑q + 1
    obtain a | a := FEx_up (a := B + 40) (b := O + 3 * FLg D / 2 + q + 80 * 1) (v := B - O - 1.5 * Lg d - S * n / d) (by push_cast; /-> ⊢ ↑B + 40 - (↑O + ↑(3 * FLg D / 2) + ↑q + 80) + 13 ≤ ↑B - ↑O - 1.5 * Lg d - S * n / d -/ linarith [Lg_le d0 h.2.1])
    --> a : FEx (B + 40 - (O + 3 * FLg D / 2 + q + 80 * 1)) ≤ 1
    · exact z _ a
    --> a : ↑(FEx (B + 40 - (O + 3 * FLg D / 2 + q + 80 * 1))) ≤ Ex2 (↑B - ↑O - 1.5 * Lg d - S * n / d)
    · exact le_trans (Nat.cast_le.2 (by omega)) a

lemma FChk_eq (g B O K D N) : FChk g B O K D N = FChk2 g B O K D D N := if_congr (by tauto) rfl rfl

def Sg (v : ℝ) (a f : ℕ) : Prop := v = (-1) ^ f * a
lemma sg_abs (x y : ℕ) : Sg (x - y) (AbsD x y) (Neg1 x y) := by
  unfold Sg AbsD Neg1; split_ifs with h
  --> h : x < y  ⊢ ↑x - ↑y = (-1) ^ 1 * ↑(max x y - min x y)
  · simp [h.le]
  --> h : ¬x < y  ⊢ ↑x - ↑y = (-1) ^ 0 * ↑(max x y - min x y)
  · simp [not_lt.1 h]
lemma wide_eq (x y) : Wide x y = x * y / 4294967296 := by
  conv_rhs => rw [← Nat.div_add_mod y 4294967296, mul_add, mul_left_comm, Nat.mul_add_div (by norm_num)]
  --> ⊢ Wide x y = x * (y / 4294967296) + x * (y % 4294967296) / 4294967296
  rfl
lemma wider_eq (x y) : Wider x y = x * y / 4294967296 := by
  conv_rhs => rw [← Nat.div_add_mod x 4294967296, add_mul, mul_assoc, Nat.mul_add_div (by norm_num), ← wide_eq]
  --> ⊢ Wider x y = x / 4294967296 * y + Wide (x % 4294967296) y
  rfl
lemma twice_spec (x y f : ℕ) : |(Twice (Wider x y) f : ℝ) - Wider x y - (-1) ^ f * (x * y) / 4294967296| ≤ 1 := by
  have := floor_div (x * y) 4294967296 (by norm_num)
  --> this : ↑(x * y / 4294967296) ≤ ↑(x * y) / ↑4294967296 ∧ ↑(x * y) / ↑4294967296 ≤ ↑(x * y / 4294967296) + 1
  rw [← wider_eq] at this; push_cast at this; rw [Twice, neg_one_pow_eq_pow_mod_two, Nat.add_mod, abs_le]
  --> this : ↑(Wider x y) ≤ ↑x * ↑y / 4294967296 ∧ ↑x * ↑y / 4294967296 ≤ ↑(Wider x y) + 1
  --> ⊢ -1 ≤ ↑(Wider x y * ((f % 2 + 1 % 2) % 2 * 2)) - ↑(Wider x y) - (-1) ^ (f % 2) * (↑x * ↑y) / 4294967296 ∧ ↑(Wider x y * ((f % 2 + 1 % 2) % 2 * 2)) - ↑(Wider x y) - (-1) ^ (f % 2) * (↑x * ↑y) / 4294967296 ≤ 1
  rcases Nat.mod_two_eq_zero_or_one f with h | h <;> rw [h] <;> push_cast <;> constructor <;> linarith
lemma sub_lo {a b : ℕ} {v : ℝ} (v0 : 0 ≤ v) (h : (a : ℝ) - b ≤ v) : ((a - b : ℕ) : ℝ) ≤ v := by
  rcases le_total a b with l | l
  --> l : a ≤ b
  · rwa [Nat.sub_eq_zero_of_le l, Nat.cast_zero]
  --> l : b ≤ a
  · rwa [Nat.cast_sub l]
lemma sub_hi {a b : ℕ} {v : ℝ} (h : v ≤ (a : ℝ) - b) : v ≤ ((a - b : ℕ) : ℝ) := h.trans (by rw [sub_le_iff_le_add]; norm_cast; omega)
lemma Sg.sq {v a f} (h : Sg v a f) : (a : ℝ) * a = v * v := by rw [h, mul_mul_mul_comm, ← mul_pow]; /-> ⊢ ↑a * ↑a = (-1 * -1) ^ f * (↑a * ↑a) -/ simp

lemma term2_spec {g B O K a b P D E sp sd se : ℕ} {S p d e : ℝ} (hg : g < 2) (hK : KOk K S) (hp : Sg p P sp) (hd : Sg d D sd) (he : Sg e E se) {c q r f}
    (h0 : 0 < Det 2 a b c p q r) (h1 : 0 ≤ Quad 2 a b c p q r d e f) :
    Dir g (Term2 g B O K a b P (D * D) (E * E) (Wide P (2 * (D * E))) (Twice (Wide P (2 * (D * E))) (sp + (sd + se) + 1)))
      (val B O S (Det 2 a b c p q r) (Quad 2 a b c p q r d e f / 4294967296)) := by
  rw [Term2, FChk_eq]; refine FChk2_spec hg hK (by positivity) ?_
  have t := abs_le.1 (twice_spec P (2 * (D * E)) (sp + (sd + se) + 1))
  --> t : -1 ≤ ↑(Twice (Wider P (2 * (D * E))) (sp + (sd + se) + 1)) - ↑(Wider P (2 * (D * E))) - (-1) ^ (sp + (sd + se) + 1) * (↑P * ↑(2 * (D * E))) / 4294967296 ∧ ↑(Twice (Wider P (2 * (D * E))) (sp + (sd + se) + 1)) - ↑(Wider P (2 * (D * E))) - (-1) ^ (sp + (sd + se) + 1) * (↑P * ↑(2 * (D * E))) / 4294967296 ≤ 1
  --> ⊢ (long)
  have u := floor_div (b * (D * D)) 4294967296 (by norm_num)
  --> u : ↑(b * (D * D) / 4294967296) ≤ ↑(b * (D * D)) / ↑4294967296 ∧ ↑(b * (D * D)) / ↑4294967296 ≤ ↑(b * (D * D) / 4294967296) + 1
  --> ⊢ (long)
  have v := floor_div (a * (E * E)) 4294967296 (by norm_num)
  --> v : ↑(a * (E * E) / 4294967296) ≤ ↑(a * (E * E)) / ↑4294967296 ∧ ↑(a * (E * E)) / ↑4294967296 ≤ ↑(a * (E * E) / 4294967296) + 1
  --> ⊢ (long)
  have e1 : Det 2 a b c p q r = a * b - P * P := by simp [Det, hp.sq]
  have e2 : Quad 2 a b c p q r d e f = b * (D * D) + a * (E * E) + (-1) ^ (sp + (sd + se) + 1) * (P * (2 * (D * E))) := by
    rw [hd.sq, he.sq]; simp [Quad]; rw [hp, hd, he]; /-> ⊢ ↑b * ((-1) ^ sd * ↑D) * ((-1) ^ sd * ↑D) + ↑a * ((-1) ^ se * ↑E) * ((-1) ^ se * ↑E) - 2 * ((-1) ^ sp * ↑P) * ((-1) ^ sd * ↑D) * ((-1) ^ se * ↑E) = ↑b * ((-1) ^ sd * ↑D * ((-1) ^ sd * ↑D)) + ↑a * ((-1) ^ se * ↑E * ((-1) ^ se * ↑E)) + … -/ ring
  simp only [wide_eq, wider_eq] at t ⊢; push_cast at t u v
  --> t : -1 ≤ ↑(Twice (P * (2 * (D * E)) / 4294967296) (sp + (sd + se) + 1)) - ↑(P * (2 * (D * E)) / 4294967296) - (-1) ^ (sp + (sd + se) + 1) * (↑P * (2 * (↑D * ↑E))) / 4294967296 ∧ ↑(Twice (P * (2 * (D * E)) / 4294967296) (sp + (sd + se) + 1)) - ↑(P * (2 * (D * E)) / 4294967296) - (-1) ^ (sp + (sd + se) + 1) * (↑P * (2 * (↑D * ↑E))) / 4294967296 ≤ 1
  --> u : ↑(b * (D * D) / 4294967296) ≤ ↑b * (↑D * ↑D) / 4294967296 ∧ ↑b * (↑D * ↑D) / 4294967296 ≤ ↑(b * (D * D) / 4294967296) + 1
  --> v : ↑(a * (E * E) / 4294967296) ≤ ↑a * (↑E * ↑E) / 4294967296 ∧ ↑a * (↑E * ↑E) / 4294967296 ≤ ↑(a * (E * E) / 4294967296) + 1
  --> ⊢ (long)
  interval_cases g <;> simp only [if_true, one_ne_zero, if_false] <;> refine ⟨sub_lo h0.le ?_, sub_hi ?_, ?_⟩
  on_goal 3 => refine sub_lo (by positivity) ?_
  on_goal 6 => refine sub_hi ?_
  --> hg : 0 < 2  ⊢ ↑(a * b) - ↑(P * P) ≤ Det 2 (↑a) (↑b) c p q r
  all_goals push_cast; linarith

lemma term3_spec {g B O K a b c P Q R D E F sp sq sr sd se sf : ℕ} {S p q r d e f : ℝ} (hg : g < 2) (hK : KOk K S) (hp : Sg p P sp) (hq : Sg q Q sq) (hr : Sg r R sr)
    (hd : Sg d D sd) (he : Sg e E se) (hf : Sg f F sf) (h0 : 0 < Det 3 a b c p q r) (h1 : 0 ≤ Quad 3 a b c p q r d e f) :
    Dir g (Term3 g B O K a b c P Q R D E F sp sq sr sd se sf) (val B O S (Det 3 a b c p q r / 262144) (Quad 3 a b c p q r d e f / 4294967296)) := by
  unfold Term3; extract_lets u0 u1 u2 u3 u4 v0 v1 v2 v3 v4 v5 v6 v7 v8 v9 v10 v11 X Y N M
  --> u0 u1 u2 u3 u4 v0 v1 v2 v3 v4 v5 v6 v7 v8 v9 v10 v11 X Y N M : ℕ
  --> ⊢ Dir g (FChk2 g B O K (X + 10 * g - (Y + 5)) (X + 10 * (1 - g) - (Y + 5)) (N + 24 * g - (M + 12))) …
  have ad : ∀ {a b c d : ℕ} {x y e : ℝ}, |(a : ℝ) - b - x| ≤ e → |(c : ℝ) - d - y| ≤ 1 → |((a + c : ℕ) : ℝ) - (b + d : ℕ) - (x + y)| ≤ e + 1 := fun p q =>
    le_trans (le_of_eq (by congr 1; push_cast; ring)) ((abs_add_le _ _).trans (add_le_add p q))
  have cg : ∀ {a x y e e' : ℝ}, |a - x| ≤ e → y = x → e' = e → |a - y| ≤ e' := fun p q r => by rwa [q, r]
  have t := @twice_spec _
  --> t : ∀ (x y f : ℕ), |↑(Twice (Wider x y) f) - ↑(Wider x y) - (-1) ^ f * (↑x * ↑y) / 4294967296| ≤ 1
  have a1 : |(X : ℝ) - Y - Det 3 a b c p q r / 262144| ≤ 5 := by
    refine cg (ad (ad (ad (ad (t ..) (t ..)) (t ..)) (t ..)) (t ..)) ?_ (by norm_num)
    --> ⊢ Det 3 (↑a) (↑b) (↑c) p q r / 262144 = (-1) ^ 0 * (↑(16384 * a) * ↑(b * c)) / 4294967296 + (-1) ^ (sp + sq + sr + 0) * (↑(32768 * P) * ↑(Q * R)) / 4294967296 + (-1) ^ (sr + sr + 1) * (↑(16384 * a) * ↑(R * R)) / 4294967296 + (-1) ^ (sq + sq + 1) * (↑(16384 * b) * ↑(Q * Q)) / 4294967296 + (-1) ^ (sp + sp + 1) * (↑(16384 * c) * ↑(P * P)) / 4294967296
    simp only [Det, Nat.reduceEqDiff, if_false]; rw [hp, hq, hr]; push_cast; ring
  have a2 : |(N : ℝ) - M - Quad 3 a b c p q r d e f / 4294967296| ≤ 12 := by
    refine cg (ad (ad (ad (ad (ad (ad (ad (ad (ad (ad (ad (t ..) (t ..)) (t ..)) (t ..)) (t ..)) (t ..)) (t ..)) (t ..)) (t ..)) (t ..)) (t ..)) (t ..)) ?_ (by norm_num)
    simp only [Quad, Nat.reduceEqDiff, if_false]; rw [hp, hq, hr, hd, he, hf]; push_cast; ring
  clear_value X Y N M
  rw [abs_le] at a1 a2
  --> a1 : -5 ≤ ↑X - ↑Y - Det 3 (↑a) (↑b) (↑c) p q r / 262144 ∧ ↑X - ↑Y - Det 3 (↑a) (↑b) (↑c) p q r / 262144 ≤ 5
  --> a2 : -12 ≤ … ∧ ↑N - ↑M - Quad 3 (↑a) (↑b) (↑c) p q r d e f / 4294967296 ≤ 12
  refine FChk2_spec hg hK (by positivity) ?_
  interval_cases g <;> simp only [if_true, one_ne_zero, if_false] <;> refine ⟨sub_lo (by positivity) ?_, sub_hi ?_, ?_⟩
  on_goal 3 => refine sub_lo (by positivity) ?_
  on_goal 6 => refine sub_hi ?_
  --> hg : 0 < 2  ⊢ ↑(X + 10 * 0) - ↑(Y + 5) ≤ Det 3 (↑a) (↑b) (↑c) p q r / 262144
  all_goals push_cast; linarith

def WG (l : ℕ) (a b : ℕ → ℝ) : ℝ := a 9 * b 9 * WGram l (a 0 + b 0) (a 1 + b 1) (a 2 + b 2) (a 3 + b 3) (a 4 + b 4) (a 5 + b 5) (a 6 - b 6) (a 7 - b 7) (a 8 - b 8)
def PosQ (n : ℕ) (a b : ℕ → ℝ) : Prop := ∀ s, 0 ≤ s → 0 < Det n (a 0 + b 0 + s) (a 1 + b 1 + s) (a 2 + b 2 + s) (a 3 + b 3) (a 4 + b 4) (a 5 + b 5) ∧
  0 ≤ Quad n (a 0 + b 0 + s) (a 1 + b 1 + s) (a 2 + b 2 + s) (a 3 + b 3) (a 4 + b 4) (a 5 + b 5) (a 6 - b 6) (a 7 - b 7) (a 8 - b 8)

lemma exact_eq {l} (hl : l < nList) (i t j) : Numerics.Exact l i t j = WG l (Rnd l i ∘ Mv t) (Rnd l j) := by
  obtain ⟨n1, n3, -⟩ := FF.h.2.2.2.2.2.2.2.2.1 l hl
  --> n1 : 1 ≤ lDim l;  n3 : lDim l ≤ 3
  simp only [Numerics.Exact, WG, WGram]; generalize lDim l = n at n1 n3
  --> n : ℕ;  n1 : 1 ≤ n;  n3 : n ≤ 3  ⊢ (long)
  interval_cases n <;> simp [Gram, Det, Quad, Used, show Mv t 9 = 9 from rfl]

def unitF (l : ℕ) : ℝ := Pw (FourPi (lDim l) * (lU l ^ lDim l * ((if lDim l = 3 then 262144 else 1 : ℕ) : ℝ)))

lemma pair_spec {l} (hl : l < nList) {g} (hg : g < 2) (O j : ℕ) (a : ℕ → ℕ) (x y : ℕ → ℝ)
    (hx : ∀ c < 9, x c = if c < 3 then lU l * a c else if c < 6 then lU l * (a c - 2147483648) else lV l * a c - 16)
    (hy : ∀ c < 9, y c = if c < 3 then lU l * Atom (j + c) else if c < 6 then lU l * (Atom (j + c) - 2147483648) else lV l * Atom (j + c) - 16) (pq : PosQ (lDim l) x y) :
    Dir g (if lDim l = 1 then Pair1 l g O (LogK l) (a 0) (a 6) j else if lDim l = 2 then Pair2 l g O (LogK l) (a 0) (a 1) (a 3) (a 6) (a 7) j else
      Pair3 l g O (LogK l) (a 0) (a 1) (a 2) (a 3) (a 4) (a 5) (a 6) (a 7) (a 8) j)
      (unitF l * Ex2 ((Atom (j + 9) / 2 : ℕ) - O + 14073748835532800) * WGram l (x 0 + y 0) (x 1 + y 1) (x 2 + y 2) (x 3 + y 3) (x 4 + y 4) (x 5 + y 5) (x 6 - y 6) (x 7 - y 7) (x 8 - y 8)) := by
  obtain ⟨n1, n3, -, u0, v0, -⟩ := FF.h.2.2.2.2.2.2.2.2.1 l hl
  --> n1 : 1 ≤ lDim l;  n3 : lDim l ≤ 3;  u0 : 0 < lU l;  v0 : 0 < lV l
  have hK : KOk _ _ := FF.h.2.2.2.2.2.2.2.2.2.2.2.2.1 l hl
  --> hK : KOk (LogK l) (Scale l)
  have key : ∀ t r, (0 < Det (lDim l) ((a 0 + Atom (j + 0) + lHeat (16 * l + 2 * t) : ℕ) : ℝ) ((a 1 + Atom (j + 1) + lHeat (16 * l + 2 * t) : ℕ) : ℝ) ((a 2 + Atom (j + 2) + lHeat (16 * l + 2 * t) : ℕ) : ℝ) (((a 3 + Atom (j + 3) : ℕ) : ℝ) - (4294967296 : ℕ)) (((a 4 + Atom (j + 4) : ℕ) : ℝ) - (4294967296 : ℕ)) (((a 5 + Atom (j + 5) : ℕ) : ℝ) - (4294967296 : ℕ)) → 0 ≤ Quad (lDim l) ((a 0 + Atom (j + 0) + lHeat (16 * l + 2 * t) : ℕ) : ℝ) ((a 1 + Atom (j + 1) + lHeat (16 * l + 2 * t) : ℕ) : ℝ) ((a 2 + Atom (j + 2) + lHeat (16 * l + 2 * t) : ℕ) : ℝ) (((a 3 + Atom (j + 3) : ℕ) : ℝ) - (4294967296 : ℕ)) (((a 4 + Atom (j + 4) : ℕ) : ℝ) - (4294967296 : ℕ)) (((a 5 + Atom (j + 5) : ℕ) : ℝ) - (4294967296 : ℕ)) ((a 6 : ℝ) - Atom (j + 6)) ((a 7 : ℝ) - Atom (j + 7)) ((a 8 : ℝ) - Atom (j + 8)) → Dir g r (val (Atom (j + 9) / 2 + lHeat (16 * l + 2 * t + 1)) O (Scale l)
      (Det (lDim l) ((a 0 + Atom (j + 0) + lHeat (16 * l + 2 * t) : ℕ) : ℝ) ((a 1 + Atom (j + 1) + lHeat (16 * l + 2 * t) : ℕ) : ℝ) ((a 2 + Atom (j + 2) + lHeat (16 * l + 2 * t) : ℕ) : ℝ) (((a 3 + Atom (j + 3) : ℕ) : ℝ) - (4294967296 : ℕ)) (((a 4 + Atom (j + 4) : ℕ) : ℝ) - (4294967296 : ℕ)) (((a 5 + Atom (j + 5) : ℕ) : ℝ) - (4294967296 : ℕ)) / (if lDim l = 3 then 262144 else 1)) (Quad (lDim l) ((a 0 + Atom (j + 0) + lHeat (16 * l + 2 * t) : ℕ) : ℝ) ((a 1 + Atom (j + 1) + lHeat (16 * l + 2 * t) : ℕ) : ℝ) ((a 2 + Atom (j + 2) + lHeat (16 * l + 2 * t) : ℕ) : ℝ) (((a 3 + Atom (j + 3) : ℕ) : ℝ) - (4294967296 : ℕ)) (((a 4 + Atom (j + 4) : ℕ) : ℝ) - (4294967296 : ℕ)) (((a 5 + Atom (j + 5) : ℕ) : ℝ) - (4294967296 : ℕ)) ((a 6 : ℝ) - Atom (j + 6)) ((a 7 : ℝ) - Atom (j + 7)) ((a 8 : ℝ) - Atom (j + 8)) / (if lDim l = 1 then 1 else 4294967296)))) →
      Dir g r (unitF l * Ex2 ((Atom (j + 9) / 2 : ℕ) - O + 14073748835532800) * (HeatW l t * Gram (lDim l) (x 0 + y 0 + HeatS l t) (x 1 + y 1 + HeatS l t) (x 2 + y 2 + HeatS l t)
        (x 3 + y 3) (x 4 + y 4) (x 5 + y 5) (x 6 - y 6) (x 7 - y 7) (x 8 - y 8))) := fun t r h => by
    --> t r : ℕ
    --> ⊢ Dir g r (… * (HeatW l t * Gram (lDim l) (x 0 + y 0 + HeatS l t) (x 1 + y 1 + HeatS l t) (x 2 + y 2 + HeatS l t) (x 3 + y 3) (x 4 + y 4) (x 5 + y 5) (x 6 - y 6) (x 7 - y 7) (x 8 - y 8)))
    obtain ⟨p1, p2⟩ := pq (HeatS l t) (by unfold HeatS; /-> ⊢ 0 ≤ lU l * ↑(lHeat (16 * l + 2 * t)) -/ positivity)
    --> p1 : 0 < Det (lDim l) (x 0 + y 0 + HeatS l t) (x 1 + y 1 + HeatS l t) (x 2 + y 2 + HeatS l t) (x 3 + y 3) (x 4 + y 4) (x 5 + y 5)
    --> p2 : 0 ≤ Quad (lDim l) (x 0 + y 0 + HeatS l t) (x 1 + y 1 + HeatS l t) (x 2 + y 2 + HeatS l t) (x 3 + y 3) (x 4 + y 4) (x 5 + y 5) (x 6 - y 6) (x 7 - y 7) (x 8 - y 8)
    have e : Det (lDim l) (x 0 + y 0 + HeatS l t) (x 1 + y 1 + HeatS l t) (x 2 + y 2 + HeatS l t) (x 3 + y 3) (x 4 + y 4) (x 5 + y 5) = lU l ^ lDim l * Det (lDim l) ((a 0 + Atom (j + 0) + lHeat (16 * l + 2 * t) : ℕ) : ℝ) ((a 1 + Atom (j + 1) + lHeat (16 * l + 2 * t) : ℕ) : ℝ) ((a 2 + Atom (j + 2) + lHeat (16 * l + 2 * t) : ℕ) : ℝ) (((a 3 + Atom (j + 3) : ℕ) : ℝ) - (4294967296 : ℕ)) (((a 4 + Atom (j + 4) : ℕ) : ℝ) - (4294967296 : ℕ)) (((a 5 + Atom (j + 5) : ℕ) : ℝ) - (4294967296 : ℕ)) ∧
        Quad (lDim l) (x 0 + y 0 + HeatS l t) (x 1 + y 1 + HeatS l t) (x 2 + y 2 + HeatS l t) (x 3 + y 3) (x 4 + y 4) (x 5 + y 5) (x 6 - y 6) (x 7 - y 7) (x 8 - y 8) =
          lU l ^ (lDim l - 1) * lV l ^ 2 * Quad (lDim l) ((a 0 + Atom (j + 0) + lHeat (16 * l + 2 * t) : ℕ) : ℝ) ((a 1 + Atom (j + 1) + lHeat (16 * l + 2 * t) : ℕ) : ℝ) ((a 2 + Atom (j + 2) + lHeat (16 * l + 2 * t) : ℕ) : ℝ) (((a 3 + Atom (j + 3) : ℕ) : ℝ) - (4294967296 : ℕ)) (((a 4 + Atom (j + 4) : ℕ) : ℝ) - (4294967296 : ℕ)) (((a 5 + Atom (j + 5) : ℕ) : ℝ) - (4294967296 : ℕ)) ((a 6 : ℝ) - Atom (j + 6)) ((a 7 : ℝ) - Atom (j + 7)) ((a 8 : ℝ) - Atom (j + 8)) := by
      have q1 : ∀ c < 3, x c + y c + HeatS l t = lU l * (a c + Atom (j + c) + lHeat (16 * l + 2 * t) : ℕ) := fun c hc => by
        --> c : ℕ;  hc : c < 3  ⊢ x c + y c + HeatS l t = lU l * ↑(a c + Atom (j + c) + lHeat (16 * l + 2 * t))
        rw [hx c (by omega), hy c (by omega)]; simp [hc, HeatS]; /-> ⊢ lU l * ↑(a c) + lU l * ↑(Atom (j + c)) + lU l * ↑(lHeat (16 * l + 2 * t)) = lU l * (↑(a c) + ↑(Atom (j + c)) + ↑(lHeat (16 * l + 2 * t))) -/ ring
      have q2 : ∀ c < 6, ¬c < 3 → x c + y c = lU l * ((a c + Atom (j + c) : ℕ) - (4294967296 : ℕ)) := fun c hc h3 => by
        --> c : ℕ;  hc : c < 6;  h3 : ¬c < 3  ⊢ x c + y c = lU l * (↑(a c + Atom (j + c)) - ↑4294967296)
        rw [hx c (by omega), hy c (by omega)]; simp only [hc, h3, if_true, if_false]; push_cast; /-> ⊢ lU l * (↑(a c) - 2147483648) + lU l * (↑(Atom (j + c)) - 2147483648) = lU l * (↑(a c) + ↑(Atom (j + c)) - 4294967296) -/ ring
      have q3 : ∀ c < 9, ¬c < 6 → x c - y c = lV l * (a c - Atom (j + c)) := fun c hc h6 => by
        --> c : ℕ;  hc : c < 9;  h6 : ¬c < 6  ⊢ x c - y c = lV l * (↑(a c) - ↑(Atom (j + c)))
        rw [hx c hc, hy c hc]; simp only [h6, show ¬c < 3 by omega, if_false]; /-> ⊢ lV l * ↑(a c) - 16 - (lV l * ↑(Atom (j + c)) - 16) = lV l * (↑(a c) - ↑(Atom (j + c))) -/ ring
      simp (disch := decide) only [q1, q2, q3]
      clear * - n1 n3; generalize lDim l = n at n1 n3
      --> n : ℕ;  n1 : 1 ≤ n;  n3 : n ≤ 3  ⊢ (long)
      interval_cases n <;> simp only [Det, Quad, Nat.reduceEqDiff, if_true, if_false, Nat.reduceSub] <;> constructor <;> ring
    simp only [Gram]; rw [e.1, e.2]; rw [e.1] at p1; rw [e.2] at p2; clear e
    --> p1 : 0 < lU l ^ lDim l * Det (lDim l) (↑(a 0 + Atom (j + 0) + lHeat (16 * l + 2 * t))) (↑(a 1 + Atom (j + 1) + lHeat (16 * l + 2 * t))) (↑(a 2 + Atom (j + 2) + lHeat (16 * l + 2 * t))) (↑(a 3 + Atom (j + 3)) - ↑4294967296) (↑(a 4 + Atom (j + 4)) - ↑4294967296) (↑(a 5 + Atom (j + 5)) - ↑4294967296)
    --> p2 : 0 ≤ lU l ^ (lDim l - 1) * lV l ^ 2 * Quad (lDim l) (↑(a 0 + Atom (j + 0) + lHeat (16 * l + 2 * t))) (↑(a 1 + Atom (j + 1) + lHeat (16 * l + 2 * t))) (↑(a 2 + Atom (j + 2) + lHeat (16 * l + 2 * t))) (↑(a 3 + Atom (j + 3)) - ↑4294967296) (↑(a 4 + Atom (j + 4)) - ↑4294967296) (↑(a 5 + Atom (j + 5)) - ↑4294967296) (↑(a 6) - ↑(Atom (j + 6))) (↑(a 7) - ↑(Atom (j + 7))) (↑(a 8) - ↑(Atom (j + 8)))
    --> ⊢ (long)
    generalize Det _ _ _ _ _ _ _ = D at *; generalize Quad _ _ _ _ _ _ _ _ _ _ = Q at *
    --> D : ℝ;  p1 : 0 < lU l ^ lDim l * D;  Q : ℝ;  p2 : 0 ≤ lU l ^ (lDim l - 1) * lV l ^ 2 * Q
    --> h : 0 < D → 0 ≤ Q → Dir g r (val (Atom (j + 9) / 2 + lHeat (16 * l + 2 * t + 1)) O (Scale l) (D / if lDim l = 3 then 262144 else 1) (Q / if lDim l = 1 then 1 else 4294967296))
    --> ⊢ Dir g r (… * (HeatW l t * (rexp (-(lU l ^ (lDim l - 1) * lV l ^ 2 * Q / (lU l ^ lDim l * D)) / 4) / Pw (FourPi (lDim l) * (lU l ^ lDim l * D)))))
    have D0 : 0 < D := pos_of_mul_pos_right p1 (by positivity)
    convert h D0 (nonneg_of_mul_nonneg_right p2 (by positivity)) using 1
    --> ⊢ … * … = val (Atom (j + 9) / 2 + lHeat (16 * l + 2 * t + 1)) O (Scale l) (D / if lDim l = 3 then 262144 else 1) (Q / if lDim l = 1 then 1 else 4294967296)
    have f0 : 0 < FourPi (lDim l) := by unfold FourPi cPi; /-> ⊢ 0 < (4 * π) ^ lDim l -/ positivity
    have l0 := ln2_pos
    --> l0 : 0 < cLn2
    have pw : ∀ {x}, 0 < x → Pw x = Ex2 (1.5 * Lg x) := fun {x} h => by
      --> hx : ∀ c < 9, x✝ c = …;  pq : PosQ (lDim l) x✝ y;  x : ℝ;  h : 0 < x  ⊢ Pw x = Ex2 (1.5 * Lg x)
      rw [show 1.5 * Lg x = Lg x + Lg √x by simp only [Lg, log_sqrt h.le]; ring, Ex2_add, Ex2_Lg h, Ex2_Lg (by positivity), Pw]
    have ex : ∀ x, exp x = Ex2 (x * 70368744177664 / cLn2) := fun x => by rw [Ex2]; /-> hx : ∀ c < 9, x✝ c = …;  pq : PosQ (lDim l) x✝ y;  x : ℝ  ⊢ rexp x = rexp (x * 70368744177664 / cLn2 * (cLn2 / 70368744177664)) -/ field_simp
    have iv : ∀ x, (Ex2 x)⁻¹ = Ex2 (-x) := fun x => by simp only [Ex2, neg_mul, exp_neg]
    rw [unitF, pw (by positivity), pw (by positivity), ex, HeatW, div_eq_mul_inv (Ex2 _), iv]; simp only [← Ex2_add, val]; congr 1
    --> ⊢ 1.5 * Lg (FourPi (lDim l) * (lU l ^ lDim l * ↑(if lDim l = 3 then 262144 else 1))) + … + (↑(lHeat (16 * l + 2 * t + 1)) - 14073748835532800 + (… / 4 * 70368744177664 / cLn2 + -(1.5 * Lg …))) = ↑… - ↑O - 1.5 * Lg … - Scale l * … / (D / if lDim l = 3 then 262144 else 1)
    push_cast; simp (disch := positivity) only [Lg_mul, Lg_div, Scale]
    --> ⊢ 1.5 * (Lg (FourPi (lDim l)) + (Lg (lU l ^ lDim l) + Lg (if lDim l = 3 then 262144 else 1))) + … + (… + (… + -(1.5 * (Lg (FourPi (lDim l)) + (Lg (lU l ^ lDim l) + Lg D))))) = ↑(Atom (j + 9) / 2) + ↑(lHeat (16 * l + 2 * t + 1)) - ↑O - 1.5 * (Lg D - Lg (if lDim l = 3 then 262144 else 1)) - lV l * lV l / (4 * lU l) * ↑(if lDim l = 1 then 1 else if lDim l = 2 then 4294967296 else 16384) * (70368744177664 / cLn2) * … / …
    clear * - n1 n3 u0 D0 l0; generalize lDim l = n at n1 n3
    --> n : ℕ;  n1 : 1 ≤ n;  n3 : n ≤ 3  ⊢ (long)
    interval_cases n <;> norm_num <;> field_simp <;> ring
  rw [WGram, mul_sum]; generalize lDim l = n at *
  --> n : ℕ;  pq : PosQ n x y;  n1 : 1 ≤ n;  n3 : n ≤ 3
  --> ⊢ Dir g (if n = 1 then Pair1 l g O (LogK l) (a 0) (a 6) j else if n = 2 then … else …) (∑ i ∈ range (lNum l), … * (HeatW l i * Gram n (x 0 + y 0 + HeatS l i) (x 1 + y 1 + HeatS l i) (x 2 + y 2 + HeatS l i) (x 3 + y 3) (x 4 + y 4) (x 5 + y 5) (x 6 - y 6) (x 7 - y 7) (x 8 - y 8)))
  interval_cases n <;> simp only [Nat.reduceEqDiff, if_true, if_false, div_one] at key ⊢ <;> refine Dir.sum fun t _ => key t _ fun h0 h1 => ?_
  --> pq : PosQ 1 x y;  n1 : 1 ≤ 1;  n3 : 1 ≤ 3;  t : ℕ;  x✝ : t ∈ range (lNum l)
  --> h0 : 0 < Det 1 (↑(a 0 + Atom (j + 0) + lHeat (16 * l + 2 * t))) (↑(a 1 + Atom (j + 1) + lHeat (16 * l + 2 * t))) (↑(a 2 + Atom (j + 2) + lHeat (16 * l + 2 * t))) (↑(a 3 + Atom (j + 3)) - ↑4294967296) (↑(a 4 + Atom (j + 4)) - ↑4294967296) (↑(a 5 + Atom (j + 5)) - ↑4294967296)
  --> h1 : 0 ≤ Quad 1 (↑(a 0 + Atom (j + 0) + lHeat (16 * l + 2 * t))) (↑(a 1 + Atom (j + 1) + lHeat (16 * l + 2 * t))) (↑(a 2 + Atom (j + 2) + lHeat (16 * l + 2 * t))) (↑(a 3 + Atom (j + 3)) - ↑4294967296) (↑(a 4 + Atom (j + 4)) - ↑4294967296) (↑(a 5 + Atom (j + 5)) - ↑4294967296) (↑(a 6) - ↑(Atom (j + 6))) (↑(a 7) - ↑(Atom (j + 7))) (↑(a 8) - ↑(Atom (j + 8)))
  --> ⊢ (long)
  · rw [FChk_eq]; refine FChk2_spec hg hK h1 ?_
    simp [Det, Quad, (sg_abs _ _).sq]
  --> pq : PosQ 2 x y;  n1 : 1 ≤ 2;  n3 : 2 ≤ 3;  t : ℕ;  x✝ : t ∈ range (lNum l)
  --> h0 : 0 < Det 2 (↑(a 0 + Atom (j + 0) + lHeat (16 * l + 2 * t))) (↑(a 1 + Atom (j + 1) + lHeat (16 * l + 2 * t))) (↑(a 2 + Atom (j + 2) + lHeat (16 * l + 2 * t))) (↑(a 3 + Atom (j + 3)) - ↑4294967296) (↑(a 4 + Atom (j + 4)) - ↑4294967296) (↑(a 5 + Atom (j + 5)) - ↑4294967296)
  --> h1 : 0 ≤ Quad 2 (↑(a 0 + Atom (j + 0) + lHeat (16 * l + 2 * t))) (↑(a 1 + Atom (j + 1) + lHeat (16 * l + 2 * t))) (↑(a 2 + Atom (j + 2) + lHeat (16 * l + 2 * t))) (↑(a 3 + Atom (j + 3)) - ↑4294967296) (↑(a 4 + Atom (j + 4)) - ↑4294967296) (↑(a 5 + Atom (j + 5)) - ↑4294967296) (↑(a 6) - ↑(Atom (j + 6))) (↑(a 7) - ↑(Atom (j + 7))) (↑(a 8) - ↑(Atom (j + 8)))
  --> ⊢ (long)
  · exact term2_spec hg hK (sg_abs _ _) (sg_abs _ _) (sg_abs _ _) h0 h1
  --> pq : PosQ 3 x y;  n1 : 1 ≤ 3;  n3 : 3 ≤ 3;  t : ℕ;  x✝ : t ∈ range (lNum l)
  --> h0 : 0 < Det 3 (↑(a 0 + Atom (j + 0) + lHeat (16 * l + 2 * t))) (↑(a 1 + Atom (j + 1) + lHeat (16 * l + 2 * t))) (↑(a 2 + Atom (j + 2) + lHeat (16 * l + 2 * t))) (↑(a 3 + Atom (j + 3)) - ↑4294967296) (↑(a 4 + Atom (j + 4)) - ↑4294967296) (↑(a 5 + Atom (j + 5)) - ↑4294967296)
  --> h1 : 0 ≤ Quad 3 (↑(a 0 + Atom (j + 0) + lHeat (16 * l + 2 * t))) (↑(a 1 + Atom (j + 1) + lHeat (16 * l + 2 * t))) (↑(a 2 + Atom (j + 2) + lHeat (16 * l + 2 * t))) (↑(a 3 + Atom (j + 3)) - ↑4294967296) (↑(a 4 + Atom (j + 4)) - ↑4294967296) (↑(a 5 + Atom (j + 5)) - ↑4294967296) (↑(a 6) - ↑(Atom (j + 6))) (↑(a 7) - ↑(Atom (j + 7))) (↑(a 8) - ↑(Atom (j + 8)))
  --> ⊢ (long)
  · exact term3_spec hg hK (sg_abs _ _) (sg_abs _ _) (sg_abs _ _) (sg_abs _ _) (sg_abs _ _) (sg_abs _ _) h0 h1

theorem upper_spec {l} (hl : l < nList) (i) {t} (ht : t < 6) (s o m) (pq : ∀ j < m, PosQ (lDim l) (Rnd l i ∘ Mv t) (Rnd l (o + j))) :
    (-1) ^ s * ∑ j ∈ range m, WG l (Rnd l i ∘ Mv t) (Rnd l (o + j)) ≤ Upper l i t s o m := by
  obtain ⟨-, -, -, u0, -⟩ := FF.h.2.2.2.2.2.2.2.2.1 l hl
  --> u0 : 0 < lU l
  have f0 : 0 < unitF l := by unfold unitF Pw FourPi cPi; /-> ⊢ 0 < (4 * π) ^ lDim l * (lU l ^ lDim l * ↑(if lDim l = 3 then 262144 else 1)) * √((4 * π) ^ lDim l * (lU l ^ lDim l * ↑(if lDim l = 3 then 262144 else 1))) -/ positivity
  unfold Upper; extract_lets F O S u v
  --> F : ℝ;  O : ℕ;  S : ℕ → ℕ;  u v : ℕ
  --> ⊢ … ≤ if u < 2305843009213693952 ∧ v < 2305843009213693952 then F * Ex2 ↑O * (↑u - ↑v) else (-1) ^ s * ∑ j ∈ range m, Numerics.Exact l i t (o + j)
  split_ifs with c
  swap; /-> c : ¬(u < 2305843009213693952 ∧ v < 2305843009213693952)  ⊢ (-1) ^ s * ∑ j ∈ range m, WG l (Rnd l i ∘ Mv t) (Rnd l (o + j)) ≤ (-1) ^ s * ∑ j ∈ range m, Numerics.Exact l i t (o + j) -/ · simp only [exact_eq hl, le_rfl]
  --> c : u < 2305843009213693952 ∧ v < 2305843009213693952
  --> ⊢ (-1) ^ s * ∑ j ∈ range m, WG l (Rnd l i ∘ Mv t) (Rnd l (o + j)) ≤ F * Ex2 ↑O * (↑u - ↑v)
  have md : lMode l ≠ 2 := fun e => by simp [u, S, e] at c
  have mv : ∀ c < 9, Mv t c < 9 ∧ (Mv t c < 3 ↔ c < 3) ∧ (Mv t c < 6 ↔ c < 6) := by clear * - ht; revert t; /-> ⊢ ∀ {t : ℕ}, t < 6 → ∀ c < 9, Mv t c < 9 ∧ (Mv t c < 3 ↔ c < 3) ∧ (Mv t c < 6 ↔ c < 6) -/ decide +kernel
  have P := fun g hg j hj => pair_spec hl (g := g) hg O (10 * (o + j)) (fun c => Atom (10 * i + Mv t c)) _ _
    (fun c hc => by simp only [comp_apply, Rnd, mv c hc, if_true]) (fun c hc => by simp only [Rnd, hc, if_true]) (pq j hj)
  obtain ⟨w, hw, P⟩ : ∃ w : ℕ → ℝ, (∀ j, (-1) ^ s * WG l (Rnd l i ∘ Mv t) (Rnd l (o + j)) = F * Ex2 O * ((-1) ^ (s + Atom (10 * i + 9) + Atom (10 * (o + j) + 9)) * w j)) ∧
      ∀ g < 2, Dir g (S g) (∑ j ∈ range m, if (s + Atom (10 * i + 9) + Atom (10 * (o + j) + 9)) % 2 ≠ g then 0 else w j) := by
    have it : ∀ {p : Prop} [Decidable p] {g r v}, Dir g r v → Dir g (if p then 0 else r) (if p then 0 else v) := fun h => by split_ifs; /-> p✝ : Prop;  h : Dir g✝ r✝ v✝;  h✝ : p✝  ⊢ Dir g✝ 0 0 -/ exacts [by simp [Dir], h]
    refine ⟨_, fun j => ?_, fun g hg => by simp only [S, if_neg md, Sweep]; /-> g : ℕ;  hg : g < 2  ⊢ (long) -/ exact Dir.sum fun j hj => it (P g hg j (mem_range.1 hj))⟩
    --> j : ℕ  ⊢ (long)
    have r9 : ∀ i, Rnd l i 9 = (-1) ^ Atom (10 * i + 9) * Ex2 ((Atom (10 * i + 9) / 2 : ℕ) - 14073748835532800) := fun i => by
      --> pq : ∀ j < m, PosQ (lDim l) (Rnd l i✝ ∘ Mv t) (Rnd l (o + j))
      --> ⊢ Rnd l i 9 = (-1) ^ Atom (10 * i + 9) * Ex2 (↑(Atom (10 * i + 9) / 2) - 14073748835532800)
      rw [neg_one_pow_eq_pow_mod_two]; /-> ⊢ Rnd l i 9 = (-1) ^ (Atom (10 * i + 9) % 2) * Ex2 (↑(Atom (10 * i + 9) / 2) - 14073748835532800) -/ rcases Nat.mod_two_eq_zero_or_one (Atom (10 * i + 9)) with h | h <;> simp [Rnd, h]
    have : ∀ a b : ℝ, Ex2 (a - 14073748835532800) * Ex2 (b - 14073748835532800) = Ex2 (a - 42221246506598400) / unitF l * Ex2 O * (unitF l * Ex2 (b - O + 14073748835532800)) := fun a b => by
      --> a b : ℝ
      --> ⊢ Ex2 (a - 14073748835532800) * Ex2 (b - 14073748835532800) = Ex2 (a - 42221246506598400) / unitF l * Ex2 ↑O * (unitF l * Ex2 (b - ↑O + 14073748835532800))
      field_simp; simp only [← Ex2_add]; congr 1; /-> ⊢ a - 14073748835532800 + (b - 14073748835532800) = a - 42221246506598400 + ↑O + (b - ↑O + 14073748835532800) -/ ring
    rw [WG, show (Rnd l i ∘ Mv t) 9 = Rnd l i 9 from rfl, r9, r9, mul_mul_mul_comm, this, show F = _ / unitF l from rfl]; ring
  have p0 := P 0 two_pos c.1
  --> p0 : if 0 = 0 then (∑ j ∈ range m, if (s + Atom (10 * i + 9) + Atom (10 * (o + j) + 9)) % 2 ≠ 0 then 0 else w j) ≤ ↑(S 0) else ↑(S 0) ≤ ∑ j ∈ range m, if (s + Atom (10 * i + 9) + Atom (10 * (o + j) + 9)) % 2 ≠ 0 then 0 else w j
  have p1 := P 1 one_lt_two c.2
  --> p1 : if 1 = 0 then (∑ j ∈ range m, if (s + Atom (10 * i + 9) + Atom (10 * (o + j) + 9)) % 2 ≠ 1 then 0 else w j) ≤ ↑(S 1) else ↑(S 1) ≤ ∑ j ∈ range m, if (s + Atom (10 * i + 9) + Atom (10 * (o + j) + 9)) % 2 ≠ 1 then 0 else w j
  rw [mul_sum]; simp only [hw, ← mul_sum]
  --> ⊢ F * Ex2 ↑O * ∑ i_1 ∈ range m, (-1) ^ (s + Atom (10 * i + 9) + Atom (10 * (o + i_1) + 9)) * w i_1 ≤ F * Ex2 ↑O * (↑u - ↑v)
  refine mul_le_mul_of_nonneg_left (le_trans (le_of_eq ?_) (sub_le_sub p0 p1)) (mul_pos (div_pos (Ex2_pos _) f0) (Ex2_pos _)).le
  --> ⊢ … = (∑ j ∈ range m, if (s + Atom (10 * i + 9) + Atom (10 * (o + j) + 9)) % 2 ≠ 0 then 0 else w j) - ∑ j ∈ range m, if (s + Atom (10 * i + 9) + Atom (10 * (o + j) + 9)) % 2 ≠ 1 then 0 else w j
  rw [← sum_sub_distrib]; refine sum_congr rfl fun j _ => ?_
  --> j : ℕ;  x✝ : j ∈ range m
  --> ⊢ (-1) ^ … * w j = (if … ≠ 0 then 0 else w j) - if (s + Atom (10 * i + 9) + Atom (10 * (o + j) + 9)) % 2 ≠ 1 then 0 else w j
  rw [neg_one_pow_eq_pow_mod_two]; generalize s + _ + _ = k; /-> k : ℕ  ⊢ (-1) ^ (k % 2) * w j = (if k % 2 ≠ 0 then 0 else w j) - if k % 2 ≠ 1 then 0 else w j -/ rcases Nat.mod_two_eq_zero_or_one k with h | h <;> simp [h]
end SiO
end

set_option autoImplicit false
set_option synthInstance.maxSize 4000
noncomputable section
namespace SiO
open MeasureTheory Real Finset Function Filter Topology
variable {n : ℕ}

structure Row where
  (S ty d p f q g i j : ℕ)
deriving DecidableEq

def pc (n d j : ℕ) : ℕ := if j + 1 = n then d else if j < d then j else j + 1
def pcF (n d : ℕ) : Fin n → Fin n := rs n (pc n d)
lemma pc_bij (n d : ℕ) : Bijective (pcF n d) := Finite.injective_iff_bijective.1 fun a b h => by
  --> ⊢ a = b
  have e : ∀ a : Fin n, (pcF n d a : ℕ) = if pc n d a < n then pc n d a else a := fun a => by unfold pcF rs; /-> h : pcF n d a✝ = pcF n d b  ⊢ ↑(if h : pc n d ↑a < n then ⟨pc n d ↑a, h⟩ else a) = if pc n d ↑a < n then pc n d ↑a else ↑a -/ split_ifs <;> rfl
  have := congrArg Fin.val h
  --> this : ↑(pcF n d a) = ↑(pcF n d b)
  simp only [e, pc] at this; /-> this : (if (if ↑a + 1 = n then d else if ↑a < d then ↑a else ↑a + 1) < n then if ↑a + 1 = n then d else if ↑a < d then ↑a else ↑a + 1 else ↑a) = if (if ↑b + 1 = n then d else if ↑b < d then ↑b else ↑b + 1) < n then if ↑b + 1 = n then d else if ↑b < d then ↑b else ↑b + 1 else ↑b -/ split_ifs at this <;> omega
instance (d) (G : Fn n) [Nice G] : Nice (pm (pcF n d) G) := nice_pm (pc_bij n d).2 G
def tr (A : Fn 2) : Fn 2 := pm ![1, 0] A
lemma tr_bij : Bijective (![1, 0] : Fin 2 → Fin 2) := by decide
instance (A) [Nice A] : Nice (tr A) := nice_pm tr_bij.2 A
@[simp] lemma tr_tr (A) : tr (tr A) = A := by rw [tr, tr, pm_pm, show (![1, 0] ∘ ![1, 0] : Fin 2 → Fin 2) = id by decide]; /-> ⊢ pm id A = A -/ rfl
lemma tr_lin : Lin tr := pm_lin _
def uu (U : ℕ → Fn 2) (i j : ℕ) : Fn 2 := if i < j then U (2 ^ i + 2 ^ j) else tr (U (2 ^ i + 2 ^ j))
instance (U : ℕ → Fn 2) [∀ S, Nice (U S)] (i j) : Nice (uu U i j) := by unfold uu; /-> ⊢ Nice (if i < j then U (2 ^ i + 2 ^ j) else tr (U (2 ^ i + 2 ^ j))) -/ infer_instance

structure Ctx extends Orb where
  e : ℝ
  es : ℕ → ℝ

def Orb.eri (O : Orb) (p f q g : ℕ) : ℝ := cf (O.φ p * O.φ f) (O.φ q * O.φ g)

namespace Ctx
variable (C : Ctx)
def Lam (f q g : ℕ) (v : F1) : ℝ := if q = 3 then h1 (C.es f) v (C.φ f) else cf (v * C.φ f) (C.φ q * C.φ g)

def Fun (ty p f q g : ℕ) (T : (n : ℕ) → Fn n) (A : Fn 2) : ℝ :=
  match ty with
  | 0 => T 0 ![] * h1 C.e (C.φ p) (C.φ f)
  | 1 => T 0 ![] * C.eri p f q g
  | 2 => T 0 ![] * ww 0 1 (tp (C.φ p) (C.φ q)) A
  | 3 => C.Lam f q g (g1 (T 1))
  | 4 => ww 0 1 (tp (g1 (T 1)) (C.φ p)) A
  | 5 => C.Lam f q g ((sl 0).con A (T 1))
  | 6 => ww 0 1 (T 2) (tp (C.φ f) (C.φ g))
  | 7 => ww 0 1 (T 2) A
  | 8 => hh C.e 0 (T 2) A
  | 9 => h1 C.e (C.φ p) (C.φ f) * ip (T 2) A
  | 10 => C.eri p f q g * ip (T 2) A
  | 11 => ww 0 1 ((sl 1).ten (C.φ q) (T 2)) ((sl 1).ten (C.φ g) A)
  | 12 => ww 0 1 ((sl 0).ten (C.φ p) (T 2)) ((sl 1).ten (C.φ g) A)
  | 13 => C.Lam f q g ((sl 0).con (T 3) A)
  | 14 => ww 0 1 (T 3) ((sl 1).ten (C.φ g) A)
  | 15 => ww 0 1 ((sp _ _ h22).con (T 4) A) (tp (C.φ f) (C.φ g))
  | _ => 0

def sem (G : Fam) (U : ℕ → Fn 2) (r : Row) : ℝ := C.Fun r.ty r.p r.f r.q r.g (fun n => pm (pcF n r.d) (G r.S n)) (uu U r.i r.j)
end Ctx

def ls (f : Row → ℝ) (l : List (Row × ℤ)) : ℝ := (l.map fun r => r.2 * f r.1).sum
@[simp] lemma ls_nil (f) : ls f [] = 0 := rfl
lemma ls_cons (f r l) : ls f (r :: l) = r.2 * f r.1 + ls f l := List.sum_cons
lemma ls_app (f l l') : ls f (l ++ l') = ls f l + ls f l' := by simp [ls]
lemma ls_flat {α : Type} (f) (l : List α) (g : α → List (Row × ℤ)) : ls f (l.flatMap g) = (l.map fun a => ls f (g a)).sum := by
  induction l <;> simp_all [ls_app]

lemma ls_filter (f : Row → ℝ) (p : Row → Bool) (l : List (Row × ℤ)) : ls f (l.filter fun r => p r.1) = ls (fun r => if p r then f r else 0) l := by
  induction l with
  --> ⊢ ls f (List.filter (fun r => p r.1) []) = ls (fun r => if p r = true then f r else 0) []
  | nil => rfl
  --> a : Row × ℤ
  --> ih : ls f (List.filter (fun r => p r.1) l) = ls (fun r => if p r = true then f r else 0) l
  --> ⊢ ls f (List.filter (fun r => p r.1) (a :: l)) = ls (fun r => if p r = true then f r else 0) (a :: l)
  | cons a l ih => by_cases h : p a.1 <;> simp [h, ls_cons, ih]

def Row.key (r : Row) : ℕ := r.S + 16 * (r.ty + 32 * (r.d + 4 * (r.p + 4 * (r.f + 4 * (r.q + 4 * (r.g + 4 * (r.i + 4 * r.j)))))))
def frc {α : Type} (k : ℕ) (f : ℕ → α) : α := match k with | 0 => f 0 | n + 1 => f (n + 1)
lemma frc_eq {α : Type} (k) (f : ℕ → α) : frc k f = f k := by cases k <;> rfl
def zchk : ℕ → List (ℕ × Row × ℤ) → Bool
  | _, [] => true
  | 0, a :: l => l.all (fun b => b.2.1 = a.2.1) && a.2.2 + (l.map (·.2.2)).sum = 0
  | b + 1, a :: l => zchk b ((a :: l).filter fun a => Nat.beq (a.1 / 2 ^ b % 2) 0) && zchk b ((a :: l).filter fun a => !Nat.beq (a.1 / 2 ^ b % 2) 0)
def same (l l' : List (Row × ℤ)) : Bool := zchk 23 ((l ++ l'.map fun r => (r.1, -r.2)).map fun r => frc r.1.key fun k => (k, r))

lemma zchk_ok (f b l) (h : zchk b l) : ls f (l.map (·.2)) = 0 := by
  induction b generalizing l with
  | zero =>
    --> h : zchk 0 l = true
    rcases l with _ | ⟨a, l⟩
    --> h : zchk 0 [] = true  ⊢ ls f (List.map (fun x => x.2) []) = 0
    · rfl
    --> a : ℕ × Row × ℤ;  h : zchk 0 (a :: l) = true  ⊢ ls f (List.map (fun x => x.2) (a :: l)) = 0
    simp only [zchk, Bool.and_eq_true, List.all_eq_true, decide_eq_true_eq] at h
    --> h : (∀ x ∈ l, x.2.1 = a.2.1) ∧ a.2.2 + (List.map (fun x => x.2.2) l).sum = 0
    have : ls f (l.map (·.2)) = ((l.map (·.2.2)).sum : ℤ) * f a.2.1 := by
      replace h := h.1
      --> h : ∀ x ∈ l, x.2.1 = a.2.1
      induction l with
      --> h : ∀ x ∈ [], x.2.1 = a.2.1
      --> ⊢ ls f (List.map (fun x => x.2) []) = ↑(List.map (fun x => x.2.2) []).sum * f a.2.1
      | nil => simp
      --> b : ℕ × Row × ℤ
      --> ih : (∀ x ∈ l, x.2.1 = a.2.1) → ls f (List.map (fun x => x.2) l) = ↑(List.map (fun x => x.2.2) l).sum * f a.2.1
      --> h : ∀ x ∈ b :: l, x.2.1 = a.2.1
      --> ⊢ ls f (List.map (fun x => x.2) (b :: l)) = ↑(List.map (fun x => x.2.2) (b :: l)).sum * f a.2.1
      | cons b l ih => rw [List.map_cons, ls_cons, ih fun x hx => h x (by simp [hx]), h b (by simp)]; simp; /-> ⊢ ↑b.2.2 * f a.2.1 + (List.map (Int.cast ∘ fun x => x.2.2) l).sum * f a.2.1 = (↑b.2.2 + (List.map (Int.cast ∘ fun x => x.2.2) l).sum) * f a.2.1 -/ ring
    rw [List.map_cons, ls_cons, this, ← add_mul, ← Int.cast_add, h.2]; /-> ⊢ ↑0 * f a.2.1 = 0 -/ simp
  | succ b ih =>
    --> ih : ∀ (l : List (ℕ × Row × ℤ)), zchk b l = true → ls f (List.map (fun x => x.2) l) = 0
    --> h : zchk (b + 1) l = true
    rcases l with _ | ⟨a, l⟩
    --> h : zchk (b + 1) [] = true  ⊢ ls f (List.map (fun x => x.2) []) = 0
    · rfl
    --> a : ℕ × Row × ℤ;  h : zchk (b + 1) (a :: l) = true  ⊢ ls f (List.map (fun x => x.2) (a :: l)) = 0
    rw [zchk, Bool.and_eq_true] at h
    --> h : zchk b (List.filter (fun a => (a.1 / 2 ^ b % 2).beq 0) (a :: l)) = true ∧ zchk b (List.filter (fun a => !(a.1 / 2 ^ b % 2).beq 0) (a :: l)) = true
    have := congrArg₂ (· + ·) (ih _ h.1) (ih _ h.2)
    --> this : ls f (List.map (fun x => x.2) (List.filter (fun a => (a.1 / 2 ^ b % 2).beq 0) (a :: l))) + ls f (List.map (fun x => x.2) (List.filter (fun a => !(a.1 / 2 ^ b % 2).beq 0) (a :: l))) = 0 + 0
    simp only [← ls_app, ← List.map_append, add_zero] at this
    --> this : ls f (List.map (fun x => x.2) (List.filter (fun a => (a.1 / 2 ^ b % 2).beq 0) (a :: l) ++ List.filter (fun a => !(a.1 / 2 ^ b % 2).beq 0) (a :: l))) = 0
    exact (((List.filter_append_perm _ _).map _).map _).sum_eq.symm.trans this

lemma same_ok {l l'} (h : same l l') (f) : ls f l = ls f l' := by
  have := zchk_ok f _ _ h
  --> this : ls f (List.map (fun x => x.2) (List.map (fun r => frc r.1.key fun k => (k, r)) (l ++ List.map (fun r => (r.1, -r.2)) l'))) = 0
  simp only [frc_eq, List.map_map, comp_def, List.map_id', ls_app] at this
  --> this : ls f l + ls f (List.map (fun r => (r.1, -r.2)) l') = 0
  have e : ∀ l : List (Row × ℤ), ls f (l.map fun r => (r.1, -r.2)) = -ls f l := fun l => by induction l <;> simp_all [ls_cons]; /-> head✝ : Row × ℤ;  tail_ih✝ : ls f (List.map (fun r => (r.1, -r.2)) tail✝) = -ls f tail✝  ⊢ -(↑head✝.2 * f head✝.1) + -ls f tail✝ = -ls f tail✝ + -(↑head✝.2 * f head✝.1) -/ ring
  rw [e] at this; /-> this : ls f l + -ls f l' = 0 -/ linarith

def pos (i j k : Fin 4) (s : Fin 4) : Fin 4 := if s = i then 0 else if s = j then 1 else if s = k then 2 else 3
def dOf (ρ : Fin 4 → Fin 4) (op : Fin n → Fin 4) : ℕ := ((List.finRange n).find? fun j => op j = ρ 3).elim (n - 1) (·.1)
def spec (ρ : Fin 4 → Fin 4) (L : Fin 4 → Lb) (op : Fin n → Fin 4) (S d t : ℕ) : Bool :=
  [0, 1, 2, 3].all (fun s => L (ρ (pr 4 t s)) = lamS S s) && (List.finRange n).all fun j => ρ (pr 4 t (hs S n j)) = op (pcF n d j)
def tOf (ρ : Fin 4 → Fin 4) (L : Fin 4 → Lb) (op : Fin n → Fin 4) : Option ℕ :=
  frc (secOf (L ∘ ρ)) fun S => frc (dOf ρ op) fun d => [0, 1, 2, 3, 4, 5].find? (spec ρ L op S d)
def chk (ρ : Fin 4 → Fin 4) (L : Fin 4 → Lb) (op : Fin n → Fin 4) : Bool :=
  [0, 1, 2, 3].all (fun s => (labl s).elem (L (ρ s))) && (dup (L ∘ ρ) || (tOf ρ L op).isSome && dim (secOf (L ∘ ρ)) == n)
def mkR (ρ : Fin 4 → Fin 4) (L : Fin 4 → Lb) (op : Fin n → Fin 4) (ty p f q g a b : ℕ) : Bool × Row × ℤ :=
  (chk ρ L op, ⟨secOf (L ∘ ρ), ty, dOf ρ op, p, f, q, g, a, b⟩, if dup (L ∘ ρ) then 0 else (-1) ^ (tOf ρ L op).getD 0)

def Orb.br (O : Orb) (L : Fin 4 → Lb) (G : Fn n) (op : Fin n → Fin 4) : Fn 4 := fun x => G (fun j => x (op j)) * ∏ p, O.fo (L p) (x p)

lemma mk_sem (C : Ctx) {F G} [Nice F] [∀ S n, Nice (G S n)] (rep : C.Rep F G) (U) {ρ L} {op : Fin n → Fin 4} (hρ : Bijective ρ) {ty p f q g a b}
    {Q} (hQ : Bil Q) (K) [Nice K] (hc : (mkR ρ L op ty p f q g a b).1)
    (h : ∀ (T : (n : ℕ) → Fn n) [∀ n, Nice (T n)], Nice (C.br L (T n) op) → Q (C.br L (T n) op) K = C.Fun ty p f q g T (uu U a b)) :
    Q (pm ρ (C.sec (L ∘ ρ) F)) K = (mkR ρ L op ty p f q g a b).2.2 * C.sem G U (mkR ρ L op ty p f q g a b).2.1 := by
  have m4 : ∀ s : Fin 4, s ∈ [0, 1, 2, 3] := by decide
  simp only [mkR, chk, Bool.and_eq_true, List.all_eq_true, m4, true_implies, Bool.or_eq_true, beq_iff_eq] at hc ⊢
  --> hc : (∀ (x : Fin 4), List.elem (L (ρ x)) (labl x) = true) ∧ (dup (L ∘ ρ) = true ∨ (tOf ρ L op).isSome = true ∧ dim (secOf (L ∘ ρ)) = n)
  --> ⊢ Q (pm ρ (C.sec (L ∘ ρ) F)) K = ↑(if dup (L ∘ ρ) = true then 0 else (-1) ^ (tOf ρ L op).getD 0) * C.sem G U { S := secOf (L ∘ ρ), ty := ty, d := dOf ρ op, p := p, f := f, q := q, g := g, i := a, j := b }
  by_cases d : dup (L ∘ ρ)
  --> d : dup (L ∘ ρ) = true
  · rw [C.sec_dup rep.1 (L := L ∘ ρ) (fun i => List.mem_of_elem_eq_true (hc.1 i)) d, (pm_lin _).zero, (hQ.l K).zero]; /-> ⊢ 0 = ↑(if dup (L ∘ ρ) = true then 0 else (-1) ^ (tOf ρ L op).getD 0) * C.sem G U { S := secOf (L ∘ ρ), ty := ty, d := dOf ρ op, p := p, f := f, q := q, g := g, i := a, j := b } -/ simp [d]
  --> d : ¬dup (L ∘ ρ) = true
  obtain ⟨h1, rfl⟩ := hc.2.resolve_left d
  --> op : Fin (dim (secOf (L ∘ ρ))) → Fin 4
  --> h : ∀ (T : (n : ℕ) → Cf n → ℝ) [∀ (n : ℕ), Nice (T n)], Nice (C.br L (T (dim (secOf (L ∘ ρ)))) op) → Q (C.br L (T (dim (secOf (L ∘ ρ)))) op) K = C.Fun ty p f q g T (uu U a b)
  --> hc : … ∧ (dup (L ∘ ρ) = true ∨ (tOf ρ L op).isSome = true ∧ dim (secOf (L ∘ ρ)) = dim (secOf (L ∘ ρ)))
  --> h1 : (tOf ρ L op).isSome = true
  obtain ⟨t, ht⟩ := Option.isSome_iff_exists.1 h1
  --> t : ℕ;  ht : tOf ρ L op = some t
  rw [ht, if_neg d]
  --> ⊢ Q (pm ρ (C.sec (L ∘ ρ) F)) K = ↑((-1) ^ (some t).getD 0) * …
  simp only [tOf, frc_eq] at ht
  --> ht : List.find? (spec ρ L op (secOf (L ∘ ρ)) (dOf ρ op)) [0, 1, 2, 3, 4, 5] = some t
  have t6 : t < 6 := by have := List.mem_of_find?_eq_some ht; simp at this; /-> this : t = 0 ∨ t = 1 ∨ t = 2 ∨ t = 3 ∨ t = 4 ∨ t = 5 -/ omega
  have sp := List.find?_some ht
  --> sp : spec ρ L op (secOf (L ∘ ρ)) (dOf ρ op) t = true
  simp only [spec, Bool.and_eq_true, List.all_eq_true, m4, true_implies, decide_eq_true_eq, List.mem_finRange] at sp
  --> sp : (∀ (x : Fin 4), L (ρ (pr 4 t x)) = lamS (secOf (L ∘ ρ)) x) ∧ ∀ (x : Fin (dim (secOf (L ∘ ρ)))), ρ (pr 4 t (hs (secOf (L ∘ ρ)) (dim (secOf (L ∘ ρ))) x)) = op (pcF (dim (secOf (L ∘ ρ))) (dOf ρ op) x)
  have S16 : secOf (L ∘ ρ) < 16 := by unfold secOf; /-> ⊢ 15 - (List.map (fun k => Option.elim ((L ∘ ρ) k) 0 fun m => 2 ^ ↑m) [0, 1, 2, 3]).sum < 16 -/ omega
  have e : pm ρ (pm (pr 4 t) (C.sec (lamS (secOf (L ∘ ρ))) F)) = C.br L (pm (pcF _ (dOf ρ op)) (G (secOf (L ∘ ρ)) _)) op := by
    rw [rep.2 _ S16]; ext x; simp only [pm, Orb.mkF, Orb.br, sp.2, ← sp.1]; congr 1
    --> x : Cf 4  ⊢ ∏ x_1, C.fo (L (ρ (pr 4 t x_1))) (x (ρ (pr 4 t x_1))) = ∏ p, C.fo (L p) (x p)
    exact (hρ.comp (pr_bij t t6)).prod_comp fun p => C.fo (L p) (x p)
  --> e : pm ρ (pm (pr 4 t) (C.sec (lamS (secOf (L ∘ ρ))) F)) = C.br L (pm (pcF (dim (secOf (L ∘ ρ))) (dOf ρ op)) (G (secOf (L ∘ ρ)) (dim (secOf (L ∘ ρ))))) op
  have nb : Nice (C.br L (pm (pcF _ (dOf ρ op)) (G (secOf (L ∘ ρ)) _)) op) := e ▸ nice_pm (f := nice_pm (pr_bij t t6).2 _) hρ.2 _
  --> nb : Nice (C.br L (pm (pcF (dim (secOf (L ∘ ρ))) (dOf ρ op)) (G (secOf (L ∘ ρ)) (dim (secOf (L ∘ ρ))))) op)
  rw [C.sec_asym rep.1 t6, show (L ∘ ρ) ∘ pr 4 t = _ from funext sp.1, (pm_lin _).smul, e, hQ.smull,
    h (fun n => pm (pcF n (dOf ρ op)) (G (secOf (L ∘ ρ)) n)) nb]
  --> ⊢ (-1) ^ t * C.Fun ty p f q g (fun n => pm (pcF n (dOf ρ op)) (G (secOf (L ∘ ρ)) n)) (uu U a b) = …
  simp [Ctx.sem]

lemma eta1 (x : Cf 1) : x = ![x 0] := by ext1 i; fin_cases i <;> rfl
lemma eta2 (x : Cf 2) : x = ![x 0, x 1] := by ext1 i; fin_cases i <;> rfl
lemma eta3 (x : Cf 3) : x = ![x 0, x 1, x 2] := by ext1 i; fin_cases i <;> rfl
lemma cur0 (G : Fn 0) : ∃ g, ∀ x, G x = g := ⟨G 0, fun x => congrArg G (Subsingleton.elim _ _)⟩
lemma cur1 (G : Fn 1) : ∃ g : F1, ∀ x, G x = g (x 0) := ⟨fun a => G ![a], fun x => congrArg G (eta1 x)⟩
lemma cur2 (G : Fn 2) : ∃ g : Space → F1, ∀ x, G x = g (x 0) (x 1) := ⟨fun a b => G ![a, b], fun x => congrArg G (eta2 x)⟩
lemma cur3 (G : Fn 3) : ∃ g : Space → Space → F1, ∀ x, G x = g (x 0) (x 1) (x 2) := ⟨fun a b c => G ![a, b, c], fun x => congrArg G (eta3 x)⟩

section std
variable {O : Orb} {F K : Fn 4}
lemma red3 (l : ℕ) (B B' : Fn 3) [Nice B] [Nice B'] (h : ∀ x, F x = B ![x 0, x 1, x 2] * O.φ l (x 3) ∧ K x = B' ![x 0, x 1, x 2] * O.φ l (x 3)) :
    ww 0 1 F K = ww 0 1 B B' ∧ ∀ e, hh e 0 F K = hh e 0 B B' := by
  have e : ∀ (B : Fn 3) x, B ![x 0, x 1, x 2] * O.φ l (x 3) = (sl 3).sw.ten B (O.φ l) x := fun B x => congrArg (B · * _) (eta3 ((sl 3).q x)).symm
  simp only [e] at h
  --> h : ∀ (x : Cf 4), F x = (sl 3).sw.ten B (O.φ l) x ∧ K x = (sl 3).sw.ten B' (O.φ l) x
  rw [funext fun x => (h x).1, funext fun x => (h x).2]
  --> ⊢ ww 0 1 ((sl 3).sw.ten B (O.φ l)) ((sl 3).sw.ten B' (O.φ l)) = ww 0 1 B B' ∧ ∀ (e : ℝ), hh e 0 ((sl 3).sw.ten B (O.φ l)) ((sl 3).sw.ten B' (O.φ l)) = hh e 0 B B'
  exact ⟨((sub_sl 3).ww_ten _ _ _ _ 0 1 (by decide)).trans (by rw [O.one, one_mul]), fun e => ((sub_sl 3).hh_ten _ _ _ _ e 0).trans (by rw [O.one, one_mul])⟩

lemma ten22 (B A : Fn 2) (x : Cf 4) : B ![x 0, x 1] * A ![x 2, x 3] = (sp _ _ h22).ten B A x :=
  congrArg₂ (B · * A ·) (eta2 ((sp _ _ h22).p x)).symm (eta2 ((sp _ _ h22).q x)).symm

lemma red22 (B B' A A' : Fn 2) [Nice B] [Nice B'] [Nice A] [Nice A'] (h : ∀ x, F x = B ![x 0, x 1] * A ![x 2, x 3] ∧ K x = B' ![x 0, x 1] * A' ![x 2, x 3]) :
    ww 0 1 F K = ip A A' * ww 0 1 B B' ∧ ∀ e, hh e 0 F K = ip A A' * hh e 0 B B' := by
  simp only [ten22] at h
  --> h : ∀ (x : Cf 4), F x = (sp ![0, 1] ![2, 3] h22).ten B A x ∧ K x = (sp ![0, 1] ![2, 3] h22).ten B' A' x
  rw [funext fun x => (h x).1, funext fun x => (h x).2]
  --> ⊢ ww 0 1 ((sp ![0, 1] ![2, 3] h22).ten B A) ((sp ![0, 1] ![2, 3] h22).ten B' A') = ip A A' * ww 0 1 B B' ∧ ∀ (e : ℝ), hh e 0 ((sp ![0, 1] ![2, 3] h22).ten B A) ((sp ![0, 1] ![2, 3] h22).ten B' A') = ip A A' * hh e 0 B B'
  exact ⟨(sub_sp _ _ h22).ww_ten _ _ _ _ 0 1 (by decide), fun e => (sub_sp _ _ h22).hh_ten _ _ _ _ e 0⟩

lemma red2 (k l : ℕ) (B B' : Fn 2) [Nice B] [Nice B'] (h : ∀ x, F x = B ![x 0, x 1] * (O.φ k (x 2) * O.φ l (x 3)) ∧ K x = B' ![x 0, x 1] * (O.φ k (x 2) * O.φ l (x 3))) :
    ww 0 1 F K = ww 0 1 B B' ∧ ∀ e, hh e 0 F K = hh e 0 B B' := by
  simpa only [ip_tp, O.one, one_mul] using red22 B B' (tp (O.φ k) (O.φ l)) (tp (O.φ k) (O.φ l)) h

lemma ww_flip (F K : Fn 4) : ww 0 1 F K = ww 0 1 (pm ![1, 0, 2, 3] F : Fn 4) (pm ![1, 0, 2, 3] K) := by
  rw [← ww_pm (σ := ![1, 0, 2, 3]) (by decide), ww_comm]; /-> ⊢ ww (![1, 0, 2, 3] 1) (![1, 0, 2, 3] 0) (pm ![1, 0, 2, 3] F) (pm ![1, 0, 2, 3] K) = … -/ rfl

lemma std13 (G : Fn 3) (A : Fn 2) (f q g : F1) [Nice G] [Nice A] [Nice f] [Nice g] [Nice q]
    (h : ∀ x, F x = (sl 1).ten q G x ∧ K x = tp f g ![x 0, x 1] * A ![x 2, x 3]) : ww 0 1 F K = cf ((sl 0).con G A * f) (q * g) := by
  simp only [ten22] at h
  --> h : ∀ (x : Cf 4), F x = (sl 1).ten q G x ∧ K x = (sp ![0, 1] ![2, 3] h22).ten (tp f g) A x
  rw [funext fun x => (h x).1, funext fun x => (h x).2, ← ww_tp]
  --> ⊢ ww 0 1 ((sl 1).ten q G) ((sp ![0, 1] ![2, 3] h22).ten (tp f g) A) = ww 0 1 (tp ((sl 0).con G A) q) (tp f g)
  refine ((sub_sp _ _ h22).ww_adj _ _ _ 0 1 (by decide)).trans ?_
  --> ⊢ ww 0 1 ((sp ![0, 1] ![2, 3] h22).con ((sl 1).ten q G) A) (tp f g) = ww 0 1 (tp ((sl 0).con G A) q) (tp f g)
  congr 1; ext y; simp only [tp, Spl.con, ← integral_mul_const]; congr 1; ext z
  --> y : Cf (Nat.succ 1);  z : Cf (Nat.succ 0).succ
  --> ⊢ (sl 1).ten q G ((sp ![0, 1] ![2, 3] h22).j y z) * A z = G ((sl 0).j (y 0) z) * A z * q (y 1)
  have a := congrFun ((sp _ _ h22).pj y z)
  --> a : ∀ (a : Fin (Nat.succ 1)), (sp ![0, 1] ![2, 3] h22).p ((sp ![0, 1] ![2, 3] h22).j y z) a = y a
  have b := congrFun ((sp _ _ h22).qj y z)
  --> b : ∀ (a : Fin (Nat.succ 0).succ), (sp ![0, 1] ![2, 3] h22).q ((sp ![0, 1] ![2, 3] h22).j y z) a = z a
  generalize (sp _ _ h22).j y z = x at a b
  --> x : Cf 4;  a : ∀ (a : Fin (Nat.succ 1)), (sp ![0, 1] ![2, 3] h22).p x a = y a
  --> b : ∀ (a : Fin (Nat.succ 0).succ), (sp ![0, 1] ![2, 3] h22).q x a = z a
  --> ⊢ (sl 1).ten q G x * A z = G ((sl 0).j (y 0) z) * A z * q (y 1)
  obtain ⟨g, hg⟩ := cur3 G
  --> h : ∀ (x : Cf 4), F x = (sl 1).ten q G x ∧ K x = (sp ![0, 1] ![2, 3] h22).ten (tp f g✝) A x
  --> g : Space → Space → Space → ℝ;  hg : ∀ (x : Cf 3), G x = g (x 0) (x 1) (x 2)
  simp [sp, Fin.forall_fin_two] at a b
  --> a : x 0 = y 0 ∧ x 1 = y 1;  b : x 2 = z 0 ∧ x 3 = z 1
  simp only [Spl.ten, hg]; change q (x 1) * g (x 0) (x 2) (x 3) * _ = g (y 0) (z 0) (z 1) * _ * _
  --> ⊢ q (x 1) * g (x 0) (x 2) (x 3) * A z = g (y 0) (z 0) (z 1) * A z * q (y 1)
  simp only [a, b]; /-> ⊢ q (y 1) * g (y 0) (z 0) (z 1) * A z = g (y 0) (z 0) (z 1) * A z * q (y 1) -/ ring

lemma std5 (G : Fn 1) (A : Fn 2) (p q g : F1) [Nice G] [Nice A] [Nice p] [Nice g] [Nice q] :
    ww 0 1 ((sl 2).sw.ten (tp p q) (g1 G)) ((sl 1).ten g A) = cf ((sl 0).con A G * p) (q * g) := by
  rw [(ww_bil (by decide)).symm, mul_comm q, ← ww_tp]
  --> ⊢ ww 0 1 ((sl 1).ten g A) ((sl 2).sw.ten (tp p q) (g1 G)) = ww 0 1 (tp ((sl 0).con A G) g) (tp p q)
  refine ((sub_sl 2).ww_adj _ _ _ 0 1 (by decide)).trans ?_
  --> ⊢ ww 0 1 ((sl 2).sw.con ((sl 1).ten g A) (g1 G)) (tp p q) = ww 0 1 (tp ((sl 0).con A G) g) (tp p q)
  congr 1; ext y; simp only [tp, Spl.con, ← integral_mul_const]; rw [← int_f1]; congr 1; ext z
  --> y : Cf 2;  z : Cf 1
  --> ⊢ (sl 1).ten g A ((sl 2).sw.j y (z 0)) * g1 G (z 0) = A ((sl 0).j (y 0) z) * G z * g (y 1)
  obtain ⟨a, ha⟩ := cur2 A
  --> a : Space → Space → ℝ;  ha : ∀ (x : Cf 2), A x = a (x 0) (x 1)
  obtain ⟨b, hb⟩ := cur1 G
  --> b : Space → ℝ;  hb : ∀ (x : Cf 1), G x = b (x 0)
  simp only [Spl.ten, ha, hb, g1]; change g (y 1) * a (y 0) (z 0) * _ = a (y 0) (z 0) * _ * _; /-> ⊢ g (y 1) * a (y 0) (z 0) * b (z 0) = a (y 0) (z 0) * b (z 0) * g (y 1) -/ ring
end std

def om (m : Fin 4) : ℕ := min m 2
lemma om_ne (m) : om m ≠ 3 := by unfold om; /-> ⊢ min (↑m) 2 ≠ 3 -/ omega

def rowH (c : ℕ) (i j k l : Fin 4) (o : Lb) : Bool × Row × ℤ :=
  match c, o with
  | 0, none => mkR (pos i j k) ![none, some j, some k, some l] ![0] 3 0 (om i) 3 0 0 0
  | 0, some m => mkR (pos i j k) ![some m, some j, some k, some l] ![] 0 (om m) (om i) 0 0 0 0
  | 1, none => mkR (pos i j k) ![none, none, some k, some l] ![0, 1] 8 0 0 0 0 i j
  | 1, some m => mkR (pos i j k) ![some m, none, some k, some l] ![1] 5 0 (om m) 3 0 i j
  | _, none => mkR (pos i j k) ![none, none, none, some l] ![0, 1, 2] 13 0 (om i) 3 0 j k
  | _, some m => mkR (pos i j k) ![some m, none, none, some l] ![1, 2] 9 (om m) (om i) 0 0 j k

def rowW (c : ℕ) (i j k l : Fin 4) (o p : Lb) : Bool × Row × ℤ :=
  match c, o, p with
  | 0, none, none => mkR (pos i j k) ![none, none, some k, some l] ![0, 1] 6 0 (om i) 0 (om j) 0 0
  | 0, none, some n => mkR (pos i j k) ![none, some n, some k, some l] ![0] 3 0 (om i) (om n) (om j) 0 0
  | 0, some m, none => mkR (pos i j k) ![some m, none, some k, some l] ![1] 3 0 (om j) (om m) (om i) 0 0
  | 0, some m, some n => mkR (pos i j k) ![some m, some n, some k, some l] ![] 1 (om m) (om i) (om n) (om j) 0 0
  | 1, none, none => mkR (pos i j k) ![none, none, some k, some l] ![0, 1] 7 0 0 0 0 i j
  | 1, none, some n => mkR (pos i j k) ![none, some n, some k, some l] ![0] 4 (om n) 0 0 0 i j
  | 1, some m, none => mkR (pos i j k) ![some m, none, some k, some l] ![1] 4 (om m) 0 0 0 j i
  | 1, some m, some n => mkR (pos i j k) ![some m, some n, some k, some l] ![] 2 (om m) 0 (om n) 0 i j
  | 3, none, none => mkR (pos i j k) ![none, none, none, some l] ![0, 1, 2] 14 0 0 0 (om j) i k
  | 3, none, some n => mkR (pos i j k) ![none, some n, none, some l] ![0, 2] 11 0 0 (om n) (om j) i k
  | 3, some m, none => mkR (pos i j k) ![some m, none, none, some l] ![1, 2] 12 (om m) 0 0 (om j) i k
  | 3, some m, some n => mkR (pos i j k) ![some m, some n, none, some l] ![2] 5 0 (om m) (om n) (om j) i k
  | _, none, none => mkR (pos i j k) ![none, none, none, none] id 15 0 (om i) 0 (om j) k l
  | _, none, some n => mkR (pos i j k) ![none, some n, none, none] ![0, 2, 3] 13 0 (om i) (om n) (om j) k l
  | _, some m, none => mkR (pos i j k) ![some m, none, none, none] ![1, 2, 3] 13 0 (om j) (om m) (om i) k l
  | _, some m, some n => mkR (pos i j k) ![some m, some n, none, none] ![2, 3] 10 (om m) (om i) (om n) (om j) k l

def kS (c : ℕ) (i j k l : Fin 4) : ℕ := match c with | 0 => 0 | 1 => 2 ^ i.1 + 2 ^ j.1 | 2 => 2 ^ j.1 + 2 ^ k.1 | 3 => 2 ^ i.1 + 2 ^ k.1 | _ => 2 ^ k.1 + 2 ^ l.1
def kL (c : ℕ) (i j k l : Fin 4) : Fin 4 → Lb := match c with
  | 0 => ![some i, some j, some k, some l] | 1 => ![none, none, some k, some l] | 2 => ![some i, none, none, some l]
  | 3 => ![none, some j, none, some l] | _ => ![some i, some j, none, none]
def Orb.kF (O : Orb) (U : ℕ → Fn 2) (c : ℕ) (i j k l : Fin 4) (x : Cf 4) : ℝ := match c with
  | 0 => O.φ i (x 0) * O.φ j (x 1) * O.φ k (x 2) * O.φ l (x 3)
  | 1 => uu U i j ![x 0, x 1] * O.φ k (x 2) * O.φ l (x 3)
  | 2 => uu U j k ![x 1, x 2] * O.φ i (x 0) * O.φ l (x 3)
  | 3 => uu U i k ![x 0, x 2] * O.φ j (x 1) * O.φ l (x 3)
  | _ => uu U k l ![x 2, x 3] * O.φ i (x 0) * O.φ j (x 1)
def fam (U : ℕ → Fn 2) : Fam := fun S n => match n with | 0 => 1 | 2 => U S | _ => 0
instance (G : Fn 0) : Nice G := by
  obtain ⟨g, h⟩ := cur0 G
  --> g : ℝ;  h : ∀ (x : Cf 0), G x = g
  exact Nice.congr ⟨(Dec.const g).scale 1 one_pos fun x => by simp [Subsingleton.elim x 0]⟩ h
instance (U : ℕ → Fn 2) [∀ S, Nice (U S)] (S n) : Nice (fam U S n) := by unfold fam; /-> ⊢ Nice (match (motive := (n : ℕ) → Cf n → ℝ) n with | 0 => 1 | 2 => U S | x => 0) -/ split <;> infer_instance
def Orb.KS (O : Orb) (U : ℕ → Fn 2) (S : ℕ) : Fn 4 := if S < 16 then O.mkF S (fam U S (dim S)) else 0
instance (O : Orb) (U : ℕ → Fn 2) [∀ S, Nice (U S)] (S) : Nice (O.KS U S) := by
  unfold Orb.KS; split_ifs with h; /-> h : S < 16  ⊢ Nice (O.mkF S (fam U S (dim S))) -/ exacts [O.nice_mkF h _, inferInstance]

lemma pos_ok : ∀ i j k l : Fin 4, [i, j, k, l].Nodup → Bijective (pos i j k) ∧ Bijective ![i, j, k, l] ∧
    pos i j k i = 0 ∧ pos i j k j = 1 ∧ pos i j k k = 2 ∧ pos i j k l = 3 := by decide +kernel

lemma Orb.KS_pm (O : Orb) (U) {c} (hc : c < 5) {i j k l : Fin 4} (h : [i, j, k, l].Nodup) : pm (pos i j k) (O.KS U (kS c i j k l)) = O.kF U c i j k l := by
  have two : ∀ i j k l : Fin 4, [i, j, k, l].Nodup → ∀ x, O.KS U (2 ^ i.1 + 2 ^ j.1) x = uu U i j ![x i, x j] * O.φ k (x k) * O.φ l (x l) := fun i j k l h x => by
    --> h✝ : [i✝, j✝, k✝, l✝].Nodup;  x : Cf 4
    --> ⊢ O.KS U (2 ^ ↑i + 2 ^ ↑j) x = uu U ↑i ↑j ![x i, x j] * O.φ (↑k) (x k) * O.φ (↑l) (x l)
    obtain ⟨a, b, c, d⟩ : 2 ^ i.1 + 2 ^ j.1 < 16 ∧ dim (2 ^ i.1 + 2 ^ j.1) = 2 ∧ (∀ p, lamS (2 ^ i.1 + 2 ^ j.1) (![i, j, k, l] p) = ![none, none, some k, some l] p) ∧
        hs (2 ^ i.1 + 2 ^ j.1) 2 = if i.1 < j then ![i, j] else ![j, i] := by revert i j k l; /-> ⊢ ∀ (i j k l : Fin 4), [i, j, k, l].Nodup → … -/ decide +kernel
    rw [Orb.KS, if_pos a, b, Orb.mkF, d, ← (pos_ok i j k l h).2.1.prod_comp, uu]
    --> ⊢ (fam U (2 ^ ↑i + 2 ^ ↑j) 2 fun j_1 => x ((if ↑i < ↑j then ![i, j] else ![j, i]) j_1)) * ∏ i_1, O.fo (lamS (2 ^ ↑i + 2 ^ ↑j) (![i, j, k, l] i_1)) (x (![i, j, k, l] i_1)) = (if ↑i < ↑j then U (2 ^ ↑i + 2 ^ ↑j) else tr (U (2 ^ ↑i + 2 ^ ↑j))) ![x i, x j] * O.φ (↑k) (x k) * O.φ (↑l) (x l)
    obtain ⟨g, hg⟩ := cur2 (U (2 ^ i.1 + 2 ^ j.1))
    --> g : Space → Space → ℝ;  hg : ∀ (x : Cf 2), U (2 ^ ↑i + 2 ^ ↑j) x = g (x 0) (x 1)
    simp only [c]; /-> ⊢ … * ∏ x_1, O.fo (![none, none, some k, some l] x_1) (x (![i, j, k, l] x_1)) = … -/ split_ifs <;> simp [Fin.prod_univ_four, Orb.fo, fam, tr, pm, hg, mul_assoc]
  obtain ⟨-, b, p⟩ := pos_ok i j k l h
  --> b : Bijective ![i, j, k, l]
  --> p : pos i j k i = 0 ∧ pos i j k j = 1 ∧ pos i j k k = 2 ∧ pos i j k l = 3
  obtain ⟨a2, a3, a4⟩ : [j, k, i, l].Nodup ∧ [i, k, j, l].Nodup ∧ [k, l, i, j].Nodup := by clear b p; revert i j k l; /-> ⊢ ∀ {i j k l : Fin 4}, [i, j, k, l].Nodup → [j, k, i, l].Nodup ∧ [i, k, j, l].Nodup ∧ [k, l, i, j].Nodup -/ decide +kernel
  ext x; interval_cases c <;> simp only [pm, kS, Orb.kF]
  --> x : Cf 4;  hc : 0 < 5
  --> ⊢ (O.KS U 0 fun k_1 => x (pos i j k k_1)) = O.φ (↑i) (x 0) * O.φ (↑j) (x 1) * O.φ (↑k) (x 2) * O.φ (↑l) (x 3)
  · change 1 * ∏ s, O.fo (lamS 0 s) _ = _
    --> ⊢ 1 * ∏ s, O.fo (lamS 0 s) (x (pos i j k s)) = O.φ (↑i) (x 0) * O.φ (↑j) (x 1) * O.φ (↑k) (x 2) * O.φ (↑l) (x 3)
    rw [← b.prod_comp]; /-> ⊢ 1 * ∏ i_1, O.fo (lamS 0 (![i, j, k, l] i_1)) (x (pos i j k (![i, j, k, l] i_1))) = … -/ simp [Fin.prod_univ_four, p, lamS, hole, Orb.fo]
  --> x : Cf 4;  hc : 1 < 5
  --> ⊢ (O.KS U (2 ^ ↑i + 2 ^ ↑j) fun k_1 => x (pos i j k k_1)) = uu U ↑i ↑j ![x 0, x 1] * O.φ (↑k) (x 2) * O.φ (↑l) (x 3)
  · simp only [two _ _ _ _ h, p]
  --> x : Cf 4;  hc : 2 < 5
  --> ⊢ (O.KS U (2 ^ ↑j + 2 ^ ↑k) fun k_1 => x (pos i j k k_1)) = uu U ↑j ↑k ![x 1, x 2] * O.φ (↑i) (x 0) * O.φ (↑l) (x 3)
  · simp only [two _ _ _ _ a2, p]
  --> x : Cf 4;  hc : 3 < 5
  --> ⊢ (O.KS U (2 ^ ↑i + 2 ^ ↑k) fun k_1 => x (pos i j k k_1)) = uu U ↑i ↑k ![x 0, x 2] * O.φ (↑j) (x 1) * O.φ (↑l) (x 3)
  · simp only [two _ _ _ _ a3, p]
  --> x : Cf 4;  hc : 4 < 5
  --> ⊢ (O.KS U (2 ^ ↑k + 2 ^ ↑l) fun k_1 => x (pos i j k k_1)) = uu U ↑k ↑l ![x 2, x 3] * O.φ (↑i) (x 0) * O.φ (↑j) (x 1)
  · simp only [two _ _ _ _ a4, p]

lemma labs_list (k) (f : Lb → ℝ) : ∑ o ∈ labs k, f o = ((labl k).map f).sum := rfl
section ident
variable (C : Ctx) {F : Fn 4} {G : Fam} [Nice F] [∀ S n, Nice (G S n)] (rep : C.Rep F G) (U : ℕ → Fn 2) [∀ S, Nice (U S)]
  (good : ∀ S < 16, C.Good S (fam U S (dim S))) {i j k l : Fin 4} (h : [i, j, k, l].Nodup)
include good h

lemma KS_lab {c} (hc : c < 5) : C.Lab (kL c i j k l ∘ pos i j k) (C.KS U (kS c i j k l)) := by
  obtain ⟨a, b⟩ : kS c i j k l < 16 ∧ kL c i j k l ∘ pos i j k = lamS (kS c i j k l) := by revert c; revert i j k l; /-> ⊢ ∀ {i j k l : Fin 4}, [i, j, k, l].Nodup → ∀ {c : ℕ}, c < 5 → … -/ decide +kernel
  rw [b, Orb.KS, if_pos a]; /-> ⊢ C.Lab (lamS (kS c i j k l)) (C.mkF (kS c i j k l) (fam U (kS c i j k l) (dim (kS c i j k l)))) -/ exact C.lab_mkF a (good _ a).2

include rep
set_option hygiene false in
macro "pw" : tactic => `(tactic| (intro x; simp only [Orb.br, Orb.kF, kL, Fin.prod_univ_four, pm, Spl.ten, tp, f1, g1, Pi.smul_apply, t0, t1, t2, t3, ha]; simp [Orb.fo, om, C.cl, Spl.sw, sl, Fin.succAbove, -mul_eq_mul_left_iff, -mul_eq_mul_right_iff] <;> (try constructor) <;> ring))
set_option hygiene false in
macro "intT" : tactic => `(tactic| (intro T _ _; obtain ⟨g0, t0⟩ := cur0 (T 0); obtain ⟨g1', t1⟩ := cur1 (T 1); obtain ⟨g2, t2⟩ := cur2 (T 2); obtain ⟨g3, t3⟩ := cur3 (T 3); choose a' ha using fun a b => cur2 (uu U a b); simp only [Ctx.Fun, Ctx.Lam, om_ne, if_true, if_false, Orb.eri]))

lemma identH {c} (hc : c < 3) (ok : ∀ o ∈ labl i, (rowH c i j k l o).1) :
    hh C.e i F (C.KS U (kS c i j k l)) = ls (C.sem G U) ((labl i).map fun o => (rowH c i j k l o).2) := by
  have L := KS_lab C U good h (c := c) (by omega)
  --> L : C.Lab (kL c i j k l ∘ pos i j k) (C.KS U (kS c i j k l))
  obtain ⟨hρ, -, p⟩ := pos_ok i j k l h
  --> hρ : Bijective (pos i j k);  p : pos i j k i = 0 ∧ pos i j k j = 1 ∧ pos i j k k = 2 ∧ pos i j k l = 3
  have nK : Nice (C.kF U c i j k l) := C.KS_pm U (c := c) (by omega) h ▸ nice_pm hρ.2 _
  have ne : i ≠ j ∧ i ≠ k ∧ i ≠ l := by simp at h; /-> h : (¬i = j ∧ ¬i = k ∧ ¬i = l) ∧ (¬j = k ∧ ¬j = l) ∧ ¬k = l -/ tauto
  have key : ∀ o ∈ labs i, ∀ e, (o = kL c i j k l 0 → e = C.e) → hh C.e i (C.Pr i i o F) (C.KS U (kS c i j k l)) =
      hh e 0 (pm (pos i j k) (C.sec (![o, kL c i j k l 1, kL c i j k l 2, kL c i j k l 3] ∘ pos i j k) F)) (C.kF U c i j k l) := fun o ho e he => by
    --> o : Lb;  ho : o ∈ labs i;  e : ℝ;  he : o = kL c i j k l 0 → e = C.e
    --> ⊢ hh C.e i (C.Pr i i o F) (C.KS U (kS c i j k l)) = hh e 0 (pm (pos i j k) (C.sec (![o, kL c i j k l 1, kL c i j k l 2, kL c i j k l 3] ∘ pos i j k) F)) (C.kF U c i j k l)
    rw [← C.KS_pm U (by omega) h, ← p.1, hh_pm hρ, ← C.sec_any _ F (List.nodup_reverse.2 h)]
    --> ⊢ … = hh e i (C.Pr l l (… l) (C.Pr k k ((![o, kL c i j k l 1, kL c i j k l 2, kL c i j k l 3] ∘ pos i j k) k) (C.Pr j j ((![o, kL c i j k l 1, kL c i j k l 2, kL c i j k l 3] ∘ pos i j k) j) (C.Pr i i ((![o, kL c i j k l 1, kL c i j k l 2, kL c i j k l 3] ∘ pos i j k) i) F)))) (C.KS U (kS c i j k l))
    have a := fun s ne G n => @Orb.Lab.loc _ _ _ _ s _ L (loc_hh e (j := i) ne) G n
    --> a : ∀ (s : Fin 4), i ≠ s → ∀ (G : Cf 4 → ℝ), Nice G → hh e i (C.Pr s s ((kL c i j k l ∘ pos i j k) s) G) (C.KS U (kS c i j k l)) = hh e i G (C.KS U (kS c i j k l))
    have a1 := a j ne.1
    --> a1 : ∀ (G : Cf 4 → ℝ), Nice G → hh e i (C.Pr j j ((kL c i j k l ∘ pos i j k) j) G) (C.KS U (kS c i j k l)) = hh e i G (C.KS U (kS c i j k l))
    have a2 := a k ne.2.1
    --> a2 : ∀ (G : Cf 4 → ℝ), Nice G → hh e i (C.Pr k k ((kL c i j k l ∘ pos i j k) k) G) (C.KS U (kS c i j k l)) = hh e i G (C.KS U (kS c i j k l))
    have a3 := a l ne.2.2
    --> a3 : ∀ (G : Cf 4 → ℝ), Nice G → hh e i (C.Pr l l ((kL c i j k l ∘ pos i j k) l) G) (C.KS U (kS c i j k l)) = hh e i G (C.KS U (kS c i j k l))
    simp only [comp_apply, p, Matrix.cons_val] at a1 a2 a3 ⊢
    --> a1 : ∀ (G : Cf 4 → ℝ), Nice G → hh e i (C.Pr j j (kL c i j k l 1) G) (C.KS U (kS c i j k l)) = hh e i G (C.KS U (kS c i j k l))
    --> a2 : ∀ (G : Cf 4 → ℝ), Nice G → hh e i (C.Pr k k (kL c i j k l 2) G) (C.KS U (kS c i j k l)) = hh e i G (C.KS U (kS c i j k l))
    --> a3 : ∀ (G : Cf 4 → ℝ), Nice G → hh e i (C.Pr l l (kL c i j k l 3) G) (C.KS U (kS c i j k l)) = hh e i G (C.KS U (kS c i j k l))
    --> ⊢ … = hh e i (C.Pr l l (kL c i j k l 3) (C.Pr k k (kL c i j k l 2) (C.Pr j j (kL c i j k l 1) (C.Pr i i o F)))) (C.KS U (kS c i j k l))
    rw [a3 _ inferInstance, a2 _ inferInstance, a1 _ inferInstance]
    --> ⊢ hh C.e i (C.Pr i i o F) (C.KS U (kS c i j k l)) = hh e i (C.Pr i i o F) (C.KS U (kS c i j k l))
    by_cases q : o = kL c i j k l 0
    --> q : o = kL c i j k l 0
    · rw [he q]
    --> q : ¬o = kL c i j k l 0
    · simp [hh, C.Pr_sa (loc_ip i), L.pr ho, p, q]
  conv_lhs => rw [← C.Pr_sum i i F, (hh_bil _ _).suml]
  --> ⊢ ∑ i_1 ∈ labs i, hh C.e i (C.Pr i i i_1 F) (C.KS U (kS c i j k l)) = …
  rw [ls, List.map_map]
  --> ⊢ … = (List.map ((fun r => ↑r.2 * C.sem G U r.1) ∘ fun o => (rowH c i j k l o).2) (labl i)).sum
  rw [← labs_list]
  --> ⊢ … = ∑ o ∈ labs i, … o
  refine sum_congr rfl fun o ho => ?_
  --> o : Lb;  ho : o ∈ labs i  ⊢ hh C.e i (C.Pr i i o F) (C.KS U (kS c i j k l)) = …
  replace ok := ok o ho
  --> ok : (rowH c i j k l o).1 = true
  replace key := key o ho
  --> key : ∀ (e : ℝ), (o = kL c i j k l 0 → e = C.e) → hh C.e i (C.Pr i i o F) (C.KS U (kS c i j k l)) = hh e 0 (pm (pos i j k) (C.sec (![o, kL c i j k l 1, kL c i j k l 2, kL c i j k l 3] ∘ pos i j k) F)) (C.kF U c i j k l)
  have H := fun e => hh_bil e (0 : Fin 4)
  --> H : ∀ (e : ℝ), Bil (hh e 0)
  interval_cases c <;> rcases o with _ | m
  --> hc : 0 < 3;  L : C.Lab (kL 0 i j k l ∘ pos i j k) (C.KS U (kS 0 i j k l))
  --> nK : Nice (C.kF U 0 i j k l);  ho : none ∈ labs i;  ok : (rowH 0 i j k l none).1 = true
  --> key : ∀ (e : ℝ), (none = kL 0 i j k l 0 → e = C.e) → hh C.e i (C.Pr i i none F) (C.KS U (kS 0 i j k l)) = hh e 0 (pm (pos i j k) (C.sec (![none, kL 0 i j k l 1, kL 0 i j k l 2, kL 0 i j k l 3] ∘ pos i j k) F)) (C.kF U 0 i j k l)
  --> ⊢ hh C.e i (C.Pr i i none F) (C.KS U (kS 0 i j k l)) = ((fun r => ↑r.2 * C.sem G U r.1) ∘ fun o => (rowH 0 i j k l o).2) none
  · refine (key (C.es (om i)) (by simp [kL])).trans (mk_sem C rep U hρ (H _) _ ok ?_); intT
    --> T : (n : ℕ) → Cf n → ℝ
    --> a✝ : Nice (C.br ![none, kL 0 i j k l 1, kL 0 i j k l 2, kL 0 i j k l 3] (T (Nat.succ 0)) ![0])
    --> g0 : ℝ;  t0 : ∀ (x : Cf 0), T 0 x = g0;  g1' : Space → ℝ;  t1 : ∀ (x : Cf 1), T 1 x = g1' (x 0)
    --> g2 : Space → Space → ℝ;  t2 : ∀ (x : Cf 2), T 2 x = g2 (x 0) (x 1);  g3 : Space → Space → Space → ℝ
    --> t3 : ∀ (x : Cf 3), T 3 x = g3 (x 0) (x 1) (x 2);  a' : ℕ → ℕ → Space → Space → ℝ
    --> ha : ∀ (a b : ℕ) (x : Cf 2), uu U a b x = a' a b (x 0) (x 1)
    --> ⊢ hh (C.es (om i)) 0 (C.br ![none, kL 0 i j k l 1, kL 0 i j k l 2, kL 0 i j k l 3] (T (Nat.succ 0)) ![0]) (C.kF U 0 i j k l) = h1 (C.es (om i)) (g1 (T 1)) (C.φ (om i))
    rw [(red2 (O := C.toOrb) k l (tp (g1 (T 1)) (C.φ j)) (tp (C.φ (om i)) (C.φ j)) (by pw)).2, tp_eq, tp_eq, sl_hh_adj, Spl.con_ten, ip_f1, C.one, one_smul]
  --> hc : 0 < 3;  L : C.Lab (kL 0 i j k l ∘ pos i j k) (C.KS U (kS 0 i j k l))
  --> nK : Nice (C.kF U 0 i j k l);  m : Fin 4;  ho : some m ∈ labs i
  --> ok : (rowH 0 i j k l (some m)).1 = true
  --> key : ∀ (e : ℝ), (some m = kL 0 i j k l 0 → e = C.e) → hh C.e i (C.Pr i i (some m) F) (C.KS U (kS 0 i j k l)) = hh e 0 (pm (pos i j k) (C.sec (![some m, kL 0 i j k l 1, kL 0 i j k l 2, kL 0 i j k l 3] ∘ pos i j k) F)) (C.kF U 0 i j k l)
  --> ⊢ hh C.e i (C.Pr i i (some m) F) (C.KS U (kS 0 i j k l)) = ((fun r => ↑r.2 * C.sem G U r.1) ∘ fun o => (rowH 0 i j k l o).2) (some m)
  · refine (key C.e (by simp)).trans (mk_sem C rep U hρ (H _) _ ok ?_); intT
    --> T : (n : ℕ) → Cf n → ℝ
    --> a✝ : Nice (C.br ![some m, kL 0 i j k l 1, kL 0 i j k l 2, kL 0 i j k l 3] (T 0) ![]);  g0 : ℝ
    --> t0 : ∀ (x : Cf 0), T 0 x = g0;  g1' : Space → ℝ;  t1 : ∀ (x : Cf 1), T 1 x = g1' (x 0)
    --> g2 : Space → Space → ℝ;  t2 : ∀ (x : Cf 2), T 2 x = g2 (x 0) (x 1);  g3 : Space → Space → Space → ℝ
    --> t3 : ∀ (x : Cf 3), T 3 x = g3 (x 0) (x 1) (x 2);  a' : ℕ → ℕ → Space → Space → ℝ
    --> ha : ∀ (a b : ℕ) (x : Cf 2), uu U a b x = a' a b (x 0) (x 1)
    --> ⊢ hh C.e 0 (C.br ![some m, kL 0 i j k l 1, kL 0 i j k l 2, kL 0 i j k l 3] (T 0) ![]) (C.kF U 0 i j k l) = T 0 ![] * h1 C.e (C.φ (om m)) (C.φ (om i))
    rw [(red2 (O := C.toOrb) k l (tp (T 0 ![] • C.φ (om m)) (C.φ j)) (tp (C.φ (om i)) (C.φ j)) (by pw)).2, tp_eq, tp_eq, sl_hh_adj, Spl.con_ten, ip_f1, C.one, one_smul, (h1_bil _).smull]
  --> hc : 1 < 3;  L : C.Lab (kL 1 i j k l ∘ pos i j k) (C.KS U (kS 1 i j k l))
  --> nK : Nice (C.kF U 1 i j k l);  ho : none ∈ labs i;  ok : (rowH 1 i j k l none).1 = true
  --> key : ∀ (e : ℝ), (none = kL 1 i j k l 0 → e = C.e) → hh C.e i (C.Pr i i none F) (C.KS U (kS 1 i j k l)) = hh e 0 (pm (pos i j k) (C.sec (![none, kL 1 i j k l 1, kL 1 i j k l 2, kL 1 i j k l 3] ∘ pos i j k) F)) (C.kF U 1 i j k l)
  --> ⊢ hh C.e i (C.Pr i i none F) (C.KS U (kS 1 i j k l)) = ((fun r => ↑r.2 * C.sem G U r.1) ∘ fun o => (rowH 1 i j k l o).2) none
  · refine (key C.e (by simp)).trans (mk_sem C rep U hρ (H _) _ ok ?_); intT
    --> T : (n : ℕ) → Cf n → ℝ
    --> a✝ : Nice (C.br ![none, kL 1 i j k l 1, kL 1 i j k l 2, kL 1 i j k l 3] (T (Nat.succ 0).succ) ![0, 1])
    --> g0 : ℝ;  t0 : ∀ (x : Cf 0), T 0 x = g0;  g1' : Space → ℝ;  t1 : ∀ (x : Cf 1), T 1 x = g1' (x 0)
    --> g2 : Space → Space → ℝ;  t2 : ∀ (x : Cf 2), T 2 x = g2 (x 0) (x 1);  g3 : Space → Space → Space → ℝ
    --> t3 : ∀ (x : Cf 3), T 3 x = g3 (x 0) (x 1) (x 2);  a' : ℕ → ℕ → Space → Space → ℝ
    --> ha : ∀ (a b : ℕ) (x : Cf 2), uu U a b x = a' a b (x 0) (x 1)
    --> ⊢ hh C.e 0 (C.br ![none, kL 1 i j k l 1, kL 1 i j k l 2, kL 1 i j k l 3] (T (Nat.succ 0).succ) ![0, 1]) (C.kF U 1 i j k l) = hh C.e 0 (T 2) (uu U ↑i ↑j)
    exact (red2 (O := C.toOrb) k l _ _ (by pw)).2 _
  --> hc : 1 < 3;  L : C.Lab (kL 1 i j k l ∘ pos i j k) (C.KS U (kS 1 i j k l))
  --> nK : Nice (C.kF U 1 i j k l);  m : Fin 4;  ho : some m ∈ labs i
  --> ok : (rowH 1 i j k l (some m)).1 = true
  --> key : ∀ (e : ℝ), (some m = kL 1 i j k l 0 → e = C.e) → hh C.e i (C.Pr i i (some m) F) (C.KS U (kS 1 i j k l)) = hh e 0 (pm (pos i j k) (C.sec (![some m, kL 1 i j k l 1, kL 1 i j k l 2, kL 1 i j k l 3] ∘ pos i j k) F)) (C.kF U 1 i j k l)
  --> ⊢ hh C.e i (C.Pr i i (some m) F) (C.KS U (kS 1 i j k l)) = ((fun r => ↑r.2 * C.sem G U r.1) ∘ fun o => (rowH 1 i j k l o).2) (some m)
  · refine (key (C.es (om m)) (by simp [kL])).trans (mk_sem C rep U hρ (H _) _ ok ?_); intT
    --> T : (n : ℕ) → Cf n → ℝ
    --> a✝ : Nice (C.br ![some m, kL 1 i j k l 1, kL 1 i j k l 2, kL 1 i j k l 3] (T (Nat.succ 0)) ![1])
    --> g0 : ℝ;  t0 : ∀ (x : Cf 0), T 0 x = g0;  g1' : Space → ℝ;  t1 : ∀ (x : Cf 1), T 1 x = g1' (x 0)
    --> g2 : Space → Space → ℝ;  t2 : ∀ (x : Cf 2), T 2 x = g2 (x 0) (x 1);  g3 : Space → Space → Space → ℝ
    --> t3 : ∀ (x : Cf 3), T 3 x = g3 (x 0) (x 1) (x 2);  a' : ℕ → ℕ → Space → Space → ℝ
    --> ha : ∀ (a b : ℕ) (x : Cf 2), uu U a b x = a' a b (x 0) (x 1)
    --> ⊢ hh (C.es (om m)) 0 (C.br ![some m, kL 1 i j k l 1, kL 1 i j k l 2, kL 1 i j k l 3] (T (Nat.succ 0)) ![1]) (C.kF U 1 i j k l) = h1 (C.es (om m)) ((sl 0).con (uu U ↑i ↑j) (T 1)) (C.φ (om m))
    rw [(red2 (O := C.toOrb) k l ((sl 0).ten (C.φ (om m)) (T 1)) (uu U i j) (by pw)).2, (hh_bil _ _).symm, sl_hh_adj]
  --> hc : 2 < 3;  L : C.Lab (kL 2 i j k l ∘ pos i j k) (C.KS U (kS 2 i j k l))
  --> nK : Nice (C.kF U 2 i j k l);  ho : none ∈ labs i;  ok : (rowH 2 i j k l none).1 = true
  --> key : ∀ (e : ℝ), (none = kL 2 i j k l 0 → e = C.e) → hh C.e i (C.Pr i i none F) (C.KS U (kS 2 i j k l)) = hh e 0 (pm (pos i j k) (C.sec (![none, kL 2 i j k l 1, kL 2 i j k l 2, kL 2 i j k l 3] ∘ pos i j k) F)) (C.kF U 2 i j k l)
  --> ⊢ hh C.e i (C.Pr i i none F) (C.KS U (kS 2 i j k l)) = ((fun r => ↑r.2 * C.sem G U r.1) ∘ fun o => (rowH 2 i j k l o).2) none
  · refine (key (C.es (om i)) (by simp [kL])).trans (mk_sem C rep U hρ (H _) _ ok ?_); intT
    --> T : (n : ℕ) → Cf n → ℝ
    --> a✝ : Nice (C.br ![none, kL 2 i j k l 1, kL 2 i j k l 2, kL 2 i j k l 3] (T (Nat.succ 0).succ.succ) ![0, 1, 2])
    --> g0 : ℝ;  t0 : ∀ (x : Cf 0), T 0 x = g0;  g1' : Space → ℝ;  t1 : ∀ (x : Cf 1), T 1 x = g1' (x 0)
    --> g2 : Space → Space → ℝ;  t2 : ∀ (x : Cf 2), T 2 x = g2 (x 0) (x 1);  g3 : Space → Space → Space → ℝ
    --> t3 : ∀ (x : Cf 3), T 3 x = g3 (x 0) (x 1) (x 2);  a' : ℕ → ℕ → Space → Space → ℝ
    --> ha : ∀ (a b : ℕ) (x : Cf 2), uu U a b x = a' a b (x 0) (x 1)
    --> ⊢ hh (C.es (om i)) 0 (C.br ![none, kL 2 i j k l 1, kL 2 i j k l 2, kL 2 i j k l 3] (T (Nat.succ 0).succ.succ) ![0, 1, 2]) (C.kF U 2 i j k l) = h1 (C.es (om i)) ((sl 0).con (T 3) (uu U ↑j ↑k)) (C.φ (om i))
    rw [(red3 (O := C.toOrb) l (T 3) ((sl 0).ten (C.φ (om i)) (uu U j k)) (by pw)).2, sl_hh_adj]
  --> hc : 2 < 3;  L : C.Lab (kL 2 i j k l ∘ pos i j k) (C.KS U (kS 2 i j k l))
  --> nK : Nice (C.kF U 2 i j k l);  m : Fin 4;  ho : some m ∈ labs i
  --> ok : (rowH 2 i j k l (some m)).1 = true
  --> key : ∀ (e : ℝ), (some m = kL 2 i j k l 0 → e = C.e) → hh C.e i (C.Pr i i (some m) F) (C.KS U (kS 2 i j k l)) = hh e 0 (pm (pos i j k) (C.sec (![some m, kL 2 i j k l 1, kL 2 i j k l 2, kL 2 i j k l 3] ∘ pos i j k) F)) (C.kF U 2 i j k l)
  --> ⊢ hh C.e i (C.Pr i i (some m) F) (C.KS U (kS 2 i j k l)) = ((fun r => ↑r.2 * C.sem G U r.1) ∘ fun o => (rowH 2 i j k l o).2) (some m)
  · refine (key C.e (by simp)).trans (mk_sem C rep U hρ (H _) _ ok ?_); intT
    --> T : (n : ℕ) → Cf n → ℝ
    --> a✝ : Nice (C.br ![some m, kL 2 i j k l 1, kL 2 i j k l 2, kL 2 i j k l 3] (T (Nat.succ 0).succ) ![1, 2])
    --> g0 : ℝ;  t0 : ∀ (x : Cf 0), T 0 x = g0;  g1' : Space → ℝ;  t1 : ∀ (x : Cf 1), T 1 x = g1' (x 0)
    --> g2 : Space → Space → ℝ;  t2 : ∀ (x : Cf 2), T 2 x = g2 (x 0) (x 1);  g3 : Space → Space → Space → ℝ
    --> t3 : ∀ (x : Cf 3), T 3 x = g3 (x 0) (x 1) (x 2);  a' : ℕ → ℕ → Space → Space → ℝ
    --> ha : ∀ (a b : ℕ) (x : Cf 2), uu U a b x = a' a b (x 0) (x 1)
    --> ⊢ hh C.e 0 (C.br ![some m, kL 2 i j k l 1, kL 2 i j k l 2, kL 2 i j k l 3] (T (Nat.succ 0).succ) ![1, 2]) (C.kF U 2 i j k l) = h1 C.e (C.φ (om m)) (C.φ (om i)) * ip (T 2) (uu U ↑j ↑k)
    rw [(red3 (O := C.toOrb) l ((sl 0).ten (C.φ (om m)) (T 2)) ((sl 0).ten (C.φ (om i)) (uu U j k)) (by pw)).2, sl_hh_adj, Spl.con_ten, (h1_bil _).smull, mul_comm]

set_option maxHeartbeats 1000000 in
lemma identW {c} (hc : c < 5) (c2 : c ≠ 2) (ok : ∀ o ∈ labl i, ∀ p ∈ labl j, (rowW c i j k l o p).1) :
    ww i j F (C.KS U (kS c i j k l)) = ls (C.sem G U) ((labl i).flatMap fun o => (labl j).map fun p => (rowW c i j k l o p).2) := by
  have L := KS_lab C U good h hc
  --> L : C.Lab (kL c i j k l ∘ pos i j k) (C.KS U (kS c i j k l))
  obtain ⟨hρ, -, p⟩ := pos_ok i j k l h
  --> hρ : Bijective (pos i j k);  p : pos i j k i = 0 ∧ pos i j k j = 1 ∧ pos i j k k = 2 ∧ pos i j k l = 3
  have nK : Nice (C.kF U c i j k l) := C.KS_pm U hc h ▸ nice_pm hρ.2 _
  have ne : i ≠ j ∧ i ≠ k ∧ i ≠ l ∧ j ≠ k ∧ j ≠ l := by simp at h; tauto
  have key : ∀ o o', ww i j (C.Pr j j o' (C.Pr i i o F)) (C.KS U (kS c i j k l)) =
      ww 0 1 (pm (pos i j k) (C.sec (![o, o', kL c i j k l 2, kL c i j k l 3] ∘ pos i j k) F)) (C.kF U c i j k l) := fun o o' => by
    --> o o' : Lb
    --> ⊢ ww i j (C.Pr j j o' (C.Pr i i o F)) (C.KS U (kS c i j k l)) = ww 0 1 (pm (pos i j k) (C.sec (![o, o', kL c i j k l 2, kL c i j k l 3] ∘ pos i j k) F)) (C.kF U c i j k l)
    rw [← C.KS_pm U hc h, ← p.1, ← p.2.1, ww_pm hρ, ← C.sec_any _ F (List.nodup_reverse.2 h)]
    --> ⊢ … = ww i j (C.Pr l l (… l) (C.Pr k k ((![o, o', kL c i j k l 2, kL c i j k l 3] ∘ pos i j k) k) (C.Pr j j ((![o, o', kL c i j k l 2, kL c i j k l 3] ∘ pos i j k) j) (C.Pr i i ((![o, o', kL c i j k l 2, kL c i j k l 3] ∘ pos i j k) i) F)))) (C.KS U (kS c i j k l))
    have a2 := fun G n => @Orb.Lab.loc _ _ _ _ k _ L (loc_ww ne.1 ne.2.1 ne.2.2.2.1) G n
    --> a2 : ∀ (G : Cf 4 → ℝ), Nice G → ww i j (C.Pr k k ((kL c i j k l ∘ pos i j k) k) G) (C.KS U (kS c i j k l)) = ww i j G (C.KS U (kS c i j k l))
    have a3 := fun G n => @Orb.Lab.loc _ _ _ _ l _ L (loc_ww ne.1 ne.2.2.1 ne.2.2.2.2) G n
    --> a3 : ∀ (G : Cf 4 → ℝ), Nice G → ww i j (C.Pr l l ((kL c i j k l ∘ pos i j k) l) G) (C.KS U (kS c i j k l)) = ww i j G (C.KS U (kS c i j k l))
    simp only [comp_apply, p, Matrix.cons_val] at a2 a3 ⊢
    --> a2 : ∀ (G : Cf 4 → ℝ), Nice G → ww i j (C.Pr k k (kL c i j k l 2) G) (C.KS U (kS c i j k l)) = ww i j G (C.KS U (kS c i j k l))
    --> a3 : ∀ (G : Cf 4 → ℝ), Nice G → ww i j (C.Pr l l (kL c i j k l 3) G) (C.KS U (kS c i j k l)) = ww i j G (C.KS U (kS c i j k l))
    --> ⊢ … = ww i j (C.Pr l l (kL c i j k l 3) (C.Pr k k (kL c i j k l 2) (C.Pr j j o' (C.Pr i i o F)))) (C.KS U (kS c i j k l))
    rw [a3 _ inferInstance, a2 _ inferInstance]
  conv_lhs => rw [← C.Pr_sum i i F, (ww_bil ne.1).suml]
  --> ⊢ ∑ i_1 ∈ labs i, ww i j (C.Pr i i i_1 F) (C.KS U (kS c i j k l)) = …
  rw [ls_flat]
  --> ⊢ … = (List.map (fun a => ls (C.sem G U) (List.map (fun p => (rowW c i j k l a p).2) (labl j))) (labl i)).sum
  rw [← labs_list]
  --> ⊢ … = ∑ o ∈ labs i, ls (C.sem G U) (List.map (fun p => (rowW c i j k l o p).2) (labl j))
  refine sum_congr rfl fun o ho => ?_
  --> o : Lb;  ho : o ∈ labs i  ⊢ ww i j (C.Pr i i o F) (C.KS U (kS c i j k l)) = …
  change _ = ls _ _
  conv_lhs => rw [← C.Pr_sum j j (C.Pr i i o F), (ww_bil ne.1).suml]
  --> ⊢ ∑ i_1 ∈ labs j, ww i j (C.Pr j j i_1 (C.Pr i i o F)) (C.KS U (kS c i j k l)) = …
  rw [ls, List.map_map]
  --> ⊢ … = (List.map ((fun r => ↑r.2 * C.sem G U r.1) ∘ fun p => (rowW c i j k l o p).2) (labl j)).sum
  rw [← labs_list]
  --> ⊢ … = ∑ o_1 ∈ labs j, … o_1
  refine sum_congr rfl fun o' ho' => (key o o').trans ?_
  --> o' : Lb;  ho' : o' ∈ labs j
  --> ⊢ ww 0 1 (pm (pos i j k) (C.sec (![o, o', kL c i j k l 2, kL c i j k l 3] ∘ pos i j k) F)) (C.kF U c i j k l) = … o'
  replace ok := ok o ho o' ho'
  --> ok : (rowW c i j k l o o').1 = true
  have H := ww_bil (i := (0 : Fin 4)) (j := 1) (by decide)
  --> H : Bil (ww 0 1)
  clear key L p ho ho' ne good
  obtain rfl | rfl | rfl | rfl : c = 0 ∨ c = 1 ∨ c = 3 ∨ c = 4 := by omega
  --> ⊢ ww 0 1 (pm (pos i j k) (C.sec (![o, o', kL 0 i j k l 2, kL 0 i j k l 3] ∘ pos i j k) F)) (C.kF U 0 i j k l) = ((fun r => ↑r.2 * C.sem G U r.1) ∘ fun p => (rowW 0 i j k l o p).2) o'
  all_goals rcases o with _ | m <;> rcases o' with _ | m' <;> refine mk_sem C rep U hρ H _ ok ?_ <;> intT
  --> ok : (rowW 0 i j k l none none).1 = true;  T : (n : ℕ) → Cf n → ℝ
  --> a✝ : Nice (C.br ![none, none, kL 0 i j k l 2, kL 0 i j k l 3] (T (Nat.succ 0).succ) ![0, 1]);  g0 : ℝ
  --> t0 : ∀ (x : Cf 0), T 0 x = g0;  g1' : Space → ℝ;  t1 : ∀ (x : Cf 1), T 1 x = g1' (x 0)
  --> g2 : Space → Space → ℝ;  t2 : ∀ (x : Cf 2), T 2 x = g2 (x 0) (x 1);  g3 : Space → Space → Space → ℝ
  --> t3 : ∀ (x : Cf 3), T 3 x = g3 (x 0) (x 1) (x 2);  a' : ℕ → ℕ → Space → Space → ℝ
  --> ha : ∀ (a b : ℕ) (x : Cf 2), uu U a b x = a' a b (x 0) (x 1)
  --> ⊢ ww 0 1 (C.br ![none, none, kL 0 i j k l 2, kL 0 i j k l 3] (T (Nat.succ 0).succ) ![0, 1]) (C.kF U 0 i j k l) = ww 0 1 (T 2) (tp (C.φ (om i)) (C.φ (om j)))
  · exact (red2 (O := C.toOrb) k l _ _ (by pw)).1
  --> m' : Fin 4;  ok : (rowW 0 i j k l none (some m')).1 = true;  T : (n : ℕ) → Cf n → ℝ
  --> a✝ : Nice (C.br ![none, some m', kL 0 i j k l 2, kL 0 i j k l 3] (T (Nat.succ 0)) ![0]);  g0 : ℝ
  --> t0 : ∀ (x : Cf 0), T 0 x = g0;  g1' : Space → ℝ;  t1 : ∀ (x : Cf 1), T 1 x = g1' (x 0)
  --> g2 : Space → Space → ℝ;  t2 : ∀ (x : Cf 2), T 2 x = g2 (x 0) (x 1);  g3 : Space → Space → Space → ℝ
  --> t3 : ∀ (x : Cf 3), T 3 x = g3 (x 0) (x 1) (x 2);  a' : ℕ → ℕ → Space → Space → ℝ
  --> ha : ∀ (a b : ℕ) (x : Cf 2), uu U a b x = a' a b (x 0) (x 1)
  --> ⊢ ww 0 1 (C.br ![none, some m', kL 0 i j k l 2, kL 0 i j k l 3] (T (Nat.succ 0)) ![0]) (C.kF U 0 i j k l) = cf (g1 (T 1) * C.φ (om i)) (C.φ (om m') * C.φ (om j))
  · rw [← ww_tp]; /-> ⊢ … = ww 0 1 (tp (g1 (T 1)) (C.φ (om m'))) (tp (C.φ (om i)) (C.φ (om j))) -/ exact (red2 (O := C.toOrb) k l _ _ (by pw)).1
  --> m : Fin 4;  ok : (rowW 0 i j k l (some m) none).1 = true;  T : (n : ℕ) → Cf n → ℝ
  --> a✝ : Nice (C.br ![some m, none, kL 0 i j k l 2, kL 0 i j k l 3] (T (Nat.succ 0)) ![1]);  g0 : ℝ
  --> t0 : ∀ (x : Cf 0), T 0 x = g0;  g1' : Space → ℝ;  t1 : ∀ (x : Cf 1), T 1 x = g1' (x 0)
  --> g2 : Space → Space → ℝ;  t2 : ∀ (x : Cf 2), T 2 x = g2 (x 0) (x 1);  g3 : Space → Space → Space → ℝ
  --> t3 : ∀ (x : Cf 3), T 3 x = g3 (x 0) (x 1) (x 2);  a' : ℕ → ℕ → Space → Space → ℝ
  --> ha : ∀ (a b : ℕ) (x : Cf 2), uu U a b x = a' a b (x 0) (x 1)
  --> ⊢ ww 0 1 (C.br ![some m, none, kL 0 i j k l 2, kL 0 i j k l 3] (T (Nat.succ 0)) ![1]) (C.kF U 0 i j k l) = cf (g1 (T 1) * C.φ (om j)) (C.φ (om m) * C.φ (om i))
  · rw [← ww_tp, ww_flip]; /-> ⊢ ww 0 1 (pm ![1, 0, 2, 3] …) (pm ![1, 0, 2, 3] (C.kF U 0 i j k l)) = ww 0 1 (tp (g1 (T 1)) (C.φ (om m))) (tp (C.φ (om j)) (C.φ (om i))) -/ exact (red2 (O := C.toOrb) k l _ _ (by pw)).1
  --> m m' : Fin 4;  ok : (rowW 0 i j k l (some m) (some m')).1 = true;  T : (n : ℕ) → Cf n → ℝ
  --> a✝ : Nice (C.br ![some m, some m', kL 0 i j k l 2, kL 0 i j k l 3] (T 0) ![]);  g0 : ℝ
  --> t0 : ∀ (x : Cf 0), T 0 x = g0;  g1' : Space → ℝ;  t1 : ∀ (x : Cf 1), T 1 x = g1' (x 0)
  --> g2 : Space → Space → ℝ;  t2 : ∀ (x : Cf 2), T 2 x = g2 (x 0) (x 1);  g3 : Space → Space → Space → ℝ
  --> t3 : ∀ (x : Cf 3), T 3 x = g3 (x 0) (x 1) (x 2);  a' : ℕ → ℕ → Space → Space → ℝ
  --> ha : ∀ (a b : ℕ) (x : Cf 2), uu U a b x = a' a b (x 0) (x 1)
  --> ⊢ ww 0 1 (C.br ![some m, some m', kL 0 i j k l 2, kL 0 i j k l 3] (T 0) ![]) (C.kF U 0 i j k l) = T 0 ![] * cf (C.φ (om m) * C.φ (om i)) (C.φ (om m') * C.φ (om j))
  · rw [← ww_tp, ← (ww_bil (by decide)).smull]; /-> ⊢ … = ww 0 1 (T 0 ![] • tp (C.φ (om m)) (C.φ (om m'))) (tp (C.φ (om i)) (C.φ (om j))) -/ exact (red2 (O := C.toOrb) k l _ _ (by pw)).1
  --> hc : 1 < 5;  c2 : 1 ≠ 2;  nK : Nice (C.kF U 1 i j k l);  ok : (rowW 1 i j k l none none).1 = true
  --> T : (n : ℕ) → Cf n → ℝ
  --> a✝ : Nice (C.br ![none, none, kL 1 i j k l 2, kL 1 i j k l 3] (T (Nat.succ 0).succ) ![0, 1]);  g0 : ℝ
  --> t0 : ∀ (x : Cf 0), T 0 x = g0;  g1' : Space → ℝ;  t1 : ∀ (x : Cf 1), T 1 x = g1' (x 0)
  --> g2 : Space → Space → ℝ;  t2 : ∀ (x : Cf 2), T 2 x = g2 (x 0) (x 1);  g3 : Space → Space → Space → ℝ
  --> t3 : ∀ (x : Cf 3), T 3 x = g3 (x 0) (x 1) (x 2);  a' : ℕ → ℕ → Space → Space → ℝ
  --> ha : ∀ (a b : ℕ) (x : Cf 2), uu U a b x = a' a b (x 0) (x 1)
  --> ⊢ ww 0 1 (C.br ![none, none, kL 1 i j k l 2, kL 1 i j k l 3] (T (Nat.succ 0).succ) ![0, 1]) (C.kF U 1 i j k l) = ww 0 1 (T 2) (uu U ↑i ↑j)
  · exact (red2 (O := C.toOrb) k l _ _ (by pw)).1
  --> hc : 1 < 5;  c2 : 1 ≠ 2;  nK : Nice (C.kF U 1 i j k l);  m' : Fin 4
  --> ok : (rowW 1 i j k l none (some m')).1 = true;  T : (n : ℕ) → Cf n → ℝ
  --> a✝ : Nice (C.br ![none, some m', kL 1 i j k l 2, kL 1 i j k l 3] (T (Nat.succ 0)) ![0]);  g0 : ℝ
  --> t0 : ∀ (x : Cf 0), T 0 x = g0;  g1' : Space → ℝ;  t1 : ∀ (x : Cf 1), T 1 x = g1' (x 0)
  --> g2 : Space → Space → ℝ;  t2 : ∀ (x : Cf 2), T 2 x = g2 (x 0) (x 1);  g3 : Space → Space → Space → ℝ
  --> t3 : ∀ (x : Cf 3), T 3 x = g3 (x 0) (x 1) (x 2);  a' : ℕ → ℕ → Space → Space → ℝ
  --> ha : ∀ (a b : ℕ) (x : Cf 2), uu U a b x = a' a b (x 0) (x 1)
  --> ⊢ ww 0 1 (C.br ![none, some m', kL 1 i j k l 2, kL 1 i j k l 3] (T (Nat.succ 0)) ![0]) (C.kF U 1 i j k l) = ww 0 1 (tp (g1 (T 1)) (C.φ (om m'))) (uu U ↑i ↑j)
  · exact (red2 (O := C.toOrb) k l _ _ (by pw)).1
  --> hc : 1 < 5;  c2 : 1 ≠ 2;  nK : Nice (C.kF U 1 i j k l);  m : Fin 4
  --> ok : (rowW 1 i j k l (some m) none).1 = true;  T : (n : ℕ) → Cf n → ℝ
  --> a✝ : Nice (C.br ![some m, none, kL 1 i j k l 2, kL 1 i j k l 3] (T (Nat.succ 0)) ![1]);  g0 : ℝ
  --> t0 : ∀ (x : Cf 0), T 0 x = g0;  g1' : Space → ℝ;  t1 : ∀ (x : Cf 1), T 1 x = g1' (x 0)
  --> g2 : Space → Space → ℝ;  t2 : ∀ (x : Cf 2), T 2 x = g2 (x 0) (x 1);  g3 : Space → Space → Space → ℝ
  --> t3 : ∀ (x : Cf 3), T 3 x = g3 (x 0) (x 1) (x 2);  a' : ℕ → ℕ → Space → Space → ℝ
  --> ha : ∀ (a b : ℕ) (x : Cf 2), uu U a b x = a' a b (x 0) (x 1)
  --> ⊢ ww 0 1 (C.br ![some m, none, kL 1 i j k l 2, kL 1 i j k l 3] (T (Nat.succ 0)) ![1]) (C.kF U 1 i j k l) = ww 0 1 (tp (g1 (T 1)) (C.φ (om m))) (uu U ↑j ↑i)
  · have e : uu U j i = tr (uu U i j) := by
      have : i ≠ j := by simp at h; tauto
      unfold uu; rw [add_comm]; /-> ⊢ (if ↑j < ↑i then U (2 ^ ↑i + 2 ^ ↑j) else tr (U (2 ^ ↑i + 2 ^ ↑j))) = tr (if ↑i < ↑j then U (2 ^ ↑i + 2 ^ ↑j) else tr (U (2 ^ ↑i + 2 ^ ↑j))) -/ split_ifs <;> first | omega | simp
    rw [ww_flip, e]; /-> ⊢ ww 0 1 (pm ![1, 0, 2, 3] …) (pm ![1, 0, 2, 3] (C.kF U 1 i j k l)) = ww 0 1 (tp (g1 (T 1)) (C.φ (om m))) (tr (uu U ↑i ↑j)) -/ exact (red2 (O := C.toOrb) k l _ _ (by unfold tr; pw)).1
  --> hc : 1 < 5;  c2 : 1 ≠ 2;  nK : Nice (C.kF U 1 i j k l);  m m' : Fin 4
  --> ok : (rowW 1 i j k l (some m) (some m')).1 = true;  T : (n : ℕ) → Cf n → ℝ
  --> a✝ : Nice (C.br ![some m, some m', kL 1 i j k l 2, kL 1 i j k l 3] (T 0) ![]);  g0 : ℝ
  --> t0 : ∀ (x : Cf 0), T 0 x = g0;  g1' : Space → ℝ;  t1 : ∀ (x : Cf 1), T 1 x = g1' (x 0)
  --> g2 : Space → Space → ℝ;  t2 : ∀ (x : Cf 2), T 2 x = g2 (x 0) (x 1);  g3 : Space → Space → Space → ℝ
  --> t3 : ∀ (x : Cf 3), T 3 x = g3 (x 0) (x 1) (x 2);  a' : ℕ → ℕ → Space → Space → ℝ
  --> ha : ∀ (a b : ℕ) (x : Cf 2), uu U a b x = a' a b (x 0) (x 1)
  --> ⊢ ww 0 1 (C.br ![some m, some m', kL 1 i j k l 2, kL 1 i j k l 3] (T 0) ![]) (C.kF U 1 i j k l) = T 0 ![] * ww 0 1 (tp (C.φ (om m)) (C.φ (om m'))) (uu U ↑i ↑j)
  · rw [← (ww_bil (by decide)).smull]; /-> ⊢ … = ww 0 1 (T 0 ![] • tp (C.φ (om m)) (C.φ (om m'))) (uu U ↑i ↑j) -/ exact (red2 (O := C.toOrb) k l _ _ (by pw)).1
  --> hc : 3 < 5;  c2 : 3 ≠ 2;  nK : Nice (C.kF U 3 i j k l);  ok : (rowW 3 i j k l none none).1 = true
  --> T : (n : ℕ) → Cf n → ℝ
  --> a✝ : Nice (C.br ![none, none, kL 3 i j k l 2, kL 3 i j k l 3] (T (Nat.succ 0).succ.succ) ![0, 1, 2])
  --> g0 : ℝ;  t0 : ∀ (x : Cf 0), T 0 x = g0;  g1' : Space → ℝ;  t1 : ∀ (x : Cf 1), T 1 x = g1' (x 0)
  --> g2 : Space → Space → ℝ;  t2 : ∀ (x : Cf 2), T 2 x = g2 (x 0) (x 1);  g3 : Space → Space → Space → ℝ
  --> t3 : ∀ (x : Cf 3), T 3 x = g3 (x 0) (x 1) (x 2);  a' : ℕ → ℕ → Space → Space → ℝ
  --> ha : ∀ (a b : ℕ) (x : Cf 2), uu U a b x = a' a b (x 0) (x 1)
  --> ⊢ ww 0 1 (C.br ![none, none, kL 3 i j k l 2, kL 3 i j k l 3] (T (Nat.succ 0).succ.succ) ![0, 1, 2]) (C.kF U 3 i j k l) = ww 0 1 (T 3) ((sl 1).ten (C.φ (om j)) (uu U ↑i ↑k))
  · exact (red3 (O := C.toOrb) l _ _ (by pw)).1
  --> hc : 3 < 5;  c2 : 3 ≠ 2;  nK : Nice (C.kF U 3 i j k l);  m' : Fin 4
  --> ok : (rowW 3 i j k l none (some m')).1 = true;  T : (n : ℕ) → Cf n → ℝ
  --> a✝ : Nice (C.br ![none, some m', kL 3 i j k l 2, kL 3 i j k l 3] (T (Nat.succ 0).succ) ![0, 2])
  --> g0 : ℝ;  t0 : ∀ (x : Cf 0), T 0 x = g0;  g1' : Space → ℝ;  t1 : ∀ (x : Cf 1), T 1 x = g1' (x 0)
  --> g2 : Space → Space → ℝ;  t2 : ∀ (x : Cf 2), T 2 x = g2 (x 0) (x 1);  g3 : Space → Space → Space → ℝ
  --> t3 : ∀ (x : Cf 3), T 3 x = g3 (x 0) (x 1) (x 2);  a' : ℕ → ℕ → Space → Space → ℝ
  --> ha : ∀ (a b : ℕ) (x : Cf 2), uu U a b x = a' a b (x 0) (x 1)
  --> ⊢ ww 0 1 (C.br ![none, some m', kL 3 i j k l 2, kL 3 i j k l 3] (T (Nat.succ 0).succ) ![0, 2]) (C.kF U 3 i j k l) = ww 0 1 ((sl 1).ten (C.φ (om m')) (T 2)) ((sl 1).ten (C.φ (om j)) (uu U ↑i ↑k))
  · exact (red3 (O := C.toOrb) l _ _ (by pw)).1
  --> hc : 3 < 5;  c2 : 3 ≠ 2;  nK : Nice (C.kF U 3 i j k l);  m : Fin 4
  --> ok : (rowW 3 i j k l (some m) none).1 = true;  T : (n : ℕ) → Cf n → ℝ
  --> a✝ : Nice (C.br ![some m, none, kL 3 i j k l 2, kL 3 i j k l 3] (T (Nat.succ 0).succ) ![1, 2])
  --> g0 : ℝ;  t0 : ∀ (x : Cf 0), T 0 x = g0;  g1' : Space → ℝ;  t1 : ∀ (x : Cf 1), T 1 x = g1' (x 0)
  --> g2 : Space → Space → ℝ;  t2 : ∀ (x : Cf 2), T 2 x = g2 (x 0) (x 1);  g3 : Space → Space → Space → ℝ
  --> t3 : ∀ (x : Cf 3), T 3 x = g3 (x 0) (x 1) (x 2);  a' : ℕ → ℕ → Space → Space → ℝ
  --> ha : ∀ (a b : ℕ) (x : Cf 2), uu U a b x = a' a b (x 0) (x 1)
  --> ⊢ ww 0 1 (C.br ![some m, none, kL 3 i j k l 2, kL 3 i j k l 3] (T (Nat.succ 0).succ) ![1, 2]) (C.kF U 3 i j k l) = ww 0 1 ((sl 0).ten (C.φ (om m)) (T 2)) ((sl 1).ten (C.φ (om j)) (uu U ↑i ↑k))
  · exact (red3 (O := C.toOrb) l _ _ (by pw)).1
  --> hc : 3 < 5;  c2 : 3 ≠ 2;  nK : Nice (C.kF U 3 i j k l);  m m' : Fin 4
  --> ok : (rowW 3 i j k l (some m) (some m')).1 = true;  T : (n : ℕ) → Cf n → ℝ
  --> a✝ : Nice (C.br ![some m, some m', kL 3 i j k l 2, kL 3 i j k l 3] (T (Nat.succ 0)) ![2]);  g0 : ℝ
  --> t0 : ∀ (x : Cf 0), T 0 x = g0;  g1' : Space → ℝ;  t1 : ∀ (x : Cf 1), T 1 x = g1' (x 0)
  --> g2 : Space → Space → ℝ;  t2 : ∀ (x : Cf 2), T 2 x = g2 (x 0) (x 1);  g3 : Space → Space → Space → ℝ
  --> t3 : ∀ (x : Cf 3), T 3 x = g3 (x 0) (x 1) (x 2);  a' : ℕ → ℕ → Space → Space → ℝ
  --> ha : ∀ (a b : ℕ) (x : Cf 2), uu U a b x = a' a b (x 0) (x 1)
  --> ⊢ ww 0 1 (C.br ![some m, some m', kL 3 i j k l 2, kL 3 i j k l 3] (T (Nat.succ 0)) ![2]) (C.kF U 3 i j k l) = cf ((sl 0).con (uu U ↑i ↑k) (T 1) * C.φ (om m)) (C.φ (om m') * C.φ (om j))
  · rw [← std5]; /-> ⊢ … = ww 0 1 ((sl 2).sw.ten (tp (C.φ (om m)) (C.φ (om m'))) (g1 (T 1))) ((sl 1).ten (C.φ (om j)) (uu U ↑i ↑k)) -/ exact (red3 (O := C.toOrb) l _ _ (by pw)).1
  --> hc : 4 < 5;  c2 : 4 ≠ 2;  nK : Nice (C.kF U 4 i j k l);  ok : (rowW 4 i j k l none none).1 = true
  --> T : (n : ℕ) → Cf n → ℝ;  a✝ : Nice (C.br ![none, none, kL 4 i j k l 2, kL 4 i j k l 3] (T 4) id)
  --> g0 : ℝ;  t0 : ∀ (x : Cf 0), T 0 x = g0;  g1' : Space → ℝ;  t1 : ∀ (x : Cf 1), T 1 x = g1' (x 0)
  --> g2 : Space → Space → ℝ;  t2 : ∀ (x : Cf 2), T 2 x = g2 (x 0) (x 1);  g3 : Space → Space → Space → ℝ
  --> t3 : ∀ (x : Cf 3), T 3 x = g3 (x 0) (x 1) (x 2);  a' : ℕ → ℕ → Space → Space → ℝ
  --> ha : ∀ (a b : ℕ) (x : Cf 2), uu U a b x = a' a b (x 0) (x 1)
  --> ⊢ ww 0 1 (C.br ![none, none, kL 4 i j k l 2, kL 4 i j k l 3] (T 4) id) (C.kF U 4 i j k l) = ww 0 1 ((sp ![0, 1] ![2, 3] h22).con (T 4) (uu U ↑k ↑l)) (tp (C.φ (om i)) (C.φ (om j)))
  · rw [← (sub_sp _ _ h22).ww_adj _ _ _ 0 1 (by decide)]
    --> ⊢ … = ww (![0, 1] 0) (![0, 1] 1) (T 4) ((sp ![0, 1] ![2, 3] h22).ten (tp (C.φ (om i)) (C.φ (om j))) (uu U ↑k ↑l))
    refine congrArg₂ (ww 0 1) (funext ?_) (funext ?_)
    --> ⊢ ∀ (x : Cf 4), C.br ![none, none, kL 4 i j k l 2, kL 4 i j k l 3] (T 4) id x = T 4 x
    · pw
    --> ⊢ ∀ (x : Cf 4), C.kF U 4 i j k l x = (sp ![0, 1] ![2, 3] h22).ten (tp (C.φ (om i)) (C.φ (om j))) (uu U ↑k ↑l) x
    · simp only [← ten22]; /-> ⊢ ∀ (x : Cf 4), C.kF U 4 i j k l x = tp (C.φ (om i)) (C.φ (om j)) ![x 0, x 1] * uu U ↑k ↑l ![x 2, x 3] -/ pw
  --> hc : 4 < 5;  c2 : 4 ≠ 2;  nK : Nice (C.kF U 4 i j k l);  m' : Fin 4
  --> ok : (rowW 4 i j k l none (some m')).1 = true;  T : (n : ℕ) → Cf n → ℝ
  --> a✝ : Nice (C.br ![none, some m', kL 4 i j k l 2, kL 4 i j k l 3] (T (Nat.succ 0).succ.succ) ![0, 2, 3])
  --> g0 : ℝ;  t0 : ∀ (x : Cf 0), T 0 x = g0;  g1' : Space → ℝ;  t1 : ∀ (x : Cf 1), T 1 x = g1' (x 0)
  --> g2 : Space → Space → ℝ;  t2 : ∀ (x : Cf 2), T 2 x = g2 (x 0) (x 1);  g3 : Space → Space → Space → ℝ
  --> t3 : ∀ (x : Cf 3), T 3 x = g3 (x 0) (x 1) (x 2);  a' : ℕ → ℕ → Space → Space → ℝ
  --> ha : ∀ (a b : ℕ) (x : Cf 2), uu U a b x = a' a b (x 0) (x 1)
  --> ⊢ ww 0 1 (C.br ![none, some m', kL 4 i j k l 2, kL 4 i j k l 3] (T (Nat.succ 0).succ.succ) ![0, 2, 3]) (C.kF U 4 i j k l) = cf ((sl 0).con (T 3) (uu U ↑k ↑l) * C.φ (om i)) (C.φ (om m') * C.φ (om j))
  · exact std13 _ _ _ _ _ (by pw)
  --> hc : 4 < 5;  c2 : 4 ≠ 2;  nK : Nice (C.kF U 4 i j k l);  m : Fin 4
  --> ok : (rowW 4 i j k l (some m) none).1 = true;  T : (n : ℕ) → Cf n → ℝ
  --> a✝ : Nice (C.br ![some m, none, kL 4 i j k l 2, kL 4 i j k l 3] (T (Nat.succ 0).succ.succ) ![1, 2, 3])
  --> g0 : ℝ;  t0 : ∀ (x : Cf 0), T 0 x = g0;  g1' : Space → ℝ;  t1 : ∀ (x : Cf 1), T 1 x = g1' (x 0)
  --> g2 : Space → Space → ℝ;  t2 : ∀ (x : Cf 2), T 2 x = g2 (x 0) (x 1);  g3 : Space → Space → Space → ℝ
  --> t3 : ∀ (x : Cf 3), T 3 x = g3 (x 0) (x 1) (x 2);  a' : ℕ → ℕ → Space → Space → ℝ
  --> ha : ∀ (a b : ℕ) (x : Cf 2), uu U a b x = a' a b (x 0) (x 1)
  --> ⊢ ww 0 1 (C.br ![some m, none, kL 4 i j k l 2, kL 4 i j k l 3] (T (Nat.succ 0).succ.succ) ![1, 2, 3]) (C.kF U 4 i j k l) = cf ((sl 0).con (T 3) (uu U ↑k ↑l) * C.φ (om j)) (C.φ (om m) * C.φ (om i))
  · rw [ww_flip]; /-> ⊢ ww 0 1 (pm ![1, 0, 2, 3] …) (pm ![1, 0, 2, 3] (C.kF U 4 i j k l)) = … -/ exact std13 _ _ _ _ _ (by pw)
  --> hc : 4 < 5;  c2 : 4 ≠ 2;  nK : Nice (C.kF U 4 i j k l);  m m' : Fin 4
  --> ok : (rowW 4 i j k l (some m) (some m')).1 = true;  T : (n : ℕ) → Cf n → ℝ
  --> a✝ : Nice (C.br ![some m, some m', kL 4 i j k l 2, kL 4 i j k l 3] (T (Nat.succ 0).succ) ![2, 3])
  --> g0 : ℝ;  t0 : ∀ (x : Cf 0), T 0 x = g0;  g1' : Space → ℝ;  t1 : ∀ (x : Cf 1), T 1 x = g1' (x 0)
  --> g2 : Space → Space → ℝ;  t2 : ∀ (x : Cf 2), T 2 x = g2 (x 0) (x 1);  g3 : Space → Space → Space → ℝ
  --> t3 : ∀ (x : Cf 3), T 3 x = g3 (x 0) (x 1) (x 2);  a' : ℕ → ℕ → Space → Space → ℝ
  --> ha : ∀ (a b : ℕ) (x : Cf 2), uu U a b x = a' a b (x 0) (x 1)
  --> ⊢ ww 0 1 (C.br ![some m, some m', kL 4 i j k l 2, kL 4 i j k l 3] (T (Nat.succ 0).succ) ![2, 3]) (C.kF U 4 i j k l) = cf (C.φ (om m) * C.φ (om i)) (C.φ (om m') * C.φ (om j)) * ip (T 2) (uu U ↑k ↑l)
  · rw [← ww_tp, mul_comm]; /-> ⊢ … = ip (T 2) (uu U ↑k ↑l) * ww 0 1 (tp (C.φ (om m)) (C.φ (om m'))) (tp (C.φ (om i)) (C.φ (om j))) -/ exact (red22 _ _ _ _ (by pw)).1
end ident

abbrev Cfg := ℕ × Fin 4 × Fin 4 × Fin 4 × Fin 4
def cfgH : List Cfg := [(0, 0, 1, 2, 3), (1, 0, 1, 2, 3), (2, 0, 1, 2, 3), (2, 0, 1, 3, 2), (1, 0, 2, 1, 3), (2, 0, 2, 3, 1), (1, 0, 3, 1, 2), (0, 1, 0, 2, 3), (1, 1, 0, 2, 3), (2, 1, 0, 2, 3), (2, 1, 0, 3, 2), (1, 1, 2, 0, 3), (2, 1, 2, 3, 0), (1, 1, 3, 0, 2), (0, 2, 0, 1, 3), (1, 2, 0, 1, 3), (2, 2, 0, 1, 3), (2, 2, 0, 3, 1), (1, 2, 1, 0, 3), (2, 2, 1, 3, 0), (1, 2, 3, 0, 1), (0, 3, 0, 1, 2), (1, 3, 0, 1, 2), (2, 3, 0, 1, 2), (2, 3, 0, 2, 1), (1, 3, 1, 0, 2), (2, 3, 1, 2, 0), (1, 3, 2, 0, 1)]
def cfgW : List Cfg := [(0, 0, 1, 2, 3), (1, 0, 1, 2, 3), (4, 0, 1, 2, 3), (3, … (193 more numbers) …, 0)]
def raw : List (Bool × Row × ℤ) :=
  (cfgH.flatMap fun c => (labl c.2.1).map (rowH c.1 c.2.1 c.2.2.1 c.2.2.2.1 c.2.2.2.2)) ++
  cfgW.flatMap fun c => (labl c.2.1).flatMap fun o => (labl c.2.2.1).map (rowW c.1 c.2.1 c.2.2.1 c.2.2.2.1 c.2.2.2.2 o)
def ori (r : Row × ℤ) : Row × ℤ := if r.1.j < r.1.i ∧ r.1.i < 3 then ({ r.1 with i := r.1.j, j := r.1.i }, -r.2) else r
def usesA (ty : ℕ) : Bool := ty != 0 && ty != 1 && ty != 3 && ty != 6
lemma raw_ok : raw.all fun r => r.1 && (usesA r.2.1.ty || r.2.1.i == 0) := by decide +kernel

namespace Ctx
variable (C : Ctx)
lemma Lam_lin (f q g) : Lin (C.Lam f q g) := by
  unfold Lam; split_ifs
  --> h✝ : q = 3  ⊢ Lin fun v => h1 (C.es f) v (C.φ f)
  · exact (h1_bil _).l _
  --> h✝ : ¬q = 3  ⊢ Lin fun v => cf (v * C.φ f) (C.φ q * C.φ g)
  · exact (cf_bil.l _).comp (T := fun v => v * C.φ f) ⟨fun _ _ _ _ => add_mul _ _ _, fun _ _ => smul_mul_assoc _ _ _⟩ fun _ _ => inferInstance

lemma Fun_lin {ty} (h : usesA ty) (p f q g) (T : (n : ℕ) → Fn n) [∀ n, Nice (T n)] : Lin (C.Fun ty p f q g T) := by
  have w2 := ww_bil (i := (0 : Fin 2)) (j := 1) (by decide)
  --> w2 : Bil (ww 0 1)
  have w3 := ww_bil (i := (0 : Fin 3)) (j := 1) (by decide)
  --> w3 : Bil (ww 0 1)
  unfold Fun; split <;> try exact absurd h (by decide)
  --> h : usesA 2 = true  ⊢ Lin fun A => T 0 ![] * ww 0 1 (tp (C.φ p) (C.φ q)) A
  exacts [(w2.r _).times _, w2.r _, (C.Lam_lin f q g).comp (Spl.con_l _ _) fun _ _ => inferInstance, w2.r _, (hh_bil _ _).r _,
    (ip_bil.r _).times _, (ip_bil.r _).times _, (w3.r _).comp (Spl.ten_r _ _) fun _ _ => inferInstance, (w3.r _).comp (Spl.ten_r _ _) fun _ _ => inferInstance,
    (C.Lam_lin f q g).comp (Spl.con_r _ _) fun _ _ => inferInstance, (w3.r _).comp (Spl.ten_r _ _) fun _ _ => inferInstance,
    (w2.l _).comp (Spl.con_r _ _) fun _ _ => inferInstance, ⟨by simp, by simp⟩]
end Ctx

lemma asym_tr {S : ℕ} {A : Fn 2} (h : Asym (np S) A) (e : S = 3 ∨ S = 5 ∨ S = 6) : tr A = -A := by
  have := h 1 (by rcases e with rfl | rfl | rfl <;> decide)
  --> this : pm (pr 2 1) A = (-1) ^ 1 • A
  rwa [show pr 2 1 = ![1, 0] by decide, pow_one, neg_one_smul] at this

theorem ident (C : Ctx) {F : Fn 4} {G : Fam} [Nice F] [∀ S n, Nice (G S n)] (rep : C.Rep F G) (U : ℕ → Fn 2) [∀ S, Nice (U S)]
    (good : ∀ S < 16, C.Good S (fam U S (dim S))) : HH C.e F (AS (C.ket (fam U))) = 6 * ls (C.sem G U) (raw.map fun r => ori r.2) := by
  have ok := raw_ok
  --> ok : (raw.all fun r => r.1 && (usesA r.2.1.ty || r.2.1.i == 0)) = true
  simp only [List.all_eq_true, Bool.and_eq_true, Bool.or_eq_true, beq_iff_eq] at ok
  --> ok : ∀ x ∈ raw, x.1 = true ∧ (usesA x.2.1.ty = true ∨ x.2.1.i = 0)
  have e0 : HH C.e F (AS (C.ket (fam U))) = 6 * HH C.e F (C.ket (fam U)) := by
    have np := fun t (ht : t ∈ range 6) => nice_pm (pr_bij t (mem_range.1 ht)).2 (C.ket (fam U))
    --> np : ∀ t ∈ range 6, Nice (pm (pr 4 t) (C.ket (fam U)))
    rw [AS, ((HH_bil _).r F).sum' _ _ fun t ht => have := np t ht; inferInstance, sum_congr rfl (g := fun _ => HH C.e F (C.ket (fam U)))]
    --> ⊢ ∑ x ∈ range 6, HH C.e F (C.ket (fam U)) = 6 * HH C.e F (C.ket (fam U))
    · simp
    --> ⊢ ∀ x ∈ range 6, HH C.e F ((-1) ^ x • pm (pr 4 x) (C.ket (fam U))) = HH C.e F (C.ket (fam U))
    intro t ht; have := np t ht
    --> t : ℕ;  ht : t ∈ range 6;  this : Nice (pm (pr 4 t) (C.ket (fam U)))
    --> ⊢ HH C.e F ((-1) ^ t • pm (pr 4 t) (C.ket (fam U))) = HH C.e F (C.ket (fam U))
    rw [(HH_bil _).smulr, ← (HH_bil _).smull, ← rep.1 t (mem_range.1 ht), HH_pm (pr_bij t (mem_range.1 ht))]
  have e1 : ls (C.sem G U) (raw.map fun r => ori r.2) = ls (C.sem G U) (raw.map (·.2)) := by
    simp only [ls, List.map_map]; congr 1; refine List.map_congr_left fun r hr => ?_
    --> r : Bool × Row × ℤ;  hr : r ∈ raw
    --> ⊢ ((fun r => ↑r.2 * C.sem G U r.1) ∘ fun r => ori r.2) r = ((fun r => ↑r.2 * C.sem G U r.1) ∘ fun x => x.2) r
    simp only [comp_apply, ori]; split_ifs with h
    swap; /-> h : ¬(r.2.1.j < r.2.1.i ∧ r.2.1.i < 3)  ⊢ ↑r.2.2 * C.sem G U r.2.1 = ↑r.2.2 * C.sem G U r.2.1 -/ · rfl
    --> h : r.2.1.j < r.2.1.i ∧ r.2.1.i < 3
    --> ⊢ ↑({ S := r.2.1.S, ty := r.2.1.ty, d := r.2.1.d, p := r.2.1.p, f := r.2.1.f, q := r.2.1.q, g := r.2.1.g, i := r.2.1.j, j := r.2.1.i }, -r.2.2).2 * C.sem G U ({ S := r.2.1.S, ty := r.2.1.ty, d := r.2.1.d, p := r.2.1.p, f := r.2.1.f, q := r.2.1.q, g := r.2.1.g, i := r.2.1.j, j := r.2.1.i }, -r.2.2).1 = ↑r.2.2 * C.sem G U r.2.1
    have : ∀ i j, j < i ∧ i < 3 → uu U i j = -uu U j i := fun i j h => by
      --> i j : ℕ;  h : j < i ∧ i < 3  ⊢ uu U i j = -uu U j i
      rw [uu, uu, if_neg (by omega), if_pos h.1]
      --> ⊢ tr (U (2 ^ i + 2 ^ j)) = -U (2 ^ j + 2 ^ i)
      obtain ⟨rfl, rfl⟩ | ⟨rfl, rfl⟩ | ⟨rfl, rfl⟩ : i = 1 ∧ j = 0 ∨ i = 2 ∧ j = 0 ∨ i = 2 ∧ j = 1 := by omega
      --> ⊢ tr (U (2 ^ 1 + 2 ^ 0)) = -U (2 ^ 0 + 2 ^ 1)
      exacts [asym_tr (good 3 (by decide)).1 (by simp), asym_tr (good 5 (by decide)).1 (by simp), asym_tr (good 6 (by decide)).1 (by simp)]
    simp [Ctx.sem, this _ _ h, (C.Fun_lin ((ok r hr).2.resolve_right (by omega)) ..).neg]
  have hH : ∀ c ∈ cfgH, c.1 < 3 ∧ [c.2.1, c.2.2.1, c.2.2.2.1, c.2.2.2.2].Nodup := by decide +kernel
  have hW : ∀ c ∈ cfgW, c.1 < 5 ∧ c.1 ≠ 2 ∧ [c.2.1, c.2.2.1, c.2.2.2.1, c.2.2.2.2].Nodup := by decide +kernel
  rw [e0, e1]; congr 1
  --> ⊢ HH C.e F (C.ket (fam U)) = ls (C.sem G U) (List.map (fun x => x.2) raw)
  simp only [raw, List.map_append, List.map_flatMap, List.map_map, comp_def, ls_app]
  --> ⊢ HH C.e F (C.ket (fam U)) = ls (C.sem G U) (List.flatMap (fun a => List.map (fun x => (rowH a.1 a.2.1 a.2.2.1 a.2.2.2.1 a.2.2.2.2 x).2) (labl a.2.1)) cfgH) + ls (C.sem G U) (List.flatMap (fun a => List.flatMap (fun a_1 => List.map (fun x => (rowW a.1 a.2.1 a.2.2.1 a.2.2.2.1 a.2.2.2.2 a_1 x).2) (labl a.2.2.1)) (labl a.2.1)) cfgW)
  rw [ls_flat, ls_flat, ← List.map_congr_left fun c hc => identH C rep U good (hH c hc).2 (hH c hc).1 fun o ho =>
      (ok _ (List.mem_append_left _ (List.mem_flatMap.2 ⟨c, hc, List.mem_map_of_mem ho⟩))).1,
    ← List.map_congr_left fun c hc => identW C rep U good (hW c hc).2.2 (hW c hc).1 (hW c hc).2.1 fun o ho p hp =>
      (ok _ (List.mem_append_right _ (List.mem_flatMap.2 ⟨c, hc, List.mem_flatMap.2 ⟨o, ho, List.mem_map_of_mem hp⟩⟩))).1]
  --> ⊢ HH C.e F (C.ket (fam U)) = (List.map (fun c => hh C.e c.2.1 F (C.KS U (kS c.1 c.2.1 c.2.2.1 c.2.2.2.1 c.2.2.2.2))) cfgH).sum + (List.map (fun c => ww c.2.1 c.2.2.1 F (C.KS U (kS c.1 c.2.1 c.2.2.1 c.2.2.2.1 c.2.2.2.2))) cfgW).sum
  have : C.ket (fam U) = ∑ S ∈ {0, 3, 5, 6, 9, 10, 12}, C.KS U S := by
    refine (sum_subset_zero_on_sdiff (by decide) (fun S hS => ?_) fun S hS => if_pos (by revert S; decide)).symm
    --> S : ℕ;  hS : S ∈ range 16 \ {0, 3, 5, 6, 9, 10, 12}  ⊢ C.mkF S (fam U S (dim S)) = 0
    obtain e | e | e : dim S = 1 ∨ dim S = 3 ∨ dim S = 4 := by revert S; /-> ⊢ ∀ S ∈ range 16 \ {0, 3, 5, 6, 9, 10, 12}, dim S = 1 ∨ dim S = 3 ∨ dim S = 4 -/ decide
    all_goals rw [e]; exact (C.mkF_lin S).zero
  rw [this, (HH_bil _).sumr]
  --> ⊢ ∑ i ∈ {0, 3, 5, 6, 9, 10, 12}, HH C.e F (C.KS U i) = …
  simp [cfgH, cfgW, kS, HH_eq, ww_comm (1 : Fin 4) 0, ww_comm (2 : Fin 4) 0, ww_comm (3 : Fin 4) 0, ww_comm (2 : Fin 4) 1, ww_comm (3 : Fin 4) 1, ww_comm (3 : Fin 4) 2]
  ring
end SiO
end

set_option synthInstance.maxSize 4000
set_option autoImplicit false
noncomputable section
namespace SiO
open MeasureTheory Real Finset Function Filter Topology
variable {n : ℕ}
def NR : ℝ := 224 / 3

lemma energy_eq (F : Fn 4) [h : Nice F] : states.energy F = HH 0 F F + NR * ip F F := by
  have I : ∀ (F : Fn 4) [Nice F], HasI (fun x => F x * F x) (ip F F) := fun F _ => ⟨L2.imul F F, rfl⟩
  have J : ∀ {i R}, IsR i R → HasI (fun x => F x * F x / ‖x i - R x‖) (cou i R F F) := fun h => ⟨int_R h (F * F), rfl⟩
  have H := (HasI.sum univ fun i _ => ((((HasI.sum univ fun c _ => I (DD i c F)).times (1 / 2)).sub ((J (isR_c i (zz (-0.545)))).times 14)).sub
    ((J (isR_c i (zz 0.955))).times 8)).add (HasI.sum (Iio i) fun j hj => J (isR_v (mem_Iio.1 hj).ne'))).add ((I F).times NR)
  --> H : HasI (fun z => ∑ i, (1 / 2 * ∑ i_1, DD i i_1 F z * DD i i_1 F z - 14 * (F z * F z / ‖z i - zz (-0.545)‖) - 8 * (F z * F z / ‖z i - zz 0.955‖) + ∑ i_1 < i, F z * F z / ‖z i - z i_1‖) + NR * (F z * F z)) (∑ i, (1 / 2 * ∑ i_1, ip (DD i i_1 F) (DD i i_1 F) - 14 * cou i (fun x => zz (-0.545)) F F - 8 * cou i (fun x => zz 0.955) F F + ∑ i_1 < i, cou i (fun x => x i_1) F F) + NR * ip F F)
  have io : (Iio 0 : Finset (Fin 4)) = ∅ ∧ (Iio 1 : Finset (Fin 4)) = {0} ∧ (Iio 2 : Finset (Fin 4)) = {0, 1} ∧ (Iio 3 : Finset (Fin 4)) = {0, 1, 2} := by decide
  have nr : nuclearRepulsion nuclei = NR := by
    have : ‖(!₂[0, 0, -0.545] - !₂[0, 0, 0.955] : Space)‖ = 1.5 := by rw [← sq_eq_sq₀ (norm_nonneg _) (by norm_num), nsq]; simp; /-> ⊢ (-0.545 - 0.955) ^ 2 = 1.5 ^ 2 -/ norm_num
    simp only [nuclearRepulsion, nuclei, List.map, this, NR]; /-> ⊢ [14 * 8 / 1.5].sum + ([].sum + 0) = 224 / 3 -/ norm_num
  refine (H.congr (fun x => ?_) ?_).2
  --> x : Cf 4
  --> ⊢ kinetic states.mass F x + states.potential x * F x ^ 2 = ∑ i, (1 / 2 * ∑ i_1, DD i i_1 F x * DD i i_1 F x - 14 * (F x * F x / ‖x i - zz (-0.545)‖) - 8 * (F x * F x / ‖x i - zz 0.955‖) + ∑ i_1 < i, F x * F x / ‖x i - x i_1‖) + NR * (F x * F x)
  · simp only [states, Particles.restrict, molecule, kinetic, nr, DD, pd_eq (h.diff _ _), ee, coulomb, Fin.sum_univ_four, Fin.sum_univ_three, io]
    simp [nuclei, zz]; ring
  --> ⊢ HH 0 F F + NR * ip F F = ∑ i, (1 / 2 * ∑ i_1, ip (DD i i_1 F) (DD i i_1 F) - 14 * cou i (fun x => zz (-0.545)) F F - 8 * cou i (fun x => zz 0.955) F F + ∑ i_1 < i, cou i (fun x => x i_1) F F) + NR * ip F F
  · have w := ww_comm (n := 4)
    --> w : ∀ (i j : Fin 4), ww i j = ww j i
    simp only [HH_eq, w 0, w 1 2, w 1 3, w 2 3, Fin.sum_univ_four, io, hh, kin]; simp [ww]; ring

lemma nice_of_compact {F : Fn n} (h : ContDiff ℝ (⊤ : ℕ∞) F) (c : HasCompactSupport F) : Nice F := by
  refine ⟨fun k => ?_⟩
  --> k : ℕ  ⊢ DecK (fun x => ‖x‖) k F
  induction k generalizing F with
  --> ⊢ DecK (fun x => ‖x‖) 0 F
  | zero => trivial
  | succ k ih =>
    --> ih : ∀ {F : Cf n → ℝ}, ContDiff ℝ (↑⊤) F → HasCompactSupport F → DecK (fun x => ‖x‖) k F
    --> ⊢ DecK (fun x => ‖x‖) (k + 1) F
    have d := h.differentiable (by simp)
    --> d : Differentiable ℝ F
    refine ⟨?_, d, fun v => ?_⟩
    --> ⊢ D0 (fun x => ‖x‖) F
    · obtain ⟨C, hC⟩ := (c.mul_right (f' := fun x => exp ‖x‖)).exists_bound_of_continuous (h.continuous.mul (by fun_prop))
      --> C : ℝ;  hC : ∀ (x : Cf n), ‖(F * fun x => rexp ‖x‖) x‖ ≤ C
      refine ⟨C, 1, (norm_nonneg _).trans (hC 0), one_pos, fun x => ?_⟩
      --> x : Cf n  ⊢ |F x| ≤ C * rexp (-(1 * |(fun x => ‖x‖) x|))
      rw [exp_neg, le_mul_inv_iff₀ (exp_pos _)]; /-> ⊢ |F x| * rexp (1 * |(fun x => ‖x‖) x|) ≤ C -/ simpa using hC x
    --> v : Cf n  ⊢ DecK (fun x => ‖x‖) k (pd v F)
    · rw [show pd v F = _ from funext fun x => pd_eq (v := v) (d x)]
      --> ⊢ DecK (fun x => ‖x‖) k fun x => (fderiv ℝ F x) v
      exact ih ((contDiff_infty_iff_fderiv.1 h).2.clm_apply contDiff_const) (c.fderiv_apply ℝ v)

lemma pauli_iff (F : Fn 4) : Pauli 3 F ↔ Asym 6 F := by
  refine ⟨fun h t ht => ?_, fun h i j e q x => congrFun (h.odd e (by omega) (by omega)) x⟩
  --> h : Pauli 3 F;  t : ℕ;  ht : t < 6  ⊢ pm (pr 4 t) F = (-1) ^ t • F
  have o : ∀ i j : Fin 4, i ≠ j ∧ i.1 < 3 ∧ j.1 < 3 → pm (Equiv.swap i j) F = -F := fun i j e => funext (h i j e.1 (by omega))
  obtain ⟨i, j, a, ⟨b, c⟩ | ⟨b, c⟩⟩ : ∃ i j : Fin 4, (i ≠ j ∧ i.1 < 3 ∧ j.1 < 3) ∧
      (pr 4 t = Equiv.swap i j ∧ Odd t ∨ pr 4 t = Equiv.swap i j ∘ Equiv.swap (0 : Fin 4) 1 ∧ Even t) := by revert t; /-> ⊢ ∀ t < 6, ∃ i j, (i ≠ j ∧ ↑i < 3 ∧ ↑j < 3) ∧ (pr 4 t = ⇑(Equiv.swap i j) ∧ Odd t ∨ pr 4 t = ⇑(Equiv.swap i j) ∘ ⇑(Equiv.swap 0 1) ∧ Even t) -/ decide +kernel
  · rw [b, o i j a, c.neg_one_pow, neg_one_smul]
  · rw [b, ← pm_pm, o 0 1 (by decide), (pm_lin _).neg, o i j a, c.neg_one_pow]; /-> ⊢ - -F = 1 • F -/ simp

lemma rot_of_axial {F : Fn 4} [h : Nice F] (a : HasAxialMomentum 0 F) (θ) : Fix (rotI θ) F := by
  obtain ⟨C, b, hC, hb, B⟩ := h.bd
  --> C b : ℝ;  hC : 0 ≤ C;  hb : 0 < b;  B : ∀ (x : Cf 4), |F x| ≤ C * rexp (-(b * ‖x‖))
  replace B : ∀ x, |F x| ≤ C := fun x => (B x).trans (mul_le_of_le_one_right hC (by rw [exp_le_one_iff, neg_nonpos]; /-> x : Cf 4  ⊢ 0 ≤ b * ‖x‖ -/ positivity))
  intro x
  --> x : Cf 4  ⊢ F (⇑(rotI θ) ∘ x) = F x
  have key : ∀ k : ℕ, ∃ y, F y - F x = k * (F (rotI θ ∘ x) - F x) ∧ F (rotI θ ∘ y) - F y = F (rotI θ ∘ x) - F x := fun k => by
    --> k : ℕ
    --> ⊢ ∃ y, F y - F x = ↑k * (F (⇑(rotI θ) ∘ x) - F x) ∧ F (⇑(rotI θ) ∘ y) - F y = F (⇑(rotI θ) ∘ x) - F x
    induction k with
    --> ⊢ ∃ y, F y - F x = ↑0 * (F (⇑(rotI θ) ∘ x) - F x) ∧ F (⇑(rotI θ) ∘ y) - F y = F (⇑(rotI θ) ∘ x) - F x
    | zero => exact ⟨x, by simp, rfl⟩
    | succ k ih =>
      --> ih : ∃ y, F y - F x = ↑k * (F (⇑(rotI θ) ∘ x) - F x) ∧ F (⇑(rotI θ) ∘ y) - F y = F (⇑(rotI θ) ∘ x) - F x
      --> ⊢ ∃ y, F y - F x = ↑(k + 1) * (F (⇑(rotI θ) ∘ x) - F x) ∧ F (⇑(rotI θ) ∘ y) - F y = F (⇑(rotI θ) ∘ x) - F x
      obtain ⟨y, e1, e2⟩ := ih
      --> y : Cf 4;  e1 : F y - F x = ↑k * (F (⇑(rotI θ) ∘ x) - F x)
      --> e2 : F (⇑(rotI θ) ∘ y) - F y = F (⇑(rotI θ) ∘ x) - F x
      have e : rotateAboutZ (-θ) ∘ rotI θ ∘ y = y := by
        ext i c; have := sin_sq_add_cos_sq θ
        --> i : Fin 4;  c : Fin 3;  this : sin θ ^ 2 + cos θ ^ 2 = 1
        --> ⊢ ((rotateAboutZ (-θ) ∘ ⇑(rotI θ) ∘ y) i).ofLp c = (y i).ofLp c
        fin_cases c <;> simp [rotI_ap, rotateAboutZ]
        --> ⊢ cos θ * (cos θ * (y i).ofLp 0 - sin θ * (y i).ofLp 1) + sin θ * (sin θ * (y i).ofLp 0 + cos θ * (y i).ofLp 1) = (y i).ofLp 0
        · linear_combination y i 0 * this
        --> ⊢ -(sin θ * (cos θ * (y i).ofLp 0 - sin θ * (y i).ofLp 1)) + cos θ * (sin θ * (y i).ofLp 0 + cos θ * (y i).ofLp 1) = (y i).ofLp 1
        · linear_combination y i 1 * this
      have : F (rotI θ ∘ rotI θ ∘ y) + _ = _ := a θ (rotI θ ∘ y)
      --> this : F (⇑(rotI θ) ∘ ⇑(rotI θ) ∘ y) + F (rotateAboutZ (-θ) ∘ ⇑(rotI θ) ∘ y) = 2 * cos (↑0 * θ) * F (⇑(rotI θ) ∘ y)
      rw [e] at this; simp at this
      --> this : F (⇑(rotI θ) ∘ ⇑(rotI θ) ∘ y) + F y = 2 * F (⇑(rotI θ) ∘ y)
      exact ⟨rotI θ ∘ y, by push_cast; linarith, by linarith⟩
  by_contra ne
  --> ne : ¬F (⇑(rotI θ) ∘ x) = F x  ⊢ False
  obtain ⟨k, hk⟩ := exists_lt_nsmul (abs_pos.2 (sub_ne_zero.2 ne)) (C + C)
  --> k : ℕ;  hk : C + C < k • |F (⇑(rotI θ) ∘ x) - F x|
  obtain ⟨y, e, -⟩ := key k
  --> y : Cf 4;  e : F y - F x = ↑k * (F (⇑(rotI θ) ∘ x) - F x)
  have := abs_sub (F y) (F x)
  --> this : |F y - F x| ≤ |F y| + |F x|
  rw [e, abs_mul, Nat.abs_cast] at this; rw [nsmul_eq_mul] at hk; /-> hk : C + C < ↑k * |F (⇑(rotI θ) ∘ x) - F x|;  this : ↑k * |F (⇑(rotI θ) ∘ x) - F x| ≤ |F y| + |F x| -/ linarith [B x, B y]

def Symm (n : ℕ) : Submodule ℝ (Fn n) where
  carrier := {F | ∀ R : Space ≃ₗᵢ[ℝ] Space, (∀ x, R x 2 = x 2) → Fix R F}
  zero_mem' := fun _ _ _ => rfl
  add_mem' := fun a b R h x => congrArg₂ (· + ·) (a R h x) (b R h x)
  smul_mem' := fun t _ a R h x => congrArg (t * ·) (a R h x)
lemma symm_pm {m} (σ : Fin m → Fin n) {F} (h : F ∈ Symm m) : pm σ F ∈ Symm n := fun R hR x => h R hR (x ∘ σ)
lemma symm_AS {F} (h : F ∈ Symm 4) : AS F ∈ Symm 4 := sum_mem fun _ _ => Submodule.smul_mem _ _ (symm_pm _ h)
lemma symm_mkF (O : Orb) (S) {G} (h : G ∈ Symm n) : O.mkF S G ∈ Symm 4 := fun R hR x =>
  congrArg₂ (· * ·) (h R hR _) (prod_congr rfl fun k _ => by cases lamS S k; /-> ⊢ O.fo none ((⇑R ∘ x) k) = O.fo none (x k) -/ exacts [rfl, O.ax _ _ _ (hR _) (R.norm_map _)])

def Ok : Submodule ℝ (Fn 4) where
  carrier := {F | Pauli 3 F ∧ PureSpin 3 F ∧ F ∈ Symm 4}
  zero_mem' := ⟨by simp [Pauli], by simp [PureSpin], zero_mem _⟩
  add_mem' := fun a b => ⟨fun i j e q x => by simp only [Pi.add_apply, a.1 i j e q, b.1 i j e q, neg_add],
    fun j h x => by simp only [Pi.add_apply, sum_add_distrib, ← a.2.1 j h, ← b.2.1 j h], add_mem a.2.2 b.2.2⟩
  smul_mem' := fun t _ a => ⟨fun i j e q x => by simp only [Pi.smul_apply, a.1 i j e q, smul_neg],
    fun j h x => by simp only [Pi.smul_apply, ← smul_sum, ← a.2.1 j h], Submodule.smul_mem _ t a.2.2⟩

lemma ok_allowed {F} (h : F ∈ Ok) : states.Allowed F := by
  refine ⟨h.1, h.2.1, fun θ x => ?_, fun x => ?_⟩
  --> θ : ℝ;  x : Fin 4 → Space
  --> ⊢ F (rotateAboutZ θ ∘ x) + F (rotateAboutZ (-θ) ∘ x) = 2 * cos (↑0 * θ) * F x
  · have := fun θ => (h.2.2 (rotI θ) (rotI_z θ) x : F (rotateAboutZ θ ∘ x) = _)
    --> this : ∀ (θ : ℝ), F (⇑(rotI θ) ∘ x) = F x
    change F (rotI θ ∘ x) + F (rotI (-θ) ∘ x) = _
    --> ⊢ F (⇑(rotI θ) ∘ x) + F (⇑(rotI (-θ)) ∘ x) = 2 * cos (↑0 * θ) * F x
    rw [h.2.2 _ (rotI_z _), h.2.2 _ (rotI_z _)]; simp; /-> ⊢ F x + F x = 2 * F x -/ ring
  --> x : Fin 4 → Space  ⊢ F ((fun r => !₂[r.ofLp 0, -r.ofLp 1, r.ofLp 2]) ∘ x) = 1 * F x
  · rw [one_mul]
    --> ⊢ F ((fun r => !₂[r.ofLp 0, -r.ofLp 1, r.ofLp 2]) ∘ x) = F x
    exact h.2.2 (LinearIsometry.toLinearIsometryEquiv
      { toFun := fun r : Space => !₂[r 0, -r 1, r 2]
        map_add' := fun x y => by ext i; fin_cases i <;> simp; /-> x y : Space  ⊢ -y.ofLp 1 + -x.ofLp 1 = -x.ofLp 1 + -y.ofLp 1 -/ ring
        map_smul' := fun t x => by ext i; /-> t : ℝ;  x : Space;  i : Fin 3  ⊢ !₂[(t • x).ofLp 0, -(t • x).ofLp 1, (t • x).ofLp 2].ofLp i = ((RingHom.id ℝ) t • !₂[x.ofLp 0, -x.ofLp 1, x.ofLp 2]).ofLp i -/ fin_cases i <;> simp
        norm_map' := fun x => by rw [← sq_eq_sq₀ (norm_nonneg _) (norm_nonneg _)]; simp [nsq] } rfl) (fun _ => rfl) x

def CT (u : ℝ → Fn 4) : Prop := (∀ t, AEStronglyMeasurable (u t)) ∧ (∀ x, Continuous (u · x)) ∧ ∃ w, L2 w ∧ ∀ t x, |t| ≤ 1 → |u t x| ≤ w x
lemma CT.ip {u v} (a : CT u) (b : CT v) : ContinuousAt (fun t => ip (u t) (v t)) 0 := by
  obtain ⟨a1, a2, w, _, a3⟩ := a
  --> a1 : ∀ (t : ℝ), AEStronglyMeasurable (u t) volume;  a2 : ∀ (x : Cf 4), Continuous fun x_1 => u x_1 x
  --> w : Cf 4 → ℝ;  left✝ : L2 w;  a3 : ∀ (t : ℝ) (x : Cf 4), |t| ≤ 1 → |u t x| ≤ w x
  obtain ⟨b1, b2, z, _, b3⟩ := b
  --> b1 : ∀ (t : ℝ), AEStronglyMeasurable (v t) volume;  b2 : ∀ (x : Cf 4), Continuous fun x_1 => v x_1 x
  --> z : Cf 4 → ℝ;  left✝ : L2 z;  b3 : ∀ (t : ℝ) (x : Cf 4), |t| ≤ 1 → |v t x| ≤ z x
  refine continuousAt_of_dominated (.of_forall fun t => (a1 t).mul (b1 t)) ?_ (L2.imul w z) (ae_of_all _ fun x => ((a2 x).mul (b2 x)).continuousAt)
  --> ⊢ ∀ᶠ (x : ℝ) in 𝓝 0, ∀ᵐ (a : Cf 4), ‖u x a * v x a‖ ≤ w a * z a
  filter_upwards [Metric.closedBall_mem_nhds 0 one_pos] with t ht
  --> t : ℝ;  ht : t ∈ Metric.closedBall 0 1  ⊢ ∀ᵐ (a : Cf 4), ‖u t a * v t a‖ ≤ w a * z a
  have ht : |t| ≤ 1 := by simpa using ht
  exact ae_of_all _ fun x => (abs_mul _ _).trans_le (mul_le_mul (a3 t x ht) (b3 t x ht) (abs_nonneg _) ((abs_nonneg _).trans (a3 t x ht)))
def cut (χ : Fn 4) (t : ℝ) (F : Fn 4) : Fn 4 := (fun x => χ (t • x)) * F
lemma ct_cut (χ F) [h : Nice χ] [l : L2 F] : CT fun t => cut χ t F := by
  obtain ⟨C, b, hC, hb, B⟩ := h.bd
  --> C b : ℝ;  hC : 0 ≤ C;  hb : 0 < b;  B : ∀ (x : Cf 4), |χ x| ≤ C * rexp (-(b * ‖x‖))
  have := h.cont
  --> this : Continuous χ
  refine ⟨fun t => (Continuous.aestronglyMeasurable (by fun_prop)).mul l.mem.1, fun x => by simp only [cut, Pi.mul_apply]; /-> x : Cf 4  ⊢ Continuous fun x_1 => χ (x_1 • x) * F x -/ fun_prop,
    fun x => C * |F x|, ⟨l.mem.abs.const_mul C⟩, fun t x _ => (abs_mul _ _).trans_le ?_⟩
  --> t : ℝ;  x : Cf 4;  x✝ : |t| ≤ 1  ⊢ |(fun x => χ (t • x)) x| * |F x| ≤ (fun x => C * |F x|) x
  exact mul_le_mul_of_nonneg_right ((B _).trans (mul_le_of_le_one_right hC (by rw [exp_le_one_iff, neg_nonpos]; positivity))) (abs_nonneg _)
instance (χ t F) [h : Nice χ] [Nice F] : Nice (cut χ t F) :=
  (Nice.mull F χ (q := fun x => t • x) ⟨smul_add t, smul_comm t⟩).congr fun _ => mul_comm _ _

lemma cut_cont (χ F G) [h : Nice χ] [Nice F] [Nice G] (e) : ContinuousAt (fun t => HH e (cut χ t F) (cut χ t G)) 0 := by
  have c1 : ∀ {i R}, IsR i R → ContinuousAt (fun t => cou i R (cut χ t F) (cut χ t G)) 0 := fun {i R} r => by
    --> i : Fin 4;  R : Cf 4 → Space;  r : IsR i R
    --> ⊢ ContinuousAt (fun t => cou i R (cut χ t F) (cut χ t G)) 0
    have := (hardy r F).1
    --> this : L2 fun x => F x / ‖x i - R x‖
    convert (ct_cut χ fun x => F x / ‖x i - R x‖).ip (ct_cut χ G) using 2
    --> ⊢ cou i R (cut χ x✝ F) (cut χ x✝ G) = ip (cut χ x✝ fun x => F x / ‖x i - R x‖) (cut χ x✝ G)
    simp only [cou, ip, cut, Pi.mul_apply]; congr 1; ext; /-> x✝ : Cf 4  ⊢ χ (x✝¹ • x✝) * F x✝ * (χ (x✝¹ • x✝) * G x✝) / ‖x✝ i - R x✝‖ = χ (x✝¹ • x✝) * (F x✝ / ‖x✝ i - R x✝‖) * (χ (x✝¹ • x✝) * G x✝) -/ ring
  have d : ∀ v (F : Fn 4) [Nice F], CT fun t => pd v (cut χ t F) := fun v F f => by
    --> c1 : ∀ {i : Fin 4} {R : Cf 4 → Space}, IsR i R → ContinuousAt (fun t => cou i R (cut χ t F✝) (cut χ t G)) 0
    --> v : Cf 4;  f : Nice F  ⊢ CT fun t => pd v (cut χ t F)
    have : ∀ t, pd v (cut χ t F) = t • cut (pd v χ) t F + cut χ t (pd v F) := fun t => by
      --> t : ℝ  ⊢ pd v (cut χ t F) = t • cut (pd v χ) t F + cut χ t (pd v F)
      have hd := h.diff
      --> hd : Differentiable ℝ χ
      rw [cut, pd_mul (by fun_prop) f.diff]; congr 1; ext x
      --> x : Cf 4  ⊢ ((pd v fun x => χ (t • x)) * F) x = (t • cut (pd v χ) t F) x
      have : pd v (fun x => χ (t • x)) x = pd (t • v) χ (t • x) := by simp only [pd, smul_add, smul_comm t]
      simp [this, cut, pd_eq (hd _), mul_assoc]
    obtain ⟨a1, a2, w, _, a3⟩ := ct_cut (pd v χ) F
    --> a1 : ∀ (t : ℝ), AEStronglyMeasurable ((fun t => cut (pd v χ) t F) t) volume
    --> a2 : ∀ (x : Cf 4), Continuous fun x_1 => (fun t => cut (pd v χ) t F) x_1 x;  w : Cf 4 → ℝ
    --> left✝ : L2 w;  a3 : ∀ (t : ℝ) (x : Cf 4), |t| ≤ 1 → |(fun t => cut (pd v χ) t F) t x| ≤ w x
    obtain ⟨b1, b2, z, _, b3⟩ := ct_cut χ (pd v F)
    --> b1 : ∀ (t : ℝ), AEStronglyMeasurable ((fun t => cut χ t (pd v F)) t) volume
    --> b2 : ∀ (x : Cf 4), Continuous fun x_1 => (fun t => cut χ t (pd v F)) x_1 x;  z : Cf 4 → ℝ
    --> left✝ : L2 z;  b3 : ∀ (t : ℝ) (x : Cf 4), |t| ≤ 1 → |(fun t => cut χ t (pd v F)) t x| ≤ z x
    simp only [this]
    --> ⊢ CT fun t => t • cut (pd v χ) t F + cut χ t (pd v F)
    exact ⟨fun t => ((a1 t).const_smul t).add (b1 t), fun x => (continuous_id.mul (a2 x)).add (b2 x), w + z, inferInstance, fun t x ht =>
      (abs_add_le _ _).trans (add_le_add ((abs_mul _ _).trans_le ((mul_le_of_le_one_left (abs_nonneg _) ht).trans (a3 t x ht))) (b3 t x ht))⟩
  have c2 : ∀ i, ContinuousAt (fun t => hh e i (cut χ t F) (cut χ t G)) 0 := fun i =>
    (((ContinuousAt.const_mul (tendsto_finsetSum _ fun c _ => (d _ F).ip (d _ G)) _).sub ((c1 (isR_c _ _)).const_mul _)).sub
      ((c1 (isR_c _ _)).const_mul _)).sub (((ct_cut χ F).ip (ct_cut χ G)).const_mul _)
  refine tendsto_finsetSum _ fun i _ => (c2 i).add (tendsto_finsetSum _ fun j _ => ?_)
  --> i : Fin 4;  x✝¹ : i ∈ univ;  j : Fin 4;  x✝ : j ∈ univ
  --> ⊢ Tendsto (fun t => if i = j then 0 else 1 / 2 * ww i j (cut χ t F) (cut χ t G)) (𝓝 0) (𝓝 (if i = j then 0 else 1 / 2 * ww i j (cut χ 0 F) (cut χ 0 G)))
  split_ifs with e; /-> c2 : ∀ (i : Fin 4), ContinuousAt (fun t => hh e✝ i (cut χ t F) (cut χ t G)) 0;  e : i = j  ⊢ Tendsto (fun t => 0) (𝓝 0) (𝓝 0) -/ exacts [tendsto_const_nhds, (c1 (isR_v e)).const_mul _]

lemma Bil.comb {E : Type} [NormedAddCommGroup E] [NormedSpace ℝ E] {q : (E → ℝ) → (E → ℝ) → ℝ} (h : Bil q) {ι : Type} (s : Finset ι) (f g : ι → E → ℝ)
    [∀ i, Nice (f i)] [∀ i, Nice (g i)] (x y : ι → ℝ) : q (∑ i ∈ s, x i • f i) (∑ i ∈ s, y i • g i) = ∑ i ∈ s, ∑ j ∈ s, x i * q (f i) (g j) * y j := by
  rw [h.suml]; /-> ⊢ ∑ i ∈ s, q (x i • f i) (∑ i ∈ s, y i • g i) = ∑ i ∈ s, ∑ j ∈ s, x i * q (f i) (g j) * y j -/ simp only [h.sumr, h.smull, h.smulr, mul_comm (y _), mul_assoc]

def Lev : Set ℝ := {E | ∃ ψ : Fin (3 + 1) → Fn 4, ∀ c : Fin (3 + 1) → ℝ, ∑ a, c a ^ 2 = 1 →
    states.IsState (∑ a, c a • ψ a) ∧ states.energy (∑ a, c a • ψ a) ≤ E}

lemma unit_mul {x : Fin 4 → ℝ} (h : 0 < ∑ a, x a ^ 2) : ∃ t : ℝ, ∑ a, (t * x a) ^ 2 = 1 :=
  ⟨(√(∑ a, x a ^ 2))⁻¹, by simp only [mul_pow, ← mul_sum, inv_pow, sq_sqrt h.le, inv_mul_cancel₀ h.ne']⟩

lemma mem_lev (ψ : Fin 4 → Fn 4) [∀ a, Nice (ψ a)] (ok : ∀ a, ψ a ∈ Ok) (E : ℝ)
    (neg : ∀ x : Fin 4 → ℝ, ∑ a, x a ^ 2 = 1 → HH (E / 4) (∑ a, x a • ψ a) (∑ a, x a • ψ a) < 0) : E + NR ∈ Lev := by
  let χ : Fn 4 := fun x => smoothTransition (1 - ∑ i, ‖x i‖ ^ 2)
  have cs : HasCompactSupport χ := .intro (isCompact_closedBall 0 1) fun x hx => smoothTransition.zero_of_nonpos (by
    --> x : Cf 4;  hx : x ∉ Metric.closedBall 0 1  ⊢ 1 - ∑ i, ‖x i‖ ^ 2 ≤ 0
    obtain ⟨i, hi⟩ : ∃ i, 1 < ‖x i‖ := by simpa [pi_norm_le_iff_of_nonneg] using hx
    nlinarith [single_le_sum (f := fun i => ‖x i‖ ^ 2) (fun _ _ => sq_nonneg _) (mem_univ i)])
  have nχ : Nice χ := nice_of_compact (smoothTransition.contDiff.comp (contDiff_const.sub (.sum fun i _ => (contDiff_apply ℝ Space i).norm_sq ℝ))) cs
  have cp : IsCompact {x : Fin 4 → ℝ | ∑ a, x a ^ 2 = 1} := (isCompact_closedBall 0 1).of_isClosed_subset (isClosed_eq (by fun_prop) (by fun_prop))
    fun x (hx : _ = _) => mem_closedBall_zero_iff.2 ((pi_norm_le_iff_of_nonneg zero_le_one).2 fun i =>
      (sq_le_one_iff_abs_le_one _).1 (hx ▸ single_le_sum (f := fun i => x i ^ 2) (fun _ _ => sq_nonneg _) (mem_univ i)))
  have ev := cp.eventually_forall_of_forall_eventually (x₀ := (0 : ℝ))
    (P := fun t x => HH (E / 4) (∑ a, x a • cut χ t (ψ a)) (∑ a, x a • cut χ t (ψ a)) < 0) fun x hx => by
      --> x : Fin 4 → ℝ;  hx : x ∈ {x | ∑ a, x a ^ 2 = 1}
      --> ⊢ ∀ᶠ (z : ℝ × (Fin 4 → ℝ)) in 𝓝 (0, x), HH (E / 4) (∑ a, z.2 a • cut χ z.1 (ψ a)) (∑ a, z.2 a • cut χ z.1 (ψ a)) < 0
      refine ContinuousAt.eventually_lt ?_ continuousAt_const ?_
      --> ⊢ ContinuousAt (fun z => HH (E / 4) (∑ a, z.2 a • cut χ z.1 (ψ a)) (∑ a, z.2 a • cut χ z.1 (ψ a))) (0, x)
      · simp only [(HH_bil _).comb]
        --> ⊢ ContinuousAt (fun z => ∑ i, ∑ j, z.2 i * HH (E / 4) (cut χ z.1 (ψ i)) (cut χ z.1 (ψ j)) * z.2 j) (0, x)
        refine tendsto_finsetSum _ fun i _ => tendsto_finsetSum _ fun j _ => ContinuousAt.mul (.mul (by fun_prop) ?_) (by fun_prop)
        --> i : Fin 4;  x✝¹ : i ∈ univ;  j : Fin 4;  x✝ : j ∈ univ
        --> ⊢ ContinuousAt (fun z => HH (E / 4) (cut χ z.1 (ψ i)) (cut χ z.1 (ψ j))) (0, x)
        exact ContinuousAt.fst'' (f := fun t => HH (E / 4) (cut χ t (ψ i)) (cut χ t (ψ j))) (cut_cont χ _ _ _)
      --> ⊢ HH (E / 4) (∑ a, (0, x).2 a • cut χ (0, x).1 (ψ a)) (∑ a, (0, x).2 a • cut χ (0, x).1 (ψ a)) < 0
      · have : ∀ F, cut χ 0 F = F := fun F => by ext; /-> F : Cf 4 → ℝ;  x✝ : Cf 4  ⊢ cut χ 0 F x✝ = F x✝ -/ simp [cut, χ]
        simpa only [this] using neg x hx
  --> ev : ∀ᶠ (x : ℝ) in 𝓝 0, ∀ y ∈ {x | ∑ a, x a ^ 2 = 1}, HH (E / 4) (∑ a, y a • cut χ x (ψ a)) (∑ a, y a • cut χ x (ψ a)) < 0
  obtain ⟨t, ng, t0⟩ := ((ev.filter_mono (nhdsWithin_le_nhds (s := {0}ᶜ))).and self_mem_nhdsWithin).exists
  --> t : ℝ
  --> ng : ∀ y ∈ {x | ∑ a, x a ^ 2 = 1}, HH (E / 4) (∑ a, y a • cut χ t (ψ a)) (∑ a, y a • cut χ t (ψ a)) < 0
  --> t0 : t ∉ {0}
  have ok' : ∀ a, cut χ t (ψ a) ∈ Ok ∧ HasCompactSupport (cut χ t (ψ a)) := fun a => by
    --> a : Fin 4  ⊢ cut χ t (ψ a) ∈ Ok ∧ HasCompactSupport (cut χ t (ψ a))
    have e : ∀ (x : Cf 4) (σ : Equiv.Perm (Fin 4)), χ (t • x ∘ σ) = χ (t • x) := fun x σ =>
      congrArg (fun s => smoothTransition (1 - s)) (Equiv.sum_comp σ fun i => ‖t • x i‖ ^ 2)
    refine ⟨⟨fun i j p q x => ?_, fun j h x => ?_, fun R h x => ?_⟩, (cs.comp_smul t0).mul_right⟩ <;> simp only [cut, Pi.mul_apply, e]
    --> i j : Fin 4;  p : i ≠ j;  q : ↑i < 3 ↔ ↑j < 3;  x : Fin 4 → Space
    --> ⊢ χ (t • x) * ψ a (x ∘ ⇑(Equiv.swap i j)) = -(χ (t • x) * ψ a x)
    · rw [(ok a).1 i j p q, mul_neg]
    --> j : Fin 4;  h : 3 ≤ ↑j;  x : Fin 4 → Space
    --> ⊢ χ (t • x) * ψ a x = ∑ i with ↑i < 3, χ (t • x) * ψ a (x ∘ ⇑(Equiv.swap i j))
    · rw [← mul_sum, ← (ok a).2.1 j h]
    --> R : Space ≃ₗᵢ[ℝ] Space;  h : ∀ (x : Space), (R x).ofLp 2 = x.ofLp 2;  x : Cf 4
    --> ⊢ χ (t • ⇑R ∘ x) * ψ a (⇑R ∘ x) = χ (t • x) * ψ a x
    · rw [(ok a).2.2 R h]; /-> ⊢ χ (t • ⇑R ∘ x) * ψ a x = χ (t • x) * ψ a x -/ simp [χ, norm_smul]
  obtain ⟨ψ, nψ, ng, ok⟩ : ∃ ψ : Fin 4 → Fn 4, (∀ a, Nice (ψ a)) ∧ (∀ x : Fin 4 → ℝ, ∑ a, x a ^ 2 = 1 → HH (E / 4) (∑ a, x a • ψ a) (∑ a, x a • ψ a) < 0) ∧
    ∀ a, ψ a ∈ Ok ∧ HasCompactSupport (ψ a) := ⟨_, inferInstance, ng, ok'⟩
  replace ng : ∀ x : Fin 4 → ℝ, x ≠ 0 → HH (E / 4) (∑ a, x a • ψ a) (∑ a, x a • ψ a) < 0 := fun x hx => by
    --> x : Fin 4 → ℝ;  hx : x ≠ 0  ⊢ HH (E / 4) (∑ a, x a • ψ a) (∑ a, x a • ψ a) < 0
    obtain ⟨i, hi⟩ := Function.ne_iff.1 hx
    --> i : Fin 4;  hi : x i ≠ 0 i
    obtain ⟨s, hs⟩ := unit_mul (x := x) (sum_pos' (fun _ _ => sq_nonneg _) ⟨i, mem_univ _, sq_pos_of_ne_zero hi⟩)
    --> s : ℝ;  hs : ∑ a, (s * x a) ^ 2 = 1
    have := ng _ hs
    --> this : HH (E / 4) (∑ a, (s * x a) • ψ a) (∑ a, (s * x a) • ψ a) < 0
    simp only [mul_smul, ← smul_sum, (HH_bil _).smull, (HH_bil _).smulr, ← mul_assoc] at this
    --> this : s * s * HH (E / 4) (∑ x_1, x x_1 • ψ x_1) (∑ x_1, x x_1 • ψ x_1) < 0
    exact neg_of_mul_neg_right this (mul_self_nonneg s)
  let M : Mat 4 := .of fun i j => ip (ψ i) (ψ j)
  have hM : ∀ x, x ⬝ᵥ M.mulVec x = ip (∑ a, x a • ψ a) (∑ a, x a • ψ a) := fun x => by
    --> x : Fin 4 → ℝ  ⊢ x ⬝ᵥ Matrix.mulVec M x = ip (∑ a, x a • ψ a) (∑ a, x a • ψ a)
    simp only [ip_bil.comb, dotProduct, Matrix.mulVec, mul_sum, mul_assoc]; /-> ⊢ ∑ x_1, ∑ i, x x_1 * (M x_1 i * x i) = ∑ x_1, ∑ x_2, x x_1 * (ip (ψ x_1) (ψ x_2) * x x_2) -/ rfl
  obtain ⟨B, eB, dB⟩ := pd_root (A := M) (Matrix.posDef_iff_dotProduct_mulVec.2 ⟨by ext; exact ip_comm _ _, fun x hx => by
    --> x : Fin 4 → ℝ;  hx : x ≠ 0  ⊢ 0 < star x ⬝ᵥ Matrix.mulVec M x
    rw [star_trivial, hM]; refine (ip_self _).lt_of_ne' fun h => (ng x hx).ne ?_
    --> h : ip (∑ a, x a • ψ a) (∑ a, x a • ψ a) = 0  ⊢ HH (E / 4) (∑ a, x a • ψ a) (∑ a, x a • ψ a) = 0
    have : ∑ a, x a • ψ a = 0 := nice_ext fun H _ => by simpa [nr, h] using ip_le (∑ a, x a • ψ a) H
    rw [this, ((HH_bil _).r 0).zero]⟩)
  --> B : Mat 4;  eB : M = Matrix.transpose B * B;  dB : Matrix.det B ≠ 0
  refine ⟨fun a => ∑ i, B⁻¹ i a • ψ i, fun c hc => ?_⟩
  --> c : Fin (3 + 1) → ℝ;  hc : ∑ a, c a ^ 2 = 1
  --> ⊢ states.IsState (∑ a, c a • (fun a => ∑ i, B⁻¹ i a • ψ i) a) ∧ states.energy (∑ a, c a • (fun a => ∑ i, B⁻¹ i a • ψ i) a) ≤ E + NR
  have e : ∑ a, c a • ∑ i, B⁻¹ i a • ψ i = ∑ i, B⁻¹.mulVec c i • ψ i := by
    simp only [Matrix.mulVec, dotProduct, smul_sum, sum_smul, smul_smul, mul_comm]; /-> ⊢ ∑ x, ∑ x_1, (c x * B⁻¹ x_1 x) • ψ x_1 = ∑ x, ∑ i, (c i * B⁻¹ x i) • ψ x -/ exact sum_comm
  have e2 : B.mulVec (B⁻¹.mulVec c) = c := by simp [dB]
  rw [e]; generalize B⁻¹.mulVec c = x at e2
  --> x : Fin 4 → ℝ;  e2 : Matrix.mulVec B x = c
  --> ⊢ states.IsState (∑ i, x i • ψ i) ∧ states.energy (∑ i, x i • ψ i) ≤ E + NR
  have one : ip (∑ a, x a • ψ a) (∑ a, x a • ψ a) = 1 := by
    rw [← hM, eB, ← Matrix.mulVec_mulVec, Matrix.dotProduct_mulVec, Matrix.vecMul_transpose, e2, ← hc]; /-> ⊢ c ⬝ᵥ c = ∑ a, c a ^ 2 -/ simp only [dotProduct, sq]
  refine ⟨⟨Nice.smooth _, sum_induction _ _ (fun _ _ => .add) .zero fun a _ => (ok a).2.smul_left (f := fun _ => x a),
    ok_allowed (sum_mem fun a _ => Submodule.smul_mem _ _ (ok a).1), by simpa only [sq, ip] using one⟩, ?_⟩
  --> ⊢ states.energy (∑ i, x i • ψ i) ≤ E + NR
  have := ng x (by rintro rfl; /-> e2 : Matrix.mulVec B 0 = c;  one : ip (∑ a, 0 a • ψ a) (∑ a, 0 a • ψ a) = 1  ⊢ False -/ simp at one)
  --> this : HH (E / 4) (∑ a, x a • ψ a) (∑ a, x a • ψ a) < 0
  rw [HH_shift _ 0, one] at this; rw [energy_eq, one]; /-> this : HH 0 (∑ a, x a • ψ a) (∑ a, x a • ψ a) - 4 * (E / 4 - 0) * 1 < 0  ⊢ HH 0 (∑ i, x i • ψ i) (∑ i, x i • ψ i) + NR * 1 ≤ E + NR -/ linarith

def Tq (F : Fn 4) : Fn 4 := (1 / 4 : ℝ) • (F - pm (Equiv.swap 0 3) F - pm (Equiv.swap 1 3) F - pm (Equiv.swap 2 3) F)
instance (F) [Nice F] : Nice (Tq F) := by unfold Tq; /-> ⊢ Nice ((1 / 4) • (F - pm (⇑(Equiv.swap 0 3)) F - pm (⇑(Equiv.swap 1 3)) F - pm (⇑(Equiv.swap 2 3)) F)) -/ infer_instance
lemma Tq_lin : Lin Tq := ⟨fun f g _ _ => by ext; simp [Tq, pm]; ring, fun c f => by ext; simp [Tq, pm]; /-> x✝ : Cf 4  ⊢ 4⁻¹ * (((c * f x✝ - c * f fun k => x✝ ((Equiv.swap 0 3) k)) - c * f fun k => x✝ ((Equiv.swap 1 3) k)) - c * f fun k => x✝ ((Equiv.swap 2 3) k)) = c * (4⁻¹ * (((f x✝ - f fun k => x✝ ((Equiv.swap 0 3) k)) - f fun k => x✝ ((Equiv.swap 1 3) k)) - f fun k => x✝ ((Equiv.swap 2 3) k))) -/ ring⟩

lemma triplet {O P} (R : Rough O P) (hω : ∀ S < 16, 0 < P.ω S ∧ 0 < P.c S) {E : ℝ} (hE : E ≤ P.Er) {F : Fn 4} [Nice F] (a : Asym 6 F) (s : F ∈ Symm 4) :
    F - Tq F ∈ Ok ∧ HH (E / 4) (F - Tq F) (F - Tq F) ≤ HH (E / 4) F F := by
  obtain ⟨f, hf⟩ : ∃ f : Space → Space → Space → F1, ∀ x, F x = f (x 0) (x 1) (x 2) (x 3) :=
    ⟨fun a b c d => F ![a, b, c, d], fun x => congrArg F (by ext1 i; /-> x : Cf 4;  i : Fin 4  ⊢ x i = ![x 0, x 1, x 2, x 3] i -/ fin_cases i <;> rfl)⟩
  have p := (pauli_iff F).2 a
  --> p : Pauli 3 F
  have s1 : ∀ (x : Cf 4) i j c d, j < i → f (x i) (x j) c d = -f (x j) (x i) c d := fun x i j c d _ => by
    --> x : Cf 4;  i j : Fin 4;  c d : Space;  x✝ : j < i  ⊢ f (x i) (x j) c d = -f (x j) (x i) c d
    simpa [hf, Equiv.swap_apply_def] using p 0 1 (by decide) (by decide) ![x j, x i, c, d]
  have s2 : ∀ (x : Cf 4) i j c d, j < i → f c (x i) (x j) d = -f c (x j) (x i) d := fun x i j c d _ => by
    --> x : Cf 4;  i j : Fin 4;  c d : Space;  x✝ : j < i  ⊢ f c (x i) (x j) d = -f c (x j) (x i) d
    simpa [hf, Equiv.swap_apply_def] using p 1 2 (by decide) (by decide) ![c, x j, x i, d]
  have o : ∀ i j, i ≠ j → Odd2 i j (Tq F) := fun i j e => by
    --> i j : Fin 4;  e : i ≠ j  ⊢ Odd2 i j (Tq F)
    wlog l : i < j generalizing i j
    --> this : ∀ (i j : Fin 4), i ≠ j → i < j → Odd2 i j (Tq F);  l : ¬i < j
    · rw [Odd2, Equiv.swap_comm]; /-> ⊢ pm (⇑(Equiv.swap j i)) (Tq F) = -Tq F -/ exact this j i e.symm (by omega)
    --> l : i < j
    ext x; /-> x : Cf 4  ⊢ pm (⇑(Equiv.swap i j)) (Tq F) x = (-Tq F) x -/ fin_cases i <;> fin_cases j <;> simp at l <;> simp [Tq, pm, hf, Equiv.swap_apply_def, s1 x, s2 x] <;> ring
  have sT : Tq F ∈ Symm 4 := Submodule.smul_mem _ _ (sub_mem (sub_mem (sub_mem s (symm_pm _ s)) (symm_pm _ s)) (symm_pm _ s))
  have pT : Pauli 3 (Tq F) := fun i j e _ => congrFun (o i j e)
  refine ⟨⟨fun i j e q x => by simp only [Pi.sub_apply, p i j e q, pT i j e q]; ring, fun j h x => ?_, sub_mem s sT⟩, ?_⟩
  --> j : Fin 4;  h : 3 ≤ ↑j;  x : Fin 4 → Space
  --> ⊢ (F - Tq F) x = ∑ i with ↑i < 3, (F - Tq F) (x ∘ ⇑(Equiv.swap i j))
  · obtain rfl : j = 3 := by omega
    --> ⊢ (F - Tq F) x = ∑ i with ↑i < 3, (F - Tq F) (x ∘ ⇑(Equiv.swap i 3))
    simp only [sum_filter, Fin.sum_univ_four]; simp [Tq, pm, hf, Equiv.swap_apply_def, s1 x, s2 x]; ring
  --> ⊢ HH (E / 4) (F - Tq F) (F - Tq F) ≤ HH (E / 4) F F
  have e : ∀ i ≠ 3, HH (E / 4) (Tq F) (pm (Equiv.swap i 3) F) = -HH (E / 4) (Tq F) F := fun i h => by
    --> i : Fin 4;  h : i ≠ 3  ⊢ HH (E / 4) (Tq F) (pm (⇑(Equiv.swap i 3)) F) = -HH (E / 4) (Tq F) F
    rw [← HH_pm (Equiv.swap i 3).bijective _ _ F, o i 3 h, ((HH_bil _).l _).neg, neg_neg]
  have e2 : HH (E / 4) (Tq F) (Tq F) = HH (E / 4) F (Tq F) := by
    nth_rw 2 [Tq]; simp only [(HH_bil _).smulr, (HH_bil _).subr]
    --> ⊢ 1 / 4 * (HH (E / 4) (Tq F) F - HH (E / 4) (Tq F) (pm (⇑(Equiv.swap 0 3)) F) - HH (E / 4) (Tq F) (pm (⇑(Equiv.swap 1 3)) F) - HH (E / 4) (Tq F) (pm (⇑(Equiv.swap 2 3)) F)) = HH (E / 4) F (Tq F)
    rw [e 0 (by decide), e 1 (by decide), e 2 (by decide), (HH_bil _).symm F]; /-> ⊢ 1 / 4 * (HH (E / 4) (Tq F) F - -HH (E / 4) (Tq F) F - -HH (E / 4) (Tq F) F - -HH (E / 4) (Tq F) F) = HH (E / 4) (Tq F) F -/ ring
  obtain ⟨G, nG, rep⟩ := O.exists_rep ((pauli_iff _).1 pT)
  --> G : Fam;  nG : ∀ (S n : ℕ), Nice (G S n);  rep : O.Rep (Tq F) G
  have z : ∀ S < 16, lamS S 2 = some 2 → lamS S 3 = some 3 → G S (dim S) = 0 := fun S h a b => O.mkF_inj h (by
    --> S : ℕ;  h : S < 16;  a : lamS S 2 = some 2;  b : lamS S 3 = some 3
    --> ⊢ O.mkF S (G S (dim S)) = O.mkF S 0
    have : O.Pr 2 0 (some 2) (O.Pr 3 3 (some 3) (Tq F)) = 0 := by simpa [Orb.Pr, O.phi3] using (o 2 3 (by decide)).PP (by decide) (O.φ 2)
    rw [← rep.2 S h, Orb.sec, a, b, this, (O.Pr_lin _ _ _).zero, (O.Pr_lin _ _ _).zero, (O.mkF_lin _).zero])
  have := le_trans (mul_nonneg (by norm_num) (sum_nonneg fun S h => have := hω S (mem_range.1 h); mul_nonneg (mod_cast this.1.le) (nn_pos (mod_cast this.2) _)))
    (R.bound rep (fun θ => sT _ (rotI_z θ)) (z 0 (by decide) rfl rfl) fun j _ => by rw [show G 2 1 = 0 from z 2 (by decide) rfl rfl]; /-> j : ℕ;  x✝ : j < 3  ⊢ ip (g1 0) (R.χ 0 j) = 0 -/ exact zero_ip _)
  --> this : 0 ≤ HH (↑P.Er / 4) (Tq F) (Tq F)
  rw [HH_shift _ (E / 4)] at this; rw [(HH_bil _).sub2]; /-> this : 0 ≤ HH (E / 4) (Tq F) (Tq F) - 4 * (↑P.Er / 4 - E / 4) * ip (Tq F) (Tq F)  ⊢ HH (E / 4) F F - 2 * HH (E / 4) F (Tq F) + HH (E / 4) (Tq F) (Tq F) ≤ HH (E / 4) F F -/ linarith [mul_le_mul_of_nonneg_right hE (ip_self (Tq F))]

lemma Orb.Rep.ip {O : Orb} {F G} [Nice F] (rep : O.Rep F G) (g : Fam) [∀ S n, Nice (g S n)] (h : ∀ S < 16, O.Good S (g S (dim S))) :
    ip F (AS (O.ket g)) = 6 * ∑ S ∈ range 16, ip (G S (dim S)) (g S (dim S)) := by
  rw [AS, (ip_bil.r F).sum' _ _ fun t ht => have := nice_pm (pr_bij t (mem_range.1 ht)).2 (O.ket g); inferInstance,
    sum_congr rfl (g := fun _ => SiO.ip F (O.ket g)) fun t ht => by rw [ip_smul, ← smul_ip, ← rep.1 t (mem_range.1 ht), ip_pm (pr_bij t (mem_range.1 ht))],
    sum_const, card_range, nsmul_eq_mul, Orb.ket, (ip_bil.r F).sum' _ _ fun S h => O.nice_mkF (mem_range.1 h) _]
  --> ⊢ ↑6 * ∑ i ∈ range 16, SiO.ip F (O.mkF i (g i (dim i))) = 6 * ∑ S ∈ range 16, SiO.ip (G S (dim S)) (g S (dim S))
  refine congrArg _ (sum_congr rfl fun S hS => ?_)
  --> S : ℕ;  hS : S ∈ range 16  ⊢ SiO.ip F (O.mkF S (g S (dim S))) = SiO.ip (G S (dim S)) (g S (dim S))
  rw [mem_range] at hS
  --> hS : S < 16
  have := O.nice_mkF hS (g S (dim S))
  --> this : Nice (O.mkF S (g S (dim S)))
  have L := O.lab_mkF hS (h S hS).2
  --> L : O.Lab (lamS S) (O.mkF S (g S (dim S)))
  trans SiO.ip (O.sec (lamS S) F) (O.mkF S (g S (dim S)))
  --> ⊢ SiO.ip F (O.mkF S (g S (dim S))) = SiO.ip (O.sec (lamS S) F) (O.mkF S (g S (dim S)))
  · rw [← O.sec_any _ F (i := 0) (j := 1) (k := 2) (l := 3) (by decide)]; /-> ⊢ SiO.ip F (O.mkF S (g S (dim S))) = SiO.ip (O.Pr 0 0 (lamS S 0) (O.Pr 1 1 (lamS S 1) (O.Pr 2 2 (lamS S 2) (O.Pr 3 3 (lamS S 3) F)))) (O.mkF S (g S (dim S))) -/ simp only [L.loc (loc_ip _)]
  --> ⊢ SiO.ip (O.sec (lamS S) F) (O.mkF S (g S (dim S))) = SiO.ip (G S (dim S)) (g S (dim S))
  · rw [rep.2 S hS, O.mkF_eq hS, O.mkF_eq hS, Spl.ip_ten, O.ip_prd, mul_one]

lemma Orb.good0 (O : Orb) (S) : O.Good S (0 : Fn n) := ⟨fun _ _ => (smul_zero _).symm, fun _ _ _ => (PP_lin _ _).zero⟩
lemma Orb.good_fam (O : Orb) {U : ℕ → Fn 2} (h : ∀ S < 16, dim S = 2 → O.Good S (U S)) (S) (hS : S < 16) : O.Good S (fam U S (dim S)) := by
  rcases e : dim S with _ | _ | _ | d
  --> e : dim S = 0  ⊢ O.Good S (fam U S 0)
  · obtain rfl : S = 0 := by revert S; /-> ⊢ ∀ S < 16, dim S = 0 → S = 0 -/ decide
    --> ⊢ O.Good 0 (fam U 0 0)
    exact ⟨fun t ht => by obtain rfl := Nat.lt_one_iff.1 ht; ext; simp [pm, fam], fun j => j.elim0⟩
  --> e : dim S = 0 + 1  ⊢ O.Good S (fam U S (0 + 1))
  exacts [O.good0 S, h S hS e, O.good0 S]

def Orb.E3 (O : Orb) : ℝ := h1 0 (O.φ 0) (O.φ 0) + 2 * h1 0 (O.φ 2) (O.φ 2) + O.eri 2 2 2 2 + 2 * O.eri 0 0 2 2
def Orb.Ed (O : Orb) (v : F1) : ℝ := O.E3 * ip v v + h1 0 v v + cf (v * v) (O.φ 0 * O.φ 0) + 2 * cf (v * v) (O.φ 2 * O.φ 2)
instance (O : Orb) (G : Fn 1) [h : Nice G] : Nice (O.mkF 2 G) := @Orb.nice_mkF O 2 (by decide) G h

lemma det_energy (O : Orb) (v : F1) [Nice v] (ax : Ax v) (o : ∀ m, ip v (O.φ m) = 0) : HH 0 (AS (O.mkF 2 (f1 v))) (AS (O.mkF 2 (f1 v))) ≤ 6 * O.Ed v := by
  wlog one : ip v v = 1 generalizing v
  --> this : ∀ (v : Space → ℝ) [Nice v], Ax v → (∀ (m : ℕ), ip v (O.φ m) = 0) → ip v v = 1 → HH 0 (AS (O.mkF 2 (f1 v))) (AS (O.mkF 2 (f1 v))) ≤ 6 * O.Ed v
  --> one : ¬ip v v = 1
  · have sc : ∀ (t : ℝ) (v : F1) [Nice v], 6 * O.Ed (t • v) - HH 0 (AS (O.mkF 2 (f1 (t • v)))) (AS (O.mkF 2 (f1 (t • v)))) =
        t ^ 2 * (6 * O.Ed v - HH 0 (AS (O.mkF 2 (f1 v))) (AS (O.mkF 2 (f1 v)))) := fun t v _ => by
      --> ax : Ax v✝;  o : ∀ (m : ℕ), ip v✝ (O.φ m) = 0;  one : ¬ip v✝ v✝ = 1;  t : ℝ
      --> ⊢ 6 * O.Ed (t • v) - HH 0 (AS (O.mkF 2 (f1 (t • v)))) (AS (O.mkF 2 (f1 (t • v)))) = t ^ 2 * (6 * O.Ed v - …)
      simp only [f1_lin.smul, (O.mkF_lin 2).smul, AS_lin.smul, (HH_bil _).smull, (HH_bil _).smulr, Orb.Ed, ip_smul, smul_ip, (h1_bil _).smull,
        (h1_bil _).smulr, smul_mul_smul_comm, cf_bil.smull]; /-> ⊢ 6 * (O.E3 * (t * (t * ip v v)) + t * (t * h1 0 v v) + t * t * cf (v * v) (O.φ 0 * O.φ 0) + 2 * (t * t * cf (v * v) (O.φ 2 * O.φ 2))) - t * (t * …) = t ^ 2 * (6 * (O.E3 * ip v v + h1 0 v v + cf (v * v) (O.φ 0 * O.φ 0) + 2 * cf (v * v) (O.φ 2 * O.φ 2)) - HH 0 (AS (O.mkF 2 (f1 v))) (AS (O.mkF 2 (f1 v)))) -/ ring
    by_cases z : nr v = 0
    --> z : nr v = 0
    · have : f1 v = 0 := nice_ext fun H _ => by simpa [nr_f1, z] using ip_le (f1 v) H
      obtain rfl : v = 0 := congrArg g1 this
      --> ⊢ HH 0 (AS (O.mkF 2 (f1 0))) (AS (O.mkF 2 (f1 0))) ≤ 6 * O.Ed 0
      have := sc 0 0; rw [smul_zero] at this; /-> this : 6 * O.Ed 0 - HH 0 (AS (O.mkF 2 (f1 0))) (AS (O.mkF 2 (f1 0))) = 0 ^ 2 * (6 * O.Ed 0 - HH 0 (AS (O.mkF 2 (f1 0))) (AS (O.mkF 2 (f1 0)))) -/ linarith
    --> z : ¬nr v = 0
    have := this ((nr v)⁻¹ • v) (fun x y a b => congrArg (_ * ·) (ax x y a b)) (by simp [smul_ip, o]) (by rw [ip_smul, smul_ip, ← nr_sq]; /-> ⊢ (nr v)⁻¹ * ((nr v)⁻¹ * nr v ^ 2) = 1 -/ field_simp)
    --> this : HH 0 (AS (O.mkF 2 (f1 ((nr v)⁻¹ • v)))) (AS (O.mkF 2 (f1 ((nr v)⁻¹ • v)))) ≤ 6 * O.Ed ((nr v)⁻¹ • v)
    rw [← sub_nonneg] at this ⊢; rw [sc] at this; /-> this : 0 ≤ (nr v)⁻¹ ^ 2 * (6 * O.Ed v - HH 0 (AS (O.mkF 2 (f1 v))) (AS (O.mkF 2 (f1 v))))  ⊢ 0 ≤ 6 * O.Ed v - HH 0 (AS (O.mkF 2 (f1 v))) (AS (O.mkF 2 (f1 v))) -/ exact nonneg_of_mul_nonneg_right this (by positivity)
  --> one : ip v v = 1
  let C : Ctx := ⟨⟨fun m => if m = 1 then v else O.φ m, fun m => inferInstance, fun m l => by
    --> m l : ℕ
    --> ⊢ ip (if m = 1 then v else O.φ m) (if l = 1 then v else O.φ l) = if min m 2 = min l 2 then 1 else 0
    split_ifs <;> simp only [one, o, ip_comm _ v, O.orth] <;> first | omega | simp [*], fun m => by split_ifs; /-> m : ℕ;  h✝ : m = 1  ⊢ Ax v -/ exacts [ax, O.ax m],
    fun m => by simp only [O.cl]; exact if_congr (by omega) rfl rfl⟩, 0, 0⟩
  have good := C.good_fam (U := fun _ => 0) fun S _ _ => C.good0 S
  --> good : ∀ S < 16, C.Good S (fam (fun x => 0) S (dim S))
  have I := ident C (C.rep_ket _ good) _ good
  --> I : HH C.e (AS (C.ket (fam fun x => 0))) (AS (C.ket (fam fun x => 0))) = 6 * ls (C.sem (fun S n => ↑(np S) • fam (fun x => 0) S n) fun x => 0) (List.map (fun r => ori r.2) raw)
  have e : C.ket (fam fun _ => 0) = O.mkF 2 (f1 v) := by
    rw [Orb.ket, sum_eq_single_of_mem 0 (by decide) fun S hS ne => ?_]
    --> ⊢ C.mkF 0 (fam (fun x => 0) 0 (dim 0)) = O.mkF 2 (f1 v)
    · ext x; change 1 * _ = v (x 1) * _; simp [Fin.prod_univ_four, lamS, hole, Orb.fo, C]; /-> x : Cf 4  ⊢ O.φ 0 (x 0) * v (x 1) * O.φ 2 (x 2) * O.φ 3 (x 3) = v (x 1) * (O.φ 0 (x 0) * O.φ 2 (x 2) * O.φ 3 (x 3)) -/ ring
    --> S : ℕ;  hS : S ∈ range 16;  ne : S ≠ 0  ⊢ C.mkF S (fam (fun x => 0) S (dim S)) = 0
    obtain e | e | e | e : dim S = 1 ∨ dim S = 2 ∨ dim S = 3 ∨ dim S = 4 := by revert S; /-> ⊢ ∀ S ∈ range 16, S ≠ 0 → dim S = 1 ∨ dim S = 2 ∨ dim S = 3 ∨ dim S = 4 -/ decide
    all_goals rw [e]; exact (C.mkF_lin S).zero
  --> e : C.ket (fam fun x => 0) = O.mkF 2 (f1 v)
  have sm := same_ok (l := (raw.map fun r => ori r.2).filter fun r => r.1.ty < 2) (l' := [(⟨0, 0, 0, 0, 0, 0, 0, 0, 0⟩, 1), (⟨0, 0, 0, 1, 1, 0, 0, 0, 0⟩, 1), (⟨0, 0, 0, 2, 2, 0, 0, 0, 0⟩, 2), (⟨0, 1, 0, 0, 0, 1, 1, 0, 0⟩, 1), (⟨0, 1, 0, 0, 0, 2, 2, 0, 0⟩, 2), (⟨0, 1, 0, 1, 0, 0, 1, 0, 0⟩, -1), (⟨0, 1, 0, 1, 1, 2, 2, 0, 0⟩, 2), (⟨0, 1, 0, 2, 0, 0, 2, 0, 0⟩, -1), (⟨0, 1, 0, 2, 1, 1, 2, 0, 0⟩, -1), (⟨0, 1, 0, 2, 2, 2, 2, 0, 0⟩, 1)]) (by decide +kernel)
    (C.sem (fun S n => (np S : ℝ) • fam (fun _ => 0) S n) fun _ => 0)
  rw [ls_filter _ fun r => r.ty < 2] at sm
  rw [e] at I; rw [I]; refine mul_le_mul_of_nonneg_left (le_of_eq_of_le (Eq.trans ?_ sm) ?_) (by norm_num)
  swap
  --> I : HH C.e (AS (O.mkF 2 (f1 v))) (AS (O.mkF 2 (f1 v))) = …  ⊢ (long)
  · have k := fun (f g : F1) [Nice f] [Nice g] => (cf_nonneg (f * g) inferInstance).trans_eq (congrArg _ (mul_comm f g))
    --> k : ∀ (f g : Space → ℝ) [Nice f] [Nice g], 0 ≤ cf (f * g) (g * f)  ⊢ (long)
    simp [ls_cons, Ctx.sem, Ctx.Fun, pm, fam, np, nu, C, Orb.eri, Orb.Ed, Orb.E3, one]
    linarith [k v (O.φ 0), k (O.φ 2) (O.φ 0), k (O.φ 2) v, cf_bil.symm (v * v) (O.φ 0 * O.φ 0)]
  --> I : HH C.e (AS (O.mkF 2 (f1 v))) (AS (O.mkF 2 (f1 v))) = …
  --> ⊢ ls (C.sem (fun S n => ↑(np S) • fam (fun x => 0) S n) fun x => 0) (List.map (fun r => ori r.2) raw) = ls (fun r => if decide (r.ty < 2) = true then C.sem (fun S n => ↑(np S) • fam (fun x => 0) S n) (fun x => 0) r else 0) (List.map (fun r => ori r.2) raw)
  congr 1; ext r; simp only [decide_eq_true_eq]; split_ifs with h
  --> r : Row;  h : r.ty < 2  ⊢ … = C.sem (fun S n => ↑(np S) • fam (fun x => 0) S n) (fun x => 0) r
  · rfl
  --> r : Row;  h : ¬r.ty < 2  ⊢ C.sem (fun S n => ↑(np S) • fam (fun x => 0) S n) (fun x => 0) r = 0
  by_cases u : usesA r.ty
  --> u : usesA r.ty = true
  · rw [Ctx.sem, show uu (fun _ => 0) r.i r.j = 0 by simp [uu, tr_lin.zero], (C.Fun_lin u ..).zero]
  --> u : ¬usesA r.ty = true
  obtain t | t : r.ty = 3 ∨ r.ty = 6 := by simp [usesA] at u; /-> u : ¬r.ty = 0 → ¬r.ty = 1 → ¬r.ty = 3 → r.ty = 6 -/ omega
  all_goals simp only [Ctx.sem, t, Ctx.Fun, fam, smul_zero]
  --> ⊢ C.Lam r.f r.q r.g (g1 (pm (pcF 1 r.d) 0)) = 0
  exacts [(C.Lam_lin ..).zero, ((ww_bil (by decide)).l _).zero]

def fam1 (v : F1) : Fam := fun S n => if S = 2 then (match n with | 1 => f1 v | _ => 0) else 0
instance (v) [Nice v] (S n) : Nice (fam1 v S n) := by unfold fam1; /-> ⊢ Nice (if S = 2 then match (motive := (n : ℕ) → Cf n → ℝ) n with | 1 => f1 v | x => 0 else 0) -/ split_ifs <;> (try split) <;> infer_instance

theorem enclose (C : Ctx) {P : Par} (R : Rough C.toOrb P) (hω : ∀ S < 16, 0 < P.ω S ∧ 0 < P.c S) (U : Fam) [∀ S n, Nice (U S n)]
    (good : ∀ S < 16, C.Good S (U S (dim S))) (U0 : U 0 0 = 1) (U2 : U 2 1 = 0) (sU : ∀ S n, U S n ∈ Symm n) (b : ℕ → ℝ)
    (res : ∀ (F : Fn 4) (G : Fam) [Nice F] [∀ S n, Nice (G S n)], C.Rep F G → G 0 0 = 0 →
      |HH C.e F (AS (C.ket U))| ≤ 6 * ∑ S ∈ range 16, b S * nn (P.c S) (G S (dim S)))
    {ev er EU γ lo hi : ℝ} (en : |HH C.e (AS (C.ket U)) (AS (C.ket U)) / 6 - ev| ≤ er)
    (ξ : Fin 3 → F1) [∀ j, Nice (ξ j)] (ax : ∀ j, Ax (ξ j)) (oξ : ∀ j m, ip (ξ j) (C.φ m) = 0)
    (low : ∀ (x : Fin 3 → ℝ) (v : F1), v = ∑ j, x j • ξ j → C.Ed v - EU * ip v v + γ * (k1 v v + P.c 2 * ip v v) + 1e-6 * ∑ j, x j ^ 2 ≤ 0)
    (γ0 : 0 < γ) (u1 : 4 * C.e ≤ EU) (u2 : 4 * C.e + ev + er + b 2 ^ 2 / γ < EU) (u3 : EU ≤ P.Er) (u4 : EU + NR < hi)
    (l1 : lo ≤ 4 * C.e + NR) (l2 : lo ≤ 4 * C.e + NR + ev - er - ∑ S ∈ range 16, b S ^ 2 / P.ω S) : Claim lo ∧ ¬Claim hi := by
  have rX := C.rep_ket _ good
  --> rX : C.Rep (AS (C.ket U)) fun S n => ↑(np S) • U S n
  have nX : Nice (AS (C.ket U)) := inferInstance
  have iX := fun {F G} [Nice F] (r : C.Rep F G) => r.ip _ good
  --> iX : ∀ {F : Cf 4 → ℝ} {G : Fam} [Nice F], C.Rep F G → ip F (AS (C.ket U)) = 6 * ∑ S ∈ range 16, ip (G S (dim S)) (U S (dim S))
  have sX : AS (C.ket U) ∈ Symm 4 := symm_AS (sum_mem fun S _ => symm_mkF _ _ (sU _ _))
  generalize AS (C.ket U) = X at *
  --> X : Cf 4 → ℝ
  --> res : ∀ (F : Cf 4 → ℝ) (G : Fam) [Nice F] [∀ (S n : ℕ), Nice (G S n)], C.Rep F G → G 0 0 = 0 → |HH C.e F X| ≤ …
  --> en : |HH C.e X X / 6 - ev| ≤ er;  rX : C.Rep X fun S n => ↑(np S) • U S n;  nX : Nice X
  --> iX : ∀ {F : Cf 4 → ℝ} {G : Fam} [Nice F], C.Rep F G → ip F X = 6 * ∑ S ∈ range 16, ip (G S (dim S)) (U S (dim S))
  --> sX : X ∈ Symm 4
  rw [abs_le] at en
  --> en : -er ≤ HH C.e X X / 6 - ev ∧ HH C.e X X / 6 - ev ≤ er
  have i0 : ∀ G : Fn 0, ip G 1 = G ![] := fun G => by simp [ip, Measure.volume_pi_eq_dirac ![]]
  have up : EU + NR ∈ Lev := by
    let D : F1 → Fn 4 := fun v => AS (C.mkF 2 (f1 v))
    have lD : Lin D := AS_lin.comp ((C.mkF_lin 2).comp f1_lin fun _ _ => inferInstance) fun _ _ => inferInstance
    let ψ : Fin 4 → Fn 4 := Fin.cons X fun j => D (ξ j)
    have nψ : ∀ a, Nice (ψ a) := Fin.cases nX fun j => inferInstanceAs (Nice (AS _))
    have pψ : ∀ a, Asym 6 (ψ a) ∧ ψ a ∈ Symm 4 := Fin.cases ⟨rX.1, sX⟩ fun j =>
      ⟨asym_AS _, symm_AS (symm_mkF _ _ fun R h x => ax j _ _ (h _) (R.norm_map _))⟩
    refine mem_lev (fun a => ψ a - Tq (ψ a)) (fun a => (triplet R hω u3 (pψ a).1 (pψ a).2).1) _ fun x hx => ?_
    --> x : Fin 4 → ℝ;  hx : ∑ a, x a ^ 2 = 1
    --> ⊢ HH (EU / 4) (∑ a, x a • (ψ a - Tq (ψ a))) (∑ a, x a • (ψ a - Tq (ψ a))) < 0
    simp only [smul_sub, sum_sub_distrib, ← Tq_lin.smul, ← Tq_lin.sum]
    --> ⊢ HH (EU / 4) (∑ x_1, x x_1 • ψ x_1 - Tq (∑ i, x i • ψ i)) (∑ x_1, x x_1 • ψ x_1 - Tq (∑ i, x i • ψ i)) < 0
    refine (triplet R hω u3 (fun t ht => ?_) (sum_mem fun a _ => Submodule.smul_mem _ _ (pψ a).2)).2.trans_lt ?_
    --> t : ℕ;  ht : t < 6  ⊢ pm (pr 4 t) (∑ c, x c • ψ c) = (-1) ^ t • ∑ c, x c • ψ c
    · simp only [(pm_lin _).sum, (pm_lin _).smul, (pψ _).1 t ht, smul_sum, smul_comm (x _)]
    --> ⊢ HH (EU / 4) (∑ c, x c • ψ c) (∑ c, x c • ψ c) < 0
    obtain ⟨v, hv⟩ : ∃ v, v = ∑ j : Fin 3, x j.succ • ξ j := ⟨_, rfl⟩
    obtain ⟨nv, av⟩ : v ∈ Adm true := hv ▸ sum_mem fun j _ => Submodule.smul_mem _ _ ⟨inferInstance, fun _ => ax j⟩
    have ov : ∀ m, ip v (C.φ m) = 0 := fun m => by simp [hv, sum_ip, smul_ip, oξ]
    have e : ∑ a, x a • ψ a = x 0 • X + D v := by rw [Fin.sum_univ_succ, hv, lD.sum]; simp only [lD.smul]; /-> ⊢ x 0 • ψ 0 + ∑ i, x i.succ • ψ i.succ = x 0 • X + ∑ x_1, x x_1.succ • D (ξ x_1) -/ rfl
    have rD := C.rep_ket (fam1 v) fun S hS => by
      --> S : ℕ;  hS : S < 16  ⊢ C.Good S (fam1 v S (dim S))
      unfold fam1; split_ifs with h
      swap; /-> h : ¬S = 2  ⊢ C.Good S 0 -/ · exact C.good0 S
      --> h : S = 2  ⊢ C.Good S (match (motive := (n : ℕ) → Cf n → ℝ) dim S with | 1 => f1 v | x => 0)
      subst h; change C.Good 2 (f1 v)
      --> hS : 2 < 16
      refine ⟨fun t ht => by obtain rfl := Nat.lt_one_iff.1 ht; rw [pow_zero, one_smul]; rfl, fun j m _ => funext fun x => ?_⟩
      --> hx : ∑ a, x✝¹ a ^ 2 = 1;  hv : v = ∑ j, x✝¹ j.succ • ξ j;  e : ∑ a, x✝¹ a • ψ a = x✝¹ 0 • X + D v
      --> j : Fin 1;  m : Fin 4;  x✝ : m ∈ os (hs 2 1 j);  x : Cf 1  ⊢ PP j (C.φ ↑m) (f1 v) x = 0 x
      obtain rfl := Subsingleton.elim 0 j
      --> x✝ : m ∈ os (hs 2 1 0)  ⊢ PP 0 (C.φ ↑m) (f1 v) x = 0 x
      simp only [PP, f1, update_self]; /-> ⊢ (∫ (y : Space), v y * C.φ (↑m) y) * C.φ (↑m) (x 0) = 0 x -/ exact mul_eq_zero_of_left (ov m) _
    --> rD : C.Rep (AS (C.ket (fam1 v))) fun S n => ↑(np S) • fam1 v S n
    rw [Orb.ket, sum_eq_single_of_mem 2 (by decide) fun S _ h => by simp [fam1, h, (C.mkF_lin S).zero]] at rD
    --> rD : C.Rep (AS (C.mkF 2 (fam1 v 2 (dim 2)))) fun S n => ↑(np S) • fam1 v S n
    change C.Rep (D v) _ at rD
    --> rD : C.Rep (D v) fun S n => ↑(np S) • fam1 v S n
    have nD : Nice (D v) := inferInstanceAs (Nice (AS _))
    have r := res _ _ rD (by simp [fam1])
    --> r : |HH C.e (D v) X| ≤ 6 * ∑ S ∈ range 16, b S * nn (↑(P.c S)) (↑(np S) • fam1 v S (dim S))
    rw [sum_eq_single_of_mem 2 (by decide) fun S _ h => by simp [fam1, h, nn_zero]] at r
    --> r : |HH C.e (D v) X| ≤ 6 * (b 2 * nn (↑(P.c 2)) (↑(np 2) • fam1 v 2 (dim 2)))
    replace r : |HH C.e (D v) X| ≤ 6 * (b 2 * n1 (P.c 2) v) := by
      change _ ≤ 6 * (b 2 * nn _ (((1 : ℕ) : ℝ) • f1 v)) at r; /-> r : |HH C.e (D v) X| ≤ 6 * (b 2 * nn (↑(P.c 2)) (↑1 • f1 v)) -/ simpa [nn_f1] using r
    have o : ip (D v) X = 0 := by
      rw [iX rD, sum_eq_single_of_mem 2 (by decide) fun S _ h => by simp [fam1, h]]; /-> ⊢ 6 * ip (↑(np 2) • fam1 v 2 (dim 2)) (U 2 (dim 2)) = 0 -/ exact mul_eq_zero_of_right _ ((congrArg _ U2).trans (ip_zero _))
    have xx : 6 ≤ ip X X := by
      rw [iX rX]; refine le_mul_of_one_le_right (by norm_num) (le_trans (le_of_eq ?_) (single_le_sum (a := 0) (fun S _ => ?_) (by decide)))
      --> ⊢ 1 = ip (↑(np 0) • U 0 (dim 0)) (U 0 (dim 0))
      · refine Eq.trans ?_ ((congrArg _ U0).trans (i0 _)).symm; change _ = ((1 : ℕ) : ℝ) * U 0 0 ![]; /-> ⊢ 1 = ↑1 * U 0 0 ![] -/ simp [U0]
      --> S : ℕ;  x✝ : S ∈ range 16  ⊢ 0 ≤ ip (↑(np S) • U S (dim S)) (U S (dim S))
      · rw [smul_ip]; /-> ⊢ 0 ≤ ↑(np S) * ip (U S (dim S)) (U S (dim S)) -/ exact mul_nonneg (by positivity) (ip_self _)
    have dd : ip (D v) (D v) = 6 * ip v v := by
      have := rD.ip (fun S n => (np S : ℝ) • fam1 v S n) fun S hS => rD.good hS
      --> this : ip (D v) (AS (C.ket fun S n => ↑(np S) • fam1 v S n)) = 6 * ∑ S ∈ range 16, ip (↑(np S) • fam1 v S (dim S)) (↑(np S) • fam1 v S (dim S))
      rw [Orb.ket, sum_eq_single_of_mem 2 (by decide) fun S _ h => by simp [fam1, h, (C.mkF_lin S).zero],
        sum_eq_single_of_mem 2 (by decide) fun S _ h => by simp [fam1, h]] at this
      --> this : ip (D v) (AS (C.mkF 2 (↑(np 2) • fam1 v 2 (dim 2)))) = 6 * ip (↑(np 2) • fam1 v 2 (dim 2)) (↑(np 2) • fam1 v 2 (dim 2))
      change ip _ (AS (C.mkF 2 (((1 : ℕ) : ℝ) • f1 v))) = 6 * ip (((1 : ℕ) : ℝ) • f1 v) (((1 : ℕ) : ℝ) • f1 v) at this
      --> this : ip (D v) (AS (C.mkF 2 (↑1 • f1 v))) = 6 * ip (↑1 • f1 v) (↑1 • f1 v)
      simpa [ip_f1] using this
    have de : HH 0 (D v) (D v) ≤ _ := det_energy C.toOrb v (av rfl) ov
    --> de : HH 0 (D v) (D v) ≤ 6 * C.Ed v
    have lw := low _ v hv
    --> lw : C.Ed v - EU * ip v v + γ * (k1 v v + ↑(P.c 2) * ip v v) + 1e-6 * ∑ j, x j.succ ^ 2 ≤ 0
    rw [← n1_sq (mod_cast (hω 2 (by decide)).2)] at lw
    --> lw : C.Ed v - EU * ip v v + γ * n1 (↑(P.c 2)) v ^ 2 + 1e-6 * ∑ j, x j.succ ^ 2 ≤ 0
    rw [e, (HH_bil _).add2]; simp only [(HH_bil _).smull, (HH_bil _).smulr]
    --> ⊢ x 0 * (x 0 * HH (EU / 4) X X) + 2 * (x 0 * HH (EU / 4) X (D v)) + HH (EU / 4) (D v) (D v) < 0
    rw [(HH_bil _).symm X (D v), HH_shift _ C.e X X, HH_shift _ C.e (D v) X, HH_shift _ 0 (D v) (D v), o, dd]
    --> ⊢ x 0 * (x 0 * (HH C.e X X - 4 * (EU / 4 - C.e) * ip X X)) + 2 * (x 0 * (HH C.e (D v) X - 4 * (EU / 4 - C.e) * 0)) + (HH 0 (D v) (D v) - 4 * (EU / 4 - 0) * (6 * ip v v)) < 0
    have am := two_mul_le_add_of_sq_le_mul (r := x 0 * HH C.e (D v) X) (a := 6 * x 0 ^ 2 * (b 2 ^ 2 / γ)) (b := 6 * γ * n1 (P.c 2) v ^ 2)
      (by positivity) (by positivity) (by rw [mul_pow, ← sq_abs (HH _ _ _)]; grw [r]; apply le_of_eq; /-> ⊢ x 0 ^ 2 * (6 * (b 2 * n1 (↑(P.c 2)) v)) ^ 2 = 6 * x 0 ^ 2 * (b 2 ^ 2 / γ) * (6 * γ * n1 (↑(P.c 2)) v ^ 2) -/ field_simp)
    --> am : 2 * (x 0 * HH C.e (D v) X) ≤ 6 * x 0 ^ 2 * (b 2 ^ 2 / γ) + 6 * γ * n1 (↑(P.c 2)) v ^ 2
    rw [Fin.sum_univ_succ] at hx
    --> hx : x 0 ^ 2 + ∑ i, x i.succ ^ 2 = 1
    have s0 : 0 ≤ ∑ j : Fin 3, x j.succ ^ 2 := by positivity
    have q1 := mul_le_mul_of_nonneg_left xx (mul_nonneg (sq_nonneg (x 0)) (sub_nonneg.2 u1))
    --> q1 : x 0 ^ 2 * (EU - 4 * C.e) * 6 ≤ x 0 ^ 2 * (EU - 4 * C.e) * ip X X
    by_cases z : x 0 = 0
    --> z : x 0 = 0
    · rw [z] at hx am ⊢; /-> hx : 0 ^ 2 + ∑ i, x i.succ ^ 2 = 1;  am : 2 * (0 * HH C.e (D v) X) ≤ 6 * 0 ^ 2 * (b 2 ^ 2 / γ) + 6 * γ * n1 (↑(P.c 2)) v ^ 2  ⊢ 0 * (0 * …) + 2 * (0 * …) + … < 0 -/ linarith
    --> z : ¬x 0 = 0
    · linarith [mul_lt_mul_of_pos_left u2 (sq_pos_of_ne_zero z), mul_le_mul_of_nonneg_left en.2 (sq_nonneg (x 0))]
  have lw : ∀ E ∈ Lev, lo ≤ E := by
    rintro E ⟨ψ, hψ⟩
    --> E : ℝ;  ψ : Fin (3 + 1) → Cf 4 → ℝ
    --> hψ : ∀ (c : Fin (3 + 1) → ℝ), ∑ a, c a ^ 2 = 1 → states.IsState (∑ a, c a • ψ a) ∧ states.energy (∑ a, c a • ψ a) ≤ E
    have nψ : ∀ a, Nice (ψ a) := fun a => by
      --> a : Fin (3 + 1)  ⊢ Nice (ψ a)
      have := (hψ (Pi.single a 1) (by simp [Pi.single_apply])).1
      --> this : states.IsState (∑ a_1, Pi.single a 1 a_1 • ψ a_1)
      simpa [Pi.single_apply] using nice_of_compact this.1 this.2.1
    let l : Fin 3 → Fn 4 → ℝ := fun j F => ip (C.sec (lamS 2) F) (C.mkF 2 (f1 (R.χ 0 j)))
    have ll : ∀ j, Lin (l j) := fun j => (ip_bil.l _).comp (C.sec_lin _) fun _ _ => inferInstance
    obtain ⟨y, y0, hy⟩ := exists_ker (ι := Fin 4) (κ := Fin 3) (by simp) fun j a => l j (ψ a)
    --> y : Fin 4 → ℝ;  y0 : 0 < ∑ i, y i ^ 2;  hy : ∀ (k : Fin 3), ∑ i, y i * l k (ψ i) = 0
    obtain ⟨t, ht⟩ := unit_mul y0
    --> t : ℝ;  ht : ∑ a, (t * y a) ^ 2 = 1
    obtain ⟨⟨-, -, ⟨pa, -, am, -⟩, one⟩, le⟩ := hψ _ ht
    --> le : states.energy (∑ a, (t * y a) • ψ a) ≤ E
    --> one : ∫ (x : Fin 4 → Space), (∑ a, (t * y a) • ψ a) x ^ 2 = 1
    --> pa : (molecule 4 3 nuclei).Allowed (∑ a, (t * y a) • ψ a)
    --> am : HasAxialMomentum 0 (∑ a, (t * y a) • ψ a)
    have lz : ∀ j, l j (∑ a, (t * y a) • ψ a) = 0 := fun j => by simp only [(ll j).sum, (ll j).smul, smul_eq_mul, mul_assoc, ← mul_sum, hy, mul_zero]
    have nF : Nice (∑ a, (t * y a) • ψ a) := inferInstance
    generalize ∑ a, (t * y a) • ψ a = F at *
    --> F : Cf 4 → ℝ;  le : states.energy F ≤ E;  one : ∫ (x : Fin 4 → Space), F x ^ 2 = 1
    --> pa : (molecule 4 3 nuclei).Allowed F;  am : HasAxialMomentum 0 F;  lz : ∀ (j : Fin 3), l j F = 0
    --> nF : Nice F
    replace one : ip F F = 1 := by simpa only [sq, ip] using one
    obtain ⟨G, nG, rep⟩ := C.exists_rep ((pauli_iff _).1 pa)
    --> G : Fam;  nG : ∀ (S n : ℕ), Nice (G S n);  rep : C.Rep F G
    obtain ⟨x, hx⟩ := cur0 (G 0 0)
    --> x : ℝ;  hx : ∀ (x_1 : Cf 0), G 0 0 x_1 = x
    have x1 : 6 * x ^ 2 ≤ 1 := by
      have g0 := C.good_fam (U := fun _ => 0) fun S _ _ => C.good0 S
      --> g0 : ∀ S < 16, C.Good S (fam (fun x => 0) S (dim S))
      have : ∀ {F G} [Nice F], C.Rep F G → ip F (AS (C.ket (fam fun _ => 0))) = 6 * G 0 0 ![] := fun r => by
        --> r : C.Rep F✝ G✝  ⊢ ip F✝ (AS (C.ket (fam fun x => 0))) = 6 * G✝ 0 0 ![]
        rw [r.ip _ g0, sum_eq_single_of_mem 0 (by decide) fun S hS ne => ?_]
        --> ⊢ 6 * ip (G✝ 0 (dim 0)) (fam (fun x => 0) 0 (dim 0)) = 6 * G✝ 0 0 ![]
        · exact congrArg _ (i0 _)
        --> S : ℕ;  hS : S ∈ range 16;  ne : S ≠ 0  ⊢ ip (G✝ S (dim S)) (fam (fun x => 0) S (dim S)) = 0
        obtain e | e | e | e : dim S = 1 ∨ dim S = 2 ∨ dim S = 3 ∨ dim S = 4 := by revert S; decide
        all_goals rw [e]; exact ip_zero _
      --> this : ∀ {F : Cf 4 → ℝ} {G : Fam} [Nice F], C.Rep F G → ip F (AS (C.ket (fam fun x => 0))) = 6 * G 0 0 ![]
      have p := ip_self (F - x • AS (C.ket (fam fun _ => 0)))
      --> p : 0 ≤ ip (F - x • AS (C.ket (fam fun x => 0))) (F - x • AS (C.ket (fam fun x => 0)))
      rw [ip_sub_self, ip_smul, ip_smul, smul_ip, this rep, this (C.rep_ket _ g0), hx] at p
      --> p : 0 ≤ ip F F - 2 * (x * (6 * x)) + x * (x * (6 * (↑(np 0) • fam (fun x => 0) 0 0) ![]))
      simp [fam, np, nu, one] at p; /-> p : 0 ≤ 1 - 2 * (x * (6 * x)) + x * (x * 6) -/ linarith
    let G' : Fam := fun S n => G S n - x • (np S : ℝ) • U S n
    have nG' : ∀ S n, Nice (G' S n) := fun S n => inferInstanceAs (Nice (_ - _))
    have rep' : C.Rep (F - x • X) G' := ⟨fun t ht => by rw [(pm_lin _).sub, (pm_lin _).smul, rep.1 t ht, rX.1 t ht, smul_sub, smul_comm],
      fun S hS => by rw [(C.sec_lin _).sub, (C.sec_lin _).smul, rep.2 S hS, rX.2 S hS, ← (C.mkF_lin S).smul, ← (C.mkF_lin S).sub]⟩
    have z : G' 0 0 = 0 := by ext; /-> x✝ : Cf 0  ⊢ G' 0 0 x✝ = 0 x✝ -/ simp [G', hx, U0, np, nu]
    have B := R.bound rep' (fun θ y => by simp [rot_of_axial am θ y, sX _ (rotI_z θ) y]) z fun j hj => by
      --> j : ℕ;  hj : j < 3  ⊢ ip (g1 (G' 2 1)) (R.χ 0 j) = 0
      have := lz ⟨j, hj⟩
      --> this : l ⟨j, hj⟩ F = 0
      have e : ∀ A B : Fn (dim 2), ip (C.mkF 2 A) (C.mkF 2 B) = ip A B := fun A B => by
        --> A B : Cf (dim 2) → ℝ  ⊢ ip (C.mkF 2 A) (C.mkF 2 B) = ip A B
        rw [C.mkF_eq (by decide), C.mkF_eq (by decide), Spl.ip_ten, C.ip_prd, mul_one]
      simp only [l, rep.2 2 (by decide)] at this
      --> this : ip (C.mkF 2 (G 2 (dim 2))) (C.mkF 2 (f1 (R.χ 0 j))) = 0
      rw [← ip_f1, f1_g1, show G' 2 1 = G 2 1 by simp [G', U2]]; /-> ⊢ ip (G 2 1) (f1 (R.χ 0 j)) = 0 -/ exact (e _ _).symm.trans this
    --> B : 6 * ∑ S ∈ range 16, ↑(P.ω S) * (kt (G' S (dim S)) (G' S (dim S)) + ↑(P.c S) * ip (G' S (dim S)) (G' S (dim S))) ≤ HH (↑P.Er / 4) (F - x • X) (F - x • X)
    have r := res _ _ rep' z
    --> r : |HH C.e (F - x • X) X| ≤ 6 * ∑ S ∈ range 16, b S * nn (↑(P.c S)) (G' S (dim S))
    have am : 2 * |x| * ∑ S ∈ range 16, b S * nn (P.c S) (G' S (dim S)) ≤ x ^ 2 * ∑ S ∈ range 16, b S ^ 2 / P.ω S +
        ∑ S ∈ range 16, P.ω S * (kt (G' S (dim S)) (G' S (dim S)) + P.c S * ip (G' S (dim S)) (G' S (dim S))) := by
      rw [mul_sum, mul_sum, ← sum_add_distrib]; refine sum_le_sum fun S hS => ?_
      --> S : ℕ;  hS : S ∈ range 16
      --> ⊢ 2 * |x| * (b S * nn (↑(P.c S)) (G' S (dim S))) ≤ x ^ 2 * (b S ^ 2 / ↑(P.ω S)) + …
      obtain ⟨p, q⟩ := hω S (mem_range.1 hS); rify at p q
      --> p : 0 < ↑(P.ω S);  q : 0 < ↑(P.c S)
      rw [← nn_sq q, mul_assoc]
      --> ⊢ 2 * (|x| * …) ≤ x ^ 2 * (b S ^ 2 / ↑(P.ω S)) + ↑(P.ω S) * nn (↑(P.c S)) (G' S (dim S)) ^ 2
      exact two_mul_le_add_of_sq_le_mul (by positivity) (by positivity) (by rw [mul_pow, sq_abs]; apply le_of_eq; /-> ⊢ x ^ 2 * … ^ 2 = x ^ 2 * (b S ^ 2 / ↑(P.ω S)) * (↑(P.ω S) * nn (↑(P.c S)) (G' S (dim S)) ^ 2) -/ field_simp)
    have e := (HH_bil C.e).add2 (F - x • X) (x • X)
    --> e : HH C.e (F - x • X + x • X) (F - x • X + x • X) = HH C.e (F - x • X) (F - x • X) + 2 * HH C.e (F - x • X) (x • X) + HH C.e (x • X) (x • X)
    rw [sub_add_cancel, HH_shift _ 0 F F, one] at e; simp only [(HH_bil _).smulr, (HH_bil _).smull] at e
    --> e : HH 0 F F - 4 * (C.e - 0) * 1 = HH C.e (F - x • X) (F - x • X) + 2 * (x * HH C.e (F - x • X) X) + x * (x * HH C.e X X)
    rw [HH_shift _ C.e] at B; rw [energy_eq, one] at le
    --> le : HH 0 F F + NR * 1 ≤ E
    --> B : … ≤ HH C.e (F - x • X) (F - x • X) - 4 * (↑P.Er / 4 - C.e) * ip (F - x • X) (F - x • X)
    have r2 := neg_le_of_abs_le ((abs_mul x _).trans_le (mul_le_mul_of_nonneg_left r (abs_nonneg x)))
    --> r2 : -(|x| * (6 * ∑ S ∈ range 16, b S * nn (↑(P.c S)) (G' S (dim S)))) ≤ x * HH C.e (F - x • X) X
    linarith [mul_le_mul_of_nonneg_right (u1.trans u3) (ip_self (F - x • X)), mul_le_mul_of_nonneg_left en.1 (sq_nonneg x),
      mul_le_mul_of_nonneg_left l2 (sq_nonneg x), mul_nonneg (sub_nonneg.2 x1) (sub_nonneg.2 l1)]
  exact ⟨le_csInf ⟨_, up⟩ lw, not_le.2 ((csInf_le ⟨lo, lw⟩ up).trans_lt u4)⟩
end SiO
end

set_option synthInstance.maxSize 4000
set_option autoImplicit false
noncomputable section
namespace SiO
open MeasureTheory Real Finset Function Filter Topology
variable {n : ℕ}

lemma nr_le_add {E : Type} [MeasureSpace E] (A B : E → ℝ) [L2 A] [L2 B] : nr A ≤ nr B + nr (A - B) := by simpa using nr_add B (A - B)

lemma ten_diff (i : Fin (n + 1)) (f g : F1) (A B : Fn n) [Nice f] [Nice g] [Nice A] [Nice B] :
    nr ((sl i).ten f A - (sl i).ten g B) ≤ nr f * nr (A - B) + nr (f - g) * nr B := by
  rw [← (sl i).nr_ten, ← (sl i).nr_ten]; refine le_trans (le_of_eq ?_) (nr_add _ _)
  --> ⊢ nr ((sl i).ten f A - (sl i).ten g B) = nr ((sl i).ten f (A - B) + (sl i).ten (f - g) B)
  congr 1; ext; simp [Spl.ten]; /-> x✝ : Cf (n + 1)  ⊢ f ((sl i).p x✝) * A ((sl i).q x✝) - g ((sl i).p x✝) * B ((sl i).q x✝) = f ((sl i).p x✝) * (A ((sl i).q x✝) - B ((sl i).q x✝)) + (f ((sl i).p x✝) - g ((sl i).p x✝)) * B ((sl i).q x✝) -/ ring

def t3 (A B : Fn 2) : Fn 3 := fun x => A ![x 0, x 2] * B ![x 1, x 2]
instance (A B) [a : Nice A] [b : Nice B] : Nice (t3 A B) := by
  refine Nice.congr ⟨(a.decl _ (sl 1).ql).mul (b.decl _ (sl 0).ql) fun x => ?_⟩ fun x => congrArg₂ (A · * B ·) (eta2 ((sl 1).q x)).symm (eta2 ((sl 0).q x)).symm
  --> x : Cf (2 + 1)  ⊢ |‖x‖| ≤ |‖(sl 1).q x‖| + |‖(sl 0).q x‖|
  simp only [abs_norm]
  --> ⊢ ‖x‖ ≤ ‖(sl 1).q x‖ + ‖(sl 0).q x‖
  refine (pi_norm_le_iff_of_nonneg (by positivity)).2 fun i => ?_
  --> i : Fin (2 + 1)  ⊢ ‖x i‖ ≤ ‖(sl 1).q x‖ + ‖(sl 0).q x‖
  fin_cases i
  --> ⊢ ‖x ((fun i => i) ⟨0, ⋯⟩)‖ ≤ ‖(sl 1).q x‖ + ‖(sl 0).q x‖
  · exact le_add_of_le_of_nonneg (norm_le_pi_norm ((sl 1).q x) 0) (norm_nonneg _)
  --> ⊢ ‖x ((fun i => i) ⟨1, ⋯⟩)‖ ≤ ‖(sl 1).q x‖ + ‖(sl 0).q x‖
  · exact le_add_of_nonneg_of_le (norm_nonneg _) (norm_le_pi_norm ((sl 0).q x) 0)
  --> ⊢ ‖x ((fun i => i) ⟨2, ⋯⟩)‖ ≤ ‖(sl 1).q x‖ + ‖(sl 0).q x‖
  · exact le_add_of_nonneg_of_le (norm_nonneg _) (norm_le_pi_norm ((sl 0).q x) 1)
def cp (A B : Fn 2) : Fn 2 := (sl 2).sw.mar (t3 A B)
instance (A B) [Nice A] [Nice B] : Nice (cp A B) := Spl.nmar _ _
lemma cp_ap (A B x) : cp A B x = ∫ z, A ![x 0, z] * B ![x 1, z] := rfl
lemma cp_tr (A B) : tr (cp A B) = cp B A := by ext x; /-> x : Cf 2  ⊢ tr (cp A B) x = cp B A x -/ simp [tr, pm, cp_ap, mul_comm]
lemma int_cp (A B K : Fn 2) (w : Fn 2) (h : Integrable fun x : Cf 3 => t3 A B x * K ((sl 2).q x) / w ((sl 2).q x)) :
    ∫ x, cp A B x * K x / w x = ∫ x : Cf 3, t3 A B x * K ((sl 2).q x) / w ((sl 2).q x) := by
  rw [(sl 2).sw.fub h]; /-> ⊢ ∫ (x : Cf 2), cp A B x * K x / w x = ∫ (y : Cf 2) (z : Space), t3 A B ((sl 2).sw.j y z) * K ((sl 2).q ((sl 2).sw.j y z)) / w ((sl 2).q ((sl 2).sw.j y z)) -/ simp only [cp, Spl.mar, Spl.sw, Spl.qj, integral_div, integral_mul_const]
lemma ip_cp (A B K : Fn 2) [Nice A] [Nice B] [Nice K] : ip (cp A B) K = ip B (cp (tr K) (tr A)) := by
  have e := fun (A B K : Fn 2) [Nice A] [Nice B] [Nice K] => int_cp A B K 1 (by simpa using (Nice.mull (t3 A B) K (sl 2).ql).integ volume)
  --> e : ∀ (A B K : Cf 2 → ℝ) [Nice A] [Nice B] [Nice K], ∫ (x : Cf 2), cp A B x * K x / 1 x = ∫ (x : Cf 3), t3 A B x * K ((sl 2).q x) / 1 ((sl 2).q x)
  simp only [Pi.one_apply, div_one] at e
  --> e : ∀ (A B K : Cf 2 → ℝ) [Nice A] [Nice B] [Nice K], ∫ (x : Cf 2), cp A B x * K x = ∫ (x : Cf 3), t3 A B x * K ((sl 2).q x)
  rw [ip_comm B, ip, ip, e, e, ← int_pm (σ := ![2, 0, 1]) (by decide)]; congr 1; ext x
  --> x : Cf (Nat.succ 0).succ.succ
  --> ⊢ pm ![2, 0, 1] (fun x => t3 A B x * K ((sl 2).q x)) x = t3 (tr K) (tr A) x * B ((sl 2).q x)
  obtain ⟨a, ha⟩ := cur2 A; obtain ⟨b, hb⟩ := cur2 B; obtain ⟨k, hk⟩ := cur2 K
  --> a : Space → Space → ℝ;  ha : ∀ (x : Cf 2), A x = a (x 0) (x 1);  b : Space → Space → ℝ
  --> hb : ∀ (x : Cf 2), B x = b (x 0) (x 1);  k : Space → Space → ℝ
  --> hk : ∀ (x : Cf 2), K x = k (x 0) (x 1)
  simp only [pm, t3, tr, ha, hb, hk]; simp [sl, Fin.succAbove]; /-> ⊢ a (x 2) (x 1) * b (x 0) (x 1) * k (x 2) (x 0) = k (x 2) (x 0) * a (x 2) (x 1) * b (x 0) (x 1) -/ ring
lemma ww_cp (A B : Fn 2) (p g : F1) [Nice A] [Nice B] [Nice p] [Nice g] : ww 0 1 ((sl 0).ten p B) ((sl 1).ten g A) = ww 0 1 (cp A B) (tp p g) := by
  have := Nice.mull (t3 A B) (tp p g) (sl 2).ql
  --> this : Nice fun x => t3 A B x * tp p g ((sl 2).q x)
  refine Eq.trans ?_ (int_cp A B (tp p g) (fun x => ‖x 0 - x 1‖) (int_R (isR_v (i := 0) (j := 1) (by decide)) _)).symm
  --> ⊢ … = ∫ (x : Cf 3), t3 A B x * tp p g ((sl 2).q x) / ‖(sl 2).q x 0 - (sl 2).q x 1‖
  unfold ww cou; congr 1; ext x
  --> x : Cf (2 + 1)  ⊢ (sl 0).ten p B x * (sl 1).ten g A x / ‖x 0 - (fun x => x 1) x‖ = …
  obtain ⟨a, ha⟩ := cur2 A; obtain ⟨b, hb⟩ := cur2 B
  --> a : Space → Space → ℝ;  ha : ∀ (x : Cf 2), A x = a (x 0) (x 1);  b : Space → Space → ℝ
  --> hb : ∀ (x : Cf 2), B x = b (x 0) (x 1)
  simp only [Spl.ten, t3, tp, ha, hb]; simp [sl, Fin.succAbove]; /-> ⊢ p (x 0) * b (x 1) (x 2) * (g (x 1) * a (x 0) (x 2)) / ‖x 0 - x 1‖ = a (x 0) (x 2) * b (x 1) (x 2) * (p (x 0) * g (x 1)) / ‖x 0 - x 1‖ -/ ring
lemma cp_le (A B : Fn 2) [Nice A] [Nice B] : ip (cp A B) (cp A B) ≤ ip A A * ip B B := by
  have a := (sl 0).sw.hasIp A A
  --> a : HasI (fun z => ip ((sl 0).sw.sli A z) ((sl 0).sw.sli A z)) (ip A A)
  have b := (sl 0).sw.hasIp B B
  --> b : HasI (fun z => ip ((sl 0).sw.sli B z) ((sl 0).sw.sli B z)) (ip B B)
  have H : HasI (fun x : Cf 2 => ∏ i, ![fun y => ip ((sl 0).sw.sli A y) ((sl 0).sw.sli A y), fun y => ip ((sl 0).sw.sli B y) ((sl 0).sw.sli B y)] i (x i)) (ip A A * ip B B) :=
    ⟨Integrable.fintype_prod (Fin.forall_fin_two.2 ⟨a.1, b.1⟩), by rw [integral_fintype_prod_volume_eq_prod]; /-> ⊢ ∏ i, ∫ (x : Space), ![fun y => ip ((sl 0).sw.sli A y) ((sl 0).sw.sli A y), fun y => ip ((sl 0).sw.sli B y) ((sl 0).sw.sli B y)] i x = ip A A * ip B B -/ simp [a.2, b.2]⟩
  refine HasI.le ⟨L2.imul _ _, rfl⟩ H fun x => ?_
  --> x : Cf 2
  --> ⊢ cp A B x * cp A B x ≤ ∏ i, ![fun y => ip ((sl 0).sw.sli A y) ((sl 0).sw.sli A y), fun y => ip ((sl 0).sw.sli B y) ((sl 0).sw.sli B y)] i (x i)
  have : cp A B x = ip ((sl 0).sw.sli A (x 0)) ((sl 0).sw.sli B (x 1)) := by
    rw [cp_ap, ← int_f1, ip]; congr 1; ext z
    --> z : Cf 1  ⊢ A ![x 0, z 0] * B ![x 1, z 0] = (sl 0).sw.sli A (x 0) z * (sl 0).sw.sli B (x 1) z
    exact congrArg₂ (A · * B ·) (eta2 ((sl 0).j (x 0) z)).symm (eta2 ((sl 0).j (x 1) z)).symm
  simp only [Fin.prod_univ_two, Matrix.cons_val, this, ← nr_sq, ← mul_pow, ← sq]
  --> ⊢ ip ((sl 0).sw.sli A (x 0)) ((sl 0).sw.sli B (x 1)) ^ 2 ≤ (nr ((sl 0).sw.sli A (x 0)) * nr ((sl 0).sw.sli B (x 1))) ^ 2
  rw [← sq_abs]; /-> ⊢ |ip ((sl 0).sw.sli A (x 0)) ((sl 0).sw.sli B (x 1))| ^ 2 ≤ (nr ((sl 0).sw.sli A (x 0)) * nr ((sl 0).sw.sli B (x 1))) ^ 2 -/ grw [ip_le]
lemma nn_cp {c} (hc : 12 ≤ c) (A B : Fn 2) [Nice A] [Nice B] : nn 12 (cp A B) ≤ √(ip A A + kin 0 A A / c) * nn c B := by
  have K : ∀ (A B : Fn 2) [Nice A] [Nice B], kin 0 (cp A B) (cp A B) ≤ kin 0 A A * ip B B := fun A B _ _ => by
    --> ⊢ kin 0 (cp A B) (cp A B) ≤ kin 0 A A * ip B B
    have : ∀ c, DD 0 c (cp A B) = cp (DD 0 c A) B := fun c => by
      --> hc : 12 ≤ c✝;  c : Fin 3  ⊢ DD 0 c (cp A B) = cp (DD 0 c A) B
      rw [DD, cp, Spl.pd_mar, (sub_sl 2).hj, cp]; congr 1; ext x
      --> x : Cf (2 + 1)  ⊢ pd (Pi.single (Fin.succAbove 2 0) (ee c)) (t3 A B) x = t3 (DD 0 c A) B x
      obtain ⟨a, ha⟩ := cur2 A
      --> a : Space → Space → ℝ;  ha : ∀ (x : Cf 2), A x = a (x 0) (x 1)
      simp only [DD, pd, t3, ha, Pi.add_apply, Pi.smul_apply]; simp [Fin.succAbove]
    simp only [kin, this, sum_mul]; /-> ⊢ ∑ x, ip (cp (DD 0 x A) B) (cp (DD 0 x A) B) ≤ ∑ i, ip (DD 0 i A) (DD 0 i A) * ip B B -/ exact sum_le_sum fun _ _ => cp_le _ _
  have K1 : kin 1 (tr (cp B A)) (tr (cp B A)) ≤ _ := (kin_pm tr_bij 0 _ _).trans_le (K B A)
  --> K1 : kin 1 (tr (cp B A)) (tr (cp B A)) ≤ kin 0 B B * ip A A
  rw [cp_tr] at K1
  --> K1 : kin 1 (cp A B) (cp A B) ≤ kin 0 B B * ip A A
  have c0 : 0 < c := by linarith
  obtain ⟨k, hk, e⟩ : ∃ k, 0 ≤ k ∧ kin 0 A A = k * c := ⟨_, div_nonneg (kin_nonneg 0 A) c0.le, by field_simp⟩
  have K0 := K A B
  --> K0 : kin 0 (cp A B) (cp A B) ≤ kin 0 A A * ip B B
  rw [nn, nn, ← sqrt_mul' _ (nn_pos c0 B), kt, Fin.sum_univ_two, e, mul_div_cancel_right₀ _ c0.ne']; rw [e] at K0
  --> K0 : kin 0 (cp A B) (cp A B) ≤ k * c * ip B B
  --> ⊢ √(kin 0 (cp A B) (cp A B) + kin 1 (cp A B) (cp A B) + 12 * ip (cp A B) (cp A B)) ≤ √((ip A A + k) * (kt B B + c * ip B B))
  exact sqrt_le_sqrt (by linarith [mul_le_mul_of_nonneg_left (kin_le 0 B) (ip_self A), mul_nonneg hk (kt_nonneg B), cp_le A B,
    mul_le_mul_of_nonneg_right hc (mul_nonneg (ip_self A) (ip_self B))])

def vm (v : F1) (A : Fn (n + 1)) : Fn (n + 1) := fun x => v (x 0) * A x
instance (v) (A : Fn (n + 1)) [Nice v] [Nice A] : Nice (vm v A) := (Nice.mull A v (sl 0).pl).congr fun _ => mul_comm _ _
lemma dir_le {v : F1} [Nice v] (h : Green v) (r : F1) [Nice r] (G A : Fn (n + 1)) [Nice G] [Nice A] :
    |cf ((sl 0).mar (G * A)) r - ip G (vm v A)| ≤ pe r v * √(2 * nr A * √(kin 0 A A)) * nr G := by
  have : ip G (vm v A) = ip ((sl 0).mar (G * A)) v := by
    rw [ip, (sl 0).fub (L2.imul _ _)]; /-> ⊢ ∫ (y : Space) (z : Cf n), G ((sl 0).j y z) * vm v A ((sl 0).j y z) = ip ((sl 0).mar (G * A)) v -/ simp only [ip, Spl.mar, vm, sl_ji, ← integral_mul_const, Pi.mul_apply, mul_comm (v _), mul_assoc]
  have p : 0 ≤ pe r v := sqrt_nonneg _
  grw [this, poisson h, cf_mar]; /-> ⊢ nr G * √(2 * nr A * √(kin 0 A A)) * pe r v ≤ pe r v * √(2 * nr A * √(kin 0 A A)) * nr G -/ exact le_of_eq (by ring)
lemma ww_dir (A B : Fn 2) (q g : F1) [Nice A] [Nice B] [Nice q] [Nice g] : ww 0 1 ((sl 1).ten q B) ((sl 1).ten g A) = cf ((sl 0).mar (B * A)) (q * g) := by
  refine ((sl 2).sw.fub (int_R (isR_v (i := 0) (j := 1) (by decide)) ((sl 1).ten q B * (sl 1).ten g A))).trans ?_
  --> ⊢ ∫ (y : Cf 2) (z : Space), ((sl 1).ten q B * (sl 1).ten g A) ((sl 2).sw.j y z) / ‖(sl 2).sw.j y z 0 - (sl 2).sw.j y z 1‖ = cf ((sl 0).mar (B * A)) (q * g)
  rw [cf]; congr 1; ext x; simp only [tp, Spl.mar, ← integral_mul_const, ← integral_div]; rw [← int_f1]; congr 1; ext z
  --> x : Cf 2;  z : Cf 1
  --> ⊢ ((sl 1).ten q B * (sl 1).ten g A) ((sl 2).sw.j x (z 0)) / ‖(sl 2).sw.j x (z 0) 0 - (sl 2).sw.j x (z 0) 1‖ = (B * A) ((sl 0).j (x 0) z) * (q * g) (x 1) / ‖x 0 - x 1‖
  obtain ⟨a, ha⟩ := cur2 A; obtain ⟨b, hb⟩ := cur2 B
  --> a : Space → Space → ℝ;  ha : ∀ (x : Cf 2), A x = a (x 0) (x 1);  b : Space → Space → ℝ
  --> hb : ∀ (x : Cf 2), B x = b (x 0) (x 1)
  simp only [Spl.ten, Pi.mul_apply, ha, hb]; change q (x 1) * b (x 0) (z 0) * (g (x 1) * a (x 0) (z 0)) / ‖x 0 - x 1‖ = b (x 0) (z 0) * a (x 0) (z 0) * _ / _; /-> ⊢ q (x 1) * b (x 0) (z 0) * (g (x 1) * a (x 0) (z 0)) / ‖x 0 - x 1‖ = b (x 0) (z 0) * a (x 0) (z 0) * (q (x 1) * g (x 1)) / ‖x 0 - x 1‖ -/ ring
lemma mar_f1 (f g : F1) : (sl 0).mar (f1 f * f1 g) = f * g := by ext y; /-> y : Space  ⊢ (sl 0).mar (f1 f * f1 g) y = (f * g) y -/ simp [Spl.mar, f1, sl_ji, Measure.volume_pi_eq_dirac ![]]

def Ctx.ZB (C : Ctx) (f q g : ℕ) (z : F1) (ε : ℝ) : Prop := 0 ≤ ε ∧ ∀ (v : F1) [Nice v], |C.Lam f q g v - ip v z| ≤ ε * n1 12 v
def KB (A k : Fn 2) (ε : ℝ) : Prop := 0 ≤ ε ∧ ∀ (G : Fn 2) [Nice G], |ww 0 1 G A - ip G k| ≤ ε * nn 12 G

lemma n1_con {c} (hc : 0 < c) (G : Fn (n + 1)) (A : Fn n) [Nice G] [Nice A] : n1 c ((sl 0).con G A) ≤ nn c G * nr A := by
  rw [nn, nr, ← sqrt_mul' _ (ip_self A)]
  --> ⊢ n1 c ((sl 0).con G A) ≤ √((kt G G + c * ip G G) * ip A A)
  exact sqrt_le_sqrt (by linarith [sl_k1_con 0 G A, mul_le_mul_of_nonneg_right (kin_le 0 G) (ip_self A), mul_le_mul_of_nonneg_left ((sl 0).ip_con G A) hc.le])
lemma tr_tp (f g : F1) : tr (tp f g) = tp g f := funext fun _ => mul_comm _ _
lemma ip_tr (A B) : ip (tr A) (tr B) = ip A B := ip_pm tr_bij A B
lemma nr_tr (A) : nr (tr A) = nr A := nr_pm tr_bij A
lemma ww_tr (A B) : ww 0 1 (tr A) (tr B) = ww 0 1 A B := (ww_pm tr_bij 1 0 A B).trans (by rw [ww_comm])
lemma ip_con1 (A : Fn 2) (f g : F1) [Nice A] [Nice f] [Nice g] : ip ((sl 0).con A (f1 g)) f = ip A (tp f g) := ((sl 0).adj A f (f1 g)).symm

section rows
variable {c : ℝ} (hc : 12 ≤ c)
include hc
lemma nn_mono (G : Fn n) : nn 12 G ≤ nn c G := sqrt_le_sqrt (by nlinarith [ip_self G])
lemma ip_nn (G A : Fn n) [Nice G] [Nice A] : |ip G A| ≤ nr A / √c * nn c G :=
  ((ip_le G A).trans (mul_le_mul_of_nonneg_right (nr_le_nn (c := c) (by linarith) G) (nr_nonneg A))).trans_eq (by ring)
lemma ww_nn (G A B : Fn (n + 2)) [Nice G] [Nice A] [Nice B] : |ww 0 1 G A - ww 0 1 G B| ≤ 2 * nr (A - B) * nn c G := by
  have := nr_nonneg (A - B)
  --> this : 0 ≤ nr (A - B)
  grw [← (ww_bil (by simp)).subr, ww, cou_le (isR_v (by simp)), kin_le_nn (c := c) (by linarith)]; /-> ⊢ 2 * nn c G * nr (A - B) ≤ 2 * nr (A - B) * nn c G -/ exact le_of_eq (by ring)

lemma b4 (G : Fn 1) (A U k : Fn 2) (p p' : F1) [Nice G] [Nice A] [Nice U] [Nice k] [Nice p] [Nice p'] (one : ip p p = 1) {ε} (h : KB U k ε) :
    |ww 0 1 (tp (g1 G) p) A - ip G (f1 ((sl 0).con k (f1 p')))| ≤ (2 * nr (A - U) + ε * √(1 + k1 p p / c) + nr k * nr (p - p') / √c) * nn c G := by
  have c0 : 0 < c := by linarith
  obtain ⟨v, _, rfl⟩ : ∃ v, Nice v ∧ G = f1 v := ⟨g1 G, inferInstance, by simp⟩
  --> ⊢ |ww 0 1 (tp (g1 (f1 v)) p) A - ip (f1 v) (f1 ((sl 0).con k (f1 p')))| ≤ … * nn c (f1 v)
  have a := cou_le (isR_v (i := 0) (j := 1) (by decide)) (tp v p) (A - U)
  --> a : |cou 0 (fun x => x 1) (tp v p) (A - U)| ≤ 2 * √(kin 0 (tp v p) (tp v p)) * nr (A - U)
  rw [← ww, (ww_bil (by decide)).subr, kin0_tp, one, one_mul, ← kin_f1] at a
  --> a : |ww 0 1 (tp v p) A - ww 0 1 (tp v p) U| ≤ 2 * √(kin 0 (f1 v) (f1 v)) * nr (A - U)
  have b : nn 12 (tp v p) ≤ √(1 + k1 p p / c) * nn c (f1 v) := by
    obtain ⟨k, hk, e⟩ : ∃ k, 0 ≤ k ∧ k1 p p = k * c := ⟨_, div_nonneg (k1_nonneg p) c0.le, by field_simp⟩
    rw [nn, nn, ← sqrt_mul' _ (nn_pos c0 _)]
    --> ⊢ √(kt (tp v p) (tp v p) + 12 * ip (tp v p) (tp v p)) ≤ √((1 + k1 p p / c) * (kt (f1 v) (f1 v) + c * ip (f1 v) (f1 v)))
    simp only [kt, Fin.sum_univ_two, Fin.sum_univ_one, kin0_tp, kin1_tp, ip_tp, kin_f1, ip_f1, one, e, mul_div_cancel_right₀ _ c0.ne']
    --> ⊢ √(1 * k1 v v + ip v v * (k * c) + 12 * (ip v v * 1)) ≤ √((1 + k) * (k1 v v + c * ip v v))
    exact sqrt_le_sqrt (by linarith [mul_nonneg hk (k1_nonneg v), mul_le_mul_of_nonneg_right hc (ip_self v)])
  have d := ip_le k (tp v (p - p'))
  --> d : |ip k (tp v (p - p'))| ≤ nr k * nr (tp v (p - p'))
  rw [nr_tp, (tp_r v).sub, ip_sub, ip_comm k, ← nr_f1 v] at d
  --> d : |ip (tp v p) k - ip k (tp v p')| ≤ nr k * (nr (f1 v) * nr (p - p'))
  have := nr_nonneg (A - U); have := nr_nonneg k; have := nr_nonneg (p - p'); have := h.1
  --> this✝² : 0 ≤ nr (A - U);  this✝¹ : 0 ≤ nr k;  this✝ : 0 ≤ nr (p - p');  this : 0 ≤ ε
  rw [g1_f1, ip_f1, ip_comm, ip_con1]
  --> ⊢ |ww 0 1 (tp v p) A - ip k (tp v p')| ≤ …
  grw [abs_sub_le _ (ww 0 1 (tp v p) U), a, abs_sub_le _ (ip (tp v p) k), h.2, d, b, kin_le_nn c0, nr_le_nn c0 (f1 v)]; /-> ⊢ 2 * nn c (f1 v) * nr (A - U) + (ε * (√(1 + k1 p p / c) * nn c (f1 v)) + nr k * (nn c (f1 v) / √c * nr (p - p'))) ≤ … -/ exact le_of_eq (by ring)

lemma b5 {C : Ctx} {f q g} (G : Fn 1) (A B : Fn 2) (z z' : F1) [Nice G] [Nice A] [Nice B] [Nice z] [Nice z'] {ε} (h : C.ZB f q g z ε) :
    |C.Lam f q g ((sl 0).con A G) - ip G (f1 ((sl 0).con (tr B) (f1 z')))| ≤ (ε * nn 12 A + nr z * nr (A - B) + nr (z - z') * nr B) / √c * nn c G := by
  obtain ⟨v, _, rfl⟩ : ∃ v, Nice v ∧ G = f1 v := ⟨g1 G, inferInstance, by simp⟩
  --> ⊢ |C.Lam f q g ((sl 0).con A (f1 v)) - ip (f1 v) (f1 ((sl 0).con (tr B) (f1 z')))| ≤ … * nn c (f1 v)
  have e : ip ((sl 0).con A (f1 v)) z - ip (f1 v) (f1 ((sl 0).con (tr B) (f1 z'))) = ip (A - B) (tp z v) + ip B (tp (z - z') v) := by
    rw [ip_f1, ip_comm v, ip_con1, ip_con1, ← tr_tp z', ip_tr, (tp_l v).sub, ip_sub, sub_ip]; /-> ⊢ ip A (tp z v) - ip B (tp z' v) = ip A (tp z v) - ip B (tp z v) + (ip B (tp z v) - ip B (tp z' v)) -/ ring
  have := nr_nonneg (A - B); have := nr_nonneg z; have := nr_nonneg (z - z'); have := h.1; have := nr_nonneg B; have := nn_nonneg 12 A
  --> this✝⁴ : 0 ≤ nr (A - B);  this✝³ : 0 ≤ nr z;  this✝² : 0 ≤ nr (z - z');  this✝¹ : 0 ≤ ε
  --> this✝ : 0 ≤ nr B;  this : 0 ≤ nn 12 A
  rw [div_mul_eq_mul_div, mul_div_assoc]
  --> ⊢ … ≤ … * (nn c (f1 v) / √c)
  grw [abs_sub_le _ (ip ((sl 0).con A (f1 v)) z), h.2, e, abs_add_le, ip_le, ip_le, n1_con (by norm_num), nr_tp, nr_tp, ← nr_le_nn (c := c) (by linarith), nr_f1]
  --> ⊢ ε * (nn 12 A * nr v) + (nr (A - B) * (nr z * nr v) + nr B * (nr (z - z') * nr v)) ≤ … * nr v
  exact le_of_eq (by ring)

lemma b9 (G A B : Fn n) [Nice G] [Nice A] [Nice B] (s t r e : ℝ) (h : |s - t| ≤ e) :
    |s * ip G A - r * ip G B| ≤ ((|t| + e) * nr (A - B) + (|t - r| + e) * nr B) / √c * nn c G := by
  have := nr_nonneg (A - B); have := nr_nonneg B; have := nn_nonneg c G
  --> this✝¹ : 0 ≤ nr (A - B);  this✝ : 0 ≤ nr B;  this : 0 ≤ nn c G
  rw [show s * ip G A - r * ip G B = (t + (s - t)) * ip G (A - B) + (t - r + (s - t)) * ip G B by rw [ip_sub]; /-> ⊢ s * ip G A - r * ip G B = (t + (s - t)) * (ip G A - ip G B) + (t - r + (s - t)) * ip G B -/ ring]
  --> ⊢ |(t + (s - t)) * ip G (A - B) + (t - r + (s - t)) * ip G B| ≤ …
  grw [abs_add_le, abs_mul, abs_mul, ip_nn hc, ip_nn hc, abs_add_le, abs_add_le, h]; /-> ⊢ (|t| + e) * (nr (A - B) / √c * nn c G) + (|t - r| + e) * (nr B / √c * nn c G) ≤ … -/ exact le_of_eq (by ring)

lemma ww_ring (i : Fin 2) (G A B : Fn 2) (q g : F1) [Nice G] [Nice A] [Nice B] [Nice q] [Nice g] (hq : ip q q = 1) (hg : nr g = 1) :
    |ww 0 1 ((sl i.castSucc).ten q G) ((sl 1).ten g A) - ww 0 1 ((sl i.castSucc).ten q G) ((sl 1).ten g B)| ≤ 2 * nr (A - B) * nn c G := by
  have e : ww (0 : Fin 3) 1 = ww (i.castSucc.succAbove 0) i.castSucc := by fin_cases i; /-> ⊢ ww 0 1 = ww (((fun i => i) ⟨0, ⋯⟩).castSucc.succAbove 0) ((fun i => i) ⟨0, ⋯⟩).castSucc -/ exacts [ww_comm _ _, rfl]
  have := nr_nonneg (A - B)
  --> this : 0 ≤ nr (A - B)
  grw [← (ww_bil (by simp)).subr, ← (Spl.ten_r _ _).sub, e, ww, cou_le (isR_v (Fin.succAbove_ne _ _)), Spl.nr_ten, ← Spl.sw_ten, (sub_sl _).kin_ten, hq, hg, one_mul, one_mul,
    kin_le_nn (c := c) (by linarith)]; exact le_of_eq (by ring)

lemma b11 (O : Orb) (q g) (G A B : Fn 2) [Nice G] [Nice A] [Nice B] {v : F1} [Nice v] (h : Green v) :
    |ww 0 1 ((sl 1).ten (O.φ q) G) ((sl 1).ten (O.φ g) A) - ip G (vm v B)| ≤ (2 * nr (A - B) + pe (O.φ q * O.φ g) v * √(2 * nr B * √(kin 0 B B)) / √c) * nn c G := by
  have a : |ww 0 1 ((sl 1).ten _ _) _ - ww 0 1 ((sl 1).ten _ _) _| ≤ _ := ww_ring hc 1 G A B _ _ (O.one q) (O.nr g)
  --> a : |ww 0 1 ((sl 1).ten (O.φ q) G) ((sl 1).ten (O.φ g) A) - ww 0 1 ((sl 1).ten (O.φ q) G) ((sl 1).ten (O.φ g) B)| ≤ 2 * nr (A - B) * nn c G
  have p : 0 ≤ pe (O.φ q * O.φ g) v := sqrt_nonneg _
  grw [abs_sub_le _ (ww 0 1 ((sl 1).ten (O.φ q) G) ((sl 1).ten (O.φ g) B)), a, ww_dir, dir_le h, nr_le_nn (c := c) (by linarith) G]; /-> ⊢ 2 * nr (A - B) * nn c G + … * (nn c G / √c) ≤ (2 * nr (A - B) + pe (O.φ q * O.φ g) v * √(2 * nr B * √(kin 0 B B)) / √c) * nn c G -/ exact le_of_eq (by ring)

lemma b12 (O : Orb) (p g) (G A B k : Fn 2) [Nice G] [Nice A] [Nice B] [Nice k] {ε} (h : KB (tp (O.φ p) (O.φ g)) k ε) :
    |ww 0 1 ((sl 0).ten (O.φ p) G) ((sl 1).ten (O.φ g) A) - ip G (cp (tr k) (tr B))| ≤ (2 * nr (A - B) + ε * √(ip B B + kin 0 B B / c)) * nn c G := by
  have a : |ww 0 1 ((sl 0).ten _ _) _ - ww 0 1 ((sl 0).ten _ _) _| ≤ _ := ww_ring hc 0 G A B _ _ (O.one p) (O.nr g)
  --> a : |ww 0 1 ((sl 0).ten (O.φ p) G) ((sl 1).ten (O.φ g) A) - ww 0 1 ((sl 0).ten (O.φ p) G) ((sl 1).ten (O.φ g) B)| ≤ 2 * nr (A - B) * nn c G
  have := h.1
  --> this : 0 ≤ ε
  grw [abs_sub_le _ (ww 0 1 ((sl 0).ten (O.φ p) G) ((sl 1).ten (O.φ g) B)), a, ww_cp, ← ip_cp, h.2, nn_cp hc]; /-> ⊢ 2 * nr (A - B) * nn c G + ε * (√(ip B B + kin 0 B B / c) * nn c G) ≤ … -/ exact le_of_eq (by ring)

lemma b13 {C : Ctx} {f q g} (G : Fn (n + 1)) (A B : Fn n) (z z' : F1) [Nice G] [Nice A] [Nice B] [Nice z] [Nice z'] {ε} (h : C.ZB f q g z ε) :
    |C.Lam f q g ((sl 0).con G A) - ip G ((sl 0).ten z' B)| ≤ (ε * (nr B + nr (A - B)) + (nr z * nr (A - B) + nr (z - z') * nr B) / √c) * nn c G := by
  have := h.1; have := nn_nonneg c G; have := nr_nonneg A
  --> this✝¹ : 0 ≤ ε;  this✝ : 0 ≤ nn c G;  this : 0 ≤ nr A
  grw [abs_sub_le _ (ip ((sl 0).con G A) z), h.2, ← Spl.adj, ← ip_sub, ip_nn hc, ten_diff, n1_con (by norm_num), nn_mono hc, nr_le_add A B]
  --> ⊢ ε * (nn c G * (nr B + nr (A - B))) + … * nn c G ≤ (ε * (nr B + nr (A - B)) + (nr z * nr (A - B) + nr (z - z') * nr B) / √c) * nn c G
  exact le_of_eq (by ring)
end rows

/-- Projected pair functions. -/
def Orb.QQ (O : Orb) (i j : Fin 4) (U : Fn 2) : Fn 2 := O.Pr 0 i none (O.Pr 1 j none U)
instance (O : Orb) (i j U) [Nice U] : Nice (O.QQ i j U) := by unfold Orb.QQ; /-> ⊢ Nice (O.Pr 0 i none (O.Pr 1 j none U)) -/ infer_instance
def Orb.tt (O : Orb) (U : Fn 2) (m : ℕ) : F1 := (sl 0).con U (f1 (O.φ m))
instance (O : Orb) (m U) [Nice U] : Nice (O.tt U m) := by unfold Orb.tt; /-> ⊢ Nice ((sl 0).con U (f1 (O.φ m))) -/ infer_instance

namespace Orb
variable (O : Orb) (i j : Fin 4) (U : Fn 2) [Nice U]
lemma QQ_tr : tr (O.QQ i j U) = O.QQ j i (tr U) := by
  rw [QQ, O.Pr_comm (by decide), tr, O.Pr_pm tr_bij.1, O.Pr_pm tr_bij.1]; /-> ⊢ O.Pr (![1, 0] 1) j none (O.Pr (![1, 0] 0) i none (pm ![1, 0] U)) = O.QQ j i (tr U) -/ rfl
lemma PP1_tt (m) : PP 1 (O.φ m) U = tp (O.tt U m) (O.φ m) := by
  ext x; obtain ⟨a, ha⟩ := cur2 U
  --> x : Cf 2;  a : Space → Space → ℝ;  ha : ∀ (x : Cf 2), U x = a (x 0) (x 1)
  --> ⊢ PP 1 (O.φ m) U x = tp (O.tt U m) (O.φ m) x
  simp only [PP, tp, tt, Spl.con, ha]; rw [← int_f1]; /-> ⊢ (∫ (x_1 : Cf 1), a (update x 1 (x_1 0) 0) (update x 1 (x_1 0) 1) * O.φ m (x_1 0)) * O.φ m (x 1) = (∫ (z : Cf 1), a ((sl 0).j (x 0) z 0) ((sl 0).j (x 0) z 1) * f1 (O.φ m) z) * O.φ m (x 1) -/ simp [sl, f1]
lemma PP0_tt (m) : PP 0 (O.φ m) U = tp (O.φ m) (O.tt (tr U) m) := by
  rw [← tr_tp, ← PP1_tt, tr, PP_pm tr_bij.1, ← tr, tr_tr]; /-> ⊢ PP 0 (O.φ m) U = PP (![1, 0] 1) (O.φ m) U -/ rfl

lemma QQ_split {q} (h : Loc q 1) : q (U - O.QQ i j U) (U - O.QQ i j U) =
    q (O.Pr 1 j none (U - O.Pr 0 i none U)) (O.Pr 1 j none (U - O.Pr 0 i none U)) + ∑ m ∈ os j, q (PP 1 (O.φ m) U) (PP 1 (O.φ m) U) := by
  rw [O.pyth h j, sum_labs, QQ, O.Pr_comm (i := 0) (by decide)]
  --> ⊢ q (O.Pr 1 j none (U - O.Pr 1 j none (O.Pr 0 i none U))) (O.Pr 1 j none (U - O.Pr 1 j none (O.Pr 0 i none U))) + ∑ m ∈ os j, q (O.Pr 1 j (some m) (U - O.Pr 1 j none (O.Pr 0 i none U))) (O.Pr 1 j (some m) (U - O.Pr 1 j none (O.Pr 0 i none U))) = …
  simp only [(O.Pr_lin _ _ _).sub, O.Pr_Pr _ (none_mem j) (none_mem j), if_true]
  --> ⊢ q (O.Pr 1 j none U - O.Pr 1 j none (O.Pr 0 i none U)) (O.Pr 1 j none U - O.Pr 1 j none (O.Pr 0 i none U)) + ∑ x ∈ os j, q (O.Pr 1 j (some x) U - O.Pr 1 j (some x) (O.Pr 1 j none (O.Pr 0 i none U))) (O.Pr 1 j (some x) U - O.Pr 1 j (some x) (O.Pr 1 j none (O.Pr 0 i none U))) = q (O.Pr 1 j none U - O.Pr 1 j none (O.Pr 0 i none U)) (O.Pr 1 j none U - O.Pr 1 j none (O.Pr 0 i none U)) + …
  exact congrArg _ (sum_congr rfl fun m hm => by rw [O.Pr_Pr _ (mem_labs.2 hm) (none_mem j)]; /-> m : Fin 4;  hm : m ∈ os j  ⊢ q (O.Pr 1 j (some m) U - if some m = none then O.Pr 1 j none (O.Pr 0 i none U) else 0) (O.Pr 1 j (some m) U - if some m = none then O.Pr 1 j none (O.Pr 0 i none U) else 0) = … -/ simp [Pr])

lemma Q_le {q} {k : Fin n} (h : Loc q k) (p : ∀ F, 0 ≤ q F F) (F) [Nice F] : q (O.Pr k j none F) (O.Pr k j none F) ≤ q F F := by
  rw [O.pyth h j F]; /-> ⊢ q (O.Pr k j none F) (O.Pr k j none F) ≤ ∑ o ∈ labs j, q (O.Pr k j o F) (O.Pr k j o F) -/ exact single_le_sum (f := fun o => q (O.Pr k j o F) (O.Pr k j o F)) (fun _ _ => p _) (none_mem j)

lemma QQ_ip : ip (U - O.QQ i j U) (U - O.QQ i j U) ≤ ∑ m ∈ os i, ip (O.tt (tr U) m) (O.tt (tr U) m) + ∑ m ∈ os j, ip (O.tt U m) (O.tt U m) := by
  grw [O.QQ_split i j U (loc_ip 1), O.Q_le j (loc_ip 1) ip_self]
  --> ⊢ ip (U - O.Pr 0 i none U) (U - O.Pr 0 i none U) + ∑ m ∈ os j, ip (PP 1 (O.φ ↑m) U) (PP 1 (O.φ ↑m) U) ≤ …
  refine le_of_eq ?_
  --> ⊢ ip (U - O.Pr 0 i none U) (U - O.Pr 0 i none U) + ∑ m ∈ os j, ip (PP 1 (O.φ ↑m) U) (PP 1 (O.φ ↑m) U) = ∑ m ∈ os i, ip (O.tt (tr U) ↑m) (O.tt (tr U) ↑m) + ∑ m ∈ os j, ip (O.tt U ↑m) (O.tt U ↑m)
  simp only [Pr, sub_sub_cancel, O.PP1_tt, O.PP0_tt, sum_ip, ip_sum, ip_tp, O.one, mul_one]
  --> ⊢ ∑ x ∈ os i, ∑ x_1 ∈ os i, ip (O.φ ↑x_1) (O.φ ↑x) * ip (O.tt (tr U) ↑x_1) (O.tt (tr U) ↑x) + ∑ x ∈ os j, ip (O.tt U ↑x) (O.tt U ↑x) = … + ∑ x ∈ os j, ip (O.tt U ↑x) (O.tt U ↑x)
  exact congrArg (· + _) (sum_congr rfl fun m hm => by rw [sum_eq_single_of_mem m hm fun l hl e => by simp [O.orth' hl hm, e], O.one, one_mul])

lemma QQ_kin : kin 0 (U - O.QQ i j U) (U - O.QQ i j U) ≤
    3 * ∑ m ∈ os i, ip (O.tt (tr U) m) (O.tt (tr U) m) * k1 (O.φ m) (O.φ m) + ∑ m ∈ os j, k1 (O.tt U m) (O.tt U m) := by
  have L : Loc (kin (0 : Fin 2)) 1 := ⟨kin_bil 0, fun f F G _ _ _ => by simp only [kin, DD_PP (show (0 : Fin 2) ≠ 1 by decide), (loc_ip _).sa]⟩
  grw [O.QQ_split i j U L, O.Q_le j L (kin_nonneg 0)]
  --> ⊢ kin 0 (U - O.Pr 0 i none U) (U - O.Pr 0 i none U) + ∑ m ∈ os j, kin 0 (PP 1 (O.φ ↑m) U) (PP 1 (O.φ ↑m) U) ≤ …
  simp only [Pr, sub_sub_cancel, O.PP1_tt, kin0_tp, O.one, one_mul, add_le_add_iff_right]
  --> ⊢ kin 0 (∑ m ∈ os i, PP 0 (O.φ ↑m) U) (∑ m ∈ os i, PP 0 (O.φ ↑m) U) ≤ …
  simp only [← kin0_tp, ← O.PP0_tt]
  --> ⊢ … ≤ 3 * ∑ x ∈ os i, kin 0 (PP 0 (O.φ ↑x) U) (PP 0 (O.φ ↑x) U)
  have : ∀ a b : Fin 4, kin 0 (PP 0 (O.φ a) U) (PP 0 (O.φ b) U) ≤ (kin 0 (PP 0 (O.φ a) U) (PP 0 (O.φ a) U) + kin 0 (PP 0 (O.φ b) U) (PP 0 (O.φ b) U)) / 2 := fun a b => by
    --> a b : Fin 4
    --> ⊢ kin 0 (PP 0 (O.φ ↑a) U) (PP 0 (O.φ ↑b) U) ≤ (kin 0 (PP 0 (O.φ ↑a) U) (PP 0 (O.φ ↑a) U) + kin 0 (PP 0 (O.φ ↑b) U) (PP 0 (O.φ ↑b) U)) / 2
    have := kin_nonneg 0 (PP 0 (O.φ a) U - PP 0 (O.φ b) U); rw [(kin_bil 0).sub2] at this; /-> this : 0 ≤ kin 0 (PP 0 (O.φ ↑a) U) (PP 0 (O.φ ↑a) U) - 2 * kin 0 (PP 0 (O.φ ↑a) U) (PP 0 (O.φ ↑b) U) + kin 0 (PP 0 (O.φ ↑b) U) (PP 0 (O.φ ↑b) U) -/ linarith
  rw [(kin_bil 0).suml]; simp only [(kin_bil (0 : Fin 2)).sumr]
  --> ⊢ ∑ x ∈ os i, ∑ i ∈ os i, kin 0 (PP 0 (O.φ ↑x) U) (PP 0 (O.φ ↑i) U) ≤ …
  refine (sum_le_sum fun a _ => sum_le_sum fun b _ => this a b).trans ?_
  --> ⊢ ∑ i_1 ∈ os i, ∑ i ∈ os i, (kin 0 (PP 0 (O.φ ↑i_1) U) (PP 0 (O.φ ↑i_1) U) + kin 0 (PP 0 (O.φ ↑i) U) (PP 0 (O.φ ↑i) U)) / 2 ≤ …
  simp only [← sum_div, sum_add_distrib, sum_const, nsmul_eq_mul, ← mul_sum, add_self_div_two]
  --> ⊢ ↑(#(os i)) * … ≤ 3 * ∑ x ∈ os i, kin 0 (PP 0 (O.φ ↑x) U) (PP 0 (O.φ ↑x) U)
  exact mul_le_mul_of_nonneg_right (by norm_cast; revert i; decide) (sum_nonneg fun _ _ => kin_nonneg _ _)
end Orb

lemma b8 {c} (hc : 12 ≤ c) (C : Ctx) (i j) (G U : Fn 2) [Nice G] [Nice U] (q0 : C.Qs 0 i G) (q1 : C.Qs 1 j G) (z : ℕ → F1) [∀ m, Nice (z m)] (ε : ℕ → ℝ)
    (h : ∀ m < 3, C.ZB m 3 0 (z m) (ε m)) :
    |hh C.e 0 G (C.QQ i j U) - hh C.e 0 G U| ≤ (∑ m ∈ os i, (ε (om m) + nr (z (om m)) / √c) * nr (C.tt (tr U) m)) * nn c G := by
  rw [Orb.QQ, C.Pr_comm (by decide), ← C.Pr_sa (loc_hh _ (by decide)), q1.pr, Orb.Pr, (hh_bil _ _).subr, sub_sub_cancel_left, abs_neg, (hh_bil _ _).sumr, sum_mul]
  --> ⊢ |∑ i ∈ os i, hh C.e 0 G (PP 0 (C.φ ↑i) U)| ≤ ∑ i ∈ os i, (ε (om i) + nr (z (om i)) / √c) * nr (C.tt (tr U) ↑i) * nn c G
  refine (abs_sum_le_sum_abs _ _).trans (sum_le_sum fun m hm => ?_)
  --> m : Fin 4;  hm : m ∈ os i
  --> ⊢ |hh C.e 0 G (PP 0 (C.φ ↑m) U)| ≤ (ε (om m) + nr (z (om m)) / √c) * nr (C.tt (tr U) ↑m) * nn c G
  have := b13 hc G (f1 (C.tt (tr U) m)) 0 (z (om m)) 0 (h (om m) (by unfold om; /-> ⊢ min (↑m) 2 < 3 -/ omega))
  --> this : |C.Lam (om m) 3 0 ((sl 0).con G (f1 (C.tt (tr U) ↑m))) - ip G ((sl 0).ten 0 0)| ≤ (ε (om m) * (nr 0 + nr (f1 (C.tt (tr U) ↑m) - 0)) + (nr (z (om m)) * nr (f1 (C.tt (tr U) ↑m) - 0) + nr (z (om m) - 0) * nr 0) / √c) * nn c G
  rw [Ctx.Lam, if_pos rfl, ← sl_hh_adj, (Spl.ten_r _ _).zero, show C.φ (om m) = C.φ m from C.cl m] at this
  --> this : |hh (C.es (om m)) 0 G ((sl 0).ten (C.φ ↑m) (f1 (C.tt (tr U) ↑m))) - ip G 0| ≤ …
  rw [C.PP0_tt, tp_eq]
  --> ⊢ |hh C.e 0 G ((sl 0).ten (C.φ ↑m) (f1 (C.tt (tr U) ↑m)))| ≤ …
  simp only [hh, q0.ip hm, mul_zero, ip_zero, sub_zero, nr_zero, nr_f1] at this ⊢
  --> this : |1 / 2 * kin 0 G … - 14 * cou 0 (fun x => zz (-0.545)) G ((sl 0).ten (C.φ ↑m) (f1 (C.tt (tr U) ↑m))) - 8 * cou 0 (fun x => zz 0.955) G ((sl 0).ten (C.φ ↑m) (f1 (C.tt (tr U) ↑m)))| ≤ (ε (om m) * (0 + nr (C.tt (tr U) ↑m)) + (nr (z (om m)) * nr (C.tt (tr U) ↑m) + 0) / √c) * nn c G
  --> ⊢ |1 / 2 * kin 0 G … - 14 * cou 0 (fun x => zz (-0.545)) G ((sl 0).ten (C.φ ↑m) (f1 (C.tt (tr U) ↑m))) - 8 * cou 0 (fun x => zz 0.955) G ((sl 0).ten (C.φ ↑m) (f1 (C.tt (tr U) ↑m)))| ≤ …
  exact this.trans_eq (by ring)

/-- The table of rows. -/
def dec (S K : ℕ) : Row × ℤ :=
  (⟨S, K % 32, K / 32 % 4, K / 128 % 4, K / 512 % 4, K / 2048 % 4, K / 8192 % 4, K / 32768 % 4, K / 131072 % 4⟩, ((K / 2097152 : ℕ) : ℤ) - 64)

def Ctx.msem (C : Ctx) (B A : ℕ → Fn 2) (r : Row) : ℝ := C.Fun r.ty r.p r.f r.q r.g (fam (fun _ => uu B r.S r.d) 0) (uu A r.i r.j)
def toM (r : Row × ℤ) : Row × ℤ :=
  if r.1.ty < 2 then r else if r.1.ty = 2 then (⟨r.1.i, 6, r.1.j, 0, r.1.p, 0, r.1.q, 0, 0⟩, r.2) else
  ({ r.1 with S := hs r.1.S 2 (pcF 2 r.1.d 0), d := hs r.1.S 2 (pcF 2 r.1.d 1) }, np r.1.S * r.2)
def mvs (k : ℕ) (x : Row × ℤ) : Row × ℤ :=
  match k, x with
  | 0, (⟨a, t, b, p, f, q, g, i, j⟩, c) => if (t = 7 ∨ t = 9 ∨ t = 10) ∧ j < i ∧ a ≠ b then (⟨b, t, a, p, f, q, g, j, i⟩, c) else x
  | 1, (⟨a, t, b, p, f, q, g, i, j⟩, c) => if t = 6 ∧ g < f ∧ a ≠ b then (⟨b, t, a, p, g, q, f, i, j⟩, c) else x
  | 2, (⟨a, t, b, p, f, q, g, i, j⟩, c) => if (6 ≤ t ∧ t ≤ 12) ∧ b < a ∧ a < 3 then (⟨b, t, a, p, f, q, g, i, j⟩, -c) else x
  | 3, (⟨a, t, b, p, f, q, g, i, j⟩, c) => if 7 ≤ t ∧ j < i ∧ i < 3 then (⟨a, t, b, p, f, q, g, j, i⟩, -c) else x
  | 4, (⟨a, t, b, p, f, q, g, i, j⟩, c) => if (t = 9 ∨ t = 10) ∧ f < p then (⟨a, t, b, f, p, q, g, i, j⟩, c) else x
  | 5, (⟨a, t, b, p, f, q, g, i, j⟩, c) => if (t = 10 ∨ t = 11) ∧ g < q then (⟨a, t, b, p, f, g, q, i, j⟩, c) else x
  | _, (⟨a, t, b, p, f, q, g, i, j⟩, c) => if t = 10 ∧ 4 * q + g < 4 * p + f then (⟨a, t, b, q, g, p, f, i, j⟩, c) else x
def nM (x : Row × ℤ) : Row × ℤ := mvs 6 (mvs 5 (mvs 4 (mvs 3 (mvs 2 (mvs 1 (mvs 0 x))))))
def flp (r : Row) : Row := if r.ty = 12 then ⟨r.i, 12, r.j, r.g, r.f, r.q, r.p, r.S, r.d⟩ else { r with S := r.i, d := r.j, i := r.S, j := r.d }
def bil (r : Row) : Bool := 7 ≤ r.ty ∧ r.ty ≤ 12
def nF (x : Row × ℤ) : Row × ℤ := if bil x.1 ∧ (nM (flp x.1, x.2)).1.key < (nM x).1.key then nM (flp x.1, x.2) else nM x

def Skew (U : ℕ → Fn 2) : Prop := ∀ S, S = 3 ∨ S = 5 ∨ S = 6 → tr (U S) = -U S
lemma uu_tr (U) {i j} (h : i ≠ j) : uu U j i = tr (uu U i j) := by unfold uu; rw [add_comm]; /-> ⊢ (if j < i then U (2 ^ i + 2 ^ j) else tr (U (2 ^ i + 2 ^ j))) = tr (if i < j then U (2 ^ i + 2 ^ j) else tr (U (2 ^ i + 2 ^ j))) -/ split_ifs <;> first | omega | simp
lemma Skew.uu {U} (s : Skew U) {i j} (h : j < i ∧ i < 3) : uu U i j = -uu U j i := by
  rw [SiO.uu, SiO.uu, if_neg (by omega), if_pos h.1]
  --> ⊢ tr (U (2 ^ i + 2 ^ j)) = -U (2 ^ j + 2 ^ i)
  obtain ⟨rfl, rfl⟩ | ⟨rfl, rfl⟩ | ⟨rfl, rfl⟩ : i = 1 ∧ j = 0 ∨ i = 2 ∧ j = 0 ∨ i = 2 ∧ j = 1 := by omega
  --> ⊢ tr (U (2 ^ 1 + 2 ^ 0)) = -U (2 ^ 0 + 2 ^ 1)
  all_goals exact s _ (by simp)
lemma ls_map {f g : Row → ℝ} {h : Row × ℤ → Row × ℤ} {l : List (Row × ℤ)} (e : ∀ r ∈ l, (h r).2 * g (h r).1 = r.2 * f r.1) : ls g (l.map h) = ls f l := by
  rw [ls, List.map_map]; /-> ⊢ (List.map ((fun r => ↑r.2 * g r.1) ∘ h) l).sum = ls f l -/ exact congrArg _ (List.map_congr_left e)

namespace Ctx
variable (C : Ctx)
lemma Fun_linB {ty} (h : 6 ≤ ty ∧ ty ≤ 12) (p f q g) (A : Fn 2) [Nice A] : Lin fun B => C.Fun ty p f q g (fam (fun _ => B) 0) A := by
  have w2 := ww_bil (i := (0 : Fin 2)) (j := 1) (by decide)
  --> w2 : Bil (ww 0 1)
  have w3 := ww_bil (i := (0 : Fin 3)) (j := 1) (by decide)
  --> w3 : Bil (ww 0 1)
  obtain ⟨h1, h2⟩ := h
  --> h1 : 6 ≤ ty;  h2 : ty ≤ 12
  interval_cases ty
  --> h1 : 6 ≤ 6;  h2 : 6 ≤ 12  ⊢ Lin fun B => C.Fun 6 p f q g (fam (fun x => B) 0) A
  exacts [w2.l _, w2.l _, (hh_bil _ _).l _, (ip_bil.l _).times _, (ip_bil.l _).times _,
    (w3.l _).comp (Spl.ten_r _ _) fun _ _ => inferInstance, (w3.l _).comp (Spl.ten_r _ _) fun _ _ => inferInstance]

variable (B A : ℕ → Fn 2) [∀ S, Nice (A S)] [∀ S, Nice (B S)]
lemma flp_sem {r} (h : bil r) : C.msem A B (flp r) = C.msem B A r := by
  obtain ⟨a, t, b, p, f, q, g, i, j⟩ := r
  --> a t b p f q g i j : ℕ
  --> h : bil { S := a, ty := t, d := b, p := p, f := f, q := q, g := g, i := i, j := j } = true
  --> ⊢ C.msem A B (flp { S := a, ty := t, d := b, p := p, f := f, q := q, g := g, i := i, j := j }) = C.msem B A { S := a, ty := t, d := b, p := p, f := f, q := q, g := g, i := i, j := j }
  simp only [bil, decide_eq_true_eq] at h
  --> h : 7 ≤ t ∧ t ≤ 12
  obtain ⟨h1, h2⟩ := h
  --> h1 : 7 ≤ t;  h2 : t ≤ 12
  interval_cases t <;> simp only [msem, flp, Fun, fam, Nat.reduceEqDiff, if_true, if_false, ip_comm (uu A _ _)]
  --> h1 : 7 ≤ 7;  h2 : 7 ≤ 12  ⊢ ww 0 1 (uu A i j) (uu B a b) = ww 0 1 (uu B a b) (uu A i j)
  · exact (ww_bil (by decide)).symm _ _
  --> h1 : 7 ≤ 8;  h2 : 8 ≤ 12  ⊢ hh C.e 0 (uu A i j) (uu B a b) = hh C.e 0 (uu B a b) (uu A i j)
  · exact (hh_bil _ _).symm _ _
  --> h1 : 7 ≤ 11;  h2 : 11 ≤ 12
  --> ⊢ ww 0 1 ((sl 1).ten (C.φ q) (uu A i j)) ((sl 1).ten (C.φ g) (uu B a b)) = ww 0 1 ((sl 1).ten (C.φ q) (uu B a b)) ((sl 1).ten (C.φ g) (uu A i j))
  · rw [ww_dir, ww_dir, mul_comm (uu A _ _)]
  --> h1 : 7 ≤ 12;  h2 : 12 ≤ 12
  --> ⊢ ww 0 1 ((sl 0).ten (C.φ g) (uu A i j)) ((sl 1).ten (C.φ p) (uu B a b)) = ww 0 1 ((sl 0).ten (C.φ p) (uu B a b)) ((sl 1).ten (C.φ g) (uu A i j))
  · rw [ww_cp, ww_cp, ← ww_tr, cp_tr, tr_tp]

lemma nM_sem (hB : Skew B) (hA : Skew A) (x) : (nM x).2 * C.msem B A (nM x).1 = x.2 * C.msem B A x.1 := by
  suffices ∀ k x, (mvs k x).2 * C.msem B A (mvs k x).1 = x.2 * C.msem B A x.1 by simp only [nM, this]
  intro k x; unfold mvs; split <;> split_ifs with h <;> try rfl
  --> k✝ a✝ t✝ b✝ p✝ f✝ q✝ g✝ i✝ j✝ : ℕ;  c✝ : ℤ;  h : (t✝ = 7 ∨ t✝ = 9 ∨ t✝ = 10) ∧ j✝ < i✝ ∧ a✝ ≠ b✝
  --> ⊢ ↑({ S := b✝, ty := t✝, d := a✝, p := p✝, f := f✝, q := q✝, g := g✝, i := j✝, j := i✝ }, c✝).2 * C.msem B A ({ S := b✝, ty := t✝, d := a✝, p := p✝, f := f✝, q := q✝, g := g✝, i := j✝, j := i✝ }, c✝).1 = ↑({ S := a✝, ty := t✝, d := b✝, p := p✝, f := f✝, q := q✝, g := g✝, i := i✝, j := j✝ }, c✝).2 * C.msem B A ({ S := a✝, ty := t✝, d := b✝, p := p✝, f := f✝, q := q✝, g := g✝, i := i✝, j := j✝ }, c✝).1
  · obtain ⟨rfl | rfl | rfl, a, b⟩ := h <;> simp only [msem, Fun, fam, uu_tr A a.ne', uu_tr B b, ip_tr, ww_tr]
  --> k✝ a✝ t✝ b✝ p✝ f✝ q✝ g✝ i✝ j✝ : ℕ;  c✝ : ℤ;  h : t✝ = 6 ∧ g✝ < f✝ ∧ a✝ ≠ b✝
  --> ⊢ ↑({ S := b✝, ty := t✝, d := a✝, p := p✝, f := g✝, q := q✝, g := f✝, i := i✝, j := j✝ }, c✝).2 * C.msem B A ({ S := b✝, ty := t✝, d := a✝, p := p✝, f := g✝, q := q✝, g := f✝, i := i✝, j := j✝ }, c✝).1 = ↑({ S := a✝, ty := t✝, d := b✝, p := p✝, f := f✝, q := q✝, g := g✝, i := i✝, j := j✝ }, c✝).2 * C.msem B A ({ S := a✝, ty := t✝, d := b✝, p := p✝, f := f✝, q := q✝, g := g✝, i := i✝, j := j✝ }, c✝).1
  · obtain ⟨rfl, a, b⟩ := h; simp only [msem, Fun, fam, uu_tr B b]; /-> a : g✝ < f✝;  b : a✝ ≠ b✝  ⊢ ↑c✝ * ww 0 1 (tr (uu B a✝ b✝)) (tp (C.φ g✝) (C.φ f✝)) = ↑c✝ * ww 0 1 (uu B a✝ b✝) (tp (C.φ f✝) (C.φ g✝)) -/ rw [← tr_tp, ww_tr]
  --> k✝ a✝ t✝ b✝ p✝ f✝ q✝ g✝ i✝ j✝ : ℕ;  c✝ : ℤ;  h : (6 ≤ t✝ ∧ t✝ ≤ 12) ∧ b✝ < a✝ ∧ a✝ < 3
  --> ⊢ ↑({ S := b✝, ty := t✝, d := a✝, p := p✝, f := f✝, q := q✝, g := g✝, i := i✝, j := j✝ }, -c✝).2 * C.msem B A ({ S := b✝, ty := t✝, d := a✝, p := p✝, f := f✝, q := q✝, g := g✝, i := i✝, j := j✝ }, -c✝).1 = ↑({ S := a✝, ty := t✝, d := b✝, p := p✝, f := f✝, q := q✝, g := g✝, i := i✝, j := j✝ }, c✝).2 * C.msem B A ({ S := a✝, ty := t✝, d := b✝, p := p✝, f := f✝, q := q✝, g := g✝, i := i✝, j := j✝ }, c✝).1
  · simp only [msem, hB.uu h.2]; rw [(C.Fun_linB h.1 ..).neg]; /-> ⊢ ↑(-c✝) * C.Fun t✝ p✝ f✝ q✝ g✝ (fam (fun x => uu B b✝ a✝) 0) (uu A i✝ j✝) = ↑c✝ * -C.Fun t✝ p✝ f✝ q✝ g✝ (fam (fun x => uu B b✝ a✝) 0) (uu A i✝ j✝) -/ simp
  --> k✝ a✝ t✝ b✝ p✝ f✝ q✝ g✝ i✝ j✝ : ℕ;  c✝ : ℤ;  h : 7 ≤ t✝ ∧ j✝ < i✝ ∧ i✝ < 3
  --> ⊢ ↑({ S := a✝, ty := t✝, d := b✝, p := p✝, f := f✝, q := q✝, g := g✝, i := j✝, j := i✝ }, -c✝).2 * C.msem B A ({ S := a✝, ty := t✝, d := b✝, p := p✝, f := f✝, q := q✝, g := g✝, i := j✝, j := i✝ }, -c✝).1 = ↑({ S := a✝, ty := t✝, d := b✝, p := p✝, f := f✝, q := q✝, g := g✝, i := i✝, j := j✝ }, c✝).2 * C.msem B A ({ S := a✝, ty := t✝, d := b✝, p := p✝, f := f✝, q := q✝, g := g✝, i := i✝, j := j✝ }, c✝).1
  · simp only [msem, hA.uu h.2]; rw [(C.Fun_lin (by simp [usesA]; omega) ..).neg]; /-> ⊢ ↑(-c✝) * C.Fun t✝ p✝ f✝ q✝ g✝ (fam (fun x => uu B a✝ b✝) 0) (uu A j✝ i✝) = ↑c✝ * -C.Fun t✝ p✝ f✝ q✝ g✝ (fam (fun x => uu B a✝ b✝) 0) (uu A j✝ i✝) -/ simp
  --> k✝ a✝ t✝ b✝ p✝ f✝ q✝ g✝ i✝ j✝ : ℕ;  c✝ : ℤ;  h : (t✝ = 9 ∨ t✝ = 10) ∧ f✝ < p✝
  --> ⊢ ↑({ S := a✝, ty := t✝, d := b✝, p := f✝, f := p✝, q := q✝, g := g✝, i := i✝, j := j✝ }, c✝).2 * C.msem B A ({ S := a✝, ty := t✝, d := b✝, p := f✝, f := p✝, q := q✝, g := g✝, i := i✝, j := j✝ }, c✝).1 = ↑({ S := a✝, ty := t✝, d := b✝, p := p✝, f := f✝, q := q✝, g := g✝, i := i✝, j := j✝ }, c✝).2 * C.msem B A ({ S := a✝, ty := t✝, d := b✝, p := p✝, f := f✝, q := q✝, g := g✝, i := i✝, j := j✝ }, c✝).1
  · obtain ⟨rfl | rfl, -⟩ := h <;> simp only [msem, Fun, Orb.eri]; rw [(h1_bil _).symm]; /-> ⊢ ↑c✝ * (cf (C.φ f✝ * C.φ p✝) (C.φ q✝ * C.φ g✝) * ip (fam (fun x => uu B a✝ b✝) 0 2) (uu A i✝ j✝)) = ↑c✝ * (cf (C.φ p✝ * C.φ f✝) (C.φ q✝ * C.φ g✝) * ip (fam (fun x => uu B a✝ b✝) 0 2) (uu A i✝ j✝)) -/ rw [mul_comm (C.φ _)]
  --> k✝ a✝ t✝ b✝ p✝ f✝ q✝ g✝ i✝ j✝ : ℕ;  c✝ : ℤ;  h : (t✝ = 10 ∨ t✝ = 11) ∧ g✝ < q✝
  --> ⊢ ↑({ S := a✝, ty := t✝, d := b✝, p := p✝, f := f✝, q := g✝, g := q✝, i := i✝, j := j✝ }, c✝).2 * C.msem B A ({ S := a✝, ty := t✝, d := b✝, p := p✝, f := f✝, q := g✝, g := q✝, i := i✝, j := j✝ }, c✝).1 = ↑({ S := a✝, ty := t✝, d := b✝, p := p✝, f := f✝, q := q✝, g := g✝, i := i✝, j := j✝ }, c✝).2 * C.msem B A ({ S := a✝, ty := t✝, d := b✝, p := p✝, f := f✝, q := q✝, g := g✝, i := i✝, j := j✝ }, c✝).1
  · obtain ⟨rfl | rfl, -⟩ := h <;> simp only [msem, Fun, fam, Orb.eri, ww_dir] <;> rw [(fun r a b => congrArg (cf r) (mul_comm a b) : ∀ r (a b : F1), cf r (a * b) = cf r (b * a))]
  --> k k✝ a✝ t✝ b✝ p✝ f✝ q✝ g✝ i✝ j✝ : ℕ;  c✝ : ℤ;  x✝⁵ : k = 0 → False;  x✝⁴ : k = 1 → False
  --> x✝³ : k = 2 → False;  x✝² : k = 3 → False;  x✝¹ : k = 4 → False;  x✝ : k = 5 → False
  --> h : t✝ = 10 ∧ 4 * q✝ + g✝ < 4 * p✝ + f✝
  --> ⊢ ↑({ S := a✝, ty := t✝, d := b✝, p := q✝, f := g✝, q := p✝, g := f✝, i := i✝, j := j✝ }, c✝).2 * C.msem B A ({ S := a✝, ty := t✝, d := b✝, p := q✝, f := g✝, q := p✝, g := f✝, i := i✝, j := j✝ }, c✝).1 = ↑({ S := a✝, ty := t✝, d := b✝, p := p✝, f := f✝, q := q✝, g := g✝, i := i✝, j := j✝ }, c✝).2 * C.msem B A ({ S := a✝, ty := t✝, d := b✝, p := p✝, f := f✝, q := q✝, g := g✝, i := i✝, j := j✝ }, c✝).1
  · obtain ⟨rfl, -⟩ := h; simp only [msem, Fun, Orb.eri]; /-> ⊢ ↑c✝ * (cf (C.φ q✝ * C.φ g✝) (C.φ p✝ * C.φ f✝) * ip (fam (fun x => uu B a✝ b✝) 0 2) (uu A i✝ j✝)) = ↑c✝ * (cf (C.φ p✝ * C.φ f✝) (C.φ q✝ * C.φ g✝) * ip (fam (fun x => uu B a✝ b✝) 0 2) (uu A i✝ j✝)) -/ rw [cf_bil.symm]

lemma nF_sem (hA : Skew A) (l : List (Row × ℤ)) : ls (C.msem A A) (l.map nF) = ls (C.msem A A) l := ls_map fun r _ => by
  --> ⊢ ↑(nF r).2 * C.msem A A (nF r).1 = ↑r.2 * C.msem A A r.1
  unfold nF; split_ifs with h <;> rw [C.nM_sem A A hA hA]; /-> h : bil r.1 = true ∧ (nM (flp r.1, r.2)).1.key < (nM r).1.key  ⊢ ↑(flp r.1, r.2).2 * C.msem A A (flp r.1, r.2).1 = ↑r.2 * C.msem A A r.1 -/ rw [C.flp_sem A A h.1]

lemma toM_sem {r : Row × ℤ} (h : (r.1.S = 0 ∧ r.1.ty < 3) ∧ B = A ∨ r.1.S ∈ [3, 5, 6, 9, 10, 12] ∧ r.1.d < 2 ∧ 6 ≤ r.1.ty ∧ r.1.ty ≤ 12) :
    (toM r).2 * C.msem B A (toM r).1 = r.2 * C.sem (fun S n => (np S : ℝ) • fam B S n) A r.1 := by
  obtain ⟨⟨S, t, d, p, f, q, g, i, j⟩, c⟩ := r
  --> c : ℤ;  S t d p f q g i j : ℕ
  --> ⊢ ↑(toM ({ S := S, ty := t, d := d, p := p, f := f, q := q, g := g, i := i, j := j }, c)).2 * C.msem B A (toM ({ S := S, ty := t, d := d, p := p, f := f, q := q, g := g, i := i, j := j }, c)).1 = ↑({ S := S, ty := t, d := d, p := p, f := f, q := q, g := g, i := i, j := j }, c).2 * C.sem (fun S n => ↑(np S) • fam B S n) A ({ S := S, ty := t, d := d, p := p, f := f, q := q, g := g, i := i, j := j }, c).1
  dsimp only at h
  --> h : (S = 0 ∧ t < 3) ∧ B = A ∨ S ∈ [3, 5, 6, 9, 10, 12] ∧ d < 2 ∧ 6 ≤ t ∧ t ≤ 12
  obtain ⟨⟨rfl, h⟩, rfl⟩ | ⟨hS, hd, h⟩ := h
  --> h : t < 3
  --> ⊢ ↑(toM ({ S := 0, ty := t, d := d, p := p, f := f, q := q, g := g, i := i, j := j }, c)).2 * C.msem B B (toM ({ S := 0, ty := t, d := d, p := p, f := f, q := q, g := g, i := i, j := j }, c)).1 = ↑({ S := 0, ty := t, d := d, p := p, f := f, q := q, g := g, i := i, j := j }, c).2 * C.sem (fun S n => ↑(np S) • fam B S n) B ({ S := 0, ty := t, d := d, p := p, f := f, q := q, g := g, i := i, j := j }, c).1
  · interval_cases t <;> simp [toM, msem, sem, Fun, fam, pm, np, nu]; /-> h : 2 < 3  ⊢ ww 0 1 (uu B i j) (tp (C.φ p) (C.φ q)) = ww 0 1 (tp (C.φ p) (C.φ q)) (uu B i j) ∨ c = 0 -/ exact .inl ((ww_bil (i := (0 : Fin 2)) (j := 1) (by decide)).symm _ _)
  --> hS : S ∈ [3, 5, 6, 9, 10, 12];  hd : d < 2;  h : 6 ≤ t ∧ t ≤ 12
  have e : uu B (hs S 2 (pcF 2 d 0)) (hs S 2 (pcF 2 d 1)) = pm (pcF 2 d) (B S) := by
    obtain ⟨a, b⟩ : 2 ^ (hs S 2 (pcF 2 d 0)).1 + 2 ^ (hs S 2 (pcF 2 d 1)).1 = S ∧ pcF 2 d = if (hs S 2 (pcF 2 d 0)).1 < hs S 2 (pcF 2 d 1) then id else ![1, 0] := by
      clear h; revert d; revert S; /-> ⊢ ∀ S ∈ [3, 5, 6, 9, 10, 12], ∀ d < 2, … -/ decide +kernel
    rw [uu, a]; conv_rhs => rw [b]
    --> ⊢ (if ↑(hs S 2 (pcF 2 d 0)) < ↑(hs S 2 (pcF 2 d 1)) then B S else tr (B S)) = pm (if ↑(hs S 2 (pcF 2 d 0)) < ↑(hs S 2 (pcF 2 d 1)) then id else ![1, 0]) (B S)
    split_ifs <;> rfl
  rw [toM, if_neg (by simp; omega), if_neg (by simp; omega)]; simp only [msem, e]; push_cast
  --> ⊢ ↑(np S) * ↑c * C.Fun t p f q g (fam (fun x => pm (pcF 2 d) (B S)) 0) (uu A i j) = ↑c * C.sem (fun S n => ↑(np S) • fam B S n) A …
  rw [mul_right_comm, mul_comm, ← smul_eq_mul (np S : ℝ), ← (C.Fun_linB h ..).smul]
  --> ⊢ ↑c * C.Fun t p f q g (fam (fun x => ↑(np S) • pm (pcF 2 d) (B S)) 0) (uu A i j) = …
  obtain ⟨h1, h2⟩ := h
  --> h1 : 6 ≤ t;  h2 : t ≤ 12
  interval_cases t <;> rfl
end Ctx

def EnOK (L0 L2 ET : List (Row × ℤ)) : Prop :=
  (∀ r ∈ L0, r.1.S = 0 ∧ r.1.ty < 3) ∧ (∀ r ∈ L2, r.1.S ∈ [3, 5, 6, 9, 10, 12] ∧ r.1.d < 2 ∧ 6 ≤ r.1.ty ∧ r.1.ty ≤ 12) ∧
  same (((L0 ++ L2).map toM).map nF) ET ∧ same ((((L0 ++ L2).map toM).filter fun r => bil r.1).map nF) (ET.filter fun r => bil r.1) ∧
  same (((((L0 ++ L2).map toM).filter fun r => 6 ≤ r.1.ty) ++ (((L0 ++ L2).map toM).filter fun r => bil r.1).map fun r => (flp r.1, r.2)).map nM)
    ((L2.map toM ++ L2.map toM).map nM)
instance (a b c) : Decidable (EnOK a b c) := by unfold EnOK; infer_instance

theorem stationary (C : Ctx) {L0 L2 ET} (ok : EnOK L0 L2 ET) (U A : ℕ → Fn 2) [∀ S, Nice (U S)] [∀ S, Nice (A S)] (hU : Skew U) (hA : Skew A) :
    ls (C.sem (fun S n => (np S : ℝ) • fam A S n) A) (L0 ++ L2) = ls (C.msem U U) ET -
      2 * ls (C.sem (fun S n => (np S : ℝ) • fam (fun S => U S - A S) S n) U) L2 +
      ls (fun r => if bil r then C.msem (fun S => U S - A S) (fun S => U S - A S) r else 0) ET := by
  obtain ⟨o0, o2, s1, s2, s3⟩ := ok
  --> o0 : ∀ r ∈ L0, r.1.S = 0 ∧ r.1.ty < 3
  --> o2 : ∀ r ∈ L2, r.1.S ∈ [3, 5, 6, 9, 10, 12] ∧ r.1.d < 2 ∧ 6 ≤ r.1.ty ∧ r.1.ty ≤ 12
  --> s1 : same (List.map nF (List.map toM (L0 ++ L2))) ET = true
  --> s2 : same (List.map nF (List.filter (fun r => bil r.1) (List.map toM (L0 ++ L2)))) (List.filter (fun r => bil r.1) ET) = true
  --> s3 : same (List.map nM (List.filter (fun r => decide (6 ≤ r.1.ty)) (List.map toM (L0 ++ L2)) ++ List.map (fun r => (flp r.1, r.2)) (List.filter (fun r => bil r.1) (List.map toM (L0 ++ L2))))) (List.map nM (List.map toM L2 ++ List.map toM L2)) = true
  have hp : Skew fun S => U S - A S := fun S h => by dsimp only; rw [tr_lin.sub, hU S h, hA S h]; /-> S : ℕ;  h : S = 3 ∨ S = 5 ∨ S = 6  ⊢ -U S - -A S = -(U S - A S) -/ abel
  have up : ∀ i j, uu A i j = uu U i j - uu (fun S => U S - A S) i j := fun i j => by unfold uu; /-> i j : ℕ  ⊢ (if i < j then A (2 ^ i + 2 ^ j) else tr (A (2 ^ i + 2 ^ j))) = (if i < j then U (2 ^ i + 2 ^ j) else tr (U (2 ^ i + 2 ^ j))) - if i < j then (fun S => U S - A S) (2 ^ i + 2 ^ j) else tr ((fun S => U S - A S) (2 ^ i + 2 ^ j)) -/ split_ifs <;> simp [tr_lin.sub]
  have np : ∀ S, Nice ((fun S => U S - A S) S) := inferInstance
  generalize (fun S => U S - A S) = p at *
  --> p : ℕ → Cf 2 → ℝ;  hp : Skew p;  up : ∀ (i j : ℕ), uu A i j = uu U i j - uu p i j
  --> np : ∀ (S : ℕ), Nice (p S)
  --> ⊢ ls (C.sem (fun S n => ↑(SiO.np S) • fam A S n) A) (L0 ++ L2) = ls (C.msem U U) ET - 2 * ls (C.sem (fun S n => ↑(SiO.np S) • fam p S n) U) L2 + ls (fun r => if bil r = true then C.msem p p r else 0) ET
  have a1 := same_ok s1 (C.msem U U)
  --> a1 : ls (C.msem U U) (List.map nF (List.map toM (L0 ++ L2))) = ls (C.msem U U) ET
  have a2 := same_ok s2 (C.msem p p)
  --> a2 : ls (C.msem p p) (List.map nF (List.filter (fun r => bil r.1) (List.map toM (L0 ++ L2)))) = ls (C.msem p p) (List.filter (fun r => bil r.1) ET)
  have a3 := same_ok s3 (C.msem p U)
  --> a3 : ls (C.msem p U) (List.map nM (List.filter (fun r => decide (6 ≤ r.1.ty)) (List.map toM (L0 ++ L2)) ++ List.map (fun r => (flp r.1, r.2)) (List.filter (fun r => bil r.1) (List.map toM (L0 ++ L2))))) = ls (C.msem p U) (List.map nM (List.map toM L2 ++ List.map toM L2))
  rw [C.nF_sem U hU] at a1
  --> a1 : ls (C.msem U U) (List.map toM (L0 ++ L2)) = ls (C.msem U U) ET
  rw [C.nF_sem p hp, ls_filter, ls_filter] at a2
  --> a2 : ls (fun r => if bil r = true then C.msem p p r else 0) (List.map toM (L0 ++ L2)) = ls (fun r => if bil r = true then C.msem p p r else 0) ET
  rw [ls_map fun r _ => C.nM_sem p U hp hU r, ls_map (h := nM) fun r _ => C.nM_sem p U hp hU r, ls_app, ls_app,
    ls_map (l := L2) fun r h => C.toM_sem p U (.inr (o2 r h)), ls_map (f := fun r => C.msem p U (flp r)) fun r _ => rfl,
    ls_filter _ bil, ls_filter _ fun r => 6 ≤ r.ty] at a3
  --> a3 : ls (fun r => if decide (6 ≤ r.ty) = true then C.msem p U r else 0) (List.map toM (L0 ++ L2)) + ls (fun r => if bil r = true then C.msem p U (flp r) else 0) (List.map toM (L0 ++ L2)) = ls (C.sem (fun S n => ↑(SiO.np S) • fam p S n) U) L2 + ls (C.sem (fun S n => ↑(SiO.np S) • fam p S n) U) L2
  rw [← a1, ← a2, two_mul, ← a3, ← ls_map fun r h => C.toM_sem A A ((List.mem_append.1 h).imp (fun h => ⟨o0 r h, rfl⟩) (o2 r))]
  --> ⊢ ls (C.msem A A) (List.map (fun r => toM r) (L0 ++ L2)) = ls (C.msem U U) (List.map toM (L0 ++ L2)) - (ls (fun r => if decide (6 ≤ r.ty) = true then C.msem p U r else 0) (List.map toM (L0 ++ L2)) + ls (fun r => if bil r = true then C.msem p U (flp r) else 0) (List.map toM (L0 ++ L2))) + ls … (List.map toM (L0 ++ L2))
  have ty : ∀ r ∈ (L0 ++ L2).map toM, r.1.ty < 2 ∨ 6 ≤ r.1.ty ∧ r.1.ty ≤ 12 := List.forall_mem_map.2 fun r h => by
    --> r : Row × ℤ;  h : r ∈ L0 ++ L2  ⊢ (toM r).1.ty < 2 ∨ 6 ≤ (toM r).1.ty ∧ (toM r).1.ty ≤ 12
    have := (List.mem_append.1 h).imp (fun h => (o0 r h).2) fun h => (o2 r h).2.2
    --> this : r.1.ty < 3 ∨ 6 ≤ r.1.ty ∧ r.1.ty ≤ 12
    unfold toM; split_ifs <;> (try dsimp only) <;> omega
  generalize (L0 ++ L2).map toM = L at ty
  --> L : List (Row × ℤ);  ty : ∀ r ∈ L, r.1.ty < 2 ∨ 6 ≤ r.1.ty ∧ r.1.ty ≤ 12
  --> ⊢ ls (C.msem A A) L = ls (C.msem U U) L - (ls … L + ls … L) + ls … L
  induction L with
  --> ty : ∀ r ∈ [], r.1.ty < 2 ∨ 6 ≤ r.1.ty ∧ r.1.ty ≤ 12
  --> ⊢ ls (C.msem A A) [] = ls (C.msem U U) [] - (ls … [] + ls … []) + ls … []
  | nil => simp
  | cons r L ih =>
    --> r : Row × ℤ
    --> ih : (∀ r ∈ L, r.1.ty < 2 ∨ 6 ≤ r.1.ty ∧ r.1.ty ≤ 12) → ls (C.msem A A) L = ls (C.msem U U) L - (ls (fun r => if decide (6 ≤ r.ty) = true then C.msem p U r else 0) L + ls (fun r => if bil r = true then C.msem p U (flp r) else 0) L) + ls (fun r => if bil r = true then C.msem p p r else 0) L
    --> ty : ∀ r_1 ∈ r :: L, r_1.1.ty < 2 ∨ 6 ≤ r_1.1.ty ∧ r_1.1.ty ≤ 12
    --> ⊢ ls (C.msem A A) (r :: L) = ls (C.msem U U) (r :: L) - (ls … (r :: L) + ls … (r :: L)) + ls … (r :: L)
    simp only [ls_cons, ih fun x h => ty x (by simp [h])]
    suffices C.msem A A r.1 = C.msem U U r.1 - (if decide (6 ≤ r.1.ty) then C.msem p U r.1 else 0) - (if bil r.1 then C.msem p U (flp r.1) else 0) +
      if bil r.1 then C.msem p p r.1 else 0 by rw [this]; /-> this : C.msem A A r.1 = ((C.msem U U r.1 - if decide (6 ≤ r.1.ty) = true then C.msem p U r.1 else 0) - if bil r.1 = true then C.msem p U (flp r.1) else 0) + if bil r.1 = true then C.msem p p r.1 else 0  ⊢ (long) -/ ring
    obtain t | t := ty r (by simp)
    --> t : r.1.ty < 2
    · obtain t | t : r.1.ty = 0 ∨ r.1.ty = 1 := by omega
      all_goals simp [bil, t, Ctx.msem, Ctx.Fun, fam]
    --> t : 6 ≤ r.1.ty ∧ r.1.ty ≤ 12
    by_cases b : bil r.1
    --> b : bil r.1 = true
    · rw [C.flp_sem U p b]
      --> ⊢ C.msem A A r.1 = (… - if bil r.1 = true then C.msem U p r.1 else 0) + …
      simp only [b, t.1, decide_true, if_true, Ctx.msem, up]
      rw [(C.Fun_linB t ..).sub]; simp only [(C.Fun_lin (ty := r.1.ty) (by simp [usesA, bil] at b ⊢; omega) ..).sub]; ring
    --> b : ¬bil r.1 = true
    · have t : r.1.ty = 6 := by simp [bil] at b; /-> b : 7 ≤ r.1.ty → 12 < r.1.ty -/ omega
      simp [bil, t, Ctx.msem, Ctx.Fun, fam, up, (ww_bil (i := (0 : Fin 2)) (j := 1) (by decide)).subl]
end SiO
end

set_option synthInstance.maxSize 4000
set_option autoImplicit false
set_option maxRecDepth 10000
set_option maxHeartbeats 800000
noncomputable section
namespace SiO
open MeasureTheory Real Finset Function Filter Topology
open Numerics
variable {n : ℕ}

lemma Pw_eq : Pw = p32 := rfl
lemma Nv_eq : Nv = nv := rfl
lemma Rw_eq {s d : ℝ} (hs : 0 < s) : Rw s d = rW s d := by
  unfold Rw; extract_lets x; split_ifs with h
  --> x : ℝ;  h : x < 1e-17  ⊢ 2 / √(cPi * s) * boys 0 x = rW s d
  · simp [rW, boys, F0, cPi, x]
  --> x : ℝ;  h : ¬x < 1e-17  ⊢ erf √x / √d = rW s d
  have x0 : 0 < x := lt_of_lt_of_le (by norm_num) (not_lt.1 h)
  have d0 : 0 < d := (div_pos_iff_of_pos_right hs).1 x0
  have := F0_scale 1 (sqrt_pos.2 x0).ne'
  --> this : F0 (1 * √x ^ 2) = (∫ (t : ℝ) in 0..√x, rexp (-1 * t ^ 2)) / √x
  simp only [sq_sqrt x0.le, one_mul, neg_mul] at this
  --> this : F0 x = (∫ (t : ℝ) in 0..√x, rexp (-t ^ 2)) / √x
  rw [rW, this, Numerics.erf]; generalize ∫ t in (0 : ℝ)..√x, exp (-t ^ 2) = I
  --> I : ℝ  ⊢ 2 / √π * I / √d = 2 / √(π * s) * (I / √x)
  simp only [x, sqrt_div d0.le, sqrt_mul pi_pos.le]; /-> ⊢ 2 / √π * I / √d = 2 / (√π * √s) * (I / (√d / √s)) -/ field_simp
lemma Rr_eq {s d : ℝ} (hs : 0 < s) : Rr s d = rR s d := by rw [Rr, Rw_eq hs, rW, rR, cPi]; /-> ⊢ (s / 2 + d) * (2 / √(π * s) * F0 (d / s)) + s * rexp (-(d / s)) / √(π * s) = ((s + 2 * d) * F0 (d / s) + s * rexp (-(d / s))) / √(π * s) -/ ring
def rf (k : ℕ) (y : Space) : ℝ := if k < 4 then ‖y‖⁻¹ else if k < 6 then ‖y‖ else ‖y‖ ^ 2
lemma rf_meas (k) : Measurable (rf k) := by unfold rf; /-> ⊢ Measurable fun y => if k < 4 then ‖y‖⁻¹ else if k < 6 then ‖y‖ else ‖y‖ ^ 2 -/ split_ifs <;> fun_prop
lemma nd_rf {s : ℝ} (hs : 0 < s) (k μ) : ∫ y, nd s μ y * rf k y = Rad k s (‖μ‖ ^ 2) := by
  unfold rf Rad; split_ifs; /-> h✝ : k < 4  ⊢ ∫ (y : Space), nd s μ y * ‖y‖⁻¹ = Rw s (‖μ‖ ^ 2) -/ exacts [Rw_eq hs ▸ nd_W hs μ, Rr_eq hs ▸ nd_R hs μ, nd_R2 hs μ]
@[simp] lemma zz0 (t) : zz t 0 = 0 := rfl
@[simp] lemma zz1 (t) : zz t 1 = 0 := rfl
@[simp] lemma zz2 (t) : zz t 2 = t := rfl
lemma zz_sq (t) : ‖zz t‖ ^ 2 = t ^ 2 := by simp [nsq]
lemma nsq3 (y : Space) : ‖y‖ ^ 2 = Sq3 (y 0) (y 1) (y 2) := by rw [nsq, Sq3]; ring
lemma inn3 (x y : Space) : inner ℝ x y = x 0 * y 0 + x 1 * y 1 + x 2 * y 2 := by simp [PiLp.inner_apply, Fin.sum_univ_three, mul_comm]

def of1 (k : ℕ) : F1 → F1 → ℝ :=
  if k = 0 then ip else if k = 1 then k1 else if k = 8 then fun f g => ip (lap f) (lap g) else
  if k < 4 then v1 (zz (Zn k)) else if k < 6 then vr (zz (Zn k)) else vq (zz (Zn k))
lemma of1_bil (k) : Bil (of1 k) := by
  unfold of1; split_ifs; /-> h✝ : k = 0  ⊢ Bil ip -/ exacts [ip_bil, k1_bil, ip_bil.comp lap_lin fun _ _ => inferInstance, v1_bil _, vr_bil _, vq_bil _]
lemma prim1 (k) {s t : ℝ} (hs : 0 < s) (ht : 0 < t) (x y z X Y Z) : of1 k (nd s !₂[x, y, z]) (nd t !₂[X, Y, Z]) = Prim1 k s x y z t X Y Z := by
  have e : Sq3 (x - X) (y - Y) (z - Z) = ‖(!₂[x, y, z] - !₂[X, Y, Z] : Space)‖ ^ 2 := (nsq3 (!₂[x, y, z] - !₂[X, Y, Z])).symm
  have r := nd_rad hs ht !₂[x, y, z] !₂[X, Y, Z] (zz (Zn k)) (rf k)
  --> r : ∫ (y_1 : Space), nd s !₂[x, y, z] y_1 * nd t !₂[X, Y, Z] y_1 * rf k (y_1 - zz (Zn k)) = nv (s + t) (‖!₂[x, y, z] - !₂[X, Y, Z]‖ ^ 2) * ∫ (y_1 : Space), nd (s * t / (s + t)) (!₂[x, y, z] + (s / (s + t)) • (!₂[X, Y, Z] - !₂[x, y, z]) - zz (Zn k)) y_1 * rf k y_1
  rw [nd_rf (by positivity), nsq3 (_ + _ - _)] at r
  --> r : … = … * Rad k (s * t / (s + t)) (Sq3 (….ofLp 0) ((!₂[x, y, z] + (s / (s + t)) • (!₂[X, Y, Z] - !₂[x, y, z]) - zz (Zn k)).ofLp 1) ((!₂[x, y, z] + (s / (s + t)) • (!₂[X, Y, Z] - !₂[x, y, z]) - zz (Zn k)).ofLp 2))
  simp only [of1, Prim1, e, Nv_eq]; split_ifs with a b c d f
  --> a : k = 0
  --> ⊢ ip (nd s !₂[x, y, z]) (nd t !₂[X, Y, Z]) = nv (s + t) (‖!₂[x, y, z] - !₂[X, Y, Z]‖ ^ 2) * 1
  · rw [nd_ip hs ht, mul_one]
  --> a : ¬k = 0;  b : k = 1
  --> ⊢ k1 (nd s !₂[x, y, z]) (nd t !₂[X, Y, Z]) = nv (s + t) (‖!₂[x, y, z] - !₂[X, Y, Z]‖ ^ 2) * ((6 - 4 * (‖!₂[x, y, z] - !₂[X, Y, Z]‖ ^ 2 / (s + t))) / (s + t))
  · exact (nd_k1 hs ht _ _).1
  --> a : ¬k = 0;  b : ¬k = 1;  c : k = 8
  --> ⊢ (fun f g => ip (lap f) (lap g)) (nd s !₂[x, y, z]) (nd t !₂[X, Y, Z]) = nv (s + t) (‖!₂[x, y, z] - !₂[X, Y, Z]‖ ^ 2) * ((60 - 80 * (‖!₂[x, y, z] - !₂[X, Y, Z]‖ ^ 2 / (s + t)) + 16 * (‖!₂[x, y, z] - !₂[X, Y, Z]‖ ^ 2 / (s + t)) ^ 2) / (s + t) ^ 2)
  · exact (nd_k1 hs ht _ _).2
  --> a : ¬k = 0;  b : ¬k = 1;  c : ¬k = 8;  d : k < 4
  --> ⊢ v1 (zz (Zn k)) (nd s !₂[x, y, z]) (nd t !₂[X, Y, Z]) = nv (s + t) (‖!₂[x, y, z] - !₂[X, Y, Z]‖ ^ 2) * Rad k (s * t / (s + t)) (Sq3 (x + s / (s + t) * (X - x)) (y + s / (s + t) * (Y - y)) (z + s / (s + t) * (Z - z) - Zn k))
  · simpa [rf, d, v1, ← div_eq_mul_inv] using r
  --> a : ¬k = 0;  b : ¬k = 1;  c : ¬k = 8;  d : ¬k < 4;  f : k < 6
  --> ⊢ vr (zz (Zn k)) (nd s !₂[x, y, z]) (nd t !₂[X, Y, Z]) = nv (s + t) (‖!₂[x, y, z] - !₂[X, Y, Z]‖ ^ 2) * Rad k (s * t / (s + t)) (Sq3 (x + s / (s + t) * (X - x)) (y + s / (s + t) * (Y - y)) (z + s / (s + t) * (Z - z) - Zn k))
  · simpa [rf, d, f, vr] using r
  --> a : ¬k = 0;  b : ¬k = 1;  c : ¬k = 8;  d : ¬k < 4;  f : ¬k < 6
  --> ⊢ vq (zz (Zn k)) (nd s !₂[x, y, z]) (nd t !₂[X, Y, Z]) = nv (s + t) (‖!₂[x, y, z] - !₂[X, Y, Z]‖ ^ 2) * Rad k (s * t / (s + t)) (Sq3 (x + s / (s + t) * (X - x)) (y + s / (s + t) * (Y - y)) (z + s / (s + t) * (Z - z) - Zn k))
  · simpa [rf, d, f, vq] using r

def mk (n : ℕ) (a : ℕ → ℝ) : Mat n := .of fun i j => a (Ix i j)
def zv (n : ℕ) (μ : ℕ → ℝ) : Cf n := fun i => zz (μ i)
def D6 (n : ℕ) (a : ℕ → ℝ) : ℝ := Det n (a 0) (a 1) (a 2) (a 3) (a 4) (a 5)
def A6 (n : ℕ) (a : ℕ → ℝ) (k : ℕ) : ℝ := Adj n k (a 0) (a 1) (a 2) (a 3) (a 4) (a 5)
abbrev Sm (n : ℕ) : Prop := n = 1 ∨ n = 2 ∨ n = 3

lemma sm2 : Sm 2 := by decide
lemma det_mk (h : Sm n) (a) : (mk n a).det = D6 n a := by
  rcases h with rfl | rfl | rfl <;> simp [Matrix.det_fin_two, Matrix.det_fin_three, mk, Ix, D6, Det]; /-> ⊢ a 0 * a 1 * a 2 - a 0 * a 5 * a 5 - a 3 * a 3 * a 2 + a 3 * a 5 * a 4 + a 4 * a 3 * a 5 - a 4 * a 1 * a 4 = a 0 * (a 1 * a 2 - a 5 * a 5) + a 3 * (2 * a 4 * a 5 - a 2 * a 3) - a 1 * a 4 * a 4 -/ ring
lemma inv_mk (h : Sm n) {a} (d : D6 n a ≠ 0) : (mk n a)⁻¹ = mk n fun k => A6 n a k / D6 n a := by
  refine Matrix.inv_eq_right_inv ?_
  --> ⊢ (mk n a * mk n fun k => A6 n a k / D6 n a) = 1
  ext i j; simp only [Matrix.mul_apply, mk, Matrix.of_apply, ← mul_div_assoc, ← sum_div, div_eq_iff d]
  --> i j : Fin n  ⊢ ∑ i_1, a (Ix ↑i ↑i_1) * A6 n a (Ix ↑i_1 ↑j) = 1 i j * D6 n a
  rcases h with rfl | rfl | rfl <;> fin_cases i <;> fin_cases j <;> simp [Fin.sum_univ_three, Ix, A6, Adj, D6, Det] <;> ring
lemma pd_mk (h : Sm n) {a : ℕ → ℝ} (m : Minor n (a 0) (a 1) (a 2) (a 3) (a 4) (a 5) = 1) : (mk n a).PosDef := by
  obtain ⟨p, q, r⟩ := flag.1 m
  --> p : 0 < a 0;  q : n = 1 ∨ 0 < a 0 * a 1 - a 3 * a 3
  --> r : 0 < Det n (a 0) (a 1) (a 2) (a 3) (a 4) (a 5)
  refine (Matrix.PosSemidef.posDef_iff_det_ne_zero (Matrix.posSemidef_iff_dotProduct_mulVec.2 ⟨?_, fun x => ?_⟩)).2 (by rw [det_mk h]; /-> ⊢ D6 n a ≠ 0 -/ exact r.ne')
  --> ⊢ Matrix.IsHermitian (mk n a)
  · ext i j; /-> i j : Fin n  ⊢ Matrix.conjTranspose (mk n a) i j = mk n a i j -/ exact congrArg a (by unfold Ix; /-> ⊢ (if ↑j = ↑i then ↑j else ↑j + ↑i + 2) = if ↑i = ↑j then ↑i else ↑i + ↑j + 2 -/ split_ifs <;> omega)
  --> x : Fin n → ℝ  ⊢ 0 ≤ star x ⬝ᵥ Matrix.mulVec (mk n a) x
  rcases h with rfl | rfl | rfl <;> simp [dotProduct, Matrix.mulVec, Fin.sum_univ_three, mk, Ix, Det, -sub_pos] at q r ⊢
  --> m : Minor 1 (a 0) (a 1) (a 2) (a 3) (a 4) (a 5) = 1;  x : Fin 1 → ℝ;  q : True;  r : 0 < a 0
  --> ⊢ 0 ≤ x 0 * (a 0 * x 0)
  · linarith [mul_nonneg p.le (sq_nonneg (x 0))]
  --> m : Minor 2 (a 0) (a 1) (a 2) (a 3) (a 4) (a 5) = 1;  x : Fin 2 → ℝ;  q r : 0 < a 0 * a 1 - a 3 * a 3
  --> ⊢ 0 ≤ x 0 * (a 0 * x 0 + a 3 * x 1) + x 1 * (a 3 * x 0 + a 1 * x 1)
  · exact nonneg_of_mul_nonneg_right (by linarith [sq_nonneg (a 0 * x 0 + a 3 * x 1), mul_nonneg q.le (sq_nonneg (x 1))]) p
  --> m : Minor 3 (a 0) (a 1) (a 2) (a 3) (a 4) (a 5) = 1;  x : Fin 3 → ℝ;  q : 0 < a 0 * a 1 - a 3 * a 3
  --> r : 0 < a 0 * (a 1 * a 2 - a 5 * a 5) + a 3 * (2 * a 4 * a 5 - a 2 * a 3) - a 1 * a 4 * a 4
  --> ⊢ 0 ≤ x 0 * (a 0 * x 0 + a 3 * x 1 + a 4 * x 2) + x 1 * (a 3 * x 0 + a 1 * x 1 + a 5 * x 2) + x 2 * (a 4 * x 0 + a 5 * x 1 + a 2 * x 2)
  · exact nonneg_of_mul_nonneg_right (by linarith [mul_nonneg q.le (sq_nonneg (a 0 * x 0 + a 3 * x 1 + a 4 * x 2)), sq_nonneg ((a 0 * a 1 - a 3 * a 3) * x 1 + (a 0 * a 5 - a 3 * a 4) * x 2), mul_nonneg (mul_pos p r).le (sq_nonneg (x 2))]) (mul_pos p q)
lemma d6_pos (h : Sm n) {a} (p : (mk n a).PosDef) : 0 < D6 n a := det_mk h a ▸ p.det_pos
lemma qf_inv (h : Sm n) {a} (p : (mk n a).PosDef) (μ) : qf (mk n a)⁻¹ (zv n μ) = Quad n (a 0) (a 1) (a 2) (a 3) (a 4) (a 5) (μ 0) (μ 1) (μ 2) / D6 n a := by
  rw [inv_mk h (d6_pos h p).ne', qf_eq]
  --> ⊢ ∑ i, ∑ j, mk n (fun k => A6 n a k / D6 n a) i j * inner ℝ (zv n μ i) (zv n μ j) = …
  rcases h with rfl | rfl | rfl <;> simp [Fin.sum_univ_three, mk, Ix, A6, Adj, Quad, inn3, zv, -inner_self_eq_norm_sq_to_K] <;> ring
lemma gr_mk (h : Sm n) {a} (p : (mk n a).PosDef) (μ) : gr (mk n a) (zv n μ) = Gram n (a 0) (a 1) (a 2) (a 3) (a 4) (a 5) (μ 0) (μ 1) (μ 2) := by
  rw [gr, qf_inv h p, det_mk h]; /-> ⊢ rexp (-(Quad n (a 0) (a 1) (a 2) (a 3) (a 4) (a 5) (μ 0) (μ 1) (μ 2) / D6 n a) / 4) / p32 ((4 * π) ^ n * D6 n a) = … -/ rfl
lemma zz_sum (l : Fin n → ℝ) (μ R) : ∑ i, l i • zv n μ i - zz R = zz (∑ i, l i * μ i - R) := by ext c; /-> c : Fin 3  ⊢ (∑ i, l i • zv n μ i - zz R).ofLp c = (zz (∑ i, l i * μ ↑i - R)).ofLp c -/ fin_cases c <;> simp [zv]

def g2f (a o b m n : ℝ) (x y : Space) : ℝ := exp (-(Con a o b (x 0) (y 0) + Con a o b (x 1) (y 1) + Con a o b (x 2 - m) (y 2 - n)))
def g2 (a o b m n : ℝ) : Fn 2 := fun x => g2f a o b m n (x 0) (x 1)
def c6 (a o b : ℝ) (k : ℕ) : ℝ := if k = 0 then a else if k = 1 then b else o
lemma g2_gs (a o b m n) : g2 a o b m n = gs (mk 2 (c6 a o b)) (zv 2 (c6 m 0 n)) := by
  ext x; simp only [g2, g2f, gs, qf_eq, inn3]; congr 2; simp [mk, Ix, c6, zv, Numerics.Con]; /-> x : Cf 2  ⊢ (long) -/ ring
def Pd2 (a o b : ℝ) : Prop := 0 < a ∧ 0 < b ∧ 0 < a * b - o * o
lemma Pd2.pd {a o b} (h : Pd2 a o b) : (mk 2 (c6 a o b)).PosDef := pd_mk sm2 (flag.2 ⟨h.1, .inr h.2.2, h.2.2⟩)
lemma Pd2.nice {a o b} (h : Pd2 a o b) (m n) : Nice (g2 a o b m n) := g2_gs .. ▸ nice_gs h.pd _

def opf [NeZero n] (k : ℕ) : Fn n → Fn n → ℝ := if k = 0 then ip else if k = 1 then kin 0 else if k = 4 then ww 0 1 else cou 0 fun _ => zz (Zn k)
lemma opf_bil [NeZero n] {k} (h : k ≠ 4 ∨ 2 ≤ n) : Bil (opf (n := n) k) := by
  unfold opf; split_ifs; exacts [ip_bil, kin_bil 0, ww_bil (by simp; omega), cou_bil (isR_c _ _)]

abbrev pj (i : Fin n) : Cf n →L[ℝ] Space := ContinuousLinearMap.proj i
lemma hasI_mk {f : Fn n} {a} (e : ∫ x, f x = a) (h : Integrable f) : HasI f a := ⟨h, e⟩
lemma int_lin2 (F G : Fn 2) [Nice F] [Nice G] (a b : ℝ) (R : Space) : Integrable fun x : Cf 2 => F x * G x * rf 6 (a • x 0 + b • x 1 - R) := by
  have h : IsLinearMap ℝ fun x : Cf 2 => a • x 0 + b • x 1 := ⟨fun x y => by simp only [Pi.add_apply]; module, fun t x => by simp only [Pi.smul_apply]; /-> t : ℝ;  x : Cf 2  ⊢ a • t • x 0 + b • t • x 1 = t • (a • x 0 + b • x 1) -/ module⟩
  simp only [rf, Nat.reduceLT, if_false]
  --> ⊢ Integrable (fun x => F x * G x * ‖a • x 0 + b • x 1 - R‖ ^ 2) volume
  exact Nice.integ volume _ (h := nice_nsq (F * G) (clm h) R)
set_option maxHeartbeats 200000 in
lemma prim2 (k) {a o b A O B : ℝ} (h : Pd2 a o b) (H : Pd2 A O B) (m n M N) : opf k (g2 a o b m n) (g2 A O B M N) = Prim2 k a o b m n A O B M N := by
  have pd : (mk 2 (c6 (a + A) (o + O) (b + B))).PosDef := by convert h.pd.add H.pd; ext i j; simp only [mk, c6, Matrix.of_apply, Matrix.add_apply]; /-> i j : Fin 2  ⊢ (if Ix ↑i ↑j = 0 then a + A else if Ix ↑i ↑j = 1 then b + B else o + O) = (if Ix ↑i ↑j = 0 then a else if Ix ↑i ↑j = 1 then b else o) + if Ix ↑i ↑j = 0 then A else if Ix ↑i ↑j = 1 then B else O -/ split_ifs <;> rfl
  have := h.nice m n
  --> this : Nice (g2 a o b m n)
  have := H.nice M N
  --> this : Nice (g2 A O B M N)
  unfold Prim2; extract_lets p q D d e r s w u
  --> p q D d e r s w : ℝ;  u : ℕ → ℝ
  --> ⊢ opf k (g2 a o b m n) (g2 A O B M N) = cPi3 / Pw D * rexp (-(d * w + e * (s * d + (b * q + B * p) / D * e))) * if k = 0 then 1 else if k = 1 then 6 * r - 4 * w * w else if k = 4 then Rw ((a + A + (b + B) + 2 * (o + O)) / D) ((u 0 - u 1) ^ 2) else Rw ((b + B) / D) ((u 0 - Zn k) ^ 2)
  have D0 : 0 < D := d6_pos (n := 2) sm2 pd
  have eD : D = (a + A) * (b + B) - (o + O) * (o + O) := rfl
  clear_value D
  have E1 : (a + A) * (u 0 - M) + (o + O) * (u 1 - N) = a * d + o * e := by
    simp only [u, if_true, one_ne_zero, if_false, add_sub_cancel_left]; clear_value u w r s d e; field_simp; rw [eD]; /-> ⊢ (a + A) * ((b + B) * (a * d + o * e) - (o + O) * (d * o + b * e)) + (o + O) * ((a + A) * (d * o + b * e) - (a * d + o * e) * (o + O)) = (a * d + o * e) * ((a + A) * (b + B) - (o + O) * (o + O)) -/ ring
  have E2 : (o + O) * (u 0 - M) + (b + B) * (u 1 - N) = o * d + b * e := by
    simp only [u, if_true, one_ne_zero, if_false, add_sub_cancel_left]; clear_value u w r s d e; field_simp; rw [eD]; /-> ⊢ (o + O) * ((b + B) * (a * d + o * e) - (o + O) * (o * d + b * e)) + (b + B) * ((o * d + b * e) * (a + A) - (o + O) * (a * d + o * e)) = (o * d + b * e) * ((a + A) * (b + B) - (o + O) * (o + O)) -/ ring
  have E3 : w = A * (u 0 - M) + O * (u 1 - N) := by
    simp only [u, w, r, s, p, q, if_true, one_ne_zero, if_false, add_sub_cancel_left]; /-> ⊢ (a * (A * B - O * O) + A * (a * b - o * o)) / D * d + (o * (A * B - O * O) + O * (a * b - o * o)) / D * e = A * (((b + B) * (a * d + o * e) - (o + O) * (o * d + b * e)) / D) + O * (((a + A) * (o * d + b * e) - (o + O) * (a * d + o * e)) / D) -/ ring
  have E4 : s * d + (b * q + B * p) / D * e = O * (u 0 - M) + B * (u 1 - N) := by
    simp only [u, s, p, q, if_true, one_ne_zero, if_false, add_sub_cancel_left]; /-> ⊢ (o * (A * B - O * O) + O * (a * b - o * o)) / D * d + (b * (A * B - O * O) + B * (a * b - o * o)) / D * e = O * (((b + B) * (a * d + o * e) - (o + O) * (o * d + b * e)) / D) + B * (((a + A) * (o * d + b * e) - (o + O) * (a * d + o * e)) / D) -/ ring
  rw [E4, E3]; clear E3 E4; clear_value u w; simp only [d, e] at E1 E2 ⊢
  --> E1 : (a + A) * (u 0 - M) + (o + O) * (u 1 - N) = a * (m - M) + o * (n - N)
  --> E2 : (o + O) * (u 0 - M) + (b + B) * (u 1 - N) = o * (m - M) + b * (n - N)
  --> ⊢ opf k (g2 a o b m n) (g2 A O B M N) = cPi3 / Pw D * rexp (-((m - M) * (A * (u 0 - M) + O * (u 1 - N)) + (n - N) * (O * (u 0 - M) + B * (u 1 - N)))) * if k = 0 then 1 else if k = 1 then 6 * r - 4 * (A * (u 0 - M) + O * (u 1 - N)) * (A * (u 0 - M) + O * (u 1 - N)) else …
  generalize hX : exp _ = X
  --> X : ℝ
  --> hX : rexp (-((m - M) * (A * (u 0 - M) + O * (u 1 - N)) + (n - N) * (O * (u 0 - M) + B * (u 1 - N)))) = X
  --> ⊢ opf k (g2 a o b m n) (g2 A O B M N) = cPi3 / Pw D * X * …
  have pr : ∀ x, g2 a o b m n x * g2 A O B M N x = X * g2 (a + A) (o + O) (b + B) (u 0) (u 1) x := fun x => by
    --> x : Cf 2  ⊢ g2 a o b m n x * g2 A O B M N x = X * g2 (a + A) (o + O) (b + B) (u 0) (u 1) x
    simp only [g2, g2f, ← hX, ← exp_add, Numerics.Con]; refine congrArg exp ?_
    linear_combination (m + u 0 - 2 * x 0 2) * E1 + (n + u 1 - 2 * x 1 2) * E2
  have ms : mass (mk 2 (c6 (a + A) (o + O) (b + B))) = cPi3 / Pw D := by
    rw [mass, det_mk sm2, p32_div (by positivity), p32_sq, abs_of_pos pi_pos, eD]; /-> ⊢ π ^ 3 / p32 (D6 2 (c6 (a + A) (o + O) (b + B))) = cPi3 / Pw ((a + A) * (b + B) - (o + O) * (o + O)) -/ rfl
  have law : ∀ j (l0 l1 R : ℝ), l0 ≠ 0 → ∫ x : Cf 2, g2 a o b m n x * g2 A O B M N x * rf j (l0 • x 0 + l1 • x 1 - zz R) =
      cPi3 / Pw D * X * Rad j (((b + B) * l0 ^ 2 - 2 * (o + O) * l0 * l1 + (a + A) * l1 ^ 2) / D) ((l0 * u 0 + l1 * u 1 - R) ^ 2) := fun j l0 l1 R z => by
    --> j : ℕ;  l0 l1 R : ℝ;  z : l0 ≠ 0
    --> ⊢ ∫ (x : Cf 2), g2 a o b m n x * g2 A O B M N x * rf j (l0 • x 0 + l1 • x 1 - zz R) = cPi3 / Pw D * X * Rad j (((b + B) * l0 ^ 2 - 2 * (o + O) * l0 * l1 + (a + A) * l1 ^ 2) / D) ((l0 * u 0 + l1 * u 1 - R) ^ 2)
    have s0 : 0 < ((b + B) * l0 ^ 2 - 2 * (o + O) * l0 * l1 + (a + A) * l1 ^ 2) / D := div_pos (pos_of_mul_pos_right
      (by have := mul_pos D0 (sq_pos_of_ne_zero z); rw [eD] at this; linarith [sq_nonneg ((a + A) * l1 - (o + O) * l0)]) (add_pos h.1 H.1).le) D0
    have := gs_law pd (zv 2 (c6 (u 0) 0 (u 1))) ![l0, l1] (zz R) s0 (by
      --> ⊢ ∑ i, ∑ j, (mk 2 (c6 (a + A) (o + O) (b + B)))⁻¹ i j * ![l0, l1] i * ![l0, l1] j = … / D
      rw [inv_mk sm2 (d6_pos sm2 pd).ne', show D6 2 (c6 (a + A) (o + O) (b + B)) = D from eD.symm]; simp [mk, Ix, A6, Adj, c6]; ring) (rf_meas j)
    --> this : ∫ (x : Cf 2), gs (mk 2 (c6 (a + A) (o + O) (b + B))) (zv 2 (c6 (u 0) 0 (u 1))) x * rf j (∑ i, ![l0, l1] i • x i - zz R) = mass (mk 2 (c6 (a + A) (o + O) (b + B))) * ∫ (y : Space), nd (((b + B) * l0 ^ 2 - 2 * (o + O) * l0 * l1 + (a + A) * l1 ^ 2) / D) (∑ i, ![l0, l1] i • zv 2 (c6 (u 0) 0 (u 1)) i - zz R) y * rf j y
    rw [nd_rf s0, zz_sum, zz_sq, ms, ← g2_gs] at this; simp only [Fin.sum_univ_two, Matrix.cons_val] at this
    --> this : ∫ (x : Cf 2), g2 (a + A) (o + O) (b + B) (u 0) (u 1) x * rf j (l0 • x 0 + l1 • x 1 - zz R) = cPi3 / Pw D * Rad j … ((l0 * c6 (u 0) 0 (u 1) ↑0 + l1 * c6 (u 0) 0 (u 1) ↑1 - R) ^ 2)
    simp only [pr, mul_assoc X]; rw [integral_const_mul, this]; simp [c6]; /-> ⊢ X * (cPi3 / Pw D * …) = cPi3 / Pw D * X * Rad j (((b + B) * l0 ^ 2 - 2 * (o + O) * l0 * l1 + (a + A) * l1 ^ 2) / D) ((l0 * u 0 + l1 * u 1 - R) ^ 2) -/ ring
  clear hX
  unfold opf; split_ifs
  --> h✝ : k = 0  ⊢ ip (g2 a o b m n) (g2 A O B M N) = cPi3 / Pw D * X * 1
  · have := gs_cos pd (zv 2 (c6 (u 0) 0 (u 1))) 0 0
    --> this : ∫ (x : Cf 2), gs (mk 2 (c6 (a + A) (o + O) (b + B))) (zv 2 (c6 (u 0) 0 (u 1))) x * cos (dt 0 x + 0) = mass (mk 2 (c6 (a + A) (o + O) (b + B))) * rexp (-qf (mk 2 (c6 (a + A) (o + O) (b + B)))⁻¹ 0 / 4) * cos (dt 0 (zv 2 (c6 (u 0) 0 (u 1))) + 0)
    simp [dt, qf, ← g2_gs, ms] at this; simp only [ip, pr, integral_const_mul, this]; /-> this : ∫ (x : Cf 2), g2 (a + A) (o + O) (b + B) (u 0) (u 1) x = cPi3 / Pw D  ⊢ X * (cPi3 / Pw D) = cPi3 / Pw D * X * 1 -/ ring
  --> h✝¹ : ¬k = 0;  h✝ : k = 1  ⊢ kin 0 (g2 a o b m n) (g2 A O B M N) = cPi3 / Pw D * X * (6 * r - …)
  · have dd : ∀ (a o b m n : ℝ) c x, DD 0 c (g2 a o b m n) x = -2 * (a • x 0 + o • x 1 - zz (a * m + o * n)) c * g2 a o b m n x := fun a o b m n c x => by
      --> h : Pd2 a✝ o✝ b✝;  pd : Matrix.PosDef (mk 2 (c6 (a✝ + A) (o✝ + O) (b✝ + B)))
      --> this✝ : Nice (g2 a✝ o✝ b✝ m✝ n✝);  eD : D = (a✝ + A) * (b✝ + B) - (o✝ + O) * (o✝ + O)
      --> E1 : (a✝ + A) * (u 0 - M) + (o✝ + O) * (u 1 - N) = a✝ * (m✝ - M) + o✝ * (n✝ - N)
      --> E2 : (o✝ + O) * (u 0 - M) + (b✝ + B) * (u 1 - N) = o✝ * (m✝ - M) + b✝ * (n✝ - N)
      --> pr : ∀ (x : Cf 2), g2 a✝ o✝ b✝ m✝ n✝ x * g2 A O B M N x = X * g2 (a✝ + A) (o✝ + O) (b✝ + B) (u 0) (u 1) x
      --> ms : mass (mk 2 (c6 (a✝ + A) (o✝ + O) (b✝ + B))) = cPi3 / Pw D
      --> law : ∀ (j : ℕ) (l0 l1 R : ℝ), l0 ≠ 0 → ∫ (x : Cf 2), g2 a✝ o✝ b✝ m✝ n✝ x * g2 A O B M N x * rf j (l0 • x 0 + l1 • x 1 - zz R) = cPi3 / Pw D * X * Rad j (((b✝ + B) * l0 ^ 2 - 2 * (o✝ + O) * l0 * l1 + (a✝ + A) * l1 ^ 2) / D) ((l0 * u 0 + l1 * u 1 - R) ^ 2)
      --> c : Fin 3;  x : Cf 2
      --> ⊢ DD 0 c (g2 a o b m n) x = -2 * (a • x 0 + o • x 1 - zz (a * m + o * n)).ofLp c * g2 a o b m n x
      have : ∀ t : ℝ, g2 a o b m n (x + t • (Pi.single 0 (ee c) : Cf 2)) = g2 a o b m n x * exp (t * (-2 * (a • x 0 + o • x 1 - zz (a * m + o * n)) c - a * t)) := fun t => by
        --> t : ℝ  ⊢ g2 a o b m n (x + t • Pi.single 0 (ee c)) = g2 a o b m n x * rexp (t * (… - a * t))
        simp only [g2, g2f, ← exp_add]; congr 1; fin_cases c <;> simp [ee, Numerics.Con] <;> ring
      simp only [DD, SiO.pd, this]
      --> ⊢ deriv (fun t => g2 a o b m n x * rexp (t * (… - a * t))) 0 = -2 * (a • x 0 + o • x 1 - zz (a * m + o * n)).ofLp c * g2 a o b m n x
      rw [(((hasDerivAt_id' (0 : ℝ)).fun_mul (((hasDerivAt_id' (0 : ℝ)).const_mul a).const_sub _)).exp.const_mul _).deriv]; simp; /-> ⊢ g2 a o b m n x * (2 * (a * (x 0).ofLp c + o * (x 1).ofLp c - (zz (a * m + o * n)).ofLp c)) = 2 * (a * (x 0).ofLp c + o * (x 1).ofLp c - (zz (a * m + o * n)).ofLp c) * g2 a o b m n x -/ ring
    have r6 : ∀ y, rf 6 y = ‖y‖ ^ 2 := fun y => by simp [rf]
    have L := fun (l0 l1 R : ℝ) z => hasI_mk (law 6 l0 l1 R z) (int_lin2 (g2 a o b m n) (g2 A O B M N) l0 l1 (zz R))
    --> L : ∀ (l0 l1 R : ℝ), l0 ≠ 0 → HasI (fun x => g2 a o b m n x * g2 A O B M N x * rf 6 (l0 • x 0 + l1 • x 1 - zz R)) (cPi3 / Pw D * X * Rad 6 (((b + B) * l0 ^ 2 - 2 * (o + O) * l0 * l1 + (a + A) * l1 ^ 2) / D) ((l0 * u 0 + l1 * u 1 - R) ^ 2))
    have K := HasI.sum univ fun c _ => hasI_mk (a := ip (DD 0 c (g2 a o b m n)) (DD 0 c (g2 A O B M N))) rfl (L2.imul _ _)
    --> K : HasI (fun z => ∑ i, DD 0 i (g2 a o b m n) z * DD 0 i (g2 A O B M N) z) (∑ i, ip (DD 0 i (g2 a o b m n)) (DD 0 i (g2 A O B M N)))
    refine K.2.symm.trans (((((L (a + A) (o + O) (a * m + o * n + (A * M + O * N)) (add_pos h.1 H.1).ne').sub
      (L a o (a * m + o * n) h.1.ne')).sub (L A O (A * M + O * N) H.1.ne')).times 2).congr (fun x => ?_) ?_).2
    --> x : Cf 2
    --> ⊢ ∑ i, DD 0 i (g2 a o b m n) x * DD 0 i (g2 A O B M N) x = 2 * (g2 a o b m n x * g2 A O B M N x * rf 6 ((a + A) • x 0 + (o + O) • x 1 - zz (a * m + o * n + (A * M + O * N))) - g2 a o b m n x * g2 A O B M N x * rf 6 (a • x 0 + o • x 1 - zz (a * m + o * n)) - g2 a o b m n x * g2 A O B M N x * rf 6 (A • x 0 + O • x 1 - zz (A * M + O * N)))
    · simp [dd, r6, nsq, Fin.sum_univ_three]; ring
    · have e1 : (a + A) * u 0 + (o + O) * u 1 - (a * m + o * n + (A * M + O * N)) = 0 := by linear_combination E1
      have e2 : a * u 0 + o * u 1 - (a * m + o * n) = -(A * (u 0 - M) + O * (u 1 - N)) := by linear_combination E1
      have e3 : A * u 0 + O * u 1 - (A * M + O * N) = A * (u 0 - M) + O * (u 1 - N) := by ring
      have e4 : ∀ s d, Rad 6 s d = 3 / 2 * s + d := fun s d => by norm_num [Rad]
      rw [e1, e2, e3, e4, e4, e4]; simp only [r, p, q]; ring
  --> h✝² : ¬k = 0;  h✝¹ : ¬k = 1;  h✝ : k = 4
  --> ⊢ ww 0 1 (g2 a o b m n) (g2 A O B M N) = cPi3 / Pw D * X * …
  · refine Eq.trans ?_ ((law 0 1 (-1) 0 one_ne_zero).trans (congrArg _ (congrArg₂ Rw (by ring) (by ring))))
    --> ⊢ … = ∫ (x : Cf 2), g2 a o b m n x * g2 A O B M N x * rf 0 (1 • x 0 + -1 • x 1 - zz 0)
    simp [ww, cou, rf, div_eq_mul_inv, ← sub_eq_add_neg, show zz 0 = 0 by ext c; /-> c : Fin 3  ⊢ (zz 0).ofLp c = WithLp.ofLp 0 c -/ fin_cases c <;> rfl]
  --> h✝² : ¬k = 0;  h✝¹ : ¬k = 1;  h✝ : ¬k = 4
  --> ⊢ cou 0 (fun x => zz (Zn k)) (g2 a o b m n) (g2 A O B M N) = cPi3 / Pw D * X * Rw ((b + B) / D) ((u 0 - Zn k) ^ 2)
  · refine Eq.trans ?_ ((law 0 1 0 (Zn k) one_ne_zero).trans (congrArg _ (congrArg₂ Rw (by ring) (by ring))))
    --> ⊢ … = ∫ (x : Cf 2), g2 a o b m n x * g2 A O B M N x * rf 0 (1 • x 0 + 0 • x 1 - zz (Zn k))
    simp [cou, rf, div_eq_mul_inv]

lemma Lin.comb {E : Type} [NormedAddCommGroup E] [NormedSpace ℝ E] {l : (E → ℝ) → ℝ} (h : Lin l) {n} (w : ℕ → ℝ) {f : ℕ → E → ℝ} {v : ℕ → ℝ}
    (hf : ∀ i < n, Nice (f i)) (e : ∀ i < n, Nice (f i) → l (f i) = v i) : l (∑ i ∈ range n, w i • f i) = ∑ i ∈ range n, w i * v i :=
  (h.sum' _ _ fun i hi => Nice.smul (h := hf i (mem_range.1 hi)) _).trans (sum_congr rfl fun i hi => by rw [h.smul, e i (mem_range.1 hi) (hf i (mem_range.1 hi))]; /-> ⊢ w i • v i = w i * v i -/ rfl)
lemma nice_comb {E : Type} [NormedAddCommGroup E] [NormedSpace ℝ E] {n} (w : ℕ → ℝ) {f : ℕ → E → ℝ} (hf : ∀ i < n, Nice (f i)) : Nice (∑ i ∈ range n, w i • f i) :=
  Nice.sum' _ _ fun i hi => Nice.smul (h := hf i (mem_range.1 hi)) _

def it (r : ℕ) (x y : Space) : ℝ := ∑ i ∈ range (Len r), Co r i * g2f (At r i 1) (At r i 2) (At r i 3) (At r i 4) (At r i 5) x y
def IS (r : ℕ) (x y : ℝ) : F1 := if Ar r = 1 then ∑ i ∈ range (Len r), Wt r i • nd (1 / At r i 1) !₂[x, y, At r i 4] else 0
def I1 (r : ℕ) : F1 := IS r 0 0
def I2 (r : ℕ) : Fn 2 := if Ar r = 2 then ∑ i ∈ range (Len r), Co r i • g2 (At r i 1) (At r i 2) (At r i 3) (At r i 4) (At r i 5) else 0

lemma Tr_Tr (r) : Tr (Tr r) = r := by unfold Tr; omega
lemma Tr_half (r) : Tr r / 2 = r / 2 := by unfold Tr; omega
lemma Ar_Tr {r} : Ar (Tr r) = 2 ↔ Ar r = 2 := by unfold Ar; rw [Tr_half]; /-> ⊢ (if r / 2 < nItem ∧ (Tr r % 2 = 0 ∨ iAr (r / 2) = 2) then iAr (r / 2) else 0) = 2 ↔ (if r / 2 < nItem ∧ (r % 2 = 0 ∨ iAr (r / 2) = 2) then iAr (r / 2) else 0) = 2 -/ by_cases h : iAr (r / 2) = 2 <;> simp [h, ite_eq_iff]
lemma it_Tr (r x y) : it (Tr r) x y = it r y x := by
  simp only [it, Len, show Co (Tr r) = Co r by unfold Co; rw [Tr_half], At, Tr_half, g2f]; refine sum_congr rfl fun i _ => congrArg (fun t => Co r i * exp (-t)) ?_
  --> i : ℕ;  x✝ : i ∈ range (iLen (r / 2))  ⊢ (long)
  obtain ⟨a, b⟩ | ⟨a, b⟩ : r % 2 = 0 ∧ Tr r % 2 = 1 ∨ r % 2 = 1 ∧ Tr r % 2 = 0 := by unfold Tr; /-> ⊢ r % 2 = 0 ∧ (r + 1 - 2 * (r % 2)) % 2 = 1 ∨ r % 2 = 1 ∧ (r + 1 - 2 * (r % 2)) % 2 = 0 -/ omega
  all_goals simp [a, b, Numerics.Con]; ring
lemma I2_ap {r} (h : Ar r = 2) (x) : I2 r x = it r (x 0) (x 1) := by simp [I2, h, it, g2]
lemma I2_Tr (r) : I2 (Tr r) = tr (I2 r) := by
  by_cases h : Ar r = 2
  --> h : Ar r = 2
  · ext x; rw [I2_ap (Ar_Tr.2 h), it_Tr]; /-> x : Cf 2  ⊢ it r (x 1) (x 0) = tr (I2 r) x -/ exact (I2_ap h fun k => x (![1, 0] k)).symm
  --> h : ¬Ar r = 2
  · simp [I2, Ar_Tr, h, tr_lin.zero]
lemma IS_ax (r) : Ax (IS r 0 0) := fun x y a b => by
  --> ⊢ IS r 0 0 x = IS r 0 0 y
  have := congrArg (· ^ 2) b; simp [nsq, a] at this
  --> this : x.ofLp 0 ^ 2 + x.ofLp 1 ^ 2 = y.ofLp 0 ^ 2 + y.ofLp 1 ^ 2
  unfold IS; /-> ⊢ (if Ar r = 1 then ∑ i ∈ range (Len r), Wt r i • nd (1 / At r i 1) !₂[0, 0, At r i 4] else 0) x = (if Ar r = 1 then ∑ i ∈ range (Len r), Wt r i • nd (1 / At r i 1) !₂[0, 0, At r i 4] else 0) y -/ split_ifs <;> simp [nd, nsq, a, this]

lemma sum_flat {M : Type} [AddCommMonoid M] (a b : ℕ) (f : ℕ → ℕ → M) : ∑ k ∈ range (a * b), f (k / b) (k % b) = ∑ i ∈ range a, ∑ j ∈ range b, f i j := by
  induction a with
  | zero => simp
  | succ a ih =>
    rw [add_mul, one_mul, sum_range_add, ih, sum_range_succ]; refine congrArg _ (sum_congr rfl fun j hj => ?_)
    rw [mem_range] at hj; rw [mul_comm, Nat.mul_add_div (by omega), Nat.mul_add_mod, Nat.div_eq_of_lt hj, Nat.mod_eq_of_lt hj]; rfl
lemma flat_lt {a b k : ℕ} (h : k < a * b) : k / b < a ∧ k % b < b := ⟨Nat.div_lt_of_lt_mul (mul_comm a b ▸ h), Nat.mod_lt _ (Nat.pos_of_ne_zero (by rintro rfl; simp at h))⟩
lemma sum_tri (n : ℕ) (f : ℕ → ℕ → ℝ) (h : ∀ i < n, ∀ j < n, f i j = f j i) : ∑ i ∈ range n, (f i i + 2 * ∑ j ∈ range i, f i j) = ∑ i ∈ range n, ∑ j ∈ range n, f i j := …  -- left out, as it's much like another proof
lemma Bil.tri' {E : Type} [NormedAddCommGroup E] [NormedSpace ℝ E] {q : (E → ℝ) → (E → ℝ) → ℝ} (h : Bil q) {n} (w : ℕ → ℝ) {f : ℕ → E → ℝ} (v : ℕ → ℕ → ℝ)
    (hf : ∀ i < n, Nice (f i)) (e : ∀ i < n, ∀ j < n, v i j = w i * q (f i) (f j) * w j) :
    q (∑ i ∈ range n, w i • f i) (∑ i ∈ range n, w i • f i) = ∑ i ∈ range n, (v i i + 2 * ∑ j ∈ range i, v i j) := by
  have := nice_comb w hf
  --> this : Nice (∑ i ∈ range n, w i • f i)
  rw [sum_tri n v fun i a j b => by rw [e i a j b, e j b i a, h.symm]; ring, (h.l _).comb w hf fun i _ _ => (h.r _).comb w hf fun _ _ _ => rfl]
  --> ⊢ ∑ i ∈ range n, w i * ∑ i_1 ∈ range n, w i_1 * q (f i) (f i_1) = ∑ i ∈ range n, ∑ j ∈ range n, v i j
  simp only [mul_sum]; /-> ⊢ ∑ x ∈ range n, ∑ i ∈ range n, w x * (w i * q (f x) (f i)) = ∑ i ∈ range n, ∑ j ∈ range n, v i j -/ exact sum_congr rfl fun i a => sum_congr rfl fun j b => by rw [e i (mem_range.1 a) j (mem_range.1 b)]; /-> i : ℕ;  a : i ∈ range n;  j : ℕ;  b : j ∈ range n  ⊢ w i * (w j * q (f i) (f j)) = w i * q (f i) (f j) * w j -/ ring

def cr (f g : F1) : ℝ := ∫ x : Cf 2, tp f g x * ‖x 0 - x 1‖
lemma cr_int (F : Fn 2) [Nice F] : Integrable fun x => F x * ‖x 0 - x 1‖ := by
  have := nice_nsq F (pj 0 - pj 1) 0
  --> this : Nice fun x => F x * ‖(pj 0 - pj 1) x - 0‖ ^ 2
  convert @int_R _ _ _ (isR_v (i := 0) (j := 1) (by decide)) _ this using 2 with x
  --> x : Cf 2  ⊢ F x * ‖x 0 - x 1‖ = F x * ‖(pj 0 - pj 1) x - 0‖ ^ 2 / ‖x 0 - x 1‖
  by_cases h : ‖x 0 - x 1‖ = 0 <;> simp [h]; /-> h : ¬‖x 0 - x 1‖ = 0  ⊢ F x * ‖x 0 - x 1‖ = F x * ‖x 0 - x 1‖ ^ 2 / ‖x 0 - x 1‖ -/ field_simp
lemma cr_bil : Bil cr := by
  refine ⟨fun f g => ?_, fun f _ => ⟨fun g h _ _ => ?_, fun c g => ?_⟩⟩
  --> f g : Space → ℝ  ⊢ cr f g = cr g f
  · rw [cr, ← int_pm (σ := ![1, 0]) (by decide)]; /-> ⊢ ∫ (x : Cf (Nat.succ 0).succ), pm ![1, 0] (fun x => tp f g x * ‖x 0 - x 1‖) x = cr g f -/ simp [cr, pm, tp, mul_comm, norm_sub_rev]
  --> f : Space → ℝ;  x✝² : Nice f;  g h : Space → ℝ;  x✝¹ : Nice g;  x✝ : Nice h
  --> ⊢ cr f (g + h) = cr f g + cr f h
  · simp only [cr, (tp_r f).add, Pi.add_apply, add_mul]; /-> ⊢ ∫ (x : Cf 2), tp f g x * ‖x 0 - x 1‖ + tp f h x * ‖x 0 - x 1‖ = (∫ (x : Cf 2), tp f g x * ‖x 0 - x 1‖) + ∫ (x : Cf 2), tp f h x * ‖x 0 - x 1‖ -/ exact integral_add (cr_int _) (cr_int _)
  --> f : Space → ℝ;  x✝ : Nice f;  c : ℝ;  g : Space → ℝ  ⊢ cr f (c • g) = c • cr f g
  · simp [cr, (tp_r f).smul, mul_assoc, integral_const_mul]
lemma nd_pair (k) {s t : ℝ} (hs : 0 < s) (ht : 0 < t) (μ ν) : ∫ x : Cf 2, tp (nd s μ) (nd t ν) x * rf k (x 0 - x 1) = Rad k (s + t) (‖μ - ν‖ ^ 2) := by
  have pd : Pd2 s⁻¹ 0 t⁻¹ := ⟨by positivity, by positivity, by simp; /-> ⊢ 0 < s⁻¹ * t⁻¹ -/ positivity⟩
  have := gs_law pd.pd ![μ, ν] ![1, -1] 0 (add_pos hs ht) (by
    --> ⊢ ∑ i, ∑ j, (mk 2 (c6 s⁻¹ 0 t⁻¹))⁻¹ i j * ![1, -1] i * ![1, -1] j = s + t
    rw [inv_mk sm2 (d6_pos sm2 pd.pd).ne']; simp [mk, Ix, A6, Adj, c6, D6, Det]; field_simp) (rf_meas k)
  --> this : ∫ (x : Cf 2), gs (mk 2 (c6 s⁻¹ 0 t⁻¹)) ![μ, ν] x * rf k (∑ i, ![1, -1] i • x i - 0) = mass (mk 2 (c6 s⁻¹ 0 t⁻¹)) * ∫ (y : Space), nd (s + t) (∑ i, ![1, -1] i • ![μ, ν] i - 0) y * rf k y
  rw [nd_rf (add_pos hs ht)] at this; simp [← sub_eq_add_neg] at this
  --> this : ∫ (x : Cf 2), gs (mk 2 (c6 s⁻¹ 0 t⁻¹)) ![μ, ν] x * rf k (x 0 - x 1) = mass (mk 2 (c6 s⁻¹ 0 t⁻¹)) * Rad k (s + t) (‖μ - ν‖ ^ 2)
  have ms : mass (mk 2 (c6 s⁻¹ 0 t⁻¹)) = p32 (π * s) * p32 (π * t) := by
    rw [mass, det_mk sm2, ← p32_mul (by positivity)]; congr 1; simp [D6, Det, c6]; /-> ⊢ π ^ 2 / (s⁻¹ * t⁻¹) = π * s * (π * t) -/ field_simp
  have m0 : 0 < p32 (π * s) * p32 (π * t) := mul_pos (p32_pos (by positivity)) (p32_pos (by positivity))
  rw [ms] at this
  --> this : … = p32 (π * s) * p32 (π * t) * Rad k (s + t) (‖μ - ν‖ ^ 2)
  refine mul_left_cancel₀ m0.ne' (Eq.trans ?_ this)
  --> ⊢ p32 (π * s) * p32 (π * t) * … = ∫ (x : Cf 2), gs (mk 2 (c6 s⁻¹ 0 t⁻¹)) ![μ, ν] x * rf k (x 0 - x 1)
  rw [← integral_const_mul]; congr 1; ext x
  --> x : Cf 2  ⊢ p32 (π * s) * p32 (π * t) * (tp (nd s μ) (nd t ν) x * rf k (x 0 - x 1)) = …
  simp only [tp, nd, nv, div_mul_div_comm, ← exp_add]; rw [← mul_assoc, mul_div_cancel₀ _ m0.ne', gs]; congr 2
  --> ⊢ -‖x 0 - μ‖ ^ 2 / s + -‖x 1 - ν‖ ^ 2 / t = -qf (mk 2 (c6 s⁻¹ 0 t⁻¹)) (x - ![μ, ν])
  simp only [qf_eq, Pi.sub_apply]; simp [mk, Ix, c6]; /-> ⊢ -‖x 0 - μ‖ ^ 2 / s + -‖x 1 - ν‖ ^ 2 / t = -(t⁻¹ * ‖x 1 - ν‖ ^ 2) + -(s⁻¹ * ‖x 0 - μ‖ ^ 2) -/ ring

variable [FF]
lemma ar1 {r i} (h : Ar r = 1) (hi : i < Len r) : 0 < At r i 1 ∧ At r i 2 = 0 ∧ At r i 3 = 0 := by
  unfold Ar at h; split_ifs at h with c
  --> c : r / 2 < nItem ∧ (r % 2 = 0 ∨ iAr (r / 2) = 2);  h : iAr (r / 2) = 1
  simpa only [At, show r % 2 = 0 by omega, if_true] using (FF.h.1 _ c.1 i hi).1.resolve_left (not_not.2 h)
lemma ar2 {r i} (h : Ar r = 2) (hi : i < Len r) : Pd2 (At r i 1) (At r i 2) (At r i 3) := by
  unfold Ar at h; split_ifs at h with c
  --> c : r / 2 < nItem ∧ (r % 2 = 0 ∨ iAr (r / 2) = 2);  h : iAr (r / 2) = 2
  have := (FF.h.1 _ c.1 i hi).2.resolve_left (not_not.2 h)
  --> this : 0 < Raw (r / 2) i 1 ∧ 0 < Raw (r / 2) i 3 ∧ 0 < Raw (r / 2) i 1 * Raw (r / 2) i 3 - Raw (r / 2) i 2 * Raw (r / 2) i 2
  by_cases e : r % 2 = 0 <;> simp only [At, e, if_true, if_false]
  --> e : r % 2 = 0  ⊢ Pd2 (Raw (r / 2) i 1) (Raw (r / 2) i 2) (Raw (r / 2) i 3)
  exacts [this, ⟨this.2.1, this.1, by rw [mul_comm]; /-> e : ¬r % 2 = 0  ⊢ 0 < Raw (r / 2) i (if 3 < 4 then 4 - 3 else 9 - 3) * Raw (r / 2) i (if 1 < 4 then 4 - 1 else 9 - 1) - Raw (r / 2) i (if 2 < 4 then 4 - 2 else 9 - 2) * Raw (r / 2) i (if 2 < 4 then 4 - 2 else 9 - 2) -/ exact this.2.2⟩]
lemma ar1s {r i} (h : Ar r = 1) (hi : i < Len r) : 0 < 1 / At r i 1 := one_div_pos.2 (ar1 h hi).1
instance (r x y) : Nice (IS r x y) := by unfold IS; split_ifs with h; /-> h : Ar r = 1  ⊢ Nice (∑ i ∈ range (Len r), Wt r i • nd (1 / At r i 1) !₂[x, y, At r i 4]) -/ exacts [nice_comb _ fun i hi => nice_nd (ar1s h hi) _, inferInstance]
instance (r) : Nice (I1 r) := inferInstanceAs (Nice (IS _ _ _))
instance (r) : Nice (I2 r) := by unfold I2; split_ifs with h; /-> h : Ar r = 2  ⊢ Nice (∑ i ∈ range (Len r), Co r i • g2 (At r i 1) (At r i 2) (At r i 3) (At r i 4) (At r i 5)) -/ exacts [nice_comb _ fun i hi => (ar2 h hi).nice _ _, inferInstance]
lemma I1_ap {r} (h : Ar r = 1) (x y) : it r x y = I1 r x := by
  simp only [I1, IS, h, if_true, it, Finset.sum_apply]; refine sum_congr rfl fun i hi => ?_
  --> i : ℕ;  hi : i ∈ range (Len r)
  --> ⊢ Co r i * g2f (At r i 1) (At r i 2) (At r i 3) (At r i 4) (At r i 5) x y = (Wt r i • nd (1 / At r i 1) !₂[0, 0, At r i 4]) x
  obtain ⟨a, b, c⟩ := ar1 h (mem_range.1 hi)
  --> a : 0 < At r i 1;  b : At r i 2 = 0;  c : At r i 3 = 0
  have := p32_pos (x := π * (1 / At r i 1)) (by positivity)
  --> this : 0 < p32 (π * (1 / At r i 1))
  simp only [Pi.smul_apply, smul_eq_mul, Wt, nd, nv, Pw_eq, cPi]; rw [mul_assoc, mul_div_cancel₀ _ this.ne', g2f]; congr 2
  --> ⊢ -(Numerics.Con (At r i 1) (At r i 2) (At r i 3) (x.ofLp 0) (y.ofLp 0) + Numerics.Con (At r i 1) (At r i 2) (At r i 3) (x.ofLp 1) (y.ofLp 1) + Numerics.Con (At r i 1) (At r i 2) (At r i 3) (x.ofLp 2 - At r i 4) (y.ofLp 2 - At r i 5)) = -‖x - !₂[0, 0, At r i 4]‖ ^ 2 / (1 / At r i 1)
  simp [nsq, Numerics.Con, b, c]; /-> ⊢ -((x.ofLp 2 - At r i 4) * (At r i 1 * (x.ofLp 2 - At r i 4))) + (-(x.ofLp 1 * (At r i 1 * x.ofLp 1)) + -(x.ofLp 0 * (At r i 1 * x.ofLp 0))) = (-(x.ofLp 2 - At r i 4) ^ 2 + (-x.ofLp 1 ^ 2 + -x.ofLp 0 ^ 2)) * At r i 1 -/ ring
lemma it_one (x y) : it 2 x y = 1 := by simp [it, Len, Co, At, FF.h.2.1, g2f, Numerics.Con]

lemma G1s_eq (k) {r s} (hr : Ar r = 1) (hs : Ar s = 1) (x y X Y) : G1s k r x y s X Y = of1 k (IS r x y) (IS s X Y) := by
  rw [IS, if_pos hr]; refine (((of1_bil k).l _).comb _ (fun i hi => nice_nd (ar1s hr hi) _) fun i hi _ => ?_).symm
  --> i : ℕ;  hi : i < Len r;  x✝ : Nice (nd (1 / At r i 1) !₂[x, y, At r i 4])
  --> ⊢ of1 k (nd (1 / At r i 1) !₂[x, y, At r i 4]) (IS s X Y) = ∑ j ∈ range (Len s), Prim1 k (1 / At r i 1) x y (At r i 4) (1 / At s j 1) X Y (At s j 4) * Wt s j
  simp only [IS, if_pos hs, mul_comm _ (Wt s _)]
  --> ⊢ of1 k … (∑ i ∈ range (Len s), Wt s i • nd (1 / At s i 1) !₂[X, Y, At s i 4]) = ∑ x_1 ∈ range (Len s), Wt s x_1 * Prim1 k (1 / At r i 1) x y (At r i 4) (1 / At s x_1 1) X Y (At s x_1 4)
  exact ((of1_bil k).r _).comb _ (fun i hi => nice_nd (ar1s hs hi) _) fun j hj _ => prim1 k (ar1s hr hi) (ar1s hs hj) ..
lemma G1_ip {r s} (hr : Ar r = 1) (hs : Ar s = 1) : G1 0 r s = ip (I1 r) (I1 s) := G1s_eq 0 hr hs ..
lemma G1_k1 {r s} (hr : Ar r = 1) (hs : Ar s = 1) : G1 1 r s = k1 (I1 r) (I1 s) := G1s_eq 1 hr hs ..
lemma H1_eq (e) {r s} (hr : Ar r = 1) (hs : Ar s = 1) : H1 e r s = h1 e (I1 r) (I1 s) := by simp only [H1, G1, G1s_eq _ hr hs]; /-> ⊢ 1 / 2 * of1 1 (IS r 0 0) (IS s 0 0) - 14 * of1 2 (IS r 0 0) (IS s 0 0) - 8 * of1 3 (IS r 0 0) (IS s 0 0) - e * of1 0 (IS r 0 0) (IS s 0 0) = h1 e (I1 r) (I1 s) -/ rfl
lemma G2a_eq (k) {r} (hr : Ar r = 2) {A O B} (H : Pd2 A O B) (M N) : opf k (I2 r) (g2 A O B M N) = G2a k r A O B M N := by
  have := H.nice M N
  --> this : Nice (g2 A O B M N)
  rw [I2, if_pos hr]; /-> ⊢ opf k (∑ i ∈ range (Len r), Co r i • g2 (At r i 1) (At r i 2) (At r i 3) (At r i 4) (At r i 5)) (g2 A O B M N) = G2a k r A O B M N -/ exact ((opf_bil (.inr le_rfl)).l _).comb _ (fun i hi => (ar2 hr hi).nice _ _) fun i hi _ => prim2 k (ar2 hr hi) H ..
lemma G2_eq (k) {r s} (hr : Ar r = 2) (hs : Ar s = 2) : G2 k r s = opf k (I2 r) (I2 s) := by
  nth_rw 2 [I2]; rw [if_pos hs]; /-> ⊢ G2 k r s = opf k (I2 r) (∑ i ∈ range (Len s), Co s i • g2 (At s i 1) (At s i 2) (At s i 3) (At s i 4) (At s i 5)) -/ exact (((opf_bil (.inr le_rfl)).r _).comb _ (fun i hi => (ar2 hs hi).nice _ _) fun i hi _ => G2a_eq k hr (ar2 hs hi) ..).symm
lemma G3_eq (k) {r f g} (hr : Ar r = 2) (hf : Ar f = 1) (hg : Ar g = 1) : G3 k r f g = opf k (I2 r) (tp (I1 f) (I1 g)) := by
  have e : tp (I1 f) (I1 g) = ∑ i ∈ range (Len f), Co f i • ∑ j ∈ range (Len g), Co g j • g2 (At f i 1) 0 (At g j 1) (At f i 4) (At g j 4) := by
    ext x; simp only [tp, ← I1_ap hf _ 0, ← I1_ap hg _ 0, it, Finset.sum_apply, Pi.smul_apply, smul_eq_mul]; rw [sum_mul]; simp only [mul_sum]
    --> x : Cf 2
    --> ⊢ ∑ x_1 ∈ range (Len f), ∑ i ∈ range (Len g), Co f x_1 * g2f (At f x_1 1) (At f x_1 2) (At f x_1 3) (At f x_1 4) (At f x_1 5) (x 0) 0 * (Co g i * g2f (At g i 1) (At g i 2) (At g i 3) (At g i 4) (At g i 5) (x 1) 0) = ∑ x_1 ∈ range (Len f), ∑ i ∈ range (Len g), Co f x_1 * (Co g i * g2 (At f x_1 1) 0 (At g i 1) (At f x_1 4) (At g i 4) x)
    refine sum_congr rfl fun i hi => sum_congr rfl fun j hj => ?_
    --> i : ℕ;  hi : i ∈ range (Len f);  j : ℕ;  hj : j ∈ range (Len g)
    --> ⊢ Co f i * g2f (At f i 1) (At f i 2) (At f i 3) (At f i 4) (At f i 5) (x 0) 0 * (Co g j * g2f (At g j 1) (At g j 2) (At g j 3) (At g j 4) (At g j 5) (x 1) 0) = Co f i * (Co g j * g2 (At f i 1) 0 (At g j 1) (At f i 4) (At g j 4) x)
    rw [mul_mul_mul_comm, ← mul_assoc (Co f i)]; simp only [g2, g2f, ← exp_add, ar1 hf (mem_range.1 hi), ar1 hg (mem_range.1 hj), Numerics.Con]; congr 2; ring
  have pd : ∀ i < Len f, ∀ j < Len g, Pd2 (At f i 1) 0 (At g j 1) := fun i hi j hj => by simp [Pd2, ar1 hf hi, ar1 hg hj]
  have L := (opf_bil (k := k) (.inr le_rfl)).r (I2 r)
  --> L : Lin (opf k (I2 r))
  rw [e]; exact (L.comb _ (fun i hi => nice_comb _ fun j hj => (pd i hi j hj).nice _ _) fun i hi _ =>
    L.comb _ (fun j hj => (pd i hi j hj).nice _ _) fun j hj _ => G2a_eq k hr (pd i hi j hj) ..).symm

lemma self_eq (r k) : Self r k = Self0 r k := by unfold Self SelfT; /-> ⊢ (if Len r < 560 then if Len r < 560 then Self0 r k else 0 else Self0 r k) = Self0 r k -/ split_ifs <;> rfl
lemma self10 {r} (h : Ar r = 1) : Self r 0 = ip (I1 r) (I1 r) := by rw [self_eq, Self0, if_pos h, G1_ip h h]
lemma self11 {r} (h : Ar r = 1) : Self r 1 = k1 (I1 r) (I1 r) := by rw [self_eq, Self0, if_pos h, G1_k1 h h]
lemma self20 {r} (h : Ar r = 2) : Self r 0 = ip (I2 r) (I2 r) := by rw [self_eq, Self0, h]; /-> ⊢ (if 2 = 1 then G1 0 r r else if 2 = 2 then G2 0 r r else 0) = ip (I2 r) (I2 r) -/ exact G2_eq 0 h h
lemma self21 {r} (h : Ar r = 2) : Self r 1 = kin 0 (I2 r) (I2 r) := by rw [self_eq, Self0, h]; /-> ⊢ (if 2 = 1 then G1 1 r r else if 2 = 2 then G2 1 r r else 0) = kin 0 (I2 r) (I2 r) -/ exact G2_eq 1 h h
lemma nrm1 {r} (h : Ar r = 1) : Nrm r = nr (I1 r) := congrArg sqrt (self10 h)
lemma nrm2 {r} (h : Ar r = 2) : Nrm r = nr (I2 r) := congrArg sqrt (self20 h)
lemma dis1 {r s} (h : Ar r = 1) (k : Ar s = 1) : Dis1 r s = nr (I1 r - I1 s) := by
  unfold Dis1; split_ifs with e; /-> e : r = s  ⊢ 0 = nr (I1 r - I1 s) -/ exacts [by simp [e], by rw [nr, ip_sub_self, self10 h, self10 k, G1_ip h k]]
lemma dis2 {r s} (h : Ar r = 2) (k : Ar s = 2) : Dis2 r s = nr (I2 r - I2 s) := …  -- left out, as it's much like another proof
lemma green (r) : Green (I1 r) := fun x => by
  --> ⊢ pot x (lap (I1 r)) = 4 * π * I1 r x
  unfold I1 IS; split_ifs with h
  --> h : Ar r = 1
  --> ⊢ pot x (lap (∑ i ∈ range (Len r), Wt r i • nd (1 / At r i 1) !₂[0, 0, At r i 4])) = 4 * π * (∑ i ∈ range (Len r), Wt r i • nd (1 / At r i 1) !₂[0, 0, At r i 4]) x
  · refine (((pot_lin x).comp lap_lin fun _ _ => inferInstance).comb _ (fun i hi => nice_nd (ar1s h hi) _) fun i hi _ => green_nd (ar1s h hi) _ x).trans ?_
    --> ⊢ ∑ i ∈ range (Len r), Wt r i * (4 * π * nd (1 / At r i 1) !₂[0, 0, At r i 4] x) = …
    simp only [Finset.sum_apply, mul_sum, Pi.smul_apply, smul_eq_mul, mul_left_comm]
  --> h : ¬Ar r = 1  ⊢ pot x (lap 0) = 4 * π * 0 x
  · simp [lap_lin.zero, (pot_lin x).zero]

lemma ar_ob (m) : Ar (Ob m) = 1 := by
  obtain ⟨a, b, c, d, -⟩ := FF.h.2.2.1
  --> a : 4 < nItem;  b : iAr 2 = 1;  c : iAr 3 = 1;  d : iAr 4 = 1
  obtain e | e | e : Ob m = 4 ∨ Ob m = 6 ∨ Ob m = 8 := by unfold Ob; /-> ⊢ 4 + 2 * min m 2 = 4 ∨ 4 + 2 * min m 2 = 6 ∨ 4 + 2 * min m 2 = 8 -/ omega
  all_goals simp [e, Ar, b, c, d]; omega

def OO : Orb where
  φ m := I1 (Ob m)
  nice := inferInstance
  ax m := IS_ax _
  cl m := by simp [Ob]
  orth := by
    --> ⊢ ∀ (m l : ℕ), ip (I1 (Ob m)) (I1 (Ob l)) = if min m 2 = min l 2 then 1 else 0
    obtain ⟨-, -, -, -, nA, nB, nC, dA, dB, lA, lB⟩ := FF.h.2.2.1
    --> nA : 0 < normA;  nB : 0 < normB;  nC : 0 < normC;  dA : OvC 2 0 ≠ 0;  dB : detB ≠ 0;  lA : 0 < iLen 2
    --> lB : 1 < iLen 3
    have e : ∀ m l, ip (I1 (Ob m)) (I1 (Ob l)) = ∑ i ∈ range (Len (Ob m)), Co (Ob m) i * ∑ j ∈ range (Len (Ob l)), Ov (Ob m / 2) i (Ob l / 2) j * Co (Ob l) j := fun m l => by
      --> m l : ℕ
      --> ⊢ ip (I1 (Ob m)) (I1 (Ob l)) = ∑ i ∈ range (Len (Ob m)), Co (Ob m) i * ∑ j ∈ range (Len (Ob l)), Ov (Ob m / 2) i (Ob l / 2) j * Co (Ob l) j
      have z : ∀ m, Ob m % 2 = 0 := fun m => by unfold Ob; /-> ⊢ (4 + 2 * min m 2) % 2 = 0 -/ omega
      simp only [← G1_ip (ar_ob m) (ar_ob l), G1, G1s, mul_sum, Wt, At, z, if_true, Prim1, Ov, Sq3, sub_self, mul_zero, zero_add, sq]; congr! 2; /-> a✝¹ : x✝¹ ∈ range (Len (Ob m));  a✝ : x✝ ∈ range (Len (Ob l))  ⊢ (long) -/ ring
    have nm : ∀ (n) (u : ℕ → ℝ) (M : ℕ → ℕ → ℝ) N, N = ∑ i ∈ range n, u i * ∑ j ∈ range n, M i j * u j → 0 < N →
        ∑ i ∈ range n, u i / √N * ∑ j ∈ range n, M i j * (u j / √N) = 1 := fun n u M N h p => by
      --> u : ℕ → ℝ;  M : ℕ → ℕ → ℝ;  N : ℝ;  h : N = ∑ i ∈ range n, u i * ∑ j ∈ range n, M i j * u j
      --> p : 0 < N  ⊢ ∑ i ∈ range n, u i / √N * ∑ j ∈ range n, M i j * (u j / √N) = 1
      simp only [← mul_div_assoc, div_mul_eq_mul_div, ← sum_div]; /-> ⊢ (∑ i ∈ range n, u i * ∑ i_1 ∈ range n, M i i_1 * u i_1) / √N / √N = 1 -/ rw [← h, div_sqrt, div_self (by positivity)]
    have aa : ip (I1 (Ob 0)) (I1 (Ob 0)) = 1 := (e 0 0).trans (nm (iLen 2) PreA (Ov 2 · 2 ·) normA rfl nA)
    have bb : ip (I1 (Ob 1)) (I1 (Ob 1)) = 1 := (e 1 1).trans (nm (iLen 3) PreB (Ov 3 · 3 ·) normB rfl nB)
    have cc : ip (I1 (Ob 2)) (I1 (Ob 2)) = 1 := (e 2 2).trans (nm (iLen 4) (Raw 4 · 0) (Ov 4 · 4 ·) normC rfl nC)
    have ac : ip (I1 (Ob 0)) (I1 (Ob 2)) = 0 := (e 0 2).trans (by
      --> ⊢ ∑ i ∈ range (Len (Ob 0)), Co (Ob 0) i * ∑ j ∈ range (Len (Ob 2)), Ov (Ob 0 / 2) i (Ob 2 / 2) j * Co (Ob 2) j = 0
      change ∑ i ∈ range (iLen 2), CoA i * OvC 2 i = 0
      simp only [CoA, div_mul_eq_mul_div _ √_, ← sum_div]; /-> ⊢ (∑ i ∈ range (iLen 2), PreA i * OvC 2 i) / √normA = 0 -/ simp [PreA, sub_mul, lA, dA])
    have b2 : ∀ f : ℕ → ℝ, ∑ i ∈ range (iLen 3), CoB i * f i = (∑ i ∈ range (iLen 3), Raw 3 i 0 * f i -
        (ovBC * OvA 1 - ovBA * OvC 3 1) / detB * f 0 - (OvC 3 0 * ovBA - OvA 0 * ovBC) / detB * f 1) / √normB := fun f => by
      --> f : ℕ → ℝ
      --> ⊢ ∑ i ∈ range (iLen 3), CoB i * f i = (∑ i ∈ range (iLen 3), Raw 3 i 0 * f i - (ovBC * OvA 1 - ovBA * OvC 3 1) / detB * f 0 - (OvC 3 0 * ovBA - OvA 0 * ovBC) / detB * f 1) / √normB
      simp only [CoB, div_mul_eq_mul_div _ √_, ← sum_div]; /-> ⊢ (∑ i ∈ range (iLen 3), PreB i * f i) / √normB = … -/ simp [PreB, sub_mul, lB, one_pos.trans lB]
    have bc : ip (I1 (Ob 1)) (I1 (Ob 2)) = 0 := (e 1 2).trans ((b2 (OvC 3)).trans (by rw [← ovBC]; field_simp; rw [detB]; /-> ⊢ ovBC * (OvC 3 0 * OvA 1 - OvC 3 1 * OvA 0) - (ovBC * OvA 1 - ovBA * OvC 3 1) * OvC 3 0 - OvC 3 1 * (ovBA * OvC 3 0 - ovBC * OvA 0) = (OvC 3 0 * OvA 1 - OvC 3 1 * OvA 0) * √normB * 0 -/ ring))
    have ba : ip (I1 (Ob 1)) (I1 (Ob 0)) = 0 := (e 1 0).trans ((b2 OvA).trans (by rw [← ovBA]; field_simp; rw [detB]; /-> ⊢ ovBA * (OvC 3 0 * OvA 1 - OvC 3 1 * OvA 0) - (ovBC * OvA 1 - ovBA * OvC 3 1) * OvA 0 - OvA 1 * (ovBA * OvC 3 0 - ovBC * OvA 0) = (OvC 3 0 * OvA 1 - OvC 3 1 * OvA 0) * √normB * 0 -/ ring))
    intro m l
    --> m l : ℕ
    rw [show Ob m = Ob (min m 2) by simp [Ob], show Ob l = Ob (min l 2) by simp [Ob]]
    --> ⊢ ip (I1 (Ob (min m 2))) (I1 (Ob (min l 2))) = if min m 2 = min l 2 then 1 else 0
    have h1 := min_le_right m 2; have h2 := min_le_right l 2
    --> h1 : min m 2 ≤ 2;  h2 : min l 2 ≤ 2
    generalize min m 2 = m at h1; generalize min l 2 = l at h2
    --> h1 : m ≤ 2;  h2 : l ≤ 2  ⊢ ip (I1 (Ob m)) (I1 (Ob l)) = if m = l then 1 else 0
    interval_cases m <;> interval_cases l <;> first | assumption | (rw [ip_comm]; assumption)
lemma I1_ob (m) : I1 (Ob m) = OO.φ m := rfl

def bs (p : ℕ) : F1 := IS (bItem p) (bPos p 0) (bPos p 1)
instance (p) : Nice (bs p) := inferInstanceAs (Nice (IS _ _ _))
lemma bs_low {p} (h : p < 9) : bs p = I1 (bItem p) := by simp only [bs, FF.h.2.2.2.1.2.2.1 p h, I1]
lemma bs_orb {p} (h : p < 3) : bs p = OO.φ p := by rw [bs_low (by omega), FF.h.2.2.2.1.2.2.2 p h]; /-> ⊢ I1 (Ob p) = OO.φ p -/ rfl
lemma lt_bas {p} (h : p < 9) : p < nBas := h.trans_le FF.h.2.2.2.1.1
def dn (p q k : ℕ) : F1 := nd (Den p q k 3) !₂[Den p q k 0, Den p q k 1, Den p q k 2]

section den
variable {p q r s : ℕ} (hp : p < nBas) (hq : q < nBas) (hr : r < nBas) (hs : s < nBas)
include hp hq
lemma den_pos {k} (h : k < DLen p q) : 0 < Den p q k 3 :=
  have a := ar1s (FF.h.2.2.2.1.2.1 p hp) (flat_lt h).1
  have b := ar1s (FF.h.2.2.2.1.2.1 q hq) (flat_lt h).2
  div_pos (mul_pos a b) (add_pos a b)
lemma den_nice (k) (h : k < DLen p q) : Nice (dn p q k) := nice_nd (den_pos hp hq h) _
lemma den_eq : bs p * bs q = ∑ k ∈ range (DLen p q), Den p q k 4 • dn p q k := by
  ext y
  --> y : Space  ⊢ (bs p * bs q) y = (∑ k ∈ range (DLen p q), Den p q k 4 • dn p q k) y
  let f := fun p i => Wt (bItem p) i * nd (1 / At (bItem p) i 1) !₂[bPos p 0, bPos p 1, At (bItem p) i 4] y
  trans ∑ i ∈ range (Len (bItem p)), ∑ j ∈ range (Len (bItem q)), ((if p ≠ q ∨ j = i then 1 else if j < i then 2 else 0 : ℕ) : ℝ) * (f p i * f q j)
  --> ⊢ (bs p * bs q) y = ∑ i ∈ range (Len (bItem p)), ∑ j ∈ range (Len (bItem q)), ↑(if p ≠ q ∨ j = i then 1 else if j < i then 2 else 0) * (f p i * f q j)
  · simp only [bs, IS, FF.h.2.2.2.1.2.1 _ hp, FF.h.2.2.2.1.2.1 _ hq, if_true, Pi.mul_apply, Finset.sum_apply, sum_mul_sum]
    --> ⊢ ∑ i ∈ range (Len (bItem p)), ∑ j ∈ range (Len (bItem q)), (Wt (bItem p) i • nd (1 / At (bItem p) i 1) !₂[bPos p 0, bPos p 1, At (bItem p) i 4]) y * (Wt (bItem q) j • nd (1 / At (bItem q) j 1) !₂[bPos q 0, bPos q 1, At (bItem q) j 4]) y = …
    change ∑ i ∈ _, ∑ j ∈ _, f p i * f q j = _
    --> ⊢ ∑ i ∈ range (Len (bItem p)), ∑ j ∈ range (Len (bItem q)), f p i * f q j = …
    by_cases e : p = q
    swap; /-> e : ¬p = q -/ · simp [e]
    --> e : p = q
    subst e; refine mul_left_cancel₀ two_ne_zero ?_
    --> hq : p < nBas
    --> ⊢ 2 * ∑ i ∈ range (Len (bItem p)), ∑ j ∈ range (Len (bItem p)), f p i * f p j = 2 * ∑ i ∈ range (Len (bItem p)), ∑ j ∈ range (Len (bItem p)), ↑(if p ≠ p ∨ j = i then 1 else if j < i then 2 else 0) * (f p i * f p j)
    conv_rhs => rw [two_mul]; enter [2]; rw [sum_comm]
    --> ⊢ … = … + ∑ y ∈ range (Len (bItem p)), ∑ x ∈ range (Len (bItem p)), ↑(if p ≠ p ∨ y = x then 1 else if y < x then 2 else 0) * (f p x * f p y)
    simp only [mul_sum, ← sum_add_distrib]; refine sum_congr rfl fun i _ => sum_congr rfl fun j _ => ?_
    --> i : ℕ;  x✝¹ : i ∈ range (Len (bItem p));  j : ℕ;  x✝ : j ∈ range (Len (bItem p))
    --> ⊢ 2 * (f p i * f p j) = … + ↑(if p ≠ p ∨ i = j then 1 else if i < j then 2 else 0) * (f p j * f p i)
    split_ifs <;> first | omega | (push_cast; ring)
  --> ⊢ ∑ i ∈ range (Len (bItem p)), ∑ j ∈ range (Len (bItem q)), ↑(if p ≠ q ∨ j = i then 1 else if j < i then 2 else 0) * (f p i * f q j) = …
  rw [← sum_flat, Finset.sum_apply]; refine sum_congr rfl fun k hk => ?_
  --> k : ℕ;  hk : k ∈ range (DLen p q)
  --> ⊢ ↑(if p ≠ q ∨ k % Len (bItem q) = k / Len (bItem q) then 1 else if k % Len (bItem q) < k / Len (bItem q) then 2 else 0) * (f p (k / Len (bItem q)) * f q (k % Len (bItem q))) = (Den p q k 4 • dn p q k) y
  have h := flat_lt (mem_range.1 hk)
  --> h : k / Len (bItem q) < Len (bItem p) ∧ k % Len (bItem q) < Len (bItem q)
  simp only [f]; rw [mul_mul_mul_comm, nd_mul (ar1s (FF.h.2.2.2.1.2.1 p hp) h.1) (ar1s (FF.h.2.2.2.1.2.1 q hq) h.2), ← mul_assoc (_ * _), ← mul_assoc, nsq3]
  refine congrArg (_ * nd _ · y) ?_
  --> ⊢ !₂[bPos p 0, bPos p 1, At (bItem p) (k / Len (bItem q)) 4] + (1 / At (bItem p) (k / Len (bItem q)) 1 / (1 / At (bItem p) (k / Len (bItem q)) 1 + 1 / At (bItem q) (k % Len (bItem q)) 1)) • (!₂[bPos q 0, bPos q 1, At (bItem q) (k % Len (bItem q)) 4] - !₂[bPos p 0, bPos p 1, At (bItem p) (k / Len (bItem q)) 4]) = !₂[Den p q k 0, Den p q k 1, Den p q k 2]
  ext c; /-> c : Fin 3  ⊢ (… + …).ofLp c = ….ofLp c -/ fin_cases c <;> rfl
omit hp hq in
lemma den_skip (k) (x : ℝ) : (if DMul p q k = 0 then 0 else x * Den p q k 4) = Den p q k 4 * x := by
  split_ifs with h; /-> h : DMul p q k = 0  ⊢ 0 = Den p q k 4 * x -/ exacts [by simp [Den, h], mul_comm _ _]
include hr hs in
lemma DenR_eq : DenR p q r s = cr (bs p * bs q) (bs r * bs s) := by
  rw [den_eq hp hq]; refine ((cr_bil.l _).comb _ (den_nice hp hq) fun k hk _ => ?_).symm
  --> k : ℕ;  hk : k < DLen p q;  x✝ : Nice (dn p q k)
  --> ⊢ cr (dn p q k) (bs r * bs s) = ∑ l ∈ range (DLen r s), if DMul r s l = 0 then 0 else Rr ((fun k c => Den p q k c) k 3 + (fun k c => Den r s k c) l 3) (Sq3 ((fun k c => Den p q k c) k 0 - (fun k c => Den r s k c) l 0) ((fun k c => Den p q k c) k 1 - (fun k c => Den r s k c) l 1) ((fun k c => Den p q k c) k 2 - (fun k c => Den r s k c) l 2)) * (fun k c => Den r s k c) l 4
  simp only [den_eq hr hs, den_skip]; refine (cr_bil.r _).comb _ (den_nice hr hs) fun l hl _ => ?_
  --> l : ℕ;  hl : l < DLen r s;  x✝ : Nice (dn r s l)
  --> ⊢ cr (dn p q k) (dn r s l) = Rr (Den p q k 3 + Den r s l 3) (Sq3 (Den p q k 0 - Den r s l 0) (Den p q k 1 - Den r s l 1) (Den p q k 2 - Den r s l 2))
  exact (nd_pair 4 (den_pos hp hq hk) (den_pos hr hs hl) _ _).trans (by rw [nsq3]; /-> ⊢ Rad 4 (Den p q k 3 + Den r s l 3) (Sq3 ((!₂[Den p q k 0, Den p q k 1, Den p q k 2] - !₂[Den r s l 0, Den r s l 1, Den r s l 2]).ofLp 0) ((!₂[Den p q k 0, Den p q k 1, Den p q k 2] - !₂[Den r s l 0, Den r s l 1, Den r s l 2]).ofLp 1) ((!₂[Den p q k 0, Den p q k 1, Den p q k 2] - !₂[Den r s l 0, Den r s l 1, Den r s l 2]).ofLp 2)) = … -/ rfl)
end den

lemma den_axis {p q} (hp : p < 9) (hq : q < 9) (k) : Den p q k 0 = 0 ∧ Den p q k 1 = 0 := by simp [Den, FF.h.2.2.2.1.2.2.1 p hp, FF.h.2.2.2.1.2.2.1 q hq]
lemma DenW_eq {p q} (hp : p < 9) (hq : q < 9) : DenW p q = cf (bs p * bs q) (bs p * bs q) := by
  rw [den_eq (lt_bas hp) (lt_bas hq)]; unfold DenW; extract_lets A F
  --> A F : ℕ → ℕ → ℝ
  --> ⊢ ∑ k ∈ range (DLen p q), (F k k + 2 * ∑ l ∈ range k, F k l) = cf (∑ k ∈ range (DLen p q), Den p q k 4 • dn p q k) (∑ k ∈ range (DLen p q), Den p q k 4 • dn p q k)
  refine (cf_bil.tri' _ F (den_nice (lt_bas hp) (lt_bas hq)) fun k hk l hl => ?_).symm
  --> k : ℕ;  hk : k < DLen p q;  l : ℕ;  hl : l < DLen p q
  --> ⊢ F k l = Den p q k 4 * cf (dn p q k) (dn p q l) * Den p q l 4
  rw [show cf (dn p q k) (dn p q l) = _ from nd_pair 0 (den_pos (lt_bas hp) (lt_bas hq) hk) (den_pos (lt_bas hp) (lt_bas hq) hl) _ _]
  --> ⊢ F k l = Den p q k 4 * Rad 0 (Den p q k 3 + Den p q l 3) (‖!₂[Den p q k 0, Den p q k 1, Den p q k 2] - !₂[Den p q l 0, Den p q l 1, Den p q l 2]‖ ^ 2) * Den p q l 4
  simp only [F, A]; split_ifs with h
  --> h : DMul p q k * DMul p q l = 0
  --> ⊢ 0 = Den p q k 4 * Rad 0 (Den p q k 3 + Den p q l 3) (‖!₂[Den p q k 0, Den p q k 1, Den p q k 2] - !₂[Den p q l 0, Den p q l 1, Den p q l 2]‖ ^ 2) * Den p q l 4
  · rcases mul_eq_zero.1 h with h | h <;> simp [Den, h]
  --> h : ¬DMul p q k * DMul p q l = 0
  --> ⊢ Den p q k 4 * Rw (Den p q k 3 + Den p q l 3) ((Den p q k 2 - Den p q l 2) ^ 2) * Den p q l 4 = …
  · simp [nsq, den_axis hp hq, Rad]
lemma DenV_eq {p q v} (hp : p < 9) (hq : q < 9) (hv : Ar v = 1) : DenV p q v = ip (bs p * bs q) (I1 v) := by
  rw [I1, IS, if_pos hv]; refine ((ip_bil.r _).comb _ (fun i hi => nice_nd (ar1s hv hi) _) fun i hi _ => ?_).symm
  --> i : ℕ;  hi : i < Len v;  x✝ : Nice (nd (1 / At v i 1) !₂[0, 0, At v i 4])
  --> ⊢ ip (bs p * bs q) (nd (1 / At v i 1) !₂[0, 0, At v i 4]) = ∑ l ∈ range (DLen p q), if DMul p q l = 0 then 0 else Nv (1 / At v i 1 + (fun k c => Den p q k c) l 3) ((At v i 4 - (fun k c => Den p q k c) l 2) ^ 2) * (fun k c => Den p q k c) l 4
  simp only [den_eq (lt_bas hp) (lt_bas hq), den_skip]; refine (ip_bil.l _).comb _ (den_nice (lt_bas hp) (lt_bas hq)) fun l hl _ => ?_
  --> l : ℕ;  hl : l < DLen p q;  x✝ : Nice (dn p q l)
  --> ⊢ ip (dn p q l) … = Nv (1 / At v i 1 + Den p q l 3) ((At v i 4 - Den p q l 2) ^ 2)
  rw [ip_comm, dn, nd_ip (ar1s hv hi) (den_pos (lt_bas hp) (lt_bas hq) hl)]; /-> ⊢ nv (1 / At v i 1 + Den p q l 3) (‖!₂[0, 0, At v i 4] - !₂[Den p q l 0, Den p q l 1, Den p q l 2]‖ ^ 2) = … -/ simp [nsq, den_axis hp hq, Nv_eq]

def rho (t : ℕ) : F1 := OO.φ (t / 2) * OO.φ ((t + 1) / 2 % 3)
instance (t) : Nice (rho t) := Nice.mul
lemma pix {q g} (hq : q < 3) (hg : g < 3) : PIx q g < 6 ∧ rho (PIx q g) = OO.φ q * OO.φ g := by
  interval_cases q <;> interval_cases g <;> simp [PIx, rho, mul_comm]
lemma SelfW_eq {t} (h : t < 6) : SelfW t = cf (rho t) (rho t) := by rw [SelfW, DenW_eq, bs_orb, bs_orb, rho] <;> omega
lemma PotErr_eq {t v} (h : t < 6) (hv : Ar v = 1) : PotErr t v = pe (rho t) (I1 v) := by
  rw [PotErr, SelfW_eq h, self11 hv, DenV_eq (by omega) (by omega) hv, bs_orb (by omega), bs_orb (by omega)]; /-> ⊢ √(cf (rho t) (rho t) - 2 * ip (OO.φ (t / 2) * OO.φ ((t + 1) / 2 % 3)) (I1 v) + k1 (I1 v) (I1 v) / (4 * cPi)) = pe (rho t) (I1 v) -/ rfl
lemma Eri_le {t u} (ht : t < 6) (hu : u < 6) : |cf (rho t) (rho u) - Eri t u| ≤ FitErr t * FitErr u := by
  have a := FF.h.2.2.2.2.1 t ht; have b := FF.h.2.2.2.2.1 u hu
  --> a : Ar (vFit t) = 1;  b : Ar (vFit u) = 1
  rw [FitErr, FitErr, PotErr_eq ht a, PotErr_eq hu b, Eri, FitV, FitV, G1_k1 b a, DenV_eq _ _ a, DenV_eq _ _ b, bs_orb, bs_orb, bs_orb, bs_orb]
  --> ⊢ |cf (rho t) (rho u) - (ip (OO.φ (t / 2) * OO.φ ((t + 1) / 2 % 3)) (I1 (vFit u)) + ip (OO.φ (u / 2) * OO.φ ((u + 1) / 2 % 3)) (I1 (vFit t)) - k1 (I1 (vFit u)) (I1 (vFit t)) / (4 * cPi))| ≤ pe (rho t) (I1 (vFit t)) * pe (rho u) (I1 (vFit u))
  · exact poisson2 (green _) (green _) (rho t) (rho u)
  --> ⊢ (u + 1) / 2 % 3 < 3
  all_goals omega
end SiO
end

set_option synthInstance.maxSize 4000
set_option autoImplicit false
set_option maxRecDepth 10000
set_option maxHeartbeats 800000
noncomputable section
namespace SiO
open MeasureTheory Real Finset Function Filter Topology
open Numerics
attribute [local irreducible] Atom Upper Where
variable {n m : ℕ}

def FA (n : ℕ) (a : ℕ → ℝ) : Fn n := a 9 • fa (mk n a) (zv n fun i => a (6 + i))
lemma nice_FA {a} (h : (mk n a).PosDef) : Nice (FA n a) := Nice.smul (h := nice_fa h _) _
lemma zv_sub (μ ν) : zv n μ - zv n ν = zv n (μ - ν) := by ext i c; /-> i : Fin n;  c : Fin 3  ⊢ ((zv n μ - zv n ν) i).ofLp c = (zv n (μ - ν) i).ofLp c -/ fin_cases c <;> simp [zv]
lemma dt_pm {σ : Fin n → Fin n} (h : Bijective σ) (k x : Cf n) : dt (fun i => k (σ i)) (fun i => x (σ i)) = dt k x := h.sum_comp fun i => inner ℝ (k i) (x i)
lemma fp_pm {σ : Fin n → Fin n} (h : Bijective σ) (G u) : fp (pm σ G) (pm σ u) = fp G u := by
  rw [fp, fp, ← ip_pm h (HT G)]; congr 2; ext k
  --> k : Cf n  ⊢ HT (pm σ G) k = pm σ (HT G) k
  exact Eq.trans (by simp only [HT, pm, dt_pm h]) (int_pm h _)
lemma FA_pm {σ : Fin n → Fin n} (h : Bijective σ) {a b : ℕ → ℝ} (e : ∀ i j : Fin n, b (Ix i j) = a (Ix (σ i) (σ j))) (e' : ∀ i : Fin n, b (6 + i) = a (6 + σ i))
    (e9 : b 9 = a 9) : pm σ (FA n b) = FA n a ∧ ((mk n a).PosDef → (mk n b).PosDef) := by
  have : mk n b = (mk n a).submatrix σ σ := Matrix.ext e
  refine ⟨funext fun k => ?_, fun p => this ▸ p.submatrix h.1⟩
  --> k : Cf n  ⊢ pm σ (FA n b) k = FA n a k
  simp only [pm, FA, Pi.smul_apply, e9, fa]; congr 3
  --> ⊢ (-qf (mk n b) fun k_1 => k (σ k_1)) = -qf (mk n a) k
  · simp only [qf_eq, this]; rw [← h.sum_comp (fun i => ∑ j, mk n a i j * _)]
    --> ⊢ -∑ i, ∑ j, Matrix.submatrix (mk n a) σ σ i j * inner ℝ (k (σ i)) (k (σ j)) = -∑ i, ∑ j, mk n a (σ i) j * inner ℝ (k (σ i)) (k j)
    exact congrArg _ (sum_congr rfl fun i _ => h.sum_comp fun j => mk n a (σ i) j * inner ℝ (k (σ i)) (k j))
  --> ⊢ dt (fun k_1 => k (σ k_1)) (zv n fun i => b (6 + i)) = dt k (zv n fun i => a (6 + i))
  · rw [← dt_pm h k]; congr 1; ext1 i; /-> i : Fin n  ⊢ zv n (fun i => b (6 + i)) i = zv n (fun i => a (6 + i)) (σ i) -/ simp only [zv, e']

lemma telescope {M : Type} [AddCommMonoid M] (p : ℕ → ℕ) (n : ℕ) (h : ∀ i < n, p i ≤ p (i + 1)) :
    p 0 ≤ p n ∧ ∀ f : ℕ → M, ∑ i ∈ range n, ∑ m ∈ range (p (i + 1) - p i), f (p i + m) = ∑ j ∈ range (p n - p 0), f (p 0 + j) := by
  simp only [← sum_Ico_eq_sum_range]
  --> ⊢ p 0 ≤ p n ∧ ∀ (f : ℕ → M), ∑ x ∈ range n, ∑ k ∈ Ico (p x) (p (x + 1)), f k = ∑ k ∈ Ico (p 0) (p n), f k
  induction n with
  --> h : ∀ i < 0, p i ≤ p (i + 1)
  --> ⊢ p 0 ≤ p 0 ∧ ∀ (f : ℕ → M), ∑ x ∈ range 0, ∑ k ∈ Ico (p x) (p (x + 1)), f k = ∑ k ∈ Ico (p 0) (p 0), f k
  | zero => simp
  | succ n ih =>
    --> ih : (∀ i < n, p i ≤ p (i + 1)) → p 0 ≤ p n ∧ ∀ (f : ℕ → M), ∑ x ∈ range n, ∑ k ∈ Ico (p x) (p (x + 1)), f k = ∑ k ∈ Ico (p 0) (p n), f k
    --> h : ∀ i < n + 1, p i ≤ p (i + 1)
    --> ⊢ p 0 ≤ p (n + 1) ∧ ∀ (f : ℕ → M), ∑ x ∈ range (n + 1), ∑ k ∈ Ico (p x) (p (x + 1)), f k = ∑ k ∈ Ico (p 0) (p (n + 1)), f k
    obtain ⟨a, b⟩ := ih fun i _ => h i (by omega)
    --> a : p 0 ≤ p n
    --> b : ∀ (f : ℕ → M), ∑ x ∈ range n, ∑ k ∈ Ico (p x) (p (x + 1)), f k = ∑ k ∈ Ico (p 0) (p n), f k
    exact ⟨a.trans (h n (by omega)), fun f => by rw [sum_range_succ, b, sum_Ico_consecutive _ a (h n (by omega))]⟩

lemma abs_sum_sub {n} {f g e : ℕ → ℝ} {B : ℝ} (h : ∀ i < n, |f i - g i| ≤ e i * B) : |∑ i ∈ range n, f i - ∑ i ∈ range n, g i| ≤ (∑ i ∈ range n, e i) * B := by
  rw [← sum_sub_distrib, sum_mul]; /-> ⊢ |∑ x ∈ range n, (f x - g x)| ≤ ∑ i ∈ range n, e i * B -/ exact (abs_sum_le_sum_abs _ _).trans (sum_le_sum fun i hi => h i (mem_range.1 hi))

def vx (v : Cf m) (j : ℕ) : Space := if h : j < m then v ⟨j, h⟩ else 0
def Phi (m x : ℕ) : Fn m := fun v => it (xA x) (vx v 0) (vx v (m - 1)) * it (xB x) (vx v (m - 2)) (vx v (m - 1))
def rv (x : ℕ) (v : Cf m) : Space := vx v 0 - SLam x • vx v 1 - zz (SNuc x)
def SF (m x k : ℕ) (t : ℝ) : Fn m := fun v =>
  Co (xA x) (k / Len (xB x)) * g2f (SA x k 1) (SA x k 2) (SA x k 3) (SA x k 4) (SA x k 5) (vx v 0) (vx v (m - 1)) *
  (Co (xB x) (k % Len (xB x)) * g2f (SB x k 1) (SB x k 2) (SB x k 3) (SB x k 4) (SB x k 5) (vx v (m - 2)) (vx v (m - 1))) * exp (-(t * ‖rv x v‖ ^ 2))
lemma Phi_eq (m x) : Phi m x = ∑ k ∈ range (SLen x), SF m x k 0 := by
  ext v; rw [Phi, it, it, sum_mul_sum, ← sum_flat]; /-> v : Cf m  ⊢ (long) -/ simp [SF, SLen, SA, SB]

lemma src_eq {x k t} (hm : Sm m) (e : xM x = m) (o : xOp x ≠ 4 ∨ 2 ≤ m) (ok : SOk x k t = 1) : ∃ (A : Mat m) (c : ℝ), A.PosDef ∧
    SF m x k t = c • gs A (zv m fun i => Src x k t (6 + i)) ∧ Src x k t 9 = c * mass A ∧ mk m (Src x k t) = (1 / 4 : ℝ) • A⁻¹ := by
  have pd : (mk m (SMat x k t)).PosDef := pd_mk hm (e ▸ ok)
  have d0 := (d6_pos hm pd).ne'
  --> d0 : D6 m (SMat x k t) ≠ 0
  let M := fun i => (∑ j ∈ range m, A6 m (SMat x k t) (Ix i j) * SLin x k t j) / D6 m (SMat x k t)
  refine ⟨_, Co (xA x) (k / Len (xB x)) * Co (xB x) (k % Len (xB x)) * exp (∑ i ∈ range m, M i * SLin x k t i - SCon x k t), pd, ?_, ?_, ?_⟩
  --> ⊢ SF m x k t = (Co (xA x) (k / Len (xB x)) * Co (xB x) (k % Len (xB x)) * rexp (∑ i ∈ range m, M i * SLin x k t i - SCon x k t)) • gs (mk m (SMat x k t)) (zv m fun i => Src x k t (6 + i))
  · have e1 : zv m (fun i => Src x k t (6 + i)) = zv m M := funext fun i => by
      --> i : Fin m  ⊢ zv m (fun i => Src x k t (6 + i)) i = zv m M i
      simp only [zv, Src, e, show ¬6 + i.1 < 6 by omega, show 6 + i.1 < 9 by omega, if_true, if_false, Nat.add_sub_cancel_left]; /-> ⊢ zz ((∑ x_1 ∈ range m, Adj m (Ix (↑i) x_1) (SMat x k t 0) (SMat x k t 1) (SMat x k t 2) (SMat x k t 3) (SMat x k t 4) (SMat x k t 5) * SLin x k t x_1) / Det m (SMat x k t 0) (SMat x k t 1) (SMat x k t 2) (SMat x k t 3) (SMat x k t 4) (SMat x k t 5)) = zz (M ↑i) -/ rfl
    have e2 : (mk m (SMat x k t)).mulVec (fun i => M i) = fun i => SLin x k t i.1 := by
      have : (fun i : Fin m => M i) = (mk m (SMat x k t))⁻¹.mulVec fun i => SLin x k t i := by
        ext i; rw [inv_mk hm d0]; /-> i : Fin m  ⊢ M ↑i = Matrix.mulVec (mk m fun k_1 => A6 m (SMat x k t) k_1 / D6 m (SMat x k t)) (fun i => SLin x k t ↑i) i -/ simp only [M, sum_range, sum_div, Matrix.mulVec, dotProduct, mk, Matrix.of_apply, div_mul_eq_mul_div]
      rw [this, Matrix.mulVec_mulVec, Matrix.mul_nonsing_inv _ pd.det_pos.ne'.isUnit, Matrix.one_mulVec]
    clear_value M
    have e3 : ∀ v, qf (mk m (SMat x k t)) (v - zv m M) = qf (mk m (SMat x k t)) v - 2 * ∑ i : Fin m, v i 2 * SLin x k t i + ∑ i ∈ range m, M i * SLin x k t i := fun v => by
      --> v : Cf m
      --> ⊢ qf (mk m (SMat x k t)) (v - zv m M) = qf (mk m (SMat x k t)) v - 2 * ∑ i, (v i).ofLp 2 * SLin x k t ↑i + ∑ i ∈ range m, M i * SLin x k t i
      simp only [sum_range, ← congrFun e2, qf_eq, inn3, Matrix.mulVec, dotProduct]; generalize SMat x k t = a; clear * - hm
      --> a : ℕ → ℝ
      --> ⊢ ∑ x, ∑ x_1, mk m a x x_1 * (((v - zv m M) x).ofLp 0 * ((v - zv m M) x_1).ofLp 0 + ((v - zv m M) x).ofLp 1 * ((v - zv m M) x_1).ofLp 1 + ((v - zv m M) x).ofLp 2 * ((v - zv m M) x_1).ofLp 2) = ∑ x, ∑ x_1, mk m a x x_1 * ((v x).ofLp 0 * (v x_1).ofLp 0 + (v x).ofLp 1 * (v x_1).ofLp 1 + (v x).ofLp 2 * (v x_1).ofLp 2) - 2 * ∑ x, (v x).ofLp 2 * ∑ x_1, mk m a x x_1 * M ↑x_1 + ∑ x, M ↑x * ∑ x_1, mk m a x x_1 * M ↑x_1
      rcases hm with rfl | rfl | rfl <;> simp [Fin.sum_univ_three, mk, Ix, zv] <;> ring
    ext v; simp only [SF, e1, Pi.smul_apply, smul_eq_mul, gs, e3, g2f]
    --> v : Cf m  ⊢ (long)
    rw [mul_mul_mul_comm, mul_assoc, mul_assoc (Co _ _ * Co _ _)]; simp only [← exp_add]; congr 2
    generalize ∑ i ∈ range m, M i * SLin x k t i = Z
    --> Z : ℝ  ⊢ (long)
    simp only [qf_eq, inn3, nsq, rv, mk, Matrix.of_apply, SMat, SLin, SCon, e, Numerics.Con, SLam, SNuc]; clear * - hm o
    by_cases h : xOp x = 4 <;> rcases hm with rfl | rfl | rfl <;> first | omega | (simp [Fin.sum_univ_three, Ix, vx, h]; ring)
  --> ⊢ Src x k t 9 = Co (xA x) (k / Len (xB x)) * Co (xB x) (k % Len (xB x)) * rexp (∑ i ∈ range m, M i * SLin x k t i - SCon x k t) * mass (mk m (SMat x k t))
  · rw [mass, det_mk hm]; subst e; /-> hm : Sm (xM x);  o : xOp x ≠ 4 ∨ 2 ≤ xM x;  pd : Matrix.PosDef (mk (xM x) (SMat x k t));  d0 : D6 (xM x) (SMat x k t) ≠ 0  ⊢ Src x k t 9 = … * rexp (∑ i ∈ range (xM x), M i * SLin x k t i - SCon x k t) * p32 (π ^ xM x / D6 (xM x) (SMat x k t)) -/ rfl
  --> ⊢ mk m (Src x k t) = (1 / 4) • (mk m (SMat x k t))⁻¹
  · ext i j; rw [inv_mk hm d0]; simp only [mk, Matrix.of_apply, Matrix.smul_apply, Src, e, show Ix i j < 6 by unfold Ix; split_ifs <;> omega, if_true]
    --> i j : Fin m
    --> ⊢ Adj m (Ix ↑i ↑j) (SMat x k t 0) (SMat x k t 1) (SMat x k t 2) (SMat x k t 3) (SMat x k t 4) (SMat x k t 5) / Det m (SMat x k t 0) (SMat x k t 1) (SMat x k t 2) (SMat x k t 3) (SMat x k t 4) (SMat x k t 5) / 4 = (1 / 4) • (A6 m (SMat x k t) (Ix ↑i ↑j) / D6 m (SMat x k t))
    exact (one_div_mul_eq_div _ _).symm

lemma src_HT {x k t} (hm : Sm m) (e : xM x = m) (o : xOp x ≠ 4 ∨ 2 ≤ m) (ok : SOk x k t = 1) :
    Nice (SF m x k t) ∧ HT (SF m x k t) = FA m (Src x k t) ∧ (mk m (Src x k t)).PosDef := by
  obtain ⟨A, c, p, a, b, d⟩ := src_eq hm e o ok
  --> A : Mat m;  c : ℝ;  p : Matrix.PosDef A;  a : SF m x k t = c • gs A (zv m fun i => Src x k t (6 + i))
  --> b : Src x k t 9 = c * mass A;  d : mk m (Src x k t) = (1 / 4) • A⁻¹
  rw [FA, a, b, d, HT_lin.smul, HT_gs p, smul_smul]
  --> ⊢ Nice (c • gs A (zv m fun i => Src x k t (6 + i))) ∧ (c * mass A) • fa ((1 / 4) • A⁻¹) (zv m fun i => Src x k t (6 + i)) = (c * mass A) • fa ((1 / 4) • A⁻¹) (zv m fun i => Src x k t (6 + i)) ∧ Matrix.PosDef ((1 / 4) • A⁻¹)
  exact ⟨Nice.smul (h := nice_gs p _) _, rfl, p.inv.smul (by norm_num)⟩

lemma gram0 (a b c p q r) : Gram n a b c p q r 0 0 0 = 1 / Pw (FourPi n * Det n a b c p q r) := by simp [Gram, Quad]

lemma kin_err [NeZero m] {x k} (hm : Sm m) (e : xM x = m) (o : xOp x = 1) (ok : SOk x k 0 = 1) (pd : ∀ j < ELen x k, (mk m (Out x k j)).PosDef) (G : Fn m) [Nice G] :
    |xC x * kin 0 G (SF m x k 0) - ∑ j ∈ range (ELen x k), fp G (FA m (Out x k j))| ≤ |xC x * Src x k 0 9| * KinErr x k * nr G := by
  obtain ⟨nS, hS, p0⟩ := src_HT hm e (by omega) ok
  --> nS : Nice (SF m x k 0);  hS : HT (SF m x k 0) = FA m (Src x k 0)
  --> p0 : Matrix.PosDef (mk m (Src x k 0))
  let a := fun (t : ℝ) c => Src x k 0 c + if c = 0 then t else 0
  let μ := zv m fun i => Src x k 0 (6 + i)
  have a0 : a 0 = Src x k 0 := by simp [a]
  have mo : ∀ j, mk m (Out x k j) = mk m (a (ET x k j)) := fun j => by
    --> j : ℕ  ⊢ mk m (Out x k j) = mk m (a (ET x k j))
    ext i l; simp only [mk, Matrix.of_apply, Out, o, a, show Ix i l ≠ 9 by unfold Ix; split_ifs <;> omega, if_true, if_false, and_true]; /-> i l : Fin m  ⊢ (if Ix ↑i ↑l = 0 then Src x k 0 (Ix ↑i ↑l) + ET x k j else Src x k 0 (Ix ↑i ↑l)) = Src x k 0 (Ix ↑i ↑l) + if Ix ↑i ↑l = 0 then ET x k j else 0 -/ split_ifs <;> simp
  have fo : ∀ j, FA m (Out x k j) = (xC x * Src x k 0 9) • EW x k j • fa (mk m (a (ET x k j))) μ := fun j => by
    --> j : ℕ  ⊢ FA m (Out x k j) = (xC x * Src x k 0 9) • EW x k j • fa (mk m (a (ET x k j))) μ
    rw [FA, mo, smul_smul]; congr 1
    --> ⊢ Out x k j 9 = xC x * Src x k 0 9 * EW x k j
    · simp [Out, o]; /-> ⊢ xC x * EW x k j * Src x k 0 9 = xC x * Src x k 0 9 * EW x k j -/ ring
    --> ⊢ fa (mk m (a (ET x k j))) (zv m fun i => Out x k j (6 + i)) = fa (mk m (a (ET x k j))) μ
    · congr 1; ext1 i; /-> i : Fin m  ⊢ zv m (fun i => Out x k j (6 + i)) i = μ i -/ simp [zv, μ, Out, o, show 6 + i.1 ≠ 9 by omega]
  simp only [mo] at pd; rw [← a0] at p0
  --> p0 : Matrix.PosDef (mk m (a 0));  pd : ∀ j < ELen x k, Matrix.PosDef (mk m (a (ET x k j)))
  unfold KinErr; extract_lets n S D E M
  --> n : ℕ;  S : ℕ → ℝ;  D E : ℝ;  M : ℝ → ℝ
  --> ⊢ … ≤ |xC x * Src x k 0 9| * √(M 0 * (3.75 * (E / D) ^ 2) - 2 * ∑ m ∈ range (ELen x k), EW x k m * (M (ET x k m) * (1.5 * E / (D + E * ET x k m))) + ∑ m ∈ range (ELen x k), EW x k m * ∑ j ∈ range (ELen x k), EW x k j * M (ET x k m + ET x k j)) * nr G
  have dl : ∀ s t u, D6 m (fun c => a s c + a t c + if c = 0 then u else 0) = D + E * (s + t) + E * u := fun s t u => by
    --> s t u : ℝ  ⊢ (D6 m fun c => a s c + a t c + if c = 0 then u else 0) = D + E * (s + t) + E * u
    simp only [D, E, n, e, S, a, D6]; clear * - hm; rcases hm with rfl | rfl | rfl <;> simp [Det, Adj] <;> ring
  have mm : ∀ s t u, mk m (a s) + mk m (a t) + Matrix.diagonal (Pi.single 0 u) = mk m fun c => a s c + a t c + if c = 0 then u else 0 := fun s t u => by
    --> s t u : ℝ
    --> ⊢ mk m (a s) + mk m (a t) + Matrix.diagonal (Pi.single 0 u) = mk m fun c => a s c + a t c + if c = 0 then u else 0
    clear * - hm; ext i j; /-> i j : Fin m  ⊢ (mk m (a s) + mk m (a t) + Matrix.diagonal (Pi.single 0 u)) i j = mk m (fun c => …) i j -/ rcases hm with rfl | rfl | rfl <;> fin_cases i <;> fin_cases j <;> simp [mk, Ix]
  have gg : ∀ s t, (mk m (a s)).PosDef → (mk m (a t)).PosDef → ∀ u, 0 ≤ u → 0 < D + E * (s + t) + E * u ∧
      gr (mk m (a s) + mk m (a t) + Matrix.diagonal (Pi.single 0 u)) (μ - μ) = 1 / p32 ((4 * π) ^ m * (D + E * (s + t) + E * u)) := fun s t p q u hu => by
    --> s t : ℝ;  p : Matrix.PosDef (mk m (a s));  q : Matrix.PosDef (mk m (a t));  u : ℝ;  hu : 0 ≤ u
    --> ⊢ 0 < D + E * (s + t) + E * u ∧ gr (mk m (a s) + mk m (a t) + Matrix.diagonal (Pi.single 0 u)) (μ - μ) = 1 / p32 ((4 * π) ^ m * (D + E * (s + t) + E * u))
    have := ((p.add q).add_posSemidef (Matrix.PosSemidef.diagonal (Pi.single_nonneg (i := (0 : Fin m)) |>.2 hu))).det_pos
    --> this : 0 < (mk m (a s) + mk m (a t) + Matrix.diagonal (Pi.single 0 u)).det
    rw [gr]; rw [mm, det_mk hm, dl] at this ⊢; /-> this : 0 < D + E * (s + t) + E * u  ⊢ 0 < D + E * (s + t) + E * u ∧ rexp (-qf (mk m fun c => a s c + a t c + if c = 0 then u else 0)⁻¹ (μ - μ) / 4) / … = 1 / p32 ((4 * π) ^ m * (D + E * (s + t) + E * u)) -/ simp [this, qf, dt]
  have E0 : 0 ≤ E := by
    by_contra! h; have := (gg 0 0 p0 p0 (|D| / -E) (div_nonneg (abs_nonneg _) (by linarith))).1
    --> h : E < 0;  this : 0 < D + E * (0 + 0) + E * (|D| / -E)  ⊢ False
    rw [show E * (|D| / -E) = -|D| by field_simp [h.ne]] at this; /-> this : 0 < D + E * (0 + 0) + -|D| -/ linarith [le_abs_self D]
  have g0 : ∀ s t, (mk m (a s)).PosDef → (mk m (a t)).PosDef → gr (mk m (a s) + mk m (a t)) (μ - μ) = M (s + t) := fun s t p q => by
    --> s t : ℝ;  p : Matrix.PosDef (mk m (a s));  q : Matrix.PosDef (mk m (a t))
    --> ⊢ gr (mk m (a s) + mk m (a t)) (μ - μ) = M (s + t)
    simpa [M, n, e, Pw_eq, FourPi, cPi] using (gg s t p q 0 le_rfl).2
  have mom := fun t q => fa_mom p0 q μ μ 0 (D := D + E * t) (N := 0) (N' := 0) (by simpa using (gg 0 t p0 q 0 le_rfl).1) E0 fun u hu => by
    --> t : ℝ;  q : Matrix.PosDef (mk m (a t));  u : ℝ;  hu : 0 ≤ u
    --> ⊢ gr (mk m (a 0) + mk m (a t) + Matrix.diagonal (Pi.single 0 u)) (μ - μ) = rexp (-((0 + 0 * u) / (D + E * t + E * u)) / 4) / p32 ((4 * π) ^ m * (D + E * t + E * u))
    rw [(gg 0 t p0 q u hu).2]; /-> ⊢ 1 / p32 ((4 * π) ^ m * (D + E * (0 + t) + E * u)) = … -/ simp
  have H := (((mom 0 p0).2.sub ((HasI.sum (range (ELen x k)) fun j hj => (mom _ (pd j (mem_range.1 hj))).1.times (EW x k j)).times 2)).add
    (HasI.sum (range (ELen x k)) fun i hi => (HasI.sum (range (ELen x k)) fun j hj => (fa_gram (T := 0)
      (by rw [add_zero]; exact (pd i (mem_range.1 hi)).add (pd j (mem_range.1 hj))) μ μ).times (EW x k j)).times (EW x k i)))
  have n0 := nice_fa p0 μ
  --> n0 : Nice (fa (mk m (a 0)) μ)
  have n1 : Nice fun v => fa (mk m (a 0)) μ v * ‖v 0‖ ^ 2 := by simpa using nice_nsq (fa (mk m (a 0)) μ) (pj 0) 0
  have n2 := nice_comb (EW x k) fun j hj => nice_fa (pd j hj) μ
  --> n2 : Nice (∑ i ∈ range (ELen x k), EW x k i • fa (mk m (a (ET x k i))) μ)
  have key : xC x * kin 0 G (SF m x k 0) - ∑ j ∈ range (ELen x k), fp G (FA m (Out x k j)) =
      xC x * Src x k 0 9 * fp G ((fun v => fa (mk m (a 0)) μ v * ‖v 0‖ ^ 2) - ∑ j ∈ range (ELen x k), EW x k j • fa (mk m (a (ET x k j))) μ) := by
    rw [(fp_lin G).sub, (fp_lin G).comb _ (fun j hj => nice_fa (pd j hj) μ) fun _ _ _ => rfl, kin_LL, ← fp_HT,
      show HT (LL 0 (SF m x k 0)) = Src x k 0 9 • fun v => fa (mk m (a 0)) μ v * ‖v 0‖ ^ 2 by ext v; rw [HT_LL, hS, a0]; /-> v : Cf m  ⊢ FA m (Src x k 0) v * ‖v 0‖ ^ 2 = (Src x k 0 9 • fun v => fa (mk m (Src x k 0)) μ v * ‖v 0‖ ^ 2) v -/ exact mul_assoc ..]
    --> ⊢ xC x * fp G (Src x k 0 9 • fun v => fa (mk m (a 0)) μ v * ‖v 0‖ ^ 2) - … = xC x * Src x k 0 9 * ((fp G fun v => fa (mk m (a 0)) μ v * ‖v 0‖ ^ 2) - ∑ i ∈ range (ELen x k), EW x k i * fp G (fa (mk m (a (ET x k i))) μ))
    simp only [fo, (fp_lin G).smul, smul_eq_mul, ← mul_sum]; /-> ⊢ xC x * (Src x k 0 9 * fp G …) - xC x * Src x k 0 9 * … = xC x * Src x k 0 9 * ((fp G fun v => fa (mk m (a 0)) μ v * ‖v 0‖ ^ 2) - ∑ i ∈ range (ELen x k), EW x k i * fp G (fa (mk m (a (ET x k i))) μ)) -/ ring
  have c0 := cP_pos m
  --> c0 : 0 < cP m
  rw [key, abs_mul, mul_assoc]; gcongr
  --> ⊢ |fp G ((fun v => fa (mk m (a 0)) μ v * ‖v 0‖ ^ 2) - ∑ j ∈ range (ELen x k), EW x k j • fa (mk m (a (ET x k j))) μ)| ≤ … * nr G
  rw [fp, abs_div, abs_of_pos c0, div_le_iff₀ c0]
  --> ⊢ |ip (HT G) …| ≤ … * cP m
  refine (ip_le _ _).trans_eq ?_
  --> ⊢ nr (HT G) * nr … = …
  rw [nr, nr, parseval]; generalize hZ : M 0 * _ - _ + _ = Z
  --> Z : ℝ
  --> hZ : M 0 * (3.75 * (E / D) ^ 2) - 2 * ∑ m ∈ range (ELen x k), EW x k m * (M (ET x k m) * (1.5 * E / (D + E * ET x k m))) + ∑ m ∈ range (ELen x k), EW x k m * ∑ j ∈ range (ELen x k), EW x k j * M (ET x k m + ET x k j) = Z
  --> ⊢ √(cP m * ip G G) * √(ip … ((fun v => fa (mk m (a 0)) μ v * ‖v 0‖ ^ 2) - ∑ j ∈ range (ELen x k), EW x k j • fa (mk m (a (ET x k j))) μ)) = √Z * nr G * cP m
  nth_rw 2 [ip]; rw [(H.congr (b := cP m * Z) (fun v => ?_) ?_).2, sqrt_mul c0.le, sqrt_mul c0.le, mul_mul_mul_comm, mul_self_sqrt c0.le, nr]
  --> ⊢ cP m * (√(ip G G) * √Z) = √Z * √(ip G G) * cP m
  · ring
  swap
  --> v : Cf m
  --> ⊢ … v * … v = fa (mk m (a 0)) μ v * fa (mk m (a 0)) μ v * ‖v 0‖ ^ 2 * ‖v 0‖ ^ 2 - 2 * ∑ i ∈ range (ELen x k), EW x k i * (fa (mk m (a 0)) μ v * fa (mk m (a (ET x k i))) μ v * ‖v 0‖ ^ 2) + ∑ i ∈ range (ELen x k), EW x k i * ∑ i_1 ∈ range (ELen x k), EW x k i_1 * (fa (mk m (a (ET x k i))) μ v * fa (mk m (a (ET x k i_1))) μ v * rexp (-qf 0 v))
  · simp only [Pi.sub_apply, Finset.sum_apply, Pi.smul_apply, smul_eq_mul, qf_eq, Matrix.zero_apply, zero_mul, sum_const_zero, neg_zero, exp_zero, mul_one]
    --> ⊢ (fa (mk m (a 0)) μ v * ‖v 0‖ ^ 2 - ∑ x_1 ∈ range (ELen x k), EW x k x_1 * fa (mk m (a (ET x k x_1))) μ v) * (fa (mk m (a 0)) μ v * ‖v 0‖ ^ 2 - ∑ x_1 ∈ range (ELen x k), EW x k x_1 * fa (mk m (a (ET x k x_1))) μ v) = … + ∑ x_1 ∈ range (ELen x k), EW x k x_1 * ∑ x_2 ∈ range (ELen x k), EW x k x_2 * (fa (mk m (a (ET x k x_1))) μ v * fa (mk m (a (ET x k x_2))) μ v)
    rw [← sq, sub_sq, sq (∑ _ ∈ _, _), sum_mul_sum]; simp only [mul_sum]; congr! 3 <;> first | ring1 | (congr! 1; ring)
  · rw [← hZ, mul_add (cP m), mul_sub (cP m), g0 _ _ p0 p0]; simp only [mul_sum]; congr 1; congr 1
    --> ⊢ cP m * (M 0 * (3.75 * (E / D) ^ 2)) = cP m * M (0 + 0) * ((1.5 * E / (D + E * 0) + (0 * (D + E * 0) - 0 * E) / (4 * (D + E * 0) ^ 2)) ^ 2 + 1.5 * (E / (D + E * 0)) ^ 2 + (0 * (D + E * 0) - 0 * E) * E / (2 * (D + E * 0) ^ 3))
    · simp; /-> ⊢ cP m * (M 0 * (3.75 * (E / D) ^ 2)) = cP m * M 0 * ((1.5 * E / D) ^ 2 + 1.5 * (E / D) ^ 2) -/ ring
    --> ⊢ ∑ i ∈ range (ELen x k), cP m * (2 * (EW x k i * (M (ET x k i) * (1.5 * E / (D + E * ET x k i))))) = ∑ i ∈ range (ELen x k), 2 * (EW x k i * (cP m * gr (mk m (a 0) + mk m (a (ET x k i))) (μ - μ) * (1.5 * E / (D + E * ET x k i) + (0 * (D + E * ET x k i) - 0 * E) / (4 * (D + E * ET x k i) ^ 2))))
    · refine sum_congr rfl fun j hj => ?_; rw [g0 _ _ p0 (pd j (mem_range.1 hj))]; simp; /-> j : ℕ;  hj : j ∈ range (ELen x k)  ⊢ cP m * (2 * (EW x k j * (M (ET x k j) * (1.5 * E / (D + E * ET x k j))))) = 2 * (EW x k j * (cP m * M (ET x k j) * (1.5 * E / (D + E * ET x k j)))) -/ ring
    --> ⊢ ∑ x_1 ∈ range (ELen x k), ∑ i ∈ range (ELen x k), cP m * (EW x k x_1 * (EW x k i * M (ET x k x_1 + ET x k i))) = ∑ x_1 ∈ range (ELen x k), ∑ i ∈ range (ELen x k), EW x k x_1 * (EW x k i * (cP m * gr (mk m (a (ET x k x_1)) + mk m (a (ET x k i)) + 0) (μ - μ)))
    · refine sum_congr rfl fun i hi => sum_congr rfl fun j hj => ?_
      --> i : ℕ;  hi : i ∈ range (ELen x k);  j : ℕ;  hj : j ∈ range (ELen x k)
      --> ⊢ cP m * (EW x k i * (EW x k j * M (ET x k i + ET x k j))) = EW x k i * (EW x k j * (cP m * gr (mk m (a (ET x k i)) + mk m (a (ET x k j)) + 0) (μ - μ)))
      rw [add_zero, g0 _ _ (pd i (mem_range.1 hi)) (pd j (mem_range.1 hj))]; /-> ⊢ … = EW x k i * (EW x k j * (cP m * M (ET x k i + ET x k j))) -/ ring

lemma out_eq {x k j} (o : xOp x ≠ 1) (h : n ≤ 3) : mk n (Out x k j) = mk n (Src x k (ET x k j)) ∧ FA n (Out x k j) = (xC x * EW x k j) • FA n (Src x k (ET x k j)) := by
  have : mk n (Out x k j) = mk n (Src x k (ET x k j)) := by ext i l; /-> i l : Fin n  ⊢ mk n (Out x k j) i l = mk n (Src x k (ET x k j)) i l -/ simp [mk, Out, o, show Ix i l ≠ 9 by unfold Ix; /-> ⊢ (if ↑i = ↑l then ↑i else ↑i + ↑l + 2) ≠ 9 -/ split_ifs <;> omega]
  refine ⟨this, ?_⟩
  --> ⊢ FA n (Out x k j) = (xC x * EW x k j) • FA n (Src x k (ET x k j))
  rw [FA, FA, this, smul_smul]; congr 1
  --> ⊢ Out x k j 9 = xC x * EW x k j * Src x k (ET x k j) 9
  · simp [Out, o]
  --> ⊢ fa (mk n (Src x k (ET x k j))) (zv n fun i => Out x k j (6 + i)) = fa (mk n (Src x k (ET x k j))) (zv n fun i => Src x k (ET x k j) (6 + i))
  · congr 1; ext1 i; /-> i : Fin n  ⊢ zv n (fun i => Out x k j (6 + i)) i = zv n (fun i => Src x k (ET x k j) (6 + i)) i -/ simp [zv, Out, o, show 6 + i.1 ≠ 9 by omega]

lemma cou_err [NeZero m] {x k} (hm : Sm m) (e : xM x = m) (o2 : 2 ≤ xOp x) (o : xOp x ≠ 4 ∨ 2 ≤ m) (ok : SOk x k 0 = 1)
    (oks : ∀ j < ELen x k, 0 ≤ ET x k j ∧ SOk x k (ET x k j) = 1) (G : Fn m) [Nice G] :
    |opf (xOp x) G (SF m x k 0) - ∑ j ∈ range (ELen x k), EW x k j * ip G (SF m x k (ET x k j))| ≤ |Src x k 0 9| * (2 * CouErr x k) * √(kin 0 G G) := by
  obtain ⟨nS, hS, p0⟩ := src_HT hm e o ok
  --> nS : Nice (SF m x k 0);  hS : HT (SF m x k 0) = FA m (Src x k 0)
  --> p0 : Matrix.PosDef (mk m (Src x k 0))
  obtain ⟨A, c, p, eS, -, eM⟩ := src_eq hm e o ok
  --> A : Mat m;  c : ℝ;  p : Matrix.PosDef A;  eS : SF m x k 0 = c • gs A (zv m fun i => Src x k 0 (6 + i))
  --> eM : mk m (Src x k 0) = (1 / 4) • A⁻¹
  have nj := fun j hj => (src_HT hm e o (oks j hj).2).1
  --> nj : ∀ j < ELen x k, Nice (SF m x k (ET x k j))
  obtain ⟨R, hR, eo, er⟩ : ∃ R : Cf m → Space, IsR 0 R ∧ opf (xOp x) = cou 0 R ∧ ∀ v, v 0 - R v = rv x v := by
    have z : ∀ v : Cf m, vx v 0 = v 0 := fun v => by simp [vx, Nat.pos_of_neZero]
    by_cases h : xOp x = 4
    --> h : xOp x = 4
    · obtain ⟨m, rfl⟩ : ∃ n, m = n + 2 := ⟨m - 2, by omega⟩
      --> ⊢ ∃ R, IsR 0 R ∧ opf (xOp x) = cou 0 R ∧ ∀ (v : Cf (m + 2)), v 0 - R v = rv x v
      exact ⟨fun v => v 1, isR_v (by simp), by rw [h]; rfl, fun v => by ext c; /-> eS : SF (m + 2) x k 0 = c✝ • gs A (zv (m + 2) fun i => Src x k 0 (6 + i));  v : Cf (m + 2);  c : Fin 3  ⊢ (v 0 - (fun v => v 1) v).ofLp c = (rv x v).ofLp c -/ fin_cases c <;> simp [rv, SLam, SNuc, h, vx]⟩
    --> h : ¬xOp x = 4
    · exact ⟨fun _ => zz (Zn (xOp x)), isR_c _ _, by rw [opf, if_neg, if_neg, if_neg] <;> omega, fun v => by simp [rv, SLam, SNuc, h, z]⟩
  unfold CouErr; extract_lets S s d
  --> S : ℕ → ℝ;  s d : ℝ
  --> ⊢ … ≤ |Src x k 0 9| * (2 * √((1 - 2 * ∑ m ∈ range (ELen x k), EW x k m * Numerics.Tilt 4 s d (ET x k m) + ∑ m ∈ range (ELen x k), EW x k m * ∑ j ∈ range (ELen x k), EW x k j * Numerics.Tilt 6 s d (ET x k m + ET x k j)) / Pw (FourPi (xM x) * Det (xM x) (S 0) (S 1) (S 2) (S 3) (S 4) (S 5)))) * √(kin 0 G G)
  have mS : mk m S = (2 : ℝ) • mk m (Src x k 0) := rfl
  have pS : (mk m S).PosDef := p0.smul (a := (2 : ℝ)) two_pos
  let l : Fin m → ℝ := fun i => if i.1 = 0 then 1 else if i.1 = 1 then -SLam x else 0
  have l1 : m = 1 → SLam x = 0 := fun h => if_neg (by omega)
  have es : ∑ i, ∑ j, mk m S i j * l i * l j = s := by
    simp only [l, s]; clear * - hm l1; /-> ⊢ (∑ x_1, ∑ x_2, (mk m S x_1 x_2 * if ↑x_1 = 0 then 1 else if ↑x_1 = 1 then -SLam x else 0) * if ↑x_2 = 0 then 1 else if ↑x_2 = 1 then -SLam x else 0) = S 0 - 2 * SLam x * S 3 + SLam x * SLam x * S 1 -/ rcases hm with rfl | rfl | rfl <;> simp [Fin.sum_univ_three, mk, Ix, l1] <;> ring
  have s0 : 0 < s := by
    rw [← es]; refine (pS.dotProduct_mulVec_pos (x := l) fun h => by simpa [l] using congrFun h 0).trans_eq ?_
    --> ⊢ star l ⬝ᵥ Matrix.mulVec (mk m S) l = ∑ i, ∑ j, mk m S i j * l i * l j
    simp only [dotProduct, Matrix.mulVec, mul_sum, star_trivial]; congr! 2; /-> x✝¹ : Fin m;  a✝¹ : x✝¹ ∈ univ;  x✝ : Fin m;  a✝ : x✝ ∈ univ  ⊢ l x✝¹ * (mk m S x✝¹ x✝ * l x✝) = mk m S x✝¹ x✝ * l x✝¹ * l x✝ -/ ring
  have el : ∀ v : Cf m, ∑ i, l i • v i - zz (SNuc x) = rv x v := fun v => by
    --> v : Cf m  ⊢ ∑ i, l i • v i - zz (SNuc x) = rv x v
    simp only [l]; clear * - hm; /-> ⊢ ∑ x_1, (if ↑x_1 = 0 then 1 else if ↑x_1 = 1 then -SLam x else 0) • v x_1 - zz (SNuc x) = rv x v -/ rcases hm with rfl | rfl | rfl <;> simp [Fin.sum_univ_three, rv, vx, sub_eq_add_neg]
  obtain ⟨K, μ, hμ, law⟩ : ∃ K μ, ‖μ‖ ^ 2 = d ∧ ∀ F : F1, Measurable F → ∫ v, SF m x k 0 v * SF m x k 0 v * F (rv x v) = K * ∫ y, nd s μ y * F y := by
    refine ⟨c * c * mass ((2 : ℝ) • A), rv x (zv m fun i => Src x k 0 (6 + i)), ?_, fun F hF => ?_⟩
    --> ⊢ ‖rv x (zv m fun i => Src x k 0 (6 + i))‖ ^ 2 = d
    · simp only [d]; clear * - hm l1; /-> ⊢ ‖rv x (zv m fun i => Src x k 0 (6 + i))‖ ^ 2 = (Src x k 0 6 - SLam x * Src x k 0 7 - SNuc x) ^ 2 -/ rcases hm with rfl | rfl | rfl <;> simp [nsq, rv, vx, zv, l1]
    --> F : Space → ℝ;  hF : Measurable F
    --> ⊢ … = c * c * mass (2 • A) * ∫ (y : Space), nd s (rv x (zv m fun i => Src x k 0 (6 + i))) y * F y
    have iv : ((2 : ℝ) • A)⁻¹ = mk m S := Matrix.inv_eq_right_inv (by
      --> ⊢ 2 • A * mk m S = 1
      rw [mS, eM]; simp only [Matrix.smul_mul, Matrix.mul_smul, Matrix.mul_nonsing_inv _ p.det_pos.ne'.isUnit, smul_smul]; /-> ⊢ (2 * (1 / 4) * 2) • 1 = 1 -/ norm_num)
    have := gs_law (p.smul (a := (2 : ℝ)) two_pos) (zv m fun i => Src x k 0 (6 + i)) l (zz (SNuc x)) s0 (iv ▸ es) hF
    --> this : ∫ (x_1 : Cf m), gs (2 • A) (zv m fun i => Src x k 0 (6 + i)) x_1 * F (∑ i, l i • x_1 i - zz (SNuc x)) = mass (2 • A) * ∫ (y : Space), nd s (∑ i, l i • zv m (fun i => Src x k 0 (6 + i)) i - zz (SNuc x)) y * F y
    simp only [el] at this; rw [mul_assoc, ← this, ← integral_const_mul, eS]; congr 1; ext v
    --> this : ∫ (x_1 : Cf m), … * F (rv x x_1) = mass (2 • A) * ∫ (y : Space), nd s (rv x (zv m fun i => Src x k 0 (6 + i))) y * F y
    --> v : Cf m
    --> ⊢ (c • gs A (zv m fun i => Src x k 0 (6 + i))) v * (c • gs A (zv m fun i => Src x k 0 (6 + i))) v * F (rv x v) = c * c * (gs (2 • A) (zv m fun i => Src x k 0 (6 + i)) v * F (rv x v))
    simp only [Pi.smul_apply, smul_eq_mul, gs, qf_smul, two_mul, neg_add, exp_add]; /-> ⊢ c * rexp (-qf A (v - zv m fun i => Src x k 0 (6 + i))) * (c * rexp (-qf A (v - zv m fun i => Src x k 0 (6 + i)))) * F (rv x v) = c * c * (rexp (-qf A (v - zv m fun i => Src x k 0 (6 + i))) * rexp (-qf A (v - zv m fun i => Src x k 0 (6 + i))) * F (rv x v)) -/ ring
  have K1 : ip (SF m x k 0) (SF m x k 0) = K := by simpa [int_nd s0, ip] using law 1 measurable_const
  have K2 : K = Src x k 0 9 ^ 2 / Pw (FourPi m * D6 m S) := by
    have e2 : mk m (Src x k 0) + mk m (Src x k 0) + 0 = mk m S := by rw [mS, two_smul, add_zero]
    have := (fa_gram (e2 ▸ pS) (zv m fun i => Src x k 0 (6 + i)) (zv m fun i => Src x k 0 (6 + i))).2
    --> this : ∫ (z : Cf m), (fun k_1 => fa (mk m (Src x k 0)) (zv m fun i => Src x k 0 (6 + i)) k_1 * fa (mk m (Src x k 0)) (zv m fun i => Src x k 0 (6 + i)) k_1 * rexp (-qf 0 k_1)) z = cP m * gr (mk m (Src x k 0) + mk m (Src x k 0) + 0) ((zv m fun i => Src x k 0 (6 + i)) - zv m fun i => Src x k 0 (6 + i))
    rw [e2, zv_sub, gr_mk hm pS] at this; simp [qf_eq, gram0] at this
    --> this : ∫ (z : Cf m), fa (mk m (Src x k 0)) (zv m fun i => Src x k 0 (6 + i)) z * fa (mk m (Src x k 0)) (zv m fun i => Src x k 0 (6 + i)) z = cP m * (Pw (FourPi m * Det m (S 0) (S 1) (S 2) (S 3) (S 4) (S 5)))⁻¹
    rw [← K1, ← fp_HT, fp, hS, FA, ip_smul, smul_ip, ip, this, D6]; /-> ⊢ Src x k 0 9 * (Src x k 0 9 * (cP m * (Pw (FourPi m * Det m (S 0) (S 1) (S 2) (S 3) (S 4) (S 5)))⁻¹)) / cP m = Src x k 0 9 ^ 2 / Pw (FourPi m * Det m (S 0) (S 1) (S 2) (S 3) (S 4) (S 5)) -/ field_simp [(cP_pos m).ne']
  have nr2 : ∀ F : Fn m, Nice F → Nice fun v => F v * ‖rv x v‖ ^ 2 := fun F _ => by simpa [el] using nice_nsq F (∑ i, l i • pj i) (zz (SNuc x))
  have T : ∀ j t u, 4 ≤ j → 0 ≤ t → 0 ≤ u → Nice (SF m x k t) → Nice (SF m x k u) →
      HasI (fun v => SF m x k t v * SF m x k u v * rf j (rv x v)) (K * Tilt j s d (t + u)) := fun j t u hj ht hu _ _ => by
    --> j : ℕ;  t u : ℝ;  hj : 4 ≤ j;  ht : 0 ≤ t;  hu : 0 ≤ u;  x✝¹ : Nice (SF m x k t)
    --> x✝ : Nice (SF m x k u)
    --> ⊢ HasI (fun v => SF m x k t v * SF m x k u v * rf j (rv x v)) (K * Numerics.Tilt j s d (t + u))
    have n2 := nr2 (SF m x k t * SF m x k u) inferInstance
    --> n2 : Nice fun v => (SF m x k t * SF m x k u) v * ‖rv x v‖ ^ 2
    constructor
    --> ⊢ Integrable (fun v => SF m x k t v * SF m x k u v * rf j (rv x v)) volume
    · unfold rf; split_ifs
      --> h✝ : j < 4  ⊢ Integrable (fun v => SF m x k t v * SF m x k u v * ‖rv x v‖⁻¹) volume
      · omega
      --> h✝¹ : ¬j < 4;  h✝ : j < 6  ⊢ Integrable (fun v => SF m x k t v * SF m x k u v * ‖rv x v‖) volume
      · convert int_R hR (h := n2) using 2 with v
        --> v : Cf m
        --> ⊢ SF m x k t v * SF m x k u v * ‖rv x v‖ = (SF m x k t * SF m x k u) v * ‖rv x v‖ ^ 2 / ‖v 0 - R v‖
        rw [er]; by_cases h : ‖rv x v‖ = 0 <;> simp [h]; /-> h : ¬‖rv x v‖ = 0  ⊢ SF m x k t v * SF m x k u v * ‖rv x v‖ = SF m x k t v * SF m x k u v * ‖rv x v‖ ^ 2 / ‖rv x v‖ -/ field_simp
      --> h✝¹ : ¬j < 4;  h✝ : ¬j < 6  ⊢ Integrable (fun v => SF m x k t v * SF m x k u v * ‖rv x v‖ ^ 2) volume
      · exact n2.integ _
    --> ⊢ ∫ (z : Cf m), (fun v => SF m x k t v * SF m x k u v * rf j (rv x v)) z = K * Numerics.Tilt j s d (t + u)
    have := law (fun y => exp (-((t + u) * ‖y‖ ^ 2)) * rf j y) (.mul (by fun_prop) (rf_meas j))
    --> this : ∫ (v : Cf m), SF m x k 0 v * SF m x k 0 v * (rexp (-((t + u) * ‖rv x v‖ ^ 2)) * rf j (rv x v)) = K * ∫ (y : Space), nd s μ y * (rexp (-((t + u) * ‖y‖ ^ 2)) * rf j y)
    simp only [← mul_assoc (nd _ _ _), nd_tilt s0 (add_nonneg ht hu), mul_assoc (_ / _ : ℝ)] at this
    --> this : … = K * ∫ (y : Space), rexp (-((t + u) * ‖μ‖ ^ 2 / (1 + (t + u) * s))) / p32 (1 + (t + u) * s) * (nd (s / (1 + (t + u) * s)) ((1 + (t + u) * s)⁻¹ • μ) y * rf j y)
    rw [integral_const_mul, nd_rf (by positivity), norm_smul, mul_pow, hμ, norm_eq_abs, sq_abs, inv_pow, inv_mul_eq_div, sq (1 + _)] at this
    --> this : … = K * (rexp (-((t + u) * d / (1 + (t + u) * s))) / p32 (1 + (t + u) * s) * Rad j (s / (1 + (t + u) * s)) (d / ((1 + (t + u) * s) * (1 + (t + u) * s))))
    refine Eq.trans ?_ this; congr 1; ext v; simp only [SF, add_mul, neg_add, exp_add, zero_mul, neg_zero, exp_zero]; ring
  have nf := nice_comb (EW x k) nj
  --> nf : Nice (∑ i ∈ range (ELen x k), EW x k i • SF m x k (ET x k i))
  rw [← (ip_bil.r G).comb _ nj fun _ _ _ => rfl, eo]
  --> ⊢ |cou 0 R G (SF m x k 0) - ip G (∑ i ∈ range (ELen x k), EW x k i • SF m x k (ET x k i))| ≤ …
  have H := ((HasI.sub ⟨L2.imul _ _, K1⟩ ((HasI.sum (range (ELen x k)) fun j hj => (T 4 0 _ le_rfl le_rfl (oks j (mem_range.1 hj)).1 nS (nj j (mem_range.1 hj))).times (EW x k j)).times 2)).add
    (HasI.sum (range (ELen x k)) fun i hi => (HasI.sum (range (ELen x k)) fun j hj => (T 6 _ _ (by norm_num) (oks i (mem_range.1 hi)).1 (oks j (mem_range.1 hj)).1
      (nj i (mem_range.1 hi)) (nj j (mem_range.1 hj))).times (EW x k j)).times (EW x k i)))
  generalize hZ : (1 : ℝ) - _ + _ = Z
  --> Z : ℝ
  --> hZ : 1 - 2 * ∑ m ∈ range (ELen x k), EW x k m * Numerics.Tilt 4 s d (ET x k m) + ∑ m ∈ range (ELen x k), EW x k m * ∑ j ∈ range (ELen x k), EW x k j * Numerics.Tilt 6 s d (ET x k m + ET x k j) = Z
  --> ⊢ … ≤ |Src x k 0 9| * (2 * √(Z / …)) * √(kin 0 G G)
  replace H := H.congr (g := fun v => (SF m x k 0 v - ‖v 0 - R v‖ * (∑ j ∈ range (ELen x k), EW x k j • SF m x k (ET x k j)) v) ^ 2) (b := K * Z) (fun v => by
    --> v : Cf m
    --> ⊢ (SF m x k 0 v - ‖v 0 - R v‖ * (∑ j ∈ range (ELen x k), EW x k j • SF m x k (ET x k j)) v) ^ 2 = SF m x k 0 v * SF m x k 0 v - 2 * ∑ i ∈ range (ELen x k), EW x k i * (SF m x k 0 v * SF m x k (ET x k i) v * rf 4 (rv x v)) + ∑ i ∈ range (ELen x k), EW x k i * ∑ i_1 ∈ range (ELen x k), EW x k i_1 * (SF m x k (ET x k i) v * SF m x k (ET x k i_1) v * rf 6 (rv x v))
    simp only [er, Finset.sum_apply, Pi.smul_apply, smul_eq_mul, rf, Nat.reduceLT, if_true, if_false]
    --> ⊢ (SF m x k 0 v - ‖rv x v‖ * ∑ x_1 ∈ range (ELen x k), EW x k x_1 * SF m x k (ET x k x_1) v) ^ 2 = SF m x k 0 v * SF m x k 0 v - 2 * ∑ x_1 ∈ range (ELen x k), EW x k x_1 * (SF m x k 0 v * SF m x k (ET x k x_1) v * ‖rv x v‖) + ∑ x_1 ∈ range (ELen x k), EW x k x_1 * ∑ x_2 ∈ range (ELen x k), EW x k x_2 * (SF m x k (ET x k x_1) v * SF m x k (ET x k x_2) v * ‖rv x v‖ ^ 2)
    rw [sub_sq, mul_pow, sq (∑ _ ∈ _, _), sum_mul_sum, sq]; simp only [mul_sum]; congr 1; congr 1
    --> ⊢ ∑ i ∈ range (ELen x k), 2 * SF m x k 0 v * (‖rv x v‖ * (EW x k i * SF m x k (ET x k i) v)) = ∑ i ∈ range (ELen x k), 2 * (EW x k i * (SF m x k 0 v * SF m x k (ET x k i) v * ‖rv x v‖))
    exacts [sum_congr rfl fun _ _ => by ring, sum_congr rfl fun _ _ => sum_congr rfl fun _ _ => by ring])
    (by simp only [← hZ, mul_left_comm _ K, ← mul_sum, zero_add]; /-> ⊢ K * (1 - 2 * ∑ m ∈ range (ELen x k), EW x k m * Numerics.Tilt 4 s d (ET x k m) + ∑ m ∈ range (ELen x k), EW x k m * ∑ j ∈ range (ELen x k), EW x k j * Numerics.Tilt 6 s d (ET x k m + ET x k j)) = K - K * (2 * ∑ i ∈ range (ELen x k), EW x k i * Numerics.Tilt 4 s d (ET x k i)) + K * ∑ i ∈ range (ELen x k), EW x k i * ∑ i_1 ∈ range (ELen x k), EW x k i_1 * Numerics.Tilt 6 s d (ET x k i + ET x k i_1) -/ ring)
  --> H : HasI (fun v => (SF m x k 0 v - ‖v 0 - R v‖ * (∑ j ∈ range (ELen x k), EW x k j • SF m x k (ET x k j)) v) ^ 2) (K * Z)
  generalize ∑ j ∈ range (ELen x k), EW x k j • SF m x k (ET x k j) = f at H nf
  --> f : Cf m → ℝ;  H : HasI (fun v => (SF m x k 0 v - ‖v 0 - R v‖ * f v) ^ 2) (K * Z);  nf : Nice f
  --> ⊢ |cou 0 R G (SF m x k 0) - ip G f| ≤ …
  obtain ⟨l2, h2⟩ := hardy hR G
  --> l2 : L2 fun x => G x / ‖x 0 - R x‖;  h2 : (nr fun x => G x / ‖x 0 - R x‖) ≤ 2 * √(kin 0 G G)
  have l3 := L2.of (Continuous.aestronglyMeasurable (by have := nS.cont; have := nf.cont; have := hR.1; fun_prop)) H.1
  --> l3 : L2 fun x_1 => SF m x k 0 x_1 - ‖x_1 0 - R x_1‖ * f x_1
  have : cou 0 R G (SF m x k 0) - ip G f = ip (fun v => G v / ‖v 0 - R v‖) fun v => SF m x k 0 v - ‖v 0 - R v‖ * f v := by
    simp only [cou, ← div_mul_eq_mul_div, ip]
    --> ⊢ (∫ (x_1 : Cf m), G x_1 / ‖x_1 0 - R x_1‖ * SF m x k 0 x_1) - ∫ (x : Cf m), G x * f x = ∫ (x_1 : Cf m), G x_1 / ‖x_1 0 - R x_1‖ * (SF m x k 0 x_1 - ‖x_1 0 - R x_1‖ * f x_1)
    rw [← integral_sub (L2.imul _ _) (L2.imul G f)]
    --> ⊢ ∫ (a : Cf m), G a / ‖a 0 - R a‖ * SF m x k 0 a - G a * f a = …
    exact integral_congr_ae ((ae_R hR).mono fun y hy => by field_simp)
  rw [this]; refine (ip_le _ _).trans ((mul_le_mul_of_nonneg_right h2 (nr_nonneg _)).trans_eq ?_)
  --> ⊢ (2 * √(kin 0 G G) * nr fun v => SF m x k 0 v - ‖v 0 - R v‖ * f v) = …
  simp only [nr, ip, ← sq]; rw [H.2, K2, div_mul_eq_mul_div, mul_div_assoc, sqrt_mul (sq_nonneg _), sqrt_sq_eq_abs, e, D6]; /-> ⊢ 2 * √(kin 0 G G) * (|Src x k 0 9| * √(Z / Pw (FourPi m * Det m (S 0) (S 1) (S 2) (S 3) (S 4) (S 5)))) = |Src x k 0 9| * (2 * √(Z / Pw (FourPi m * Det m (S 0) (S 1) (S 2) (S 3) (S 4) (S 5)))) * √(kin 0 G G) -/ ring

def XF (n x : ℕ) : Fn n := if xM x = n then Phi n x else (sl (Fin.last n)).sw.mar (Phi (n + 1) x)
def EF [NeZero n] (G : Fn n) (x : ℕ) : ℝ := xC x * opf (xOp x) (pm (pcF n (xD x)) G) (XF n x)
def RowF (n x : ℕ) : Prop := RowOk n x = 1 ∧ ∀ k < SLen x, Pos x k ≤ Pos x (k + 1) ∧ SOk x k 0 = 1 ∧ ∀ j < ELen x k, SrcOk x k j = 1

lemma HT_mar (F : Fn (n + 1)) [Nice F] (k) : HT ((sl (Fin.last n)).sw.mar F) k = HT F (Fin.snoc k 0) := by
  rw [HT, HT, (sl (Fin.last n)).sw.fub ((nice_cas F _).integ _)]; congr 1; ext x
  --> x : Cf n
  --> ⊢ (sl (Fin.last n)).sw.mar F x * cas (dt k x) = ∫ (z : Space), F ((sl (Fin.last n)).sw.j x z) * cas (dt (Fin.snoc k 0) ((sl (Fin.last n)).sw.j x z))
  simp [Spl.mar, ← integral_mul_const, Spl.sw, sl, dt, Fin.sum_univ_castSucc]

lemma row_plain {x} (hn : Sm n) (h : RowF n x) (o : xOp x = 0) : Nice (XF n x) ∧ (∀ k < SLen x, ∀ j, (mk n (Out x k j)).PosDef) ∧
    xC x • HT (XF n x) = ∑ k ∈ range (SLen x), ∑ j ∈ range (ELen x k), FA n (Out x k j) := by
  obtain ⟨-, m3, -, mm, -⟩ := flag.1 h.1
  --> m3 : xM x ≤ 3;  mm : xM x = n ∨ xM x = n + 1 ∧ xOp x = 0
  have S := fun {m} (e : xM x = m) k hk => src_HT (by omega) e (by omega) (h.2 k hk).2.1
  --> S : ∀ {m : ℕ}, xM x = m → ∀ k < SLen x, Nice (SF m x k 0) ∧ HT (SF m x k 0) = FA m (Src x k 0) ∧ Matrix.PosDef (mk m (Src x k 0))
  simp only [out_eq (show xOp x ≠ 1 by omega) (show n ≤ 3 by omega), show ∀ k, ELen x k = 1 by simp [ELen, Pos, o, Nat.add_sub_add_left],
    sum_range_one, EW, ET, o, if_true, mul_one, ← smul_sum]
  --> ⊢ Nice (XF n x) ∧ (∀ k < SLen x, ∀ (j : ℕ), Matrix.PosDef (mk n (Src x k 0))) ∧ xC x • HT (XF n x) = xC x • ∑ x_1 ∈ range (SLen x), FA n (Src x x_1 0)
  have P : ∀ {m}, xM x = m → Nice (Phi m x) ∧ HT (Phi m x) = ∑ k ∈ range (SLen x), FA m (Src x k 0) := fun e => by
    --> e : xM x = m✝  ⊢ Nice (Phi m✝ x) ∧ HT (Phi m✝ x) = ∑ k ∈ range (SLen x), FA m✝ (Src x k 0)
    have := fun k hk => (S e k (mem_range.1 hk)).1
    --> this : ∀ k ∈ range (SLen x), Nice (SF m✝ x k 0)
    rw [Phi_eq]; /-> ⊢ Nice (∑ k ∈ range (SLen x), SF m✝ x k 0) ∧ HT (∑ k ∈ range (SLen x), SF m✝ x k 0) = … -/ exact ⟨.sum' _ _ this, (HT_lin.sum' _ _ this).trans (sum_congr rfl fun k hk => (S e k (mem_range.1 hk)).2.1)⟩
  unfold XF; split_ifs with e
  --> e : xM x = n  ⊢ Nice (Phi n x) ∧ … ∧ xC x • HT (Phi n x) = …
  · exact ⟨(P e).1, fun k hk _ => (S e k hk).2.2, by rw [(P e).2]⟩
  --> e : ¬xM x = n
  --> ⊢ Nice ((sl (Fin.last n)).sw.mar (Phi (n + 1) x)) ∧ … ∧ xC x • HT ((sl (Fin.last n)).sw.mar (Phi (n + 1) x)) = …
  replace e := (mm.resolve_left e).1
  --> e : xM x = n + 1
  have := (P e).1
  --> this : Nice (Phi (n + 1) x)
  refine ⟨inferInstance, fun k hk _ => (S e k hk).2.2.submatrix (Fin.castSucc_injective n), congrArg _ (funext fun v => ?_)⟩
  --> v : Cf n
  --> ⊢ HT ((sl (Fin.last n)).sw.mar (Phi (n + 1) x)) v = (∑ x_1 ∈ range (SLen x), FA n (Src x x_1 0)) v
  simp [HT_mar, (P e).2, FA, fa, qf_eq, dt, Fin.sum_univ_castSucc, mk, zv, -inner_self_eq_norm_sq_to_K]

lemma row_out [NeZero n] {x} (hn : Sm n) (h : RowF n x) {c} (hc : 0 < c) (G : Fn n) [Nice G] : (∀ k < SLen x, ∀ j < ELen x k, (mk n (Out x k j)).PosDef) ∧
    |xC x * opf (xOp x) G (XF n x) - ∑ k ∈ range (SLen x), ∑ j ∈ range (ELen x k), fp G (FA n (Out x k j))| ≤
      (∑ k ∈ range (SLen x), if xOp x = 0 then 0 else |xC x * Src x k 0 9| * if xOp x = 1 then KinErr x k / √c else 2 * CouErr x k) * nn c G := by
  by_cases o : xOp x = 0
  --> o : xOp x = 0
  · obtain ⟨a, b, e⟩ := row_plain hn h o
    --> a : Nice (XF n x);  b : ∀ k < SLen x, ∀ (j : ℕ), Matrix.PosDef (mk n (Out x k j))
    --> e : xC x • HT (XF n x) = ∑ k ∈ range (SLen x), ∑ j ∈ range (ELen x k), FA n (Out x k j)
    refine ⟨fun k hk j _ => b k hk j, le_of_eq ?_⟩
    --> ⊢ |xC x * opf (xOp x) G (XF n x) - ∑ k ∈ range (SLen x), ∑ j ∈ range (ELen x k), fp G (FA n (Out x k j))| = (∑ k ∈ range (SLen x), if xOp x = 0 then 0 else |xC x * Src x k 0 9| * if xOp x = 1 then KinErr x k / √c else 2 * CouErr x k) * nn c G
    have nf := fun k hk j => nice_FA (b k (mem_range.1 hk) j)
    --> nf : ∀ k ∈ range (SLen x), ∀ (j : ℕ), Nice (FA n (Out x k j))
    simp only [o, opf, if_true, sum_const_zero, zero_mul, abs_eq_zero, sub_eq_zero]
    --> ⊢ xC x * ip G (XF n x) = ∑ k ∈ range (SLen x), ∑ j ∈ range (ELen x k), fp G (FA n (Out x k j))
    rw [← fp_HT, ← smul_eq_mul, ← (fp_lin G).smul, e, (fp_lin G).sum' _ _ fun k hk => Nice.sum (h := nf k hk) _ _]
    --> ⊢ ∑ i ∈ range (SLen x), fp G (∑ i_1 ∈ range (ELen x i), FA n (Out x i i_1)) = …
    exact sum_congr rfl fun k hk => (fp_lin G).sum (hg := nf k hk) _ _
  --> o : ¬xOp x = 0
  obtain ⟨-, -, -, mm, o4, -⟩ := flag.1 h.1
  --> mm : xM x = n ∨ xM x = n + 1 ∧ xOp x = 0;  o4 : xOp x ≠ 4 ∨ 2 ≤ n
  have e : xM x = n := by omega
  have ok := fun k hk j hj => (flag.1 ((h.2 k hk).2.2 j hj)).resolve_left o
  --> ok : ∀ k < SLen x, ∀ j < ELen x k, if xOp x = 1 then Minor (xM x) (Out x k j 0) (Out x k j 1) (Out x k j 2) (Out x k j 3) (Out x k j 4) (Out x k j 5) = 1 else 0 ≤ ET x k j ∧ SOk x k (ET x k j) = 1
  rw [XF, if_pos e, Phi_eq, ((opf_bil o4).r G).sum' _ _ fun k hk => (src_HT hn e o4 (h.2 k (mem_range.1 hk)).2.1).1, mul_sum]
  --> ⊢ … ∧ |∑ i ∈ range (SLen x), xC x * opf (xOp x) G (SF n x i 0) - …| ≤ …
  by_cases o1 : xOp x = 1 <;> simp only [if_neg o] <;> simp only [o1, e, if_true, if_false] at ok ⊢
  --> o1 : xOp x = 1
  --> ok : ∀ k < SLen x, ∀ j < ELen x k, Minor n (Out x k j 0) (Out x k j 1) (Out x k j 2) (Out x k j 3) (Out x k j 4) (Out x k j 5) = 1
  --> ⊢ … ∧ |∑ x_1 ∈ range (SLen x), xC x * opf 1 G (SF n x x_1 0) - …| ≤ (∑ x_1 ∈ range (SLen x), |xC x * Src x x_1 0 9| * (KinErr x x_1 / √c)) * nn c G
  · have pd := fun k hk j hj => pd_mk hn (ok k hk j hj)
    --> pd : ∀ k < SLen x, ∀ j < ELen x k, Matrix.PosDef (mk n (Out x k j))
    refine ⟨pd, abs_sum_sub fun k hk => (kin_err hn e o1 (h.2 k hk).2.1 (pd k hk) G).trans ?_⟩
    --> k : ℕ;  hk : k < SLen x
    --> ⊢ |xC x * Src x k 0 9| * KinErr x k * nr G ≤ |xC x * Src x k 0 9| * (KinErr x k / √c) * nn c G
    have : 0 ≤ KinErr x k := sqrt_nonneg _
    grw [nr_le_nn hc]; /-> ⊢ |xC x * Src x k 0 9| * KinErr x k * (nn c G / √c) ≤ |xC x * Src x k 0 9| * (KinErr x k / √c) * nn c G -/ exact le_of_eq (by ring)
  --> o1 : ¬xOp x = 1;  ok : ∀ k < SLen x, ∀ j < ELen x k, 0 ≤ ET x k j ∧ SOk x k (ET x k j) = 1
  --> ⊢ … ∧ … ≤ (∑ x_1 ∈ range (SLen x), |xC x * Src x x_1 0 9| * (2 * CouErr x x_1)) * nn c G
  have S := fun k hk j hj => src_HT hn e o4 (ok k hk j hj).2
  --> S : ∀ k < SLen x, ∀ j < ELen x k, Nice (SF n x k (ET x k j)) ∧ HT (SF n x k (ET x k j)) = FA n (Src x k (ET x k j)) ∧ Matrix.PosDef (mk n (Src x k (ET x k j)))
  simp only [out_eq o1 (show n ≤ 3 by omega)]
  --> ⊢ (∀ k < SLen x, ∀ j < ELen x k, Matrix.PosDef (mk n (Src x k (ET x k j)))) ∧ |… - ∑ x_1 ∈ range (SLen x), ∑ x_2 ∈ range (ELen x x_1), fp G ((xC x * EW x x_1 x_2) • FA n (Src x x_1 (ET x x_1 x_2)))| ≤ …
  refine ⟨fun k hk j hj => (S k hk j hj).2.2, abs_sum_sub fun k hk => ?_⟩
  --> k : ℕ;  hk : k < SLen x
  --> ⊢ |xC x * opf (xOp x) G (SF n x k 0) - ∑ x_1 ∈ range (ELen x k), fp G ((xC x * EW x k x_1) • FA n (Src x k (ET x k x_1)))| ≤ |xC x * Src x k 0 9| * (2 * CouErr x k) * nn c G
  have : 0 ≤ CouErr x k := sqrt_nonneg _
  rw [sum_congr rfl (g := fun j => xC x * (EW x k j * ip G (SF n x k (ET x k j)))) fun j hj => by
    --> j : ℕ;  hj : j ∈ range (ELen x k)
    --> ⊢ fp G ((xC x * EW x k j) • FA n (Src x k (ET x k j))) = xC x * (EW x k j * ip G (SF n x k (ET x k j)))
    obtain ⟨a, b, -⟩ := S k hk j (mem_range.1 hj); rw [(fp_lin G).smul, ← b, fp_HT]; exact mul_assoc .., ← mul_sum, ← mul_sub, abs_mul, abs_mul]
  --> ⊢ |xC x| * |opf (xOp x) G (SF n x k 0) - ∑ i ∈ range (ELen x k), EW x k i * ip G (SF n x k (ET x k i))| ≤ |xC x| * |Src x k 0 9| * (2 * CouErr x k) * nn c G
  grw [cou_err hn e (by omega) o4 (h.2 k hk).2.1 (ok k hk), kin_le_nn hc]; /-> ⊢ |xC x| * (|Src x k 0 9| * (2 * CouErr x k) * nn c G) ≤ |xC x| * |Src x k 0 9| * (2 * CouErr x k) * nn c G -/ exact le_of_eq (by ring)

lemma outP_eq {x} (hn : Sm n) (h : RowF n x) (k j) : pm (pcF n (xD x)) (FA n (OutP n x k j)) = FA n (Out x k j) ∧ ((mk n (Out x k j)).PosDef → (mk n (OutP n x k j)).PosDef) := by
  have : ∀ d < n, ∀ i j : Fin n, Used n (Ix i j) = 1 ∧ Used n (6 + i) = 1 ∧ Move (Cyc n d 0) (Cyc n d 1) (Cyc n d 2) (Ix i j) = Ix (pcF n d i) (pcF n d j) ∧
      Move (Cyc n d 0) (Cyc n d 1) (Cyc n d 2) (6 + i) = 6 + pcF n d i := by clear h; rcases hn with rfl | rfl | rfl <;> decide +kernel
  replace this := this _ (flag.1 h.1).1
  --> this : ∀ (i j : Fin n), Used n (Ix ↑i ↑j) = 1 ∧ Used n (6 + ↑i) = 1 ∧ Move (Cyc n (xD x) 0) (Cyc n (xD x) 1) (Cyc n (xD x) 2) (Ix ↑i ↑j) = Ix ↑(pcF n (xD x) i) ↑(pcF n (xD x) j) ∧ Move (Cyc n (xD x) 0) (Cyc n (xD x) 1) (Cyc n (xD x) 2) (6 + ↑i) = 6 + ↑(pcF n (xD x) i)
  exact FA_pm (pc_bij _ _) (fun i j => by simp only [OutP, this i j, if_true]) (fun i => by simp only [OutP, this i i, if_true]) (by simp [OutP, Used, Move])

def wt (l : ℕ) : Fn n := fun k => ∑ t ∈ range (lNum l), HeatW l t * exp (-(HeatS l t * ∑ i, ‖k i‖ ^ 2))
def wf (l : ℕ) (u v : Fn n) : ℝ := (cP n)⁻¹ * ∫ k, u k * v k * wt l k
def BL (n l o m : ℕ) : Fn n := ∑ i ∈ range m, FA n (Rnd l (o + i))
def RL (n l : ℕ) : Fn n := BL n l (Last l) (Left l)
def ASk (k : ℕ) (F : Fn n) : Fn n := ∑ t ∈ range k, (-1 : ℝ) ^ t • pm (pr n t) F

variable [FF] {l : ℕ} (hl : l < nList) (hd : lDim l = n)
include hl hd
lemma l_sm : Sm n := by have := FF.h.2.2.2.2.2.2.2.2.1 l hl; /-> this : 1 ≤ lDim l ∧ lDim l ≤ 3 ∧ 0 < lC l ∧ 0 < lU l ∧ 0 < lV l ∧ lRow l ≤ lRow (l + 1) ∧ 0 < lNum l ∧ lHeat (16 * l) = 0 ∧ (lPerm l = 1 ∨ lPerm l = 2 ∧ 2 ≤ lDim l ∨ lPerm l = 6 ∧ lDim l = 3) -/ omega
lemma heat_pos (t) : 0 ≤ HeatS l t := mul_nonneg (FF.h.2.2.2.2.2.2.2.2.1 l hl).2.2.2.1.le (Nat.cast_nonneg _)
lemma wt_int (f : Fn n) (h : Nice f) : Integrable fun k => f k * wt l k := by
  simp only [wt, mul_sum _ _ (f _), mul_left_comm (f _)]
  --> ⊢ Integrable (fun k => ∑ x ∈ range (lNum l), HeatW l x * (f k * rexp (-(HeatS l x * ∑ i, ‖k i‖ ^ 2)))) volume
  refine integrable_finsetSum _ fun t _ => ((h.integ _).mul_bdd (c := 1) (Continuous.aestronglyMeasurable (by fun_prop)) (ae_of_all _ fun k => ?_)).const_mul _
  --> t : ℕ;  x✝ : t ∈ range (lNum l);  k : Cf n  ⊢ ‖rexp (-(HeatS l t * ∑ i, ‖k i‖ ^ 2))‖ ≤ 1
  have := heat_pos hl hd t
  --> this : 0 ≤ HeatS l t
  rw [norm_of_nonneg (exp_pos _).le, exp_le_one_iff, neg_nonpos]; /-> ⊢ 0 ≤ HeatS l t * ∑ i, ‖k i‖ ^ 2 -/ positivity
lemma wf_bil : Bil (wf (n := n) l) := (wt_bil (wt_int hl hd)).times _

lemma wf_FA {a b} (p : (mk n a).PosDef) (q : (mk n b).PosDef) : wf l (FA n a) (FA n b) = WG l a b ∧ PosQ n a b := by
  have hn := l_sm hl hd
  --> hn : Sm n
  have mm : ∀ s, mk n a + mk n b + Matrix.diagonal (fun _ => s) = mk n fun c => if c < 3 then a c + b c + s else a c + b c := fun s => by
    --> s : ℝ
    --> ⊢ (mk n a + mk n b + Matrix.diagonal fun x => s) = mk n fun c => if c < 3 then a c + b c + s else a c + b c
    clear * - hn; ext i j; /-> i j : Fin n  ⊢ … i j = mk n (fun c => …) i j -/ rcases hn with rfl | rfl | rfl <;> fin_cases i <;> fin_cases j <;> simp [mk, Ix]
  --> mm : ∀ (s : ℝ), (mk n a + mk n b + Matrix.diagonal fun x => s) = mk n fun c => if c < 3 then a c + b c + s else a c + b c
  have pd := fun (s : ℝ) (hs : 0 ≤ s) => (p.add q).add_posSemidef (Matrix.PosSemidef.diagonal (d := fun _ => s) fun _ => hs)
  --> pd : ∀ (s : ℝ), 0 ≤ s → (mk n a + mk n b + Matrix.diagonal fun x => s).PosDef
  refine ⟨?_, fun s hs => ?_⟩
  --> ⊢ wf l (FA n a) (FA n b) = WG l a b
  · rw [wf, inv_mul_eq_iff_eq_mul₀ (cP_pos n).ne']
    --> ⊢ ∫ (k : Cf n), FA n a k * FA n b k * wt l k = cP n * WG l a b
    refine (((HasI.sum (range (lNum l)) fun t _ => (fa_gram (pd _ (heat_pos hl hd t)) (zv n fun i => a (6 + i)) (zv n fun i => b (6 + i))).times (HeatW l t)).times (a 9 * b 9)).congr
      (fun k => ?_) ?_).2
    --> k : Cf n
    --> ⊢ FA n a k * FA n b k * wt l k = a 9 * b 9 * ∑ i ∈ range (lNum l), HeatW l i * (fa (mk n a) (zv n fun i => a (6 + i)) k * fa (mk n b) (zv n fun i => b (6 + i)) k * rexp (-qf (Matrix.diagonal fun x => HeatS l i) k))
    · simp only [FA, wt, qf_diag, mul_sum, Pi.smul_apply, smul_eq_mul]; congr! 1; /-> a✝ : x✝ ∈ range (lNum l)  ⊢ a 9 * … * (b 9 * …) * (HeatW l x✝ * rexp (-∑ i, HeatS l x✝ * ‖k i‖ ^ 2)) = a 9 * b 9 * (HeatW l x✝ * (fa (mk n a) (zv n fun i => a (6 + i)) k * fa (mk n b) (zv n fun i => b (6 + i)) k * rexp (-∑ i, HeatS l x✝ * ‖k i‖ ^ 2))) -/ ring
    --> ⊢ cP n * WG l a b = a 9 * b 9 * ∑ i ∈ range (lNum l), HeatW l i * (cP n * gr (mk n a + mk n b + Matrix.diagonal fun x => HeatS l i) ((zv n fun i => a (6 + i)) - zv n fun i => b (6 + i)))
    · simp only [WG, WGram, mul_sum]; refine sum_congr rfl fun t _ => ?_
      --> t : ℕ;  x✝ : t ∈ range (lNum l)
      --> ⊢ cP n * (a 9 * b 9 * (HeatW l t * Gram (lDim l) (a 0 + b 0 + HeatS l t) (a 1 + b 1 + HeatS l t) (a 2 + b 2 + HeatS l t) (a 3 + b 3) (a 4 + b 4) (a 5 + b 5) (a 6 - b 6) (a 7 - b 7) (a 8 - b 8))) = a 9 * b 9 * (HeatW l t * (cP n * gr (mk n a + mk n b + Matrix.diagonal fun x => HeatS l t) …))
      rw [mm, zv_sub, gr_mk hn (mm _ ▸ pd _ (heat_pos hl hd t)), hd]; simp; /-> ⊢ cP n * (a 9 * b 9 * (HeatW l t * Gram n (a 0 + b 0 + HeatS l t) (a 1 + b 1 + HeatS l t) (a 2 + b 2 + HeatS l t) (a 3 + b 3) (a 4 + b 4) (a 5 + b 5) (a 6 - b 6) (a 7 - b 7) (a 8 - b 8))) = a 9 * b 9 * (HeatW l t * (cP n * Gram n (a 0 + b 0 + HeatS l t) (a 1 + b 1 + HeatS l t) (a 2 + b 2 + HeatS l t) (a 3 + b 3) (a 4 + b 4) (a 5 + b 5) (a 6 - b 6) (a 7 - b 7) (a 8 - b 8))) -/ ring
  --> s : ℝ;  hs : 0 ≤ s
  --> ⊢ 0 < Det n (a 0 + b 0 + s) (a 1 + b 1 + s) (a 2 + b 2 + s) (a 3 + b 3) (a 4 + b 4) (a 5 + b 5) ∧ 0 ≤ Quad n (a 0 + b 0 + s) (a 1 + b 1 + s) (a 2 + b 2 + s) (a 3 + b 3) (a 4 + b 4) (a 5 + b 5) (a 6 - b 6) (a 7 - b 7) (a 8 - b 8)
  · have p := mm s ▸ pd s hs
    --> p : Matrix.PosDef (mk n fun c => if c < 3 then a c + b c + s else a c + b c)
    have d := d6_pos hn p
    --> d : 0 < D6 n fun c => if c < 3 then a c + b c + s else a c + b c
    obtain ⟨B, e, -⟩ := pd_root p.inv
    --> B : Mat n;  e : (mk n fun c => if c < 3 then a c + b c + s else a c + b c)⁻¹ = Matrix.transpose B * B
    have := qf_inv hn p fun i => a (6 + i) - b (6 + i)
    rw [e, qf, mv_mul, dt_mv, eq_div_iff d.ne'] at this
    exact ⟨d, (mul_nonneg (sum_nonneg fun _ _ => real_inner_self_nonneg) d.le).trans_eq this⟩

lemma fp_wf (G u : Fn n) [Nice G] [Nice u] : |fp G u| ≤ √(wf l u u) * nn (lC l) G := by
  obtain ⟨-, -, c0, -, -, -, n0, s0, -⟩ := FF.h.2.2.2.2.2.2.2.2.1 l hl
  --> c0 : 0 < lC l;  n0 : 0 < lNum l;  s0 : lHeat (16 * l) = 0
  obtain ⟨a, b⟩ := FF.h.2.2.2.2.2.2.2.2.2.1 l hl
  --> a : 1 ≤ lC l * 1.003 ^ lGrid l * HeatW l 0
  --> b : ∀ j < lGrid l, 1 ≤ lC l * 1.003 ^ j * ∑ t ∈ range (lNum l), HeatW l t * rexp (-(HeatS l t * (lC l * 1.003 ^ (j + 1) - lC l)))
  refine fp_le G u (wt l) c0 (fun k => ?_) ⟨wt_int hl hd (u * u) inferInstance, by rw [wf, mul_inv_cancel_left₀ (cP_pos n).ne']⟩
  --> k : Cf n  ⊢ 1 ≤ (∑ i, ‖k i‖ ^ 2 + lC l) * wt l k
  have x0 : 0 ≤ ∑ i, ‖k i‖ ^ 2 := by positivity
  rw [wt]; generalize ∑ i, ‖k i‖ ^ 2 = x at x0
  --> x : ℝ;  x0 : 0 ≤ x  ⊢ 1 ≤ (x + lC l) * ∑ t ∈ range (lNum l), HeatW l t * rexp (-(HeatS l t * x))
  have w0 : ∀ t, 0 < HeatW l t := fun t => Ex2_pos _
  have p : ∀ y t, 0 ≤ HeatW l t * exp (-(HeatS l t * y)) := fun y t => (mul_pos (w0 t) (exp_pos _)).le
  by_contra ne
  --> ne : ¬1 ≤ (x + lC l) * ∑ t ∈ range (lNum l), HeatW l t * rexp (-(HeatS l t * x))  ⊢ False
  have : ∀ j ≤ lGrid l, lC l * 1.003 ^ j ≤ x + lC l := fun j hj => by
    --> j : ℕ;  hj : j ≤ lGrid l  ⊢ lC l * 1.003 ^ j ≤ x + lC l
    induction j with
    --> hj : 0 ≤ lGrid l  ⊢ lC l * 1.003 ^ 0 ≤ x + lC l
    | zero => simpa
    | succ j ih =>
      --> ih : j ≤ lGrid l → lC l * 1.003 ^ j ≤ x + lC l;  hj : j + 1 ≤ lGrid l
      --> ⊢ lC l * 1.003 ^ (j + 1) ≤ x + lC l
      by_contra! h
      --> h : x + lC l < lC l * 1.003 ^ (j + 1)  ⊢ False
      refine ne ((b j hj).trans (mul_le_mul (ih (by omega)) (sum_le_sum fun t _ => ?_) (sum_nonneg fun t _ => p _ t) (by positivity)))
      --> t : ℕ;  x✝ : t ∈ range (lNum l)
      --> ⊢ HeatW l t * rexp (-(HeatS l t * (lC l * 1.003 ^ (j + 1) - lC l))) ≤ HeatW l t * rexp (-(HeatS l t * x))
      gcongr; /-> ⊢ 0 ≤ HeatW l t -/ exacts [(w0 t).le, heat_pos hl hd t, by linarith]
  exact ne (a.trans (mul_le_mul (this _ le_rfl) (le_trans (by simp [HeatS, s0]) (single_le_sum (fun t _ => p x t) (mem_range.2 n0))) (w0 0).le (by positivity)))

lemma rnd_pd {w} (a : Base l ≤ w) (b : w < Base (l + 1)) : (mk n (Rnd l w)).PosDef := by
  obtain ⟨i, rfl⟩ := Nat.exists_eq_add_of_le a
  --> i : ℕ;  a : Base l ≤ Base l + i;  b : Base l + i < Base (l + 1)
  --> ⊢ Matrix.PosDef (mk n (Rnd l (Base l + i)))
  exact pd_mk (l_sm hl hd) (hd ▸ FF.h.2.2.2.2.2.2.2.2.2.2.2.1 l hl i (by omega))
omit hd in
lemma blocks : Base l ≤ Last l ∧ Last l ≤ Base (l + 1) ∧ ∀ b ≤ lBlk (l + 1) - lBlk l, Base l ≤ bOff (lBlk l + b) ∧ bOff (lBlk l + b) ≤ Base (l + 1) := by
  obtain ⟨lt, -, mo, -⟩ := FF.h.2.2.2.2.2.2.2.2.2.2.2.2.2.2.2.2.2.2.2.2.2.2.2.2.2.2.2.2.1 l hl
  --> lt : lBlk l < lBlk (l + 1)
  --> mo : ∀ b < lBlk (l + 1) - lBlk l, bOff (lBlk l + b) ≤ bOff (lBlk l + (b + 1))
  have m : ∀ a b, a ≤ b → b ≤ lBlk (l + 1) - lBlk l → bOff (lBlk l + a) ≤ bOff (lBlk l + b) := fun a b h => by
    --> a b : ℕ;  h : a ≤ b  ⊢ b ≤ lBlk (l + 1) - lBlk l → bOff (lBlk l + a) ≤ bOff (lBlk l + b)
    induction b, h using Nat.le_induction with
    --> ⊢ a ≤ lBlk (l + 1) - lBlk l → bOff (lBlk l + a) ≤ bOff (lBlk l + a)
    | base => exact fun _ => le_rfl
    --> ih : b ≤ lBlk (l + 1) - lBlk l → bOff (lBlk l + a) ≤ bOff (lBlk l + b)
    --> ⊢ b + 1 ≤ lBlk (l + 1) - lBlk l → bOff (lBlk l + a) ≤ bOff (lBlk l + (b + 1))
    | succ b _ ih => exact fun h => (ih (by omega)).trans (mo b h)
  have k : ∀ b ≤ lBlk (l + 1) - lBlk l, Base l ≤ bOff (lBlk l + b) ∧ bOff (lBlk l + b) ≤ Base (l + 1) := fun b h =>
    ⟨m 0 b b.zero_le h, (m b _ h le_rfl).trans_eq (congrArg bOff (by omega))⟩
  have := k (lBlk (l + 1) - 1 - lBlk l) (by omega)
  --> this : Base l ≤ bOff (lBlk l + (lBlk (l + 1) - 1 - lBlk l)) ∧ bOff (lBlk l + (lBlk (l + 1) - 1 - lBlk l)) ≤ Base (l + 1)
  rw [Nat.add_sub_cancel' (by omega)] at this; /-> this : Base l ≤ bOff (lBlk (l + 1) - 1) ∧ bOff (lBlk (l + 1) - 1) ≤ Base (l + 1) -/ exact ⟨this.1, this.2, k⟩
lemma last_pd (i) (hi : i < Left l) : (mk n (Rnd l (Last l + i))).PosDef := by
  obtain ⟨a, b, -⟩ := blocks hl
  --> a : Base l ≤ Last l;  b : Last l ≤ Base (l + 1)
  exact rnd_pd hl hd (by omega) (by unfold Left at hi; /-> hi : i < Base (l + 1) - Last l  ⊢ Last l + i < Base (l + 1) -/ omega)
omit hd in
lemma regroup {M : Type} [AddCommMonoid M] (f : ℕ → M) (z : ∀ v w, (∀ c < 9, Rnd l w c = Rnd l v c) → Rnd l w 9 = -Rnd l v 9 → f v + f w = 0) :
    ∑ i ∈ range (Size l), f (Place l (Start l + i)) = ∑ b ∈ range (lBlk (l + 1) - 1 - lBlk l), ∑ i ∈ range (bOff (lBlk l + (b + 1)) - bOff (lBlk l + b)), f (bOff (lBlk l + b) + i) +
      ∑ i ∈ range (Left l), f (Last l + i) := by
  obtain ⟨lt, e, mo, wh, pr⟩ := FF.h.2.2.2.2.2.2.2.2.2.2.2.2.2.2.2.2.2.2.2.2.2.2.2.2.2.2.2.2.1 l hl
  --> lt : lBlk l < lBlk (l + 1);  e : Base (l + 1) = Base l + (Size l + 2 * lRep l)
  --> mo : ∀ b < lBlk (l + 1) - lBlk l, bOff (lBlk l + b) ≤ bOff (lBlk l + (b + 1))
  --> wh : ∀ i < Size l + 2 * lRep l, Base l ≤ Where (Base l + i) ∧ Where (Base l + i) < Base (l + 1) ∧ Which (Where (Base l + i)) = Base l + i
  --> pr : ∀ m < lRep l, ∀ c < 10, Atom (10 * Where (Base l + (Size l + (2 * m + 1))) + c) = if c = 9 then Tr (Atom (10 * Where (Base l + (Size l + 2 * m)) + c)) else Atom (10 * Where (Base l + (Size l + 2 * m)) + c)
  obtain ⟨a, b, -⟩ := blocks hl
  --> a : Base l ≤ Last l;  b : Last l ≤ Base (l + 1)
  rw [(telescope (fun b => bOff (lBlk l + b)) _ fun i hi => mo i (by omega)).2, Nat.add_sub_cancel' (by omega), Left, ← sum_Ico_eq_sum_range f, ← sum_Ico_eq_sum_range f]
  --> ⊢ … = ∑ k ∈ Ico (bOff (lBlk l + 0)) (bOff (lBlk (l + 1) - 1)), f k + ∑ k ∈ Ico (Last l) (Base (l + 1)), f k
  refine Eq.trans ?_ (sum_Ico_consecutive f a b).symm
  --> ⊢ ∑ i ∈ range (Size l), f (Place l (Start l + i)) = ∑ i ∈ Ico (Base l) (Base (l + 1)), f i
  have inj : Set.InjOn (fun i => Where (Base l + i)) (range (Size l + 2 * lRep l)) := fun i hi j hj h => by
    --> i : ℕ;  hi : i ∈ ↑(range (Size l + 2 * lRep l));  j : ℕ;  hj : j ∈ ↑(range (Size l + 2 * lRep l))
    --> h : (fun i => Where (Base l + i)) i = (fun i => Where (Base l + i)) j  ⊢ i = j
    have p := (wh i (mem_range.1 hi)).2.2; have q := (wh j (mem_range.1 hj)).2.2; simp only at h; rw [h] at p; /-> h : Where (Base l + i) = Where (Base l + j);  p : Which (Where (Base l + j)) = Base l + i;  q : Which (Where (Base l + j)) = Base l + j -/ omega
  rw [← eq_of_subset_of_card_le (s := (range (Size l + 2 * lRep l)).image fun i => Where (Base l + i)) (t := Ico _ _)
    (image_subset_iff.2 fun i hi => mem_Ico.2 ⟨(wh i (mem_range.1 hi)).1, (wh i (mem_range.1 hi)).2.1⟩) (by rw [card_image_of_injOn inj]; simp [e]), sum_image inj, sum_range_add]
  --> ⊢ … = ∑ x ∈ range (Size l), f (Where (Base l + x)) + ∑ x ∈ range (2 * lRep l), f (Where (Base l + (Size l + x)))
  have : ∀ k ≤ lRep l, ∑ x ∈ range (2 * k), f (Where (Base l + (Size l + x))) = 0 := fun k hk => by
    --> k : ℕ;  hk : k ≤ lRep l  ⊢ ∑ x ∈ range (2 * k), f (Where (Base l + (Size l + x))) = 0
    induction k with
    --> hk : 0 ≤ lRep l  ⊢ ∑ x ∈ range (2 * 0), f (Where (Base l + (Size l + x))) = 0
    | zero => rfl
    | succ k ih =>
      --> ih : k ≤ lRep l → ∑ x ∈ range (2 * k), f (Where (Base l + (Size l + x))) = 0;  hk : k + 1 ≤ lRep l
      --> ⊢ ∑ x ∈ range (2 * (k + 1)), f (Where (Base l + (Size l + x))) = 0
      rw [show 2 * (k + 1) = 2 * k + 1 + 1 by ring, sum_range_succ, sum_range_succ, ih (by omega), zero_add]
      --> ⊢ f (Where (Base l + (Size l + 2 * k))) + f (Where (Base l + (Size l + (2 * k + 1)))) = 0
      refine z _ _ (fun c hc => ?_) ?_ <;> unfold Rnd <;> rw [pr k hk _ (by omega)]
      --> c : ℕ;  hc : c < 9  ⊢ (long)
      · rw [if_neg hc.ne]
      · generalize Atom _ = r
        --> r : ℕ
        --> ⊢ (have a := if 9 = 9 then Tr r else r; if 9 < 3 then lU l * ↑a else if 9 < 6 then lU l * (↑a - 2147483648) else if 9 < 9 then lV l * ↑a - 16 else (if a % 2 = 0 then 1 else -1) * Ex2 (↑(a / 2) - 14073748835532800)) = -have a := r; if 9 < 3 then lU l * ↑a else if 9 < 6 then lU l * (↑a - 2147483648) else if 9 < 9 then lV l * ↑a - 16 else (if a % 2 = 0 then 1 else -1) * Ex2 (↑(a / 2) - 14073748835532800)
        obtain ⟨h, ⟨a, b⟩ | ⟨a, b⟩⟩ : Tr r / 2 = r / 2 ∧ (r % 2 = 0 ∧ Tr r % 2 = 1 ∨ r % 2 = 1 ∧ Tr r % 2 = 0) := by unfold Tr; /-> ⊢ (r + 1 - 2 * (r % 2)) / 2 = r / 2 ∧ (r % 2 = 0 ∧ (r + 1 - 2 * (r % 2)) % 2 = 1 ∨ r % 2 = 1 ∧ (r + 1 - 2 * (r % 2)) % 2 = 0) -/ omega
        all_goals simp [a, b, h]
  simp only [this _ le_rfl, add_zero, Place, Nat.add_sub_cancel_left]
lemma row_F {i} (hi : i < lRow (l + 1) - lRow l) : RowF n (lRow l + i) := hd ▸ FF.h.2.2.2.2.2.2.2.2.2.2.1 l hl i hi
lemma flatten {M : Type} [AddCommMonoid M] (f : ℕ → M) : ∑ i ∈ range (lRow (l + 1) - lRow l), ∑ k ∈ range (SLen (lRow l + i)), ∑ j ∈ range (ELen (lRow l + i) k), f (Pos (lRow l + i) k + j) =
    ∑ i ∈ range (Size l), f (Start l + i) := by
  have T := fun i hi => (flag.1 (row_F hl hd hi).1).2.2.2.2.2 ▸ telescope (M := M) (Pos (lRow l + i)) (SLen (lRow l + i)) fun k hk => ((row_F hl hd hi).2 k hk).1
  --> T : ∀ i < lRow (l + 1) - lRow l, Pos (lRow l + i) 0 ≤ Pos (lRow l + i + 1) 0 ∧ ∀ (f : ℕ → M), ∑ i_1 ∈ range (SLen (lRow l + i)), ∑ m ∈ range (Pos (lRow l + i) (i_1 + 1) - Pos (lRow l + i) i_1), f (Pos (lRow l + i) i_1 + m) = ∑ j ∈ range (Pos (lRow l + i + 1) 0 - Pos (lRow l + i) 0), f (Pos (lRow l + i) 0 + j)
  have := (telescope (M := M) (fun i => Pos (lRow l + i) 0) _ fun i hi => (T i hi).1).2 f
  --> this : ∑ i ∈ range (lRow (l + 1) - lRow l), ∑ m ∈ range (Pos (lRow l + (i + 1)) 0 - Pos (lRow l + i) 0), f (Pos (lRow l + i) 0 + m) = ∑ j ∈ range (Pos (lRow l + (lRow (l + 1) - lRow l)) 0 - Pos (lRow l + 0) 0), f (Pos (lRow l + 0) 0 + j)
  simp only [Nat.add_sub_cancel' (FF.h.2.2.2.2.2.2.2.2.1 l hl).2.2.2.2.2.1] at this
  --> this : … = ∑ x ∈ range (Pos (lRow (l + 1)) 0 - Pos (lRow l + 0) 0), f (Pos (lRow l + 0) 0 + x)
  exact (sum_congr rfl fun i hi => (T i (mem_range.1 hi)).2 f).trans this

lemma block_le {k o m : ℕ} (hk : k = 1 ∨ k = 2 ∧ 2 ≤ n ∨ k = 6 ∧ n = 3) (pd : ∀ i < m, (mk n (Rnd l (o + i))).PosDef) : Nice (ASk k (BL n l o m)) ∧
    (∀ (G : Fn n) [Nice G], Asym k G → fp G (ASk k (BL n l o m)) = k * fp G (BL n l o m)) ∧ √(wf l (ASk k (BL n l o m)) (ASk k (BL n l o m))) / k ≤ Block l k o m := by
  have hn := l_sm hl hd
  --> hn : Sm n
  let iv := fun t => if t = 2 then 4 else if t = 4 then 2 else t
  have tab : ∀ t < k, Bijective (pr n t) ∧ (∀ u < k, pr n (mul6 t u) = pr n t ∘ pr n u) ∧ pr n (iv t) ∘ pr n t = id ∧
      ∀ i j : Fin n, Mv t (Ix i j) = Ix (pr n t i) (pr n t j) ∧ Mv t (6 + i) = 6 + pr n t i := by
    simp only [iv]; clear * - hn hk; /-> ⊢ ∀ t < k, Bijective (pr n t) ∧ … ∧ pr n (if t = 2 then 4 else if t = 4 then 2 else t) ∘ pr n t = id ∧ … -/ rcases hn with rfl | rfl | rfl <;> rcases hk with rfl | ⟨rfl, h⟩ | ⟨rfl, h⟩ <;> first | (exfalso; omega) | decide +kernel
  have k0 : (0 : ℝ) < k := by norm_cast; /-> ⊢ 0 < k -/ omega
  have np := fun (u : Fn n) [Nice u] t ht => nice_pm (tab t ht).1.2 u
  --> np : ∀ (u : Cf n → ℝ) [Nice u], ∀ t < k, Nice (pm (pr n t) u)
  have nA : ∀ (u : Fn n) [Nice u], Nice (ASk k u) := fun u _ => nice_comb _ (np u)
  have lA : Lin (ASk (n := n) k) := Lin.sums _ fun t => ⟨fun f g _ _ => smul_add _ (pm _ f) (pm _ g), fun c f => smul_comm _ c (pm _ f)⟩
  have aA : ∀ u : Fn n, Asym k (ASk k u) := fun u t ht => by
    --> u : Cf n → ℝ;  t : ℕ;  ht : t < k  ⊢ pm (pr n t) (ASk k u) = (-1) ^ t • ASk k u
    rw [ASk, ← sum_mul6 (by omega) ht fun t => pm (pr n t) u]
    --> ⊢ pm (pr n t) (∑ t ∈ range k, (-1) ^ t • pm (pr n t) u) = ∑ u_1 ∈ range k, (-1) ^ u_1 • pm (pr n (mul6 t u_1)) u
    ext x; simp only [pm, Finset.sum_apply]; /-> x : Cf n  ⊢ (∑ c ∈ range k, ((-1) ^ c • pm (pr n c) u) fun k => x (pr n t k)) = ∑ c ∈ range k, ((-1) ^ c • pm (pr n (mul6 t c)) u) x -/ exact sum_congr rfl fun v hv => by rw [(tab t ht).2.1 v (mem_range.1 hv)]; /-> v : ℕ;  hv : v ∈ range k  ⊢ (((-1) ^ v • pm (pr n v) u) fun k => x (pr n t k)) = ((-1) ^ v • pm (pr n t ∘ pr n v) u) x -/ rfl
  have W := wf_bil hl hd
  --> W : Bil (wf l)
  have e1 : ∀ (G u : Fn n) [Nice G] [Nice u], Asym k G → fp G (ASk k u) = k * fp G u := fun G u _ _ as => by
    --> G u : Cf n → ℝ;  x✝¹ : Nice G;  x✝ : Nice u;  as : Asym k G  ⊢ fp G (ASk k u) = ↑k * fp G u
    rw [ASk, (fp_lin G).comb _ (np u) (v := fun t => (-1) ^ t * fp G u) fun t ht _ => by
      --> t : ℕ;  ht : t < k;  x✝ : Nice (pm (pr n t) u)  ⊢ fp G (pm (pr n t) u) = (-1) ^ t * fp G u
      rw [← fp_pm (tab t ht).1 G u, as t ht]; /-> ⊢ fp G (pm (pr n t) u) = (-1) ^ t * fp ((-1) ^ t • G) (pm (pr n t) u) -/ simp [fp, HT_lin.smul, smul_ip, ← mul_assoc, ← mul_pow, mul_div_assoc]]
    --> ⊢ ∑ i ∈ range k, (-1) ^ i * ((-1) ^ i * fp G u) = ↑k * fp G u
    simp [← mul_assoc, ← mul_pow]
  have e2 : ∀ (u v : Fn n) [Nice u] [Nice v], wf l (ASk k u) (ASk k v) = k * wf l (ASk k u) v := fun u v _ _ => by
    --> u v : Cf n → ℝ;  x✝¹ : Nice u;  x✝ : Nice v  ⊢ wf l (ASk k u) (ASk k v) = ↑k * wf l (ASk k u) v
    nth_rw 2 [ASk]; rw [(W.r _).comb _ (np v) (v := fun t => (-1) ^ t * wf l (ASk k u) v) fun t ht _ => ?_]
    --> ⊢ ∑ i ∈ range k, (-1) ^ i * ((-1) ^ i * wf l (ASk k u) v) = ↑k * wf l (ASk k u) v
    · simp [← mul_assoc, ← mul_pow]
    --> t : ℕ;  ht : t < k;  x✝ : Nice (pm (pr n t) v)
    --> ⊢ wf l (ASk k u) (pm (pr n t) v) = (-1) ^ t * wf l (ASk k u) v
    have : wf l (pm (pr n t) (ASk k u)) (pm (pr n t) v) = wf l (ASk k u) v := by
      refine congrArg _ (Eq.trans ?_ (int_pm (tab t ht).1 _))
      --> ⊢ ∫ (k_1 : Cf n), pm (pr n t) (ASk k u) k_1 * pm (pr n t) v k_1 * wt l k_1 = ∫ (x : Cf n), pm (pr n t) (fun k_1 => ASk k u k_1 * v k_1 * wt l k_1) x
      simp only [pm, wt, fun x : Cf n => (tab t ht).1.sum_comp fun i => ‖x i‖ ^ 2]
    rw [← this, aA u t ht, W.smull]; /-> ⊢ wf l (ASk k u) (pm (pr n t) v) = (-1) ^ t * ((-1) ^ t * wf l (ASk k u) (pm (pr n t) v)) -/ simp [← mul_assoc, ← mul_pow]
  have mv := fun a t ht => FA_pm (a := a) (b := a ∘ Mv t) (tab t ht).1 (fun i j => congrArg a ((tab t ht).2.2.2 i j).1) (fun i => congrArg a ((tab t ht).2.2.2 i i).2) rfl
  --> mv : ∀ (a : ℕ → ℝ), ∀ t < k, pm (pr n t) (FA n (a ∘ Mv t)) = FA n a ∧ (Matrix.PosDef (mk n a) → Matrix.PosDef (mk n (a ∘ Mv t)))
  have e3 : ∀ a, ASk k (FA n a) = ∑ t ∈ range k, (-1 : ℝ) ^ t • FA n (a ∘ Mv t) := fun a => by
    --> a : ℕ → ℝ  ⊢ ASk k (FA n a) = ∑ t ∈ range k, (-1) ^ t • FA n (a ∘ Mv t)
    rw [sum_congr rfl (g := fun t => (-1 : ℝ) ^ t • pm (pr n (iv t)) (FA n a)) fun t ht => by
      --> t : ℕ;  ht : t ∈ range k  ⊢ (-1) ^ t • FA n (a ∘ Mv t) = (-1) ^ t • pm (pr n (iv t)) (FA n a)
      rw [← (mv a t (mem_range.1 ht)).1, pm_pm, (tab t (mem_range.1 ht)).2.2.1]; /-> ⊢ (-1) ^ t • FA n (a ∘ Mv t) = (-1) ^ t • pm id (FA n (a ∘ Mv t)) -/ rfl]
    --> ⊢ ASk k (FA n a) = ∑ t ∈ range k, (-1) ^ t • pm (pr n (iv t)) (FA n a)
    obtain rfl | rfl | rfl : k = 1 ∨ k = 2 ∨ k = 6 := by omega
    --> ⊢ ASk 1 (FA n a) = ∑ t ∈ range 1, (-1) ^ t • pm (pr n (iv t)) (FA n a)
    all_goals simp only [ASk, sum_range_succ, sum_range_zero, iv]; norm_num
    --> hk : 6 = 1 ∨ 6 = 2 ∧ 2 ≤ n ∨ 6 = 6 ∧ n = 3
    --> tab : ∀ t < 6, Bijective (pr n t) ∧ (∀ u < 6, pr n (mul6 t u) = pr n t ∘ pr n u) ∧ …;  k0 : 0 < ↑6
    --> np : ∀ (u : Cf n → ℝ) [Nice u], ∀ t < 6, Nice (pm (pr n t) u)
    --> nA : ∀ (u : Cf n → ℝ) [Nice u], Nice (ASk 6 u);  lA : Lin (ASk 6)
    --> aA : ∀ (u : Cf n → ℝ), Asym 6 (ASk 6 u)
    --> e1 : ∀ (G u : Cf n → ℝ) [Nice G] [Nice u], Asym 6 G → fp G (ASk 6 u) = ↑6 * fp G u
    --> e2 : ∀ (u v : Cf n → ℝ) [Nice u] [Nice v], wf l (ASk 6 u) (ASk 6 v) = ↑6 * wf l (ASk 6 u) v
    --> mv : ∀ (a : ℕ → ℝ), ∀ t < 6, …
    --> ⊢ pm (pr n 0) (FA n a) + -pm (pr n 1) (FA n a) + pm (pr n 2) (FA n a) + -pm (pr n 3) (FA n a) + pm (pr n 4) (FA n a) = pm (pr n 0) (FA n a) + -pm (pr n 1) (FA n a) + pm (pr n 4) (FA n a) + -pm (pr n 3) (FA n a) + pm (pr n 2) (FA n a)
    abel
  have nf := fun i hi => nice_FA (pd i hi)
  --> nf : ∀ i < m, Nice (FA n (Rnd l (o + i)))
  have nR : Nice (BL n l o m) := .sum' _ _ fun i hi => nf i (mem_range.1 hi)
  have T := ((W.comp lA fun u _ => nA u).times (k : ℝ)⁻¹).tri' 1 (fun i j => ∑ t ∈ range k, (-1) ^ t * WG l (Rnd l (o + i) ∘ Mv t) (Rnd l (o + j))) nf fun i hi j hj => by
    --> i : ℕ;  hi : i < m;  j : ℕ;  hj : j < m
    --> ⊢ ∑ t ∈ range k, (-1) ^ t * WG l (Rnd l (o + i) ∘ Mv t) (Rnd l (o + j)) = 1 i * ((↑k)⁻¹ * wf l (ASk k (FA n (Rnd l (o + i)))) (ASk k (FA n (Rnd l (o + j))))) * 1 j
    have := nf i hi; have := nf j hj
    --> this✝ : Nice (FA n (Rnd l (o + i)));  this : Nice (FA n (Rnd l (o + j)))
    rw [e2, inv_mul_cancel_left₀ k0.ne', e3]; simp only [Pi.one_apply, one_mul, mul_one]
    --> ⊢ … = wf l (∑ t ∈ range k, (-1) ^ t • FA n (Rnd l (o + i) ∘ Mv t)) (FA n (Rnd l (o + j)))
    exact ((W.l _).comb _ (fun t ht => nice_FA ((mv _ t ht).2 (pd i hi))) fun t ht _ => (wf_FA hl hd ((mv _ t ht).2 (pd i hi)) (pd j hj)).1).symm
  --> T : (↑k)⁻¹ * wf l (ASk k (∑ i ∈ range m, 1 i • FA n (Rnd l (o + i)))) (ASk k (∑ i ∈ range m, 1 i • FA n (Rnd l (o + i)))) = ∑ i ∈ range m, (∑ t ∈ range k, (-1) ^ t * WG l (Rnd l (o + i) ∘ Mv t) (Rnd l (o + i)) + 2 * ∑ j ∈ range i, ∑ t ∈ range k, (-1) ^ t * WG l (Rnd l (o + i) ∘ Mv t) (Rnd l (o + j)))
  simp only [Pi.one_apply, one_smul] at T; rw [← BL] at T
  --> T : (↑k)⁻¹ * wf l (ASk k (BL n l o m)) (ASk k (BL n l o m)) = …
  refine ⟨nA _, fun G _ => e1 G _, ?_⟩
  --> ⊢ √(wf l (ASk k (BL n l o m)) (ASk k (BL n l o m))) / ↑k ≤ Block l k o m
  unfold Block
  --> ⊢ … ≤ √((∑ i ∈ range m, ∑ t ∈ range k, (Upper l (o + i) t t (o + i) 1 + 2 * Upper l (o + i) t t o i)) / ↑k)
  rw [← sqrt_mul_self k0.le, ← sqrt_div' _ (mul_self_nonneg _), sqrt_mul_self k0.le, ← div_div, div_eq_inv_mul (wf _ _ _), T]
  --> ⊢ √((∑ i ∈ range m, (∑ t ∈ range k, (-1) ^ t * WG l (Rnd l (o + i) ∘ Mv t) (Rnd l (o + i)) + 2 * ∑ j ∈ range i, ∑ t ∈ range k, (-1) ^ t * WG l (Rnd l (o + i) ∘ Mv t) (Rnd l (o + j)))) / ↑k) ≤ …
  gcongr with i hi; rw [mem_range] at hi
  --> i : ℕ;  hi : i < m
  --> ⊢ ∑ t ∈ range k, (-1) ^ t * WG l (Rnd l (o + i) ∘ Mv t) (Rnd l (o + i)) + 2 * ∑ j ∈ range i, ∑ t ∈ range k, (-1) ^ t * WG l (Rnd l (o + i) ∘ Mv t) (Rnd l (o + j)) ≤ ∑ t ∈ range k, (Upper l (o + i) t t (o + i) 1 + 2 * Upper l (o + i) t t o i)
  rw [sum_comm, mul_sum, ← sum_add_distrib]; refine sum_le_sum fun t ht => ?_
  --> t : ℕ;  ht : t ∈ range k
  --> ⊢ … + 2 * ∑ x ∈ range i, (-1) ^ t * WG l (Rnd l (o + i) ∘ Mv t) (Rnd l (o + x)) ≤ Upper l (o + i) t t (o + i) 1 + 2 * Upper l (o + i) t t o i
  rw [mem_range] at ht
  --> ht : t < k
  have pq := fun j hj => hd ▸ (wf_FA hl hd ((mv _ t ht).2 (pd i hi)) (pd j hj)).2
  --> pq : ∀ j < m, PosQ (lDim l) (Rnd l (o + i) ∘ Mv t) (Rnd l (o + j))
  refine add_le_add ?_ (mul_le_mul_of_nonneg_left ?_ two_pos.le)
  --> ⊢ (-1) ^ t * WG l (Rnd l (o + i) ∘ Mv t) (Rnd l (o + i)) ≤ Upper l (o + i) t t (o + i) 1
  · simpa using upper_spec hl (o + i) (t := t) (by omega) t (o + i) 1 (by simpa using pq i hi)
  --> ⊢ ∑ x ∈ range i, (-1) ^ t * WG l (Rnd l (o + i) ∘ Mv t) (Rnd l (o + x)) ≤ Upper l (o + i) t t o i
  · rw [← mul_sum]; /-> ⊢ (-1) ^ t * ∑ i_1 ∈ range i, WG l (Rnd l (o + i) ∘ Mv t) (Rnd l (o + i_1)) ≤ Upper l (o + i) t t o i -/ exact upper_spec hl _ (by omega) _ _ _ fun j hj => pq j (by omega)

lemma round_le [NeZero n] {Λ : Fn n → ℝ} (hΛ : Lin Λ) {B} (B0 : 0 ≤ B) 
    (hA : ∀ m, m = l ∨ 1 < lNum l → m < nList → lDim m = n → lC m = lC l → ∀ (u : Fn n) [Nice u], |Λ u| ≤ √(wf m u u) * B) :
    |∑ i ∈ range (lRow (l + 1) - lRow l), ∑ k ∈ range (SLen (lRow l + i)), ∑ j ∈ range (ELen (lRow l + i) k), Λ (FA n (OutP n (lRow l + i) k j)) - Λ (RL n l)| ≤
      (∑ i ∈ range (lRow (l + 1) - lRow l), ∑ k ∈ range (SLen (lRow l + i)), ∑ j ∈ range (ELen (lRow l + i) k), RoundErr l (lRow l + i) k j +
        ∑ b ∈ range (lBlk (l + 1) - 1 - lBlk l), Block (bAux (lBlk l + b)) 1 (bOff (lBlk l + b)) (bOff (lBlk l + (b + 1)) - bOff (lBlk l + b))) * B := by
  classical
  have hB := hA l (.inl rfl) hl hd rfl
  --> hB : ∀ (u : Cf n → ℝ) [Nice u], |Λ u| ≤ √(wf l u u) * B
  rw [add_mul]; refine (abs_sub_le _ (∑ i ∈ range (Size l), Λ (FA n (Rnd l (Place l (Start l + i))))) _).trans (add_le_add ?_ ?_)
  swap
  --> ⊢ |∑ i ∈ range (Size l), Λ (FA n (Rnd l (Place l (Start l + i)))) - Λ (RL n l)| ≤ (∑ b ∈ range (lBlk (l + 1) - 1 - lBlk l), …) * B
  · have hn := l_sm hl hd
    --> hn : Sm n
    rw [regroup hl (fun w => Λ (FA n (Rnd l w))) fun v w a b => ?_, RL, BL, hΛ.sum' _ _ fun i hi => nice_FA (last_pd hl hd i (mem_range.1 hi)), add_sub_cancel_right, sum_mul]
    swap
    --> v w : ℕ;  a : ∀ c < 9, Rnd l w c = Rnd l v c;  b : Rnd l w 9 = -Rnd l v 9
    --> ⊢ Λ (FA n (Rnd l v)) + Λ (FA n (Rnd l w)) = 0
    · rw [FA, FA, hΛ.smul, hΛ.smul, b, show mk n (Rnd l w) = mk n (Rnd l v) from Matrix.ext fun i j => a _ (by unfold Ix; /-> i j : Fin n  ⊢ (if ↑i = ↑j then ↑i else ↑i + ↑j + 2) < 9 -/ split_ifs <;> omega),
        show zv n (fun i => Rnd l w (6 + i)) = zv n fun i => Rnd l v (6 + i) from funext fun i => congrArg zz (a _ (by omega))]; /-> ⊢ Rnd l v 9 • Λ (fa (mk n (Rnd l v)) (zv n fun i => Rnd l v (6 + i))) + -Rnd l v 9 • Λ (fa (mk n (Rnd l v)) (zv n fun i => Rnd l v (6 + i))) = 0 -/ simp
    --> ⊢ |∑ b ∈ range (lBlk (l + 1) - 1 - lBlk l), ∑ i ∈ range …, Λ (FA n (Rnd l (bOff (lBlk l + b) + i)))| ≤ ∑ i ∈ range (lBlk (l + 1) - 1 - lBlk l), Block (bAux (lBlk l + i)) 1 (bOff (lBlk l + i)) (bOff (lBlk l + (i + 1)) - bOff (lBlk l + i)) * B
    refine (abs_sum_le_sum_abs _ _).trans (sum_le_sum fun b hb => ?_)
    --> b : ℕ;  hb : b ∈ range (lBlk (l + 1) - 1 - lBlk l)
    --> ⊢ |…| ≤ Block (bAux (lBlk l + b)) 1 (bOff (lBlk l + b)) (bOff (lBlk l + (b + 1)) - bOff (lBlk l + b)) * B
    rw [mem_range] at hb
    --> hb : b < lBlk (l + 1) - 1 - lBlk l
    have pd : ∀ i < bOff (lBlk l + (b + 1)) - bOff (lBlk l + b), (mk n (Rnd l (bOff (lBlk l + b) + i))).PosDef := fun i hi => by
      --> i : ℕ;  hi : i < bOff (lBlk l + (b + 1)) - bOff (lBlk l + b)
      --> ⊢ Matrix.PosDef (mk n (Rnd l (bOff (lBlk l + b) + i)))
      have := (blocks hl).2.2 b (by omega); have := (blocks hl).2.2 (b + 1) (by omega); /-> this✝ : Base l ≤ bOff (lBlk l + b) ∧ bOff (lBlk l + b) ≤ Base (l + 1);  this : Base l ≤ bOff (lBlk l + (b + 1)) ∧ bOff (lBlk l + (b + 1)) ≤ Base (l + 1) -/ exact rnd_pd hl hd (by omega) (by omega)
    obtain ⟨x1, x2, x3, x4, x5, x6⟩ := FF.h.2.2.2.2.2.2.2.2.2.2.2.2.2.2.2.2.2.2.2.2.2.2.2.2.2.2.2.2.2.2.2.2.2.2.1 l hl b hb
    --> x1 : bAux (lBlk l + b) = l ∨ 1 < lNum l;  x2 : bAux (lBlk l + b) < nList
    --> x3 : lDim (bAux (lBlk l + b)) = lDim l;  x4 : lC (bAux (lBlk l + b)) = lC l
    --> x5 : lU (bAux (lBlk l + b)) = lU l;  x6 : lV (bAux (lBlk l + b)) = lV l
    have er : Rnd (bAux (lBlk l + b)) = Rnd l := by ext; /-> ⊢ Rnd (bAux (lBlk l + b)) x✝¹ x✝ = Rnd l x✝¹ x✝ -/ simp only [Rnd, x5, x6]
    rw [← er] at pd ⊢
    --> pd : ∀ i < …, Matrix.PosDef (mk n (Rnd (bAux (lBlk l + b)) (bOff (lBlk l + b) + i)))
    --> ⊢ |∑ i ∈ …, Λ (FA n (Rnd (bAux (lBlk l + b)) (bOff (lBlk l + b) + i)))| ≤ …
    obtain ⟨nA, -, le⟩ := block_le x2 (x3.trans hd) (.inl rfl) pd
    --> nA : Nice (ASk 1 (BL n (bAux (lBlk l + b)) (bOff (lBlk l + b)) (bOff (lBlk l + (b + 1)) - bOff (lBlk l + b))))
    --> le : √(wf (bAux (lBlk l + b)) (ASk 1 (BL n (bAux (lBlk l + b)) (bOff (lBlk l + b)) (bOff (lBlk l + (b + 1)) - bOff (lBlk l + b)))) (ASk 1 (BL n (bAux (lBlk l + b)) (bOff (lBlk l + b)) (bOff (lBlk l + (b + 1)) - bOff (lBlk l + b))))) / ↑1 ≤ Block (bAux (lBlk l + b)) 1 (bOff (lBlk l + b)) (bOff (lBlk l + (b + 1)) - bOff (lBlk l + b))
    have e : ∀ u : Fn n, ASk 1 u = u := fun u => by
      --> u : Cf n → ℝ  ⊢ ASk 1 u = u
      rw [ASk, sum_range_one, show pr n 0 = id by clear * - hn; rcases hn with rfl | rfl | rfl <;> decide, pow_zero, one_smul]; /-> ⊢ pm id u = u -/ rfl
    rw [e] at nA le; rw [Nat.cast_one, div_one] at le
    --> nA : Nice (BL n (bAux (lBlk l + b)) (bOff (lBlk l + b)) (bOff (lBlk l + (b + 1)) - bOff (lBlk l + b)))
    --> le : √(wf (bAux (lBlk l + b)) … …) ≤ …
    rw [← hΛ.sum' _ _ fun i hi => nice_FA (pd i (mem_range.1 hi)), ← BL]; /-> ⊢ |Λ (BL n (bAux (lBlk l + b)) (bOff (lBlk l + b)) …)| ≤ … -/ exact (hA _ x1 x2 (x3.trans hd) x4 _).trans (mul_le_mul_of_nonneg_right le B0)
  --> ⊢ |… - ∑ i ∈ range (Size l), Λ (FA n (Rnd l (Place l (Start l + i))))| ≤ (∑ i ∈ range (lRow (l + 1) - lRow l), …) * B
  rw [← flatten hl hd fun o => Λ (FA n (Rnd l (Place l o)))]
  --> ⊢ |… - ∑ i ∈ range (lRow (l + 1) - lRow l), ∑ k ∈ range (SLen (lRow l + i)), ∑ j ∈ range (ELen (lRow l + i) k), Λ (FA n (Rnd l (Place l (Pos (lRow l + i) k + j))))| ≤ …
  have pd := (flatten hl hd fun o => if (mk n (Rnd l (Place l o))).PosDef then 0 else 1).trans (sum_eq_zero fun i hi => if_pos (by
    --> i : ℕ;  hi : i ∈ range (Size l)  ⊢ Matrix.PosDef (mk n (Rnd l (Place l (Start l + i))))
    have := (FF.h.2.2.2.2.2.2.2.2.2.2.2.2.2.2.2.2.2.2.2.2.2.2.2.2.2.2.2.2.1 l hl).2.2.2.1 i (Nat.lt_add_right _ (mem_range.1 hi)); rw [Place, Nat.add_sub_cancel_left]; /-> this : Base l ≤ Where (Base l + i) ∧ Where (Base l + i) < Base (l + 1) ∧ Which (Where (Base l + i)) = Base l + i  ⊢ Matrix.PosDef (mk n (Rnd l (Where (Base l + i)))) -/ exact rnd_pd hl hd this.1 this.2.1))
  --> pd : (∑ i ∈ range (lRow (l + 1) - lRow l), ∑ k ∈ range (SLen (lRow l + i)), ∑ j ∈ range (ELen (lRow l + i) k), if Matrix.PosDef (mk n (Rnd l (Place l (Pos (lRow l + i) k + j)))) then 0 else 1) = 0
  simp only [sum_eq_zero_iff, mem_range, ite_eq_left_iff, one_ne_zero, imp_false, not_not] at pd
  --> pd : ∀ i < lRow (l + 1) - lRow l, ∀ i_1 < SLen (lRow l + i), ∀ i_2 < ELen (lRow l + i) i_1, Matrix.PosDef (mk n (Rnd l (Place l (Pos (lRow l + i) i_1 + i_2))))
  refine abs_sum_sub fun i hi => abs_sum_sub fun k hk => abs_sum_sub fun j hj => ?_
  --> i : ℕ;  hi : i < lRow (l + 1) - lRow l;  k : ℕ;  hk : k < SLen (lRow l + i);  j : ℕ
  --> hj : j < ELen (lRow l + i) k
  --> ⊢ |Λ (FA n (OutP n (lRow l + i) k j)) - …| ≤ RoundErr l (lRow l + i) k j * B
  have q := pd i hi k hk j hj
  --> q : Matrix.PosDef (mk n (Rnd l (Place l (Pos (lRow l + i) k + j))))
  have p := (outP_eq (l_sm hl hd) (row_F hl hd hi) k j).2 ((row_out (l_sm hl hd) (row_F hl hd hi) one_pos 0).1 k hk j hj)
  --> p : Matrix.PosDef (mk n (OutP n (lRow l + i) k j))
  have := nice_FA p; have := nice_FA q
  --> this✝ : Nice (FA n (OutP n (lRow l + i) k j))
  --> this : Nice (FA n (Rnd l (Place l (Pos (lRow l + i) k + j))))
  rw [← hΛ.sub]; refine (hB _).trans_eq ?_
  --> ⊢ √(wf l (FA n (OutP n (lRow l + i) k j) - FA n …) (FA n (OutP n (lRow l + i) k j) - FA n (Rnd l (Place l (Pos (lRow l + i) k + j))))) * B = RoundErr l (lRow l + i) k j * B
  rw [(wf_bil hl hd).sub2, (wf_FA hl hd p p).1, (wf_FA hl hd p q).1, (wf_FA hl hd q q).1]; subst hd; rfl

omit hd in
lemma listErr_eq : ListErr l = ∑ i ∈ range (lRow (l + 1) - lRow l), RowErr l (lRow l + i) +
    ∑ b ∈ range (lBlk (l + 1) - 1 - lBlk l), Block (bAux (lBlk l + b)) 1 (bOff (lBlk l + b)) (bOff (lBlk l + (b + 1)) - bOff (lBlk l + b)) := by
  rw [ListErr, if_neg (by omega), add_left_inj]; /-> ⊢ ∑ i ∈ range (lRow (l + 1) - lRow l), RowErrs l i = ∑ i ∈ range (lRow (l + 1) - lRow l), RowErr l (lRow l + i) -/ exact sum_congr rfl fun i hi => by rw [RowErrs, if_neg (by omega), if_pos (mem_range.1 hi)]

theorem list_err [NeZero n] (G : Fn n) [Nice G] : |∑ i ∈ range (lRow (l + 1) - lRow l), EF G (lRow l + i) - fp G (RL n l)| ≤ ListErr l * nn (lC l) G := by
  rw [listErr_eq hl]; simp only [RowErr, sum_add_distrib]; rw [add_assoc, add_mul]
  refine (abs_sub_le _ _ _).trans (add_le_add (abs_sum_sub fun i hi => ?_) (round_le hl hd (fp_lin G) (nn_nonneg _ _) fun m _ a b c u _ => c ▸ fp_wf a b G u))
  --> i : ℕ;  hi : i < lRow (l + 1) - lRow l
  --> ⊢ |EF G (lRow l + i) - ∑ k ∈ range (SLen (lRow l + i)), ∑ j ∈ range (ELen (lRow l + i) k), fp G (FA n (OutP n (lRow l + i) k j))| ≤ (∑ x ∈ range (SLen (lRow l + i)), if xOp (lRow l + i) = 0 then 0 else |xC (lRow l + i) * Src (lRow l + i) x 0 9| * if xOp (lRow l + i) = 1 then KinErr (lRow l + i) x / √(lC l) else 2 * CouErr (lRow l + i) x) * nn (lC l) G
  simpa only [← (outP_eq (l_sm hl hd) (row_F hl hd hi) _ _).1, fp_pm (pc_bij _ _), nn_pm (pc_bij _ _), EF] using
    (row_out (l_sm hl hd) (row_F hl hd hi) (FF.h.2.2.2.2.2.2.2.2.1 l hl).2.2.1 (pm (pcF n (xD (lRow l + i))) G)).2

omit hd in
lemma listErr_nonneg : 0 ≤ ListErr l := by rw [listErr_eq hl]; unfold Block RowErr RoundErr KinErr CouErr; positivity
omit hd in
lemma bound_nonneg : 0 ≤ Bound l := by have := listErr_nonneg hl; rw [Bound, if_neg (by omega)]; unfold Block; /-> this : 0 ≤ ListErr l  ⊢ 0 ≤ if lMode l = 0 then 0 else ListErr l + √((∑ i ∈ range (Left l), ∑ t ∈ range (lPerm l), (Upper l (Last l + i) t t (Last l + i) 1 + 2 * Upper l (Last l + i) t t (Last l) i)) / ↑(lPerm l)) -/ positivity

theorem list_bound [NeZero n] (md : lMode l ≠ 0) (G : Fn n) [Nice G] (as : Asym (lPerm l) G) : |∑ i ∈ range (lRow (l + 1) - lRow l), EF G (lRow l + i)| ≤ Bound l * nn (lC l) G := by
  rw [Bound, if_neg (by omega), if_neg md, add_mul]
  --> ⊢ … ≤ ListErr l * nn (lC l) G + Block l (lPerm l) (Last l) (Left l) * nn (lC l) G
  refine le_trans (by simpa using abs_sub_le _ (fp G (RL n l)) 0) (add_le_add (list_err hl hd G) (?_ : |fp G (RL n l)| ≤ _))
  --> ⊢ |fp G (RL n l)| ≤ Block l (lPerm l) (Last l) (Left l) * nn (lC l) G
  have hk := (FF.h.2.2.2.2.2.2.2.2.1 l hl).2.2.2.2.2.2.2.2
  --> hk : lPerm l = 1 ∨ lPerm l = 2 ∧ 2 ≤ lDim l ∨ lPerm l = 6 ∧ lDim l = 3
  obtain ⟨_, e, le⟩ := block_le hl hd (hd ▸ hk) (last_pd hl hd)
  --> left✝ : Nice (ASk (lPerm l) (BL n l (Last l) (Left l)))
  --> e : ∀ (G : Cf n → ℝ) [Nice G], Asym (lPerm l) G → fp G (ASk (lPerm l) (BL n l (Last l) (Left l))) = ↑(lPerm l) * fp G (BL n l (Last l) (Left l))
  --> le : √(wf l (ASk (lPerm l) (BL n l (Last l) (Left l))) (ASk (lPerm l) (BL n l (Last l) (Left l)))) / ↑(lPerm l) ≤ Block l (lPerm l) (Last l) (Left l)
  have k0 : (0 : ℝ) < lPerm l := by norm_cast; /-> ⊢ 0 < lPerm l -/ omega
  have B := fp_wf hl hd G (ASk (lPerm l) (BL n l (Last l) (Left l)))
  --> B : |fp G (ASk (lPerm l) (BL n l (Last l) (Left l)))| ≤ √(wf l (ASk (lPerm l) (BL n l (Last l) (Left l))) (ASk (lPerm l) (BL n l (Last l) (Left l)))) * nn (lC l) G
  rw [e G as, abs_mul, abs_of_pos k0, ← le_div_iff₀' k0, ← div_mul_eq_mul_div] at B
  --> B : |fp G (BL n l (Last l) (Left l))| ≤ … / ↑(lPerm l) * nn (lC l) G
  exact B.trans (mul_le_mul_of_nonneg_right le (nn_nonneg _ _))

omit hl hd in
lemma pc_id (G : Fn (n + 1)) : pm (pcF (n + 1) n) G = G := by
  rw [show pcF (n + 1) n = id from funext fun i => by simp only [pcF, rs, show pc (n + 1) n i = i by unfold pc; split_ifs <;> omega, i.2, dite_true]; rfl]; /-> ⊢ pm id G = G -/ rfl

omit hd in
theorem cross_spec (hd : lDim l = 2) (hm : m < nList) (dm : lDim m = 2) (r1 : lRow (l + 1) = lRow l + 1) (n1 : lNum l = 1) (w1 : lHeat (16 * l + 1) = 14073748835532800)
    (eu : lU m = lU l) (ev : lV m = lV l) (o : xOp (lRow l) = 0) (d : xD (lRow l) = 1) (c : xC (lRow l) = 1) (s) : (-1) ^ s * fp (XF 2 (lRow l)) (RL 2 m) ≤
    ∑ i ∈ range (Left m), (Upper l (Last m + i) 0 s (Last l) (Left l) + ListErr l * √(Numerics.Exact l (Last m + i) 0 (Last m + i))) := by
  have W := wf_bil hl hd
  --> W : Bil (wf l)
  have w : ∀ u v : Fn 2, wf l u v = (cP 2)⁻¹ * ip u v := by simp [wf, wt, n1, HeatW, HeatS, w1, (FF.h.2.2.2.2.2.2.2.2.1 l hl).2.2.2.2.2.2.2.1, Ex2_zero, ip]
  have er : Rnd m = Rnd l := by ext; /-> ⊢ Rnd m x✝¹ x✝ = Rnd l x✝¹ x✝ -/ simp only [Rnd, eu, ev]
  have pd := fun i hi => er ▸ last_pd hm dm i hi
  --> pd : ∀ i < Left m, Matrix.PosDef (mk 2 (Rnd l (Last m + i)))
  have rF : RowF 2 (lRow l) := row_F hl hd (i := 0) (by omega)
  obtain ⟨nX, po, eX⟩ := row_plain sm2 rF o
  --> nX : Nice (XF 2 (lRow l))
  --> po : ∀ k < SLen (lRow l), ∀ (j : ℕ), Matrix.PosDef (mk 2 (Out (lRow l) k j))
  --> eX : xC (lRow l) • HT (XF 2 (lRow l)) = ∑ k ∈ range (SLen (lRow l)), ∑ j ∈ range (ELen (lRow l) k), FA 2 (Out (lRow l) k j)
  have m0 : Mv 0 = id := funext fun c => by
    --> c : ℕ  ⊢ Mv 0 c = id c
    by_cases h : c < 9
    --> h : c < 9
    · revert c; /-> c : xC (lRow l) = 1  ⊢ ∀ c < 9, Mv 0 c = id c -/ decide
    --> h : ¬c < 9
    · simp only [Mv, Move, id]; /-> ⊢ (if c = 0 then Prm 0 0 else if c = 1 then Prm 0 1 else if c = 2 then Prm 0 2 else if c = 3 then Ix (Prm 0 0) (Prm 0 1) else if c = 4 then Ix (Prm 0 0) (Prm 0 2) else if c = 5 then Ix (Prm 0 1) (Prm 0 2) else if c = 6 then 6 + Prm 0 0 else if c = 7 then 6 + Prm 0 1 else if c = 8 then 6 + Prm 0 2 else c) = c -/ split_ifs <;> omega
  rw [RL, BL, er, (fp_lin _).sum' _ _ fun i hi => nice_FA (pd i (mem_range.1 hi)), mul_sum]
  --> ⊢ ∑ i ∈ range (Left m), (-1) ^ s * fp (XF 2 (lRow l)) (FA 2 (Rnd l (Last m + i))) ≤ …
  refine sum_le_sum fun i hi => ?_
  --> i : ℕ;  hi : i ∈ range (Left m)
  --> ⊢ (-1) ^ s * fp (XF 2 (lRow l)) (FA 2 (Rnd l (Last m + i))) ≤ Upper l (Last m + i) 0 s (Last l) (Left l) + ListErr l * √(Numerics.Exact l (Last m + i) 0 (Last m + i))
  replace pd := pd i (mem_range.1 hi)
  --> pd : Matrix.PosDef (mk 2 (Rnd l (Last m + i)))
  have := nice_FA pd
  --> this : Nice (FA 2 (Rnd l (Last m + i)))
  have U := upper_spec hl (Last m + i) (t := 0) (by norm_num) s (Last l) (Left l) fun j hj => by rw [m0, hd]; /-> j : ℕ;  hj : j < Left l  ⊢ PosQ 2 (Rnd l (Last m + i) ∘ id) (Rnd l (Last l + j)) -/ exact (wf_FA hl hd pd (last_pd hl hd j hj)).2
  --> U : (-1) ^ s * ∑ j ∈ range (Left l), WG l (Rnd l (Last m + i) ∘ Mv 0) (Rnd l (Last l + j)) ≤ Upper l (Last m + i) 0 s (Last l) (Left l)
  have R := round_le hl hd (W.r (FA 2 (Rnd l (Last m + i)))) (B := √(Numerics.Exact l (Last m + i) 0 (Last m + i))) (sqrt_nonneg _) fun k e _ _ _ u _ => by
    --> k : ℕ;  e : k = l ∨ 1 < lNum l;  x✝³ : k < nList;  x✝² : lDim k = 2;  x✝¹ : lC k = lC l;  u : Cf 2 → ℝ
    --> x✝ : Nice u
    --> ⊢ |wf l (FA 2 (Rnd l (Last m + i))) u| ≤ √(wf k u u) * √(Numerics.Exact l (Last m + i) 0 (Last m + i))
    rw [show k = l by omega, exact_eq hl, m0, comp_id, ← (wf_FA hl hd pd pd).1, mul_comm]
    --> ⊢ … ≤ √(wf l (FA 2 (Rnd l (Last m + i))) (FA 2 (Rnd l (Last m + i)))) * √(wf l u u)
    exact W.cs (fun f _ => by rw [w]; exact mul_nonneg (inv_pos.2 (cP_pos 2)).le (ip_self f)) _ _
  have eo := fun k j => (outP_eq sm2 rF k j).1
  --> eo : ∀ (k j : ℕ), pm (pcF 2 (xD (lRow l))) (FA 2 (OutP 2 (lRow l) k j)) = FA 2 (Out (lRow l) k j)
  simp only [d, pc_id] at eo
  --> eo : ∀ (k j : ℕ), FA 2 (OutP 2 (lRow l) k j) = FA 2 (Out (lRow l) k j)
  rw [RL, BL, (W.r _).sum' _ _ fun j hj => nice_FA (last_pd hl hd j (mem_range.1 hj)), sum_congr rfl fun j hj => (wf_FA hl hd pd (last_pd hl hd j (mem_range.1 hj))).1] at R
  have nf := fun k hk j => nice_FA (po k (mem_range.1 hk) j)
  --> nf : ∀ k ∈ range (SLen (lRow l)), ∀ (j : ℕ), Nice (FA 2 (Out (lRow l) k j))
  rw [c, one_smul] at eX
  --> eX : HT (XF 2 (lRow l)) = ∑ k ∈ range (SLen (lRow l)), ∑ j ∈ range (ELen (lRow l) k), FA 2 (Out (lRow l) k j)
  rw [fp, div_eq_inv_mul, ip_comm, ← w, eX, (W.r _).sum' _ _ fun k hk => Nice.sum (h := nf k hk) _ _, sum_congr rfl fun k hk => (W.r _).sum (hg := nf k hk) _ _,
    listErr_eq hl]
  --> ⊢ (-1) ^ s * ∑ k ∈ range (SLen (lRow l)), ∑ i_1 ∈ range (ELen (lRow l) k), wf l (FA 2 (Rnd l (Last m + i))) (FA 2 (Out (lRow l) k i_1)) ≤ … + (∑ i ∈ range (lRow (l + 1) - lRow l), RowErr l (lRow l + i) + ∑ b ∈ range (lBlk (l + 1) - 1 - lBlk l), Block (bAux (lBlk l + b)) 1 (bOff (lBlk l + b)) (bOff (lBlk l + (b + 1)) - bOff (lBlk l + b))) * …
  simp only [r1, Nat.add_sub_cancel_left, sum_range_one, add_zero, eo, RowErr, o, if_true, zero_add, m0, comp_id] at R U ⊢
  --> U : (-1) ^ s * ∑ x ∈ range (Left l), WG l (Rnd l (Last m + i)) (Rnd l (Last l + x)) ≤ …
  --> ⊢ … ≤ … + (∑ x ∈ range (SLen (lRow l)), ∑ x_1 ∈ range (ELen (lRow l) x), RoundErr l (lRow l) x x_1 + …) * …
  rw [abs_le] at R; rcases neg_one_pow_eq_or ℝ s with h | h <;> rw [h] at U ⊢ <;> linarith
end SiO
end

set_option maxRecDepth 10000
set_option maxHeartbeats 800000
set_option synthInstance.maxSize 4000
set_option autoImplicit false
noncomputable section
namespace SiO
open MeasureTheory Real Finset Function Filter Topology
open Numerics
variable {n : ℕ}

def row (l k : ℕ) : Row × ℤ := dec (l % 16) (Key (64 * l + k))
def rows (l : ℕ) : List (Row × ℤ) := (List.range (TLen l)).map (row l)
def erow (e : ℕ) : Row × ℤ := dec (EKey e / 524288 % 4) (EKey e)
lemma ls_range (f : Row → ℝ) (g : ℕ → Row × ℤ) (n) : ls f ((List.range n).map g) = ∑ k ∈ range n, (g k).2 * f (g k).1 := by rw [ls, List.map_map]; /-> ⊢ (List.map ((fun r => ↑r.2 * f r.1) ∘ g) (List.range n)).sum = ∑ k ∈ range n, ↑(g k).2 * f (g k).1 -/ rfl
lemma coef_eq (S K) : ((dec S K).2 : ℝ) = Coef K := by simp only [dec, Coef, Int.cast_sub, Int.cast_natCast, Int.cast_ofNat]

def WF (r : Row) : Prop := r.p < 3 ∧ r.f < 3 ∧ r.g < 3 ∧ r.q < 4 ∧ r.i < 4 ∧ r.j < 4 ∧ (r.q < 3 ∨ r.ty = 3 ∨ r.ty = 5 ∨ r.ty = 13) ∧
  (r.i ≠ r.j ∨ r.ty < 2 ∨ r.ty = 3 ∨ r.ty = 6 ∨ 16 ≤ r.ty)
instance (r) : Decidable (WF r) := by unfold WF; /-> ⊢ Decidable (r.p < 3 ∧ r.f < 3 ∧ r.g < 3 ∧ r.q < 4 ∧ r.i < 4 ∧ r.j < 4 ∧ (r.q < 3 ∨ r.ty = 3 ∨ r.ty = 5 ∨ r.ty = 13) ∧ (r.i ≠ r.j ∨ r.ty < 2 ∨ r.ty = 3 ∨ r.ty = 6 ∨ 16 ≤ r.ty)) -/ infer_instance
def tdim (t : ℕ) : ℕ := if t < 3 then 0 else if t < 6 then 1 else if t < 13 then 2 else if t < 15 then 3 else if t = 15 then 4 else t - 15
lemma tab_wf : ∀ l < 52, ∀ k < TLen l, WF (row l k).1 ∧ tdim (row l k).1.ty = dim (l % 16) := by decide +kernel
lemma tab_same : same (raw.map fun r => ori r.2) (((List.range 16).flatMap rows).filter fun r => r.1.ty < 16) := by decide +kernel
lemma tab_en : EnOK (rows 0) (([3, 5, 6, 9, 10, 12].flatMap rows).filter fun r => r.1.ty < 16) ((List.range nEn).map erow) := by decide +kernel

lemma pm_one (σ : Fin 1 → Fin 1) (G : Fn 1) : pm σ G = G := by rw [Subsingleton.elim σ id]; rfl
lemma os_sum (i : Fin 4) (f : ℕ → ℝ) : (∑ m ∈ range 3, if i.1 < 3 ∨ m = 2 then f m else 0) = ∑ m ∈ os i, f (om m) := by
  fin_cases i <;> simp [os, osl, om, sum_range_succ, add_assoc]
lemma om_lt (m) : om m < 3 := by unfold om; omega
lemma ls_real (C : Ctx) (G U l) : ls (C.sem G U) (List.filter (fun r => r.1.ty < 16) l) = ls (C.sem G U) l := by
  rw [ls_filter _ fun r => r.ty < 16]; congr 1; ext r; split_ifs with h
  --> r : Row;  h : decide (r.ty < 16) = true  ⊢ C.sem G U r = C.sem G U r
  · rfl
  --> r : Row;  h : ¬decide (r.ty < 16) = true  ⊢ 0 = C.sem G U r
  obtain ⟨k, e⟩ : ∃ k, r.ty = k + 16 := ⟨r.ty - 16, by simp at h; /-> h : 16 ≤ r.ty  ⊢ r.ty = r.ty - 16 + 16 -/ omega⟩
  rw [Ctx.sem, e]; /-> ⊢ 0 = C.Fun (k + 16) r.p r.f r.q r.g (fun n => pm (pcF n r.d) (G r.S n)) (uu U r.i r.j) -/ rfl

lemma nn_cp' (A B : Fn 2) [Nice A] [Nice B] : nn 12 (cp A B) ≤ √(kin 0 A A * ip B B + (kin 0 B B + 12 * ip B B) * ip A A) := by
  have K : ∀ (A B : Fn 2) [Nice A] [Nice B], kin 0 (cp A B) (cp A B) ≤ kin 0 A A * ip B B := fun A B _ _ => by
    --> ⊢ kin 0 (cp A B) (cp A B) ≤ kin 0 A A * ip B B
    have : ∀ c, DD 0 c (cp A B) = cp (DD 0 c A) B := fun c => by
      --> c : Fin 3  ⊢ DD 0 c (cp A B) = cp (DD 0 c A) B
      rw [DD, cp, Spl.pd_mar, (sub_sl 2).hj, cp]; congr 1; ext x
      --> x : Cf (2 + 1)  ⊢ pd (Pi.single (Fin.succAbove 2 0) (ee c)) (t3 A B) x = t3 (DD 0 c A) B x
      obtain ⟨a, ha⟩ := cur2 A
      --> a : Space → Space → ℝ;  ha : ∀ (x : Cf 2), A x = a (x 0) (x 1)
      simp only [DD, pd, t3, ha, Pi.add_apply, Pi.smul_apply]; simp [Fin.succAbove]
    simp only [kin, this, sum_mul]; exact sum_le_sum fun _ _ => cp_le _ _
  have K1 : kin 1 (tr (cp B A)) (tr (cp B A)) ≤ _ := (kin_pm tr_bij 0 _ _).trans_le (K B A)
  --> K1 : kin 1 (tr (cp B A)) (tr (cp B A)) ≤ kin 0 B B * ip A A
  rw [cp_tr] at K1; rw [nn, kt, Fin.sum_univ_two]
  --> K1 : kin 1 (cp A B) (cp A B) ≤ kin 0 B B * ip A A
  --> ⊢ √(kin 0 (cp A B) (cp A B) + kin 1 (cp A B) (cp A B) + 12 * ip (cp A B) (cp A B)) ≤ …
  exact sqrt_le_sqrt (by linarith [K A B, cp_le A B])

variable [FF]
def CC : Ctx := ⟨OO, dReal 0, fun f => dReal (1 + f)⟩
lemma CC_orb : CC.toOrb = OO := rfl
def UU (S : ℕ) : Fn 2 := I2 (2 * uItem S)
def AA (S : ℕ) : Fn 2 := OO.QQ (hs S 2 0) (hs S 2 1) (UU S)
instance (S) : Nice (UU S) := by unfold UU; /-> ⊢ Nice (I2 (2 * uItem S)) -/ infer_instance
instance (S) : Nice (AA S) := by unfold AA; /-> ⊢ Nice (OO.QQ (hs S 2 0) (hs S 2 1) (UU S)) -/ infer_instance
lemma I2_ur (i j) : I2 (Ur i j) = uu UU i j := by unfold Ur uu; split_ifs; /-> h✝ : i < j  ⊢ I2 (2 * uItem (2 ^ i + 2 ^ j)) = UU (2 ^ i + 2 ^ j) -/ exacts [rfl, I2_Tr _]
lemma ar_ur {i j} (hi : i < 4) (hj : j < 4) (e : i ≠ j) : Ar (Ur i j) = 2 := by
  have := FF.h.2.2.2.2.2.2.2.2.2.2.2.2.2.1 (2 ^ i + 2 ^ j) (by revert j; revert i; /-> ⊢ ∀ {i : ℕ}, i < 4 → ∀ {j : ℕ}, j < 4 → i ≠ j → 2 ^ i + 2 ^ j < 16 -/ decide)
  --> this : Ar (2 * uItem (2 ^ i + 2 ^ j)) = 2
  unfold Ur; split_ifs; /-> h✝ : i < j  ⊢ Ar (2 * uItem (2 ^ i + 2 ^ j)) = 2 -/ exacts [this, Ar_Tr.2 this]
lemma uu_AA {i j : Fin 4} (e : i ≠ j) : uu AA i j = OO.QQ i j (uu UU i j) := by
  have : hs (2 ^ i.1 + 2 ^ j.1) 2 = if i.1 < j then ![i, j] else ![j, i] := by revert i j; /-> ⊢ ∀ {i j : Fin 4}, i ≠ j → hs (2 ^ ↑i + 2 ^ ↑j) 2 = if ↑i < ↑j then ![i, j] else ![j, i] -/ decide +kernel
  simp only [uu, AA, this]; split_ifs; /-> h✝ : ↑i < ↑j  ⊢ OO.QQ (![i, j] 0) (![i, j] 1) (UU (2 ^ ↑i + 2 ^ ↑j)) = OO.QQ i j (UU (2 ^ ↑i + 2 ^ ↑j)) -/ exacts [rfl, OO.QQ_tr ..]
lemma skew_UU : Skew UU := fun S h => by
  --> ⊢ tr (UU S) = -UU S
  obtain ⟨e, m⟩ := FF.h.2.2.2.2.2.2.2.2.2.2.2.2.2.2.1 S (by omega)
  --> e : Len (2 * uItem S) % 2 = 0
  --> m : ∀ i < Len (2 * uItem S) / 2, Mirror (2 * uItem S) i (Len (2 * uItem S) / 2 + i) = 1
  have a := FF.h.2.2.2.2.2.2.2.2.2.2.2.2.2.1 S (by omega)
  --> a : Ar (2 * uItem S) = 2
  ext x; simp only [UU, tr, pm, Pi.neg_apply, I2_ap a, it, Matrix.cons_val]; generalize 2 * uItem S = r at *
  --> x : Cf 2;  r : ℕ;  e : Len r % 2 = 0;  m : ∀ i < Len r / 2, Mirror r i (Len r / 2 + i) = 1
  --> a : Ar r = 2
  --> ⊢ ∑ i ∈ range (Len r), Co r i * g2f (At r i 1) (At r i 2) (At r i 3) (At r i 4) (At r i 5) (x 1) (x 0) = -∑ i ∈ range (Len r), Co r i * g2f (At r i 1) (At r i 2) (At r i 3) (At r i 4) (At r i 5) (x 0) (x 1)
  rw [show Len r = Len r / 2 + Len r / 2 by omega]; simp only [sum_range_add, ← sum_add_distrib, ← sum_neg_distrib]
  refine sum_congr rfl fun i hi => ?_
  --> i : ℕ;  hi : i ∈ range (Len r / 2)
  --> ⊢ … + Co r (Len r / 2 + i) * g2f (At r (Len r / 2 + i) 1) (At r (Len r / 2 + i) 2) (At r (Len r / 2 + i) 3) (At r (Len r / 2 + i) 4) (At r (Len r / 2 + i) 5) (x 1) (x 0) = -(… + Co r (Len r / 2 + i) * g2f (At r (Len r / 2 + i) 1) (At r (Len r / 2 + i) 2) (At r (Len r / 2 + i) 3) (At r (Len r / 2 + i) 4) (At r (Len r / 2 + i) 5) (x 0) (x 1))
  have s : ∀ a o b m n x y, g2f a o b m n x y = g2f b o a n m y x := fun a o b m n x y => by simp only [g2f, Numerics.Con]; congr 1; /-> a o b m n : ℝ;  x y : Space  ⊢ (long) -/ ring
  simp only [flag.1 (m i (mem_range.1 hi)), s (At r i 3)]; /-> ⊢ … + -Co r i * … = -(Co r i * g2f (At r i 1) (At r i 2) (At r i 3) (At r i 4) (At r i 5) (x 0) (x 1) + -Co r i * g2f (At r i 1) (At r i 2) (At r i 3) (At r i 4) (At r i 5) (x 1) (x 0)) -/ ring
lemma skew_AA : Skew AA := fun S h => by
  --> ⊢ tr (AA S) = -AA S
  rw [AA, OO.QQ_tr, skew_UU S h]; simp only [Orb.QQ, (OO.Pr_lin _ _ _).neg]
  --> ⊢ -OO.Pr 0 (hs S 2 1) none (OO.Pr 1 (hs S 2 0) none (UU S)) = -OO.Pr 0 (hs S 2 0) none (OO.Pr 1 (hs S 2 1) none (UU S))
  have : os (hs S 2 1) = os (hs S 2 0) := by rcases h with rfl | rfl | rfl <;> decide
  simp only [Orb.Pr, this]
lemma asym_of {S} {A : Fn 2} (hS : S < 16) (d : dim S = 2) (h : S = 3 ∨ S = 5 ∨ S = 6 → tr A = -A) : Asym (np S) A := fun t ht => by
  --> ⊢ pm (pr 2 t) A = (-1) ^ t • A
  obtain rfl | ⟨rfl, s⟩ : t = 0 ∨ t = 1 ∧ (S = 3 ∨ S = 5 ∨ S = 6) := by clear h; revert t; revert S; /-> ⊢ ∀ {S : ℕ}, S < 16 → dim S = 2 → ∀ t < np S, t = 0 ∨ t = 1 ∧ (S = 3 ∨ S = 5 ∨ S = 6) -/ decide
  --> ⊢ pm (pr 2 0) A = (-1) ^ 0 • A
  · rw [show pr 2 0 = id by decide, pow_zero, one_smul]; rfl
  --> ⊢ pm (pr 2 1) A = (-1) ^ 1 • A
  · rw [show pr 2 1 = ![1, 0] by decide, pow_one, neg_one_smul]; /-> ⊢ pm ![1, 0] A = -A -/ exact h s
lemma good_AA (S) (hS : S < 16) (d : dim S = 2) : CC.Good S (AA S) :=
  ⟨asym_of hS d (skew_AA S), Fin.forall_fin_two.2 ⟨OO.Qs_Pr _ _ _, by rw [AA, Orb.QQ, OO.Pr_comm (by decide)]; /-> ⊢ CC.Qs 1 (hs S 2 1) (OO.Pr 1 (hs S 2 1) none (OO.Pr 0 (hs S 2 0) none (UU S))) -/ exact OO.Qs_Pr _ _ _⟩⟩

section shapes
variable {x k d a : ℕ} {c e : ℝ}
lemma single1 (h : Single x k 1 d c a = 1) : Ar a = 1 ∧ ∀ G : Fn 1, EF G x = c * opf k G (f1 (I1 a)) := by
  obtain ⟨r, A, B, p⟩ := flag.1 h
  --> r : IsRow x k 1 d c = 1;  A : xA x = a;  B : xB x = 2;  p : Ar a = 1
  refine ⟨p, fun G => ?_⟩; simp only [EF, XF, flag.1 r, pm_one]; congr 2; ext v; /-> G : Cf 1 → ℝ;  v : Cf 1  ⊢ (if True then Phi 1 x else (sl (Fin.last 1)).sw.mar (Phi (1 + 1) x)) v = f1 (I1 a) v -/ simp [Phi, A, B, it_one, I1_ap p, vx, f1]
lemma single2 (h : Single x k 2 d c a = 1) : Ar a = 2 ∧ ∀ G : Fn 2, EF G x = c * opf k (pm (pcF 2 d) G) (I2 a) := by
  obtain ⟨r, A, B, p⟩ := flag.1 h
  --> r : IsRow x k 2 d c = 1;  A : xA x = a;  B : xB x = 2;  p : Ar a = 2
  refine ⟨p, fun G => ?_⟩; simp only [EF, XF, flag.1 r]; congr 2; ext v; /-> G : Cf 2 → ℝ;  v : Cf 2  ⊢ (if True then Phi 2 x else (sl (Fin.last 2)).sw.mar (Phi (2 + 1) x)) v = I2 a v -/ simp [Phi, A, B, it_one, I2_ap p, vx]
lemma it_tr1 {r} (h : Ar (Tr r) = 1) (x y) : it r x y = I1 (Tr r) y := by rw [← it_Tr, I1_ap h]
lemma tensor (h : Tensor x k d c = 1) : Ar (xA x) = 1 ∧ Ar (Tr (xB x)) = 1 ∧ ∀ G : Fn 2, EF G x = c * opf k (pm (pcF 2 d) G) (tp (I1 (xA x)) (I1 (Tr (xB x)))) := by
  obtain ⟨r, A, B⟩ := flag.1 h
  --> r : IsRow x k 2 d c = 1;  A : Ar (xA x) = 1;  B : Ar (Tr (xB x)) = 1
  refine ⟨A, B, fun G => ?_⟩; simp only [EF, XF, flag.1 r]; congr 2; ext v; /-> G : Cf 2 → ℝ;  v : Cf 2  ⊢ (if True then Phi 2 x else (sl (Fin.last 2)).sw.mar (Phi (2 + 1) x)) v = tp (I1 (xA x)) (I1 (Tr (xB x))) v -/ simp [Phi, I1_ap A, it_tr1 B, vx, tp]
lemma contr (h : Contr x c = 1) : Ar (xA x) = 2 ∧ Ar (Tr (xB x)) = 1 ∧ XF 1 x = f1 ((sl 0).con (I2 (xA x)) (f1 (I1 (Tr (xB x))))) ∧ ∀ G : Fn 1, EF G x = c * ip G (XF 1 x) := by
  obtain ⟨r, A, B⟩ := flag.1 h
  --> r : IsRow x 0 2 0 c = 1;  A : Ar (xA x) = 2;  B : Ar (Tr (xB x)) = 1
  refine ⟨A, B, ?_, fun G => by simp only [EF, flag.1 r, pm_one]; /-> G : Cf 1 → ℝ  ⊢ c * opf 0 G (XF 1 x) = c * ip G (XF 1 x) -/ rfl⟩
  --> ⊢ XF 1 x = f1 ((sl 0).con (I2 (xA x)) (f1 (I1 (Tr (xB x)))))
  ext v; rw [XF, if_neg (by simp [flag.1 r]), Spl.mar, ← int_f1]; simp only [Phi, it_tr1 B, f1, Spl.con, I2_ap A]; /-> v : Cf 1  ⊢ ∫ (x_1 : Cf 1), it (xA x) (vx ((sl (Fin.last 1)).sw.j v (x_1 0)) 0) (vx ((sl (Fin.last 1)).sw.j v (x_1 0)) (1 + 1 - 1)) * I1 (Tr (xB x)) (vx ((sl (Fin.last 1)).sw.j v (x_1 0)) (1 + 1 - 1)) = ∫ (z : Cf 1), it (xA x) ((sl 0).j (v 0) z 0) ((sl 0).j (v 0) z 1) * I1 (Tr (xB x)) (z 0) -/ rfl
lemma both11 (h : Both x 0 1 d c 1 1 = 1) : Ar (xA x) = 1 ∧ ∀ G : Fn 1, EF G x = c * ip G (vm (I1 (xA x)) (f1 (I1 (xB x)))) := by
  obtain ⟨r, A, B⟩ := flag.1 h
  --> r : IsRow x 0 1 d c = 1;  A : Ar (xA x) = 1;  B : Ar (xB x) = 1
  refine ⟨A, fun G => ?_⟩; simp only [EF, XF, flag.1 r, pm_one, opf, if_true]; congr 2; ext v; /-> G : Cf 1 → ℝ;  v : Cf 1  ⊢ Phi 1 x v = vm (I1 (xA x)) (f1 (I1 (xB x))) v -/ simp [Phi, I1_ap A, I1_ap B, vx, vm, f1]
lemma both12 (h : Both x 0 2 d c 1 2 = 1) : Ar (xA x) = 1 ∧ Ar (xB x) = 2 ∧ ∀ G : Fn 2, EF G x = c * ip (pm (pcF 2 d) G) (vm (I1 (xA x)) (I2 (xB x))) := by
  obtain ⟨r, A, B⟩ := flag.1 h
  --> r : IsRow x 0 2 d c = 1;  A : Ar (xA x) = 1;  B : Ar (xB x) = 2
  refine ⟨A, B, fun G => ?_⟩; simp only [EF, XF, flag.1 r, opf, if_true]; congr 2; ext v; /-> G : Cf 2 → ℝ;  v : Cf 2  ⊢ Phi 2 x v = vm (I1 (xA x)) (I2 (xB x)) v -/ simp [Phi, I1_ap A, I2_ap B, vx, vm]
lemma both22 (h : Both x 0 3 d c 2 2 = 1) : Ar (xA x) = 2 ∧ Ar (xB x) = 2 ∧ XF 2 x = cp (I2 (xA x)) (I2 (xB x)) ∧ ∀ G : Fn 2, EF G x = c * ip (pm (pcF 2 d) G) (XF 2 x) := by
  obtain ⟨r, A, B⟩ := flag.1 h
  --> r : IsRow x 0 3 d c = 1;  A : Ar (xA x) = 2;  B : Ar (xB x) = 2
  refine ⟨A, B, ?_, fun G => by simp only [EF, flag.1 r]; /-> G : Cf 2 → ℝ  ⊢ c * opf 0 (pm (pcF 2 d) G) (XF 2 x) = c * ip (pm (pcF 2 d) G) (XF 2 x) -/ rfl⟩
  --> ⊢ XF 2 x = cp (I2 (xA x)) (I2 (xB x))
  rw [XF, if_neg (by simp [flag.1 r])]; refine congrArg (sl 2).sw.mar (funext fun v => ?_); /-> v : Cf (2 + 1)  ⊢ Phi (2 + 1) x v = t3 (I2 (xA x)) (I2 (xB x)) v -/ simp [Phi, t3, I2_ap A, I2_ap B, vx]
lemma both3 (h : Both x 0 3 d c 1 2 = 1) : Ar (xA x) = 1 ∧ Ar (xB x) = 2 ∧ ∀ G : Fn 3, EF G x = c * ip (pm (pcF 3 d) G) ((sl 0).ten (I1 (xA x)) (I2 (xB x))) := by
  obtain ⟨r, A, B⟩ := flag.1 h
  --> r : IsRow x 0 3 d c = 1;  A : Ar (xA x) = 1;  B : Ar (xB x) = 2
  refine ⟨A, B, fun G => ?_⟩; simp only [EF, XF, flag.1 r, opf, if_true]; congr 2; ext v; simp only [Phi, I1_ap A, I2_ap B, Spl.ten]; /-> G : Cf 3 → ℝ;  v : Cf 3  ⊢ I1 (xA x) (vx v 0) * it (xB x) (vx v (3 - 2)) (vx v (3 - 1)) = I1 (xA x) ((sl 0).p v) * it (xB x) ((sl 0).q v 0) ((sl 0).q v 1) -/ rfl
lemma both3' (h : Both x k 3 d c 2 1 = 1) : Ar (xA x) = 2 ∧ Ar (xB x) = 1 ∧ ∀ G : Fn 3, EF G x = c * opf k (pm (pcF 3 d) G) ((sl 1).ten (I1 (xB x)) (I2 (xA x))) := by
  obtain ⟨r, A, B⟩ := flag.1 h
  --> r : IsRow x k 3 d c = 1;  A : Ar (xA x) = 2;  B : Ar (xB x) = 1
  refine ⟨A, B, fun G => ?_⟩; simp only [EF, XF, flag.1 r, if_true]; congr 2; ext v; simp only [Phi, I2_ap A, I1_ap B, Spl.ten]; /-> G : Cf 3 → ℝ;  v : Cf 3  ⊢ it (xA x) (vx v 0) (vx v (3 - 1)) * I1 (xB x) (vx v (3 - 2)) = I1 (xB x) ((sl 1).p v) * it (xA x) ((sl 1).q v 0) ((sl 1).q v 1) -/ exact mul_comm _ _
lemma hrows [NeZero n] (h : HRows x n d c e a = 1) {G G' A : Fn n} (s : ∀ {x k c}, Single x k n d c a = 1 → EF G x = c * opf k G' A) :
    ∑ i ∈ range 4, EF G (x + i) = c * hh e 0 G' A := by
  obtain ⟨p, q, r, t⟩ := flag.1 h
  --> p : Single x 1 n d (c / 2) a = 1;  q : Single (x + 1) 2 n d (-14 * c) a = 1
  --> r : Single (x + 2) 3 n d (-8 * c) a = 1;  t : Single (x + 3) 0 n d (-e * c) a = 1
  simp [sum_range_succ, s p, s q, s r, s t, opf, hh, Zn]; /-> ⊢ c / 2 * kin 0 G' A + -(14 * c * cou 0 (fun x => zz (-0.545)) G' A) + -(8 * c * cou 0 (fun x => zz 0.955) G' A) + -(e * c * ip G' A) = c * (2⁻¹ * kin 0 G' A - 14 * cou 0 (fun x => zz (-0.545)) G' A - 8 * cou 0 (fun x => zz 0.955) G' A - e * ip G' A) -/ ring
lemma staged [NeZero n] {l r} (h : Staged l n r = 1) : 0 ≤ Bound l ∧ ∀ (G : Fn n) [Nice G], |∑ i ∈ range r, EF G (lRow l + i)| ≤ Bound l * nn (lC l) G := by
  obtain ⟨p, q, m⟩ := flag.1 h
  --> p : IsList l n r = 1;  q : lPerm l = 1;  m : lMode l ≠ 0
  obtain ⟨a, b, e⟩ := flag.1 p
  --> a : l < nList;  b : lDim l = n;  e : lRow (l + 1) = lRow l + r
  refine ⟨bound_nonneg a, fun G _ => ?_⟩
  --> G : Cf n → ℝ;  x✝ : Nice G
  simpa [e] using list_bound a b m G fun t ht => by
    --> t : ℕ;  ht : t < lPerm l  ⊢ pm (pr n t) G = (-1) ^ t • G
    obtain rfl : t = 0 := by omega
    --> ⊢ pm (pr n 0) G = (-1) ^ 0 • G
    rw [show pr n 0 = id by rcases l_sm a b with rfl | rfl | rfl <;> decide, pow_zero, one_smul]; rfl
end shapes

lemma zb {f q g} (hf : f < 3) (hq : q < 4) (hg : g < 3) : Ar (ZItem f q g) = 1 ∧ CC.ZB f q g (I1 (ZItem f q g)) (ZErr f q g) := by
  obtain ⟨s, c, z, h⟩ := FF.h.2.2.2.2.2.2.2.2.2.2.2.2.2.2.2.1 f hf q hq g hg
  --> s : Staged (zList f q g) 1 (if q = 3 then 5 else 2) = 1;  c : lC (zList f q g) = 12
  --> z : Single (lRow (zList f q g)) 0 1 0 (-1) (ZItem f q g) = 1
  --> h : if q = 3 then HRows (lRow (zList f q g) + 1) 1 0 1 (dReal (1 + f)) (Ob f) = 1 else Both (lRow (zList f q g) + 1) 0 1 0 1 1 1 = 1 ∧ xB (lRow (zList f q g) + 1) = Ob f
  obtain ⟨b0, B⟩ := staged s
  --> b0 : 0 ≤ Bound (zList f q g)
  --> B : ∀ (G : Cf 1 → ℝ) [Nice G], |∑ i ∈ range (if q = 3 then 5 else 2), EF G (lRow (zList f q g) + i)| ≤ Bound (zList f q g) * nn (lC (zList f q g)) G
  refine ⟨(single1 z).1, by unfold ZErr PotErr; positivity, fun v _ => ?_⟩
  --> v : Space → ℝ;  x✝ : Nice v  ⊢ |CC.Lam f q g v - ip v (I1 (ZItem f q g))| ≤ ZErr f q g * n1 12 v
  specialize B (f1 v); rw [c, nn_f1] at B
  --> B : |∑ i ∈ range (if q = 3 then 5 else 2), EF (f1 v) (lRow (zList f q g) + i)| ≤ Bound (zList f q g) * n1 12 v
  unfold ZErr Ctx.Lam; split_ifs at h B ⊢ with e
  --> e : q = 3;  h : HRows (lRow (zList f q g) + 1) 1 0 1 (dReal (1 + f)) (Ob f) = 1
  --> B : |∑ x ∈ range 5, EF (f1 v) (lRow (zList f q g) + x)| ≤ Bound (zList f q g) * n1 12 v
  --> ⊢ |h1 (CC.es f) v (CC.φ f) - ip v (I1 (ZItem f q g))| ≤ (Bound (zList f q g) + 0) * n1 12 v
  · rw [sum_range_succ'] at B; simp only [add_comm _ 1, ← add_assoc] at B; rw [add_comm 1] at B
    --> B : |∑ x ∈ range 4, EF (f1 v) (lRow (zList f q g) + 1 + x) + EF (f1 v) (lRow (zList f q g) + 0)| ≤ Bound (zList f q g) * n1 12 v
    rw [hrows h fun s => (single1 s).2 _, add_zero, (single1 z).2] at B
    --> B : |1 * hh (dReal (1 + f)) 0 (f1 v) (f1 (I1 (Ob f))) + -1 * opf 0 (f1 v) (f1 (I1 (ZItem f q g)))| ≤ Bound (zList f q g) * n1 12 v
    simpa [opf, hh_f1, ip_f1, ← sub_eq_add_neg, CC, I1_ob] using B
  --> e : ¬q = 3;  h : Both (lRow (zList f q g) + 1) 0 1 0 1 1 1 = 1 ∧ xB (lRow (zList f q g) + 1) = Ob f
  --> B : |∑ x ∈ range 2, EF (f1 v) (lRow (zList f q g) + x)| ≤ Bound (zList f q g) * n1 12 v
  --> ⊢ |cf (v * CC.φ f) (CC.φ q * CC.φ g) - ip v (I1 (ZItem f q g))| ≤ (Bound (zList f q g) + PotErr (PIx q g) (xA (lRow (zList f q g) + 1)) * √(2 * √(Self (Ob f) 1)) / √12) * n1 12 v
  obtain ⟨a, b⟩ := both11 h.1
  --> a : Ar (xA (lRow (zList f q g) + 1)) = 1
  --> b : ∀ (G : Cf 1 → ℝ), EF G (lRow (zList f q g) + 1) = 1 * ip G (vm (I1 (xA (lRow (zList f q g) + 1))) (f1 (I1 (xB (lRow (zList f q g) + 1)))))
  have px := pix (q := q) (by omega) hg
  --> px : PIx q g < 6 ∧ rho (PIx q g) = OO.φ q * OO.φ g
  have D := dir_le (green (xA (lRow (zList f q g) + 1))) (OO.φ q * OO.φ g) (f1 v) (f1 (OO.φ f))
  --> D : |cf ((sl 0).mar (f1 v * f1 (OO.φ f))) (OO.φ q * OO.φ g) - ip (f1 v) (vm (I1 (xA (lRow (zList f q g) + 1))) (f1 (OO.φ f)))| ≤ pe (OO.φ q * OO.φ g) (I1 (xA (lRow (zList f q g) + 1))) * √(2 * nr (f1 (OO.φ f)) * √(kin 0 (f1 (OO.φ f)) (f1 (OO.φ f)))) * nr (f1 v)
  rw [mar_f1, nr_f1, nr_f1, OO.nr, kin_f1, mul_one] at D
  --> D : |cf (v * OO.φ f) (OO.φ q * OO.φ g) - …| ≤ … * √(2 * √(k1 (OO.φ f) (OO.φ f))) * nr v
  simp only [sum_range_succ, sum_range_zero, add_zero, zero_add, (single1 z).2, b, h.2, opf, if_true, one_mul, neg_mul, neg_add_eq_sub, ip_f1, I1_ob] at B
  --> B : |ip (f1 v) (vm (I1 (xA (lRow (zList f q g) + 1))) (f1 (OO.φ f))) - ip v (I1 (ZItem f q g))| ≤ Bound (zList f q g) * n1 12 v
  rw [PotErr_eq px.1 a, px.2, self11 (ar_ob f), I1_ob]
  --> ⊢ … ≤ (Bound (zList f q g) + pe (OO.φ q * OO.φ g) (I1 (xA (lRow (zList f q g) + 1))) * √(2 * √(k1 (OO.φ f) (OO.φ f))) / √12) * n1 12 v
  refine (abs_sub_le _ _ _).trans ((add_le_add D B).trans ?_)
  --> ⊢ … * nr v + Bound (zList f q g) * n1 12 v ≤ (Bound (zList f q g) + pe (OO.φ q * OO.φ g) (I1 (xA (lRow (zList f q g) + 1))) * √(2 * √(k1 (OO.φ f) (OO.φ f))) / √12) * n1 12 v
  have : 0 ≤ pe (OO.φ q * OO.φ g) (I1 (xA (lRow (zList f q g) + 1))) := sqrt_nonneg _
  grw [nr_le_n1 (c := 12) (by norm_num) v]; /-> ⊢ … * (n1 12 v / √12) + Bound (zList f q g) * n1 12 v ≤ … -/ exact le_of_eq (by ring)

lemma part1 {i j m} (hi : i < 4) (hj : j < 4) (e : i ≠ j) (hm : m < 3) :
    nr (OO.tt (uu UU i j) m) ≤ Part1 i j m 0 ∧ √(k1 (OO.tt (uu UU i j) m) (OO.tt (uu UU i j) m)) ≤ Part1 i j m 1 := by
  wlog o : ¬(j < i ∧ i < 3) generalizing i j
  --> this : ∀ {i j : ℕ}, i < 4 → j < 4 → i ≠ j → ¬(j < i ∧ i < 3) → nr (OO.tt (uu UU i j) m) ≤ Part1 i j m 0 ∧ √(k1 (OO.tt (uu UU i j) m) (OO.tt (uu UU i j) m)) ≤ Part1 i j m 1
  --> o : ¬¬(j < i ∧ i < 3)
  · have := this hj hi e.symm (by omega)
    --> this : nr (OO.tt (uu UU j i) m) ≤ Part1 j i m 0 ∧ √(k1 (OO.tt (uu UU j i) m) (OO.tt (uu UU j i) m)) ≤ Part1 j i m 1
    rw [not_not] at o; simp only [Part1, if_pos o, if_neg (show ¬(i < j ∧ j < 3) by omega)] at this ⊢
    --> o : j < i ∧ i < 3
    --> this : nr (OO.tt (uu UU j i) m) ≤ Part0 j i m 0 ∧ √(k1 (OO.tt (uu UU j i) m) (OO.tt (uu UU j i) m)) ≤ Part0 j i m 1
    --> ⊢ nr (OO.tt (uu UU i j) m) ≤ Part0 j i m 0 ∧ √(k1 (OO.tt (uu UU i j) m) (OO.tt (uu UU i j) m)) ≤ Part0 j i m 1
    rwa [skew_UU.uu o, Orb.tt, (Spl.con_l _ _).neg, nr_neg, (k1_bil.r _).neg, (k1_bil.l _).neg, neg_neg]
  --> o : ¬(j < i ∧ i < 3)
  obtain ⟨s, h⟩ := ((FF.h.2.2.2.2.2.2.2.2.2.2.2.2.2.2.2.2.1 i hi j hj m hm).resolve_left e).resolve_left o
  --> s : Staged (tList i j m 0) 1 1 = 1
  --> h : ∀ s < 2, IsList (tList i j m s) 1 1 = 1 ∧ Contr (lRow (tList i j m s)) 1 = 1 ∧ xA (lRow (tList i j m s)) = Ur i j
  have au := ar_ur hi hj e
  --> au : Ar (Ur i j) = 2
  have sp : ∀ p, OO.tt (uu UU i j) m = (sl 0).con (uu UU i j) (f1 (OO.φ m - I1 p)) + (sl 0).con (uu UU i j) (f1 (I1 p)) := fun p => by
    --> p : ℕ
    --> ⊢ OO.tt (uu UU i j) m = (sl 0).con (uu UU i j) (f1 (OO.φ m - I1 p)) + (sl 0).con (uu UU i j) (f1 (I1 p))
    rw [f1_lin.sub, (Spl.con_r _ _).sub, sub_add_cancel]; /-> ⊢ OO.tt (uu UU i j) m = (sl 0).con (uu UU i j) (f1 (OO.φ m)) -/ rfl
  simp only [Part1, if_neg o]; constructor <;> rw [Part0] <;> simp only [show ¬4 < i by omega, e, o, or_self, if_false, if_true, one_ne_zero]
  --> ⊢ nr (OO.tt (uu UU i j) m) ≤ √(Self (Ur i j) 0) * Dis1 (Ob m) (Tr (xB (lRow (tList i j m 0)))) + √(Bound (tList i j m 0) ^ 2 * lC (tList i j m 0) + Bound (tList i j m 0) * √(Self (Ur i j) 1 * Self (Tr (xB (lRow (tList i j m 0)))) 0))
  · obtain ⟨l, c, A⟩ := h 0 two_pos
    --> l : IsList (tList i j m 0) 1 1 = 1;  c : Contr (lRow (tList i j m 0)) 1 = 1
    --> A : xA (lRow (tList i j m 0)) = Ur i j
    obtain ⟨-, b, X, E⟩ := contr c
    --> b : Ar (Tr (xB (lRow (tList i j m 0)))) = 1
    --> X : XF 1 (lRow (tList i j m 0)) = f1 ((sl 0).con (I2 (xA (lRow (tList i j m 0)))) (f1 (I1 (Tr (xB (lRow (tList i j m 0)))))))
    --> E : ∀ (G : Cf 1 → ℝ), EF G (lRow (tList i j m 0)) = 1 * ip G (XF 1 (lRow (tList i j m 0)))
    have c0 := (FF.h.2.2.2.2.2.2.2.2.1 _ (flag.1 l).1).2.2.1
    --> c0 : 0 < lC (tList i j m 0)
    obtain ⟨b0, B⟩ := staged s
    --> b0 : 0 ≤ Bound (tList i j m 0)
    --> B : ∀ (G : Cf 1 → ℝ) [Nice G], |∑ i_1 ∈ range 1, EF G (lRow (tList i j m 0) + i_1)| ≤ Bound (tList i j m 0) * nn (lC (tList i j m 0)) G
    simp only [sum_range_one, add_zero, E, X, A, I2_ur, one_mul] at B
    --> B : ∀ (G : Cf 1 → ℝ) [Nice G], |ip G (f1 ((sl 0).con (uu UU i j) (f1 (I1 (Tr (xB (lRow (tList i j m 0))))))))| ≤ …
    rw [sp (Tr (xB (lRow (tList i j m 0)))), dis1 (ar_ob m) b, self20 au, self21 au, self10 b, I2_ur]; generalize Tr _ = p at *
    --> p : ℕ;  b : Ar p = 1
    --> X : XF 1 (lRow (tList i j m 0)) = f1 ((sl 0).con (I2 (xA (lRow (tList i j m 0)))) (f1 (I1 p)))
    --> B : ∀ (G : Cf 1 → ℝ) [Nice G], |ip G (f1 ((sl 0).con (uu UU i j) (f1 (I1 p))))| ≤ …
    --> ⊢ nr ((sl 0).con (uu UU i j) (f1 (OO.φ m - I1 p)) + (sl 0).con (uu UU i j) (f1 (I1 p))) ≤ √(ip (uu UU i j) (uu UU i j)) * nr (I1 (Ob m) - I1 p) + √(… + Bound (tList i j m 0) * √(kin 0 (uu UU i j) (uu UU i j) * ip (I1 p) (I1 p)))
    refine (nr_add _ _).trans (add_le_add ((Spl.nr_con _ _ _).trans_eq (by rw [nr_f1]; rfl)) (sqrt_le_sqrt ?_))
    --> ⊢ ip ((sl 0).con (uu UU i j) (f1 (I1 p))) ((sl 0).con (uu UU i j) (f1 (I1 p))) ≤ … + …
    have K := sl_k1_con 0 (uu UU i j) (f1 (I1 p))
    --> K : k1 ((sl 0).con (uu UU i j) (f1 (I1 p))) ((sl 0).con (uu UU i j) (f1 (I1 p))) ≤ kin 0 (uu UU i j) (uu UU i j) * ip (f1 (I1 p)) (f1 (I1 p))
    specialize B (f1 ((sl 0).con (uu UU i j) (f1 (I1 p)))); rw [ip_f1] at B K; rw [nn_f1] at B; generalize (sl 0).con (uu UU i j) _ = t at B K
    --> t : Space → ℝ;  B : |ip t t| ≤ Bound (tList i j m 0) * n1 (lC (tList i j m 0)) t
    --> K : k1 t t ≤ kin 0 (uu UU i j) (uu UU i j) * ip (I1 p) (I1 p)
    --> ⊢ ip t t ≤ Bound (tList i j m 0) ^ 2 * lC (tList i j m 0) + Bound (tList i j m 0) * √(kin 0 (uu UU i j) (uu UU i j) * ip (I1 p) (I1 p))
    replace B := pow_le_pow_left₀ (abs_nonneg _) B 2
    --> B : |ip t t| ^ 2 ≤ (Bound (tList i j m 0) * n1 (lC (tList i j m 0)) t) ^ 2
    rw [sq_abs, mul_pow, n1_sq c0] at B; rw [← sq_sqrt ((k1_nonneg t).trans K)] at K
    --> K : k1 t t ≤ √(kin 0 (uu UU i j) (uu UU i j) * ip (I1 p) (I1 p)) ^ 2
    --> B : ip t t ^ 2 ≤ Bound (tList i j m 0) ^ 2 * (k1 t t + lC (tList i j m 0) * ip t t)
    by_contra! h
    --> h : Bound (tList i j m 0) ^ 2 * lC (tList i j m 0) + Bound (tList i j m 0) * √(kin 0 (uu UU i j) (uu UU i j) * ip (I1 p) (I1 p)) < ip t t
    --> ⊢ False
    have p1 : 0 ≤ Bound (tList i j m 0) * √(kin 0 (uu UU i j) (uu UU i j) * ip (I1 p) (I1 p)) := by positivity
    have p2 : 0 ≤ Bound (tList i j m 0) ^ 2 * lC (tList i j m 0) := by positivity
    have p3 : 0 < ip t t := by linarith
    linarith [mul_lt_mul_of_pos_right h p3, mul_le_mul_of_nonneg_left K (sq_nonneg (Bound (tList i j m 0))), mul_le_mul_of_nonneg_left h.le p1, mul_nonneg p1 p2]
  --> ⊢ … ≤ √(Self (Ur i j) 1) * Dis1 (Ob m) (Tr (xB (lRow (tList i j m 1)))) + √(KinRow (lRow (tList i j m 1)))
  · obtain ⟨l, c, A⟩ := h 1 one_lt_two
    --> l : IsList (tList i j m 1) 1 1 = 1;  c : Contr (lRow (tList i j m 1)) 1 = 1
    --> A : xA (lRow (tList i j m 1)) = Ur i j
    obtain ⟨-, b, X, -⟩ := contr c
    --> b : Ar (Tr (xB (lRow (tList i j m 1)))) = 1
    --> X : XF 1 (lRow (tList i j m 1)) = f1 ((sl 0).con (I2 (xA (lRow (tList i j m 1)))) (f1 (I1 (Tr (xB (lRow (tList i j m 1)))))))
    obtain ⟨l1, l2, l3⟩ := flag.1 l
    --> l1 : tList i j m 1 < nList;  l2 : lDim (tList i j m 1) = 1
    --> l3 : lRow (tList i j m 1 + 1) = lRow (tList i j m 1) + 1
    have rF : RowF 1 (lRow (tList i j m 1)) := row_F l1 l2 (i := 0) (by omega)
    generalize lRow (tList i j m 1) = x at *
    --> x : ℕ;  c : Contr x 1 = 1;  A : xA x = Ur i j;  b : Ar (Tr (xB x)) = 1
    --> X : XF 1 x = f1 ((sl 0).con (I2 (xA x)) (f1 (I1 (Tr (xB x)))));  l3 : lRow (tList i j m 1 + 1) = x + 1
    --> rF : RowF 1 x
    --> ⊢ √(k1 (OO.tt (uu UU i j) m) (OO.tt (uu UU i j) m)) ≤ √(Self (Ur i j) 1) * Dis1 (Ob m) (Tr (xB x)) + √(KinRow x)
    obtain ⟨o0, m2, -⟩ := flag.1 (flag.1 c).1
    --> o0 : xOp x = 0;  m2 : xM x = 2
    rw [sp (Tr (xB x)), dis1 (ar_ob m) b, self21 au, I2_ur]; rw [A, I2_ur] at X
    --> X : XF 1 x = f1 ((sl 0).con (uu UU i j) (f1 (I1 (Tr (xB x)))))
    --> ⊢ √(k1 ((sl 0).con (uu UU i j) (f1 (OO.φ m - I1 (Tr (xB x)))) + (sl 0).con (uu UU i j) (f1 (I1 (Tr (xB x))))) ((sl 0).con (uu UU i j) (f1 (OO.φ m - I1 (Tr (xB x)))) + (sl 0).con (uu UU i j) (f1 (I1 (Tr (xB x)))))) ≤ √(kin 0 (uu UU i j) (uu UU i j)) * nr (I1 (Ob m) - I1 (Tr (xB x))) + √(KinRow x)
    refine (k1_bil.tri (fun f _ => k1_nonneg f) _ _).trans (add_le_add ?_ (le_of_eq (congrArg sqrt ?_)))
    --> ⊢ √(k1 ((sl 0).con (uu UU i j) (f1 (OO.φ m - I1 (Tr (xB x))))) ((sl 0).con (uu UU i j) (f1 (OO.φ m - I1 (Tr (xB x)))))) ≤ …
    · rw [nr, ← sqrt_mul (kin_nonneg _ _), ← ip_f1]; /-> ⊢ … ≤ √(kin 0 (uu UU i j) (uu UU i j) * ip (f1 (I1 (Ob m) - I1 (Tr (xB x)))) (f1 (I1 (Ob m) - I1 (Tr (xB x))))) -/ exact sqrt_le_sqrt (sl_k1_con 0 _ _)
    --> ⊢ k1 ((sl 0).con (uu UU i j) (f1 (I1 (Tr (xB x))))) ((sl 0).con (uu UU i j) (f1 (I1 (Tr (xB x))))) = KinRow x
    obtain ⟨nX, pd, H⟩ := row_plain (by decide) rF o0
    --> nX : Nice (XF 1 x);  pd : ∀ k < SLen x, ∀ (j : ℕ), Matrix.PosDef (mk 1 (Out x k j))
    --> H : xC x • HT (XF 1 x) = ∑ k ∈ range (SLen x), ∑ j ∈ range (ELen x k), FA 1 (Out x k j)
    simp only [out_eq (show xOp x ≠ 1 by omega) (show 1 ≤ 3 by omega), show ∀ k, ELen x k = 1 by simp [ELen, Pos, o0, Nat.add_sub_add_left],
      sum_range_one, EW, ET, flag.1 (flag.1 c).1, if_true, mul_one, one_smul] at H pd
    --> H : HT (XF 1 x) = ∑ x_1 ∈ range (SLen x), FA 1 (Src x x_1 0)
    --> pd : ∀ k < SLen x, ∀ (j : ℕ), Matrix.PosDef (mk 1 (Src x k 0))
    have s0 : ∀ k < SLen x, 0 < 4 * Src x k 0 0 := fun k hk => mul_pos four_pos (d6_pos (by decide) (pd k hk 0))
    have nf := fun k hk => nice_nd (s0 k hk) (zz (Src x k 0 6))
    --> nf : ∀ k < SLen x, Nice (nd (4 * Src x k 0 0) (zz (Src x k 0 6)))
    have := nice_comb (Src x · 0 9) nf
    --> this : Nice (∑ i ∈ range (SLen x), Src x i 0 9 • nd (4 * Src x i 0 0) (zz (Src x i 0 6)))
    have : XF 1 x = f1 (∑ k ∈ range (SLen x), Src x k 0 9 • nd (4 * Src x k 0 0) (zz (Src x k 0 6))) := nice_ext fun G _ => by
      --> G : Cf 1 → ℝ;  x✝ : Nice G
      --> ⊢ ip (XF 1 x) G = ip (f1 (∑ k ∈ range (SLen x), Src x k 0 9 • nd (4 * Src x k 0 0) (zz (Src x k 0 6)))) G
      rw [ip_comm, ip_comm _ G, ← fp_HT, ← fp_HT, H, (HT_lin.comp f1_lin fun _ _ => inferInstance).sum' _ _ fun k hk => Nice.smul (h := nf k (mem_range.1 hk)) _]
      --> ⊢ fp G (∑ x_1 ∈ range (SLen x), FA 1 (Src x x_1 0)) = fp G (∑ i ∈ range (SLen x), HT (f1 (Src x i 0 9 • nd (4 * Src x i 0 0) (zz (Src x i 0 6)))))
      refine congrArg _ (sum_congr rfl fun k hk => ?_)
      --> k : ℕ;  hk : k ∈ range (SLen x)
      --> ⊢ FA 1 (Src x k 0) = HT (f1 (Src x k 0 9 • nd (4 * Src x k 0 0) (zz (Src x k 0 6))))
      rw [f1_lin.smul, HT_lin.smul, HT_nd (s0 k (mem_range.1 hk)), FA]; congr 2
      --> ⊢ mk 1 (Src x k 0) = m1 (4 * Src x k 0 0 / 4)
      · ext a b; fin_cases a; fin_cases b; /-> ⊢ mk 1 (Src x k 0) ((fun i => i) ⟨0, ⋯⟩) ((fun i => i) ⟨0, ⋯⟩) = m1 (4 * Src x k 0 0 / 4) ((fun i => i) ⟨0, ⋯⟩) ((fun i => i) ⟨0, ⋯⟩) -/ simp [mk, m1, Ix]
      --> ⊢ (zv 1 fun i => Src x k 0 (6 + i)) = fun x_1 => zz (Src x k 0 6)
      · ext1 a; fin_cases a; /-> ⊢ zv 1 (fun i => Src x k 0 (6 + i)) ((fun i => i) ⟨0, ⋯⟩) = zz (Src x k 0 6) -/ rfl
    rw [← g1_f1 (Spl.con _ _ _), ← X, this, g1_f1]; unfold KinRow; extract_lets A F
    --> A F : ℕ → ℕ → ℝ
    --> ⊢ k1 (∑ k ∈ range (SLen x), Src x k 0 9 • nd (4 * Src x k 0 0) (zz (Src x k 0 6))) (∑ k ∈ range (SLen x), Src x k 0 9 • nd (4 * Src x k 0 0) (zz (Src x k 0 6))) = ∑ k ∈ range (SLen x), (F k k + 2 * ∑ l ∈ range k, F k l)
    refine k1_bil.tri' _ F nf fun k hk l hl => ?_
    --> k : ℕ;  hk : k < SLen x;  l : ℕ;  hl : l < SLen x
    --> ⊢ F k l = Src x k 0 9 * k1 (nd (4 * Src x k 0 0) (zz (Src x k 0 6))) (nd (4 * Src x l 0 0) (zz (Src x l 0 6))) * Src x l 0 9
    rw [(nd_k1 (s0 k hk) (s0 l hl) _ _).1]; /-> ⊢ F k l = Src x k 0 9 * (nv (4 * Src x k 0 0 + 4 * Src x l 0 0) (‖zz (Src x k 0 6) - zz (Src x l 0 6)‖ ^ 2) * ((6 - 4 * (‖zz (Src x k 0 6) - zz (Src x l 0 6)‖ ^ 2 / (4 * Src x k 0 0 + 4 * Src x l 0 0))) / (4 * Src x k 0 0 + 4 * Src x l 0 0))) * Src x l 0 9 -/ simp [F, A, nsq, Nv_eq]

lemma tt_om (U m) : OO.tt U (om m) = OO.tt U m := by simp only [Orb.tt, om, OO.cl]
lemma parts {i j} (hi : i < 4) (hj : j < 4) (e : i ≠ j) :
    nr (uu UU i j - uu AA i j) ≤ PartN i j ∧ kin 0 (uu UU i j - uu AA i j) (uu UU i j - uu AA i j) ≤ PartK i j := by
  lift i to Fin 4 using hi; lift j to Fin 4 using hj
  --> i j : Fin 4;  e : ↑i ≠ ↑j
  --> ⊢ nr (uu UU ↑i ↑j - uu AA ↑i ↑j) ≤ PartN ↑i ↑j ∧ kin 0 (uu UU ↑i ↑j - uu AA ↑i ↑j) (uu UU ↑i ↑j - uu AA ↑i ↑j) ≤ PartK ↑i ↑j
  have P := fun (i j : Fin 4) e m => tt_om (uu UU i j) m ▸ part1 i.2 j.2 e (om_lt m)
  --> P : ∀ (i j : Fin 4), ↑i ≠ ↑j → ∀ (m : Fin 4), nr (OO.tt (uu UU ↑i ↑j) ↑m) ≤ Part1 (↑i) (↑j) (om m) 0 ∧ √(k1 (OO.tt (uu UU ↑i ↑j) ↑m) (OO.tt (uu UU ↑i ↑j) ↑m)) ≤ Part1 (↑i) (↑j) (om m) 1
  rw [uu_AA (Fin.val_ne_iff.1 e), PartN, PartK]; simp only [os_sum]
  --> ⊢ nr (uu UU ↑i ↑j - OO.QQ i j (uu UU ↑i ↑j)) ≤ √(∑ m ∈ os i, Part1 (↑j) (↑i) (om m) 0 ^ 2 + ∑ m ∈ os j, Part1 (↑i) (↑j) (om m) 0 ^ 2) ∧ kin 0 (uu UU ↑i ↑j - OO.QQ i j (uu UU ↑i ↑j)) (uu UU ↑i ↑j - OO.QQ i j (uu UU ↑i ↑j)) ≤ 3 * ∑ m ∈ os i, Part1 (↑j) (↑i) (om m) 0 ^ 2 * Self (Ob (om m)) 1 + ∑ m ∈ os j, Part1 (↑i) (↑j) (om m) 1 ^ 2
  refine ⟨sqrt_le_sqrt ((OO.QQ_ip i j _).trans ?_), (OO.QQ_kin i j _).trans ?_⟩ <;> rw [← uu_tr UU e]
  --> ⊢ ∑ m ∈ os i, ip (OO.tt (uu UU ↑j ↑i) ↑m) (OO.tt (uu UU ↑j ↑i) ↑m) + ∑ m ∈ os j, ip (OO.tt (uu UU ↑i ↑j) ↑m) (OO.tt (uu UU ↑i ↑j) ↑m) ≤ … + …
  · exact add_le_add (sum_le_sum fun m _ => (sqrt_le_iff.1 (P j i e.symm m).1).2) (sum_le_sum fun m _ => (sqrt_le_iff.1 (P i j e m).1).2)
  --> ⊢ 3 * ∑ m ∈ os i, ip (OO.tt (uu UU ↑j ↑i) ↑m) (OO.tt (uu UU ↑j ↑i) ↑m) * k1 (OO.φ ↑m) (OO.φ ↑m) + ∑ m ∈ os j, k1 (OO.tt (uu UU ↑i ↑j) ↑m) (OO.tt (uu UU ↑i ↑j) ↑m) ≤ …
  · simp only [self11 (ar_ob _), I1_ob, show ∀ m, OO.φ (om m) = OO.φ m from fun m => OO.cl m]
    --> ⊢ … ≤ 3 * ∑ x ∈ os i, Part1 (↑j) (↑i) (om x) 0 ^ 2 * k1 (OO.φ ↑x) (OO.φ ↑x) + …
    exact add_le_add (mul_le_mul_of_nonneg_left (sum_le_sum fun m _ => mul_le_mul_of_nonneg_right (sqrt_le_iff.1 (P j i e.symm m).1).2 (k1_nonneg _)) three_pos.le)
      (sum_le_sum fun m _ => (sqrt_le_iff.1 (P i j e m).2).2)
lemma kt_two (A : Fn 2) : kt A A = kin 0 A A + kin 0 (tr A) (tr A) := by rw [kt, Fin.sum_univ_two, ← kin_pm tr_bij 1]; /-> ⊢ kin 0 A A + kin (![1, 0] 1) (pm ![1, 0] A) (pm ![1, 0] A) = kin 0 A A + kin 0 (tr A) (tr A) -/ rfl
lemma partH {i j} (hi : i < 4) (hj : j < 4) (e : i ≠ j) {c} (hc : 0 ≤ c) : nn c (uu UU i j - uu AA i j) ≤ PartH c i j := by
  rw [nn, kt_two, tr_lin.sub, ← uu_tr _ e, ← uu_tr _ e, ← nr_sq, PartH]
  --> ⊢ √(kin 0 (uu UU i j - uu AA i j) (uu UU i j - uu AA i j) + kin 0 (uu UU j i - uu AA j i) (uu UU j i - uu AA j i) + c * nr (uu UU i j - uu AA i j) ^ 2) ≤ √(PartK i j + PartK j i + c * PartN i j ^ 2)
  have := nr_nonneg (uu UU i j - uu AA i j)
  --> this : 0 ≤ nr (uu UU i j - uu AA i j)
  grw [(parts hi hj e).1, (parts hi hj e).2, (parts hj hi e.symm).2]
lemma sob {r} (h : Ar r = 2) (c) : Sob c r = nn c (I2 r) := by rw [Sob, self20 h, self21 h, self21 (Ar_Tr.2 h), I2_Tr, nn, kt_two]
lemma scal {p f q g} (hp : p < 3) (hf : f < 3) (hq : q < 3) (hg : g < 3) (t) :
    |(if t % 9 = 0 then h1 CC.e (CC.φ p) (CC.φ f) else CC.eri p f q g) - Scal t p f q g| ≤ ScalErr t p f q g := by
  unfold Scal ScalErr; split_ifs
  --> h✝ : t % 9 = 0  ⊢ |h1 CC.e (CC.φ p) (CC.φ f) - H1 (dReal 0) (Ob p) (Ob f)| ≤ 0
  · rw [H1_eq _ (ar_ob p) (ar_ob f)]; /-> ⊢ |h1 CC.e (CC.φ p) (CC.φ f) - h1 (dReal 0) (I1 (Ob p)) (I1 (Ob f))| ≤ 0 -/ exact (abs_eq_zero.2 (sub_self _)).le
  --> h✝ : ¬t % 9 = 0  ⊢ |CC.eri p f q g - Eri (PIx p f) (PIx q g)| ≤ FitErr (PIx p f) * FitErr (PIx q g)
  · simpa only [(pix hp hf).2, (pix hq hg).2, Orb.eri, CC_orb] using Eri_le (pix hp hf).1 (pix hq hg).1
lemma tensErr {x} (a : Ar (xA x) = 1) (b : Ar (Tr (xB x)) = 1) (f g) {c} (hc : 12 ≤ c) (G : Fn 2) [Nice G] :
    |ww 0 1 G (tp (OO.φ f) (OO.φ g)) - ww 0 1 G (tp (I1 (xA x)) (I1 (Tr (xB x))))| ≤ TensErr x f g * nn c G := by
  have := nn_nonneg c G
  --> this : 0 ≤ nn c G
  grw [ww_nn hc, tp_eq, tp_eq, ten_diff, ← f1_lin.sub, nr_f1, nr_f1, OO.nr, one_mul, TensErr, dis1 (ar_ob g) b, dis1 (ar_ob f) a, nrm1 b]; /-> ⊢ 2 * (nr (OO.φ g - I1 (Tr (xB x))) + nr (OO.φ f - I1 (xA x)) * nr (I1 (Tr (xB x)))) * nn c G ≤ 2 * (nr (I1 (Ob g) - I1 (Tr (xB x))) + nr (I1 (Ob f) - I1 (xA x)) * nr (I1 (Tr (xB x)))) * nn c G -/ rfl
lemma tensErr_nonneg (x f g) : 0 ≤ TensErr x f g := by unfold TensErr Dis1 Nrm; /-> ⊢ 0 ≤ 2 * ((if Ob g = Tr (xB x) then 0 else √(Self (Ob g) 0 - 2 * G1 0 (Ob g) (Tr (xB x)) + Self (Tr (xB x)) 0)) + (if Ob f = xA x then 0 else √(Self (Ob f) 0 - 2 * G1 0 (Ob f) (xA x) + Self (xA x) 0)) * √(Self (Tr (xB x)) 0)) -/ positivity
lemma klist {L k} (h : KList L k = 1) {A : Fn 2} (e : ∀ G : Fn 2, EF G (lRow L + 1) = 1 * opf 4 (pm (pcF 2 1) G) A) : KB A (I2 k) (Bound L) := by
  obtain ⟨s, c, z⟩ := flag.1 h
  --> s : Staged L 2 2 = 1;  c : lC L = 12;  z : Single (lRow L) 0 2 1 (-1) k = 1
  exact ⟨(staged s).1, fun G _ => by simpa [sum_range_succ, e, (single2 z).2, pc_id, opf, c, neg_add_eq_sub] using (staged s).2 G⟩

def ZT (t x p : ℕ) (w : ℝ) (T : (n : ℕ) → Fn n) : ℝ :=
  if t = 16 then xC x * ip (T 1) (f1 (OO.φ p)) else if t = 17 then w * ip (T 2) ((sl 1).ten (OO.φ p) (f1 (I1 (xA x)))) else
  if t = 18 then w * ip (T 3) ((sl 1).ten (OO.φ p) (I2 (xA x))) else 0

lemma term [NeZero n] {r : Row} (wf : WF r) (hn : tdim r.ty = n) (n3 : n ≤ 3) {x L w c} (hc : 12 ≤ c) (ok : TermOk x L w r.ty r.d r.p r.f r.q r.g r.i r.j = 1)
    (G : (n : ℕ) → Fn n) [∀ n, Nice (G n)] (A : Fn 2) [Nice A]
    (hA : r.i ≠ r.j → nr (A - uu UU r.i r.j) ≤ PartN r.i r.j ∧ nn 12 (A - uu UU r.i r.j) ≤ PartH 12 r.i r.j)
    (h8 : 8 ≤ r.ty ∧ r.ty ≤ 10 → ip (pm (pcF 2 r.d) (G 2)) A = ip (pm (pcF 2 r.d) (G 2)) (uu UU r.i r.j) ∧ |hh CC.e 0 (pm (pcF 2 r.d) (G 2)) A - hh CC.e 0 (pm (pcF 2 r.d) (G 2)) (uu UU r.i r.j)| ≤ Corr c r.i r.j * nn c (pm (pcF 2 r.d) (G 2))) :
    |w * CC.Fun r.ty r.p r.f r.q r.g (fun n => pm (pcF n r.d) (G n)) A + ZT r.ty x r.p w (fun n => pm (pcF n r.d) (G n)) -
      ∑ u ∈ range (if r.ty = 8 then 4 else 1), EF (G n) (x + u)| ≤ TermErr c x L w r.ty r.p r.f r.q r.g r.i r.j * nn c (G n) := by
  obtain ⟨S, t, d, p, f, q, g, i, j⟩ := r
  --> S t d p f q g i j : ℕ
  --> wf : WF { S := S, ty := t, d := d, p := p, f := f, q := q, g := g, i := i, j := j }
  --> hn : tdim { S := S, ty := t, d := d, p := p, f := f, q := q, g := g, i := i, j := j }.ty = n
  --> ⊢ (long)
  obtain ⟨hp, hf, hg, hq, hi, hj, q3, ij⟩ := wf
  --> hp : { S := S, ty := t, d := d, p := p, f := f, q := q, g := g, i := i, j := j }.p < 3
  --> hf : { S := S, ty := t, d := d, p := p, f := f, q := q, g := g, i := i, j := j }.f < 3
  --> hg : { S := S, ty := t, d := d, p := p, f := f, q := q, g := g, i := i, j := j }.g < 3
  --> hq : { S := S, ty := t, d := d, p := p, f := f, q := q, g := g, i := i, j := j }.q < 4
  --> hi : { S := S, ty := t, d := d, p := p, f := f, q := q, g := g, i := i, j := j }.i < 4
  --> hj : { S := S, ty := t, d := d, p := p, f := f, q := q, g := g, i := i, j := j }.j < 4
  --> q3 : { S := S, ty := t, d := d, p := p, f := f, q := q, g := g, i := i, j := j }.q < 3 ∨ { S := S, ty := t, d := d, p := p, f := f, q := q, g := g, i := i, j := j }.ty = 3 ∨ { S := S, ty := t, d := d, p := p, f := f, q := q, g := g, i := i, j := j }.ty = 5 ∨ { S := S, ty := t, d := d, p := p, f := f, q := q, g := g, i := i, j := j }.ty = 13
  --> ⊢ (long)
  dsimp only at *
  --> hn : tdim t = n;  ok : TermOk x L w t d p f q g i j = 1
  --> hA : i ≠ j → nr (A - uu UU i j) ≤ PartN i j ∧ nn 12 (A - uu UU i j) ≤ PartH 12 i j
  --> h8 : 8 ≤ t ∧ t ≤ 10 → ip (pm (pcF 2 d) (G 2)) A = ip (pm (pcF 2 d) (G 2)) (uu UU i j) ∧ |hh CC.e 0 (pm (pcF 2 d) (G 2)) A - hh CC.e 0 (pm (pcF 2 d) (G 2)) (uu UU i j)| ≤ Corr c i j * nn c (pm (pcF 2 d) (G 2))
  --> hp : p < 3;  hf : f < 3;  hg : g < 3;  hq : q < 4;  hi : i < 4;  hj : j < 4
  --> q3 : q < 3 ∨ t = 3 ∨ t = 5 ∨ t = 13;  ij : i ≠ j ∨ t < 2 ∨ t = 3 ∨ t = 6 ∨ 16 ≤ t
  --> ⊢ |(w * CC.Fun t p f q g (fun n => pm (pcF n d) (G n)) A + ZT t x p w fun n => pm (pcF n d) (G n)) - ∑ u ∈ range (if t = 8 then 4 else 1), EF (G n) (x + u)| ≤ TermErr c x L w t p f q g i j * nn c (G n)
  have far : ∀ {r}, Ar r = 2 → i ≠ j → nr (A - I2 r) ≤ Far i j r := fun h e => by
    --> h : Ar r✝ = 2;  e : i ≠ j  ⊢ nr (A - I2 r✝) ≤ Far i j r✝
    rw [Far, dis2 (ar_ur hi hj e) h, I2_ur, ← sub_add_sub_cancel A (uu UU i j)]; /-> ⊢ nr (A - uu UU i j + (uu UU i j - I2 r✝)) ≤ PartN i j + nr (uu UU i j - I2 r✝) -/ exact (nr_add _ _).trans (add_le_add (hA e).1 le_rfl)
  obtain ⟨az, Z⟩ := zb hf hq hg
  --> az : Ar (ZItem f q g) = 1;  Z : CC.ZB f q g (I1 (ZItem f q g)) (ZErr f q g)
  have z0 := Z.1
  --> z0 : 0 ≤ ZErr f q g
  have fin : ∀ {a b e e' N : ℝ}, 0 ≤ N → |a - b| ≤ e * N → e ≤ e' → |w * a - w * b| ≤ |w| * e' * N := fun p h l => by
    --> ok : TermOk x L w t d p✝ f q g i j = 1;  hp : p✝ < 3;  p : 0 ≤ N✝;  h : |a✝ - b✝| ≤ e✝ * N✝
    --> l : e✝ ≤ e'✝  ⊢ |w * a✝ - w * b✝| ≤ |w| * e'✝ * N✝
    grw [← mul_sub, abs_mul, h, l, mul_assoc]
  have fin' : ∀ {a b e N : ℝ}, |a - b| ≤ e * N → |w * a - w * b| ≤ |w| * e * N := fun h => by grw [← mul_sub, abs_mul, h, mul_assoc]
  have n0 := NeZero.ne n
  --> n0 : n ≠ 0
  obtain ⟨t1, t2⟩ : 3 ≤ t ∧ t ≤ 18 := by unfold tdim at hn; /-> hn : (if t < 3 then 0 else if t < 6 then 1 else if t < 13 then 2 else if t < 15 then 3 else if t = 15 then 4 else t - 15) = n -/ split_ifs at hn <;> omega
  rw [← nn_pm (pc_bij n d)]
  --> ⊢ … ≤ TermErr c x L w t p f q g i j * nn c (pm (pcF n d) (G n))
  have N := nn_nonneg c (pm (pcF n d) (G n))
  --> N : 0 ≤ nn c (pm (pcF n d) (G n))
  have sc : ∀ {s v e : ℝ}, |s - v| ≤ e → Single x 0 2 d (xC x) (xA x) = 1 → 8 ≤ t ∧ t ≤ 10 → |w * (s * ip (pm (pcF 2 d) (G 2)) A) - EF (G 2) x| ≤
      ((|w * v| + |w| * e) * Dis2 (Ur i j) (xA x) + (|w * v - xC x| + |w| * e) * Nrm (xA x)) / √c * nn c (pm (pcF 2 d) (G 2)) := fun {s v e} h ok ne => by
    --> s v e : ℝ;  h : |s - v| ≤ e;  ok : Single x 0 2 d (xC x) (xA x) = 1;  ne : 8 ≤ t ∧ t ≤ 10
    --> ⊢ |w * (s * ip (pm (pcF 2 d) (G 2)) A) - EF (G 2) x| ≤ ((|w * v| + |w| * e) * Dis2 (Ur i j) (xA x) + (|w * v - xC x| + |w| * e) * Nrm (xA x)) / √c * nn c (pm (pcF 2 d) (G 2))
    obtain ⟨a, E⟩ := single2 ok
    --> a : Ar (xA x) = 2;  E : ∀ (G : Cf 2 → ℝ), EF G x = xC x * opf 0 (pm (pcF 2 d) G) (I2 (xA x))
    have := (abs_nonneg _).trans h; have := nn_nonneg c (pm (pcF 2 d) (G 2))
    --> this✝ : 0 ≤ e;  this : 0 ≤ nn c (pm (pcF 2 d) (G 2))
    rw [(h8 ne).1, E, ← mul_assoc, nrm2 a, dis2 (ar_ur hi hj (by omega)) a, I2_ur]; /-> ⊢ |w * s * ip (pm (pcF 2 d) (G 2)) (uu UU i j) - xC x * opf 0 (pm (pcF 2 d) (G 2)) (I2 (xA x))| ≤ ((|w * v| + |w| * e) * nr (uu UU i j - I2 (xA x)) + (|w * v - xC x| + |w| * e) * nr (I2 (xA x))) / √c * nn c (pm (pcF 2 d) (G 2)) -/ exact b9 hc _ (uu UU i j) _ _ _ _ _ (by grw [← mul_sub, abs_mul, h])
  have zr : ∀ {m} (G : Fn (m + 2)) (B : Fn (m + 1)) [Nice G] [Nice B] (v : F1) [Nice v],
      |ip G ((sl 1).ten (OO.φ p) B) - ip G ((sl 1).ten v B)| ≤ nr (OO.φ p - v) * nr B / √c * nn c G := fun G B _ _ v _ => by
    --> h8 : 8 ≤ t ∧ t ≤ 10 → ip (pm (pcF 2 d) (G✝ 2)) A = ip (pm (pcF 2 d) (G✝ 2)) (uu UU i j) ∧ |hh CC.e 0 (pm (pcF 2 d) (G✝ 2)) A - hh CC.e 0 (pm (pcF 2 d) (G✝ 2)) (uu UU i j)| ≤ Corr c i j * nn c (pm (pcF 2 d) (G✝ 2))
    --> N : 0 ≤ nn c (pm (pcF n d) (G✝ n))
    --> sc : ∀ {s v e : ℝ}, |s - v| ≤ e → Single x 0 2 d (xC x) (xA x) = 1 → 8 ≤ t ∧ t ≤ 10 → |w * (s * ip (pm (pcF 2 d) (G✝ 2)) A) - EF (G✝ 2) x| ≤ … * nn c (pm (pcF 2 d) (G✝ 2))
    --> G : Cf (m✝ + 2) → ℝ;  B : Cf (m✝ + 1) → ℝ;  x✝² : Nice G;  x✝¹ : Nice B;  v : Space → ℝ;  x✝ : Nice v
    --> ⊢ |ip G ((sl 1).ten (OO.φ p) B) - ip G ((sl 1).ten v B)| ≤ nr (OO.φ p - v) * nr B / √c * nn c G
    rw [← ip_sub, ← (Spl.ten_l _ B).sub, ← (sl 1).nr_ten]; /-> ⊢ |ip G ((sl 1).ten (OO.φ p - v) B)| ≤ nr ((sl 1).ten (OO.φ p - v) B) / √c * nn c G -/ exact ip_nn hc _ _
  have nz := nr_nonneg (I1 (ZItem f q g))
  --> nz : 0 ≤ nr (I1 (ZItem f q g))
  interval_cases t <;> simp only [tdim, Nat.reduceLT, Nat.reduceEqDiff, Nat.reduceSub, if_true, if_false] at hn <;> subst hn <;> replace ok := flag.1 ok <;>
    simp only [TermErr, ZT, Ctx.Fun, Nat.reduceLT, Nat.reduceEqDiff, if_true, if_false, or_self, or_true, true_or, sum_range_one, add_zero, mul_zero, zero_add] at ok ⊢
  --> h8 : 8 ≤ 3 ∧ 3 ≤ 10 → …;  q3 : q < 3 ∨ 3 = 3 ∨ 3 = 5 ∨ 3 = 13
  --> ij : i ≠ j ∨ 3 < 2 ∨ 3 = 3 ∨ 3 = 6 ∨ 16 ≤ 3;  t1 : 3 ≤ 3;  t2 : 3 ≤ 18
  --> sc : ∀ {s v e : ℝ}, |s - v| ≤ e → Single x 0 2 d (xC x) (xA x) = 1 → 8 ≤ 3 ∧ 3 ≤ 10 → …;  n3 : 1 ≤ 3
  --> n0 : 1 ≠ 0;  N : 0 ≤ nn c (pm (pcF 1 d) (G 1));  ok : Single x 0 1 d w (ZItem f q g) = 1
  --> ⊢ |w * CC.Lam f q g (g1 (pm (pcF 1 d) (G 1))) - EF (G 1) x| ≤ |w| * ZErr f q g * nn c (pm (pcF 1 d) (G 1))
  · rw [(single1 ok).2]; refine fin' ?_
    --> ⊢ |… - opf 0 (G 1) (f1 (I1 (ZItem f q g)))| ≤ ZErr f q g * nn c (pm (pcF 1 d) (G 1))
    have := Z.2 (g1 (G 1)); rw [← ip_f1, ← nn_f1, f1_g1] at this
    --> this : |CC.Lam f q g (g1 (G 1)) - ip (G 1) (f1 (I1 (ZItem f q g)))| ≤ ZErr f q g * nn 12 (G 1)
    rw [pm_one]; /-> ⊢ |CC.Lam f q g (g1 (G 1)) - opf 0 (G 1) (f1 (I1 (ZItem f q g)))| ≤ ZErr f q g * nn c (G 1) -/ exact this.trans (mul_le_mul_of_nonneg_left (nn_mono hc _) z0)
  --> h8 : 8 ≤ 4 ∧ 4 ≤ 10 → …;  q3 : q < 3 ∨ 4 = 3 ∨ 4 = 5 ∨ 4 = 13
  --> ij : i ≠ j ∨ 4 < 2 ∨ 4 = 3 ∨ 4 = 6 ∨ 16 ≤ 4;  t1 : 3 ≤ 4;  t2 : 4 ≤ 18
  --> sc : ∀ {s v e : ℝ}, |s - v| ≤ e → Single x 0 2 d (xC x) (xA x) = 1 → 8 ≤ 4 ∧ 4 ≤ 10 → …;  n3 : 1 ≤ 3
  --> n0 : 1 ≠ 0;  N : 0 ≤ nn c (pm (pcF 1 d) (G 1))
  --> ok : Contr x w = 1 ∧ KList L (xA x) = 1 ∧ Single (lRow L + 1) 4 2 1 1 (Ur i j) = 1
  --> ⊢ |w * ww 0 1 (tp (g1 (pm (pcF 1 d) (G 1))) (CC.φ p)) A - EF (G 1) x| ≤ |w| * (2 * PartN i j + Bound L * √(1 + Self (Ob p) 1 / c) + Nrm (xA x) * Dis1 (Ob p) (Tr (xB x)) / √c) * nn c (pm (pcF 1 d) (G 1))
  · obtain ⟨a, b, X, E⟩ := contr ok.1
    --> a : Ar (xA x) = 2;  b : Ar (Tr (xB x)) = 1
    --> X : XF 1 x = f1 ((sl 0).con (I2 (xA x)) (f1 (I1 (Tr (xB x)))))
    --> E : ∀ (G : Cf 1 → ℝ), EF G x = w * ip G (XF 1 x)
    rw [E, X]; rw [pm_one] at N ⊢
    --> N : 0 ≤ nn c (G 1)
    --> ⊢ |w * ww 0 1 (tp (g1 (G 1)) (CC.φ p)) A - w * ip (G 1) (f1 ((sl 0).con (I2 (xA x)) (f1 (I1 (Tr (xB x))))))| ≤ … * nn c (G 1)
    refine fin N (b4 hc _ A _ _ _ _ (OO.one p) (klist ok.2.1 (single2 ok.2.2).2)) ?_
    --> ⊢ 2 * nr (A - I2 (Ur i j)) + Bound L * √(1 + k1 (OO.φ p) (OO.φ p) / c) + nr (I2 (xA x)) * nr (OO.φ p - I1 (Tr (xB x))) / √c ≤ … + …
    grw [self11 (ar_ob p), nrm2 a, dis1 (ar_ob p) b, I2_ur, (hA (by omega)).1]; /-> ⊢ 2 * PartN i j + … + … ≤ 2 * PartN i j + Bound L * √(1 + k1 (I1 (Ob p)) (I1 (Ob p)) / c) + nr (I2 (xA x)) * nr (I1 (Ob p) - I1 (Tr (xB x))) / √c -/ rfl
  --> h8 : 8 ≤ 5 ∧ 5 ≤ 10 → …;  q3 : q < 3 ∨ 5 = 3 ∨ 5 = 5 ∨ 5 = 13
  --> ij : i ≠ j ∨ 5 < 2 ∨ 5 = 3 ∨ 5 = 6 ∨ 16 ≤ 5;  t1 : 3 ≤ 5;  t2 : 5 ≤ 18
  --> sc : ∀ {s v e : ℝ}, |s - v| ≤ e → Single x 0 2 d (xC x) (xA x) = 1 → 8 ≤ 5 ∧ 5 ≤ 10 → …;  n3 : 1 ≤ 3
  --> n0 : 1 ≠ 0;  N : 0 ≤ nn c (pm (pcF 1 d) (G 1));  ok : Contr x w = 1
  --> ⊢ |w * CC.Lam f q g ((sl 0).con A (pm (pcF 1 d) (G 1))) - EF (G 1) x| ≤ |w| * ((ZErr f q g * (Sob 12 (Ur i j) + PartH 12 i j) + Nrm (ZItem f q g) * Far i j (Tr (xA x)) + Dis1 (ZItem f q g) (Tr (xB x)) * Nrm (Tr (xA x))) / √c) * nn c (pm (pcF 1 d) (G 1))
  · obtain ⟨a, b, X, E⟩ := contr ok
    --> a : Ar (xA x) = 2;  b : Ar (Tr (xB x)) = 1
    --> X : XF 1 x = f1 ((sl 0).con (I2 (xA x)) (f1 (I1 (Tr (xB x)))))
    --> E : ∀ (G : Cf 1 → ℝ), EF G x = w * ip G (XF 1 x)
    have a' := Ar_Tr.2 a
    --> a' : Ar (Tr (xA x)) = 2
    rw [E, X, ← tr_tr (I2 _), ← I2_Tr]; rw [pm_one] at N ⊢
    --> N : 0 ≤ nn c (G 1)
    --> ⊢ |w * CC.Lam f q g ((sl 0).con A (G 1)) - w * ip (G 1) (f1 ((sl 0).con (tr (I2 (Tr (xA x)))) (f1 (I1 (Tr (xB x))))))| ≤ … * nn c (G 1)
    refine fin N (b5 hc _ A _ _ _ Z) ?_
    --> ⊢ (ZErr f q g * nn 12 A + nr (I1 (ZItem f q g)) * nr (A - I2 (Tr (xA x))) + nr (I1 (ZItem f q g) - I1 (Tr (xB x))) * nr (I2 (Tr (xA x)))) / √c ≤ … / √c
    have := nn_add (c := 12) (by norm_num) (uu UU i j) (A - uu UU i j); rw [add_sub_cancel] at this
    --> this : nn 12 A ≤ nn 12 (uu UU i j) + nn 12 (A - uu UU i j)
    grw [sob (ar_ur hi hj (by omega)), nrm1 az, nrm2 a', dis1 az b, I2_ur, far a' (by omega), this, (hA (by omega)).2]
  --> h8 : 8 ≤ 6 ∧ 6 ≤ 10 → …;  q3 : q < 3 ∨ 6 = 3 ∨ 6 = 5 ∨ 6 = 13
  --> ij : i ≠ j ∨ 6 < 2 ∨ 6 = 3 ∨ 6 = 6 ∨ 16 ≤ 6;  t1 : 3 ≤ 6;  t2 : 6 ≤ 18
  --> sc : ∀ {s v e : ℝ}, |s - v| ≤ e → Single x 0 2 d (xC x) (xA x) = 1 → 8 ≤ 6 ∧ 6 ≤ 10 → …;  n3 : 2 ≤ 3
  --> n0 : 2 ≠ 0;  N : 0 ≤ nn c (pm (pcF 2 d) (G 2));  ok : Tensor x 4 d w = 1
  --> ⊢ |w * ww 0 1 (pm (pcF 2 d) (G 2)) (tp (CC.φ f) (CC.φ g)) - EF (G 2) x| ≤ |w| * TensErr x f g * nn c (pm (pcF 2 d) (G 2))
  · obtain ⟨a, b, E⟩ := tensor ok
    --> a : Ar (xA x) = 1;  b : Ar (Tr (xB x)) = 1
    --> E : ∀ (G : Cf 2 → ℝ), EF G x = w * opf 4 (pm (pcF 2 d) G) (tp (I1 (xA x)) (I1 (Tr (xB x))))
    rw [E]; /-> ⊢ |… - w * opf 4 (pm (pcF 2 d) (G 2)) (tp (I1 (xA x)) (I1 (Tr (xB x))))| ≤ … -/ exact fin' (tensErr a b f g hc _)
  --> h8 : 8 ≤ 7 ∧ 7 ≤ 10 → …;  q3 : q < 3 ∨ 7 = 3 ∨ 7 = 5 ∨ 7 = 13
  --> ij : i ≠ j ∨ 7 < 2 ∨ 7 = 3 ∨ 7 = 6 ∨ 16 ≤ 7;  t1 : 3 ≤ 7;  t2 : 7 ≤ 18
  --> sc : ∀ {s v e : ℝ}, |s - v| ≤ e → Single x 0 2 d (xC x) (xA x) = 1 → 8 ≤ 7 ∧ 7 ≤ 10 → …;  n3 : 2 ≤ 3
  --> n0 : 2 ≠ 0;  N : 0 ≤ nn c (pm (pcF 2 d) (G 2));  ok : Single x 4 2 d w (xA x) = 1
  --> ⊢ |w * ww 0 1 (pm (pcF 2 d) (G 2)) A - EF (G 2) x| ≤ |w| * (2 * Far i j (xA x)) * nn c (pm (pcF 2 d) (G 2))
  · obtain ⟨a, E⟩ := single2 ok
    --> a : Ar (xA x) = 2;  E : ∀ (G : Cf 2 → ℝ), EF G x = w * opf 4 (pm (pcF 2 d) G) (I2 (xA x))
    rw [E]; refine fin N (ww_nn hc _ A _) ?_; /-> ⊢ 2 * nr (A - I2 (xA x)) ≤ 2 * Far i j (xA x) -/ grw [far a (by omega)]
  --> h8 : 8 ≤ 8 ∧ 8 ≤ 10 → …;  q3 : q < 3 ∨ 8 = 3 ∨ 8 = 5 ∨ 8 = 13
  --> ij : i ≠ j ∨ 8 < 2 ∨ 8 = 3 ∨ 8 = 6 ∨ 16 ≤ 8;  t1 : 3 ≤ 8;  t2 : 8 ≤ 18
  --> sc : ∀ {s v e : ℝ}, |s - v| ≤ e → Single x 0 2 d (xC x) (xA x) = 1 → 8 ≤ 8 ∧ 8 ≤ 10 → …;  n3 : 2 ≤ 3
  --> n0 : 2 ≠ 0;  N : 0 ≤ nn c (pm (pcF 2 d) (G 2));  ok : HRows x 2 d w (dReal 0) (Ur i j) = 1
  --> ⊢ |w * hh CC.e 0 (pm (pcF 2 d) (G 2)) A - ∑ x_1 ∈ range 4, EF (G 2) (x + x_1)| ≤ |w| * Corr c i j * nn c (pm (pcF 2 d) (G 2))
  · rw [hrows ok fun s => (single2 s).2 _, I2_ur]; /-> ⊢ |… - w * hh (dReal 0) 0 (pm (pcF 2 d) (G 2)) (uu UU i j)| ≤ … -/ exact fin' (h8 (by omega)).2
  --> h8 : 8 ≤ 9 ∧ 9 ≤ 10 → …;  q3 : q < 3 ∨ 9 = 3 ∨ 9 = 5 ∨ 9 = 13
  --> ij : i ≠ j ∨ 9 < 2 ∨ 9 = 3 ∨ 9 = 6 ∨ 16 ≤ 9;  t1 : 3 ≤ 9;  t2 : 9 ≤ 18
  --> sc : ∀ {s v e : ℝ}, |s - v| ≤ e → Single x 0 2 d (xC x) (xA x) = 1 → 8 ≤ 9 ∧ 9 ≤ 10 → …;  n3 : 2 ≤ 3
  --> n0 : 2 ≠ 0;  N : 0 ≤ nn c (pm (pcF 2 d) (G 2));  ok : Single x 0 2 d (xC x) (xA x) = 1
  --> ⊢ |w * (h1 CC.e (CC.φ p) (CC.φ f) * ip (pm (pcF 2 d) (G 2)) A) - EF (G 2) x| ≤ ((|w * Scal 9 p f q g| + |w| * ScalErr 9 p f q g) * Dis2 (Ur i j) (xA x) + (|w * Scal 9 p f q g - xC x| + |w| * ScalErr 9 p f q g) * Nrm (xA x)) / √c * nn c (pm (pcF 2 d) (G 2))
  · exact sc (scal hp hf (by omega) hg 9) ok (by omega)
  --> h8 : 8 ≤ 10 ∧ 10 ≤ 10 → …;  q3 : q < 3 ∨ 10 = 3 ∨ 10 = 5 ∨ 10 = 13
  --> ij : i ≠ j ∨ 10 < 2 ∨ 10 = 3 ∨ 10 = 6 ∨ 16 ≤ 10;  t1 : 3 ≤ 10;  t2 : 10 ≤ 18
  --> sc : ∀ {s v e : ℝ}, |s - v| ≤ e → Single x 0 2 d (xC x) (xA x) = 1 → 8 ≤ 10 ∧ 10 ≤ 10 → …;  n3 : 2 ≤ 3
  --> n0 : 2 ≠ 0;  N : 0 ≤ nn c (pm (pcF 2 d) (G 2));  ok : Single x 0 2 d (xC x) (xA x) = 1
  --> ⊢ |w * (CC.eri p f q g * ip (pm (pcF 2 d) (G 2)) A) - EF (G 2) x| ≤ ((|w * Scal 10 p f q g| + |w| * ScalErr 10 p f q g) * Dis2 (Ur i j) (xA x) + (|w * Scal 10 p f q g - xC x| + |w| * ScalErr 10 p f q g) * Nrm (xA x)) / √c * nn c (pm (pcF 2 d) (G 2))
  · exact sc (scal hp hf (by omega) hg 10) ok (by omega)
  --> h8 : 8 ≤ 11 ∧ 11 ≤ 10 → …;  q3 : q < 3 ∨ 11 = 3 ∨ 11 = 5 ∨ 11 = 13
  --> ij : i ≠ j ∨ 11 < 2 ∨ 11 = 3 ∨ 11 = 6 ∨ 16 ≤ 11;  t1 : 3 ≤ 11;  t2 : 11 ≤ 18
  --> sc : ∀ {s v e : ℝ}, |s - v| ≤ e → Single x 0 2 d (xC x) (xA x) = 1 → 8 ≤ 11 ∧ 11 ≤ 10 → …;  n3 : 2 ≤ 3
  --> n0 : 2 ≠ 0;  N : 0 ≤ nn c (pm (pcF 2 d) (G 2));  ok : Both x 0 2 d w 1 2 = 1
  --> ⊢ |w * ww 0 1 ((sl 1).ten (CC.φ q) (pm (pcF 2 d) (G 2))) ((sl 1).ten (CC.φ g) A) - EF (G 2) x| ≤ |w| * (2 * Far i j (xB x) + PotErr (PIx q g) (xA x) * √(2 * Nrm (xB x) * √(Self (xB x) 1)) / √c) * nn c (pm (pcF 2 d) (G 2))
  · obtain ⟨a, b, E⟩ := both12 ok
    --> a : Ar (xA x) = 1;  b : Ar (xB x) = 2
    --> E : ∀ (G : Cf 2 → ℝ), EF G x = w * ip (pm (pcF 2 d) G) (vm (I1 (xA x)) (I2 (xB x)))
    have px := pix (q := q) (by omega) hg
    --> px : PIx q g < 6 ∧ rho (PIx q g) = OO.φ q * OO.φ g
    rw [E]; refine fin N (b11 hc OO q g _ A _ (green _)) ?_
    --> ⊢ 2 * nr (A - I2 (xB x)) + pe (OO.φ q * OO.φ g) (I1 (xA x)) * √(2 * nr (I2 (xB x)) * √(kin 0 (I2 (xB x)) (I2 (xB x)))) / √c ≤ 2 * Far i j (xB x) + …
    grw [PotErr_eq px.1 a, px.2, nrm2 b, self21 b, far b (by omega)]
  --> h8 : 8 ≤ 12 ∧ 12 ≤ 10 → …;  q3 : q < 3 ∨ 12 = 3 ∨ 12 = 5 ∨ 12 = 13
  --> ij : i ≠ j ∨ 12 < 2 ∨ 12 = 3 ∨ 12 = 6 ∨ 16 ≤ 12;  t1 : 3 ≤ 12;  t2 : 12 ≤ 18
  --> sc : ∀ {s v e : ℝ}, |s - v| ≤ e → Single x 0 2 d (xC x) (xA x) = 1 → 8 ≤ 12 ∧ 12 ≤ 10 → …;  n3 : 2 ≤ 3
  --> n0 : 2 ≠ 0;  N : 0 ≤ nn c (pm (pcF 2 d) (G 2))
  --> ok : Both x 0 3 d w 2 2 = 1 ∧ KList L (Tr (xA x)) = 1 ∧ Tensor (lRow L + 1) 4 1 1 = 1
  --> ⊢ |w * ww 0 1 ((sl 0).ten (CC.φ p) (pm (pcF 2 d) (G 2))) ((sl 1).ten (CC.φ g) A) - EF (G 2) x| ≤ |w| * (2 * Far i j (Tr (xB x)) + (Bound L + TensErr (lRow L + 1) p g) * √(Self (Tr (xB x)) 0 + Self (Tr (xB x)) 1 / c)) * nn c (pm (pcF 2 d) (G 2))
  · obtain ⟨-, b, X, E⟩ := both22 ok.1
    --> b : Ar (xB x) = 2;  X : XF 2 x = cp (I2 (xA x)) (I2 (xB x))
    --> E : ∀ (G : Cf 2 → ℝ), EF G x = w * ip (pm (pcF 2 d) G) (XF 2 x)
    obtain ⟨a1, b1, E1⟩ := tensor ok.2.2
    --> a1 : Ar (xA (lRow L + 1)) = 1;  b1 : Ar (Tr (xB (lRow L + 1))) = 1
    --> E1 : ∀ (G : Cf 2 → ℝ), EF G (lRow L + 1) = 1 * opf 4 (pm (pcF 2 1) G) (tp (I1 (xA (lRow L + 1))) (I1 (Tr (xB (lRow L + 1)))))
    have b' := Ar_Tr.2 b
    --> b' : Ar (Tr (xB x)) = 2
    have K := klist ok.2.1 E1
    --> K : KB (tp (I1 (xA (lRow L + 1))) (I1 (Tr (xB (lRow L + 1))))) (I2 (Tr (xA x))) (Bound L)
    rw [E, X, ← tr_tr (I2 (xA x)), ← tr_tr (I2 (xB x)), ← I2_Tr (xA x), ← I2_Tr (xB x)]
    --> ⊢ |… - w * ip (pm (pcF 2 d) (G 2)) (cp (tr (I2 (Tr (xA x)))) (tr (I2 (Tr (xB x)))))| ≤ …
    refine fin N (b12 hc OO p g _ A _ _ (ε := Bound L + TensErr (lRow L + 1) p g) ⟨add_nonneg K.1 (tensErr_nonneg ..), fun G _ =>
      (abs_sub_le _ _ _).trans ((add_le_add (tensErr a1 b1 p g le_rfl G) (K.2 G)).trans_eq (by ring))⟩) ?_
    --> ⊢ 2 * nr (A - I2 (Tr (xB x))) + … * √(ip (I2 (Tr (xB x))) (I2 (Tr (xB x))) + kin 0 (I2 (Tr (xB x))) (I2 (Tr (xB x))) / c) ≤ 2 * Far i j (Tr (xB x)) + (Bound L + TensErr (lRow L + 1) p g) * …
    grw [self20 b', self21 b', far b' (by omega)]
  --> h8 : 8 ≤ 13 ∧ 13 ≤ 10 → …;  q3 : q < 3 ∨ 13 = 3 ∨ 13 = 5 ∨ 13 = 13
  --> ij : i ≠ j ∨ 13 < 2 ∨ 13 = 3 ∨ 13 = 6 ∨ 16 ≤ 13;  t1 : 3 ≤ 13;  t2 : 13 ≤ 18
  --> sc : ∀ {s v e : ℝ}, |s - v| ≤ e → Single x 0 2 d (xC x) (xA x) = 1 → 8 ≤ 13 ∧ 13 ≤ 10 → …;  n3 : 3 ≤ 3
  --> n0 : 3 ≠ 0;  N : 0 ≤ nn c (pm (pcF 3 d) (G 3));  ok : Both x 0 3 d w 1 2 = 1
  --> ⊢ |w * CC.Lam f q g ((sl 0).con (pm (pcF 3 d) (G 3)) A) - EF (G 3) x| ≤ |w| * (ZErr f q g * (Nrm (xB x) + Far i j (xB x)) + (Nrm (ZItem f q g) * Far i j (xB x) + Dis1 (ZItem f q g) (xA x) * Nrm (xB x)) / √c) * nn c (pm (pcF 3 d) (G 3))
  · obtain ⟨a, b, E⟩ := both3 ok
    --> a : Ar (xA x) = 1;  b : Ar (xB x) = 2
    --> E : ∀ (G : Cf 3 → ℝ), EF G x = w * ip (pm (pcF 3 d) G) ((sl 0).ten (I1 (xA x)) (I2 (xB x)))
    rw [E]; refine fin N (b13 hc _ A _ _ _ Z) ?_
    --> ⊢ ZErr f q g * (nr (I2 (xB x)) + nr (A - I2 (xB x))) + (nr (I1 (ZItem f q g)) * nr (A - I2 (xB x)) + nr (I1 (ZItem f q g) - I1 (xA x)) * nr (I2 (xB x))) / √c ≤ … + …
    grw [nrm1 az, nrm2 b, dis1 az a, far b (by omega)]
  --> h8 : 8 ≤ 14 ∧ 14 ≤ 10 → …;  q3 : q < 3 ∨ 14 = 3 ∨ 14 = 5 ∨ 14 = 13
  --> ij : i ≠ j ∨ 14 < 2 ∨ 14 = 3 ∨ 14 = 6 ∨ 16 ≤ 14;  t1 : 3 ≤ 14;  t2 : 14 ≤ 18
  --> sc : ∀ {s v e : ℝ}, |s - v| ≤ e → Single x 0 2 d (xC x) (xA x) = 1 → 8 ≤ 14 ∧ 14 ≤ 10 → …;  n3 : 3 ≤ 3
  --> n0 : 3 ≠ 0;  N : 0 ≤ nn c (pm (pcF 3 d) (G 3));  ok : Both x 4 3 d w 2 1 = 1
  --> ⊢ |w * ww 0 1 (pm (pcF 3 d) (G 3)) ((sl 1).ten (CC.φ g) A) - EF (G 3) x| ≤ |w| * (2 * (Far i j (xA x) + Dis1 (Ob g) (xB x) * Nrm (xA x))) * nn c (pm (pcF 3 d) (G 3))
  · obtain ⟨a, b, E⟩ := both3' ok
    --> a : Ar (xA x) = 2;  b : Ar (xB x) = 1
    --> E : ∀ (G : Cf 3 → ℝ), EF G x = w * opf 4 (pm (pcF 3 d) G) ((sl 1).ten (I1 (xB x)) (I2 (xA x)))
    rw [E]; refine fin N (ww_nn (n := 1) hc _ _ _) ?_
    --> ⊢ 2 * nr ((sl 1).ten (CC.φ g) A - (sl 1).ten (I1 (xB x)) (I2 (xA x))) ≤ 2 * …
    grw [ten_diff, CC.nr, one_mul, nrm2 a, dis1 (ar_ob g) b, far a (by omega)]; /-> ⊢ 2 * (Far i j (xA x) + nr (CC.φ g - I1 (xB x)) * nr (I2 (xA x))) ≤ 2 * (Far i j (xA x) + nr (I1 (Ob g) - I1 (xB x)) * nr (I2 (xA x))) -/ rfl
  --> h8 : 8 ≤ 15 ∧ 15 ≤ 10 → …;  q3 : q < 3 ∨ 15 = 3 ∨ 15 = 5 ∨ 15 = 13
  --> ij : i ≠ j ∨ 15 < 2 ∨ 15 = 3 ∨ 15 = 6 ∨ 16 ≤ 15;  t1 : 3 ≤ 15;  t2 : 15 ≤ 18
  --> sc : ∀ {s v e : ℝ}, |s - v| ≤ e → Single x 0 2 d (xC x) (xA x) = 1 → 8 ≤ 15 ∧ 15 ≤ 10 → …;  n3 : 4 ≤ 3
  --> n0 : 4 ≠ 0;  N : 0 ≤ nn c (pm (pcF 4 d) (G 4));  ok : Both x 0 3 d w 2 1 = 1
  --> ⊢ |w * ww 0 1 ((sp ![0, 1] ![2, 3] h22).con (pm (pcF 4 d) (G 4)) A) (tp (CC.φ f) (CC.φ g)) - EF (G 4) x| ≤ |w| * (Dis1 (Ob p) (xB x) * Nrm (xA x) / √c) * nn c (pm (pcF 4 d) (G 4))
  · omega
  --> h8 : 8 ≤ 16 ∧ 16 ≤ 10 → …;  q3 : q < 3 ∨ 16 = 3 ∨ 16 = 5 ∨ 16 = 13
  --> ij : i ≠ j ∨ 16 < 2 ∨ 16 = 3 ∨ 16 = 6 ∨ 16 ≤ 16;  t1 : 3 ≤ 16;  t2 : 16 ≤ 18
  --> sc : ∀ {s v e : ℝ}, |s - v| ≤ e → Single x 0 2 d (xC x) (xA x) = 1 → 8 ≤ 16 ∧ 16 ≤ 10 → …;  n3 : 1 ≤ 3
  --> n0 : 1 ≠ 0;  N : 0 ≤ nn c (pm (pcF 1 d) (G 1));  ok : Single x 0 1 d (xC x) (Ob p) = 1
  --> ⊢ |xC x * ip (pm (pcF 1 d) (G 1)) (f1 (OO.φ p)) - EF (G 1) x| ≤ 0 * nn c (pm (pcF 1 d) (G 1))
  · simp [(single1 ok).2, pm_one, opf, I1_ob]
  --> h8 : 8 ≤ 17 ∧ 17 ≤ 10 → …;  q3 : q < 3 ∨ 17 = 3 ∨ 17 = 5 ∨ 17 = 13
  --> ij : i ≠ j ∨ 17 < 2 ∨ 17 = 3 ∨ 17 = 6 ∨ 16 ≤ 17;  t1 : 3 ≤ 17;  t2 : 17 ≤ 18
  --> sc : ∀ {s v e : ℝ}, |s - v| ≤ e → Single x 0 2 d (xC x) (xA x) = 1 → 8 ≤ 17 ∧ 17 ≤ 10 → …;  n3 : 2 ≤ 3
  --> n0 : 2 ≠ 0;  N : 0 ≤ nn c (pm (pcF 2 d) (G 2));  ok : Tensor x 0 d w = 1
  --> ⊢ |w * ip (pm (pcF 2 d) (G 2)) ((sl 1).ten (OO.φ p) (f1 (I1 (xA x)))) - EF (G 2) x| ≤ |w| * (Dis1 (Ob p) (Tr (xB x)) * Nrm (xA x) / √c) * nn c (pm (pcF 2 d) (G 2))
  · obtain ⟨a, b, E⟩ := tensor ok
    --> a : Ar (xA x) = 1;  b : Ar (Tr (xB x)) = 1
    --> E : ∀ (G : Cf 2 → ℝ), EF G x = w * opf 0 (pm (pcF 2 d) G) (tp (I1 (xA x)) (I1 (Tr (xB x))))
    rw [E, tp_eq', dis1 (ar_ob p) b, nrm1 a, ← nr_f1 (I1 (xA x))]; /-> ⊢ |… - w * opf 0 (pm (pcF 2 d) (G 2)) ((sl 1).ten (I1 (Tr (xB x))) (f1 (I1 (xA x))))| ≤ |w| * (nr (I1 (Ob p) - I1 (Tr (xB x))) * nr (f1 (I1 (xA x))) / √c) * nn c (pm (pcF 2 d) (G 2)) -/ exact fin' (zr (m := 0) _ _ _)
  --> h8 : 8 ≤ 18 ∧ 18 ≤ 10 → …;  q3 : q < 3 ∨ 18 = 3 ∨ 18 = 5 ∨ 18 = 13
  --> ij : i ≠ j ∨ 18 < 2 ∨ 18 = 3 ∨ 18 = 6 ∨ 16 ≤ 18;  t1 : 3 ≤ 18;  t2 : 18 ≤ 18
  --> sc : ∀ {s v e : ℝ}, |s - v| ≤ e → Single x 0 2 d (xC x) (xA x) = 1 → 8 ≤ 18 ∧ 18 ≤ 10 → …;  n3 : 3 ≤ 3
  --> n0 : 3 ≠ 0;  N : 0 ≤ nn c (pm (pcF 3 d) (G 3));  ok : Both x 0 3 d w 2 1 = 1
  --> ⊢ |w * ip (pm (pcF 3 d) (G 3)) ((sl 1).ten (OO.φ p) (I2 (xA x))) - EF (G 3) x| ≤ |w| * (Dis1 (Ob p) (xB x) * Nrm (xA x) / √c) * nn c (pm (pcF 3 d) (G 3))
  · obtain ⟨a, b, E⟩ := both3' ok
    --> a : Ar (xA x) = 2;  b : Ar (xB x) = 1
    --> E : ∀ (G : Cf 3 → ℝ), EF G x = w * opf 0 (pm (pcF 3 d) G) ((sl 1).ten (I1 (xB x)) (I2 (xA x)))
    rw [E, dis1 (ar_ob p) b, nrm2 a]; /-> ⊢ |… - w * opf 0 (pm (pcF 3 d) (G 3)) ((sl 1).ten (I1 (xB x)) (I2 (xA x)))| ≤ |w| * (nr (I1 (Ob p) - I1 (xB x)) * nr (I2 (xA x)) / √c) * nn c (pm (pcF 3 d) (G 3)) -/ exact fin' (zr (m := 1) _ _ _)

def ZS (l : ℕ) (G : Fam) : ℝ := ∑ k ∈ range (TLen l), ZT (row l k).1.ty (rRow l k) (row l k).1.p (row l k).2 fun n => pm (pcF n (row l k).1.d) (G (l % 16) n)

lemma sector {l} (hl : l < 52) (l0 : l % 16 ≠ 0) (l15 : l % 16 ≠ 15) (G : Fam) [∀ S n, Nice (G S n)] (as : Asym (np (l % 16)) (G (l % 16) (dim (l % 16))))
    (A : ℕ → Fn 2) [∀ S, Nice (A S)] (hA : A = UU ∨ A = AA ∧ OO.Good (l % 16) (G (l % 16) (dim (l % 16)))) :
    12 ≤ lC l ∧ |ls (CC.sem G A) (rows l) + ZS l G| ≤ |Sector l| * nn (lC l) (G (l % 16) (dim (l % 16))) := by
  obtain ⟨a, d, pe, md, hc, r0, r1, ok⟩ := ((FF.h.2.2.2.2.2.2.2.2.2.2.2.2.2.2.2.2.2.1 l hl).resolve_left l0).resolve_left l15
  --> a : l < nList;  d : lDim l = Ups (l % 16) + l % 16 / 8;  pe : lPerm l = Perms (l % 16)
  --> md : lMode l ≠ 0;  hc : 12 ≤ lC l;  r0 : rRow l 0 = lRow l;  r1 : rRow l (TLen l) = lRow (l + 1)
  --> ok : ∀ k < TLen l, (rRow l (k + 1) = rRow l k + if Key (64 * l + k) % 32 = 8 then 4 else 1) ∧ TermOk (rRow l k) (rList l k) (Coef (Key (64 * l + k))) (Key (64 * l + k) % 32) (Key (64 * l + k) / 32 % 4) (Key (64 * l + k) / 128 % 4) (Key (64 * l + k) / 512 % 4) (Key (64 * l + k) / 2048 % 4) (Key (64 * l + k) / 8192 % 4) (Key (64 * l + k) / 32768 % 4) (Key (64 * l + k) / 131072 % 4) = 1
  change lDim l = dim (l % 16) at d
  have sm := l_sm a d
  --> sm : Sm (dim (l % 16))
  have : NeZero (dim (l % 16)) := ⟨by omega⟩
  refine ⟨hc, le_trans ?_ (mul_le_mul_of_nonneg_right (le_abs_self _) (nn_nonneg _ _))⟩
  --> ⊢ |ls (CC.sem G A) (rows l) + ZS l G| ≤ Sector l * nn (lC l) (G (l % 16) (dim (l % 16)))
  have B := list_bound a d md (G (l % 16) _) (pe ▸ as)
  --> B : |∑ i ∈ range (lRow (l + 1) - lRow l), EF (G (l % 16) (dim (l % 16))) (lRow l + i)| ≤ Bound l * nn (lC l) (G (l % 16) (dim (l % 16)))
  rw [← r0, ← r1, ← (telescope (rRow l) (TLen l) fun k hk => by rw [(ok k hk).1]; omega).2] at B
  --> B : |∑ i ∈ range (TLen l), ∑ m ∈ range (rRow l (i + 1) - rRow l i), EF (G (l % 16) (dim (l % 16))) (rRow l i + m)| ≤ …
  rw [Sector, add_mul]; refine (norm_le_norm_add_norm_sub' (E := ℝ) _ _).trans (add_le_add B ?_); rw [norm_eq_abs]
  --> ⊢ |ls (CC.sem G A) (rows l) + ZS l G - ∑ i ∈ range (TLen l), ∑ m ∈ range (rRow l (i + 1) - rRow l i), EF (G (l % 16) (dim (l % 16))) (rRow l i + m)| ≤ (∑ k ∈ range (TLen l), TermErrs l k) * …
  rw [rows, ls_range, ZS, ← sum_add_distrib]; refine abs_sum_sub fun k hk => ?_
  --> k : ℕ;  hk : k < TLen l
  --> ⊢ |(↑(row l k).2 * CC.sem G A (row l k).1 + ZT (row l k).1.ty (rRow l k) (row l k).1.p ↑(row l k).2 fun n => pm (pcF n (row l k).1.d) (G (l % 16) n)) - ∑ m ∈ range (rRow l (k + 1) - rRow l k), EF (G (l % 16) (dim (l % 16))) (rRow l k + m)| ≤ TermErrs l k * …
  obtain ⟨wf, td⟩ := tab_wf l hl k hk
  --> wf : WF (row l k).1;  td : tdim (row l k).1.ty = dim (l % 16)
  rw [(ok k hk).1, Nat.add_sub_cancel_left, TermErrs, if_neg (show ¬(l % 16 = 0 ∨ l % 16 = 15 ∨ TLen l ≤ k) by omega), show ((row l k).2 : ℝ) = _ from coef_eq _ _]
  refine term wf td (by omega) hc (ok k hk).2 (G (l % 16)) (uu A _ _) (fun e => ?_) fun t8 => ?_
  --> e : (row l k).1.i ≠ (row l k).1.j
  --> ⊢ nr (uu A (row l k).1.i (row l k).1.j - uu UU (row l k).1.i (row l k).1.j) ≤ PartN (row l k).1.i (row l k).1.j ∧ nn 12 (uu A (row l k).1.i (row l k).1.j - uu UU (row l k).1.i (row l k).1.j) ≤ PartH 12 (row l k).1.i (row l k).1.j
  · have p := (parts wf.2.2.2.2.1 wf.2.2.2.2.2.1 e).1
    --> p : nr (uu UU (row l k).1.i (row l k).1.j - uu AA (row l k).1.i (row l k).1.j) ≤ PartN (row l k).1.i (row l k).1.j
    have q := partH wf.2.2.2.2.1 wf.2.2.2.2.2.1 e (c := 12) (by norm_num)
    --> q : nn 12 (uu UU (row l k).1.i (row l k).1.j - uu AA (row l k).1.i (row l k).1.j) ≤ PartH 12 (row l k).1.i (row l k).1.j
    obtain h | ⟨h, -⟩ := hA <;> rw [h]
    --> h : A = UU
    --> ⊢ nr (uu UU (row l k).1.i (row l k).1.j - uu UU (row l k).1.i (row l k).1.j) ≤ PartN (row l k).1.i (row l k).1.j ∧ nn 12 (uu UU (row l k).1.i (row l k).1.j - uu UU (row l k).1.i (row l k).1.j) ≤ …
    · rw [sub_self, nr_zero, nn_zero]; /-> ⊢ 0 ≤ PartN (row l k).1.i (row l k).1.j ∧ 0 ≤ PartH 12 (row l k).1.i (row l k).1.j -/ exact ⟨sqrt_nonneg _, sqrt_nonneg _⟩
    --> h : A = AA
    --> ⊢ nr (uu AA (row l k).1.i (row l k).1.j - uu UU (row l k).1.i (row l k).1.j) ≤ PartN (row l k).1.i (row l k).1.j ∧ nn 12 (uu AA (row l k).1.i (row l k).1.j - uu UU (row l k).1.i (row l k).1.j) ≤ …
    · rw [← neg_sub, nr_neg, nn_neg]; /-> ⊢ nr (uu UU (row l k).1.i (row l k).1.j - uu AA (row l k).1.i (row l k).1.j) ≤ PartN (row l k).1.i (row l k).1.j ∧ nn 12 (uu UU (row l k).1.i (row l k).1.j - uu AA (row l k).1.i (row l k).1.j) ≤ … -/ exact ⟨p, q⟩
  --> t8 : 8 ≤ (row l k).1.ty ∧ (row l k).1.ty ≤ 10  ⊢ (long)
  obtain ⟨i, j, e, ei, ej, o⟩ : ∃ i j : Fin 4, i ≠ j ∧ (row l k).1.i = i ∧ (row l k).1.j = j ∧ ∀ v, ∃ u, pcF 2 (row l k).1.d u = v ∧ os (hs (l % 16) 2 u) = os (![i, j] v) := by
    clear B this; clear * - hl hk t8; revert k; revert l; /-> ⊢ ∀ {l : ℕ}, l < 52 → ∀ k < TLen l, 8 ≤ (row l k).1.ty ∧ (row l k).1.ty ≤ 10 → … -/ decide +kernel
  rw [show tdim _ = 2 by unfold tdim; split_ifs <;> omega] at td; rw [← td] at hA; rw [ei, ej]
  --> hA : A = UU ∨ A = AA ∧ OO.Good (l % 16) (G (l % 16) 2);  td : 2 = dim (l % 16)
  --> ⊢ ip (pm (pcF 2 (row l k).1.d) (G (l % 16) 2)) (uu A ↑i ↑j) = ip (pm (pcF 2 (row l k).1.d) (G (l % 16) 2)) (uu UU ↑i ↑j) ∧ |hh CC.e 0 (pm (pcF 2 (row l k).1.d) (G (l % 16) 2)) (uu A ↑i ↑j) - hh CC.e 0 (pm (pcF 2 (row l k).1.d) (G (l % 16) 2)) (uu UU ↑i ↑j)| ≤ Corr (lC l) ↑i ↑j * nn (lC l) (pm (pcF 2 (row l k).1.d) (G (l % 16) 2))
  have le : ∑ m ∈ os i, (ZErr (om m) 3 0 + nr (I1 (ZItem (om m) 3 0)) / √(lC l)) * nr (OO.tt (tr (uu UU i j)) m) ≤ Corr (lC l) i j := by
    rw [Corr, os_sum, ← uu_tr _ (Fin.val_ne_iff.2 e)]; refine sum_le_sum fun m _ => ?_
    --> m : Fin 4;  x✝ : m ∈ os i
    --> ⊢ … * nr (OO.tt (uu UU ↑j ↑i) ↑m) ≤ (ZErr (om m) 3 0 + Nrm (ZItem (om m) 3 0) / √(lC l)) * Part1 (↑j) (↑i) (om m) 0
    have Z := zb (q := 3) (g := 0) (om_lt m) (by norm_num) (by norm_num)
    --> Z : Ar (ZItem (om m) 3 0) = 1 ∧ CC.ZB (om m) 3 0 (I1 (ZItem (om m) 3 0)) (ZErr (om m) 3 0)
    rw [nrm1 Z.1, ← tt_om]
    --> ⊢ … * nr (OO.tt (uu UU ↑j ↑i) (om m)) ≤ (ZErr (om m) 3 0 + nr (I1 (ZItem (om m) 3 0)) / √(lC l)) * Part1 (↑j) (↑i) (om m) 0
    exact mul_le_mul_of_nonneg_left (part1 j.2 i.2 (Fin.val_ne_iff.2 e.symm) (om_lt m)).1 (add_nonneg Z.2.1 (div_nonneg (nr_nonneg _) (sqrt_nonneg _)))
  refine And.imp_right (le_trans · (mul_le_mul_of_nonneg_right le (nn_nonneg _ _))) ?_
  --> ⊢ … ∧ … ≤ (∑ m ∈ os i, (ZErr (om m) 3 0 + nr (I1 (ZItem (om m) 3 0)) / √(lC l)) * nr (OO.tt (tr (uu UU ↑i ↑j)) ↑m)) * …
  have Z := fun m h => (zb (f := m) (q := 3) (g := 0) h (by norm_num) (by norm_num)).2
  --> Z : ∀ m < 3, CC.ZB m 3 0 (I1 (ZItem m 3 0)) (ZErr m 3 0)
  obtain h | ⟨h, g⟩ := hA <;> rw [h]
  --> h : A = UU
  --> ⊢ … = ip … (uu UU ↑i ↑j) ∧ |… - hh CC.e 0 … (uu UU ↑i ↑j)| ≤ (∑ m ∈ os i, (ZErr (om m) 3 0 + nr (I1 (ZItem (om m) 3 0)) / √(lC l)) * nr (OO.tt (tr (uu UU ↑i ↑j)) ↑m)) * nn (lC l) (pm (pcF 2 (row l k).1.d) (G (l % 16) 2))
  · rw [sub_self, abs_zero]; refine ⟨rfl, ?_⟩
    --> ⊢ 0 ≤ (∑ m ∈ os i, (ZErr (om m) 3 0 + nr (I1 (ZItem (om m) 3 0)) / √(lC l)) * nr (OO.tt (tr (uu UU ↑i ↑j)) ↑m)) * nn (lC l) (pm (pcF 2 (row l k).1.d) (G (l % 16) 2))
    exact mul_nonneg (sum_nonneg fun m _ => mul_nonneg (add_nonneg (Z _ (om_lt m)).1 (div_nonneg (nr_nonneg _) (sqrt_nonneg _))) (nr_nonneg _)) (nn_nonneg _ _)
  --> h : A = AA;  g : OO.Good (l % 16) (G (l % 16) 2)
  --> ⊢ ip … (uu AA ↑i ↑j) = … ∧ |hh CC.e 0 … (uu AA ↑i ↑j) - …| ≤ …
  have Q : ∀ v, OO.Qs v (![i, j] v) (pm (pcF 2 (row l k).1.d) (G (l % 16) 2)) := fun v => by
    --> v : Fin (Nat.succ 0).succ  ⊢ OO.Qs v (![i, j] v) (pm (pcF 2 (row l k).1.d) (G (l % 16) 2))
    obtain ⟨u, rfl, e⟩ := o v
    --> u : Fin 2;  e : os (hs (l % 16) 2 u) = os (![i, j] (pcF 2 (row l k).1.d u))
    --> ⊢ OO.Qs (pcF 2 (row l k).1.d u) (![i, j] (pcF 2 (row l k).1.d u)) (pm (pcF 2 (row l k).1.d) (G (l % 16) 2))
    exact fun m hm => (g.2 u).pm (pc_bij 2 _).1 m (e ▸ hm)
  rw [uu_AA e]; refine ⟨?_, b8 hc CC i j _ _ (Q 0) (Q 1) (fun m => I1 (ZItem m 3 0)) _ Z⟩
  --> ⊢ ip … (OO.QQ i j (uu UU ↑i ↑j)) = …
  rw [Orb.QQ, ← OO.Pr_sa (loc_ip 0), Orb.Qs.pr (k := i) (Q 0), ← OO.Pr_sa (loc_ip 1), Orb.Qs.pr (k := j) (Q 1)]

lemma good_sector {l} (hl : l < 52) (l0 : l % 16 ≠ 0) (l15 : l % 16 ≠ 15) (G : Fam) [∀ S n, Nice (G S n)] (g : OO.Good (l % 16) (G (l % 16) (dim (l % 16)))) :
    ZS l G = 0 ∧ 12 ≤ lC l ∧ |ls (CC.sem G AA) (rows l)| ≤ |Sector l| * nn (lC l) (G (l % 16) (dim (l % 16))) := by
  suffices z : ZS l G = 0 from ⟨z, by simpa [z] using sector hl l0 l15 G g.1 AA (.inr ⟨rfl, g⟩)⟩
  refine sum_eq_zero fun k hk => ?_
  --> k : ℕ;  hk : k ∈ range (TLen l)
  --> ⊢ (ZT (row l k).1.ty (rRow l k) (row l k).1.p ↑(row l k).2 fun n => pm (pcF n (row l k).1.d) (G (l % 16) n)) = 0
  rw [mem_range] at hk
  --> hk : k < TLen l
  have key : ∀ n, (row l k).1.ty = n + 16 → ∀ (B : Fn n) [Nice B], ip (pm (pcF (n + 1) (row l k).1.d) (G (l % 16) (n + 1))) ((sl 1).ten (OO.φ (row l k).1.p) B) = 0 := fun n t B _ => by
    --> n : ℕ;  t : (row l k).1.ty = n + 16;  B : Cf n → ℝ;  x✝ : Nice B
    --> ⊢ ip (pm (pcF (n + 1) (row l k).1.d) (G (l % 16) (n + 1))) ((sl 1).ten (OO.φ (row l k).1.p) B) = 0
    obtain ⟨d, o⟩ : dim (l % 16) + 15 = (row l k).1.ty ∧ ∃ u, (pcF _ (row l k).1.d u).1 = 1 % dim (l % 16) ∧ ∃ m ∈ os (hs (l % 16) (dim (l % 16)) u), om m = (row l k).1.p := by
      have t : 16 ≤ (row l k).1.ty := by omega
      clear * - hl hk t; revert k; revert l; /-> ⊢ ∀ {l : ℕ}, l < 52 → ∀ k < TLen l, 16 ≤ (row l k).1.ty → … -/ decide +kernel
    --> d : dim (l % 16) + 15 = (row l k).1.ty
    --> o : ∃ u, ↑(pcF (dim (l % 16)) (row l k).1.d u) = 1 % dim (l % 16) ∧ ∃ m ∈ os (hs (l % 16) (dim (l % 16)) u), om m = (row l k).1.p
    rw [show dim (l % 16) = n + 1 by omega] at o g
    --> g : OO.Good (l % 16) (G (l % 16) (n + 1))
    --> o : ∃ u, ↑(pcF (n + 1) (row l k).1.d u) = 1 % (n + 1) ∧ ∃ m ∈ os (hs (l % 16) (n + 1) u), om m = (row l k).1.p
    obtain ⟨u, e, m, hm, p⟩ := o
    --> u : Fin (n + 1);  e : ↑(pcF (n + 1) (row l k).1.d u) = 1 % (n + 1);  m : Fin 4
    --> hm : m ∈ os (hs (l % 16) (n + 1) u);  p : om m = (row l k).1.p
    rw [← p, om, OO.cl, ← (Fin.ext e : pcF _ (row l k).1.d u = 1)]; /-> ⊢ ip … ((sl (pcF (n + 1) (row l k).1.d u)).ten (OO.φ ↑m) B) = 0 -/ exact ((g.2 u).pm (pc_bij _ _).1).ip hm B
  unfold ZT; split_ifs with a b c
  --> a : (row l k).1.ty = 16
  --> ⊢ xC (rRow l k) * ip ((fun n => pm (pcF n (row l k).1.d) (G (l % 16) n)) 1) (f1 (OO.φ (row l k).1.p)) = 0
  · exact mul_eq_zero_of_right _ (Eq.trans (congrArg _ (funext fun _ => (mul_one _).symm)) (key 0 a 1))
  --> a : ¬(row l k).1.ty = 16;  b : (row l k).1.ty = 17
  --> ⊢ ↑(row l k).2 * ip ((fun n => …) 2) ((sl 1).ten (OO.φ (row l k).1.p) (f1 (I1 (xA (rRow l k))))) = 0
  exacts [mul_eq_zero_of_right _ (key 1 b _), mul_eq_zero_of_right _ (key 2 c _), rfl]

lemma dlist {S} (hS : S < 16) (d : dim S = 2) (w : Fn 2) [Nice w] (g : OO.Good S w) : 12 ≤ lC (16 + S) ∧
    |ww 0 1 w (tp (OO.φ (om (hs S 2 0))) (OO.φ (om (hs S 2 1))))| ≤ |Sector (16 + S)| * nn (lC (16 + S)) w := by
  have e : (16 + S) % 16 = S := by omega
  obtain ⟨a, b, r⟩ : S ≠ 0 ∧ S ≠ 15 ∧ (rows (16 + S)).filter (fun r => r.1.ty < 16) = [(⟨S, 6, 1, 0, om (hs S 2 0), 0, om (hs S 2 1), 0, 0⟩, 1)] := by
    clear * - hS d; revert S; /-> ⊢ ∀ {S : ℕ}, S < 16 → dim S = 2 → … -/ decide +kernel
  have := good_sector (l := 16 + S) (by omega) (by omega) (by omega) (fam fun _ => w)
  --> this : OO.Good ((16 + S) % 16) (fam (fun x => w) ((16 + S) % 16) (dim ((16 + S) % 16))) → ZS (16 + S) (fam fun x => w) = 0 ∧ 12 ≤ lC (16 + S) ∧ |ls (CC.sem (fam fun x => w) AA) (rows (16 + S))| ≤ |Sector (16 + S)| * nn (lC (16 + S)) (fam (fun x => w) ((16 + S) % 16) (dim ((16 + S) % 16)))
  rw [e, d, ← ls_real, r] at this
  --> this : OO.Good S (fam (fun x => w) S 2) → ZS (16 + S) (fam fun x => w) = 0 ∧ 12 ≤ lC (16 + S) ∧ |ls (CC.sem (fam fun x => w) AA) [({ S := S, ty := 6, d := 1, p := 0, f := om (hs S 2 0), q := 0, g := om (hs S 2 1), i := 0, j := 0 }, 1)]| ≤ |Sector (16 + S)| * nn (lC (16 + S)) (fam (fun x => w) S 2)
  simpa [ls_cons, Ctx.sem, Ctx.Fun, fam, pc_id, CC_orb] using (this g).2

lemma four (G : Fam) [∀ S n, Nice (G S n)] (g : OO.Good 15 (G 15 4)) (c0 : 0 < Cst 87) {k} (hk : k < TLen 15) :
    |CC.sem G AA (row 15 k).1| ≤ Four (row 15 k).1.i (row 15 k).1.j * nn (Cst 87) (G 15 4) := by
  obtain ⟨i, j, d, S, hS, r, ij, dS, eS, cs, o⟩ : ∃ i j d : Fin 4, ∃ S < 16, (row 15 k).1 = ⟨15, 15, d, 0, om (hs S 2 0), 0, om (hs S 2 1), i, j⟩ ∧ i.1 < j ∧ dim S = 2 ∧
      31 - (2 ^ i.1 + 2 ^ j.1) = 16 + S ∧ (d = 3 ∨ d = 1 ∧ j.1 < 3 ∧ 8 < S) ∧ ∀ v : Fin 2, ∃ u, pcF 4 d u = ![0, 1] v ∧ os (hs 15 4 u) = os (hs S 2 v) := by
    clear * - hk; revert k; /-> ⊢ ∀ {k : ℕ}, k < TLen 15 → … -/ decide +kernel
  rw [r, ← nn_pm (pc_bij 4 d)]; simp only [Ctx.sem, Ctx.Fun, Four, eS]
  --> ⊢ |ww 0 1 ((sp ![0, 1] ![2, 3] h22).con (pm (pcF 4 ↑d) (G 15 4)) (uu AA ↑i ↑j)) (tp (CC.φ (om (hs S 2 0))) (CC.φ (om (hs S 2 1))))| ≤ |Sector (16 + S)| * (Nrm (Ur ↑i ↑j) + PartN ↑i ↑j) / √3 * √(max 1 (1.5 * lC (16 + S) / Cst 87)) * nn (Cst 87) (pm (pcF 4 ↑d) (G 15 4))
  have od : ∀ a b, a ≠ b → a ≠ d → b ≠ d → Odd2 a b (pm (pcF 4 d) (G 15 4)) := fun a b p q s => by
    --> a b : Fin 4;  p : a ≠ b;  q : a ≠ d;  s : b ≠ d  ⊢ Odd2 a b (pm (pcF 4 ↑d) (G 15 4))
    obtain ⟨u, v, x, y, z, e⟩ : ∃ u v : Fin 4, u ≠ v ∧ u ≠ 3 ∧ v ≠ 3 ∧ Equiv.swap a b ∘ pcF 4 d = pcF 4 d ∘ Equiv.swap u v := by clear * - p q s; revert a b d; /-> ⊢ ∀ (d a b : Fin 4), a ≠ b → a ≠ d → b ≠ d → … -/ decide +kernel
    rw [Odd2, pm_pm, e, ← pm_pm, Asym.odd g.1 x y z]; /-> ⊢ pm (pcF 4 ↑d) (-G 15 4) = -pm (pcF 4 ↑d) (G 15 4) -/ rfl
  have Q : ∀ v, OO.Qs (![0, 1] v) (hs S 2 v) (pm (pcF 4 d) (G 15 4)) := fun v => by
    --> v : Fin (Nat.succ 0).succ  ⊢ OO.Qs (![0, 1] v) (hs S 2 v) (pm (pcF 4 ↑d) (G 15 4))
    obtain ⟨u, a, e⟩ := o v
    --> u : Fin 4;  a : pcF 4 (↑d) u = ![0, 1] v;  e : os (hs 15 4 u) = os (hs S 2 v)
    exact fun m hm => a ▸ (g.2 u).pm (pc_bij 4 _).1 m (e ▸ hm)
  have nG : Nice (pm (pcF 4 d) (G 15 4)) := inferInstance
  generalize pm (pcF 4 d) (G 15 4) = H at *
  --> H : Cf 4 → ℝ;  od : ∀ (a b : Fin 4), a ≠ b → a ≠ d → b ≠ d → Odd2 a b H
  --> Q : ∀ (v : Fin (Nat.succ 0).succ), OO.Qs (![0, 1] v) (hs S 2 v) H;  nG : Nice H
  --> ⊢ |ww 0 1 ((sp ![0, 1] ![2, 3] h22).con H (uu AA ↑i ↑j)) …| ≤ … * nn (Cst 87) H
  obtain ⟨hc, B⟩ := dlist hS dS ((sp _ _ h22).con H (uu AA i j)) ⟨asym_of hS dS fun s => nice_ext fun K _ => by
    --> s : S = 3 ∨ S = 5 ∨ S = 6;  K : Cf 2 → ℝ;  x✝ : Nice K
    --> ⊢ ip (tr …) K = ip (-(sp ![0, 1] ![2, 3] h22).con H (uu AA ↑i ↑j)) K
    have : pm (Equiv.swap 0 1) ((sp _ _ h22).ten K (uu AA i j)) = (sp _ _ h22).ten (tr K) (uu AA i j) := by
      ext x; simp only [pm, Spl.ten, sp, tr]; /-> x : Cf 4  ⊢ ((K fun k => x ((Equiv.swap 0 1) (![0, 1] k))) * uu AA ↑i ↑j fun k => x ((Equiv.swap 0 1) (![2, 3] k))) = (K fun k => x (![0, 1] (![1, 0] k))) * uu AA ↑i ↑j fun k => x (![2, 3] k) -/ congr 2 <;> ext1 k <;> fin_cases k <;> rfl
    --> this : pm (⇑(Equiv.swap 0 1)) ((sp ![0, 1] ![2, 3] h22).ten K (uu AA ↑i ↑j)) = (sp ![0, 1] ![2, 3] h22).ten (tr K) (uu AA ↑i ↑j)
    rw [← ip_tr, tr_tr, neg_ip, ← Spl.adj, ← Spl.adj, ← this, ip_swap, od 0 1 (by decide) (by omega) (by omega), neg_ip],
    fun v m hm => by rw [← PP_con, Q v m hm, (Spl.con_l _ _).zero]⟩
  --> hc : 12 ≤ lC (16 + S)
  --> B : |ww 0 1 ((sp ![0, 1] ![2, 3] h22).con H (uu AA ↑i ↑j)) (tp (OO.φ (om (hs S 2 0))) (OO.φ (om (hs S 2 1))))| ≤ |Sector (16 + S)| * nn (lC (16 + S)) ((sp ![0, 1] ![2, 3] h22).con H (uu AA ↑i ↑j))
  refine B.trans ?_
  --> ⊢ |Sector (16 + S)| * nn (lC (16 + S)) … ≤ …
  have nA : nr (uu AA i j) ≤ Nrm (Ur i j) + PartN i j := by
    grw [nrm2 (ar_ur i.2 j.2 ij.ne), I2_ur, ← (parts i.2 j.2 ij.ne).1, ← nr_sub, sub_sub_cancel]
  have := nr_nonneg (uu AA i j); have := nn_nonneg (Cst 87) H
  --> this✝ : 0 ≤ nr (uu AA ↑i ↑j);  this : 0 ≤ nn (Cst 87) H
  grw [pauliK H _ d od (cs.imp_right fun h => ⟨h.1, (uu_tr AA ij.ne).symm.trans (skew_AA.uu ⟨ij, h.2.1⟩)⟩) (by linarith), nn_rat c0 (1.5 * _), nA]
  --> ⊢ |Sector (16 + S)| * ((Nrm (Ur ↑i ↑j) + PartN ↑i ↑j) / √3 * (… * nn (Cst 87) H)) ≤ |Sector (16 + S)| * (Nrm (Ur ↑i ↑j) + PartN ↑i ↑j) / √3 * √(max 1 (1.5 * lC (16 + S) / Cst 87)) * nn (Cst 87) H
  exact le_of_eq (by ring)

lemma ident' {F : Fn 4} {G : Fam} [Nice F] [∀ S n, Nice (G S n)] (rep : CC.Rep F G) :
    HH CC.e F (AS (CC.ket (fam AA))) = 6 * ∑ S ∈ range 16, ls (CC.sem G AA) (rows S) := by
  rw [ident CC rep AA (CC.good_fam good_AA), same_ok tab_same, ls_real, ls_flat]; /-> ⊢ 6 * (List.map (fun a => ls (CC.sem G AA) (rows a)) (List.range 16)).sum = … -/ rfl
lemma rows_zero {S} (hS : S < 16) {G : Fam} (z : G S (dim S) = 0) : ls (CC.sem G AA) (rows S) = 0 := by
  rw [rows, ls_range]; refine sum_eq_zero fun k hk => mul_eq_zero_of_right _ ?_
  --> k : ℕ;  hk : k ∈ range (TLen S)  ⊢ CC.sem G AA (row S k).1 = 0
  have td := (tab_wf S (by omega) k (mem_range.1 hk)).2
  --> td : tdim (row S k).1.ty = dim (S % 16)
  have e : (row S k).1.S = S := Nat.mod_eq_of_lt hS
  rw [Nat.mod_eq_of_lt hS] at td; rw [← td] at z; rw [Ctx.sem, e]; generalize (row S k).1 = r at *; generalize r.ty = t at z
  --> r : Row;  td : tdim r.ty = dim S;  e : r.S = S;  t : ℕ;  z : G S (tdim t) = 0
  --> ⊢ CC.Fun t r.p r.f r.q r.g (fun n => pm (pcF n r.d) (G S n)) (uu AA r.i r.j) = 0
  have z' : ∀ n, tdim t = n → G S n = 0 := fun n e => e ▸ z
  clear z
  have w : ∀ {n} (i j : Fin n) F, ww i j 0 F = 0 := by simp [ww, cou]
  unfold Ctx.Fun; split <;> first | rfl | (dsimp only; first | rw [z' 0 rfl] | rw [z' 1 rfl] | rw [z' 2 rfl] | rw [z' 3 rfl] | rw [z' 4 rfl])
  --> z' : ∀ (n : ℕ), tdim 0 = n → G S n = 0  ⊢ pm (pcF 0 r.d) 0 ![] * h1 CC.e (CC.φ r.p) (CC.φ r.f) = 0
  all_goals simp [(pm_lin _).zero, show g1 0 = 0 from rfl, (CC.Lam_lin ..).zero, (tp_l _).zero, w, (Spl.con_r _ _).zero, (Spl.con_l _ _).zero, (Spl.ten_r _ _).zero, ((hh_bil _ _).l _).zero]

lemma en_wf : ∀ e < nEn, WF (erow e).1 ∧ (erow e).1.S < 4 ∧ (erow e).1.d < 4 ∧ ((erow e).1.ty < 2 ∨ 6 ≤ (erow e).1.ty ∧ (erow e).1.ty ≤ 12 ∧ (erow e).1.S ≠ (erow e).1.d) := by
  decide +kernel

lemma en_term {e} (he : e < nEn) : |CC.msem UU UU (erow e).1 - EnVal e (erow e).1.ty (erow e).1.S (erow e).1.d (erow e).1.p (erow e).1.f (erow e).1.q (erow e).1.g (erow e).1.i (erow e).1.j| ≤
    EnErr e (erow e).1.ty (erow e).1.S (erow e).1.d (erow e).1.p (erow e).1.f (erow e).1.q (erow e).1.g (erow e).1.i (erow e).1.j := by
  have ok : EnOk (eList e 0) (eList e 1) (erow e).1.ty (erow e).1.S (erow e).1.d (erow e).1.i (erow e).1.j = 1 := FF.h.2.2.2.2.2.2.2.2.2.2.2.2.2.2.2.2.2.2.1 e he
  have ty : EKey e % 32 = (erow e).1.ty := rfl
  have wf := en_wf e he
  --> wf : WF (erow e).1 ∧ (erow e).1.S < 4 ∧ (erow e).1.d < 4 ∧ ((erow e).1.ty < 2 ∨ 6 ≤ (erow e).1.ty ∧ (erow e).1.ty ≤ 12 ∧ (erow e).1.S ≠ (erow e).1.d)
  generalize (erow e).1 = r at *
  --> r : Row;  ok : EnOk (eList e 0) (eList e 1) r.ty r.S r.d r.i r.j = 1;  ty : EKey e % 32 = r.ty
  --> wf : WF r ∧ r.S < 4 ∧ r.d < 4 ∧ (r.ty < 2 ∨ 6 ≤ r.ty ∧ r.ty ≤ 12 ∧ r.S ≠ r.d)
  --> ⊢ |CC.msem UU UU r - EnVal e r.ty r.S r.d r.p r.f r.q r.g r.i r.j| ≤ EnErr e r.ty r.S r.d r.p r.f r.q r.g r.i r.j
  obtain ⟨a, t, b, p, f, q, g, i, j⟩ := r
  --> a t b p f q g i j : ℕ
  --> ty : EKey e % 32 = { S := a, ty := t, d := b, p := p, f := f, q := q, g := g, i := i, j := j }.ty
  --> ⊢ (long)
  obtain ⟨⟨hp, hf, hg, -, hi, hj, q3, ij⟩, ha, hb, ab⟩ := wf
  --> hp : { S := a, ty := t, d := b, p := p, f := f, q := q, g := g, i := i, j := j }.p < 3
  --> hf : { S := a, ty := t, d := b, p := p, f := f, q := q, g := g, i := i, j := j }.f < 3
  --> hg : { S := a, ty := t, d := b, p := p, f := f, q := q, g := g, i := i, j := j }.g < 3
  --> hi : { S := a, ty := t, d := b, p := p, f := f, q := q, g := g, i := i, j := j }.i < 4
  --> hj : { S := a, ty := t, d := b, p := p, f := f, q := q, g := g, i := i, j := j }.j < 4
  --> q3 : { S := a, ty := t, d := b, p := p, f := f, q := q, g := g, i := i, j := j }.q < 3 ∨ { S := a, ty := t, d := b, p := p, f := f, q := q, g := g, i := i, j := j }.ty = 3 ∨ { S := a, ty := t, d := b, p := p, f := f, q := q, g := g, i := i, j := j }.ty = 5 ∨ { S := a, ty := t, d := b, p := p, f := f, q := q, g := g, i := i, j := j }.ty = 13
  --> ha : { S := a, ty := t, d := b, p := p, f := f, q := q, g := g, i := i, j := j }.S < 4
  --> hb : { S := a, ty := t, d := b, p := p, f := f, q := q, g := g, i := i, j := j }.d < 4
  --> ab : { S := a, ty := t, d := b, p := p, f := f, q := q, g := g, i := i, j := j }.ty < 2 ∨ 6 ≤ { S := a, ty := t, d := b, p := p, f := f, q := q, g := g, i := i, j := j }.ty ∧ { S := a, ty := t, d := b, p := p, f := f, q := q, g := g, i := i, j := j }.ty ≤ 12 ∧ { S := a, ty := t, d := b, p := p, f := f, q := q, g := g, i := i, j := j }.S ≠ { S := a, ty := t, d := b, p := p, f := f, q := q, g := g, i := i, j := j }.d
  --> ⊢ (long)
  dsimp only at *
  --> ok : EnOk (eList e 0) (eList e 1) t a b i j = 1;  ty : EKey e % 32 = t;  hp : p < 3;  hf : f < 3
  --> hg : g < 3;  hi : i < 4;  hj : j < 4;  q3 : q < 3 ∨ t = 3 ∨ t = 5 ∨ t = 13
  --> ij : i ≠ j ∨ t < 2 ∨ t = 3 ∨ t = 6 ∨ 16 ≤ t;  ha : a < 4;  hb : b < 4
  --> ab : t < 2 ∨ 6 ≤ t ∧ t ≤ 12 ∧ a ≠ b
  --> ⊢ |CC.msem UU UU { S := a, ty := t, d := b, p := p, f := f, q := q, g := g, i := i, j := j } - EnVal e t a b p f q g i j| ≤ EnErr e t a b p f q g i j
  have S := scal hp hf (q := q) (by omega) hg
  --> S : ∀ (t : ℕ), |(if t % 9 = 0 then h1 CC.e (CC.φ p) (CC.φ f) else CC.eri p f q g) - Scal t p f q g| ≤ ScalErr t p f q g
  obtain t2 | ⟨t1, t2, ab⟩ := ab
  --> t2 : t < 2
  · interval_cases t; /-> ok : EnOk (eList e 0) (eList e 1) 0 a b i j = 1;  ty : EKey e % 32 = 0;  q3 : q < 3 ∨ 0 = 3 ∨ 0 = 5 ∨ 0 = 13;  ij : i ≠ j ∨ 0 < 2 ∨ 0 = 3 ∨ 0 = 6 ∨ 16 ≤ 0;  t2 : 0 < 2  ⊢ |CC.msem UU UU { S := a, ty := 0, d := b, p := p, f := f, q := q, g := g, i := i, j := j } - EnVal e 0 a b p f q g i j| ≤ EnErr e 0 a b p f q g i j -/ exacts [by simpa [Ctx.msem, Ctx.Fun, fam, EnVal, EnErr] using S 0, by simpa [Ctx.msem, Ctx.Fun, fam, EnVal, EnErr] using S 1]
  --> t1 : 6 ≤ t;  t2 : t ≤ 12;  ab : a ≠ b
  have A := ar_ur ha hb ab
  --> A : Ar (Ur a b) = 2
  by_cases t6 : t = 6
  --> t6 : t = 6
  · simp [t6, Ctx.msem, Ctx.Fun, fam, EnVal, EnErr, G3_eq 4 A (ar_ob f) (ar_ob g), opf, I2_ur, I1_ob, CC_orb]
  --> t6 : ¬t = 6
  have B := ar_ur hi hj (by omega)
  --> B : Ar (Ur i j) = 2
  have sc : ∀ {s v e : ℝ}, |s - v| ≤ e → |s * ip (uu UU a b) (uu UU i j) - v * ip (uu UU a b) (uu UU i j)| ≤ e * (nr (uu UU a b) * nr (uu UU i j)) := fun h => by
    --> s✝ v✝ e✝ : ℝ;  h : |s✝ - v✝| ≤ e✝
    --> ⊢ |s✝ * ip (uu UU a b) (uu UU i j) - v✝ * ip (uu UU a b) (uu UU i j)| ≤ e✝ * (nr (uu UU a b) * nr (uu UU i j))
    rw [← sub_mul, abs_mul]; /-> ⊢ |s✝ - v✝| * |ip (uu UU a b) (uu UU i j)| ≤ e✝ * (nr (uu UU a b) * nr (uu UU i j)) -/ exact mul_le_mul h (ip_le _ _) (abs_nonneg _) ((abs_nonneg _).trans h)
  have cr : 11 ≤ t → ∀ {m}, IsRow (lRow (eList e 0)) 0 m 1 1 = 1 → ∀ (G : Fn 2) [Nice G], XF 2 (lRow (eList e 0)) = G →
      |EF G (lRow (eList e 1)) - (Cross e 0 - Cross e 1) / 2| ≤ (Cross e 0 + Cross e 1) / 2 + ListErr (eList e 1) * nn 12 G := fun h m r G _ X => by
    --> h : 11 ≤ t;  m : ℕ;  r : IsRow (lRow (eList e 0)) 0 m 1 1 = 1;  G : Cf 2 → ℝ;  x✝ : Nice G
    --> X : XF 2 (lRow (eList e 0)) = G
    --> ⊢ |EF G (lRow (eList e 1)) - (Cross e 0 - Cross e 1) / 2| ≤ (Cross e 0 + Cross e 1) / 2 + ListErr (eList e 1) * nn 12 G
    obtain ⟨l, m, n1, w1, eu, ev, c⟩ := ((flag.1 ok).resolve_left (by omega)).1
    --> r : IsRow (lRow (eList e 0)) 0 m✝ 1 1 = 1;  l : IsList (eList e 0) 2 1 = 1
    --> m : IsList (eList e 1) 2 1 = 1;  n1 : lNum (eList e 0) = 1
    --> w1 : lHeat (16 * eList e 0 + 1) = 14073748835532800;  eu : lU (eList e 1) = lU (eList e 0)
    --> ev : lV (eList e 1) = lV (eList e 0);  c : lC (eList e 1) = 12
    replace l := flag.1 l; replace m := flag.1 m; replace r := flag.1 r
    --> l : eList e 0 < nList ∧ lDim (eList e 0) = 2 ∧ lRow (eList e 0 + 1) = lRow (eList e 0) + 1
    --> m : eList e 1 < nList ∧ lDim (eList e 1) = 2 ∧ lRow (eList e 1 + 1) = lRow (eList e 1) + 1
    --> r : xOp (lRow (eList e 0)) = 0 ∧ xM (lRow (eList e 0)) = m✝ ∧ xD (lRow (eList e 0)) = 1 ∧ xC (lRow (eList e 0)) = 1
    have C : ∀ s, (-1) ^ s * fp G (RL 2 (eList e 1)) ≤ Cross e s := fun s => by
      --> s : ℕ  ⊢ (-1) ^ s * fp G (RL 2 (eList e 1)) ≤ Cross e s
      rw [Cross]; simp only [show ¬nEn < e by omega, show ¬EKey e % 32 < 11 by omega, if_false]
      --> ⊢ (-1) ^ s * fp G (RL 2 (eList e 1)) ≤ ∑ i ∈ range (Left (eList e 1)), (Upper (eList e 0) (Last (eList e 1) + i) 0 s (Last (eList e 0)) (Left (eList e 0)) + ListErr (eList e 0) * √(Numerics.Exact (eList e 0) (Last (eList e 1) + i) 0 (Last (eList e 1) + i)))
      exact X ▸ cross_spec l.1 l.2.1 m.1 m.2.1 l.2.2 n1 w1 eu ev r.1 r.2.2.1 r.2.2.2 s
    have L := list_err m.1 m.2.1 G
    --> L : |∑ i ∈ range (lRow (eList e 1 + 1) - lRow (eList e 1)), EF G (lRow (eList e 1) + i) - fp G (RL 2 (eList e 1))| ≤ ListErr (eList e 1) * nn (lC (eList e 1)) G
    simp only [m.2.2, Nat.add_sub_cancel_left, sum_range_one, add_zero, c] at L
    --> L : |EF G (lRow (eList e 1)) - fp G (RL 2 (eList e 1))| ≤ ListErr (eList e 1) * nn 12 G
    rw [abs_le] at L ⊢; /-> L : -(ListErr (eList e 1) * nn 12 G) ≤ … ∧ EF G (lRow (eList e 1)) - fp G (RL 2 (eList e 1)) ≤ ListErr (eList e 1) * nn 12 G  ⊢ -((Cross e 0 + Cross e 1) / 2 + ListErr (eList e 1) * nn 12 G) ≤ … ∧ EF G (lRow (eList e 1)) - (Cross e 0 - Cross e 1) / 2 ≤ … -/ constructor <;> linarith [C 0, C 1]
  replace ok := fun h => ((flag.1 ok).resolve_left h).2
  --> ok : ¬t < 11 → if t = 11 then Single (lRow (eList e 0)) 0 2 1 1 (Ur a b) = 1 ∧ Both (lRow (eList e 1)) 0 2 1 1 1 2 = 1 ∧ xB (lRow (eList e 1)) = Ur i j else Both (lRow (eList e 0)) 0 3 1 1 2 2 = 1 ∧ xA (lRow (eList e 0)) = Ur i j ∧ xB (lRow (eList e 0)) = Ur a b ∧ Tensor (lRow (eList e 1)) 4 1 1 = 1
  replace t1 : 7 ≤ t := by omega
  interval_cases t <;> simp only [Ctx.msem, Ctx.Fun, fam, EnVal, EnErr, Nat.reduceLT, Nat.reduceEqDiff, if_true, if_false, G2_eq _ A B, nrm2 A, nrm2 B, I2_ur,
    self20 A, self21 A, self20 B, self21 B, sob A, not_false_eq_true, true_implies] at ok ⊢
  --> ty : EKey e % 32 = 7;  q3 : q < 3 ∨ 7 = 3 ∨ 7 = 5 ∨ 7 = 13
  --> ij : i ≠ j ∨ 7 < 2 ∨ 7 = 3 ∨ 7 = 6 ∨ 16 ≤ 7;  t2 : 7 ≤ 12;  t6 : ¬7 = 6
  --> cr : 11 ≤ 7 → ∀ {m : ℕ}, IsRow (lRow (eList e 0)) 0 m 1 1 = 1 → ∀ (G : Cf 2 → ℝ) [Nice G], XF 2 (lRow (eList e 0)) = G → |EF G (lRow (eList e 1)) - (Cross e 0 - Cross e 1) / 2| ≤ (Cross e 0 + Cross e 1) / 2 + ListErr (eList e 1) * nn 12 G
  --> t1 : 7 ≤ 7;  ok : ¬True → …  ⊢ |ww 0 1 (uu UU a b) (uu UU i j) - opf 4 (uu UU a b) (uu UU i j)| ≤ 0
  · exact (abs_eq_zero.2 (sub_self _)).le
  --> ty : EKey e % 32 = 8;  q3 : q < 3 ∨ 8 = 3 ∨ 8 = 5 ∨ 8 = 13
  --> ij : i ≠ j ∨ 8 < 2 ∨ 8 = 3 ∨ 8 = 6 ∨ 16 ≤ 8;  t2 : 8 ≤ 12;  t6 : ¬8 = 6
  --> cr : 11 ≤ 8 → ∀ {m : ℕ}, IsRow (lRow (eList e 0)) 0 m 1 1 = 1 → ∀ (G : Cf 2 → ℝ) [Nice G], XF 2 (lRow (eList e 0)) = G → |EF G (lRow (eList e 1)) - (Cross e 0 - Cross e 1) / 2| ≤ (Cross e 0 + Cross e 1) / 2 + ListErr (eList e 1) * nn 12 G
  --> t1 : 7 ≤ 8;  ok : ¬True → …
  --> ⊢ |hh CC.e 0 (uu UU a b) (uu UU i j) - (1 / 2 * opf 1 (uu UU a b) (uu UU i j) - 14 * opf 2 (uu UU a b) (uu UU i j) - 8 * opf 3 (uu UU a b) (uu UU i j) - dReal 0 * opf 0 (uu UU a b) (uu UU i j))| ≤ 0
  · exact (abs_eq_zero.2 (sub_self _)).le
  --> ty : EKey e % 32 = 9;  q3 : q < 3 ∨ 9 = 3 ∨ 9 = 5 ∨ 9 = 13
  --> ij : i ≠ j ∨ 9 < 2 ∨ 9 = 3 ∨ 9 = 6 ∨ 16 ≤ 9;  t2 : 9 ≤ 12;  t6 : ¬9 = 6
  --> cr : 11 ≤ 9 → ∀ {m : ℕ}, IsRow (lRow (eList e 0)) 0 m 1 1 = 1 → ∀ (G : Cf 2 → ℝ) [Nice G], XF 2 (lRow (eList e 0)) = G → |EF G (lRow (eList e 1)) - (Cross e 0 - Cross e 1) / 2| ≤ (Cross e 0 + Cross e 1) / 2 + ListErr (eList e 1) * nn 12 G
  --> t1 : 7 ≤ 9;  ok : ¬True → …
  --> ⊢ |h1 CC.e (CC.φ p) (CC.φ f) * ip (uu UU a b) (uu UU i j) - Scal 9 p f q g * opf 0 (uu UU a b) (uu UU i j)| ≤ ScalErr 9 p f q g * (nr (uu UU a b) * nr (uu UU i j))
  · exact sc (S 9)
  --> ty : EKey e % 32 = 10;  q3 : q < 3 ∨ 10 = 3 ∨ 10 = 5 ∨ 10 = 13
  --> ij : i ≠ j ∨ 10 < 2 ∨ 10 = 3 ∨ 10 = 6 ∨ 16 ≤ 10;  t2 : 10 ≤ 12;  t6 : ¬10 = 6;  cr : 11 ≤ 10 → …
  --> t1 : 7 ≤ 10;  ok : ¬True → …
  --> ⊢ |CC.eri p f q g * ip (uu UU a b) (uu UU i j) - Scal 10 p f q g * opf 0 (uu UU a b) (uu UU i j)| ≤ ScalErr 10 p f q g * (nr (uu UU a b) * nr (uu UU i j))
  · exact sc (S 10)
  --> ty : EKey e % 32 = 11;  q3 : q < 3 ∨ 11 = 3 ∨ 11 = 5 ∨ 11 = 13
  --> ij : i ≠ j ∨ 11 < 2 ∨ 11 = 3 ∨ 11 = 6 ∨ 16 ≤ 11;  t2 : 11 ≤ 12;  t6 : ¬11 = 6;  cr : 11 ≤ 11 → …
  --> t1 : 7 ≤ 11
  --> ok : Single (lRow (eList e 0)) 0 2 1 1 (Ur a b) = 1 ∧ Both (lRow (eList e 1)) 0 2 1 1 1 2 = 1 ∧ xB (lRow (eList e 1)) = Ur i j
  --> ⊢ |ww 0 1 ((sl 1).ten (CC.φ q) (uu UU a b)) ((sl 1).ten (CC.φ g) (uu UU i j)) - (Cross e 0 - Cross e 1) / 2| ≤ (Cross e 0 + Cross e 1) / 2 + (PotErr (PIx q g) (xA (lRow (eList e 1))) * √(2 * nr (uu UU i j) * √(kin 0 (uu UU i j) (uu UU i j))) * nr (uu UU a b) + ListErr (eList e 1) * nn 12 (uu UU a b))
  · obtain ⟨r, xa, xb, -⟩ := flag.1 ok.1
    --> r : IsRow (lRow (eList e 0)) 0 2 1 1 = 1;  xa : xA (lRow (eList e 0)) = Ur a b
    --> xb : xB (lRow (eList e 0)) = 2
    obtain ⟨v, -, E⟩ := both12 ok.2.1
    --> v : Ar (xA (lRow (eList e 1))) = 1
    --> E : ∀ (G : Cf 2 → ℝ), EF G (lRow (eList e 1)) = 1 * ip (pm (pcF 2 1) G) (vm (I1 (xA (lRow (eList e 1)))) (I2 (xB (lRow (eList e 1)))))
    have px := pix (q := q) (by omega) hg
    --> px : PIx q g < 6 ∧ rho (PIx q g) = OO.φ q * OO.φ g
    have C := cr le_rfl r (uu UU a b) (by ext v; /-> v : Cf 2  ⊢ XF 2 (lRow (eList e 0)) v = uu UU a b v -/ simp [XF, flag.1 r, Phi, xa, xb, it_one, ← I2_ur, I2_ap A, vx])
    --> C : |EF (uu UU a b) (lRow (eList e 1)) - (Cross e 0 - Cross e 1) / 2| ≤ (Cross e 0 + Cross e 1) / 2 + ListErr (eList e 1) * nn 12 (uu UU a b)
    rw [E, ok.2.2, I2_ur, pc_id, one_mul] at C
    --> C : |ip (uu UU a b) (vm (I1 (xA (lRow (eList e 1)))) (uu UU i j)) - (Cross e 0 - Cross e 1) / 2| ≤ …
    rw [ww_dir, PotErr_eq px.1 v, px.2]
    --> ⊢ |cf ((sl 0).mar (uu UU a b * uu UU i j)) (CC.φ q * CC.φ g) - (Cross e 0 - Cross e 1) / 2| ≤ (Cross e 0 + Cross e 1) / 2 + (pe (OO.φ q * OO.φ g) (I1 (xA (lRow (eList e 1)))) * … * nr (uu UU a b) + …)
    exact (abs_sub_le _ _ _).trans ((add_le_add (dir_le (green _) (OO.φ q * OO.φ g) _ _) C).trans_eq (by ring))
  --> ty : EKey e % 32 = 12;  q3 : q < 3 ∨ 12 = 3 ∨ 12 = 5 ∨ 12 = 13
  --> ij : i ≠ j ∨ 12 < 2 ∨ 12 = 3 ∨ 12 = 6 ∨ 16 ≤ 12;  t2 : 12 ≤ 12;  t6 : ¬12 = 6;  cr : 11 ≤ 12 → …
  --> t1 : 7 ≤ 12
  --> ok : Both (lRow (eList e 0)) 0 3 1 1 2 2 = 1 ∧ xA (lRow (eList e 0)) = Ur i j ∧ xB (lRow (eList e 0)) = Ur a b ∧ Tensor (lRow (eList e 1)) 4 1 1 = 1
  --> ⊢ |ww 0 1 ((sl 0).ten (CC.φ p) (uu UU a b)) ((sl 1).ten (CC.φ g) (uu UU i j)) - (Cross e 0 - Cross e 1) / 2| ≤ (Cross e 0 + Cross e 1) / 2 + (TensErr (lRow (eList e 1)) p g + ListErr (eList e 1)) * √(kin 0 (uu UU i j) (uu UU i j) * ip (uu UU a b) (uu UU a b) + (kin 0 (uu UU a b) (uu UU a b) + 12 * ip (uu UU a b) (uu UU a b)) * ip (uu UU i j) (uu UU i j))
  · obtain ⟨u, v, E⟩ := tensor ok.2.2.2
    --> u : Ar (xA (lRow (eList e 1))) = 1;  v : Ar (Tr (xB (lRow (eList e 1)))) = 1
    --> E : ∀ (G : Cf 2 → ℝ), EF G (lRow (eList e 1)) = 1 * opf 4 (pm (pcF 2 1) G) (tp (I1 (xA (lRow (eList e 1)))) (I1 (Tr (xB (lRow (eList e 1))))))
    have C := cr (by norm_num) (flag.1 ok.1).1 (cp (uu UU i j) (uu UU a b)) (by rw [(both22 ok.1).2.2.1, ok.2.1, ok.2.2.1, I2_ur, I2_ur])
    --> C : |EF (cp (uu UU i j) (uu UU a b)) (lRow (eList e 1)) - (Cross e 0 - Cross e 1) / 2| ≤ (Cross e 0 + Cross e 1) / 2 + ListErr (eList e 1) * nn 12 (cp (uu UU i j) (uu UU a b))
    rw [E, pc_id, one_mul] at C
    --> C : |opf 4 (cp (uu UU i j) (uu UU a b)) (tp (I1 (xA (lRow (eList e 1)))) (I1 (Tr (xB (lRow (eList e 1)))))) - (Cross e 0 - Cross e 1) / 2| ≤ …
    rw [ww_cp]; refine (abs_sub_le _ _ _).trans ((add_le_add (tensErr u v p g le_rfl _) C).trans ?_)
    --> ⊢ TensErr (lRow (eList e 1)) p g * nn 12 (cp (uu UU i j) (uu UU a b)) + ((Cross e 0 + Cross e 1) / 2 + ListErr (eList e 1) * nn 12 (cp (uu UU i j) (uu UU a b))) ≤ …
    have := listErr_nonneg (flag.1 ((flag.1 (FF.h.2.2.2.2.2.2.2.2.2.2.2.2.2.2.2.2.2.2.1 e he)).resolve_left (by omega)).1.2.1).1
    --> this : 0 ≤ ListErr (eList e 1)
    have := tensErr_nonneg (lRow (eList e 1)) p g
    --> this : 0 ≤ TensErr (lRow (eList e 1)) p g
    grw [← nn_cp']; /-> ⊢ … ≤ (Cross e 0 + Cross e 1) / 2 + … * nn 12 (cp (uu UU i j) (uu UU a b)) -/ exact le_of_eq (by ring)

lemma en_part {e} (he : e < nEn) : |if bil (erow e).1 then CC.msem (fun S => UU S - AA S) (fun S => UU S - AA S) (erow e).1 else 0| ≤
    EnPart (erow e).1.ty (erow e).1.S (erow e).1.d (erow e).1.p (erow e).1.f (erow e).1.q (erow e).1.g (erow e).1.i (erow e).1.j := by
  have wf := en_wf e he
  --> wf : WF (erow e).1 ∧ (erow e).1.S < 4 ∧ (erow e).1.d < 4 ∧ ((erow e).1.ty < 2 ∨ 6 ≤ (erow e).1.ty ∧ (erow e).1.ty ≤ 12 ∧ (erow e).1.S ≠ (erow e).1.d)
  generalize (erow e).1 = r at *
  --> r : Row;  wf : WF r ∧ r.S < 4 ∧ r.d < 4 ∧ (r.ty < 2 ∨ 6 ≤ r.ty ∧ r.ty ≤ 12 ∧ r.S ≠ r.d)
  --> ⊢ |if bil r = true then CC.msem (fun S => UU S - AA S) (fun S => UU S - AA S) r else 0| ≤ EnPart r.ty r.S r.d r.p r.f r.q r.g r.i r.j
  obtain ⟨a, t, b, p, f, q, g, i, j⟩ := r
  --> a t b p f q g i j : ℕ  ⊢ (long)
  obtain ⟨⟨hp, hf, hg, -, hi, hj, q3, ij⟩, ha, hb, ab⟩ := wf
  --> hp : { S := a, ty := t, d := b, p := p, f := f, q := q, g := g, i := i, j := j }.p < 3
  --> hf : { S := a, ty := t, d := b, p := p, f := f, q := q, g := g, i := i, j := j }.f < 3
  --> hg : { S := a, ty := t, d := b, p := p, f := f, q := q, g := g, i := i, j := j }.g < 3
  --> hi : { S := a, ty := t, d := b, p := p, f := f, q := q, g := g, i := i, j := j }.i < 4
  --> hj : { S := a, ty := t, d := b, p := p, f := f, q := q, g := g, i := i, j := j }.j < 4
  --> q3 : { S := a, ty := t, d := b, p := p, f := f, q := q, g := g, i := i, j := j }.q < 3 ∨ { S := a, ty := t, d := b, p := p, f := f, q := q, g := g, i := i, j := j }.ty = 3 ∨ { S := a, ty := t, d := b, p := p, f := f, q := q, g := g, i := i, j := j }.ty = 5 ∨ { S := a, ty := t, d := b, p := p, f := f, q := q, g := g, i := i, j := j }.ty = 13
  --> ha : { S := a, ty := t, d := b, p := p, f := f, q := q, g := g, i := i, j := j }.S < 4
  --> hb : { S := a, ty := t, d := b, p := p, f := f, q := q, g := g, i := i, j := j }.d < 4
  --> ab : { S := a, ty := t, d := b, p := p, f := f, q := q, g := g, i := i, j := j }.ty < 2 ∨ 6 ≤ { S := a, ty := t, d := b, p := p, f := f, q := q, g := g, i := i, j := j }.ty ∧ { S := a, ty := t, d := b, p := p, f := f, q := q, g := g, i := i, j := j }.ty ≤ 12 ∧ { S := a, ty := t, d := b, p := p, f := f, q := q, g := g, i := i, j := j }.S ≠ { S := a, ty := t, d := b, p := p, f := f, q := q, g := g, i := i, j := j }.d
  --> ⊢ (long)
  dsimp only at *
  --> hp : p < 3;  hf : f < 3;  hg : g < 3;  hi : i < 4;  hj : j < 4;  q3 : q < 3 ∨ t = 3 ∨ t = 5 ∨ t = 13
  --> ij : i ≠ j ∨ t < 2 ∨ t = 3 ∨ t = 6 ∨ 16 ≤ t;  ha : a < 4;  hb : b < 4
  --> ab : t < 2 ∨ 6 ≤ t ∧ t ≤ 12 ∧ a ≠ b
  --> ⊢ |if bil { S := a, ty := t, d := b, p := p, f := f, q := q, g := g, i := i, j := j } = true then CC.msem (fun S => UU S - AA S) (fun S => UU S - AA S) { S := a, ty := t, d := b, p := p, f := f, q := q, g := g, i := i, j := j } else 0| ≤ EnPart t a b p f q g i j
  by_cases t7 : t < 7
  --> t7 : t < 7
  · simp [EnPart, t7, bil, not_le.2 t7]
  --> t7 : ¬t < 7
  have S := scal hp hf (q := q) (by omega) hg
  --> S : ∀ (t : ℕ), |(if t % 9 = 0 then h1 CC.e (CC.φ p) (CC.φ f) else CC.eri p f q g) - Scal t p f q g| ≤ ScalErr t p f q g
  have up : ∀ i j, uu (fun S => UU S - AA S) i j = uu UU i j - uu AA i j := fun i j => by unfold uu; /-> hi : i✝ < 4;  hj : j✝ < 4;  ij : i✝ ≠ j✝ ∨ t < 2 ∨ t = 3 ∨ t = 6 ∨ 16 ≤ t  ⊢ (if i < j then (fun S => UU S - AA S) (2 ^ i + 2 ^ j) else tr ((fun S => UU S - AA S) (2 ^ i + 2 ^ j))) = (if i < j then UU (2 ^ i + 2 ^ j) else tr (UU (2 ^ i + 2 ^ j))) - if i < j then AA (2 ^ i + 2 ^ j) else tr (AA (2 ^ i + 2 ^ j)) -/ split_ifs <;> simp [tr_lin.sub]
  obtain ⟨a1, a2⟩ := parts ha hb (by omega)
  --> a1 : nr (uu UU a b - uu AA a b) ≤ PartN a b
  --> a2 : kin 0 (uu UU a b - uu AA a b) (uu UU a b - uu AA a b) ≤ PartK a b
  obtain ⟨b1, b2⟩ := parts hi hj (by omega)
  --> b1 : nr (uu UU i j - uu AA i j) ≤ PartN i j
  --> b2 : kin 0 (uu UU i j - uu AA i j) (uu UU i j - uu AA i j) ≤ PartK i j
  have a3 := partH ha hb (by omega) (c := 12) (by norm_num)
  --> a3 : nn 12 (uu UU a b - uu AA a b) ≤ PartH 12 a b
  rw [if_pos (by simp [bil]; omega)]; simp only [Ctx.msem, up]
  --> ⊢ |CC.Fun t p f q g (fam (fun x => uu UU a b - uu AA a b) 0) (uu UU i j - uu AA i j)| ≤ EnPart t a b p f q g i j
  have : Nice (uu UU a b - uu AA a b) := inferInstance
  have : Nice (uu UU i j - uu AA i j) := inferInstance
  generalize uu UU a b - uu AA a b = G at *; generalize uu UU i j - uu AA i j = A at *
  --> G : Cf 2 → ℝ;  a1 : nr G ≤ PartN a b;  a2 : kin 0 G G ≤ PartK a b;  a3 : nn 12 G ≤ PartH 12 a b
  --> this✝ : Nice G;  A : Cf 2 → ℝ;  b1 : nr A ≤ PartN i j;  b2 : kin 0 A A ≤ PartK i j;  this : Nice A
  --> ⊢ |CC.Fun t p f q g (fam (fun x => G) 0) A| ≤ EnPart t a b p f q g i j
  have := nr_nonneg G; have := nr_nonneg A; have := nn_nonneg 12 G; have := (nr_nonneg G).trans a1; have := (nr_nonneg A).trans b1
  --> this✝³ : 0 ≤ nr G;  this✝² : 0 ≤ nr A;  this✝¹ : 0 ≤ nn 12 G;  this✝ : 0 ≤ PartN a b
  --> this : 0 ≤ PartN i j
  have sc : ∀ {s v e : ℝ}, |s - v| ≤ e → |s * ip G A| ≤ (|v| + e) * (PartN a b * PartN i j) := fun {s v e} h => by
    --> he : e✝ < nEn;  s v e : ℝ;  h : |s - v| ≤ e  ⊢ |s * ip G A| ≤ (|v| + e) * (PartN a b * PartN i j)
    grw [abs_mul, ip_le, a1, b1, ← h, ← abs_add_le, add_sub_cancel]
  have w : ∀ {s z : ℝ}, |s - z| ≤ 2 * nr (A - 0) * nn 12 G → z = 0 → |s| ≤ 2 * PartN i j * PartH 12 a b := fun h z => by
    --> s✝ z✝ : ℝ;  h : |s✝ - z✝| ≤ 2 * nr (A - 0) * nn 12 G;  z : z✝ = 0
    --> ⊢ |s✝| ≤ 2 * PartN i j * PartH 12 a b
    rw [z, sub_zero, sub_zero] at h; /-> h : |s✝| ≤ 2 * nr A * nn 12 G -/ grw [h, b1, a3]
  obtain ⟨t1, t2⟩ : 7 ≤ t ∧ t ≤ 12 := by omega
  interval_cases t <;> simp only [Ctx.Fun, fam, EnPart, Nat.reduceLT, Nat.reduceEqDiff, if_true, if_false, or_self, or_true, true_or]
  --> q3 : q < 3 ∨ 7 = 3 ∨ 7 = 5 ∨ 7 = 13;  ij : i ≠ j ∨ 7 < 2 ∨ 7 = 3 ∨ 7 = 6 ∨ 16 ≤ 7
  --> ab : 7 < 2 ∨ 6 ≤ 7 ∧ 7 ≤ 12 ∧ a ≠ b;  t7 : ¬7 < 7;  t1 : 7 ≤ 7;  t2 : 7 ≤ 12
  --> ⊢ |ww 0 1 G A| ≤ 2 * PartN i j * PartH 12 a b
  · exact w (ww_nn le_rfl G A 0) (by simp [ww, cou])
  --> q3 : q < 3 ∨ 8 = 3 ∨ 8 = 5 ∨ 8 = 13;  ij : i ≠ j ∨ 8 < 2 ∨ 8 = 3 ∨ 8 = 6 ∨ 16 ≤ 8
  --> ab : 8 < 2 ∨ 6 ≤ 8 ∧ 8 ≤ 12 ∧ a ≠ b;  t7 : ¬8 < 7;  t1 : 7 ≤ 8;  t2 : 8 ≤ 12
  --> ⊢ |hh CC.e 0 G A| ≤ 1 / 2 * (√(PartK a b) * √(PartK i j)) + (44 * √(PartK a b) + |dReal 0| * PartN a b) * PartN i j
  · rw [hh, show CC.e = dReal 0 from rfl]
    --> ⊢ |1 / 2 * kin 0 G A - 14 * cou 0 (fun x => zz (-0.545)) G A - 8 * cou 0 (fun x => zz 0.955) G A - dReal 0 * ip G A| ≤ …
    grw [abs_sub, abs_sub, abs_sub]; simp only [abs_mul]
    --> ⊢ |1 / 2| * |kin 0 G A| + |14| * |cou 0 (fun x => zz (-0.545)) G A| + |8| * |cou 0 (fun x => zz 0.955) G A| + |dReal 0| * |ip G A| ≤ …
    grw [cou_le (isR_c _ _), cou_le (isR_c _ _), ip_le, (kin_bil 0).cs (fun F _ => kin_nonneg 0 F), a1, a2, b1, b2]; norm_num; /-> ⊢ … + 14 * (2 * √(PartK a b) * PartN i j) + 8 * (2 * √(PartK a b) * PartN i j) + |dReal 0| * (PartN a b * PartN i j) ≤ 1 / 2 * (√(PartK a b) * √(PartK i j)) + … -/ exact le_of_eq (by ring)
  --> q3 : q < 3 ∨ 9 = 3 ∨ 9 = 5 ∨ 9 = 13;  ij : i ≠ j ∨ 9 < 2 ∨ 9 = 3 ∨ 9 = 6 ∨ 16 ≤ 9
  --> ab : 9 < 2 ∨ 6 ≤ 9 ∧ 9 ≤ 12 ∧ a ≠ b;  t7 : ¬9 < 7;  t1 : 7 ≤ 9;  t2 : 9 ≤ 12
  --> ⊢ |h1 CC.e (CC.φ p) (CC.φ f) * ip G A| ≤ (|Scal 9 p f q g| + ScalErr 9 p f q g) * (PartN a b * PartN i j)
  · exact sc (S 9)
  --> q3 : q < 3 ∨ 10 = 3 ∨ 10 = 5 ∨ 10 = 13;  ij : i ≠ j ∨ 10 < 2 ∨ 10 = 3 ∨ 10 = 6 ∨ 16 ≤ 10
  --> ab : 10 < 2 ∨ 6 ≤ 10 ∧ 10 ≤ 12 ∧ a ≠ b;  t7 : ¬10 < 7;  t1 : 7 ≤ 10;  t2 : 10 ≤ 12
  --> ⊢ |CC.eri p f q g * ip G A| ≤ (|Scal 10 p f q g| + ScalErr 10 p f q g) * (PartN a b * PartN i j)
  · exact sc (S 10)
  --> q3 : q < 3 ∨ 11 = 3 ∨ 11 = 5 ∨ 11 = 13;  ij : i ≠ j ∨ 11 < 2 ∨ 11 = 3 ∨ 11 = 6 ∨ 16 ≤ 11
  --> ab : 11 < 2 ∨ 6 ≤ 11 ∧ 11 ≤ 12 ∧ a ≠ b;  t7 : ¬11 < 7;  t1 : 7 ≤ 11;  t2 : 11 ≤ 12
  --> ⊢ |ww 0 1 ((sl 1).ten (CC.φ q) G) ((sl 1).ten (CC.φ g) A)| ≤ 2 * PartN i j * PartH 12 a b
  · exact w (ww_ring le_rfl 1 G A 0 _ _ (CC.one q) (CC.nr g)) (by simp [ww, cou, Spl.ten])
  --> q3 : q < 3 ∨ 12 = 3 ∨ 12 = 5 ∨ 12 = 13;  ij : i ≠ j ∨ 12 < 2 ∨ 12 = 3 ∨ 12 = 6 ∨ 16 ≤ 12
  --> ab : 12 < 2 ∨ 6 ≤ 12 ∧ 12 ≤ 12 ∧ a ≠ b;  t7 : ¬12 < 7;  t1 : 7 ≤ 12;  t2 : 12 ≤ 12
  --> ⊢ |ww 0 1 ((sl 0).ten (CC.φ p) G) ((sl 1).ten (CC.φ g) A)| ≤ 2 * PartN i j * PartH 12 a b
  · exact w (ww_ring le_rfl 0 G A 0 _ _ (CC.one p) (CC.nr g)) (by simp [ww, cou, Spl.ten])

theorem energy_le : |HH CC.e (AS (CC.ket (fam AA))) (AS (CC.ket (fam AA))) / 6 - enVal| ≤ enErr := by
  have St := stationary CC tab_en UU AA skew_UU skew_AA
  have pl : ∀ f : ℕ → ℝ, ([3, 5, 6, 9, 10, 12].map f).sum = ∑ j ∈ range 4, ∑ i ∈ range j, f (2 ^ i + 2 ^ j) := fun f => by simp [sum_range_succ, add_assoc]
  rw [ls_app, ls_real, ls_real, ls_flat, ls_flat, ls_range, ls_range] at St
  rw [ident' (CC.rep_ket _ (CC.good_fam good_AA)), mul_div_cancel_left₀ _ (by norm_num),
    ← sum_subset (s₁ := {0, 3, 5, 6, 9, 10, 12}) (by decide) fun S hS ne => rows_zero (mem_range.1 hS) (by
      --> S : ℕ;  hS : S ∈ range 16;  ne : S ∉ {0, 3, 5, 6, 9, 10, 12}  ⊢ ↑(np S) • fam AA S (dim S) = 0
      obtain e | e | e : dim S = 1 ∨ dim S = 3 ∨ dim S = 4 := by revert S; /-> ⊢ ∀ S ∈ range 16, S ∉ {0, 3, 5, 6, 9, 10, 12} → dim S = 1 ∨ dim S = 3 ∨ dim S = 4 -/ decide
      all_goals rw [e]; exact smul_zero _)]
  --> ⊢ |∑ x ∈ {0, 3, 5, 6, 9, 10, 12}, ls (CC.sem (fun S n => ↑(np S) • fam AA S n) AA) (rows x) - enVal| ≤ enErr
  rw [show ∀ f : ℕ → ℝ, ∑ S ∈ {0, 3, 5, 6, 9, 10, 12}, f S = f 0 + ([3, 5, 6, 9, 10, 12].map f).sum by simp, St, pl, enVal, enErr,
    show ∀ a b c d e : ℝ, a - 2 * b + c - (d + 2 * e) = a + c - d - 2 * (b + e) from fun _ _ _ _ _ => by ring]
  simp only [← sum_add_distrib, ← sum_sub_distrib]
  grw [abs_sub, abs_mul, abs_two, abs_sum_le_sum_abs, abs_sum_le_sum_abs]; gcongr with e he j hj
  --> e : ℕ;  he : e ∈ range nEn
  --> ⊢ |(↑(erow e).2 * CC.msem UU UU (erow e).1 + ↑(erow e).2 * if bil (erow e).1 = true then CC.msem (fun S => UU S - AA S) (fun S => UU S - AA S) (erow e).1 else 0) - Energy e 0| ≤ Energy e 1
  · rw [mem_range] at he
    --> he : e < nEn
    simp only [Energy, if_true, one_ne_zero, if_false]; rw [show ((erow e).2 : ℝ) = _ from coef_eq _ _, ← mul_add, ← mul_sub, abs_mul, add_sub_right_comm]
    exact mul_le_mul_of_nonneg_left ((abs_add_le _ _).trans (add_le_add (en_term he) (en_part he))) (abs_nonneg _)
  --> j : ℕ;  hj : j ∈ range 4
  --> ⊢ |∑ x ∈ range j, (ls (CC.sem (fun S n => ↑(np S) • fam (fun S => UU S - AA S) S n) UU) (rows (2 ^ x + 2 ^ j)) + ↑(Perms (2 ^ x + 2 ^ j)) * ∑ k ∈ range (TLen (2 ^ x + 2 ^ j)), Extra (2 ^ x + 2 ^ j) k)| ≤ ∑ i ∈ range j, ↑(Perms (2 ^ i + 2 ^ j)) * (|Sector (2 ^ i + 2 ^ j)| * PartH (lC (2 ^ i + 2 ^ j)) i j)
  refine (abs_sum_le_sum_abs _ _).trans (sum_le_sum fun i hi => ?_)
  --> i : ℕ;  hi : i ∈ range j
  --> ⊢ |ls … (rows (2 ^ i + 2 ^ j)) + ↑(Perms (2 ^ i + 2 ^ j)) * ∑ k ∈ range (TLen (2 ^ i + 2 ^ j)), Extra (2 ^ i + 2 ^ j) k| ≤ …
  rw [mem_range] at hi hj
  --> hj : j < 4;  hi : i < j
  have H := fun c => partH (i := i) (by omega) hj hi.ne (c := c)
  --> H : ∀ (c : ℝ), 0 ≤ c → nn c (uu UU i j - uu AA i j) ≤ PartH c i j
  simp only [uu, if_pos hi] at H
  --> H : ∀ (c : ℝ), 0 ≤ c → nn c (UU (2 ^ i + 2 ^ j) - AA (2 ^ i + 2 ^ j)) ≤ PartH c i j
  obtain ⟨hS, d, s0, s15⟩ : 2 ^ i + 2 ^ j < 16 ∧ dim (2 ^ i + 2 ^ j) = 2 ∧ 2 ^ i + 2 ^ j ≠ 0 ∧ 2 ^ i + 2 ^ j ≠ 15 := by clear * - hi hj; revert i; revert j; /-> ⊢ ∀ j < 4, ∀ i < j, 2 ^ i + 2 ^ j < 16 ∧ dim (2 ^ i + 2 ^ j) = 2 ∧ 2 ^ i + 2 ^ j ≠ 0 ∧ 2 ^ i + 2 ^ j ≠ 15 -/ decide
  generalize 2 ^ i + 2 ^ j = S at *
  --> S : ℕ;  H : ∀ (c : ℝ), 0 ≤ c → nn c (UU S - AA S) ≤ PartH c i j;  hS : S < 16;  d : dim S = 2
  --> s0 : S ≠ 0;  s15 : S ≠ 15
  --> ⊢ |ls … (rows S) + ↑(Perms S) * ∑ k ∈ range (TLen S), Extra S k| ≤ ↑(Perms S) * (|Sector S| * PartH (lC S) i j)
  have B := sector (l := S) (by omega) (by omega) (by omega) fun S n => (np S : ℝ) • fam (fun S => UU S - AA S) S n
  have Z := good_sector (l := S) (by omega) (by omega) (by omega) fun S n => (np S : ℝ) • fam AA S n
  --> Z : OO.Good (S % 16) (↑(np (S % 16)) • fam AA (S % 16) (dim (S % 16))) → (ZS S fun S n => ↑(np S) • fam AA S n) = 0 ∧ 12 ≤ lC S ∧ |ls (CC.sem (fun S n => ↑(np S) • fam AA S n) AA) (rows S)| ≤ |Sector S| * nn (lC S) (↑(np (S % 16)) • fam AA (S % 16) (dim (S % 16)))
  rw [Nat.mod_eq_of_lt hS, d] at B Z
  --> B : Asym (np S) (↑(np S) • fam (fun S => UU S - AA S) S 2) → ∀ (A : ℕ → Cf 2 → ℝ) [∀ (S : ℕ), Nice (A S)], A = UU ∨ A = AA ∧ OO.Good S (↑(np S) • fam (fun S => UU S - AA S) S 2) → 12 ≤ lC S ∧ |ls (CC.sem (fun S n => ↑(np S) • fam (fun S => UU S - AA S) S n) A) (rows S) + ZS S fun S n => ↑(np S) • fam (fun S => UU S - AA S) S n| ≤ |Sector S| * nn (lC S) (↑(np S) • fam (fun S => UU S - AA S) S 2)
  --> Z : OO.Good S (↑(np S) • fam AA S 2) → … ∧ 12 ≤ lC S ∧ … ≤ |Sector S| * nn (lC S) (↑(np S) • fam AA S 2)
  obtain ⟨hc, B⟩ := B (asym_of hS d fun h => by simp only [fam, tr_lin.smul, tr_lin.sub, skew_UU S h, skew_AA S h, ← smul_neg]; congr 1; abel) UU (.inl rfl)
  --> hc : 12 ≤ lC S;  B : |ls (CC.sem … UU) (rows S) + …| ≤ …
  replace Z := (Z ⟨asym_of hS d fun h => by simp only [fam, tr_lin.smul, skew_AA S h, smul_neg], fun v => ((good_AA S hS d).2 v).smul _⟩).1
  --> Z : (ZS S fun S n => ↑(np S) • fam AA S n) = 0
  refine le_trans (le_of_eq (congrArg (|_ + ·|) ?_)) (B.trans ?_)
  --> ⊢ ↑(Perms S) * ∑ k ∈ range (TLen S), Extra S k = ZS S fun S n => ↑(np S) • fam (fun S => UU S - AA S) S n
  · rw [← add_zero (ZS S _), ← Z, ZS, ZS, ← sum_add_distrib, mul_sum]; refine sum_congr rfl fun k hk => ?_
    --> k : ℕ;  hk : k ∈ range (TLen S)
    --> ⊢ ↑(Perms S) * Extra S k = (ZT (row S k).1.ty (rRow S k) (row S k).1.p ↑(row S k).2 fun n => pm (pcF n (row S k).1.d) (↑(np (S % 16)) • fam (fun S => UU S - AA S) (S % 16) n)) + ZT (row S k).1.ty (rRow S k) (row S k).1.p ↑(row S k).2 fun n => pm (pcF n (row S k).1.d) (↑(np (S % 16)) • fam AA (S % 16) n)
    rw [mem_range] at hk
    --> hk : k < TLen S
    have td := (tab_wf S (by omega) k hk).2
    --> td : tdim (row S k).1.ty = dim (S % 16)
    rw [Nat.mod_eq_of_lt hS] at td ⊢
    --> td : tdim (row S k).1.ty = dim S
    --> ⊢ ↑(Perms S) * Extra S k = (ZT (row S k).1.ty (rRow S k) (row S k).1.p ↑(row S k).2 fun n => pm (pcF n (row S k).1.d) (↑(np S) • fam (fun S => UU S - AA S) S n)) + ZT (row S k).1.ty (rRow S k) (row S k).1.p ↑(row S k).2 fun n => pm (pcF n (row S k).1.d) (↑(np S) • fam AA S n)
    by_cases t : (row S k).1.ty = 17
    --> t : (row S k).1.ty = 17
    · have ok := flag.1 ((((FF.h.2.2.2.2.2.2.2.2.2.2.2.2.2.2.2.2.2.1 S (by omega)).resolve_left (by omega)).resolve_left (by omega)).2.2.2.2.2.2.2 k hk).2
      have t' : Key (64 * S + k) % 32 = 17 := t
      simp only [t', Nat.reduceLT, Nat.reduceEqDiff, if_true, if_false] at ok
      --> ok : Tensor (rRow S k) 0 (Key (64 * S + k) / 32 % 4) (Coef (Key (64 * S + k))) = 1
      have pc : pcF 2 (row S k).1.d = if Key (64 * S + k) / 32 % 4 = 1 then id else ![1, 0] := by clear * - hS hk t; revert k; revert S; /-> ⊢ ∀ S < 16, ∀ k < TLen S, (row S k).1.ty = 17 → … -/ decide +kernel
      simp only [ZT, t, Nat.reduceEqDiff, if_true, if_false, fam, Extra, hk, t', and_self]
      rw [← mul_add, ← add_ip, ← (pm_lin _).add, ← smul_add, sub_add_cancel, (pm_lin _).smul, smul_ip, pc, ← tp_eq', show ((row S k).2 : ℝ) = _ from coef_eq _ _, mul_left_comm]
      --> ⊢ Coef (Key (64 * S + k)) * (↑(Perms S) * G3 0 (if Key (64 * S + k) / 32 % 4 = 1 then 2 * uItem S else Tr (2 * uItem S)) (xA (rRow S k)) (Ob (Key (64 * S + k) / 128 % 4))) = Coef (Key (64 * S + k)) * (↑(np S) * ip (pm (if Key (64 * S + k) / 32 % 4 = 1 then id else ![1, 0]) (UU S)) (tp (I1 (xA (rRow S k))) (OO.φ (row S k).1.p)))
      split_ifs
      --> h✝ : Key (64 * S + k) / 32 % 4 = 1
      --> ⊢ Coef (Key (64 * S + k)) * (↑(Perms S) * G3 0 (2 * uItem S) (xA (rRow S k)) (Ob (Key (64 * S + k) / 128 % 4))) = Coef (Key (64 * S + k)) * (↑(np S) * ip (pm id (UU S)) …)
      · rw [G3_eq 0 (FF.h.2.2.2.2.2.2.2.2.2.2.2.2.2.1 S hS) (tensor ok).1 (ar_ob _)]; /-> ⊢ Coef (Key (64 * S + k)) * (↑(Perms S) * opf 0 (I2 (2 * uItem S)) (tp (I1 (xA (rRow S k))) (I1 (Ob (Key (64 * S + k) / 128 % 4))))) = … -/ rfl
      --> h✝ : ¬Key (64 * S + k) / 32 % 4 = 1
      --> ⊢ Coef (Key (64 * S + k)) * (↑(Perms S) * G3 0 (Tr (2 * uItem S)) (xA (rRow S k)) (Ob (Key (64 * S + k) / 128 % 4))) = Coef (Key (64 * S + k)) * (↑(np S) * ip (pm ![1, 0] (UU S)) …)
      · rw [G3_eq 0 (Ar_Tr.2 (FF.h.2.2.2.2.2.2.2.2.2.2.2.2.2.1 S hS)) (tensor ok).1 (ar_ob _), I2_Tr]; /-> ⊢ Coef (Key (64 * S + k)) * (↑(Perms S) * opf 0 (tr (I2 (2 * uItem S))) (tp (I1 (xA (rRow S k))) (I1 (Ob (Key (64 * S + k) / 128 % 4))))) = … -/ rfl
    --> t : ¬(row S k).1.ty = 17
    · have t16 : (row S k).1.ty ≠ 16 := fun h => by simp [h, d, tdim] at td
      have t18 : (row S k).1.ty ≠ 18 := fun h => by simp [h, d, tdim] at td
      simp [ZT, t, t16, t18, Extra, show Key (64 * S + k) % 32 ≠ 17 from t]
  --> ⊢ |Sector S| * nn (lC S) (↑(np S) • fam (fun S => UU S - AA S) S 2) ≤ …
  · simp only [fam]; grw [nn_smul, Nat.abs_cast, H _ (by linarith), mul_left_comm]; /-> ⊢ ↑(np S) * (|Sector S| * PartH (lC S) i j) ≤ ↑(Perms S) * (|Sector S| * PartH (lC S) i j) -/ rfl
end SiO
end

set_option maxRecDepth 10000
set_option maxHeartbeats 800000
set_option synthInstance.maxSize 4000
set_option autoImplicit false
noncomputable section
namespace SiO
open MeasureTheory Real Finset Function Filter Topology
open Numerics
variable {n : ℕ}

lemma hydro1 (R) (f : F1) [Nice f] {k : ℝ} (hk : 0 < k) : 2 * k * v1 R f f ≤ k1 f f + k ^ 2 * ip f f := by
  have := count0 hk false 0 (sh R f) (by simp) (by simp [cnt])
  --> this : 2 * k * (↑0 + 1) * v1 0 (sh R f) (sh R f) ≤ k1 (sh R f) (sh R f) + k ^ 2 * ip (sh R f) (sh R f)
  rw [k1_sh, ip_sh] at this
  --> this : 2 * k * (↑0 + 1) * v1 0 (sh R f) (sh R f) ≤ k1 f f + k ^ 2 * ip f f
  refine le_of_eq_of_le ?_ this
  --> ⊢ 2 * k * v1 R f f = 2 * k * (↑0 + 1) * v1 0 (sh R f) (sh R f)
  rw [v1, ← integral_add_right_eq_self _ R]; /-> ⊢ 2 * k * ∫ (x : Space), f (x + R) * f (x + R) / ‖x + R - R‖ ∂volume = 2 * k * (↑0 + 1) * v1 0 (sh R f) (sh R f) -/ simp [v1, sh]
lemma hydro {i j : Fin 4} (h : i ≠ j) (F : Fn 4) [Nice F] {k : ℝ} (hk : 0 < k) : 2 * k * ww i j F F ≤ kin i F F + k ^ 2 * ip F F := by
  refine (((sl i).hasI (int_R (isR_v h) (F * F))).times (2 * k)).le ((hasI_kin i F F).add (((sl i).hasIp F F).times (k ^ 2))) fun z => ?_
  --> z : Cf 3
  --> ⊢ 2 * k * ∫ (y : Space), (F * F) ((sl i).j y z) / ‖(sl i).j y z i - (sl i).j y z j‖ ≤ k1 ((sl i).sli F z) ((sl i).sli F z) + k ^ 2 * ip ((sl i).sli F z) ((sl i).sli F z)
  obtain ⟨R0, e⟩ : ∃ R0, ∀ y, (sl i).j y z j = R0 := ⟨_, fun y => (isR_v h).sl y z⟩
  simp only [e, sl_ji]; /-> ⊢ 2 * k * ∫ (y : Space), (F * F) ((sl i).j y z) / ‖y - R0‖ ≤ … -/ exact hydro1 R0 ((sl i).sli F z) hk
lemma ww_pos (i j : Fin n) (F) : 0 ≤ ww i j F F := integral_nonneg fun x => div_nonneg (mul_self_nonneg _) (norm_nonneg _)
lemma abs_le_of_quad {a b c : ℝ} (ha : 0 ≤ a) (h : ∀ t : ℝ, 2 * t * b ≤ c + t ^ 2 * a) : |b| ≤ √c * √a := …  -- left out, as it's much like another proof
lemma hydro' {i j : Fin 4} (h : i ≠ j) (F : Fn 4) [Nice F] : ww i j F F ≤ √(kin i F F) * nr F :=
  (le_abs_self _).trans (abs_le_of_quad (ip_self F) fun t => by
    --> ⊢ 2 * t * ww i j F F ≤ kin i F F + t ^ 2 * ip F F
    rcases lt_or_ge 0 t with p | p
    --> p : 0 < t
    · exact hydro h F p
    --> p : t ≤ 0
    · linarith [mul_nonpos_of_nonpos_of_nonneg p (ww_pos i j F), kin_nonneg i F, mul_nonneg (sq_nonneg t) (ip_self F)])

lemma h02 : Bijective (Sum.elim (![0, 2] : Fin 2 → Fin 4) ![1, 3]) := by decide
lemma h13 : Bijective (Sum.elim (![1, 3] : Fin 2 → Fin 4) ![0, 2]) := by decide
lemma h23 : Bijective (Sum.elim (![2, 3] : Fin 2 → Fin 4) ![0, 1]) := by decide
section two
variable {p q : Fin 2 → Fin 4} (h : Bijective (Sum.elim p q))
lemma ten_ap (A B : Fn 2) (x) : (sp p q h).ten A B x = A ![x (p 0), x (p 1)] * B ![x (q 0), x (q 1)] :=
  congrArg₂ (A · * B ·) (eta2 ((sp _ _ h).p x)) (eta2 ((sp _ _ h).q x))
lemma ten_sw (h') (A B : Fn 2) : (sp p q h).ten A B = (sp q p h').ten B A := funext fun _ => mul_comm _ _
lemma Orb.Qs.ten {O : Orb} {v k} {A : Fn 2} (a : O.Qs v k A) (B) : O.Qs (p v) k ((sp p q h).ten A B) := fun m hm => by
  --> ⊢ PP (p v) (O.φ ↑m) ((sp p q h).ten A B) = 0
  rw [← PP_ten, a m hm, (Spl.ten_l _ _).zero]
lemma Orb.Qs.ten' {O : Orb} {v k} {B : Fn 2} (a : O.Qs v k B) (h' : Bijective (Sum.elim q p)) (A) : O.Qs (q v) k ((sp p q h).ten A B) :=
  ten_sw h h' A B ▸ a.ten h' A
end two
lemma j22 (y z : Cf 2) : (sp _ _ h22).j y z = ![y 0, y 1, z 0, z 1] := by
  have a := congrFun ((sp _ _ h22).pj y z); have b := congrFun ((sp _ _ h22).qj y z)
  --> a : ∀ (a : Fin (Nat.succ 1)), (sp ![0, 1] ![2, 3] h22).p ((sp ![0, 1] ![2, 3] h22).j y z) a = y a
  --> b : ∀ (a : Fin (Nat.succ 0).succ), (sp ![0, 1] ![2, 3] h22).q ((sp ![0, 1] ![2, 3] h22).j y z) a = z a
  ext1 i; fin_cases i; /-> ⊢ (sp ![0, 1] ![2, 3] h22).j y z ((fun i => i) ⟨0, ⋯⟩) = ![y 0, y 1, z 0, z 1] ((fun i => i) ⟨0, ⋯⟩) -/ exacts [a 0, a 1, b 0, b 1]
lemma cross_j (A B y z) : (sp _ _ h02).ten A B ((sp _ _ h22).j y z) = A ![y 0, z 0] * B ![y 1, z 1] := by rw [ten_ap, j22]; /-> ⊢ A ![![y 0, y 1, z 0, z 1] (![0, 2] 0), ![y 0, y 1, z 0, z 1] (![0, 2] 1)] * B ![![y 0, y 1, z 0, z 1] (![1, 3] 0), ![y 0, y 1, z 0, z 1] (![1, 3] 1)] = A ![y 0, z 0] * B ![y 1, z 1] -/ rfl
lemma con_cross (A B T : Fn 2) [Nice A] [Nice B] [Nice T] : (sp _ _ h22).con ((sp _ _ h02).ten A B) T = cp A (cp B T) := by
  ext y
  --> y : Cf (Nat.succ 1)
  --> ⊢ (sp ![0, 1] ![2, 3] h22).con ((sp ![0, 2] ![1, 3] h02).ten A B) T y = cp A (cp B T) y
  refine ((sl 0).fub (L2.imul ((sp _ _ h22).sw.sli ((sp _ _ h02).ten A B) y) T)).trans ?_
  --> ⊢ ∫ (y_1 : Space) (z : Cf 1), (sp ![0, 1] ![2, 3] h22).sw.sli ((sp ![0, 2] ![1, 3] h02).ten A B) y ((sl 0).j y_1 z) * T ((sl 0).j y_1 z) = cp A (cp B T) y
  simp only [cp_ap, ← integral_const_mul]; refine congrArg (integral volume) (funext fun a => ?_)
  --> a : Space
  --> ⊢ ∫ (z : Cf 1), (sp ![0, 1] ![2, 3] h22).sw.sli ((sp ![0, 2] ![1, 3] h02).ten A B) y ((sl 0).j a z) * T ((sl 0).j a z) = ∫ (a_1 : Space), A ![y 0, a] * (B ![![y 1, a] 0, a_1] * T ![![y 1, a] 1, a_1])
  rw [← int_f1]; refine congrArg (integral volume) (funext fun b => ?_)
  --> b : Cf 1
  --> ⊢ (sp ![0, 1] ![2, 3] h22).sw.sli ((sp ![0, 2] ![1, 3] h02).ten A B) y ((sl 0).j a b) * T ((sl 0).j a b) = A ![y 0, a] * (B ![![y 1, a] 0, b 0] * T ![![y 1, a] 1, b 0])
  rw [← mul_assoc]; /-> ⊢ … = A ![y 0, a] * B ![![y 1, a] 0, b 0] * T ![![y 1, a] 1, b 0] -/ exact congrArg₂ (· * T ·) (cross_j A B y ((sl 0).j a b)) (eta2 ((sl 0).j a b))
lemma con_swap (K : Fn 4) (T : Fn 2) : (sp _ _ h22).con (pm (Equiv.swap 0 1) K) T = tr ((sp _ _ h22).con K T) := by
  ext y; simp only [tr, pm, Spl.con, j22]; refine congrArg (integral volume) (funext fun z => congrArg (K · * _) ?_)
  --> y : Cf (Nat.succ 1);  z : Cf (Nat.succ 0).succ
  --> ⊢ (fun k => ![y 0, y 1, z 0, z 1] ((Equiv.swap 0 1) k)) = ![y (![1, 0] 0), y (![1, 0] 1), z 0, z 1]
  ext1 i; /-> i : Fin 4  ⊢ ![y 0, y 1, z 0, z 1] ((Equiv.swap 0 1) i) = ![y (![1, 0] 0), y (![1, 0] 1), z 0, z 1] i -/ fin_cases i <;> rfl
lemma tr_cross (A B T : Fn 2) : tr ((sp _ _ h22).con ((sp _ _ h02).ten A B) T) = (sp _ _ h22).con ((sp _ _ h02).ten B A) (tr T) := by
  ext y; simp only [tr, pm, Spl.con, cross_j]; rw [← int_pm tr_bij]
  --> y : Cf 2
  --> ⊢ ∫ (x : Cf (Nat.succ 1)), pm ![1, 0] (fun z => A ![y (![1, 0] 0), z 0] * B ![y (![1, 0] 1), z 1] * T z) x = ∫ (z : Cf (Nat.succ 0).succ), B ![y 0, z 0] * A ![y 1, z 1] * T fun k => z (![1, 0] k)
  exact congrArg (integral volume) (funext fun z => congrArg (· * _) (mul_comm _ _))

def dens (A : Fn 2) : F1 := (sl 0).mar (A * A)
instance (A) [Nice A] : Nice (dens A) := Spl.nmar _ _
lemma dens_ap (A : Fn 2) (y) : dens A y = ∫ z, A ![y, z] * A ![y, z] := by
  rw [← int_f1]; /-> ⊢ dens A y = ∫ (x : Cf 1), A ![y, x 0] * A ![y, x 0] -/ exact congrArg (integral volume) (funext fun z => congrArg (A * A) (eta2 ((sl 0).j y z)))
lemma int_cross (A B) (w : Space → ℝ) (h : Integrable fun x => (sp _ _ h02).ten A B x * (sp _ _ h02).ten A B x * w (x 0 - x 1)) :
    HasI (fun x => (sp _ _ h02).ten A B x * (sp _ _ h02).ten A B x * w (x 0 - x 1)) (∫ x : Cf 2, tp (dens A) (dens B) x * w (x 0 - x 1)) := by
  refine ⟨h, ((sp _ _ h22).fub h).trans (congrArg _ (funext fun y => ?_))⟩
  --> y : Cf (Nat.succ 1)
  --> ⊢ ∫ (z : Cf (Nat.succ 0).succ), (sp ![0, 2] ![1, 3] h02).ten A B ((sp ![0, 1] ![2, 3] h22).j y z) * (sp ![0, 2] ![1, 3] h02).ten A B ((sp ![0, 1] ![2, 3] h22).j y z) * w ((sp ![0, 1] ![2, 3] h22).j y z 0 - (sp ![0, 1] ![2, 3] h22).j y z 1) = tp (dens A) (dens B) y * w (y 0 - y 1)
  simp only [cross_j]; simp only [j22, Matrix.cons_val, integral_mul_const, tp, dens_ap]
  --> ⊢ (∫ (a : Cf (Nat.succ 0).succ), A ![y 0, a 0] * B ![y 1, a 1] * (A ![y 0, a 0] * B ![y 1, a 1])) * w (y 0 - y 1) = ((∫ (z : Space), A ![y 0, z] * A ![y 0, z]) * ∫ (z : Space), B ![y 1, z] * B ![y 1, z]) * w (y 0 - y 1)
  exact congrArg (· * _) (ip_tp (fun z => A ![y 0, z]) (fun z => B ![y 1, z]) (fun z => A ![y 0, z]) fun z => B ![y 1, z])
def sprd (s : ℝ) (f g : F1) : ℝ := cf f g + s ^ 2 * cr f g

lemma cross_cs (s) (H : Fn 4) (A B : Fn 2) [Nice H] [Nice A] [Nice B] :
    |ww 0 1 H ((sp _ _ h02).ten A B) - s * ip H ((sp _ _ h02).ten A B)| ≤ √(sprd s (dens A) (dens B) - 2 * s * (ip A A * ip B B)) * √(ww 0 1 H H) := by
  have R := isR_v (i := (0 : Fin 4)) (j := 1) (by decide)
  --> R : IsR 0 fun x => x 1
  have W : ∀ (F G : Fn 4) [Nice F] [Nice G], HasI (fun x => F x * G x / ‖x 0 - x 1‖) (ww 0 1 F G) := fun F G _ _ => ⟨int_R R (F * G), rfl⟩
  have I := int_cross A B
  --> I : ∀ (w : Space → ℝ), Integrable (fun x => (sp ![0, 2] ![1, 3] h02).ten A B x * (sp ![0, 2] ![1, 3] h02).ten A B x * w (x 0 - x 1)) volume → HasI (fun x => (sp ![0, 2] ![1, 3] h02).ten A B x * (sp ![0, 2] ![1, 3] h02).ten A B x * w (x 0 - x 1)) (∫ (x : Cf 2), tp (dens A) (dens B) x * w (x 0 - x 1))
  have nY : Nice ((sp _ _ h02).ten A B) := inferInstance
  --> nY : Nice ((sp ![0, 2] ![1, 3] h02).ten A B)
  rw [← (sp _ _ h02).ip_ten]; generalize (sp _ _ h02).ten A B = Y at I nY
  --> Y : Cf 4 → ℝ
  --> I : ∀ (w : Space → ℝ), Integrable (fun x => Y x * Y x * w (x 0 - x 1)) volume → HasI (fun x => Y x * Y x * w (x 0 - x 1)) …
  --> nY : Nice Y
  --> ⊢ |ww 0 1 H Y - s * ip H Y| ≤ √(sprd s (dens A) (dens B) - 2 * s * ip Y Y) * √(ww 0 1 H H)
  have a := I (‖·‖⁻¹) (W Y Y).1
  --> a : HasI (fun x => Y x * Y x * ‖x 0 - x 1‖⁻¹) (∫ (x : Cf 2), tp (dens A) (dens B) x * ‖x 0 - x 1‖⁻¹)
  have b := I (‖·‖) (by
    --> ⊢ Integrable (fun x => Y x * Y x * ‖x 0 - x 1‖) volume
    have := nice_nsq (Y * Y) (pj 0 - pj 1) 0
    --> this : Nice fun x => (Y * Y) x * ‖(pj 0 - pj 1) x - 0‖ ^ 2
    convert @int_R _ _ _ R _ this using 2 with x
    --> x : Cf 4  ⊢ Y x * Y x * ‖x 0 - x 1‖ = (Y * Y) x * ‖(pj 0 - pj 1) x - 0‖ ^ 2 / ‖x 0 - x 1‖
    by_cases h : ‖x 0 - x 1‖ = 0 <;> simp [h]; /-> h : ¬‖x 0 - x 1‖ = 0  ⊢ Y x * Y x * ‖x 0 - x 1‖ = Y x * Y x * ‖x 0 - x 1‖ ^ 2 / ‖x 0 - x 1‖ -/ field_simp)
  --> b : HasI (fun x => Y x * Y x * ‖x 0 - x 1‖) (∫ (x : Cf 2), tp (dens A) (dens B) x * ‖x 0 - x 1‖)
  refine abs_le_of_quad (ww_pos ..) fun t => ?_
  --> t : ℝ
  --> ⊢ 2 * t * (ww 0 1 H Y - s * ip H Y) ≤ sprd s (dens A) (dens B) - 2 * s * ip Y Y + t ^ 2 * ww 0 1 H H
  have l := ((W H Y).sub (HasI.times ⟨L2.imul H Y, rfl⟩ s)).times (2 * t)
  --> l : HasI (fun z => 2 * t * (H z * Y z / ‖z 0 - z 1‖ - s * (H z * Y z))) (2 * t * (ww 0 1 H Y - s * ∫ (z : Cf 4), H z * Y z))
  have u := ((a.add (b.times (s ^ 2))).sub (HasI.times ⟨L2.imul Y Y, rfl⟩ (2 * s))).add ((W H H).times (t ^ 2))
  --> u : HasI (fun z => Y z * Y z * ‖z 0 - z 1‖⁻¹ + s ^ 2 * (Y z * Y z * ‖z 0 - z 1‖) - 2 * s * (Y z * Y z) + t ^ 2 * (H z * H z / ‖z 0 - z 1‖)) ((((∫ (x : Cf 2), tp (dens A) (dens B) x * ‖x 0 - x 1‖⁻¹) + s ^ 2 * ∫ (x : Cf 2), tp (dens A) (dens B) x * ‖x 0 - x 1‖) - 2 * s * ∫ (z : Cf 4), Y z * Y z) + t ^ 2 * ww 0 1 H H)
  refine l.2.ge.trans ((integral_mono_ae l.1 u.1 ((ae_R R).mono fun x hx => ?_)).trans u.2.le)
  --> x : Cf 4;  hx : ‖x 0 - x 1‖ ≠ 0
  --> ⊢ (fun z => 2 * t * (H z * Y z / ‖z 0 - z 1‖ - s * (H z * Y z))) x ≤ (fun z => Y z * Y z * ‖z 0 - z 1‖⁻¹ + s ^ 2 * (Y z * Y z * ‖z 0 - z 1‖) - 2 * s * (Y z * Y z) + t ^ 2 * (H z * H z / ‖z 0 - z 1‖)) x
  refine sub_nonneg.1 ((div_nonneg (sq_nonneg (t * H x - Y x * (1 - s * ‖x 0 - x 1‖))) (norm_nonneg (x 0 - x 1))).trans_eq ?_)
  --> ⊢ (t * H x - Y x * (1 - s * ‖x 0 - x 1‖)) ^ 2 / ‖x 0 - x 1‖ = … - (fun z => 2 * t * (H z * Y z / ‖z 0 - z 1‖ - s * (H z * Y z))) x
  beta_reduce; generalize ‖x 0 - x 1‖ = r at hx; field_simp; /-> r : ℝ;  hx : r ≠ 0  ⊢ (t * H x - Y x * (1 - s * r)) ^ 2 = Y x ^ 2 * (1 + s ^ 2 * r ^ 2 - s * r * 2) + t ^ 2 * H x ^ 2 - t * H x * Y x * (1 - s * r) * 2 -/ ring

lemma cross_le (s) (H : Fn 4) (A B A' B' : Fn 2) [Nice H] [Nice A] [Nice B] [Nice A'] [Nice B'] : |ww 0 1 H ((sp _ _ h02).ten A B) - s * ip H ((sp _ _ h02).ten A B)| ≤
    (√(sprd s (dens A') (dens B') - 2 * s * (ip A' A' * ip B' B')) + nr (A - A') * √(√(kin 0 B B) * nr B) + nr (B - B') * √(√(kin 0 A' A') * nr A')) * √(ww 0 1 H H) +
      |s| * (nr (A - A') * nr B + nr (B - B') * nr A') * nr H := by
  have W := ww_bil (i := (0 : Fin 4)) (j := 1) (by decide)
  --> W : Bil (ww 0 1)
  have K : ∀ {p q : Fin 2 → Fin 4} (h) (j) (A B : Fn 2) [Nice A] [Nice B], p 0 ≠ j → ww 0 1 = ww (p 0) j →
      |ww 0 1 H ((sp p q h).ten A B) - s * ip H ((sp p q h).ten A B)| ≤ nr B * √(√(kin 0 A A) * nr A) * √(ww 0 1 H H) + |s| * (nr B * nr A) * nr H := by
    intro p q h j A B _ _ ne e
    --> p q : Fin 2 → Fin 4;  h : Bijective (Sum.elim p q);  j : Fin 4;  ne : p 0 ≠ j
    --> e : ww 0 1 = ww (p 0) j
    have : √(ww 0 1 ((sp p q h).ten A B) ((sp p q h).ten A B)) ≤ nr B * √(√(kin 0 A A) * nr A) := by
      rw [← sqrt_sq (nr_nonneg B), ← sqrt_mul (sq_nonneg _), e]; refine sqrt_le_sqrt ((hydro' ne _).trans_eq ?_)
      --> ⊢ √(kin (p 0) ((sp p q h).ten A B) ((sp p q h).ten A B)) * nr ((sp p q h).ten A B) = nr B ^ 2 * (√(kin 0 A A) * nr A)
      rw [(sub_sp p q h).kin_ten, Spl.nr_ten, sqrt_mul (ip_self B), ← nr]; /-> ⊢ nr B * √(kin 0 A A) * (nr A * nr B) = nr B ^ 2 * (√(kin 0 A A) * nr A) -/ ring
    grw [abs_sub, W.cs (fun _ _ => ww_pos ..), this, abs_mul, ip_le, Spl.nr_ten]; /-> ⊢ √(ww 0 1 H H) * (nr B * √(√(kin 0 A A) * nr A)) + |s| * (nr H * (nr A * nr B)) ≤ … -/ exact le_of_eq (by ring)
  have a := K h13 0 B (A - A') (by decide) (ww_comm _ _)
  --> a : |ww 0 1 H ((sp ![1, 3] ![0, 2] h13).ten B (A - A')) - s * ip H ((sp ![1, 3] ![0, 2] h13).ten B (A - A'))| ≤ nr (A - A') * √(√(kin 0 B B) * nr B) * √(ww 0 1 H H) + |s| * (nr (A - A') * nr B) * nr H
  have b := K h02 1 A' (B - B') (by decide) rfl
  --> b : |ww 0 1 H ((sp ![0, 2] ![1, 3] h02).ten A' (B - B')) - s * ip H ((sp ![0, 2] ![1, 3] h02).ten A' (B - B'))| ≤ nr (B - B') * √(√(kin 0 A' A') * nr A') * √(ww 0 1 H H) + |s| * (nr (B - B') * nr A') * nr H
  have c := cross_cs s H A' B'
  --> c : |ww 0 1 H ((sp ![0, 2] ![1, 3] h02).ten A' B') - s * ip H ((sp ![0, 2] ![1, 3] h02).ten A' B')| ≤ √(sprd s (dens A') (dens B') - 2 * s * (ip A' A' * ip B' B')) * √(ww 0 1 H H)
  rw [ten_sw h13 h02, (Spl.ten_l _ _).sub, W.subr, ip_sub] at a; rw [(Spl.ten_r _ _).sub, W.subr, ip_sub] at b
  --> a : |ww 0 1 H ((sp ![0, 2] ![1, 3] h02).ten A B) - ww 0 1 H ((sp ![0, 2] ![1, 3] h02).ten A' B) - s * (ip H ((sp ![0, 2] ![1, 3] h02).ten A B) - ip H ((sp ![0, 2] ![1, 3] h02).ten A' B))| ≤ …
  --> b : |ww 0 1 H ((sp ![0, 2] ![1, 3] h02).ten A' B) - ww 0 1 H ((sp ![0, 2] ![1, 3] h02).ten A' B') - s * (ip H ((sp ![0, 2] ![1, 3] h02).ten A' B) - ip H ((sp ![0, 2] ![1, 3] h02).ten A' B'))| ≤ …
  rw [abs_le] at a b c ⊢; constructor <;> linarith only [a.1, a.2, b.1, b.2, c.1, c.2]

def NL (c : ℝ) (o p : Lb) (H : Fn 4) : ℝ := (if o = none then kin 0 H H else 0) + (if p = none then kin 1 H H else 0) + kin 2 H H + kin 3 H H + c * ip H H

lemma Orb.Rep.norm {O : Orb} {F G} [Nice F] [∀ S n, Nice (G S n)] (rep : O.Rep F G) {L S} (hL : ∀ i, L i ∈ labs i) (h : ¬dup L → secOf L = S) {c} (hc : 0 < c) :
    (∑ i, if L i = none then kin i (O.sec L F) (O.sec L F) else 0) + c * SiO.ip (O.sec L F) (O.sec L F) ≤ nn c (G S (dim S)) ^ 2 := by
  by_cases d : dup L
  --> d : dup L = true
  · simp [O.sec_dup rep.1 hL d, ((kin_bil _).r 0).zero, sq_nonneg]
  --> d : ¬dup L = true
  have hS : S < 16 := by rw [← h d]; unfold secOf; /-> ⊢ 15 - (List.map (fun k => Option.elim (L k) 0 fun m => 2 ^ ↑m) [0, 1, 2, 3]).sum < 16 -/ omega
  obtain ⟨t, ht, e⟩ : ∃ t < 6, L ∘ pr 4 t = lamS S := by
    have : ∀ a ∈ labs 0, ∀ b ∈ labs 1, ∀ c ∈ labs 2, ∀ d ∈ labs 3, ¬dup ![a, b, c, d] → ∃ t < 6, ![a, b, c, d] ∘ pr 4 t = lamS (secOf ![a, b, c, d]) := by decide +kernel
    have e : L = ![L 0, L 1, L 2, L 3] := by ext1 i; /-> i : Fin 4  ⊢ L i = ![L 0, L 1, L 2, L 3] i -/ fin_cases i <;> rfl
    rw [← h d]; rw [e] at d ⊢; /-> d : ¬dup ![L 0, L 1, L 2, L 3] = true  ⊢ ∃ t < 6, ![L 0, L 1, L 2, L 3] ∘ pr 4 t = lamS (secOf ![L 0, L 1, L 2, L 3]) -/ exact this _ (hL 0) _ (hL 1) _ (hL 2) _ (hL 3) d
  have := O.nice_mkF hS (G S (dim S))
  --> this : Nice (O.mkF S (G S (dim S)))
  have := nice_pm (pr_bij t ht).2 (O.mkF S (G S (dim S)))
  --> this : Nice (pm (pr 4 t) (O.mkF S (G S (dim S))))
  rw [O.sec_asym rep.1 ht, e, rep.2 S hS, nn_sq hc, ← (pr_bij t ht).sum_comp, ← (hcs S hS).sum_comp]
  simp only [(kin_bil _).smull, (kin_bil _).smulr, smul_ip, ip_smul, kin_pm (pr_bij t ht), ip_pm (pr_bij t ht), show ∀ i, L (pr 4 t i) = _ from congrFun e]
  --> ⊢ (∑ x, if lamS S (Sum.elim (hs S (dim S)) (cs S (4 - dim S)) x) = none then (-1) ^ t * ((-1) ^ t * kin (Sum.elim (hs S (dim S)) (cs S (4 - dim S)) x) (O.mkF S (G S (dim S))) (O.mkF S (G S (dim S)))) else 0) + c * ((-1) ^ t * ((-1) ^ t * SiO.ip (O.mkF S (G S (dim S))) (O.mkF S (G S (dim S))))) ≤ kt (G S (dim S)) (G S (dim S)) + c * SiO.ip (G S (dim S)) (G S (dim S))
  simp [← mul_assoc ((-1 : ℝ) ^ t), ← mul_pow, (lam_hs S hS).1, (lam_hs S hS).2, O.mkF_eq hS, (sub_sp _ _ (hcs S hS)).kin_ten, Spl.ip_ten, O.ip_prd, kt]

lemma Orb.pm_sec (O : Orb) {i j k l : Fin 4} (h : [i, j, k, l].Nodup) (o p F) [Nice F] :
    O.Pr 0 i o (O.Pr 1 j p (O.Pr 2 k none (O.Pr 3 l none (pm (pos i j k) F)))) = pm (pos i j k) (O.sec (![o, p, none, none] ∘ pos i j k) F) := by
  obtain ⟨hρ, -, P⟩ := pos_ok i j k l h
  --> hρ : Bijective (pos i j k);  P : pos i j k i = 0 ∧ pos i j k j = 1 ∧ pos i j k k = 2 ∧ pos i j k l = 3
  rw [← O.sec_any _ F h]; /-> ⊢ … = pm (pos i j k) (O.Pr i i ((![o, p, none, none] ∘ pos i j k) i) (O.Pr j j ((![o, p, none, none] ∘ pos i j k) j) (O.Pr k k ((![o, p, none, none] ∘ pos i j k) k) (O.Pr l l ((![o, p, none, none] ∘ pos i j k) l) F)))) -/ simp only [O.Pr_pm hρ.1, comp_apply, P, Matrix.cons_val]

lemma Orb.Rep.part {O : Orb} {F G} [Nice F] [∀ S n, Nice (G S n)] (rep : O.Rep F G) {i j k l : Fin 4} (h : [i, j, k, l].Nodup) (hi : i < j) {o p} (ho : o ∈ labs i) (hp : p ∈ labs j)
    {c} (hc : 0 < c) : √(NL c o p (O.Pr 0 i o (O.Pr 1 j p (O.Pr 2 k none (O.Pr 3 l none (pm (pos i j k) F)))))) ≤ nn c (G (YSec j (ix o) (ix p)) (dim (YSec j (ix o) (ix p)))) := by
  obtain ⟨hρ, hb, P⟩ := pos_ok i j k l h
  --> hρ : Bijective (pos i j k);  hb : Bijective ![i, j, k, l]
  --> P : pos i j k i = 0 ∧ pos i j k j = 1 ∧ pos i j k k = 2 ∧ pos i j k l = 3
  obtain ⟨a, b⟩ : (∀ s, (![o, p, none, none] ∘ pos i j k) s ∈ labs s) ∧ (¬dup (![o, p, none, none] ∘ pos i j k) → secOf (![o, p, none, none] ∘ pos i j k) = YSec j (ix o) (ix p)) := by
    clear * - h hi ho hp; revert p; revert o; revert i j k l; /-> ⊢ ∀ {i j k l : Fin 4}, [i, j, k, l].Nodup → i < j → ∀ {o : Lb}, o ∈ labs i → ∀ {p : Lb}, p ∈ labs j → … -/ decide +kernel
  refine sqrt_le_iff.2 ⟨nn_nonneg _ _, le_of_eq_of_le ?_ (rep.norm a b hc)⟩
  --> ⊢ NL c o p … = (∑ i_1, if (![o, p, none, none] ∘ pos i j k) i_1 = none then kin i_1 (O.sec (![o, p, none, none] ∘ pos i j k) F) (O.sec (![o, p, none, none] ∘ pos i j k) F) else 0) + c * SiO.ip (O.sec (![o, p, none, none] ∘ pos i j k) F) (O.sec (![o, p, none, none] ∘ pos i j k) F)
  rw [O.pm_sec h, ← hb.sum_comp, Fin.sum_univ_four]; generalize O.sec _ F = H
  --> H : Cf 4 → ℝ  ⊢ (long)
  simp only [Matrix.cons_val, comp_apply, P, if_true, NL, ip_pm hρ]
  --> ⊢ ((if o = none then kin 0 (pm (pos i j k) H) (pm (pos i j k) H) else 0) + if p = none then kin 1 (pm (pos i j k) H) (pm (pos i j k) H) else 0) + kin 2 (pm (pos i j k) H) (pm (pos i j k) H) + kin 3 (pm (pos i j k) H) (pm (pos i j k) H) + c * SiO.ip H H = ((if o = none then kin i H H else 0) + if p = none then kin j H H else 0) + kin k H H + kin l H H + c * SiO.ip H H
  rw [← kin_pm hρ i H, ← kin_pm hρ j H, ← kin_pm hρ k H, ← kin_pm hρ l H]; /-> ⊢ … = ((if o = none then kin (pos i j k i) (pm (pos i j k) H) (pm (pos i j k) H) else 0) + if p = none then kin (pos i j k j) (pm (pos i j k) H) (pm (pos i j k) H) else 0) + kin (pos i j k k) (pm (pos i j k) H) (pm (pos i j k) H) + kin (pos i j k l) (pm (pos i j k) H) (pm (pos i j k) H) + c * SiO.ip H H -/ simp only [P]

lemma Orb.Rep.ip1 {O : Orb} {F G} [Nice F] (rep : O.Rep F G) {S} (hS : S < 16) (g : Fn (dim S)) (_ : Nice g) (h : O.Good S g) : SiO.ip F (O.mkF S g) = SiO.ip (G S (dim S)) g := by
  have := O.nice_mkF hS g
  --> this : Nice (O.mkF S g)
  have L := O.lab_mkF hS h.2
  --> L : O.Lab (lamS S) (O.mkF S g)
  trans SiO.ip (O.sec (lamS S) F) (O.mkF S g)
  --> ⊢ SiO.ip F (O.mkF S g) = SiO.ip (O.sec (lamS S) F) (O.mkF S g)
  · rw [← O.sec_any _ F (i := 0) (j := 1) (k := 2) (l := 3) (by decide)]; /-> ⊢ SiO.ip F (O.mkF S g) = SiO.ip (O.Pr 0 0 (lamS S 0) (O.Pr 1 1 (lamS S 1) (O.Pr 2 2 (lamS S 2) (O.Pr 3 3 (lamS S 3) F)))) (O.mkF S g) -/ simp only [L.loc (loc_ip _)]
  --> ⊢ SiO.ip (O.sec (lamS S) F) (O.mkF S g) = SiO.ip (G S (dim S)) g
  · rw [rep.2 S hS, O.mkF_eq hS, O.mkF_eq hS, Spl.ip_ten, O.ip_prd, mul_one]
lemma Orb.mkF_all (O : Orb) (K : Fn 4) : O.mkF 15 K = K := by
  ext x; /-> x : Cf 4  ⊢ O.mkF 15 K x = K x -/ simp [Orb.mkF, show hs 15 4 = id by decide, show ∀ k, lamS 15 k = none by decide, Orb.fo]

lemma kin_ten22 (A B : Fn 2) [Nice A] [Nice B] : kin 2 ((sp _ _ h22).ten A B) ((sp _ _ h22).ten A B) = ip A A * kin 0 B B ∧ kin 3 ((sp _ _ h22).ten A B) ((sp _ _ h22).ten A B) = ip A A * kin 1 B B := by
  rw [ten_sw h22 h23]; /-> ⊢ kin 2 ((sp ![2, 3] ![0, 1] h23).ten B A) ((sp ![2, 3] ![0, 1] h23).ten B A) = ip A A * kin 0 B B ∧ kin 3 ((sp ![2, 3] ![0, 1] h23).ten B A) ((sp ![2, 3] ![0, 1] h23).ten B A) = ip A A * kin 1 B B -/ exact ⟨(sub_sp _ _ h23).kin_ten B B A A 0, (sub_sp _ _ h23).kin_ten B B A A 1⟩
lemma Orb.both (O : Orb) (i j m l : Fin 4) (X : Fn 4) [Nice X] : ∃ T : Fn 2, Nice T ∧ O.Pr 0 i (some m) (O.Pr 1 j (some l) X) = (sp _ _ h22).ten (tp (O.φ m) (O.φ l)) T ∧
    ∀ c, √(NL c (some m) (some l) ((sp _ _ h22).ten (tp (O.φ m) (O.φ l)) T)) = nn c T :=
  ⟨_, inferInstance, PP2 h22 (O.φ m) (O.φ l) X, fun c => by simp [NL, nn, kt, kin_ten22, Spl.ip_ten, ip_tp, O.one]⟩

def QF (e s : ℝ) (w A : Fn 2) : ℝ := hh e 0 w A + hh e 1 w A + ww 0 1 w A + s * ip w A
lemma QF_bil (e s) : Bil (QF e s) := (((hh_bil e 0).plus (hh_bil e 1)).plus (ww_bil (by decide))).plus (ip_bil.times s)
lemma hh_tr (e) (w A : Fn 2) : hh e 1 w A = hh e 0 (tr w) (tr A) := (hh_pm tr_bij e 1 w A).symm
lemma QF_tr (e s w A) : QF e s (tr w) (tr A) = QF e s w A := by simp only [QF, hh_tr, tr_tr, ww_tr, ip_tr]; /-> ⊢ hh e 0 (tr w) (tr A) + hh e 0 w A + ww 0 1 w A + s * ip w A = hh e 0 w A + hh e 0 (tr w) (tr A) + ww 0 1 w A + s * ip w A -/ ring
lemma Orb.Qs.tp1 {O : Orb} {j m} {A : Fn 2} [Nice A] (h : O.Qs 1 j A) (hm : m ∈ os j) {q} (hq : Loc q 1) (v) [Nice v] : q (tp v (O.φ m)) A = 0 := by
  rw [← show PP 1 (O.φ m) (tp v (O.φ m)) = tp v (O.φ m) by rw [O.PP1_tt, Orb.tt, tp_eq v, Spl.con_ten, ip_f1, O.one, one_smul]; rfl, hq.sa, h m hm, (hq.b.r _).zero]
lemma Orb.Qs.qf {O : Orb} {j m} {A : Fn 2} [Nice A] (h : O.Qs 1 j A) (hm : m ∈ os j) (e e' s v) [Nice v] :
    QF e s (tp v (O.φ m)) A = ww 0 1 (tp v (O.φ m)) A + hh e' 0 (tp (O.φ m) v) (tr A) := by
  rw [QF, h.tp1 hm (loc_hh e (j := 0) (by decide)), ← tr_tp v, ← hh_tr]; simp only [hh, h.tp1 hm (loc_ip 1)]; /-> ⊢ 0 + (1 / 2 * kin 1 (tp v (O.φ ↑m)) A - 14 * cou 1 (fun x => zz (-0.545)) (tp v (O.φ ↑m)) A - 8 * cou 1 (fun x => zz 0.955) (tp v (O.φ ↑m)) A - e * 0) + ww 0 1 (tp v (O.φ ↑m)) A + s * 0 = ww 0 1 (tp v (O.φ ↑m)) A + (1 / 2 * kin 1 (tp v (O.φ ↑m)) A - 14 * cou 1 (fun x => zz (-0.545)) (tp v (O.φ ↑m)) A - 8 * cou 1 (fun x => zz 0.955) (tp v (O.φ ↑m)) A - e' * 0) -/ ring

lemma con_weak (H : Fn 4) (B : Fn 2) [Nice H] [Nice B] {β} (h : ∀ (T : Fn 2) [Nice T], |ip T B| ≤ β * nn 12 T) :
    ip ((sp _ _ h22).con H B) ((sp _ _ h22).con H B) ≤ β ^ 2 * (kin 2 H H + kin 3 H H + 12 * ip H H) := by
  have e : ip ((sp _ _ h23).con H ((sp _ _ h22).con H B)) B = ip ((sp _ _ h22).con H B) ((sp _ _ h22).con H B) := by rw [← Spl.adj, ten_sw h23 h22, Spl.adj]
  --> e : ip ((sp ![2, 3] ![0, 1] h23).con H ((sp ![0, 1] ![2, 3] h22).con H B)) B = ip ((sp ![0, 1] ![2, 3] h22).con H B) ((sp ![0, 1] ![2, 3] h22).con H B)
  have nw : Nice ((sp _ _ h22).con H B) := inferInstance
  --> nw : Nice ((sp ![0, 1] ![2, 3] h22).con H B)
  generalize (sp _ _ h22).con H B = w at *
  --> w : Cf (Nat.succ 1) → ℝ;  e : ip ((sp ![2, 3] ![0, 1] h23).con H w) B = ip w w;  nw : Nice w
  --> ⊢ ip w w ≤ β ^ 2 * (kin 2 H H + kin 3 H H + 12 * ip H H)
  have p := pow_le_pow_left₀ (abs_nonneg _) (h ((sp _ _ h23).con H w)) 2
  --> p : |ip ((sp ![2, 3] ![0, 1] h23).con H w) B| ^ 2 ≤ (β * nn 12 ((sp ![2, 3] ![0, 1] h23).con H w)) ^ 2
  rw [e, sq_abs, mul_pow, nn_sq (by norm_num), kt, Fin.sum_univ_two] at p
  --> p : ip w w ^ 2 ≤ β ^ 2 * (kin 0 ((sp ![2, 3] ![0, 1] h23).con H w) ((sp ![2, 3] ![0, 1] h23).con H w) + kin 1 ((sp ![2, 3] ![0, 1] h23).con H w) ((sp ![2, 3] ![0, 1] h23).con H w) + 12 * ip ((sp ![2, 3] ![0, 1] h23).con H w) ((sp ![2, 3] ![0, 1] h23).con H w))
  have k0 : _ ≤ kin 2 H H * _ := (sub_sp _ _ h23).kin_con H w 0
  --> k0 : kin 0 ((sp ![2, 3] ![0, 1] h23).con H w) ((sp ![2, 3] ![0, 1] h23).con H w) ≤ kin 2 H H * ip w w
  have k1 : _ ≤ kin 3 H H * _ := (sub_sp _ _ h23).kin_con H w 1
  --> k1 : kin 1 ((sp ![2, 3] ![0, 1] h23).con H w) ((sp ![2, 3] ![0, 1] h23).con H w) ≤ kin 3 H H * ip w w
  grw [k0, k1, Spl.ip_con] at p
  --> p : ip w w ^ 2 ≤ β ^ 2 * (kin 2 H H * ip w w + kin 3 H H * ip w w + 12 * (ip H H * ip w w))
  have := kin_nonneg 2 H; have := kin_nonneg 3 H; have := ip_self H
  --> this✝¹ : 0 ≤ kin 2 H H;  this✝ : 0 ≤ kin 3 H H;  this : 0 ≤ ip H H
  exact le_of_sq_le_mul (by positivity) (by linarith)

lemma gather {i j : Fin 4} (hi : i < j) {f : Lb → Lb → ℝ} (b : ℕ → ℕ → ℕ → ℝ) (N : ℕ → ℝ)
    (h : ∀ o ∈ labs i, ∀ p ∈ labs j, YSec j (ix o) (ix p) < 16 → |f o p| ≤ b (ix o) (ix p) (YSec j (ix o) (ix p)) * N (YSec j (ix o) (ix p))) :
    |∑ o ∈ labs i, ∑ p ∈ labs j, f o p| ≤ ∑ S ∈ range 16, (∑ o ∈ range 4, ∑ p ∈ range 4, if (j.1 < 3 ∨ 2 ≤ p) ∧ YSec j o p = S then b o p S else 0) * N S := by
  have lt : ∀ j o p, YSec j o p < 16 := fun j o p => by unfold YSec; split; /-> hi : i < j✝;  h : ∀ o ∈ labs i, ∀ p ∈ labs j✝, YSec (↑j✝) (ix o) (ix p) < 16 → |f o p| ≤ b (ix o) (ix p) (YSec (↑j✝) (ix o) (ix p)) * N (YSec (↑j✝) (ix o) (ix p));  j o p : ℕ;  h✝ : o = p ∧ o < 3 ∧ j < 3  ⊢ 0 < 16 -/ exacts [by omega, Nat.lt_succ_of_le (Nat.sub_le _ _)]
  have e : ∀ (k : Fin 4) (g : ℕ → ℝ), (∑ p ∈ range 4, if k.1 < 3 ∨ 2 ≤ p then g p else 0) = ∑ p ∈ labs k, g (ix p) := fun k g => by
    --> k : Fin 4;  g : ℕ → ℝ  ⊢ (∑ p ∈ range 4, if ↑k < 3 ∨ 2 ≤ p then g p else 0) = ∑ p ∈ labs k, g (ix p)
    rw [sum_labs, add_comm]; /-> ⊢ (∑ p ∈ range 4, if ↑k < 3 ∨ 2 ≤ p then g p else 0) = ∑ m ∈ os k, g (ix (some m)) + g (ix none) -/ fin_cases k <;> simp [os, osl, ix, sum_range_succ, add_assoc]
  have e0 := e i; simp only [show i.1 < 3 by omega, true_or, if_true] at e0
  --> e0 : ∀ (g : ℕ → ℝ), ∑ x ∈ range 4, g x = ∑ p ∈ labs i, g (ix p)
  simp only [sum_mul, ite_mul, zero_mul, sum_comm (s := range 16), ite_and, sum_ite_irrel, sum_const_zero, sum_ite_eq, mem_range, lt, if_true, e]
  --> ⊢ |∑ o ∈ labs i, ∑ p ∈ labs j, f o p| ≤ ∑ x ∈ range 4, ∑ x_1 ∈ labs j, b x (ix x_1) (YSec (↑j) x (ix x_1)) * N (YSec (↑j) x (ix x_1))
  rw [e0]; /-> ⊢ |∑ o ∈ labs i, ∑ p ∈ labs j, f o p| ≤ ∑ p ∈ labs i, ∑ x ∈ labs j, b (ix p) (ix x) (YSec (↑j) (ix p) (ix x)) * N (YSec (↑j) (ix p) (ix x)) -/ exact (abs_sum_le_sum_abs _ _).trans (sum_le_sum fun o ho => (abs_sum_le_sum_abs _ _).trans (sum_le_sum fun p hp => h o ho p hp (lt ..)))

lemma Orb.expand (O : Orb) {Λ : Fn 4 → ℝ} (h : Lin Λ) (i j X) [Nice X] : Λ X = ∑ o ∈ labs i, ∑ p ∈ labs j, Λ (O.Pr 0 i o (O.Pr 1 j p X)) := by
  rw [sum_comm]; /-> ⊢ Λ X = ∑ y ∈ labs j, ∑ x ∈ labs i, Λ (O.Pr 0 i x (O.Pr 1 j y X)) -/ simp only [← h.sum, O.Pr_sum]

lemma HH_AS (e) {F : Fn 4} [Nice F] (a : Asym 6 F) (K) [Nice K] : HH e F (AS K) = 6 * HH e F K := by
  have np := fun t (ht : t ∈ range 6) => nice_pm (pr_bij t (mem_range.1 ht)).2 K
  --> np : ∀ t ∈ range 6, Nice (pm (pr 4 t) K)
  rw [AS, ((HH_bil _).r F).sum' _ _ fun t ht => have := np t ht; inferInstance, sum_congr rfl (g := fun _ => HH e F K)]
  --> ⊢ ∑ x ∈ range 6, HH e F K = 6 * HH e F K
  · simp
  --> ⊢ ∀ x ∈ range 6, HH e F ((-1) ^ x • pm (pr 4 x) K) = HH e F K
  intro t ht; have := np t ht
  --> t : ℕ;  ht : t ∈ range 6;  this : Nice (pm (pr 4 t) K)
  --> ⊢ HH e F ((-1) ^ t • pm (pr 4 t) K) = HH e F K
  rw [(HH_bil _).smulr, ← (HH_bil _).smull, ← a t (mem_range.1 ht), HH_pm (pr_bij t (mem_range.1 ht))]
lemma nn_AS {c} (hc : 0 < c) (K) [Nice K] : nn c (AS K) ≤ 6 * nn c K := by
  have np := fun t : Fin 6 => nice_pm (pr_bij t t.2).2 K
  --> np : ∀ (t : Fin 6), Nice (pm (pr 4 ↑t) K)
  rw [AS, sum_range]; refine (nn_sum hc _ _).trans ?_
  --> ⊢ ∑ i, nn c ((-1) ^ ↑i • pm (pr 4 ↑i) K) ≤ 6 * nn c K
  simp [nn_smul, fun t : Fin 6 => nn_pm (pr_bij t t.2)]

def fam4 (Y : Fn 4) : Fam := fun S n => match n with | 4 => (1 / 6 : ℝ) • AS Y | _ => 0
instance (Y) [Nice Y] (S n) : Nice (fam4 Y S n) := by unfold fam4; /-> ⊢ Nice (match (motive := (n : ℕ) → Cf n → ℝ) n with | 4 => (1 / 6) • AS Y | x => 0) -/ split <;> infer_instance
lemma fam4_zero (Y) {S} (hS : S < 16) (h : S ≠ 15) : fam4 Y S (dim S) = 0 := by
  obtain e | e | e | e : dim S = 0 ∨ dim S = 1 ∨ dim S = 2 ∨ dim S = 3 := by revert S; /-> ⊢ ∀ {S : ℕ}, S < 16 → S ≠ 15 → dim S = 0 ∨ dim S = 1 ∨ dim S = 2 ∨ dim S = 3 -/ decide
  all_goals rw [e]; rfl
lemma Orb.ket4 (O : Orb) (Y) : AS (O.ket (fam4 Y)) = AS Y := by
  rw [Orb.ket, sum_eq_single_of_mem 15 (by decide) fun S hS h => by rw [fam4_zero Y (mem_range.1 hS) h, (O.mkF_lin S).zero]]
  --> ⊢ AS (O.mkF 15 (fam4 Y 15 (dim 15))) = AS Y
  change AS (O.mkF 15 ((1 / 6 : ℝ) • AS Y)) = _
  --> ⊢ AS (O.mkF 15 ((1 / 6) • AS Y)) = AS Y
  rw [O.mkF_all, AS_lin.smul, AS, sum_congr rfl (g := fun _ => AS Y) fun t ht => by rw [asym_AS Y t (mem_range.1 ht), smul_smul, ← mul_pow]; /-> t : ℕ;  ht : t ∈ range 6  ⊢ (-1 * -1) ^ t • AS Y = AS Y -/ simp]
  --> ⊢ (1 / 6) • ∑ x ∈ range 6, AS Y = AS Y
  ext; /-> x✝ : Cf 4  ⊢ ((1 / 6) • ∑ x ∈ range 6, AS Y) x✝ = AS Y x✝ -/ simp
lemma Orb.good4 (O : Orb) (Y) [Nice Y] (h : ∀ j, O.Qs j j Y) (S) (hS : S < 16) : O.Good S (fam4 Y S (dim S)) := by
  by_cases e : S = 15
  swap; /-> e : ¬S = 15 -/ · rw [fam4_zero Y hS e]; /-> ⊢ O.Good S 0 -/ exact O.good0 S
  --> e : S = 15
  subst e; change O.Good 15 ((1 / 6 : ℝ) • AS Y)
  --> hS : 15 < 16
  refine ⟨AS_lin.smul _ Y ▸ asym_AS _, fun j => Orb.Qs.smul (fun m hm => ?_) _⟩
  --> j m : Fin 4;  hm : m ∈ os (hs 15 4 j)  ⊢ PP j (O.φ ↑m) (AS Y) = 0
  rw [AS, (PP_lin _ _).sum' _ _ fun t ht => have := nice_pm (pr_bij t (mem_range.1 ht)).2 Y; inferInstance]
  --> ⊢ ∑ i ∈ range 6, PP j (O.φ ↑m) ((-1) ^ i • pm (pr 4 i) Y) = 0
  refine sum_eq_zero fun t ht => ?_
  --> t : ℕ;  ht : t ∈ range 6  ⊢ PP j (O.φ ↑m) ((-1) ^ t • pm (pr 4 t) Y) = 0
  obtain ⟨u, rfl, e⟩ : ∃ u, pr 4 t u = j ∧ os (hs 15 4 j) = os u := by clear * - ht; revert j; revert t; /-> ⊢ ∀ t ∈ range 6, ∀ (j : Fin 4), ∃ u, pr 4 t u = j ∧ os (hs 15 4 j) = os u -/ decide +kernel
  --> ⊢ PP (pr 4 t u) (O.φ ↑m) ((-1) ^ t • pm (pr 4 t) Y) = 0
  exact ((h u).pm (pr_bij t (mem_range.1 ht)).1).smul _ m (e ▸ hm)
end SiO
end

set_option maxRecDepth 10000
set_option maxHeartbeats 800000
set_option synthInstance.maxSize 4000
set_option autoImplicit false
noncomputable section
namespace SiO
open MeasureTheory Real Finset Function Filter Topology
open Numerics
variable {n : ℕ}
lemma mate {i} (h : i < 4) : Tr i < 4 ∧ i ≠ Tr i := by unfold Tr; /-> ⊢ i + 1 - 2 * (i % 2) < 4 ∧ i ≠ i + 1 - 2 * (i % 2) -/ omega
def tri (N : ℕ) (v : ℕ → ℝ) : ℝ := ∑ i ∈ range N, (v (i * N + i) + 2 * ∑ j ∈ range i, v (i * N + j))
lemma ix_some (m) : ix (some m) = om m := by rw [ix, om]
lemma ix_none : ix none = 3 := rfl

variable [FF]
def PA (i : ℕ) : Fn 2 := uu AA i (Tr i)
instance (i) : Nice (PA i) := by unfold PA; /-> ⊢ Nice (uu AA i (Tr i)) -/ infer_instance
lemma PA_tr (i) : tr (PA i) = PA (Tr i) := by rw [PA, PA, Tr_Tr, ← uu_tr]; unfold Tr; /-> ⊢ i ≠ i + 1 - 2 * (i % 2) -/ omega
lemma PA_qs (i k : Fin 4) (h : Tr i = k) : OO.Qs 0 i (PA i) ∧ OO.Qs 1 k (PA i) := by
  rw [PA, h, uu_AA (Fin.val_ne_iff.1 (h ▸ (mate i.2).2))]
  --> ⊢ OO.Qs 0 i (OO.QQ i k (uu UU ↑i ↑k)) ∧ OO.Qs 1 k (OO.QQ i k (uu UU ↑i ↑k))
  exact ⟨OO.Qs_Pr _ _ _, by rw [Orb.QQ, OO.Pr_comm (by decide)]; /-> ⊢ OO.Qs 1 k (OO.Pr 1 k none (OO.Pr 0 i none (uu UU ↑i ↑k))) -/ exact OO.Qs_Pr _ _ _⟩
lemma PA_skew : tr (PA 0) = -PA 0 := skew_AA 3 (.inl rfl)
lemma phi_om (m) : OO.φ (om m) = OO.φ m := OO.cl m
lemma yfull_pos (i s) : 0 ≤ YFull i s := by unfold YFull Nrm PartN; /-> ⊢ 0 ≤ if s = 0 then √(Self (Ur i (Tr i)) 0) + √((∑ m ∈ range 3, if i < 3 ∨ m = 2 then Part1 (Tr i) i m 0 ^ 2 else 0) + ∑ m ∈ range 3, if Tr i < 3 ∨ m = 2 then Part1 i (Tr i) m 0 ^ 2 else 0) else √(Self (Ur i (Tr i)) 1) + √(PartK i (Tr i)) -/ positivity

section pair
variable {i : ℕ} (hi : i < 4)
include hi
lemma ar_pa : Ar (Ur i (Tr i)) = 2 := ar_ur hi (mate hi).1 (mate hi).2
lemma near_pa : nr (PA i - I2 (Ur i (Tr i))) ≤ PartN i (Tr i) := by rw [← neg_sub, nr_neg, I2_ur]; /-> ⊢ nr (uu UU i (Tr i) - PA i) ≤ PartN i (Tr i) -/ exact (parts hi (mate hi).1 (mate hi).2).1
lemma far_pa {r} (h : Ar r = 2) : nr (PA i - I2 r) ≤ Far i (Tr i) r := by
  rw [Far, dis2 (ar_pa hi) h, ← sub_add_sub_cancel (PA i) (I2 (Ur i (Tr i)))]; /-> ⊢ nr (PA i - I2 (Ur i (Tr i)) + (I2 (Ur i (Tr i)) - I2 r)) ≤ PartN i (Tr i) + nr (I2 (Ur i (Tr i)) - I2 r) -/ exact (nr_add _ _).trans (add_le_add (near_pa hi) le_rfl)
lemma full0 : nr (PA i) ≤ YFull i 0 := (nr_le_add _ _).trans (add_le_add (nrm2 (ar_pa hi)).ge (near_pa hi))
lemma full1 : √(kin 0 (PA i) (PA i)) ≤ YFull i 1 := by
  have := (kin_bil 0).tri (fun F _ => kin_nonneg 0 F) (uu UU i (Tr i)) (-(uu UU i (Tr i) - PA i))
  --> this : √(kin 0 (uu UU i (Tr i) + -(uu UU i (Tr i) - PA i)) (uu UU i (Tr i) + -(uu UU i (Tr i) - PA i))) ≤ √(kin 0 (uu UU i (Tr i)) (uu UU i (Tr i))) + √(kin 0 (-(uu UU i (Tr i) - PA i)) (-(uu UU i (Tr i) - PA i)))
  rw [(kin_bil 0).negs, neg_sub, add_sub_cancel] at this
  --> this : √(kin 0 (PA i) (PA i)) ≤ … + √(kin 0 (uu UU i (Tr i) - PA i) (uu UU i (Tr i) - PA i))
  rw [YFull, if_neg one_ne_zero, self21 (ar_pa hi), I2_ur]; /-> ⊢ √(kin 0 (PA i) (PA i)) ≤ √(kin 0 (uu UU i (Tr i)) (uu UU i (Tr i))) + √(PartK i (Tr i)) -/ exact this.trans (add_le_add le_rfl (sqrt_le_sqrt (parts hi (mate hi).1 (mate hi).2).2))
lemma full0' : ip (PA i) (PA i) ≤ YFull i 0 ^ 2 := (sqrt_le_iff.1 (full0 hi)).2
lemma full1' : kin 0 (PA i) (PA i) ≤ YFull i 1 ^ 2 := (sqrt_le_iff.1 (full1 hi)).2
lemma yweak : 0 ≤ YWeak i ∧ ∀ (T : Fn 2) [Nice T], |ip T (PA i)| ≤ YWeak i * nn 12 T := by
  obtain ⟨s, c, z, -⟩ := FF.h.2.2.2.2.2.2.2.2.2.2.2.2.2.2.2.2.2.2.2.2.2.2.2.2.2.2.2.2.2.2.1 i hi
  --> s : Staged (yList 4 i 0 0) 2 1 = 1;  c : lC (yList 4 i 0 0) = 12
  --> z : Single (lRow (yList 4 i 0 0)) 0 2 1 1 (Ur i (Tr i)) = 1
  obtain ⟨b0, B⟩ := staged s
  --> b0 : 0 ≤ Bound (yList 4 i 0 0)
  --> B : ∀ (G : Cf 2 → ℝ) [Nice G], |∑ i_1 ∈ range 1, EF G (lRow (yList 4 i 0 0) + i_1)| ≤ Bound (yList 4 i 0 0) * nn (lC (yList 4 i 0 0)) G
  refine ⟨by unfold YWeak PartN; positivity, fun T _ => ?_⟩
  --> T : Cf 2 → ℝ;  x✝ : Nice T
  specialize B T; simp only [sum_range_one, add_zero, (single2 z).2, pc_id, opf, if_true, one_mul, c] at B
  --> B : |ip T (I2 (Ur i (Tr i)))| ≤ Bound (yList 4 i 0 0) * nn 12 T
  have := nn_nonneg 12 T
  --> this : 0 ≤ nn 12 T
  grw [← add_sub_cancel (I2 (Ur i (Tr i))) (PA i), ip_add, abs_add_le, B, ip_nn le_rfl, near_pa hi, YWeak, add_mul]

lemma term1 [NeZero n] {t d p f q g x L c} (ok : TermOk x L 1 t d p f q g i (Tr i) = 1) (hc : 12 ≤ c) (hn : tdim t = n)
    (wf : (t < 8 ∨ 10 < t) ∧ p < 3 ∧ f < 3 ∧ g < 3 ∧ q < 4 ∧ (q < 3 ∨ t = 5) ∧ t < 16 ∧ n ≤ 3) (G : (n : ℕ) → Fn n) [∀ n, Nice (G n)] :
    |CC.Fun t p f q g (fun n => pm (pcF n d) (G n)) (PA i) - EF (G n) x| ≤ TermErr c x L 1 t p f q g i (Tr i) * nn c (G n) := by
  obtain ⟨a, b⟩ := mate hi
  --> a : Tr i < 4;  b : i ≠ Tr i
  have := term (n := n) (r := ⟨0, t, d, p, f, q, g, i, Tr i⟩) (by unfold WF; dsimp only; omega) hn (by omega) hc ok G (PA i) (fun _ => by
    --> x✝ : { S := 0, ty := t, d := d, p := p, f := f, q := q, g := g, i := i, j := Tr i }.i ≠ { S := 0, ty := t, d := d, p := p, f := f, q := q, g := g, i := i, j := Tr i }.j
    --> ⊢ (long)
    rw [← neg_sub, nr_neg, nn_neg]; exact ⟨(parts hi a b).1, partH hi a b (by norm_num)⟩) fun h => absurd h (by dsimp only; /-> h : 8 ≤ { S := 0, ty := t, d := d, p := p, f := f, q := q, g := g, i := i, j := Tr i }.ty ∧ { S := 0, ty := t, d := d, p := p, f := f, q := q, g := g, i := i, j := Tr i }.ty ≤ 10  ⊢ ¬(8 ≤ t ∧ t ≤ 10) -/ omega)
  simpa [ZT, show t ≠ 8 ∧ t ≠ 16 ∧ t ≠ 17 ∧ t ≠ 18 by omega] using this

lemma yone {m} (hm : m < 3) (v : F1) [Nice v] :
    |ww 0 1 (tp v (OO.φ m)) (PA (Tr i)) + hh (CC.es m) 0 (tp (OO.φ m) v) (PA i)| ≤ YOne i m * n1 (lC (yList 0 i m 0)) v := by
  obtain ⟨s, c, o4, o5, -⟩ := FF.h.2.2.2.2.2.2.2.2.2.2.2.2.2.2.2.2.2.2.2.2.2.2.2.2.2.2.2.2.2.1 i hi m hm
  --> s : Staged (yList 0 i m 0) 1 2 = 1;  c : 12 ≤ lC (yList 0 i m 0)
  --> o4 : TermOk (lRow (yList 0 i m 0)) (yList 1 i m 0) 1 4 0 m 0 0 0 (Tr i) (Tr (Tr i)) = 1
  --> o5 : TermOk (lRow (yList 0 i m 0) + 1) 0 1 5 0 0 m 3 0 i (Tr i) = 1
  have B := (staged s).2 (f1 v)
  --> B : |∑ i_1 ∈ range 2, EF (f1 v) (lRow (yList 0 i m 0) + i_1)| ≤ Bound (yList 0 i m 0) * nn (lC (yList 0 i m 0)) (f1 v)
  have a := term1 (n := 1) (mate hi).1 o4 c rfl (by omega) (fam1 v 2)
  --> a : |CC.Fun 4 m 0 0 0 (fun n => pm (pcF n 0) (fam1 v 2 n)) (PA (Tr i)) - EF (fam1 v 2 1) (lRow (yList 0 i m 0))| ≤ TermErr (lC (yList 0 i m 0)) (lRow (yList 0 i m 0)) (yList 1 i m 0) 1 4 m 0 0 0 (Tr i) (Tr (Tr i)) * nn (lC (yList 0 i m 0)) (fam1 v 2 1)
  have b := term1 (n := 1) hi o5 c rfl (by omega) (fam1 v 2)
  --> b : |CC.Fun 5 0 m 3 0 (fun n => pm (pcF n 0) (fam1 v 2 n)) (PA i) - EF (fam1 v 2 1) (lRow (yList 0 i m 0) + 1)| ≤ TermErr (lC (yList 0 i m 0)) (lRow (yList 0 i m 0) + 1) 0 1 5 0 m 3 0 i (Tr i) * nn (lC (yList 0 i m 0)) (fam1 v 2 1)
  simp only [sum_range_succ, sum_range_zero, add_zero, zero_add, nn_f1, Ctx.Fun, Ctx.Lam, pm_one, show fam1 v 2 1 = f1 v from rfl, g1_f1, CC_orb, if_true] at B a b
  --> B : |EF (f1 v) (lRow (yList 0 i m 0)) + EF (f1 v) (lRow (yList 0 i m 0) + 1)| ≤ Bound (yList 0 i m 0) * n1 (lC (yList 0 i m 0)) v
  --> a : |ww 0 1 (tp v (OO.φ m)) (PA (Tr i)) - EF (f1 v) (lRow (yList 0 i m 0))| ≤ … * n1 (lC (yList 0 i m 0)) v
  --> b : |h1 (CC.es m) ((sl 0).con (PA i) (f1 v)) (OO.φ m) - EF (f1 v) (lRow (yList 0 i m 0) + 1)| ≤ … * n1 (lC (yList 0 i m 0)) v
  refine le_trans ?_ (mul_le_mul_of_nonneg_right (le_abs_self _) (n1_nonneg _ _))
  --> ⊢ … ≤ (Bound (yList 0 i m 0) + TermErr (lC (yList 0 i m 0)) (lRow (yList 0 i m 0)) (yList 1 i m 0) 1 4 m 0 0 0 (Tr i) (Tr (Tr i)) + TermErr (lC (yList 0 i m 0)) (lRow (yList 0 i m 0) + 1) 0 1 5 0 m 3 0 i (Tr i)) * n1 (lC (yList 0 i m 0)) v
  rw [(hh_bil _ _).symm, tp_eq _ v, sl_hh_adj]
  --> ⊢ |ww 0 1 (tp v (OO.φ m)) (PA (Tr i)) + h1 (CC.es m) ((sl 0).con (PA i) (f1 v)) (OO.φ m)| ≤ …
  rw [abs_le] at B a b ⊢; constructor <;> linarith only [a.1, a.2, b.1, b.2, B.1, B.2]

lemma yexch {m l} (hm : m < 3) (hl : l < 3) (T : Fn 2) [Nice T] {b} (h : nn 12 T ≤ b) : |ww 0 1 (cp (PA i) T) (tp (OO.φ m) (OO.φ l))| ≤ YExch i m l * b := by
  obtain ⟨s, c, ok⟩ := (FF.h.2.2.2.2.2.2.2.2.2.2.2.2.2.2.2.2.2.2.2.2.2.2.2.2.2.2.2.2.2.1 i hi m hm).2.2.2.2 l hl
  --> s : Staged (yList 2 i m l) 2 1 = 1;  c : lC (yList 2 i m l) = 12
  --> ok : TermOk (lRow (yList 2 i m l)) (yList 3 i m l) 1 12 1 m 0 0 l i (Tr i) = 1
  have B := (staged s).2 T
  --> B : |∑ i_1 ∈ range 1, EF T (lRow (yList 2 i m l) + i_1)| ≤ Bound (yList 2 i m l) * nn (lC (yList 2 i m l)) T
  have a := term1 (n := 2) hi ok le_rfl rfl (by omega) (fam (fun _ => T) 0)
  --> a : |CC.Fun 12 m 0 0 l (fun n => pm (pcF n 1) (fam (fun x => T) 0 n)) (PA i) - EF (fam (fun x => T) 0 2) (lRow (yList 2 i m l))| ≤ TermErr 12 (lRow (yList 2 i m l)) (yList 3 i m l) 1 12 m 0 0 l i (Tr i) * nn 12 (fam (fun x => T) 0 2)
  simp only [sum_range_one, add_zero, Ctx.Fun, fam, pc_id, CC_orb, c, ww_cp] at B a
  --> B : |EF T (lRow (yList 2 i m l))| ≤ Bound (yList 2 i m l) * nn 12 T
  --> a : |ww 0 1 (cp (PA i) T) (tp (OO.φ m) (OO.φ l)) - EF T (lRow (yList 2 i m l))| ≤ … * nn 12 T
  refine le_trans ?_ (mul_le_mul (le_abs_self _) h (nn_nonneg _ _) (abs_nonneg _))
  --> ⊢ … ≤ (Bound (yList 2 i m l) + TermErr 12 (lRow (yList 2 i m l)) (yList 3 i m l) 1 12 m 0 0 l i (Tr i)) * nn 12 T
  rw [abs_le] at B a ⊢; constructor <;> linarith only [a.1, a.2, B.1, B.2]

lemma ydrop {m l} (hm : m < 3) (hl : l < 3) : |ww 0 1 (tp (OO.φ m) (OO.φ l)) (PA i) - YDrop i m l| ≤ YDropErr i m l := by
  have ar := FF.h.2.2.2.2.2.2.2.2.2.2.2.2.2.2.2.2.2.2.2.2.2.2.2.2.2.2.2.2.2.2.2.2.2.1
  --> ar : ∀ m < 3, Ar (yOrb m) = 1
  have W := ww_bil (i := (0 : Fin 2)) (j := 1) (by decide)
  --> W : Bil (ww 0 1)
  rw [YDrop, G3_eq 4 (ar_pa hi) (ar m hm) (ar l hl), show opf (n := 2) 4 = ww 0 1 from rfl, YDropErr, self11 (ar_ob m), self21 (ar_pa hi),
    dis1 (ar_ob m) (ar m hm), dis1 (ar_ob l) (ar l hl), nrm1 (ar l hl), I1_ob, I1_ob]
  --> ⊢ |… - ww 0 1 (I2 (Ur i (Tr i))) (tp (I1 (yOrb m)) (I1 (yOrb l)))| ≤ 2 * √(k1 (OO.φ m) (OO.φ m)) * PartN i (Tr i) + 2 * √(kin 0 (I2 (Ur i (Tr i))) (I2 (Ur i (Tr i)))) * (nr (OO.φ l - I1 (yOrb l)) + nr (OO.φ m - I1 (yOrb m)) * nr (I1 (yOrb l)))
  refine (abs_sub_le _ (ww 0 1 (tp (OO.φ m) (OO.φ l)) (I2 (Ur i (Tr i)))) _).trans (add_le_add ?_ ?_)
  --> ⊢ |… - ww 0 1 (tp (OO.φ m) (OO.φ l)) (I2 (Ur i (Tr i)))| ≤ …
  · grw [← W.subr, ww, cou_le (isR_v (by decide)), near_pa hi, kin0_tp, OO.one, one_mul]
  --> ⊢ |ww 0 1 (tp (OO.φ m) (OO.φ l)) (I2 (Ur i (Tr i))) - …| ≤ …
  · grw [W.symm, ← W.subr, ww, cou_le (isR_v (by decide)), tp_eq, tp_eq, ten_diff, ← f1_lin.sub, nr_f1, nr_f1, OO.nr, one_mul]

lemma dens_sum {x} (hx : lRow (yList 5 i 0 0) = x) : Ar (xA x) = 2 ∧ ∀ {Λ : F1 → ℝ} (f : ℝ → ℝ → ℝ), Lin Λ → (∀ s μ, 0 < s → Λ (nd s (zz μ)) = f s μ) →
    Λ (dens (I2 (xA x))) = tri (Len (xA x)) fun k => Src x k 0 9 * f (4 * Src x k 0 0) (Src x k 0 6) := by
  obtain ⟨-, -, -, l, c, e⟩ := FF.h.2.2.2.2.2.2.2.2.2.2.2.2.2.2.2.2.2.2.2.2.2.2.2.2.2.2.2.2.2.2.1 i hi
  --> l : IsList (yList 5 i 0 0) 1 1 = 1;  c : Both (lRow (yList 5 i 0 0)) 0 2 0 1 2 2 = 1
  --> e : xB (lRow (yList 5 i 0 0)) = xA (lRow (yList 5 i 0 0))
  obtain ⟨l1, l2, l3⟩ := flag.1 l
  --> l1 : yList 5 i 0 0 < nList;  l2 : lDim (yList 5 i 0 0) = 1
  --> l3 : lRow (yList 5 i 0 0 + 1) = lRow (yList 5 i 0 0) + 1
  have rF : RowF 1 (lRow (yList 5 i 0 0)) := row_F l1 l2 (i := 0) (by omega)
  rw [hx] at rF c e
  --> c : Both x 0 2 0 1 2 2 = 1;  e : xB x = xA x;  rF : RowF 1 x
  obtain ⟨r, A, -⟩ := flag.1 c
  --> r : IsRow x 0 2 0 1 = 1;  A : Ar (xA x) = 2
  obtain ⟨o0, m2, -⟩ := flag.1 r
  --> o0 : xOp x = 0;  m2 : xM x = 2
  refine ⟨A, fun {Λ} f hΛ hf => ?_⟩
  --> Λ : (Space → ℝ) → ℝ;  f : ℝ → ℝ → ℝ;  hΛ : Lin Λ;  hf : ∀ (s μ : ℝ), 0 < s → Λ (nd s (zz μ)) = f s μ
  obtain ⟨nX, pd, H⟩ := row_plain (by decide) rF o0
  --> nX : Nice (XF 1 x);  pd : ∀ k < SLen x, ∀ (j : ℕ), Matrix.PosDef (mk 1 (Out x k j))
  --> H : xC x • HT (XF 1 x) = ∑ k ∈ range (SLen x), ∑ j ∈ range (ELen x k), FA 1 (Out x k j)
  simp only [out_eq (show xOp x ≠ 1 by omega) (show 1 ≤ 3 by omega), show ∀ k, ELen x k = 1 by simp [ELen, Pos, o0, Nat.add_sub_add_left],
    sum_range_one, EW, ET, flag.1 r, if_true, mul_one, one_smul] at H pd
  --> H : HT (XF 1 x) = ∑ x_1 ∈ range (SLen x), FA 1 (Src x x_1 0)
  --> pd : ∀ k < SLen x, ∀ (j : ℕ), Matrix.PosDef (mk 1 (Src x k 0))
  have s0 : ∀ k < SLen x, 0 < 4 * Src x k 0 0 := fun k hk => mul_pos four_pos (d6_pos (by decide) (pd k hk 0))
  have nf := fun k hk => nice_nd (s0 k hk) (zz (Src x k 0 6))
  --> nf : ∀ k < SLen x, Nice (nd (4 * Src x k 0 0) (zz (Src x k 0 6)))
  have := nice_comb (Src x · 0 9) nf
  --> this : Nice (∑ i ∈ range (SLen x), Src x i 0 9 • nd (4 * Src x i 0 0) (zz (Src x i 0 6)))
  have E : XF 1 x = f1 (∑ k ∈ range (SLen x), Src x k 0 9 • nd (4 * Src x k 0 0) (zz (Src x k 0 6))) := nice_ext fun G _ => by
    --> G : Cf 1 → ℝ;  x✝ : Nice G
    --> ⊢ ip (XF 1 x) G = ip (f1 (∑ k ∈ range (SLen x), Src x k 0 9 • nd (4 * Src x k 0 0) (zz (Src x k 0 6)))) G
    rw [ip_comm, ip_comm _ G, ← fp_HT, ← fp_HT, H, (HT_lin.comp f1_lin fun _ _ => inferInstance).sum' _ _ fun k hk => Nice.smul (h := nf k (mem_range.1 hk)) _]
    --> ⊢ fp G (∑ x_1 ∈ range (SLen x), FA 1 (Src x x_1 0)) = fp G (∑ i ∈ range (SLen x), HT (f1 (Src x i 0 9 • nd (4 * Src x i 0 0) (zz (Src x i 0 6)))))
    refine congrArg _ (sum_congr rfl fun k hk => ?_)
    --> k : ℕ;  hk : k ∈ range (SLen x)
    --> ⊢ FA 1 (Src x k 0) = HT (f1 (Src x k 0 9 • nd (4 * Src x k 0 0) (zz (Src x k 0 6))))
    rw [f1_lin.smul, HT_lin.smul, HT_nd (s0 k (mem_range.1 hk)), FA]; congr 2
    --> ⊢ mk 1 (Src x k 0) = m1 (4 * Src x k 0 0 / 4)
    · ext a b; fin_cases a; fin_cases b; simp [mk, m1, Ix]
    --> ⊢ (zv 1 fun i => Src x k 0 (6 + i)) = fun x_1 => zz (Src x k 0 6)
    · ext1 a; fin_cases a; rfl
  have X : dens (I2 (xA x)) = g1 (XF 1 x) := by ext v; rw [g1, XF, if_neg (by omega), Spl.mar, dens_ap]; simp only [Phi, e, I2_ap A]; /-> v : Space  ⊢ ∫ (z : Space), it (xA x) (![v, z] 0) (![v, z] 1) * it (xA x) (![v, z] 0) (![v, z] 1) = ∫ (z : Space), it (xA x) (vx ((sl (Fin.last 1)).sw.j (fun x => v) z) 0) (vx ((sl (Fin.last 1)).sw.j (fun x => v) z) (1 + 1 - 1)) * it (xA x) (vx ((sl (Fin.last 1)).sw.j (fun x => v) z) (1 + 1 - 2)) (vx ((sl (Fin.last 1)).sw.j (fun x => v) z) (1 + 1 - 1)) -/ rfl
  rw [X, E, g1_f1, hΛ.comb _ nf fun k hk _ => hf _ _ (s0 k hk), SLen, e]
  --> ⊢ ∑ i ∈ range (Len (xA x) * Len (xA x)), Src x i 0 9 * f (4 * Src x i 0 0) (Src x i 0 6) = …
  have sy : ∀ a < Len (xA x), ∀ b < Len (xA x), Src x (a * Len (xA x) + b) 0 = Src x (b * Len (xA x) + a) 0 := fun a ha b hb => by
    --> a : ℕ;  ha : a < Len (xA x);  b : ℕ;  hb : b < Len (xA x)
    --> ⊢ Src x (a * Len (xA x) + b) 0 = Src x (b * Len (xA x) + a) 0
    have d : ∀ a, ∀ b < Len (xA x), (a * Len (xA x) + b) / Len (xA x) = a ∧ (a * Len (xA x) + b) % Len (xA x) = b := fun a b hb => by
      --> ha : a✝ < Len (xA x);  hb✝ : b✝ < Len (xA x)
      --> ⊢ (a * Len (xA x) + b) / Len (xA x) = a ∧ (a * Len (xA x) + b) % Len (xA x) = b
      rw [mul_comm, Nat.mul_add_div (by omega), Nat.mul_add_mod, Nat.div_eq_of_lt hb, Nat.mod_eq_of_lt hb]; /-> ⊢ a + 0 = a ∧ b = b -/ exact ⟨rfl, rfl⟩
    have p := d a b hb; have q := d b a ha
    --> p : (a * Len (xA x) + b) / Len (xA x) = a ∧ (a * Len (xA x) + b) % Len (xA x) = b
    --> q : (b * Len (xA x) + a) / Len (xA x) = b ∧ (b * Len (xA x) + a) % Len (xA x) = a
    generalize a * Len (xA x) + b = k at p; generalize b * Len (xA x) + a = k' at q
    --> k : ℕ;  p : k / Len (xA x) = a ∧ k % Len (xA x) = b;  k' : ℕ
    --> q : k' / Len (xA x) = b ∧ k' % Len (xA x) = a  ⊢ Src x k 0 = Src x k' 0
    have e1 : ∀ c, SMat x k 0 c = SMat x k' 0 c := fun c => by simp only [SMat, SA, SB, e, p, q, m2, Nat.reduceEqDiff, if_true, if_false, add_comm (At _ a _)]
    have e2 : ∀ c, SLin x k 0 c = SLin x k' 0 c := fun c => by
      --> c : ℕ  ⊢ SLin x k 0 c = SLin x k' 0 c
      simp only [SLin, SA, SB, e, p, q, m2, Nat.reduceSub]; split_ifs <;> ring
    have e3 : SCon x k 0 = SCon x k' 0 := by simp only [SCon, SA, SB, e, p, q]; ring
    ext c; /-> c : ℕ  ⊢ Src x k 0 c = Src x k' 0 c -/ simp only [Src, e1, e2, e3, e, p, q, mul_comm (Co _ a)]
  generalize Len (xA x) = N at sy
  --> N : ℕ;  sy : ∀ a < N, ∀ b < N, Src x (a * N + b) 0 = Src x (b * N + a) 0
  --> ⊢ ∑ i ∈ range (N * N), … = tri N …
  obtain ⟨v, hv⟩ : ∃ v : ℕ → ℝ, ∀ k, Src x k 0 9 * f (4 * Src x k 0 0) (Src x k 0 6) = v k := ⟨_, fun _ => rfl⟩
  simp only [hv, tri]
  --> ⊢ ∑ x ∈ range (N * N), v x = ∑ x ∈ range N, (v (x * N + x) + 2 * ∑ x_1 ∈ range x, v (x * N + x_1))
  rw [sum_tri N (fun i j => v (i * N + j)) fun a ha b hb => by simp only [← hv, sy a ha b hb], ← sum_flat]; /-> ⊢ ∑ x ∈ range (N * N), v x = ∑ k ∈ range (N * N), v (k / N * N + k % N) -/ simp only [Nat.div_add_mod']
end pair

lemma inter {j : Fin 4} (hj : 2 ≤ j.1) {o p} (ho : o ∈ labs 0) {c} (hc : 12 ≤ c) (X : Fn 4) [Nice X] {H b} (e : H = OO.Pr 0 0 o (OO.Pr 1 j p X)) (hb : √(NL c o p H) ≤ b) :
    |ww 0 1 H ((sp _ _ h02).ten (PA 0) (PA j)) - yShift * ip H ((sp _ _ h02).ten (PA 0) (PA j))| ≤ YOut j (ix o) (ix p) c * b := by
  have c0 : 0 < c := by linarith
  have nH : Nice H := by rw [e]; /-> ⊢ Nice (OO.Pr 0 0 o (OO.Pr 1 j p X)) -/ infer_instance
  have i3 : ∀ o, ix o = 3 ↔ o = none := by decide
  simp only [YOut, i3]; split_ifs with h
  --> h : o = none ∨ p = none  ⊢ … ≤ (YSig (↑j - 2) 0 / √(2 * √c) + YSig (↑j - 2) 1 / √c) * b
  · obtain ⟨b0, hb⟩ := sqrt_le_iff.1 hb
    --> b0 : 0 ≤ b;  hb : NL c o p H ≤ b ^ 2
    obtain ⟨u, v, ne, w, le⟩ : ∃ u v : Fin 4, u ≠ v ∧ ww 0 1 = ww u v ∧ kin u H H + c * ip H H ≤ b ^ 2 := by
      have k := fun i => kin_nonneg i H
      --> k : ∀ (i : Fin 4), 0 ≤ kin i H H
      rcases h with h | h <;> [refine ⟨0, 1, by decide, rfl, ?_⟩; refine ⟨1, 0, by decide, ww_comm _ _, ?_⟩] <;> rw [NL, if_pos h] at hb <;> split_ifs at hb <;>
        linarith only [hb, k 0, k 1, k 2, k 3]
    have n1 : nr H ≤ b / √c := sqrt_le_iff.2 ⟨by positivity, by rw [div_pow, sq_sqrt c0.le, le_div_iff₀ c0]; /-> ⊢ ip H H * c ≤ b ^ 2 -/ linarith [kin_nonneg u H]⟩
    have n2 : √(ww 0 1 H H) ≤ b / √(2 * √c) := sqrt_le_iff.2 ⟨by positivity, by
      --> ⊢ ww 0 1 H H ≤ (b / √(2 * √c)) ^ 2
      have := hydro ne H (sqrt_pos.2 c0); rw [sq_sqrt c0.le] at this
      --> this : 2 * √c * ww u v H H ≤ kin u H H + c * ip H H
      rw [div_pow, sq_sqrt (by positivity), le_div_iff₀ (by positivity), w]; /-> ⊢ ww u v H H * (2 * √c) ≤ b ^ 2 -/ linarith⟩
    simp only [YSig, Nat.sub_add_cancel hj, YSig0, if_true, one_ne_zero, if_false]
    generalize hx : lRow (yList 5 0 0 0) = x; generalize hy : lRow (yList 5 j 0 0) = y
    --> x : ℕ;  hx : lRow (yList 5 0 0 0) = x;  y : ℕ;  hy : lRow (yList 5 (↑j) 0 0) = y
    --> ⊢ … ≤ ((√(YSpread x y - 2 * yShift * (Self (xA x) 0 * Self (xA y) 0)) + Far 0 (Tr 0) (xA x) * √(YFull (↑j) 1 * YFull (↑j) 0) + Far (↑j) (Tr ↑j) (xA y) * √(√(Self (xA x) 1) * Nrm (xA x))) / √(2 * √c) + |yShift| * (Far 0 (Tr 0) (xA x) * YFull (↑j) 0 + Far (↑j) (Tr ↑j) (xA y) * Nrm (xA x)) / √c) * b
    obtain ⟨ax, dx⟩ := dens_sum (by omega) hx
    --> ax : Ar (xA x) = 2
    --> dx : ∀ {Λ : (Space → ℝ) → ℝ} (f : ℝ → ℝ → ℝ), Lin Λ → (∀ (s μ : ℝ), 0 < s → Λ (nd s (zz μ)) = f s μ) → Λ (dens (I2 (xA x))) = tri (Len (xA x)) fun k => Src x k 0 9 * f (4 * Src x k 0 0) (Src x k 0 6)
    obtain ⟨ay, dy⟩ := dens_sum j.2 hy
    --> ay : Ar (xA y) = 2
    --> dy : ∀ {Λ : (Space → ℝ) → ℝ} (f : ℝ → ℝ → ℝ), Lin Λ → (∀ (s μ : ℝ), 0 < s → Λ (nd s (zz μ)) = f s μ) → Λ (dens (I2 (xA y))) = tri (Len (xA y)) fun k => Src y k 0 9 * f (4 * Src y k 0 0) (Src y k 0 6)
    have Q : Bil (sprd yShift) := cf_bil.plus (cr_bil.times _)
    have S : sprd yShift (dens (I2 (xA x))) (dens (I2 (xA y))) = YSpread x y :=
      dx (fun s μ => tri (Len (xA y)) fun k => Src y k 0 9 * YPair (s + 4 * Src y k 0 0) ((μ - Src y k 0 6) ^ 2)) (Q.l _) fun s μ hs =>
        have := nice_nd hs (zz μ)
        dy (fun t ν => YPair (s + t) ((μ - ν) ^ 2)) (Q.r _) fun t ν ht => by
          --> s μ : ℝ;  hs : 0 < s;  this : Nice (nd s (zz μ));  t ν : ℝ;  ht : 0 < t
          --> ⊢ sprd yShift (nd s (zz μ)) (nd t (zz ν)) = YPair (s + t) ((μ - ν) ^ 2)
          rw [sprd, show cf _ _ = _ from nd_pair 0 hs ht (zz μ) (zz ν), show cr _ _ = _ from nd_pair 4 hs ht (zz μ) (zz ν)]
          --> ⊢ Rad 0 (s + t) (‖zz μ - zz ν‖ ^ 2) + yShift ^ 2 * Rad 4 (s + t) (‖zz μ - zz ν‖ ^ 2) = YPair (s + t) ((μ - ν) ^ 2)
          simp [nsq, Rad, Rr, YPair]; /-> ⊢ Rw (s + t) ((μ - ν) ^ 2) + yShift ^ 2 * (((s + t) / 2 + (μ - ν) ^ 2) * Rw (s + t) ((μ - ν) ^ 2) + (s + t) * rexp (-((μ - ν) ^ 2 / (s + t))) / √(cPi * (s + t))) = (1 + yShift ^ 2 * ((s + t) / 2 + (μ - ν) ^ 2)) * Rw (s + t) ((μ - ν) ^ 2) + yShift ^ 2 * ((s + t) * rexp (-((μ - ν) ^ 2 / (s + t))) / √(cPi * (s + t))) -/ ring
    have a1 := far_pa (i := 0) (by omega) ax; have a2 := far_pa j.2 ay
    --> a1 : nr (PA 0 - I2 (xA x)) ≤ Far 0 (Tr 0) (xA x)
    --> a2 : nr (PA ↑j - I2 (xA y)) ≤ Far (↑j) (Tr ↑j) (xA y)
    have := (nr_nonneg _).trans a1; have := (nr_nonneg _).trans a2; have := nr_nonneg (PA j); have := nr_nonneg (I2 (xA x)); have := nr_nonneg H
    --> this✝³ : 0 ≤ Far 0 (Tr 0) (xA x);  this✝² : 0 ≤ Far (↑j) (Tr ↑j) (xA y);  this✝¹ : 0 ≤ nr (PA ↑j)
    --> this✝ : 0 ≤ nr (I2 (xA x));  this : 0 ≤ nr H
    have := yfull_pos j 0; have := yfull_pos j 1
    --> this✝ : 0 ≤ YFull (↑j) 0;  this : 0 ≤ YFull (↑j) 1
    grw [cross_le yShift H _ _ (I2 (xA x)) (I2 (xA y)), S, a1, a2, full1 j.2, full0 j.2, n1, n2]
    rw [self20 ax, self20 ay, self21 ax, nrm2 ax]; exact le_of_eq (by ring)
  --> h : ¬(o = none ∨ p = none)
  --> ⊢ … ≤ YExch 0 (ix o) (ix p) * √(YFull (↑j) 0 ^ 2 + YFull (↑j) 1 ^ 2 / c) * b
  rcases o with _ | m; /-> ho : none ∈ labs 0;  e : H = OO.Pr 0 0 none (OO.Pr 1 j p X);  hb : √(NL c none p H) ≤ b;  h : ¬(none = none ∨ p = none)  ⊢ … ≤ YExch 0 (ix none) (ix p) * … * b -/ · simp at h
  --> m : Fin 4;  ho : some m ∈ labs 0;  e : H = OO.Pr 0 0 (some m) (OO.Pr 1 j p X)
  --> hb : √(NL c (some m) p H) ≤ b;  h : ¬(some m = none ∨ p = none)
  --> ⊢ … ≤ YExch 0 (ix (some m)) (ix p) * … * b
  rcases p with _ | l; /-> e : H = OO.Pr 0 0 (some m) (OO.Pr 1 j none X);  hb : √(NL c (some m) none H) ≤ b;  h : ¬(some m = none ∨ none = none)  ⊢ … ≤ YExch 0 (ix (some m)) (ix none) * … * b -/ · simp at h
  --> l : Fin 4;  e : H = OO.Pr 0 0 (some m) (OO.Pr 1 j (some l) X);  hb : √(NL c (some m) (some l) H) ≤ b
  --> h : ¬(some m = none ∨ some l = none)  ⊢ … ≤ YExch 0 (ix (some m)) (ix (some l)) * … * b
  have z : ip H ((sp _ _ h02).ten (PA 0) (PA j)) = 0 := by
    rw [e, Orb.Pr, (loc_ip 0).sa]; /-> ⊢ ip (OO.Pr 1 j (some l) X) (PP 0 (OO.φ ↑m) ((sp ![0, 2] ![1, 3] h02).ten (PA 0) (PA ↑j))) = 0 -/ exact (congrArg _ ((PA_qs 0 1 rfl).1.ten h02 (PA j) m (mem_labs.1 ho))).trans (ip_zero _)
  --> z : ip H ((sp ![0, 2] ![1, 3] h02).ten (PA 0) (PA ↑j)) = 0
  obtain ⟨T, _, E, N⟩ := OO.both 0 j m l X
  --> T : Cf 2 → ℝ;  left✝ : Nice T
  --> E : OO.Pr 0 0 (some m) (OO.Pr 1 j (some l) X) = (sp ![0, 1] ![2, 3] h22).ten (tp (OO.φ ↑m) (OO.φ ↑l)) T
  --> N : ∀ (c : ℝ), √(NL c (some m) (some l) ((sp ![0, 1] ![2, 3] h22).ten (tp (OO.φ ↑m) (OO.φ ↑l)) T)) = nn c T
  rw [e, E, N] at hb
  --> hb : nn c T ≤ b
  rw [z, mul_zero, sub_zero, e, E, (ww_bil (by decide)).symm, show ww 0 1 _ ((sp _ _ h22).ten _ _) = _ from (sub_sp _ _ h22).ww_adj ((sp _ _ h02).ten (PA 0) (PA j)) (tp (OO.φ m) (OO.φ l)) T 0 1 (by decide),
    con_cross, ← phi_om m, ← phi_om l, mul_assoc]
  --> ⊢ |ww 0 1 (cp (PA 0) (cp (PA ↑j) T)) (tp (OO.φ (om m)) (OO.φ (om l)))| ≤ YExch 0 (ix (some m)) (ix (some l)) * (… * b)
  refine yexch (by omega) (om_lt m) (om_lt l) _ ?_
  --> ⊢ nn 12 (cp (PA ↑j) T) ≤ √(YFull (↑j) 0 ^ 2 + YFull (↑j) 1 ^ 2 / c) * b
  have := nn_nonneg c T
  --> this : 0 ≤ nn c T
  grw [nn_cp hc, full0' j.2, full1' j.2, hb]

lemma yhalf {i : Fin 4} {k} (hk : k < 4) {m} (hm : m ∈ os i) (s) (H : Fn 4) [Nice H] (v : F1) [Nice v] {x c b} (x0 : 0 ≤ x) (hc : 12 ≤ c)
    (e : ip v v = ip ((sp _ _ h22).con H (PA k)) ((sp _ _ h22).con H (PA k))) (K : k1 v v ≤ x * ip (PA k) (PA k)) (hb : √(x + kin 2 H H + kin 3 H H + c * ip H H) ≤ b) :
    |QF CC.e s (tp v (OO.φ m)) (PA (Tr i))| ≤ YHalf i (om m) k * b := by
  rw [(PA_qs ⟨Tr i, (mate i.2).1⟩ i (Tr_Tr _)).2.qf hm _ (CC.es (om m)), PA_tr, Tr_Tr, ← phi_om, YHalf, mul_assoc]
  --> ⊢ |ww 0 1 (tp v (OO.φ (om m))) (PA ↑⟨Tr ↑i, ⋯⟩) + hh (CC.es (om m)) 0 (tp (OO.φ (om m)) v) (PA ↑i)| ≤ YOne (↑i) (om m) * (√(max (YFull k 0 ^ 2) (lC (yList 0 (↑i) (om m) 0) * YWeak k ^ 2)) * b)
  refine (yone i.2 (om_lt m) v).trans (mul_le_mul_of_nonneg_left ?_ (abs_nonneg _))
  --> ⊢ n1 (lC (yList 0 (↑i) (om m) 0)) v ≤ √(max (YFull k 0 ^ 2) (lC (yList 0 (↑i) (om m) 0) * YWeak k ^ 2)) * b
  have c0 : 0 ≤ lC (yList 0 i (om m) 0) := le_trans (by norm_num) (FF.h.2.2.2.2.2.2.2.2.2.2.2.2.2.2.2.2.2.2.2.2.2.2.2.2.2.2.2.2.2.1 i i.2 _ (om_lt m)).2.1
  have := kin_nonneg 2 H; have := kin_nonneg 3 H; have := ip_self H
  --> this✝¹ : 0 ≤ kin 2 H H;  this✝ : 0 ≤ kin 3 H H;  this : 0 ≤ ip H H
  grw [← hb, ← sqrt_mul (by positivity), n1]; refine sqrt_le_sqrt ?_
  --> ⊢ k1 v v + lC (yList 0 (↑i) (om m) 0) * ip v v ≤ max (YFull k 0 ^ 2) … * (x + kin 2 H H + kin 3 H H + c * ip H H)
  grw [K, full0' hk, e, con_weak H _ (yweak hk).2, ← hc, add_assoc x, add_assoc x, mul_add _ x, mul_comm x, ← mul_assoc]
  --> ⊢ YFull k 0 ^ 2 * x + lC (yList 0 (↑i) (om m) 0) * YWeak k ^ 2 * (kin 2 H H + kin 3 H H + 12 * ip H H) ≤ … * x + max (YFull k 0 ^ 2) (lC (yList 0 (↑i) (om m) 0) * YWeak k ^ 2) * (kin 2 H H + kin 3 H H + 12 * ip H H)
  gcongr; /-> ⊢ YFull k 0 ^ 2 ≤ max (YFull k 0 ^ 2) (lC (yList 0 (↑i) (om m) 0) * YWeak k ^ 2) -/ exacts [le_max_left _ _, le_max_right _ _]

def ysc (i : ℕ) : ℝ := (i - 1) * (h1 CC.e (OO.φ 0) (OO.φ 0) + h1 CC.e (OO.φ 1) (OO.φ 1)) + (9 - 35 * i / 2) * h1 CC.e (OO.φ 1) (OO.φ 2)

lemma pair_eq {i j : Fin 4} (hi : i = 0 ∧ j = 1 ∨ i = 2 ∧ j = 3) (w : Fn 2) [Nice w] (q0 : OO.Qs 0 i w) (q1 : OO.Qs 1 j w) (sk : i = 0 → tr w = -w) {c} (c0 : 0 < c) :
    |QF CC.e (ysc i) w (PA i) + ww 0 1 w (tp (OO.φ i) (OO.φ (om j)))| ≤ Scaled (35 + 9 * i / 2) c * nn c w := by
  obtain ⟨l, hl, S, hS, e, es, s0, s15, d, o, s3, tj, r⟩ : ∃ l < 52, ∃ S < 16, 35 + 9 * i.1 / 2 = l ∧ l % 16 = S ∧ S ≠ 0 ∧ S ≠ 15 ∧ dim S = 2 ∧ hs S 2 = ![i, j] ∧ (S = 3 ∨ S = 5 ∨ S = 6 → i = 0) ∧ Tr i = j ∧
      (rows l).filter (fun r => r.1.ty < 16) = [(⟨S, 6, 1, 0, i, 0, om j, 0, 0⟩, 1), (⟨S, 7, 1, 0, 0, 0, 0, i, j⟩, 1), (⟨S, 8, 0, 0, 0, 0, 0, j, i⟩, 1), (⟨S, 8, 1, 0, 0, 0, 0, i, j⟩, 1),
        (⟨S, 9, 1, 0, 0, 0, 0, i, j⟩, (i.1 : ℤ) - 1), (⟨S, 9, 1, 1, 1, 0, 0, i, j⟩, (i.1 : ℤ) - 1), (⟨S, 9, 1, 1, 2, 0, 0, i, j⟩, if i = 0 then 9 else -26)] := by
    clear * - hi; revert i j; /-> ⊢ ∀ {i j : Fin 4}, i = 0 ∧ j = 1 ∨ i = 2 ∧ j = 3 → … -/ decide +kernel
  have B := good_sector hl (by omega) (by omega) (fam fun _ => w)
  --> B : OO.Good (l % 16) (fam (fun x => w) (l % 16) (dim (l % 16))) → ZS l (fam fun x => w) = 0 ∧ 12 ≤ lC l ∧ |ls (CC.sem (fam fun x => w) AA) (rows l)| ≤ |Sector l| * nn (lC l) (fam (fun x => w) (l % 16) (dim (l % 16)))
  rw [es, d, ← ls_real, r] at B
  replace B := (B ⟨asym_of hS d fun h => sk (s3 h), by rw [o]; exact Fin.forall_fin_two.2 ⟨q0, q1⟩⟩).2.2
  rw [e, Scaled, mul_assoc]; refine le_of_eq_of_le (congrArg _ ?_) (B.trans (mul_le_mul_of_nonneg_left (nn_rat c0 _ w) (abs_nonneg _)))
  simp only [ls_cons, ls_nil, Ctx.sem, Ctx.Fun, fam, pc_id, CC_orb, QF, hh_tr, PA, tj, ysc, ← uu_tr AA (tj ▸ (mate i.2).2), show pm (pcF 2 0) w = tr w from congrArg (pm · w) (by decide),
    show ((if i = 0 then 9 else -26 : ℤ) : ℝ) = 9 - 35 * i.1 / 2 by rcases hi with ⟨rfl, -⟩ | ⟨rfl, -⟩ <;> simp; /-> q0 : OO.Qs 0 2 w;  sk : 2 = 0 → tr w = -w;  e : 35 + 9 * ↑2 / 2 = l;  o : hs S 2 = ![2, j];  s3 : S = 3 ∨ S = 5 ∨ S = 6 → 2 = 0;  tj : Tr ↑2 = ↑j  ⊢ -26 = 9 - 35 -/ norm_num]
  push_cast; ring

lemma intra {i j : Fin 4} (hi : i = 0 ∧ j = 1 ∨ i = 2 ∧ j = 3) {o p} (ho : o ∈ labs i) (hp : p ∈ labs j) {c} (hc : 12 ≤ c) (X : Fn 4) [Nice X] {H b}
    (sk : i = 0 → tr ((sp _ _ h22).con X (PA (2 - i))) = -(sp _ _ h22).con X (PA (2 - i))) (e : H = OO.Pr 0 i o (OO.Pr 1 j p X)) (hb : √(NL c o p H) ≤ b) :
    |QF CC.e (ysc i) ((sp _ _ h22).con H (PA (2 - i))) (PA i) + YKap i * ip ((sp _ _ h22).con H (PA (2 - i))) (tp (OO.φ 2) (OO.φ 2)) +
      if o = none ∧ p = none then ww 0 1 ((sp _ _ h22).con H (PA (2 - i))) (tp (OO.φ i) (OO.φ (om j))) else 0| ≤ YIn i (ix o) (ix p) c * b := by
  have c0 : 0 < c := by linarith
  have nH : Nice H := by rw [e]; /-> ⊢ Nice (OO.Pr 0 i o (OO.Pr 1 j p X)) -/ infer_instance
  have tj : Tr i = j := by clear * - hi; revert i j; /-> ⊢ ∀ {i j : Fin 4}, i = 0 ∧ j = 1 ∨ i = 2 ∧ j = 3 → Tr ↑i = ↑j -/ decide
  have hk : 2 - i.1 < 4 := by omega
  have cm : ∀ (v : Fin 2) k o (X : Fn 4) [Nice X], (sp _ _ h22).con (OO.Pr (![0, 1] v) k o X) (PA (2 - i)) = OO.Pr v k o ((sp _ _ h22).con X (PA (2 - i))) := fun v k o X _ =>
    OO.Pr_map ((sp _ _ h22).con_l _) (fun m F _ => PP_con h22 v _ F _) k o X
  --> cm : ∀ (v : Fin 2) (k : Fin 4) (o : Lb) (X : Cf 4 → ℝ) [Nice X], (sp ![0, 1] ![2, 3] h22).con (OO.Pr (![0, 1] v) k o X) (PA (2 - ↑i)) = OO.Pr v k o ((sp ![0, 1] ![2, 3] h22).con X (PA (2 - ↑i)))
  have ew : (sp _ _ h22).con H (PA (2 - i)) = OO.Pr 0 i o (OO.Pr 1 j p ((sp _ _ h22).con X (PA (2 - i)))) := by rw [e, ← cm, ← cm]; /-> ⊢ (sp ![0, 1] ![2, 3] h22).con (OO.Pr 0 i o (OO.Pr 1 j p X)) (PA (2 - ↑i)) = (sp ![0, 1] ![2, 3] h22).con (OO.Pr (![0, 1] 0) i o (OO.Pr (![0, 1] 1) j p X)) (PA (2 - ↑i)) -/ rfl
  --> ew : (sp ![0, 1] ![2, 3] h22).con H (PA (2 - ↑i)) = OO.Pr 0 i o (OO.Pr 1 j p ((sp ![0, 1] ![2, 3] h22).con X (PA (2 - ↑i))))
  have ew' := ew.trans (OO.Pr_comm (by decide) ..)
  --> ew' : (sp ![0, 1] ![2, 3] h22).con H (PA (2 - ↑i)) = OO.Pr 1 j p (OO.Pr 0 i o ((sp ![0, 1] ![2, 3] h22).con X (PA (2 - ↑i))))
  have cc : ∀ (v : Fin 2) k (w : Fn 2) [Nice w], ip (OO.Pr v k none w) (tp (OO.φ 2) (OO.φ 2)) = 0 := fun v k w _ => by
    --> v : Fin 2;  k : Fin 4;  w : Cf 2 → ℝ;  x✝ : Nice w
    --> ⊢ ip (OO.Pr v k none w) (tp (OO.φ 2) (OO.φ 2)) = 0
    obtain ⟨m, hm, e⟩ : ∃ m ∈ os k, om m = 2 := by clear * -; revert k; /-> ⊢ ∀ (k : Fin 4), ∃ m ∈ os k, om m = 2 -/ decide
    rw [(congrArg OO.φ e).symm.trans (phi_om m), ← (OO.Qs_Pr v k w).ip hm (f1 (OO.φ m))]; congr 1; fin_cases v; /-> ⊢ tp (OO.φ ↑m) (OO.φ ↑m) = (sl ((fun i => i) ⟨0, ⋯⟩)).ten (OO.φ ↑m) (f1 (OO.φ ↑m)) -/ exacts [tp_eq _ _, tp_eq' _ _]
  have k0 : _ ≤ kin 0 H H * _ := (sub_sp _ _ h22).kin_con H (PA (2 - i)) 0
  --> k0 : kin 0 ((sp ![0, 1] ![2, 3] h22).con H (PA (2 - ↑i))) ((sp ![0, 1] ![2, 3] h22).con H (PA (2 - ↑i))) ≤ kin 0 H H * ip (PA (2 - ↑i)) (PA (2 - ↑i))
  have k1 : _ ≤ kin 1 H H * _ := (sub_sp _ _ h22).kin_con H (PA (2 - i)) 1
  --> k1 : kin 1 ((sp ![0, 1] ![2, 3] h22).con H (PA (2 - ↑i))) ((sp ![0, 1] ![2, 3] h22).con H (PA (2 - ↑i))) ≤ kin 1 H H * ip (PA (2 - ↑i)) (PA (2 - ↑i))
  rcases o with _ | m <;> rcases p with _ | l <;> simp only [YIn, ix_none, ix_some, om_ne, reduceCtorEq, and_self, and_false, false_and, if_true, if_false, add_zero]
  --> ho : none ∈ labs i;  hp : none ∈ labs j;  e : H = OO.Pr 0 i none (OO.Pr 1 j none X)
  --> hb : √(NL c none none H) ≤ b;  ew : … = OO.Pr 0 i none (OO.Pr 1 j none …)
  --> ew' : … = OO.Pr 1 j none (OO.Pr 0 i none …)
  --> ⊢ |… + …| ≤ Scaled (35 + 9 * ↑i / 2) c * YFull (2 - ↑i) 0 * b
  · rw [(congrArg (ip · _) ew).trans (cc ..), mul_zero, add_zero, mul_assoc]
    --> ⊢ |… + …| ≤ Scaled (35 + 9 * ↑i / 2) c * (YFull (2 - ↑i) 0 * b)
    refine (pair_eq hi _ (ew ▸ OO.Qs_Pr _ _ _) (ew' ▸ OO.Qs_Pr _ _ _) (fun h => ?_) c0).trans (mul_le_mul_of_nonneg_left ?_ (by unfold Scaled; /-> ⊢ 0 ≤ |Sector (35 + 9 * ↑i / 2)| * √(max 1 (lC (35 + 9 * ↑i / 2) / c)) -/ positivity))
    --> h : i = 0
    --> ⊢ tr ((sp ![0, 1] ![2, 3] h22).con H (PA (2 - ↑i))) = -(sp ![0, 1] ![2, 3] h22).con H (PA (2 - ↑i))
    · rw [ew, ← Orb.QQ, OO.QQ_tr, sk h]; obtain rfl : j = 1 := by omega
      --> ⊢ OO.QQ 1 i (-(sp ![0, 1] ![2, 3] h22).con X (PA (2 - ↑i))) = -OO.QQ i 1 ((sp ![0, 1] ![2, 3] h22).con X (PA (2 - ↑i)))
      simp only [Orb.QQ, (OO.Pr_lin _ _ _).neg, h, OO.Pr_k1]
    --> ⊢ nn c ((sp ![0, 1] ![2, 3] h22).con H (PA (2 - ↑i))) ≤ YFull (2 - ↑i) 0 * b
    refine le_trans ?_ (mul_le_mul (full0 hk) hb (sqrt_nonneg _) (yfull_pos _ _))
    --> ⊢ nn c ((sp ![0, 1] ![2, 3] h22).con H (PA (2 - ↑i))) ≤ nr (PA (2 - ↑i)) * √(NL c none none H)
    rw [nr, ← sqrt_mul (ip_self _), nn, kt, Fin.sum_univ_two, NL, if_pos rfl, if_pos rfl]
    --> ⊢ √(kin 0 … ((sp ![0, 1] ![2, 3] h22).con H (PA (2 - ↑i))) + kin 1 ((sp ![0, 1] ![2, 3] h22).con H (PA (2 - ↑i))) ((sp ![0, 1] ![2, 3] h22).con H (PA (2 - ↑i))) + c * ip ((sp ![0, 1] ![2, 3] h22).con H (PA (2 - ↑i))) ((sp ![0, 1] ![2, 3] h22).con H (PA (2 - ↑i)))) ≤ √(ip (PA (2 - ↑i)) (PA (2 - ↑i)) * (kin 0 H H + kin 1 H H + kin 2 H H + kin 3 H H + c * ip H H))
    exact sqrt_le_sqrt (by linarith only [k0, k1, mul_nonneg (ip_self (PA (2 - i))) (add_nonneg (kin_nonneg 2 H) (kin_nonneg 3 H)), mul_le_mul_of_nonneg_left ((sp _ _ h22).ip_con H (PA (2 - i))) c0.le])
  --> ho : none ∈ labs i;  l : Fin 4;  hp : some l ∈ labs j;  e : H = OO.Pr 0 i none (OO.Pr 1 j (some l) X)
  --> hb : √(NL c none (some l) H) ≤ b;  ew : … = OO.Pr 0 i none (OO.Pr 1 j (some l) …)
  --> ew' : … = OO.Pr 1 j (some l) (OO.Pr 0 i none …)  ⊢ |…| ≤ YHalf (Tr ↑i) (om l) (2 - ↑i) * b
  · rw [(congrArg (ip · _) ew).trans (cc ..), mul_zero, add_zero]
    --> ⊢ |QF CC.e (ysc ↑i) ((sp ![0, 1] ![2, 3] h22).con H (PA (2 - ↑i))) (PA ↑i)| ≤ YHalf (Tr ↑i) (om l) (2 - ↑i) * b
    obtain ⟨v, _, E⟩ : ∃ v, Nice v ∧ (sp _ _ h22).con H (PA (2 - i)) = tp v (OO.φ l) := ⟨_, inferInstance, ew'.trans (OO.PP1_tt _ l)⟩
    --> v : Space → ℝ;  left✝ : Nice v;  E : (sp ![0, 1] ![2, 3] h22).con H (PA (2 - ↑i)) = tp v (OO.φ ↑l)
    have := yhalf hk (mem_labs.1 hp) (ysc i) H v (kin_nonneg 0 H) hc (by rw [E, ip_tp, OO.one, mul_one]) (by rwa [E, kin0_tp, OO.one, one_mul] at k0) (b := b) (by simpa [NL] using hb)
    --> this : |QF CC.e (ysc ↑i) (tp v (OO.φ ↑l)) (PA (Tr ↑j))| ≤ YHalf (↑j) (om l) (2 - ↑i) * b
    rwa [← tj, Tr_Tr, ← E] at this
  --> m : Fin 4;  ho : some m ∈ labs i;  hp : none ∈ labs j;  e : H = OO.Pr 0 i (some m) (OO.Pr 1 j none X)
  --> hb : √(NL c (some m) none H) ≤ b;  ew : … = OO.Pr 0 i (some m) (OO.Pr 1 j none …)
  --> ew' : … = OO.Pr 1 j none (OO.Pr 0 i (some m) …)  ⊢ |…| ≤ YHalf (↑i) (om m) (2 - ↑i) * b
  · rw [(congrArg (ip · _) ew').trans (cc ..), mul_zero, add_zero]
    --> ⊢ |QF CC.e (ysc ↑i) ((sp ![0, 1] ![2, 3] h22).con H (PA (2 - ↑i))) (PA ↑i)| ≤ YHalf (↑i) (om m) (2 - ↑i) * b
    obtain ⟨v, _, E⟩ : ∃ v, Nice v ∧ (sp _ _ h22).con H (PA (2 - i)) = tp (OO.φ m) v := ⟨_, inferInstance, ew.trans (OO.PP0_tt _ m)⟩
    --> v : Space → ℝ;  left✝ : Nice v;  E : (sp ![0, 1] ![2, 3] h22).con H (PA (2 - ↑i)) = tp (OO.φ ↑m) v
    rw [E, ← QF_tr, tr_tp, PA_tr]
    --> ⊢ |QF CC.e (ysc ↑i) (tp v (OO.φ ↑m)) (PA (Tr ↑i))| ≤ YHalf (↑i) (om m) (2 - ↑i) * b
    exact yhalf hk (mem_labs.1 ho) (ysc i) H v (kin_nonneg 1 H) hc (by rw [E, ip_tp, OO.one, one_mul]) (by rwa [E, kin1_tp, OO.one, one_mul] at k1) (by simpa [NL] using hb)
  --> m : Fin 4;  ho : some m ∈ labs i;  l : Fin 4;  hp : some l ∈ labs j
  --> e : H = OO.Pr 0 i (some m) (OO.Pr 1 j (some l) X);  hb : √(NL c (some m) (some l) H) ≤ b
  --> ew : … = OO.Pr 0 i (some m) (OO.Pr 1 j (some l) …)
  --> ew' : … = OO.Pr 1 j (some l) (OO.Pr 0 i (some m) …)
  --> ⊢ |…| ≤ (|YDrop (↑i) (om m) (om l) + if om m = 2 ∧ om l = 2 then YKap ↑i else 0| + YDropErr (↑i) (om m) (om l)) * YWeak (2 - ↑i) * b
  obtain ⟨T, _, E, N⟩ := OO.both i j m l X
  --> T : Cf 2 → ℝ;  left✝ : Nice T
  --> E : OO.Pr 0 i (some m) (OO.Pr 1 j (some l) X) = (sp ![0, 1] ![2, 3] h22).ten (tp (OO.φ ↑m) (OO.φ ↑l)) T
  --> N : ∀ (c : ℝ), √(NL c (some m) (some l) ((sp ![0, 1] ![2, 3] h22).ten (tp (OO.φ ↑m) (OO.φ ↑l)) T)) = nn c T
  rw [e, E, N] at hb
  --> hb : nn c T ≤ b
  rw [e, E, Spl.con_ten, (QF_bil _ _).smull, smul_ip, mul_left_comm, ← mul_add, abs_mul, mul_comm, mul_assoc, (PA_qs i j tj).2.qf (mem_labs.1 hp) _ 0, PA_tr, tj,
    (PA_qs j i (by rw [← tj, Tr_Tr])).2.tp1 (mem_labs.1 ho) (loc_hh 0 (j := 0) (by decide)), add_zero,
    show YKap i * ip (tp (OO.φ m) (OO.φ l)) (tp (OO.φ 2) (OO.φ 2)) = if om m = 2 ∧ om l = 2 then YKap i else 0 by
      simp only [ip_tp, show ∀ m : Fin 4, ip (OO.φ m) (OO.φ 2) = if om m = 2 then 1 else 0 from fun m => OO.orth m 2]
      --> ⊢ YKap ↑i * ((if om m = 2 then 1 else 0) * if om l = 2 then 1 else 0) = …
      by_cases a : om m = 2 <;> by_cases b : om l = 2 <;> simp [a, b]]
  --> ⊢ |ww 0 1 (tp (OO.φ ↑m) (OO.φ ↑l)) (PA ↑i) + …| * |ip T (PA (2 - ↑i))| ≤ (|YDrop (↑i) (om m) (om l) + if om m = 2 ∧ om l = 2 then YKap ↑i else 0| + YDropErr (↑i) (om m) (om l)) * (YWeak (2 - ↑i) * b)
  have D := ydrop i.2 (om_lt m) (om_lt l); rw [phi_om, phi_om] at D
  --> D : |ww 0 1 (tp (OO.φ ↑m) (OO.φ ↑l)) (PA ↑i) - YDrop (↑i) (om m) (om l)| ≤ YDropErr (↑i) (om m) (om l)
  refine mul_le_mul ?_ (((yweak hk).2 T).trans (mul_le_mul_of_nonneg_left ((nn_mono hc T).trans hb) (yweak hk).1)) (abs_nonneg _) (add_nonneg (abs_nonneg _) ((abs_nonneg _).trans D))
  --> ⊢ … ≤ … + YDropErr (↑i) (om m) (om l)
  exact le_of_eq_of_le (congrArg _ (by split_ifs <;> ring)) ((abs_add_le _ _).trans (add_le_add le_rfl D))

def Y0 : Fn 4 := (sp _ _ h22).ten (PA 0) (PA 2)
instance : Nice Y0 := by unfold Y0; /-> ⊢ Nice ((sp ![0, 1] ![2, 3] h22).ten (PA 0) (PA 2)) -/ infer_instance
def MM (i j k : Fin 4) (K : Fn 4) : ℝ := ww 0 1 ((sp _ _ h22).con (pm (pos i j k) K) (PA (2 - i))) (tp (OO.φ i) (OO.φ (om j)))
lemma cst_le {S} (h : S < 16) : 12 ≤ Cst (72 + S) := FF.h.2.2.2.2.2.2.2.2.2.2.2.2.2.2.2.2.2.2.2.2.2.2.2.2.2.2.2.2.2.2.2.1 S h
lemma cst_pos {S} (h : S < 16) : 0 < Cst (72 + S) := by linarith [cst_le h]

section res
variable {F : Fn 4} {G : Fam} [Nice F] [∀ S n, Nice (G S n)] (rep : OO.Rep F G)
include rep
lemma inter_sum {j l : Fin 4} (hj : j = 2 ∧ l = 3 ∨ j = 3 ∧ l = 2) :
    |ww 0 j F Y0 - yShift * ip F Y0| ≤ ∑ S ∈ range 16, YGather 1 j S * nn (Cst (72 + S)) (G S (dim S)) ∧ ww 1 j F Y0 = ww 0 j F Y0 := by
  obtain ⟨h, tj, sj⟩ : [0, j, 1, l].Nodup ∧ Tr j = l ∧ Equiv.swap 0 1 j = j := by clear * - hj; revert j l; /-> ⊢ ∀ {j l : Fin 4}, j = 2 ∧ l = 3 ∨ j = 3 ∧ l = 2 → [0, j, 1, l].Nodup ∧ Tr ↑j = ↑l ∧ (Equiv.swap 0 1) j = j -/ decide
  constructor
  swap
  --> ⊢ ww 1 j F Y0 = ww 0 j F Y0
  · have : pm (Equiv.swap 0 1) Y0 = -Y0 := by
      rw [Y0, ← (Spl.ten_l _ _).neg, ← PA_skew]; ext x; simp only [pm, Spl.ten, sp, tr]; /-> x : Cf 4  ⊢ ((PA 0 fun k => x ((Equiv.swap 0 1) (![0, 1] k))) * PA 2 fun k => x ((Equiv.swap 0 1) (![2, 3] k))) = (PA 0 fun k => x (![0, 1] (![1, 0] k))) * PA 2 fun k => x (![2, 3] k) -/ congr 2 <;> ext1 k <;> fin_cases k <;> rfl
    rw [← ww_pm (Equiv.swap 0 1).bijective, this, rep.1.odd (by decide) (by decide) (by decide), sj, Equiv.swap_apply_right,
      ((ww_bil (show 0 ≠ j by omega)).r _).neg, ((ww_bil (show 0 ≠ j by omega)).l _).neg, neg_neg]
  --> ⊢ |ww 0 j F Y0 - yShift * ip F Y0| ≤ ∑ S ∈ range 16, YGather 1 (↑j) S * nn (Cst (72 + S)) (G S (dim S))
  obtain ⟨hρ, -, P⟩ := pos_ok 0 j 1 l h
  --> hρ : Bijective (pos 0 j 1);  P : pos 0 j 1 0 = 0 ∧ pos 0 j 1 j = 1 ∧ pos 0 j 1 1 = 2 ∧ pos 0 j 1 l = 3
  have := nice_pm hρ.2 F
  --> this : Nice (pm (pos 0 j 1) F)
  have eY : pm (pos 0 j 1) Y0 = (sp _ _ h02).ten (PA 0) (PA j) := by
    ext x; simp only [pm, Y0, ten_ap]; rcases hj with ⟨rfl, -⟩ | ⟨rfl, -⟩
    --> x : Cf 4;  h : [0, 2, 1, l].Nodup;  tj : Tr ↑2 = ↑l;  sj : (Equiv.swap 0 1) 2 = 2
    --> hρ : Bijective (pos 0 2 1);  P : pos 0 2 1 0 = 0 ∧ pos 0 2 1 2 = 1 ∧ pos 0 2 1 1 = 2 ∧ pos 0 2 1 l = 3
    --> this : Nice (pm (pos 0 2 1) F)
    --> ⊢ PA 0 ![x (pos 0 2 1 (![0, 1] 0)), x (pos 0 2 1 (![0, 1] 1))] * PA 2 ![x (pos 0 2 1 (![2, 3] 0)), x (pos 0 2 1 (![2, 3] 1))] = PA 0 ![x (![0, 2] 0), x (![0, 2] 1)] * PA ↑2 ![x (![1, 3] 0), x (![1, 3] 1)]
    · rfl
    --> x : Cf 4;  h : [0, 3, 1, l].Nodup;  tj : Tr ↑3 = ↑l;  sj : (Equiv.swap 0 1) 3 = 3
    --> hρ : Bijective (pos 0 3 1);  P : pos 0 3 1 0 = 0 ∧ pos 0 3 1 3 = 1 ∧ pos 0 3 1 1 = 2 ∧ pos 0 3 1 l = 3
    --> this : Nice (pm (pos 0 3 1) F)
    --> ⊢ PA 0 ![x (pos 0 3 1 (![0, 1] 0)), x (pos 0 3 1 (![0, 1] 1))] * PA 2 ![x (pos 0 3 1 (![2, 3] 0)), x (pos 0 3 1 (![2, 3] 1))] = PA 0 ![x (![0, 2] 0), x (![0, 2] 1)] * PA ↑3 ![x (![1, 3] 0), x (![1, 3] 1)]
    · exact congrArg (_ * ·) (Eq.trans (congrArg (PA 2) (eta2 fun k => ![x 1, x 3] (![1, 0] k)).symm) (congrFun (PA_tr 2) ![x 1, x 3]))
  --> eY : pm (pos 0 j 1) Y0 = (sp ![0, 2] ![1, 3] h02).ten (PA 0) (PA ↑j)
  have q2 : OO.Qs 2 1 ((sp _ _ h02).ten (PA 0) (PA j)) := (PA_qs 0 1 rfl).2.ten h02 _
  --> q2 : OO.Qs 2 1 ((sp ![0, 2] ![1, 3] h02).ten (PA 0) (PA ↑j))
  have q3 : OO.Qs 3 l ((sp _ _ h02).ten (PA 0) (PA j)) := (PA_qs j l tj).2.ten' h02 h13 _
  --> q3 : OO.Qs 3 l ((sp ![0, 2] ![1, 3] h02).ten (PA 0) (PA ↑j))
  have E := OO.expand (((ww_bil (i := 0) (j := 1) (by decide)).minus (ip_bil.times yShift)).l ((sp _ _ h02).ten (PA 0) (PA j))) 0 j (OO.Pr 2 1 none (OO.Pr 3 l none (pm (pos 0 j 1) F)))
  rw [OO.Pr_sa (loc_ww (i := 2) (by decide) (by decide) (by decide)), OO.Pr_sa (loc_ip 2), q2.pr,
    OO.Pr_sa (loc_ww (i := 3) (by decide) (by decide) (by decide)), OO.Pr_sa (loc_ip 3), q3.pr] at E
  rw [← ww_pm hρ, ← ip_pm hρ, eY, P.1, P.2.1, E]
  --> ⊢ |∑ o ∈ labs 0, ∑ p ∈ labs j, (ww 0 1 (OO.Pr 0 0 o (OO.Pr 1 j p (OO.Pr 2 1 none (OO.Pr 3 l none (pm (pos 0 j 1) F))))) ((sp ![0, 2] ![1, 3] h02).ten (PA 0) (PA ↑j)) - yShift * ip (OO.Pr 0 0 o (OO.Pr 1 j p (OO.Pr 2 1 none (OO.Pr 3 l none (pm (pos 0 j 1) F))))) ((sp ![0, 2] ![1, 3] h02).ten (PA 0) (PA ↑j)))| ≤ …
  exact gather (by omega) (fun o p S => YOut j o p (Cst (72 + S))) (fun S => nn (Cst (72 + S)) (G S (dim S))) fun o ho p hp lt =>
    inter (by omega) ho (cst_le lt) _ rfl (rep.part h (by omega) ho hp (cst_pos lt))

lemma intra_sum {i j k l : Fin 4} (hi : i = 0 ∧ j = 1 ∧ k = 2 ∧ l = 3 ∨ i = 2 ∧ j = 3 ∧ k = 0 ∧ l = 1) :
    |hh CC.e i F Y0 + hh CC.e j F Y0 + ww i j F Y0 + ysc i * ip F Y0 + YKap i * ip ((sp _ _ h22).con (pm (pos i j k) F) (PA (2 - i))) (tp (OO.φ 2) (OO.φ 2)) + MM i j k (G 15 4)| ≤
      ∑ S ∈ range 16, YGather i j S * nn (Cst (72 + S)) (G S (dim S)) := by
  obtain ⟨h, tk, ek, al⟩ : [i, j, k, l].Nodup ∧ Tr k = l ∧ k.1 = 2 - i.1 ∧ ![none, none, none, none] ∘ pos i j k = lamS 15 := by clear * - hi; revert i j k l; /-> ⊢ ∀ {i j k l : Fin 4}, i = 0 ∧ j = 1 ∧ k = 2 ∧ l = 3 ∨ i = 2 ∧ j = 3 ∧ k = 0 ∧ l = 1 → … -/ decide +kernel
  obtain ⟨hρ, -, P⟩ := pos_ok i j k l h
  --> hρ : Bijective (pos i j k);  P : pos i j k i = 0 ∧ pos i j k j = 1 ∧ pos i j k k = 2 ∧ pos i j k l = 3
  have := nice_pm hρ.2 F
  --> this : Nice (pm (pos i j k) F)
  have eY : pm (pos i j k) Y0 = (sp _ _ h22).ten (PA i) (PA (2 - i)) := by
    ext x; simp only [pm, Y0, ten_ap]; rcases hi with ⟨rfl, rfl, rfl, -⟩ | ⟨rfl, rfl, rfl, -⟩; exacts [rfl, mul_comm _ _]
  --> eY : pm (pos i j k) Y0 = (sp ![0, 1] ![2, 3] h22).ten (PA ↑i) (PA (2 - ↑i))
  have eX : (sp _ _ h22).con (OO.Pr 2 k none (OO.Pr 3 l none (pm (pos i j k) F))) (PA (2 - i)) = (sp _ _ h22).con (pm (pos i j k) F) (PA (2 - i)) := nice_ext fun K _ => by
    --> K : Cf (Nat.succ 1) → ℝ;  x✝ : Nice K
    --> ⊢ ip ((sp ![0, 1] ![2, 3] h22).con (OO.Pr 2 k none (OO.Pr 3 l none (pm (pos i j k) F))) (PA (2 - ↑i))) K = ip … K
    have q2 : OO.Qs 2 k ((sp _ _ h22).ten K (PA k)) := (PA_qs k l tk).1.ten' h22 h23 _
    --> q2 : OO.Qs 2 k ((sp ![0, 1] ![2, 3] h22).ten K (PA ↑k))
    have q3 : OO.Qs 3 l ((sp _ _ h22).ten K (PA k)) := (PA_qs k l tk).2.ten' h22 h23 _
    --> q3 : OO.Qs 3 l ((sp ![0, 1] ![2, 3] h22).ten K (PA ↑k))
    rw [← ek, ← Spl.adj, ← Spl.adj, OO.Pr_sa (loc_ip 2), q2.pr, OO.Pr_sa (loc_ip 3), q3.pr]
  --> eX : (sp ![0, 1] ![2, 3] h22).con (OO.Pr 2 k none (OO.Pr 3 l none (pm (pos i j k) F))) (PA (2 - ↑i)) = (sp ![0, 1] ![2, 3] h22).con (pm (pos i j k) F) (PA (2 - ↑i))
  have E := OO.expand ((((QF_bil CC.e (ysc i)).l (PA i)).plus ((ip_bil.l (tp (OO.φ 2) (OO.φ 2))).times (YKap i))).comp ((sp _ _ h22).con_l (PA (2 - i))) fun _ _ => inferInstance)
    i j (OO.Pr 2 k none (OO.Pr 3 l none (pm (pos i j k) F)))
  have B := gather (i := i) (j := j) (by omega) (fun o p S => YIn i o p (Cst (72 + S))) (fun S => nn (Cst (72 + S)) (G S (dim S))) fun o ho p hp lt =>
    intra (by omega) ho hp (cst_le lt) (OO.Pr 2 k none (OO.Pr 3 l none (pm (pos i j k) F))) (fun z => by
      --> o : Lb;  ho : o ∈ labs i;  p : Lb;  hp : p ∈ labs j;  lt : YSec (↑j) (ix o) (ix p) < 16;  z : i = 0
      --> ⊢ tr ((sp ![0, 1] ![2, 3] h22).con (OO.Pr 2 k none (OO.Pr 3 l none (pm (pos i j k) F))) (PA (2 - ↑i))) = -(sp ![0, 1] ![2, 3] h22).con (OO.Pr 2 k none (OO.Pr 3 l none (pm (pos i j k) F))) (PA (2 - ↑i))
      rw [eX, show pos i j k = id by rw [z, show j = 1 by omega, show k = 2 by omega]; decide, ← con_swap, ← (Spl.con_l _ _).neg]
      --> ⊢ (sp ![0, 1] ![2, 3] h22).con (pm (⇑(Equiv.swap 0 1)) (pm id F)) (PA (2 - ↑i)) = (sp ![0, 1] ![2, 3] h22).con (-pm id F) (PA (2 - ↑i))
      exact congrArg ((sp _ _ h22).con · _) (rep.1.odd (i := 0) (j := 1) (by decide) (by decide) (by decide))) rfl (rep.part h (by omega) ho hp (cst_pos lt))
  simp only [YGather, show i.1 ≠ 1 by omega, if_false]; refine le_of_eq_of_le (congrArg _ ?_) B
  simp only [sum_add_distrib (g := fun _ => ite _ _ _)]; rw [sum_add_distrib, ← E, eX]; congr 1
  --> ⊢ … = QF CC.e (ysc ↑i) ((sp ![0, 1] ![2, 3] h22).con (pm (pos i j k) F) (PA (2 - ↑i))) (PA ↑i) + YKap ↑i * ip ((sp ![0, 1] ![2, 3] h22).con (pm (pos i j k) F) (PA (2 - ↑i))) (tp (OO.φ 2) (OO.φ 2))
  · have S := sub_sp _ _ h22
    --> S : Sub (sp ![0, 1] ![2, 3] h22) ![0, 1]
    rw [← hh_pm hρ _ i, ← hh_pm hρ _ j, ← ww_pm hρ, ← ip_pm hρ F, eY, P.1, P.2.1, QF, ← S.hh_adj, ← S.hh_adj, ← S.ww_adj _ _ _ _ _ (by decide), Spl.adj]; rfl
  --> ⊢ MM i j k (G 15 4) = ∑ x ∈ labs i, ∑ x_1 ∈ labs j, if x = none ∧ x_1 = none then ww 0 1 ((sp ![0, 1] ![2, 3] h22).con (OO.Pr 0 i x (OO.Pr 1 j x_1 (OO.Pr 2 k none (OO.Pr 3 l none (pm (pos i j k) F))))) (PA (2 - ↑i))) (tp (OO.φ ↑i) (OO.φ (om j))) else 0
  · simp only [ite_and, sum_ite_irrel, sum_const_zero, sum_ite_eq', Orb.none_mem, if_true]
    --> ⊢ MM i j k (G 15 4) = ww 0 1 ((sp ![0, 1] ![2, 3] h22).con (OO.Pr 0 i none (OO.Pr 1 j none …)) (PA (2 - ↑i))) (tp (OO.φ ↑i) (OO.φ (om j)))
    rw [OO.pm_sec h, al, rep.2 15 (by omega), show OO.mkF 15 (G 15 (dim 15)) = G 15 4 from OO.mkF_all _, MM]

lemma rows15 : |ls (CC.sem G AA) (rows 15) - (MM 0 1 2 (G 15 4) + MM 2 3 0 (G 15 4))| ≤ Resid0 15 * nn (Cst 87) (G 15 4) := by
  have g : OO.Good 15 (G 15 4) := rep.good (S := 15) (by omega)
  have f := fun k (h : k < 6) => abs_le.1 (four G g (cst_pos (S := 15) (by omega)) (k := k) h)
  --> f : ∀ k < 6, -(Four (row 15 k).1.i (row 15 k).1.j * nn (Cst 87) (G 15 4)) ≤ CC.sem G AA (row 15 k).1 ∧ CC.sem G AA (row 15 k).1 ≤ Four (row 15 k).1.i (row 15 k).1.j * nn (Cst 87) (G 15 4)
  have r : row 15 0 = (⟨15, 15, 1, 0, 0, 0, 2, 1, 2⟩, 1) ∧ row 15 1 = (⟨15, 15, 1, 0, 1, 0, 2, 0, 2⟩, -1) ∧ row 15 2 = (⟨15, 15, 1, 0, 2, 0, 2, 0, 1⟩, 1) ∧
    row 15 3 = (⟨15, 15, 3, 0, 0, 0, 1, 2, 3⟩, 1) ∧ row 15 4 = (⟨15, 15, 3, 0, 0, 0, 2, 1, 3⟩, -1) ∧ row 15 5 = (⟨15, 15, 3, 0, 1, 0, 2, 0, 3⟩, 1) ∧ TLen 15 = 6 := by decide +kernel
  have f0 := f 0 (by omega); have f1 := f 1 (by omega); have f4 := f 4 (by omega); have f5 := f 5 (by omega)
  --> f0 : -(Four (row 15 0).1.i (row 15 0).1.j * nn (Cst 87) (G 15 4)) ≤ CC.sem G AA (row 15 0).1 ∧ CC.sem G AA (row 15 0).1 ≤ Four (row 15 0).1.i (row 15 0).1.j * nn (Cst 87) (G 15 4)
  --> f1 : -(Four (row 15 1).1.i (row 15 1).1.j * nn (Cst 87) (G 15 4)) ≤ CC.sem G AA (row 15 1).1 ∧ CC.sem G AA (row 15 1).1 ≤ Four (row 15 1).1.i (row 15 1).1.j * nn (Cst 87) (G 15 4)
  --> f4 : -(Four (row 15 4).1.i (row 15 4).1.j * nn (Cst 87) (G 15 4)) ≤ CC.sem G AA (row 15 4).1 ∧ CC.sem G AA (row 15 4).1 ≤ Four (row 15 4).1.i (row 15 4).1.j * nn (Cst 87) (G 15 4)
  --> f5 : -(Four (row 15 5).1.i (row 15 5).1.j * nn (Cst 87) (G 15 4)) ≤ CC.sem G AA (row 15 5).1 ∧ CC.sem G AA (row 15 5).1 ≤ Four (row 15 5).1.i (row 15 5).1.j * nn (Cst 87) (G 15 4)
  have a : MM 0 1 2 (G 15 4) = CC.sem G AA ⟨15, 15, 3, 0, 0, 0, 1, 2, 3⟩ := by rw [MM, show pos 0 1 2 = pcF 4 3 by decide]; /-> ⊢ ww 0 1 ((sp ![0, 1] ![2, 3] h22).con (pm (pcF 4 3) (G 15 4)) (PA (2 - ↑0))) (tp (OO.φ ↑0) (OO.φ (om 1))) = … -/ rfl
  have b : MM 2 3 0 (G 15 4) = CC.sem G AA ⟨15, 15, 1, 0, 2, 0, 2, 0, 1⟩ := by
    obtain ⟨t, ht, e, ev⟩ : ∃ t < 6, pos 2 3 0 = pcF 4 1 ∘ pr 4 t ∧ Even t := by decide +kernel
    rw [MM, e, ← pm_pm, g.1 t ht, ev.neg_one_pow, one_smul]; /-> ⊢ ww 0 1 ((sp ![0, 1] ![2, 3] h22).con (pm (pcF 4 1) (G 15 4)) (PA (2 - ↑2))) (tp (OO.φ ↑2) (OO.φ (om 3))) = … -/ rfl
  rw [rows, ls_range, a, b, Resid0, if_neg (by omega), if_pos rfl, abs_le]; simp only [r, sum_range_succ, sum_range_zero] at f0 f1 f4 f5 ⊢
  --> f0 : -(Four 1 2 * nn (Cst 87) (G 15 4)) ≤ CC.sem G AA { S := 15, ty := 15, d := 1, p := 0, f := 0, q := 0, g := 2, i := 1, j := 2 } ∧ CC.sem G AA { S := 15, ty := 15, d := 1, p := 0, f := 0, q := 0, g := 2, i := 1, j := 2 } ≤ Four 1 2 * nn (Cst 87) (G 15 4)
  --> f1 : -(Four 0 2 * nn (Cst 87) (G 15 4)) ≤ CC.sem G AA { S := 15, ty := 15, d := 1, p := 0, f := 1, q := 0, g := 2, i := 0, j := 2 } ∧ CC.sem G AA { S := 15, ty := 15, d := 1, p := 0, f := 1, q := 0, g := 2, i := 0, j := 2 } ≤ Four 0 2 * nn (Cst 87) (G 15 4)
  --> f4 : -(Four 1 3 * nn (Cst 87) (G 15 4)) ≤ CC.sem G AA { S := 15, ty := 15, d := 3, p := 0, f := 0, q := 0, g := 2, i := 1, j := 3 } ∧ CC.sem G AA { S := 15, ty := 15, d := 3, p := 0, f := 0, q := 0, g := 2, i := 1, j := 3 } ≤ Four 1 3 * nn (Cst 87) (G 15 4)
  --> f5 : -(Four 0 3 * nn (Cst 87) (G 15 4)) ≤ CC.sem G AA { S := 15, ty := 15, d := 3, p := 0, f := 1, q := 0, g := 2, i := 0, j := 3 } ∧ CC.sem G AA { S := 15, ty := 15, d := 3, p := 0, f := 1, q := 0, g := 2, i := 0, j := 3 } ≤ Four 0 3 * nn (Cst 87) (G 15 4)
  --> ⊢ (long)
  push_cast; constructor <;> linarith only [f0.1, f0.2, f1.1, f1.2, f4.1, f4.2, f5.1, f5.2]

theorem residual (z : G 0 0 = 0) : |HH CC.e F (AS (CC.ket (fam AA)) + AS Y0)| ≤ 6 * ∑ S ∈ range 16, Resid S * nn (Cst (72 + S)) (G S (dim S)) := by
  rw [(HH_bil _).addr, ident' rep, HH_AS _ rep.1, ← mul_add, abs_mul, abs_of_pos (by norm_num)]; gcongr
  --> ⊢ |∑ S ∈ range 16, ls (CC.sem G AA) (rows S) + HH CC.e F Y0| ≤ …
  have A := abs_sum_le_sum_abs (fun S => ls (CC.sem G AA) (rows S) - (if S = 3 then yLevel * ip (G 3 2) (PA 0) else 0) -
    if S = 15 then MM 0 1 2 (G 15 4) + MM 2 3 0 (G 15 4) else 0) (range 16) |>.trans (sum_le_sum (g := fun S => Resid0 S * nn (Cst (72 + S)) (G S (dim S))) fun S hS => ?_)
  swap
  --> S : ℕ;  hS : S ∈ range 16
  --> ⊢ |(ls (CC.sem G AA) (rows S) - if S = 3 then yLevel * ip (G 3 2) (PA 0) else 0) - if S = 15 then MM 0 1 2 (G 15 4) + MM 2 3 0 (G 15 4) else 0| ≤ Resid0 S * nn (Cst (72 + S)) (G S (dim S))
  · rw [mem_range] at hS
    --> hS : S < 16
    by_cases a : S = 0
    --> a : S = 0
    · subst a; /-> hS : 0 < 16  ⊢ |(ls (CC.sem G AA) (rows 0) - if 0 = 3 then yLevel * ip (G 3 2) (PA 0) else 0) - if 0 = 15 then … else 0| ≤ Resid0 0 * nn (Cst (72 + 0)) (G 0 (dim 0)) -/ simp [rows_zero hS z, Resid0]
    --> a : ¬S = 0
    by_cases b : S = 15
    --> b : S = 15
    · subst b; rw [if_neg (by omega), if_pos rfl, sub_zero]; /-> hS : 15 < 16;  a : ¬15 = 0  ⊢ |ls (CC.sem G AA) (rows 15) - (MM 0 1 2 (G 15 4) + MM 2 3 0 (G 15 4))| ≤ Resid0 15 * nn (Cst (72 + 15)) (G 15 (dim 15)) -/ exact rows15 rep
    --> b : ¬S = 15
    obtain ⟨l, e, hl, m, r⟩ : ∃ l, (if S = 3 then 51 else S) = l ∧ l < 52 ∧ l % 16 = S ∧
        ls (CC.sem G AA) (rows S) - (if S = 3 then yLevel * ip (G 3 2) (PA 0) else 0) = ls (CC.sem G AA) (rows l) := by
      split_ifs with h
      swap; /-> h : ¬S = 3  ⊢ ∃ l, S = l ∧ l < 52 ∧ l % 16 = S ∧ ls (CC.sem G AA) (rows S) - 0 = ls (CC.sem G AA) (rows l) -/ · exact ⟨S, rfl, by omega, by omega, sub_zero _⟩
      --> h : S = 3
      --> ⊢ ∃ l, 51 = l ∧ l < 52 ∧ l % 16 = S ∧ ls (CC.sem G AA) (rows S) - yLevel * ip (G 3 2) (PA 0) = ls (CC.sem G AA) (rows l)
      refine ⟨51, rfl, by omega, by omega, ?_⟩
      --> ⊢ ls (CC.sem G AA) (rows S) - yLevel * ip (G 3 2) (PA 0) = ls (CC.sem G AA) (rows 51)
      rw [h, show rows 51 = (⟨3, 9, 1, 0, 2, 0, 0, 0, 1⟩, -36) :: rows 3 by decide +kernel, ls_cons, yLevel, H1_eq _ (ar_ob _) (ar_ob _),
        show CC.sem G AA ⟨3, 9, 1, 0, 2, 0, 0, 0, 1⟩ = h1 (dReal 0) (I1 (Ob 0)) (I1 (Ob 2)) * ip (pm (pcF 2 1) (G 3 2)) (PA 0) from rfl, pc_id]; push_cast; /-> ⊢ ls (CC.sem G AA) (rows 3) - 36 * h1 (dReal 0) (I1 (Ob 0)) (I1 (Ob 2)) * ip (G 3 2) (PA 0) = -36 * (h1 (dReal 0) (I1 (Ob 0)) (I1 (Ob 2)) * ip (G 3 2) (PA 0)) + ls (CC.sem G AA) (rows 3) -/ ring
    have := good_sector hl (by omega) (by omega) G
    --> this : OO.Good (l % 16) (G (l % 16) (dim (l % 16))) → ZS l G = 0 ∧ 12 ≤ lC l ∧ |ls (CC.sem G AA) (rows l)| ≤ |Sector l| * nn (lC l) (G (l % 16) (dim (l % 16)))
    rw [m] at this
    --> this : OO.Good S (G S (dim S)) → ZS l G = 0 ∧ 12 ≤ lC l ∧ |ls (CC.sem G AA) (rows l)| ≤ |Sector l| * nn (lC l) (G S (dim S))
    grw [r, Resid0, if_neg a, if_neg b, if_neg b, sub_zero, e, Scaled, (this (rep.good hS)).2.2, nn_rat (cst_pos hS) (lC l), mul_assoc]
  --> A : |∑ i ∈ range 16, ((ls (CC.sem G AA) (rows i) - if i = 3 then yLevel * ip (G 3 2) (PA 0) else 0) - if i = 15 then MM 0 1 2 (G 15 4) + MM 2 3 0 (G 15 4) else 0)| ≤ ∑ i ∈ range 16, Resid0 i * nn (Cst (72 + i)) (G i (dim i))
  obtain ⟨a2, e2⟩ := inter_sum rep (j := 2) (l := 3) (by decide)
  --> a2 : |ww 0 2 F Y0 - yShift * ip F Y0| ≤ ∑ S ∈ range 16, YGather 1 (↑2) S * nn (Cst (72 + S)) (G S (dim S))
  --> e2 : ww 1 2 F Y0 = ww 0 2 F Y0
  obtain ⟨a3, e3⟩ := inter_sum rep (j := 3) (l := 2) (by decide)
  --> a3 : |ww 0 3 F Y0 - yShift * ip F Y0| ≤ ∑ S ∈ range 16, YGather 1 (↑3) S * nn (Cst (72 + S)) (G S (dim S))
  --> e3 : ww 1 3 F Y0 = ww 0 3 F Y0
  have b0 := intra_sum rep (i := 0) (j := 1) (k := 2) (l := 3) (by decide)
  --> b0 : |hh CC.e 0 F Y0 + hh CC.e 1 F Y0 + ww 0 1 F Y0 + ysc ↑0 * ip F Y0 + YKap ↑0 * ip ((sp ![0, 1] ![2, 3] h22).con (pm (pos 0 1 2) F) (PA (2 - ↑0))) (tp (OO.φ 2) (OO.φ 2)) + MM 0 1 2 (G 15 4)| ≤ ∑ S ∈ range 16, YGather (↑0) (↑1) S * nn (Cst (72 + S)) (G S (dim S))
  have b2 := intra_sum rep (i := 2) (j := 3) (k := 0) (l := 1) (by decide)
  --> b2 : |hh CC.e 2 F Y0 + hh CC.e 3 F Y0 + ww 2 3 F Y0 + ysc ↑2 * ip F Y0 + YKap ↑2 * ip ((sp ![0, 1] ![2, 3] h22).con (pm (pos 2 3 0) F) (PA (2 - ↑2))) (tp (OO.φ 2) (OO.φ 2)) + MM 2 3 0 (G 15 4)| ≤ ∑ S ∈ range 16, YGather (↑2) (↑3) S * nn (Cst (72 + S)) (G S (dim S))
  have hρ : Bijective (pos 2 3 0) := by decide
  have := nice_pm hρ.2 F
  --> this : Nice (pm (pos 2 3 0) F)
  have k : ip ((sp _ _ h22).con (pm (pos 2 3 0) F) (PA 0)) (tp (OO.φ 2) (OO.φ 2)) = ip (G 3 2) (PA 0) := by
    refine Eq.trans ?_ (rep.ip1 (S := 3) (by omega) (PA 0) (inferInstanceAs (Nice (PA 0))) (good_AA 3 (by omega) rfl))
    --> ⊢ ip ((sp ![0, 1] ![2, 3] h22).con (pm (pos 2 3 0) F) (PA 0)) (tp (OO.φ 2) (OO.φ 2)) = ip F (OO.mkF 3 (PA 0))
    rw [← Spl.adj, ← ip_pm hρ F]; refine congrArg _ (funext fun x => ?_)
    --> x : Cf 4
    --> ⊢ (sp ![0, 1] ![2, 3] h22).ten (tp (OO.φ 2) (OO.φ 2)) (PA 0) x = pm (pos 2 3 0) (OO.mkF 3 (PA 0)) x
    rw [ten_ap, mul_comm]; refine congrArg₂ (PA 0 · * ·) (eta2 fun j => x (pos 2 3 0 (hs 3 2 j))).symm ?_
    --> ⊢ tp (OO.φ 2) (OO.φ 2) ![x (![0, 1] 0), x (![0, 1] 1)] = ∏ k, OO.fo (lamS 3 k) ((fun k => x (pos 2 3 0 k)) k)
    simp [Fin.prod_univ_four, lamS, hole, Orb.fo, tp, pos, OO.phi3]
  --> k : ip ((sp ![0, 1] ![2, 3] h22).con (pm (pos 2 3 0) F) (PA 0)) (tp (OO.φ 2) (OO.φ 2)) = ip (G 3 2) (PA 0)
  have s : ysc 0 + ysc 2 = 4 * yShift := by rw [ysc, ysc, yShift, H1_eq _ (ar_ob _) (ar_ob _), I1_ob, I1_ob, show CC.e = dReal 0 from rfl]; push_cast; /-> ⊢ (0 - 1) * (h1 (dReal 0) (OO.φ 0) (OO.φ 0) + h1 (dReal 0) (OO.φ 1) (OO.φ 1)) + (9 - 35 * 0 / 2) * h1 (dReal 0) (OO.φ 1) (OO.φ 2) + ((2 - 1) * (h1 (dReal 0) (OO.φ 0) (OO.φ 0) + h1 (dReal 0) (OO.φ 1) (OO.φ 1)) + (9 - 35 * 2 / 2) * h1 (dReal 0) (OO.φ 1) (OO.φ 2)) = 4 * (-17 / 4 * h1 (dReal 0) (OO.φ 1) (OO.φ 2)) -/ ring
  simp only [Fin.coe_ofNat_eq_mod, Nat.reduceMod, Nat.sub_self, k, show YKap 0 = 0 from rfl, show YKap 2 = yLevel from rfl] at a2 a3 b0 b2
  --> a2 : |ww 0 2 F Y0 - yShift * ip F Y0| ≤ ∑ x ∈ range 16, YGather 1 2 x * nn (Cst (72 + x)) (G x (dim x))
  --> a3 : |ww 0 3 F Y0 - yShift * ip F Y0| ≤ ∑ x ∈ range 16, YGather 1 3 x * nn (Cst (72 + x)) (G x (dim x))
  --> b0 : |… + ysc 0 * ip F Y0 + 0 * ip ((sp ![0, 1] ![2, 3] h22).con (pm (pos 0 1 2) F) (PA (2 - 0))) (tp (OO.φ 2) (OO.φ 2)) + MM 0 1 2 (G 15 4)| ≤ ∑ x ∈ range 16, YGather 0 1 x * nn (Cst (72 + x)) (G x (dim x))
  --> b2 : |… + ysc 2 * ip F Y0 + yLevel * ip (G 3 2) (PA 0) + MM 2 3 0 (G 15 4)| ≤ ∑ x ∈ range 16, YGather 2 3 x * nn (Cst (72 + x)) (G x (dim x))
  simp only [sum_sub_distrib, sum_ite_eq', mem_range, Nat.reduceLT, if_true] at A
  --> A : |∑ x ∈ range 16, ls (CC.sem G AA) (rows x) - yLevel * ip (G 3 2) (PA 0) - (MM 0 1 2 (G 15 4) + MM 2 3 0 (G 15 4))| ≤ …
  rw [sum_congr rfl (f := fun S => Resid S * _) fun S hS => by rw [Resid, YRes, if_neg (by simp at hS; /-> S : ℕ;  hS : S < 16  ⊢ ¬16 < S -/ omega)]]
  --> ⊢ … ≤ ∑ S ∈ range 16, (Resid0 S + (YGather 0 1 S + YGather 2 3 S + 2 * (YGather 1 2 S + YGather 1 3 S))) * nn (Cst (72 + S)) (G S (dim S))
  simp only [add_mul, mul_add, mul_assoc, sum_add_distrib, ← mul_sum]
  --> ⊢ … ≤ ∑ x ∈ range 16, Resid0 x * nn (Cst (72 + x)) (G x (dim x)) + (∑ x ∈ range 16, YGather 0 1 x * nn (Cst (72 + x)) (G x (dim x)) + ∑ x ∈ range 16, YGather 2 3 x * nn (Cst (72 + x)) (G x (dim x)) + (2 * ∑ i ∈ range 16, YGather 1 2 i * nn (Cst (72 + i)) (G i (dim i)) + 2 * ∑ i ∈ range 16, YGather 1 3 i * nn (Cst (72 + i)) (G i (dim i))))
  rw [HH_eq, e2, e3]; rw [abs_le] at A a2 a3 b0 b2 ⊢
  --> a2 : -… ≤ ww 0 2 F Y0 - yShift * ip F Y0 ∧ ww 0 2 F Y0 - yShift * ip F Y0 ≤ ∑ x ∈ range 16, YGather 1 2 x * nn (Cst (72 + x)) (G x (dim x))
  --> a3 : -… ≤ ww 0 3 F Y0 - yShift * ip F Y0 ∧ ww 0 3 F Y0 - yShift * ip F Y0 ≤ ∑ x ∈ range 16, YGather 1 3 x * nn (Cst (72 + x)) (G x (dim x))
  --> b2 : -… ≤ hh CC.e 2 F Y0 + hh CC.e 3 F Y0 + ww 2 3 F Y0 + ysc 2 * ip F Y0 + yLevel * ip (G 3 2) (PA 0) + MM 2 3 0 (G 15 4) ∧ hh CC.e 2 F Y0 + hh CC.e 3 F Y0 + ww 2 3 F Y0 + ysc 2 * ip F Y0 + yLevel * ip (G 3 2) (PA 0) + MM 2 3 0 (G 15 4) ≤ ∑ x ∈ range 16, YGather 2 3 x * nn (Cst (72 + x)) (G x (dim x))
  --> A : -… ≤ ∑ x ∈ range 16, ls (CC.sem G AA) (rows x) - yLevel * ip (G 3 2) (PA 0) - (MM 0 1 2 (G 15 4) + MM 2 3 0 (G 15 4)) ∧ ∑ x ∈ range 16, ls (CC.sem G AA) (rows x) - yLevel * ip (G 3 2) (PA 0) - (MM 0 1 2 (G 15 4) + MM 2 3 0 (G 15 4)) ≤ ∑ i ∈ range 16, Resid0 i * nn (Cst (72 + i)) (G i (dim i))
  --> ⊢ (long)
  constructor <;> linarith only [A.1, A.2, a2.1, a2.2, a3.1, a3.2, b0.1, b0.2, b2.1, b2.2, congrArg (· * ip F Y0) s]
end res

lemma yprod {i k} (hi : i < 3) (hk : k < 4) (l) (hl : l < 3) :
    |ip (PA k) (PA k) * ww 0 1 (PA i) (tp (OO.φ i) (OO.φ l)) - Self (Ur k (Tr k)) 0 * YDrop i i l| ≤ YProdErr i k l (YDrop i i l) := by
  rw [(ww_bil (by decide)).symm, self20 (ar_pa hk), YProdErr, nrm2 (ar_pa hk)]
  --> ⊢ |ip (PA k) (PA k) * ww 0 1 (tp (OO.φ i) (OO.φ l)) (PA i) - ip (I2 (Ur k (Tr k))) (I2 (Ur k (Tr k))) * YDrop i i l| ≤ YFull k 0 ^ 2 * YDropErr i i l + PartN k (Tr k) * (YFull k 0 + nr (I2 (Ur k (Tr k)))) * |YDrop i i l|
  refine (abs_sub_le _ (ip (PA k) (PA k) * YDrop i i l) _).trans (add_le_add ?_ ?_)
  --> ⊢ |… - ip (PA k) (PA k) * YDrop i i l| ≤ YFull k 0 ^ 2 * YDropErr i i l
  · rw [← mul_sub, abs_mul, abs_of_nonneg (ip_self _)]; /-> ⊢ ip (PA k) (PA k) * |ww 0 1 (tp (OO.φ i) (OO.φ l)) (PA i) - YDrop i i l| ≤ YFull k 0 ^ 2 * YDropErr i i l -/ exact mul_le_mul (full0' hk) (ydrop (by omega) hi hl) (abs_nonneg _) (sq_nonneg _)
  --> ⊢ |ip (PA k) (PA k) * YDrop i i l - …| ≤ …
  rw [← sub_mul, abs_mul]; gcongr
  --> ⊢ |ip (PA k) (PA k) - …| ≤ …
  have := (nr_nonneg _).trans (near_pa hk); have := nr_nonneg (PA k + I2 (Ur k (Tr k)))
  --> this✝ : 0 ≤ PartN k (Tr k);  this : 0 ≤ nr (PA k + I2 (Ur k (Tr k)))
  grw [← full0 hk, ← nr_add, ← near_pa hk, ← ip_le, sub_ip, ip_add, ip_add, ip_comm (I2 _) (PA k)]; /-> ⊢ … ≤ |ip (PA k) (PA k) + ip (PA k) (I2 (Ur k (Tr k))) - (ip (PA k) (I2 (Ur k (Tr k))) + ip (I2 (Ur k (Tr k))) (I2 (Ur k (Tr k))))| -/ exact le_of_eq (congrArg _ (by ring))

lemma ymain : |MM 0 1 2 (AS Y0) + MM 2 3 0 (AS Y0) - yVal| ≤ 2 * (YProdErr 0 2 1 yDropA + YProdErr 2 0 2 yDropB) + (2 * YExch 2 0 1 + 2 * YExch 2 1 0 + 4 * YExch 0 2 2) * yMix := by
  have W := ww_bil (i := (0 : Fin 2)) (j := 1) (by decide)
  --> W : Bil (ww 0 1)
  obtain ⟨a, ha⟩ := cur2 (PA 0); obtain ⟨b, hb⟩ := cur2 (PA 2)
  --> a : Space → Space → ℝ;  ha : ∀ (x : Cf 2), PA 0 x = a (x 0) (x 1);  b : Space → Space → ℝ
  --> hb : ∀ (x : Cf 2), PA 2 x = b (x 0) (x 1)
  have sk : ∀ (x : Cf 4) i j, j < i → a (x i) (x j) = -a (x j) (x i) := fun x i j _ => by simpa [tr, pm, ha] using congrFun PA_skew ![x j, x i]
  obtain ⟨e0, e2⟩ : pm (pos 0 1 2) (AS Y0) = (2 : ℝ) • ((sp _ _ h22).ten (PA 0) (PA 2) - (sp _ _ h02).ten (PA 0) (PA 2) + pm (Equiv.swap 0 1) ((sp _ _ h02).ten (PA 0) (PA 2))) ∧
      pm (pos 2 3 0) (AS Y0) = (2 : ℝ) • ((sp _ _ h22).ten (PA 2) (PA 0) + (sp _ _ h02).ten (PA 0) (tr (PA 2)) - pm (Equiv.swap 0 1) ((sp _ _ h02).ten (tr (PA 2)) (PA 0))) := by
    have P : pr 4 0 = ![0, 1, 2, 3] ∧ pr 4 1 = ![1, 0, 2, 3] ∧ pr 4 2 = ![2, 0, 1, 3] ∧ pr 4 3 = ![0, 2, 1, 3] ∧ pr 4 4 = ![1, 2, 0, 3] ∧ pr 4 5 = ![2, 1, 0, 3] := by decide
    constructor <;> ext x <;> simp [AS, sum_range_succ, P, pm, tr, Y0, ten_ap, ha, hb, pos, Equiv.swap_apply_def, sk x] <;> ring
  --> e0 : pm (pos 0 1 2) (AS Y0) = 2 • ((sp ![0, 1] ![2, 3] h22).ten (PA 0) (PA 2) - (sp ![0, 2] ![1, 3] h02).ten (PA 0) (PA 2) + pm (⇑(Equiv.swap 0 1)) ((sp ![0, 2] ![1, 3] h02).ten (PA 0) (PA 2)))
  --> e2 : pm (pos 2 3 0) (AS Y0) = 2 • ((sp ![0, 1] ![2, 3] h22).ten (PA 2) (PA 0) + (sp ![0, 2] ![1, 3] h02).ten (PA 0) (tr (PA 2)) - pm (⇑(Equiv.swap 0 1)) ((sp ![0, 2] ![1, 3] h02).ten (tr (PA 2)) (PA 0)))
  have M : nn 12 (cp (PA 0) (tr (PA 2))) ≤ yMix := by
    have := ip_self (PA 0); have := ip_self (PA 3)
    --> this✝ : 0 ≤ ip (PA 0) (PA 0);  this : 0 ≤ ip (PA 3) (PA 3)
    grw [show tr (PA 2) = PA 3 from PA_tr 2, nn_cp', full1' (i := 0) (by omega), full1' (i := 3) (by omega), full0' (i := 3) (by omega), full0' (i := 0) (by omega), yMix]
  have x1 := yexch (i := 2) (m := 0) (l := 1) (by omega) (by omega) (by omega) _ M
  --> x1 : |ww 0 1 (cp (PA 2) (cp (PA 0) (tr (PA 2)))) (tp (OO.φ 0) (OO.φ 1))| ≤ YExch 2 0 1 * yMix
  have x2 := yexch (i := 2) (m := 1) (l := 0) (by omega) (by omega) (by omega) _ M
  --> x2 : |ww 0 1 (cp (PA 2) (cp (PA 0) (tr (PA 2)))) (tp (OO.φ 1) (OO.φ 0))| ≤ YExch 2 1 0 * yMix
  have x3 := yexch (i := 0) (m := 2) (l := 2) (by omega) (by omega) (by omega) (tr _) ((nn_pm tr_bij _ _).trans_le M)
  --> x3 : |ww 0 1 (cp (PA 0) (tr (cp (PA 0) (tr (PA 2))))) (tp (OO.φ 2) (OO.φ 2))| ≤ YExch 0 2 2 * yMix
  have p0 := yprod (i := 0) (k := 2) (by omega) (by omega) 1 (by omega)
  --> p0 : |ip (PA 2) (PA 2) * ww 0 1 (PA 0) (tp (OO.φ 0) (OO.φ 1)) - Self (Ur 2 (Tr 2)) 0 * YDrop 0 0 1| ≤ YProdErr 0 2 1 (YDrop 0 0 1)
  have p2 := yprod (i := 2) (k := 0) (by omega) (by omega) 2 (by omega)
  --> p2 : |ip (PA 0) (PA 0) * ww 0 1 (PA 2) (tp (OO.φ 2) (OO.φ 2)) - Self (Ur 0 (Tr 0)) 0 * YDrop 2 2 2| ≤ YProdErr 2 0 2 (YDrop 2 2 2)
  rw [← con_cross, ← tr_cross] at x1 x2; rw [← tr_tp, ww_tr] at x2; rw [cp_tr, ← con_cross] at x3
  --> x1 : |ww 0 1 (tr ((sp ![0, 1] ![2, 3] h22).con ((sp ![0, 2] ![1, 3] h02).ten (PA 0) (PA 2)) (PA 2))) (tp (OO.φ 0) (OO.φ 1))| ≤ YExch 2 0 1 * yMix
  --> x2 : |ww 0 1 ((sp ![0, 1] ![2, 3] h22).con ((sp ![0, 2] ![1, 3] h02).ten (PA 0) (PA 2)) (PA 2)) (tp (OO.φ 0) (OO.φ 1))| ≤ YExch 2 1 0 * yMix
  --> x3 : |ww 0 1 ((sp ![0, 1] ![2, 3] h22).con ((sp ![0, 2] ![1, 3] h02).ten (PA 0) (tr (PA 2))) (PA 0)) (tp (OO.φ 2) (OO.φ 2))| ≤ YExch 0 2 2 * yMix
  rw [show MM 0 1 2 (AS Y0) = ww 0 1 ((sp _ _ h22).con (pm (pos 0 1 2) (AS Y0)) (PA 2)) (tp (OO.φ 0) (OO.φ 1)) from rfl,
    show MM 2 3 0 (AS Y0) = ww 0 1 ((sp _ _ h22).con (pm (pos 2 3 0) (AS Y0)) (PA 0)) (tp (OO.φ 2) (OO.φ 2)) from rfl, e0, e2]
  simp only [(Spl.con_l _ _).smul, (Spl.con_l _ _).add, (Spl.con_l _ _).sub, con_swap, Spl.con_ten, tr_cross (tr (PA 2)), PA_skew, (Spl.con_r _ _).neg,
    W.smull, W.addl, W.subl, (W.l _).neg, yVal, yDropA, yDropB]
  rw [abs_le] at x1 x2 x3 p0 p2 ⊢; constructor <;> linarith only [x1.1, x1.2, x2.1, x2.2, x3.1, x3.2, p0.1, p0.2, p2.1, p2.2]

def TRIAL : Fam := fun S n => fam AA S n + fam4 Y0 S n
instance (S n) : Nice (TRIAL S n) := by unfold TRIAL; /-> ⊢ Nice (fam AA S n + fam4 Y0 S n) -/ infer_instance
lemma qs_Y0 (j) : OO.Qs j j Y0 := by
  fin_cases j; /-> ⊢ OO.Qs ((fun i => i) ⟨0, ⋯⟩) ((fun i => i) ⟨0, ⋯⟩) Y0 -/ exacts [(PA_qs 0 1 rfl).1.ten h22 _, (PA_qs 0 1 rfl).2.ten h22 _, (PA_qs 2 3 rfl).1.ten' h22 h23 _, (PA_qs 2 3 rfl).2.ten' h22 h23 _]
lemma good_trial (S) (hS : S < 16) : CC.Good S (TRIAL S (dim S)) := by
  by_cases e : S = 15
  --> e : S = 15
  · subst e; /-> hS : 15 < 16  ⊢ CC.Good 15 (TRIAL 15 (dim 15)) -/ exact (show TRIAL 15 (dim 15) = _ from zero_add _) ▸ OO.good4 Y0 qs_Y0 15 hS
  --> e : ¬S = 15
  · rw [TRIAL, fam4_zero _ hS e, add_zero]; /-> ⊢ CC.Good S (fam AA S (dim S)) -/ exact CC.good_fam good_AA S hS
lemma ket_trial : AS (CC.ket TRIAL) = AS (CC.ket (fam AA)) + AS Y0 := by
  rw [← CC.ket4 Y0, ← AS_lin.add]; /-> ⊢ AS (CC.ket TRIAL) = AS (CC.ket (fam AA) + CC.ket (fam4 Y0)) -/ simp only [Orb.ket, TRIAL, (CC.mkF_lin _).add, sum_add_distrib]
lemma symm_trial (h : ∀ S, AA S ∈ Symm 2) (S n) : TRIAL S n ∈ Symm n := by
  refine add_mem ?_ ?_
  --> ⊢ fam AA S n ∈ Symm n
  · unfold fam; split; /-> ⊢ 1 ∈ Symm 0 -/ exacts [fun _ _ _ => rfl, h S, zero_mem _]
  --> ⊢ fam4 Y0 S n ∈ Symm n
  · unfold fam4; split
    --> ⊢ (1 / 6) • AS Y0 ∈ Symm 4
    exacts [Submodule.smul_mem _ _ (symm_AS fun R hR x => congrArg₂ (· * ·) (h 3 R hR ((sp _ _ h22).p x)) (h 12 R hR ((sp _ _ h22).q x))), zero_mem _]

theorem energy_trial : |HH CC.e (AS (CC.ket TRIAL)) (AS (CC.ket TRIAL)) / 6 - (enVal + yVal)| ≤ enErr + yErr := by
  have rep := OO.rep_ket _ (OO.good4 Y0 qs_Y0); rw [OO.ket4] at rep
  --> rep : OO.Rep (AS Y0) fun S n => ↑(np S) • fam4 Y0 S n
  obtain ⟨G, _, rep, z, e⟩ : ∃ G : Fam, (∀ S n, Nice (G S n)) ∧ OO.Rep (AS Y0) G ∧ (∀ S ∈ range 16, S ≠ 15 → G S (dim S) = 0) ∧ G 15 4 = AS Y0 :=
    ⟨_, fun _ _ => inferInstance, rep, fun S h e => by rw [fam4_zero _ (mem_range.1 h) e, smul_zero], by simp [fam4, show np 15 = 6 from rfl]⟩
  have c0 : 0 < Cst 87 := cst_pos (S := 15) (by omega)
  have N : nn (Cst 87) (AS Y0) ≤ 6 * yNorm := by
    refine (nn_AS c0 _).trans (mul_le_mul_of_nonneg_left (sqrt_le_sqrt ?_) (by norm_num))
    --> ⊢ kt Y0 Y0 + Cst 87 * ip Y0 Y0 ≤ YFull 2 0 ^ 2 * (YFull 0 1 ^ 2 + YFull 1 1 ^ 2) + YFull 0 0 ^ 2 * (YFull 2 1 ^ 2 + YFull 3 1 ^ 2 + Cst 87 * YFull 2 0 ^ 2)
    have k : ∀ i, kin 1 (PA i) (PA i) = kin 0 (PA (Tr i)) (PA (Tr i)) := fun i => by rw [← PA_tr, ← kin_pm tr_bij 1]; /-> i : ℕ  ⊢ kin (![1, 0] 1) (pm ![1, 0] (PA i)) (pm ![1, 0] (PA i)) = kin 0 (tr (PA i)) (tr (PA i)) -/ rfl
    have k0 : kin 0 Y0 Y0 = _ := (sub_sp _ _ h22).kin_ten (PA 0) (PA 0) (PA 2) (PA 2) 0
    --> k0 : kin 0 Y0 Y0 = ip (PA 2) (PA 2) * kin 0 (PA 0) (PA 0)
    have k1 : kin 1 Y0 Y0 = _ := (sub_sp _ _ h22).kin_ten (PA 0) (PA 0) (PA 2) (PA 2) 1
    --> k1 : kin 1 Y0 Y0 = ip (PA 2) (PA 2) * kin 1 (PA 0) (PA 0)
    have := ip_self (PA 0); have := ip_self (PA 2); have := kin_nonneg 0 (PA 0); have := kin_nonneg 0 (PA 1); have := kin_nonneg 0 (PA 2); have := kin_nonneg 0 (PA 3)
    --> this✝⁴ : 0 ≤ ip (PA 0) (PA 0);  this✝³ : 0 ≤ ip (PA 2) (PA 2);  this✝² : 0 ≤ kin 0 (PA 0) (PA 0)
    --> this✝¹ : 0 ≤ kin 0 (PA 1) (PA 1);  this✝ : 0 ≤ kin 0 (PA 2) (PA 2);  this : 0 ≤ kin 0 (PA 3) (PA 3)
    grw [← full1' (i := 0) (by omega), ← full1' (i := 1) (by omega), ← full1' (i := 2) (by omega), ← full1' (i := 3) (by omega), ← full0' (i := 2) (by omega), ← full0' (i := 0) (by omega)]
    --> ⊢ kt Y0 Y0 + Cst 87 * ip Y0 Y0 ≤ ip (PA 2) (PA 2) * (kin 0 (PA 0) (PA 0) + kin 0 (PA 1) (PA 1)) + ip (PA 0) (PA 0) * (kin 0 (PA 2) (PA 2) + kin 0 (PA 3) (PA 3) + Cst 87 * ip (PA 2) (PA 2))
    rw [kt, Fin.sum_univ_four, k0, k1]; simp only [Y0, kin_ten22, Spl.ip_ten, k, show Tr 0 = 1 from rfl, show Tr 2 = 3 from rfl]; /-> ⊢ ip (PA 2) (PA 2) * kin 0 (PA 0) (PA 0) + ip (PA 2) (PA 2) * kin 0 (PA 1) (PA 1) + ip (PA 0) (PA 0) * kin 0 (PA 2) (PA 2) + ip (PA 0) (PA 0) * kin 0 (PA 3) (PA 3) + Cst 87 * (ip (PA 0) (PA 0) * ip (PA 2) (PA 2)) ≤ … -/ exact le_of_eq (by ring)
  have r := residual rep (z 0 (by decide) (by decide))
  --> r : |HH CC.e (AS Y0) (AS (CC.ket (fam AA)) + AS Y0)| ≤ 6 * ∑ S ∈ range 16, Resid S * nn (Cst (72 + S)) (G S (dim S))
  rw [sum_eq_single_of_mem 15 (by decide) fun S h e => by rw [z S h e, nn_zero, mul_zero], (HH_bil _).addr] at r
  --> r : |HH CC.e (AS Y0) (AS (CC.ket (fam AA))) + HH CC.e (AS Y0) (AS Y0)| ≤ 6 * (Resid 15 * nn (Cst (72 + 15)) (G 15 (dim 15)))
  change _ ≤ 6 * (Resid 15 * nn (Cst 87) (G 15 4)) at r
  --> r : |HH CC.e (AS Y0) (AS (CC.ket (fam AA))) + HH CC.e (AS Y0) (AS Y0)| ≤ 6 * (Resid 15 * nn (Cst 87) (G 15 4))
  have i := ident' rep
  --> i : HH CC.e (AS Y0) (AS (CC.ket (fam AA))) = 6 * ∑ S ∈ range 16, ls (CC.sem G AA) (rows S)
  rw [sum_eq_single_of_mem 15 (by decide) fun S h e => rows_zero (mem_range.1 h) (z S h e)] at i
  --> i : HH CC.e (AS Y0) (AS (CC.ket (fam AA))) = 6 * ls (CC.sem G AA) (rows 15)
  have q := rows15 rep; have m := ymain; have x := energy_le
  --> q : |ls (CC.sem G AA) (rows 15) - (MM 0 1 2 (G 15 4) + MM 2 3 0 (G 15 4))| ≤ Resid0 15 * nn (Cst 87) (G 15 4)
  --> m : |MM 0 1 2 (AS Y0) + MM 2 3 0 (AS Y0) - yVal| ≤ 2 * (YProdErr 0 2 1 yDropA + YProdErr 2 0 2 yDropB) + (2 * YExch 2 0 1 + 2 * YExch 2 1 0 + 4 * YExch 0 2 2) * yMix
  --> x : |HH CC.e (AS (CC.ket (fam AA))) (AS (CC.ket (fam AA))) / 6 - enVal| ≤ enErr
  rw [e] at q r
  --> r : |HH CC.e (AS Y0) (AS (CC.ket (fam AA))) + HH CC.e (AS Y0) (AS Y0)| ≤ 6 * (Resid 15 * nn (Cst 87) (AS Y0))
  --> q : |ls (CC.sem G AA) (rows 15) - (MM 0 1 2 (AS Y0) + MM 2 3 0 (AS Y0))| ≤ Resid0 15 * nn (Cst 87) (AS Y0)
  rw [ket_trial, (HH_bil _).add2, (HH_bil _).symm _ (AS Y0), yErr]; rw [abs_le] at q r m x ⊢
  --> r : -(6 * (Resid 15 * nn (Cst 87) (AS Y0))) ≤ … ∧ HH CC.e (AS Y0) (AS (CC.ket (fam AA))) + HH CC.e (AS Y0) (AS Y0) ≤ …
  --> q : -(Resid0 15 * nn (Cst 87) (AS Y0)) ≤ … ∧ ls (CC.sem G AA) (rows 15) - (MM 0 1 2 (AS Y0) + MM 2 3 0 (AS Y0)) ≤ Resid0 15 * nn (Cst 87) (AS Y0)
  --> m : -(… + …) ≤ MM 0 1 2 (AS Y0) + MM 2 3 0 (AS Y0) - yVal ∧ MM 0 1 2 (AS Y0) + MM 2 3 0 (AS Y0) - yVal ≤ 2 * (YProdErr 0 2 1 yDropA + YProdErr 2 0 2 yDropB) + (2 * YExch 2 0 1 + 2 * YExch 2 1 0 + 4 * YExch 0 2 2) * yMix
  --> x : -enErr ≤ … ∧ HH CC.e (AS (CC.ket (fam AA))) (AS (CC.ket (fam AA))) / 6 - enVal ≤ enErr  ⊢ (long)
  constructor <;> linarith only [q.1, q.2, r.1, r.2, m.1, m.2, x.1, x.2, i, mul_le_mul_of_nonneg_left N (show 0 ≤ Resid0 15 + Resid 15 from FF.h.2.2.2.2.2.2.2.2.2.2.2.2.2.2.2.2.2.2.2.2.2.2.2.2.2.2.2.2.2.2.2.2.1)]
end SiO
end

set_option maxRecDepth 10000
set_option maxHeartbeats 800000
set_option synthInstance.maxSize 4000
set_option autoImplicit false
noncomputable section
namespace SiO
open MeasureTheory Real Finset Function Filter Topology
open Numerics

def cq (k : ℕ) : ℚ := ((ParN k : ℚ) - 10000000000000000) / 1000000000
lemma cq_eq (k) : (cq k : ℝ) = Cst k := by simp [cq, Cst]
def PR : Par := ⟨fun T m => cq (6 * T + m), cq 36, cq 37, fun k => cq (38 + k), fun k => cq (41 + k), fun k v => cq (44 + 4 * k + v), fun S => cq (56 + S), fun S => cq (72 + S)⟩

def HasL (n : ℕ) (z a : ℕ → ℝ) (v : ℝ) : Prop := ∑ i ∈ range n, a i * z i = v
def HasQ (n : ℕ) (z : ℕ → ℝ) (M : ℕ → ℕ → ℝ) (v : ℝ) : Prop := ∑ i ∈ range n, ∑ j ∈ range n, z i * M i j * z j = v
section quad
variable {n m : ℕ} {z a b : ℕ → ℝ} {M N : ℕ → ℕ → ℝ} {u v : ℝ}
lemma HasL.add (p : HasL n z a u) (q : HasL n z b v) : HasL n z (fun i => a i + b i) (u + v) := by rw [← p, ← q]; simp only [HasL, add_mul, sum_add_distrib]
lemma HasL.sub (p : HasL n z a u) (q : HasL n z b v) : HasL n z (fun i => a i - b i) (u - v) := by rw [← p, ← q]; simp only [HasL, sub_mul, sum_sub_distrib]
lemma HasL.times (p : HasL n z a u) (c) : HasL n z (fun i => c * a i) (c * u) := by rw [← p]; /-> ⊢ HasL n z (fun i => c * a i) (c * ∑ i ∈ range n, a i * z i) -/ simp only [HasL, mul_sum, mul_assoc]
lemma HasL.sum (p : ∀ k < m, HasL n z (M k) (b k)) : HasL n z (fun i => ∑ k ∈ range m, M k i) (∑ k ∈ range m, b k) := by
  simp only [HasL, sum_mul]; rw [sum_comm]; /-> ⊢ ∑ y ∈ range m, ∑ x ∈ range n, M y x * z x = ∑ k ∈ range m, b k -/ exact sum_congr rfl fun k h => p k (mem_range.1 h)
lemma HasL.dl (h : m < n) : HasL n z (Dl m) (z m) := by simp [HasL, Dl, h]
lemma HasL.mul (p : HasL n z a u) (q : HasL n z b v) : HasQ n z (fun i j => a i * b j) (u * v) := by
  rw [← p, ← q, sum_mul_sum]; /-> ⊢ HasQ n z (fun i j => a i * b j) (∑ i ∈ range n, ∑ j ∈ range n, a i * z i * (b j * z j)) -/ exact sum_congr rfl fun _ _ => sum_congr rfl fun _ _ => by ring
lemma HasQ.add (p : HasQ n z M u) (q : HasQ n z N v) : HasQ n z (fun i j => M i j + N i j) (u + v) := by rw [← p, ← q]; simp only [HasQ, mul_add, add_mul, sum_add_distrib]
lemma HasQ.sub (p : HasQ n z M u) (q : HasQ n z N v) : HasQ n z (fun i j => M i j - N i j) (u - v) := by rw [← p, ← q]; simp only [HasQ, mul_sub, sub_mul, sum_sub_distrib]
lemma HasQ.neg (p : HasQ n z M u) : HasQ n z (fun i j => -M i j) (-u) := by rw [← p]; /-> ⊢ HasQ n z (fun i j => -M i j) (-∑ i ∈ range n, ∑ j ∈ range n, z i * M i j * z j) -/ simp [HasQ]
lemma HasQ.times (p : HasQ n z M u) (c) : HasQ n z (fun i j => c * M i j) (c * u) := by rw [← p]; simp only [HasQ, mul_sum, mul_left_comm _ c, mul_assoc c]
lemma HasQ.sum {M : ℕ → ℕ → ℕ → ℝ} (p : ∀ k < m, HasQ n z (M k) (b k)) : HasQ n z (fun i j => ∑ k ∈ range m, M k i j) (∑ k ∈ range m, b k) := by
  simp only [HasQ, sum_mul, mul_sum, sum_comm (t := range m)]; /-> ⊢ ∑ y ∈ range m, ∑ x ∈ range n, ∑ x_1 ∈ range n, z x * M y x x_1 * z x_1 = ∑ k ∈ range m, b k -/ exact sum_congr rfl fun k h => p k (mem_range.1 h)
lemma HasQ.dl : HasQ n z Dl (∑ i ∈ range n, z i ^ 2) := sum_congr rfl fun i h => by simp [Dl, mem_range.1 h, sq]
lemma HasQ.pos (p : HasQ n z M u) (h : psd n M) : 0 ≤ u := p ▸ h z
end quad

lemma bazley {B : ℕ} (β : ℕ → F1) [∀ i, Nice (β i)] (f : F1) [Nice f] {s : ℝ} (w : Fn 2) [Nice w] (hs : s = 0 ∨ s = 1 ∧ tr w = -w)
    (h : psd B fun i j => Dl i j - (cr (β i * β j) (f * f) - s * cr (β i * f) (f * β j))) : (1 + s) * ∑ i ∈ range B, ip w (tp (β i) f) ^ 2 ≤ ww 0 1 w w := by
  let q := fun f g : Fn 2 => ∫ x, f x * g x * ‖x 0 - x 1‖
  have Q : Bil q := wt_bil fun f _ => cr_int f
  have qt : ∀ a b c d : F1, q (tp a b) (tp c d) = cr (a * c) (b * d) := fun a b c d => by simp only [q, cr, tp, Pi.mul_apply, mul_mul_mul_comm (a _)]
  have key : ∀ (g : Fn 2) [Nice g], 2 * ip w g - q g g ≤ ww 0 1 w w := fun g _ => by
    --> g : Cf 2 → ℝ;  x✝ : Nice g  ⊢ 2 * ip w g - q g g ≤ ww 0 1 w w
    have H := (HasI.times ⟨L2.imul w g, rfl⟩ 2).sub ⟨cr_int (g * g), rfl⟩
    --> H : HasI (fun z => 2 * (w z * g z) - (g * g) z * ‖z 0 - z 1‖) ((2 * ∫ (z : Cf 2), w z * g z) - ∫ (z : Cf 2), (g * g) z * ‖z 0 - z 1‖)
    refine H.2.ge.trans (integral_mono_ae H.1 (int_R (isR_v (by decide)) (w * w)) ((ae_R (isR_v (i := (0 : Fin 2)) (j := 1) (by decide))).mono fun x hx => ?_))
    --> x : Cf 2;  hx : ‖x 0 - x 1‖ ≠ 0
    --> ⊢ (fun z => 2 * (w z * g z) - (g * g) z * ‖z 0 - z 1‖) x ≤ (fun x => w x * w x / ‖x 0 - (fun x => x 1) x‖) x
    refine (le_div_iff₀ (by positivity)).2 ?_; simp only [Pi.mul_apply]; /-> ⊢ (2 * (w x * g x) - g x * g x * ‖x 0 - x 1‖) * ‖x 0 - x 1‖ ≤ w x * w x -/ linarith [sq_nonneg (w x - g x * ‖x 0 - x 1‖)]
  clear_value q
  have e1 : ∀ i, ip w (tp (β i) f - s • tp f (β i)) = (1 + s) * ip w (tp (β i) f) := fun i => by
    --> i : ℕ  ⊢ ip w (tp (β i) f - s • tp f (β i)) = (1 + s) * ip w (tp (β i) f)
    obtain rfl | ⟨rfl, hw⟩ := hs
    --> h : psd B fun i j => Dl i j - (cr (β i * β j) (f * f) - 0 * cr (β i * f) (f * β j))
    --> ⊢ ip w (tp (β i) f - 0 • tp f (β i)) = (1 + 0) * ip w (tp (β i) f)
    · simp
    --> hw : tr w = -w;  h : psd B fun i j => Dl i j - (cr (β i * β j) (f * f) - 1 * cr (β i * f) (f * β j))
    --> ⊢ ip w (tp (β i) f - 1 • tp f (β i)) = (1 + 1) * ip w (tp (β i) f)
    · rw [ip_sub, one_smul, ← ip_tr w (tp f _), hw, tr_tp, neg_ip]; /-> ⊢ ip w (tp (β i) f) - -ip w (tp (β i) f) = (1 + 1) * ip w (tp (β i) f) -/ ring
  have e2 : ∀ i j, q (tp (β i) f - s • tp f (β i)) (tp (β j) f - s • tp f (β j)) = (1 + s) * (cr (β i * β j) (f * f) - s * cr (β i * f) (f * β j)) := fun i j => by
    --> i j : ℕ
    --> ⊢ q (tp (β i) f - s • tp f (β i)) (tp (β j) f - s • tp f (β j)) = (1 + s) * (cr (β i * β j) (f * f) - s * cr (β i * f) (f * β j))
    simp only [Q.subl, Q.subr, Q.smull, Q.smulr, qt]; rw [cr_bil.symm (f * f)]
    --> ⊢ cr (β i * β j) (f * f) - s * cr (β i * f) (f * β j) - (s * cr (f * β j) (β i * f) - s * (s * cr (β i * β j) (f * f))) = …
    obtain rfl | ⟨rfl, -⟩ := hs <;> simp only [mul_comm (β _) f, cr_bil.symm (f * β j) (f * β i)] <;> ring
  have K := key (∑ i ∈ range B, ip w (tp (β i) f) • (tp (β i) f - s • tp f (β i)))
  --> K : 2 * ip w (∑ i ∈ range B, ip w (tp (β i) f) • (tp (β i) f - s • tp f (β i))) - q (∑ i ∈ range B, ip w (tp (β i) f) • (tp (β i) f - s • tp f (β i))) (∑ i ∈ range B, ip w (tp (β i) f) • (tp (β i) f - s • tp f (β i))) ≤ ww 0 1 w w
  have P := ((HasQ.dl (z := fun i => ip w (tp (β i) f))).sub rfl).pos h
  --> P : 0 ≤ ∑ i ∈ range B, ip w (tp (β i) f) ^ 2 - ∑ i ∈ range B, ∑ j ∈ range B, (fun i => ip w (tp (β i) f)) i * (cr (β i * β j) (f * f) - s * cr (β i * f) (f * β j)) * (fun i => ip w (tp (β i) f)) j
  rw [Q.comb, ip_sum] at K; simp only [ip_smul, e1, e2, mul_left_comm _ (1 + s), mul_assoc (1 + s), ← mul_sum, ← sq (ip _ _)] at K
  --> K : (1 + s) * (2 * ∑ i ∈ range B, ip w (tp (β i) f) ^ 2) - (1 + s) * ∑ i ∈ range B, ∑ i_1 ∈ range B, ip w (tp (β i) f) * (cr (β i * β i_1) (f * f) - s * cr (β i * f) (f * β i_1)) * ip w (tp (β i_1) f) ≤ ww 0 1 w w
  obtain rfl | ⟨rfl, -⟩ := hs <;> linarith

variable [FF]
def VB (c : ℕ → ℝ) : F1 := ∑ p ∈ range nBas, c p • bs p
instance (c) : Nice (VB c) := by unfold VB; /-> ⊢ Nice (∑ p ∈ range nBas, c p • bs p) -/ infer_instance
def vv (T v u s : ℕ) : F1 := VB (Vec1 T v u s)
instance (T v u s) : Nice (vv T v u s) := by unfold vv; /-> ⊢ Nice (VB (Vec1 T v u s)) -/ infer_instance
def gg (T u : ℕ) : F1 := vv T 2 u 3
instance (T u) : Nice (gg T u) := by unfold gg; /-> ⊢ Nice (vv T 2 u 3) -/ infer_instance
def FM (T v : ℕ) := fm (Form T v 0) (Form T v 1) (Form T v 2) (Form T v 3)
lemma BG_eq (k) {p q} (hp : p < nBas) (hq : q < nBas) : BG k p q = of1 k (bs p) (bs q) := G1s_eq k (FF.h.2.2.2.1.2.1 p hp) (FF.h.2.2.2.1.2.1 q hq) ..
lemma Bil.vv {q} (h : Bil q) (c d : ℕ → ℝ) {M : ℕ → ℕ → ℝ} (e : ∀ p < nBas, ∀ r < nBas, q (bs p) (bs r) = M p r) :
    ∑ p ∈ range nBas, c p * ∑ r ∈ range nBas, M p r * d r = q (VB c) (VB d) :=
  ((h.l _).comb _ (fun _ _ => inferInstance) fun p hp _ => ((h.r _).comb _ (fun _ _ => inferInstance) fun r hr _ => e p hp r hr).trans (by simp only [mul_comm])).symm
lemma VG_eq (k T v u s t) : VG k T v u s t = of1 k (vv T v u s) (vv T v u t) := by
  refine Eq.trans (sum_congr rfl fun p _ => ?_) ((of1_bil k).vv _ _ fun p a q b => (BG_eq k a b).symm)
  --> p : ℕ;  x✝ : p ∈ range nBas
  --> ⊢ (if Vec1 T v u s p = 0 then 0 else Vec1 T v u s p * ∑ q ∈ range nBas, if (fun q => if (fun q => Vec1 T v u t q) q = 0 then 0 else 1) q = 0 then 0 else BG k p q * (fun q => Vec1 T v u t q) q) = Vec1 T v u s p * ∑ r ∈ range nBas, BG k p r * Vec1 T v u t r
  split_ifs with h
  --> h : Vec1 T v u s p = 0  ⊢ 0 = Vec1 T v u s p * ∑ r ∈ range nBas, BG k p r * Vec1 T v u t r
  · simp [h]
  --> h : ¬Vec1 T v u s p = 0  ⊢ (Vec1 T v u s p * …) = …
  · exact congrArg _ (sum_congr rfl fun q _ => by by_cases h : Vec1 T v u t q = 0 <;> simp [h])
lemma skip0 (x y : ℝ) [Decidable (y = 0)] : (if y = 0 then 0 else x * y) = x * y := by split_ifs with h <;> simp [h]
lemma Ham_eq (T) {v} (hv : v < 3) (u w) : Ham T v u w = FM T v (vv T v u 0) (vv T v w 0) := by
  simp only [Ham, Act, hv.ne, if_false, skip0]; /-> ⊢ ∑ x ∈ range nBas, Vec0 T v u 0 x * ∑ x_1 ∈ range nBas, (FormT T v 0 * BG 1 x x_1 - FormT T v 1 * BG 2 x x_1 - FormT T v 2 * BG 3 x x_1 + FormT T v 3 * BG 0 x x_1) * Vec0 T v w 0 x_1 = FM T v (vv T v u 0) (vv T v w 0) -/ exact (fm_bil ..).vv _ _ fun p a q b => by simp only [BG_eq _ a b]; /-> p : ℕ;  a : p < nBas;  q : ℕ;  b : q < nBas  ⊢ fm (Form T v 0) (Form T v 1) (Form T v 2) (Form T v 3) (bs p) (bs q) = FormT T v 0 * of1 1 (bs p) (bs q) - FormT T v 1 * of1 2 (bs p) (bs q) - FormT T v 2 * of1 3 (bs p) (bs q) + FormT T v 3 * of1 0 (bs p) (bs q) -/ rfl
lemma Ham_ip (T u w) : Ham T 3 u w = ip (vv T 2 w 0) (gg T u) := by
  rw [ip_comm]; simp only [Ham, Act, if_true, skip0]; /-> ⊢ ∑ x ∈ range nBas, Vec0 T 3 u 3 x * ∑ x_1 ∈ range nBas, BG 0 x x_1 * Vec0 T 3 w 0 x_1 = ip (gg T u) (vv T 2 w 0) -/ exact ip_bil.vv _ _ fun p a q b => (BG_eq 0 a b).symm
lemma Res_le {T} (hT : T < 6) (v u) (f : F1) [Nice f] : (FM T v f (vv T v u 0) - ip f (gg T u)) ^ 2 ≤ Res T v u * (k1 f f + cReal T 2 * ip f f) := by
  simp only [Res, VG_eq]
  exact fm_fit _ _ _ _ (FF.h.2.2.2.2.2.2.2.2.2.2.2.2.2.2.2.2.2.2.2.2.2.1 T hT).1 f _ (vv T v u 1) (vv T v u 2) (vv T v u 3) (Y := vv T v u 4)
    (by simp only [vv, VB, smul_sum, ← sum_sub_distrib, smul_smul, ← sub_smul]; /-> ⊢ ∑ p ∈ range nBas, Vec1 T v u 4 p • bs p = ∑ x ∈ range nBas, (Form T v 3 * Vec1 T v u 0 x - Form T v 1 * Vec1 T v u 1 x - Form T v 2 * Vec1 T v u 2 x - Vec1 T v u 3 x) • bs x -/ rfl)
lemma gg_low (T) {u} (h : u < 6) : gg T u = bs u := by simp [gg, vv, VB, Vec1, Vec0, h, Dl, lt_bas (p := u) (by omega)]
lemma vv_adm (T) {v u} (hv : v < 3) (hu : u < First T 2) : vv T v u 0 ∈ Adm (T = 0) := (Adm (T = 0)).sum_mem (t := range nBas) (f := fun p => Vec1 T v u 0 p • bs p) fun p hp => ⟨inferInstance, fun h => by
  --> ⊢ Ax (Vec1 T v u 0 p • bs p)
  obtain rfl := of_decide_eq_true h
  --> hu : u < First 0 2;  h : decide (0 = 0) = true  ⊢ Ax (Vec1 0 v u 0 p • bs p)
  obtain e | e := FF.h.2.2.2.2.2.2.2.2.2.2.2.2.2.2.2.2.2.2.2.2.1 v hv u hu p (mem_range.1 hp)
  --> e : bPos p 0 = 0 ∧ bPos p 1 = 0
  · simp only [bs, e]; /-> ⊢ Ax (Vec1 0 v u 0 p • IS (bItem p) 0 0) -/ exact fun x y a b => congrArg (_ * ·) (IS_ax _ x y a b)
  --> e : Vec0 0 v u 0 p = 0
  · simp [Vec1, e, Ax]⟩

lemma base {T} (hT : T < 6) (f) (hf : f ∈ Adm (T = 0)) :
    (∑ u ∈ range (First T 2), Res T 2 u / cWt T u 1) * (k1 f f + cReal T 2 * ip f f) - ∑ i ∈ range (First T 2), Pen T i * ip f (gg T i) ^ 2 ≤ FM T 2 f f := by
  obtain ⟨c0, w0, H⟩ := FF.h.2.2.2.2.2.2.2.2.2.2.2.2.2.2.2.2.2.2.2.2.2.1 T hT
  --> c0 : 0 < cReal T 2;  w0 : ∀ u < First T 2, 0 < cWt T u 0 ∧ 0 < cWt T u 1
  --> H : ∀ v < 2, 0 < cReal T v ∧ Count T (cNat T (2 + v)) ≤ cNat T v ∧ psd (cNat T v) fun i j => -Ham T v (First T v + i) (First T v + j) - Dl i j
  have nf := hf.1
  --> nf : Nice f
  have s0 : ∀ v < 2, 0 < Chg T v := fun v hv => by have := (H v hv).1; unfold Chg; /-> v : ℕ;  hv : v < 2;  this : 0 < cReal T v  ⊢ 0 < 2 * cReal T v * (↑(cNat T (2 + v)) + 1) -/ positivity
  have one : ∀ v < 2, -(Share T v * ∑ i ∈ range (cNat T v), (1 + 1 / cWt T (First T v + i) 0) * Res T v (First T v + i)) * (k1 f f + cReal T 2 * ip f f) -
      ∑ i ∈ range (cNat T v), Pen T (First T v + i) * ip f (gg T (First T v + i)) ^ 2 ≤ Share T v * FM T v f f := fun v hv => by
    --> v : ℕ;  hv : v < 2
    --> ⊢ -(Share T v * ∑ i ∈ range (cNat T v), (1 + 1 / cWt T (First T v + i) 0) * Res T v (First T v + i)) * (k1 f f + cReal T 2 * ip f f) - ∑ i ∈ range (cNat T v), Pen T (First T v + i) * ip f (gg T (First T v + i)) ^ 2 ≤ Share T v * FM T v f f
    obtain ⟨k0, cn, ps⟩ := H v hv
    --> k0 : 0 < cReal T v;  cn : Count T (cNat T (2 + v)) ≤ cNat T v
    --> ps : psd (cNat T v) fun i j => -Ham T v (First T v + i) (First T v + j) - Dl i j
    have lt : ∀ i < cNat T v, First T v + i < First T 2 ∧ Pen T (First T v + i) = Share T v * (1 + cWt T (First T v + i) 0) := fun i hi => by
      --> i : ℕ;  hi : i < cNat T v
      --> ⊢ First T v + i < First T 2 ∧ Pen T (First T v + i) = Share T v * (1 + cWt T (First T v + i) 0)
      interval_cases v <;> simp [Pen, First, hi, add_assoc]; /-> hv : 0 < 2;  k0 : 0 < cReal T 0;  cn : Count T (cNat T (2 + 0)) ≤ cNat T 0;  ps : psd (cNat T 0) fun i j => -Ham T 0 (First T 0 + i) (First T 0 + j) - Dl i j;  hi : i < cNat T 0  ⊢ i < cNat T 0 + cNat T 1 -/ omega
    have L := lehmann k0 (T = 0) (cNat T (2 + v)) (cNat T v) (le_of_eq_of_le (by simp only [cnt, card_filter, sum_product, Count, decide_eq_true_eq]) cn) (Zn v) (q := FM T v) (fm_bil ..)
      (fun f => by interval_cases v <;> simp [FM, fm, Form, Chg, Zn] <;> ring) (fun i => vv T v (First T v + i) 0) (fun i hi => vv_adm T (by omega) (lt i hi).1)
      (fun x => by have := ((HasQ.neg (z := x) rfl).sub .dl).pos ps; simp only [Ham_eq T (v := v) (by omega)] at this; linarith) f hf
    --> L : -∑ i ∈ range (cNat T v), FM T v f (vv T v (First T v + i) 0) ^ 2 ≤ FM T v f f
    have sh : 0 ≤ Share T v := by have := s0 v hv; unfold Share; /-> this : 0 < Chg T v  ⊢ 0 ≤ (if v = 0 then 14 else 8) / Chg T v -/ positivity
    refine le_trans ?_ (mul_le_mul_of_nonneg_left L sh)
    --> ⊢ … ≤ Share T v * -∑ i ∈ range (cNat T v), FM T v f (vv T v (First T v + i) 0) ^ 2
    simp only [← sum_neg_distrib, mul_sum, sum_mul, ← sum_sub_distrib]; refine sum_le_sum fun i hi => ?_
    --> i : ℕ;  hi : i ∈ range (cNat T v)
    --> ⊢ -(Share T v * ((1 + 1 / cWt T (First T v + i) 0) * Res T v (First T v + i))) * (k1 f f + cReal T 2 * ip f f) - … ≤ Share T v * -…
    obtain ⟨a, b⟩ := lt i (mem_range.1 hi)
    --> a : First T v + i < First T 2;  b : Pen T (First T v + i) = Share T v * (1 + cWt T (First T v + i) 0)
    have η := (w0 _ a).1
    --> η : 0 < cWt T (First T v + i) 0
    have R := Res_le hT v (First T v + i) f
    --> R : (FM T v f (vv T v (First T v + i) 0) - ip f (gg T (First T v + i))) ^ 2 ≤ Res T v (First T v + i) * (k1 f f + cReal T 2 * ip f f)
    rw [b]; generalize cWt T _ 0 = e at η; generalize FM T v f _ = x at R; generalize ip f (gg T _) = y at R
    --> e : ℝ;  η : 0 < e;  x y : ℝ
    --> R : (x - y) ^ 2 ≤ Res T v (First T v + i) * (k1 f f + cReal T 2 * ip f f)
    --> ⊢ -(Share T v * ((1 + 1 / e) * Res T v (First T v + i))) * (k1 f f + cReal T 2 * ip f f) - Share T v * (1 + e) * y ^ 2 ≤ Share T v * -x ^ 2
    have am := two_mul_le_add_of_sq_le_mul (r := y * (x - y)) (a := e * y ^ 2) (b := 1 / e * (x - y) ^ 2) (by positivity) (by positivity) (le_of_eq (by field_simp))
    --> am : 2 * (y * (x - y)) ≤ e * y ^ 2 + 1 / e * (x - y) ^ 2
    linarith [mul_le_mul_of_nonneg_left am sh, mul_le_mul_of_nonneg_left R (show 0 ≤ Share T v * (1 + 1 / e) by positivity)]
  have o0 := one 0 two_pos
  --> o0 : -(Share T 0 * ∑ i ∈ range (cNat T 0), (1 + 1 / cWt T (First T 0 + i) 0) * Res T 0 (First T 0 + i)) * (k1 f f + cReal T 2 * ip f f) - ∑ i ∈ range (cNat T 0), Pen T (First T 0 + i) * ip f (gg T (First T 0 + i)) ^ 2 ≤ Share T 0 * FM T 0 f f
  have o1 := one 1 one_lt_two
  --> o1 : -(Share T 1 * ∑ i ∈ range (cNat T 1), (1 + 1 / cWt T (First T 1 + i) 0) * Res T 1 (First T 1 + i)) * (k1 f f + cReal T 2 * ip f f) - ∑ i ∈ range (cNat T 1), Pen T (First T 1 + i) * ip f (gg T (First T 1 + i)) ^ 2 ≤ Share T 1 * FM T 1 f f
  have A := FF.h.2.2.2.2.2.2.2.2.2.2.2.2.2.2.2.2.2.2.2.2.2.2.1 T hT
  --> A : ∑ u ∈ range (First T 2), Res T 2 u / cWt T u 1 ≤ min (Form T 2 0 - Share T 0 - Share T 1) ((Form T 2 3 - Share T 0 * cReal T 0 ^ 2 - Share T 1 * cReal T 1 ^ 2) / cReal T 2) - ∑ v ∈ range 2, Share T v * ∑ i ∈ range (cNat T v), (1 + 1 / cWt T (First T v + i) 0) * Res T v (First T v + i)
  simp only [sum_range_succ, sum_range_zero, zero_add] at A
  --> A : … ≤ … - (Share T 0 * ∑ i ∈ range (cNat T 0), (1 + 1 / cWt T (First T 0 + i) 0) * Res T 0 (First T 0 + i) + Share T 1 * ∑ i ∈ range (cNat T 1), (1 + 1 / cWt T (First T 1 + i) 0) * Res T 1 (First T 1 + i))
  have N0 : 0 ≤ k1 f f + cReal T 2 * ip f f := add_nonneg (k1_nonneg f) (mul_nonneg c0.le (ip_self f))
  replace A := mul_le_mul_of_nonneg_right A N0
  --> A : (∑ u ∈ range (First T 2), Res T 2 u / cWt T u 1) * (k1 f f + cReal T 2 * ip f f) ≤ (… - …) * (k1 f f + cReal T 2 * ip f f)
  generalize hα : min (_ : ℝ) _ = α at A
  --> α : ℝ
  --> hα : min (Form T 2 0 - Share T 0 - Share T 1) ((Form T 2 3 - Share T 0 * cReal T 0 ^ 2 - Share T 1 * cReal T 1 ^ 2) / cReal T 2) = α
  --> A : … ≤ (α - …) * (k1 f f + cReal T 2 * ip f f)
  have a1 := mul_le_mul_of_nonneg_right (hα ▸ min_le_left _ _) (k1_nonneg f)
  --> a1 : α * k1 f f ≤ (Form T 2 0 - Share T 0 - Share T 1) * k1 f f
  have a2 := mul_le_mul_of_nonneg_right ((le_div_iff₀ c0).1 (hα ▸ min_le_right _ _)) (ip_self f)
  --> a2 : α * cReal T 2 * ip f f ≤ (Form T 2 3 - Share T 0 * cReal T 0 ^ 2 - Share T 1 * cReal T 1 ^ 2) * ip f f
  have sp : ∀ F : ℕ → ℝ, ∑ i ∈ range (First T 2), Pen T i * F i = ∑ i ∈ range (cNat T 0), Pen T (First T 0 + i) * F (First T 0 + i) +
      ∑ i ∈ range (cNat T 1), Pen T (First T 1 + i) * F (First T 1 + i) := fun F => by
    --> F : ℕ → ℝ
    --> ⊢ ∑ i ∈ range (First T 2), Pen T i * F i = ∑ i ∈ range (cNat T 0), Pen T (First T 0 + i) * F (First T 0 + i) + ∑ i ∈ range (cNat T 1), Pen T (First T 1 + i) * F (First T 1 + i)
    rw [show First T 2 = First T 1 + cNat T 1 from (add_assoc _ _ _).symm, sum_range_add, add_left_inj, show First T 1 = First T 0 + cNat T 0 from rfl, sum_range_add,
      sum_eq_zero fun i hi => by simp [Pen, mem_range.1 hi], zero_add]
  have z0 : Share T 0 * Chg T 0 = 14 := div_mul_cancel₀ _ (s0 0 two_pos).ne'
  have z1 : Share T 1 * Chg T 1 = 8 := div_mul_cancel₀ _ (s0 1 one_lt_two).ne'
  have e : FM T 2 f f = Share T 0 * FM T 0 f f + Share T 1 * FM T 1 f f + (Form T 2 0 - Share T 0 - Share T 1) * k1 f f +
      (Form T 2 3 - Share T 0 * cReal T 0 ^ 2 - Share T 1 * cReal T 1 ^ 2) * ip f f := by
    simp [FM, fm, Form]; linear_combination v1 (zz (-0.545)) f f * z0 + v1 (zz 0.955) f f * z1
  rw [sp]; /-> ⊢ … - (∑ i ∈ range (cNat T 0), Pen T (First T 0 + i) * ip f (gg T (First T 0 + i)) ^ 2 + ∑ i ∈ range (cNat T 1), Pen T (First T 1 + i) * ip f (gg T (First T 1 + i)) ^ 2) ≤ FM T 2 f f -/ linarith

lemma cert0 {T} (hT : T < 6) (w) (hw : w ∈ Adm (T = 0)) (o : ∀ m < 3, T < 4 ∨ m = 2 → ip w (OO.φ m) = 0) (t : ℕ → ℝ) {v} (hv : v = w + ∑ m ∈ range 3, t m • OO.φ m) :
    ∑ m ∈ range 3, Cst (6 * T + m) * (t m * t m) + (Cst (6 * T + 3) * ip w w + Cst (6 * T + 4) * k1 w w) ≤ h1 0 v v +
      ∑ k ∈ range (Kinds T), ∑ u ∈ range nBaz, ip v (gg T (9 + k * nBaz + u)) * ip v (gg T (9 + k * nBaz + u)) + ∑ j ∈ range 3, ip w (gg T (6 + j)) * ip w (gg T (6 + j)) := by
  obtain ⟨c0, w0, -⟩ := FF.h.2.2.2.2.2.2.2.2.2.2.2.2.2.2.2.2.2.2.2.2.2.1 T hT
  --> c0 : 0 < cReal T 2;  w0 : ∀ u < First T 2, 0 < cWt T u 0 ∧ 0 < cWt T u 1
  have nw := hw.1
  --> nw : Nice w
  obtain ⟨z, Y, Z⟩ : ∃ z, (∀ u < First T 2, HasL (First T 2 + 3) z (Dl u) (ip w (gg T u))) ∧ ∀ m < 3, HasL (First T 2 + 3) z (Dl (First T 2 + m)) (t m) :=
    ⟨fun i => if i < First T 2 then ip w (gg T i) else t (i - First T 2), fun u h => Eq.trans (HasL.dl (by omega)) (if_pos h), fun m h => Eq.trans (HasL.dl (by omega)) (by simp)⟩
  obtain ⟨x, X⟩ : ∃ x : ℕ → ℝ, ∀ u, HasL (First T 2 + 3) z (cLin T u) (x u) := ⟨_, fun _ => rfl⟩
  have U := fun u h => (Y u h).sub (HasL.sum (m := First T 2) fun j _ => (X j).times (Ham T 3 u j))
  --> U : ∀ u < First T 2, HasL (First T 2 + 3) z (fun i => Dl u i - ∑ k ∈ range (First T 2), Ham T 3 u k * cLin T k i) (ip w (gg T u) - ∑ k ∈ range (First T 2), Ham T 3 u k * x k)
  have V := fun u h => (((U u h).times 2).add (HasL.sum (m := First T 2) fun j _ => (X j).times (Ham T 2 u j))).sub ((X u).times (cWt T u 1))
  --> V : ∀ u < First T 2, HasL (First T 2 + 3) z (fun i => 2 * (Dl u i - ∑ k ∈ range (First T 2), Ham T 3 u k * cLin T k i) + ∑ k ∈ range (First T 2), Ham T 2 u k * cLin T k i - cWt T u 1 * cLin T u i) (2 * (ip w (gg T u) - ∑ k ∈ range (First T 2), Ham T 3 u k * x k) + ∑ k ∈ range (First T 2), Ham T 2 u k * x k - cWt T u 1 * x u)
  have le : 9 + Kinds T * nBaz ≤ First T 2 := Nat.le_add_right _ _
  have B : ∀ k < Kinds T, ∀ u < nBaz, HasL (First T 2 + 3) z (LinB T (9 + k * nBaz + u)) (ip v (gg T (9 + k * nBaz + u))) := fun k hk u hu => by
    --> k : ℕ;  hk : k < Kinds T;  u : ℕ;  hu : u < nBaz
    --> ⊢ HasL (First T 2 + 3) z (LinB T (9 + k * nBaz + u)) (ip v (gg T (9 + k * nBaz + u)))
    refine Eq.trans ((Y _ (by nlinarith)).add (HasL.sum fun m h => (Z m h).times (BazO T _ m))) ?_
    --> ⊢ ip w (gg T (9 + k * nBaz + u)) + ∑ k_1 ∈ range 3, BazO T (9 + k * nBaz + u) k_1 * t k_1 = ip v (gg T (9 + k * nBaz + u))
    rw [hv, add_ip, sum_ip]; refine congrArg _ (sum_congr rfl fun m hm => ?_)
    --> m : ℕ;  hm : m ∈ range 3
    --> ⊢ BazO T (9 + k * nBaz + u) m * t m = ip (t m • OO.φ m) (gg T (9 + k * nBaz + u))
    rw [mem_range] at hm; rw [smul_ip, mul_comm, ← bs_orb hm]; refine congrArg _ (Eq.symm ?_)
    --> hm : m < 3  ⊢ ip (bs m) (gg T (9 + k * nBaz + u)) = BazO T (9 + k * nBaz + u) m
    exact ((ip_bil.r _).comb _ (fun _ _ => inferInstance) fun q hq _ => (BG_eq 0 (lt_bas (by omega)) hq).symm).trans (sum_congr rfl fun _ _ => mul_comm _ _)
  have P := (((HasQ.sum fun u h => ((X u).mul (V u h)).sub (((U u h).mul (U u h)).times (Pen T u))).add
    (HasQ.sum fun k hk => HasQ.sum fun u hu => (B k hk u hu).mul (B k hk u hu))).add
    (HasQ.sum fun m (h : m < 3) => (((Y (6 + m) (by omega)).mul (Y (6 + m) (by omega))).add (((Y m (by omega)).mul (Y m (by omega))).times (if T < 4 ∨ m = 2 then 1000000 else 0))).add
      ((Z m h).mul (((((Y (3 + m) (by omega)).times 2).add ((Y m (by omega)).times (2 * dReal (1 + m)))).add (HasL.sum fun l hl => (Z l hl).times (HOrb m l))).sub
        ((Z m h).times (Cst (6 * T + m) + 0.001)))))).pos (FF.h.2.2.2.2.2.2.2.2.2.2.2.2.2.2.2.2.2.2.2.2.2.2.2.1 T hT).1
  have G := goerisch (q := FM T 2) (fm_bil ..) (N := fun f => k1 f f + cReal T 2 * ip f f) (fun f => add_nonneg (k1_nonneg f) (mul_nonneg c0.le (ip_self f)))
    (X := fun u => vv T 2 u 0) (fun u h => vv_adm T (by omega) h) (base hT) (fun u _ f _ => Res_le hT 2 u f) (fun u h => (w0 u h).2) le_rfl w hw x _ fun _ _ => rfl
  --> G : ∑ i ∈ range (First T 2), (x i * (2 * (ip w (gg T i) - ∑ j ∈ range (First T 2), ip (vv T 2 j 0) (gg T i) * x j) + ∑ j ∈ range (First T 2), FM T 2 (vv T 2 i 0) (vv T 2 j 0) * x j - cWt T i 1 * x i) - Pen T i * ((ip w (gg T i) - ∑ j ∈ range (First T 2), ip (vv T 2 j 0) (gg T i) * x j) * (ip w (gg T i) - ∑ j ∈ range (First T 2), ip (vv T 2 j 0) (gg T i) * x j))) ≤ FM T 2 w w
  simp only [Ham_ip, Ham_eq T (v := 2) (by omega)] at P
  have E : h1 0 v v = FM T 2 w w + (Cst (6 * T + 4) + 0.0001) * k1 w w + (Cst (6 * T + 3) + 0.0012) * ip w w +
      ∑ m ∈ range 3, t m * (2 * h1 0 w (OO.φ m) + ∑ l ∈ range 3, HOrb m l * t l) := by
    rw [hv, (h1_bil 0).add2, (h1_bil 0).comb, (h1_bil 0).sumr]
    --> ⊢ h1 0 w w + 2 * ∑ i ∈ range 3, h1 0 w (t i • OO.φ i) + ∑ i ∈ range 3, ∑ j ∈ range 3, t i * h1 0 (OO.φ i) (OO.φ j) * t j = …
    simp only [(h1_bil 0).smulr, HOrb, H1_eq 0 (ar_ob _) (ar_ob _), I1_ob, sum_range_succ, sum_range_zero]; rw [h1, FM, fm]; simp only [Form]; norm_num; ring
  have M : ∀ m < 3, (if T < 4 ∨ m = 2 then 1000000 else 0) * (ip w (gg T m) * ip w (gg T m)) + t m * (2 * ip w (gg T (3 + m)) + 2 * dReal (1 + m) * ip w (gg T m)) ≤
      2 * t m * h1 0 w (OO.φ m) + 0.001 * t m ^ 2 + 0.00003 * (k1 w w + 12 * ip w w) := fun m hm => by
    --> m : ℕ;  hm : m < 3
    --> ⊢ (if T < 4 ∨ m = 2 then 1000000 else 0) * (ip w (gg T m) * ip w (gg T m)) + t m * (2 * ip w (gg T (3 + m)) + 2 * dReal (1 + m) * ip w (gg T m)) ≤ 2 * t m * h1 0 w (OO.φ m) + 1e-3 * t m ^ 2 + 3e-5 * (k1 w w + 12 * ip w w)
    obtain ⟨e, l⟩ := FF.h.2.2.2.2.2.2.2.2.2.2.2.2.2.2.2.2.2.2.2.1 m hm
    --> e : bItem (3 + m) = ZItem m 3 0;  l : ZErr m 3 0 ≤ 17e-5
    have b := ((zb hm (q := 3) (g := 0) (by omega) (by omega)).2.2 w).trans (mul_le_mul_of_nonneg_right l (n1_nonneg _ _))
    --> b : |CC.Lam m 3 0 w - ip w (I1 (ZItem m 3 0))| ≤ 17e-5 * n1 12 w
    replace b := pow_le_pow_left₀ (abs_nonneg _) b 2
    --> b : |CC.Lam m 3 0 w - ip w (I1 (ZItem m 3 0))| ^ 2 ≤ (17e-5 * n1 12 w) ^ 2
    rw [sq_abs, mul_pow, n1_sq (by norm_num), show CC.Lam m 3 0 w = h1 0 w (OO.φ m) - dReal (1 + m) * ip w (OO.φ m) by simp [Ctx.Lam, h1, CC]] at b
    --> b : (h1 0 w (OO.φ m) - dReal (1 + m) * ip w (OO.φ m) - ip w (I1 (ZItem m 3 0))) ^ 2 ≤ 17e-5 ^ 2 * (k1 w w + 12 * ip w w)
    rw [gg_low T (by omega), gg_low T (by omega), bs_orb hm, bs_low (by omega), e,
      show (if T < 4 ∨ m = 2 then 1000000 else 0) * (ip w (OO.φ m) * ip w (OO.φ m)) = 0 by split_ifs with h <;> simp [o m hm, h]]
    --> ⊢ 0 + t m * (2 * ip w (I1 (ZItem m 3 0)) + 2 * dReal (1 + m) * ip w (OO.φ m)) ≤ …
    linarith [sq_nonneg (t m + 1000 * (h1 0 w (OO.φ m) - dReal (1 + m) * ip w (OO.φ m) - ip w (I1 (ZItem m 3 0)))), k1_nonneg w, ip_self w]
  simp only [sum_range_succ, sum_range_zero] at P E ⊢
  --> E : h1 0 v v = … + (0 + t 0 * (2 * h1 0 w (OO.φ 0) + (0 + HOrb 0 0 * t 0 + HOrb 0 1 * t 1 + HOrb 0 2 * t 2)) + t 1 * (2 * h1 0 w (OO.φ 1) + (0 + HOrb 1 0 * t 0 + HOrb 1 1 * t 1 + HOrb 1 2 * t 2)) + t 2 * (2 * h1 0 w (OO.φ 2) + (0 + HOrb 2 0 * t 0 + HOrb 2 1 * t 1 + HOrb 2 2 * t 2)))
  --> ⊢ 0 + Cst (6 * T + 0) * (t 0 * t 0) + Cst (6 * T + 1) * (t 1 * t 1) + Cst (6 * T + 2) * (t 2 * t 2) + … ≤ … + (0 + ip w (gg T (6 + 0)) * ip w (gg T (6 + 0)) + ip w (gg T (6 + 1)) * ip w (gg T (6 + 1)) + ip w (gg T (6 + 2)) * ip w (gg T (6 + 2)))
  linarith [M 0 (by omega), M 1 (by omega), M 2 (by omega), k1_nonneg w, ip_self w]

lemma mix_eq {r s} (hr : Ar r = 1) (hs : Ar s = 1) (x y) : Mix r s x y = nr (I1 r + x • I1 s + y • OO.φ 2) := by
  rw [Mix, nr, ip_bil.add2, ip_bil.add2]; simp only [G1_ip, hr, hs, ar_ob, I1_ob, add_ip, ip_smul, smul_ip, OO.one]; congr 1; /-> ⊢ ip (I1 r) (I1 r) + x ^ 2 * ip (I1 s) (I1 s) + y ^ 2 + 2 * (x * ip (I1 r) (I1 s) + y * ip (I1 r) (OO.φ 2) + x * y * ip (I1 s) (OO.φ 2)) = ip (I1 r) (I1 r) + 2 * (x * ip (I1 r) (I1 s)) + x * (x * ip (I1 s) (I1 s)) + 2 * (y * (ip (I1 r) (OO.φ 2) + x * ip (I1 s) (OO.φ 2))) + y * (y * 1) -/ ring

lemma coupling {a d} (ha : a ∈ labs 0) (hd : d ∈ labs 3) (ne : ¬(a = some 2 ∧ d = some 3)) (w : Fn 2) [Nice w] (p0 : OO.Pr 0 0 a w = w) (p1 : OO.Pr 1 3 d w = w) :
    O2 0 1 w (tp (OO.φ 2) (OO.φ 2)) ^ 2 ≤ Cst (38 + kc a d) * ((if a = none then kin 0 w w else 0) + (if d = none then kin 1 w w else 0) + Cst (41 + kc a d) * ip w w) := by
  have l1 : ∀ m : Fin 4, some m ∈ labs 0 → m = 2 ∨ m.1 < 2 ∧ kc (some m) none = 1 := by decide
  obtain ⟨-, c0, c1, c2, k2, k0, H⟩ := FF.h.2.2.2.2.2.2.2.2.2.2.2.2.2.2.2.2.2.2.2.2.2.2.2.2.2.1
  --> c0 : 12 ≤ Cst 41;  c1 : 12 ≤ Cst 42;  c2 : lC 28 ≤ Cst 43;  k2 : Sector 28 ^ 2 ≤ Cst 40
  --> k0 : 2 * (ZErr 2 3 0 + ZErr 2 2 2 + Mix (ZItem 2 3 0) (ZItem 2 2 2) 1 (dReal 6) / √(Cst 41)) ^ 2 ≤ Cst 38
  --> H : ∀ m < 2, Self (Ob m) 1 ≤ Cst 41 ∧ (ZErr 2 m 2 + Mix (ZItem 2 m 2) (Ob 2) 0 (dReal (4 + m)) / √(Cst 42)) ^ 2 ≤ Cst 39
  have O : ∀ (f g : F1) [Nice f] [Nice g], O2 0 1 (tp f g) (tp (OO.φ 2) (OO.φ 2)) =
      ip g (OO.φ 2) * h1 0 f (OO.φ 2) + ip f (OO.φ 2) * h1 0 g (OO.φ 2) + cf (f * OO.φ 2) (g * OO.φ 2) := fun f g _ _ => by
    --> f g : Space → ℝ;  x✝¹ : Nice f;  x✝ : Nice g
    --> ⊢ O2 0 1 (tp f g) (tp (OO.φ 2) (OO.φ 2)) = ip g (OO.φ 2) * h1 0 f (OO.φ 2) + ip f (OO.φ 2) * h1 0 g (OO.φ 2) + cf (f * OO.φ 2) (g * OO.φ 2)
    rw [O2, ww_tp]; congr 2
    --> ⊢ hh 0 0 (tp f g) (tp (OO.φ 2) (OO.φ 2)) = ip g (OO.φ 2) * h1 0 f (OO.φ 2)
    · rw [tp_eq, tp_eq, sl_hh_adj, Spl.con_ten, (h1_bil _).smull, ip_f1]
    --> ⊢ hh 0 1 (tp f g) (tp (OO.φ 2) (OO.φ 2)) = ip f (OO.φ 2) * h1 0 g (OO.φ 2)
    · rw [tp_eq', tp_eq', sl_hh_adj, Spl.con_ten, (h1_bil _).smull, ip_f1]
  have fin : ∀ {x e c : ℝ} (f z : F1) [Nice f] [Nice z], 12 ≤ c → 0 ≤ e → |x - ip f z| ≤ e * n1 12 f → x ^ 2 ≤ (e + nr z / √c) ^ 2 * (k1 f f + c * ip f f) := fun {x e c} f z _ _ hc e0 h => by
    --> x e c : ℝ;  f z : Space → ℝ;  x✝¹ : Nice f;  x✝ : Nice z;  hc : 12 ≤ c;  e0 : 0 ≤ e
    --> h : |x - ip f z| ≤ e * n1 12 f  ⊢ x ^ 2 ≤ (e + nr z / √c) ^ 2 * (k1 f f + c * ip f f)
    rw [← n1_sq (by linarith), ← mul_pow, ← sq_abs]; gcongr
    --> ⊢ |x| ≤ (e + nr z / √c) * n1 c f
    rw [← ip_f1, ← nn_f1] at h
    --> h : |x - ip (f1 f) (f1 z)| ≤ e * nn 12 (f1 f)
    grw [← sub_add_cancel x (ip (f1 f) (f1 z)), abs_add_le, h, ip_nn hc, nn_mono hc, nn_f1, nr_f1, add_mul]
  have N : ∀ {c} (f : F1), 12 ≤ c → 0 ≤ k1 f f + c * ip f f := fun f h => add_nonneg (k1_nonneg f) (mul_nonneg (by linarith) (ip_self f))
  have A : ∀ (f : F1) [Nice f], ip f (OO.φ 2) = 0 → (h1 0 f (OO.φ 2) + cf (f * OO.φ 2) (OO.φ 2 * OO.φ 2)) ^ 2 ≤ Cst 38 / 2 * (k1 f f + Cst 41 * ip f f) := fun f _ o => by
    --> f : Space → ℝ;  x✝ : Nice f;  o : ip f (OO.φ 2) = 0
    --> ⊢ (h1 0 f (OO.φ 2) + cf (f * OO.φ 2) (OO.φ 2 * OO.φ 2)) ^ 2 ≤ Cst 38 / 2 * (k1 f f + Cst 41 * ip f f)
    obtain ⟨a1, e1, z1⟩ := zb (f := 2) (q := 3) (g := 0) (by omega) (by omega) (by omega)
    --> a1 : Ar (ZItem 2 3 0) = 1;  e1 : 0 ≤ ZErr 2 3 0
    --> z1 : ∀ (v : Space → ℝ) [Nice v], |CC.Lam 2 3 0 v - ip v (I1 (ZItem 2 3 0))| ≤ ZErr 2 3 0 * n1 12 v
    obtain ⟨a2, e2, z2⟩ := zb (f := 2) (q := 2) (g := 2) (by omega) (by omega) (by omega)
    --> a2 : Ar (ZItem 2 2 2) = 1;  e2 : 0 ≤ ZErr 2 2 2
    --> z2 : ∀ (v : Space → ℝ) [Nice v], |CC.Lam 2 2 2 v - ip v (I1 (ZItem 2 2 2))| ≤ ZErr 2 2 2 * n1 12 v
    rw [mix_eq a1 a2] at k0
    --> k0 : 2 * (ZErr 2 3 0 + ZErr 2 2 2 + nr (I1 (ZItem 2 3 0) + 1 • I1 (ZItem 2 2 2) + dReal 6 • OO.φ 2) / √(Cst 41)) ^ 2 ≤ Cst 38
    refine (fin f _ c0 (add_nonneg e1 e2) ?_).trans (mul_le_mul_of_nonneg_right ((le_div_iff₀' two_pos).2 k0) (N f c0))
    --> ⊢ |h1 0 f (OO.φ 2) + cf (f * OO.φ 2) (OO.φ 2 * OO.φ 2) - ip f (I1 (ZItem 2 3 0) + 1 • I1 (ZItem 2 2 2) + dReal 6 • OO.φ 2)| ≤ (ZErr 2 3 0 + ZErr 2 2 2) * n1 12 f
    rw [add_mul]; refine le_of_eq_of_le (congrArg _ ?_) ((abs_add_le _ _).trans (add_le_add (z1 f) (z2 f)))
    --> ⊢ … = CC.Lam 2 3 0 f - ip f (I1 (ZItem 2 3 0)) + (CC.Lam 2 2 2 f - ip f (I1 (ZItem 2 2 2)))
    simp [Ctx.Lam, h1, CC_orb, ip_add, ip_smul, o]; /-> ⊢ 2⁻¹ * k1 f (OO.φ 2) - 14 * v1 (zz (-0.545)) f (OO.φ 2) - 8 * v1 (zz 0.955) f (OO.φ 2) + cf (f * OO.φ 2) (OO.φ 2 * OO.φ 2) - (ip f (I1 (ZItem 2 3 0)) + ip f (I1 (ZItem 2 2 2))) = 2⁻¹ * k1 f (OO.φ 2) - 14 * v1 (zz (-0.545)) f (OO.φ 2) - 8 * v1 (zz 0.955) f (OO.φ 2) - ip f (I1 (ZItem 2 3 0)) + (cf (f * OO.φ 2) (OO.φ 2 * OO.φ 2) - ip f (I1 (ZItem 2 2 2))) -/ ring
  have K0 : 0 ≤ Cst 38 := le_trans (by positivity) k0
  have o : ip w (tp (OO.φ 2) (OO.φ 2)) = 0 := by
    by_cases h : a = some 2
    --> h : a = some 2
    · have := OO.Pr_Pr 1 (o := some 3) (by decide) hd w
      --> this : OO.Pr 1 3 (some 3) (OO.Pr 1 3 d w) = if some 3 = d then OO.Pr 1 3 d w else 0
      rw [p1, if_neg fun e => ne ⟨h, e.symm⟩, Orb.Pr, OO.PP1_tt] at this
      --> this : tp (OO.tt w ↑3) (OO.φ ↑3) = 0
      simpa [ip_tp, Orb.tt, OO.phi3, OO.one, ip_con1] using congrArg (ip · (tp (OO.φ 2) (OO.φ 2))) this
    --> h : ¬a = some 2
    · have := OO.Pr_Pr 0 (o := some 2) (by decide) ha w
      --> this : OO.Pr 0 0 (some 2) (OO.Pr 0 0 a w) = if some 2 = a then OO.Pr 0 0 a w else 0
      rw [p0, if_neg (Ne.symm h), Orb.Pr, OO.PP0_tt] at this
      --> this : tp (OO.φ ↑2) (OO.tt (tr w) ↑2) = 0
      rw [← ip_tr, tr_tp]; /-> ⊢ ip (tr w) (tp (OO.φ 2) (OO.φ 2)) = 0 -/ simpa [ip_tp, Orb.tt, OO.one, ip_con1] using congrArg (ip · (tp (OO.φ 2) (OO.φ 2))) this
  have S : ∀ m : Fin 4, a = some m → ∃ g, Nice g ∧ w = tp (OO.φ m) g := fun m e => ⟨OO.tt (tr w) m, inferInstance, by rw [← OO.PP0_tt]; /-> m : Fin 4;  e : a = some m  ⊢ w = PP 0 (OO.φ ↑m) w -/ exact (e ▸ p0).symm⟩
  obtain rfl | rfl : d = none ∨ d = some 3 := by clear * - hd; revert d; /-> ⊢ ∀ {d : Lb}, d ∈ labs 3 → d = none ∨ d = some 3 -/ decide
  --> ⊢ O2 0 1 w (tp (OO.φ 2) (OO.φ 2)) ^ 2 ≤ Cst (38 + kc a none) * (((if a = none then kin 0 w w else 0) + if none = none then kin 1 w w else 0) + Cst (41 + kc a none) * ip w w)
  · rcases a with _ | m
    --> ha : none ∈ labs 0;  p0 : OO.Pr 0 0 none w = w
    --> S : ∀ (m : Fin 4), none = some m → ∃ g, Nice g ∧ w = tp (OO.φ ↑m) g
    --> ne : ¬(none = some 2 ∧ none = some 3)
    --> ⊢ O2 0 1 w (tp (OO.φ 2) (OO.φ 2)) ^ 2 ≤ Cst (38 + kc none none) * (((if none = none then kin 0 w w else 0) + …) + Cst (41 + kc none none) * ip w w)
    · obtain ⟨l, D⟩ := dlist (S := 12) (by omega) rfl w ⟨asym_of (by omega) rfl (by omega), Fin.forall_fin_two.2 ⟨p0 ▸ OO.Qs_Pr 0 0 w, p1 ▸ OO.Qs_Pr 1 3 w⟩⟩
      --> l : 12 ≤ lC (16 + 12)
      --> D : |ww 0 1 w (tp (OO.φ (om (hs 12 2 0))) (OO.φ (om (hs 12 2 1))))| ≤ |Sector (16 + 12)| * nn (lC (16 + 12)) w
      replace D : |ww 0 1 w (tp (OO.φ 2) (OO.φ 2))| ^ 2 ≤ (|Sector 28| * nn (lC 28) w) ^ 2 := pow_le_pow_left₀ (abs_nonneg _) D 2
      rw [mul_pow, sq_abs, sq_abs, nn_sq (by linarith)] at D
      --> D : ww 0 1 w (tp (OO.φ 2) (OO.φ 2)) ^ 2 ≤ Sector 28 ^ 2 * (kt w w + lC 28 * ip w w)
      have z : ∀ (i j : Fin 2) k (m : Fin 4), i ≠ j → some m ∈ labs k → OO.φ m = OO.φ 2 → OO.Pr j k none w = w → hh 0 i w (tp (OO.φ 2) (OO.φ 2)) = 0 := fun i j k m e h c p => by
        --> i j : Fin 2;  k m : Fin 4;  e : i ≠ j;  h : some m ∈ labs k;  c : OO.φ ↑m = OO.φ 2
        --> p : OO.Pr j k none w = w  ⊢ hh 0 i w (tp (OO.φ 2) (OO.φ 2)) = 0
        have : OO.Pr j k (some m) (tp (OO.φ 2) (OO.φ 2)) = tp (OO.φ 2) (OO.φ 2) := by
          fin_cases j <;> simp [Orb.Pr, c, OO.PP0_tt, OO.PP1_tt, tr_tp] <;> rw [Orb.tt, tp_eq (OO.φ 2) (OO.φ 2), Spl.con_ten, ip_f1, OO.one, one_smul] <;> rfl
        rw [← p, OO.Pr_sa (loc_hh 0 e), ← this, OO.Pr_Pr j (Orb.none_mem k) h, if_neg (by simp), ((hh_bil _ _).r _).zero]
      rw [O2, z 0 1 3 3 (by decide) (by decide) OO.phi3 p1, z 1 0 0 2 (by decide) (by decide) rfl p0, zero_add, zero_add]
      --> ⊢ ww 0 1 w (tp (OO.φ 2) (OO.φ 2)) ^ 2 ≤ …
      refine D.trans (mul_le_mul k2 ?_ (nn_pos (by linarith) w) ((sq_nonneg _).trans k2))
      --> ⊢ kt w w + lC 28 * ip w w ≤ … + Cst (41 + kc none none) * ip w w
      rw [kt, Fin.sum_univ_two]; /-> ⊢ kin 0 w w + kin 1 w w + lC 28 * ip w w ≤ … -/ exact add_le_add le_rfl (mul_le_mul_of_nonneg_right c2 (ip_self w))
    --> m : Fin 4;  ha : some m ∈ labs 0;  p0 : OO.Pr 0 0 (some m) w = w
    --> S : ∀ (m_1 : Fin 4), some m = some m_1 → ∃ g, Nice g ∧ w = tp (OO.φ ↑m_1) g
    --> ne : ¬(some m = some 2 ∧ none = some 3)
    --> ⊢ O2 0 1 w (tp (OO.φ 2) (OO.φ 2)) ^ 2 ≤ Cst (38 + kc (some m) none) * (((if some m = none then kin 0 w w else 0) + …) + Cst (41 + kc (some m) none) * ip w w)
    obtain ⟨g, _, rfl⟩ := S m rfl
    --> g : Space → ℝ;  left✝ : Nice g;  o : ip (tp (OO.φ ↑m) g) (tp (OO.φ 2) (OO.φ 2)) = 0
    --> p1 : OO.Pr 1 3 none (tp (OO.φ ↑m) g) = tp (OO.φ ↑m) g
    --> p0 : OO.Pr 0 0 (some m) (tp (OO.φ ↑m) g) = tp (OO.φ ↑m) g
    --> S : ∀ (m_1 : Fin 4), some m = some m_1 → ∃ g_1, Nice g_1 ∧ tp (OO.φ ↑m) g = tp (OO.φ ↑m_1) g_1
    --> ⊢ O2 0 1 (tp (OO.φ ↑m) g) (tp (OO.φ 2) (OO.φ 2)) ^ 2 ≤ Cst (38 + kc (some m) none) * (((if some m = none then kin 0 (tp (OO.φ ↑m) g) (tp (OO.φ ↑m) g) else 0) + if none = none then kin 1 (tp (OO.φ ↑m) g) (tp (OO.φ ↑m) g) else 0) + Cst (41 + kc (some m) none) * ip (tp (OO.φ ↑m) g) (tp (OO.φ ↑m) g))
    have og : ip g (OO.φ 2) = 0 := by
      have := (p1 ▸ OO.Qs_Pr 1 3 _ : OO.Qs 1 3 (tp (OO.φ m) g)).ip (m := 3) (by decide) (f1 (OO.φ m))
      --> this : ip (tp (OO.φ ↑m) g) ((sl 1).ten (OO.φ ↑3) (f1 (OO.φ ↑m))) = 0
      rw [← tp_eq'] at this; /-> this : ip (tp (OO.φ ↑m) g) (tp (OO.φ ↑m) (OO.φ ↑3)) = 0 -/ simpa [ip_tp, OO.one, OO.phi3] using this
    rw [O, og, cf_bil.symm]; simp only [kin1_tp, ip_tp, OO.one, reduceCtorEq, if_true, if_false, one_mul, zero_mul, zero_add]
    --> ⊢ (ip (OO.φ ↑m) (OO.φ 2) * h1 0 g (OO.φ 2) + cf (g * OO.φ 2) (OO.φ ↑m * OO.φ 2)) ^ 2 ≤ Cst (38 + kc (some m) none) * (k1 g g + Cst (41 + kc (some m) none) * ip g g)
    obtain rfl | ⟨m2, e⟩ : m = 2 ∨ m.1 < 2 ∧ kc (some m) none = 1 := l1 m ha
    --> ⊢ (ip (OO.φ ↑2) (OO.φ 2) * h1 0 g (OO.φ 2) + cf (g * OO.φ 2) (OO.φ ↑2 * OO.φ 2)) ^ 2 ≤ Cst (38 + kc (some 2) none) * (k1 g g + Cst (41 + kc (some 2) none) * ip g g)
    · erw [OO.one, one_mul]; /-> ⊢ (h1 0 g (OO.φ 2) + cf (g * OO.φ 2) (OO.φ ↑2 * OO.φ 2)) ^ 2 ≤ … -/ exact (A g og).trans (mul_le_mul_of_nonneg_right (half_le_self K0) (N g c0))
    obtain ⟨a1, e1, z1⟩ := zb (f := 2) (q := m) (g := 2) (by omega) (by omega) (by omega)
    --> a1 : Ar (ZItem 2 (↑m) 2) = 1;  e1 : 0 ≤ ZErr 2 (↑m) 2
    --> z1 : ∀ (v : Space → ℝ) [Nice v], |CC.Lam 2 (↑m) 2 v - ip v (I1 (ZItem 2 (↑m) 2))| ≤ ZErr 2 (↑m) 2 * n1 12 v
    have k1 := (H m m2).2
    --> k1 : (ZErr 2 (↑m) 2 + Mix (ZItem 2 (↑m) 2) (Ob 2) 0 (dReal (4 + ↑m)) / √(Cst 42)) ^ 2 ≤ Cst 39
    rw [mix_eq a1 (ar_ob 2)] at k1; rw [e, OO.orth, if_neg (by omega), zero_mul, zero_add]
    --> k1 : (ZErr 2 (↑m) 2 + nr (I1 (ZItem 2 (↑m) 2) + 0 • I1 (Ob 2) + dReal (4 + ↑m) • OO.φ 2) / √(Cst 42)) ^ 2 ≤ Cst 39
    --> ⊢ cf (g * OO.φ 2) (OO.φ ↑m * OO.φ 2) ^ 2 ≤ Cst (38 + 1) * (SiO.k1 g g + Cst (41 + 1) * ip g g)
    refine (fin g _ c1 e1 ?_).trans (mul_le_mul_of_nonneg_right k1 (N g c1))
    --> ⊢ |cf (g * OO.φ 2) (OO.φ ↑m * OO.φ 2) - ip g (I1 (ZItem 2 (↑m) 2) + 0 • I1 (Ob 2) + dReal (4 + ↑m) • OO.φ 2)| ≤ ZErr 2 (↑m) 2 * n1 12 g
    simpa [Ctx.Lam, show m.1 ≠ 3 by omega, CC_orb, ip_add, ip_smul, og] using z1 g
  --> ⊢ O2 0 1 w (tp (OO.φ 2) (OO.φ 2)) ^ 2 ≤ Cst (38 + kc a (some 3)) * (((if a = none then kin 0 w w else 0) + if some 3 = none then kin 1 w w else 0) + Cst (41 + kc a (some 3)) * ip w w)
  have K : kin 0 w w ≤ (if a = none then kin 0 w w else 0) + Cst 41 * ip w w := by
    rcases a with _ | m
    --> ha : none ∈ labs 0;  p0 : OO.Pr 0 0 none w = w
    --> S : ∀ (m : Fin 4), none = some m → ∃ g, Nice g ∧ w = tp (OO.φ ↑m) g
    --> ne : ¬(none = some 2 ∧ some 3 = some 3)
    --> ⊢ kin 0 w w ≤ (if none = none then kin 0 w w else 0) + Cst 41 * ip w w
    · exact le_add_of_nonneg_right (mul_nonneg (by linarith) (ip_self w))
    --> m : Fin 4;  ha : some m ∈ labs 0;  p0 : OO.Pr 0 0 (some m) w = w
    --> S : ∀ (m_1 : Fin 4), some m = some m_1 → ∃ g, Nice g ∧ w = tp (OO.φ ↑m_1) g
    --> ne : ¬(some m = some 2 ∧ some 3 = some 3)
    --> ⊢ kin 0 w w ≤ (if some m = none then kin 0 w w else 0) + Cst 41 * ip w w
    obtain ⟨g, _, rfl⟩ := S m rfl
    --> g : Space → ℝ;  left✝ : Nice g;  o : ip (tp (OO.φ ↑m) g) (tp (OO.φ 2) (OO.φ 2)) = 0
    --> p1 : OO.Pr 1 3 (some 3) (tp (OO.φ ↑m) g) = tp (OO.φ ↑m) g
    --> p0 : OO.Pr 0 0 (some m) (tp (OO.φ ↑m) g) = tp (OO.φ ↑m) g
    --> S : ∀ (m_1 : Fin 4), some m = some m_1 → ∃ g_1, Nice g_1 ∧ tp (OO.φ ↑m) g = tp (OO.φ ↑m_1) g_1
    --> ⊢ kin 0 (tp (OO.φ ↑m) g) (tp (OO.φ ↑m) g) ≤ (if some m = none then kin 0 (tp (OO.φ ↑m) g) (tp (OO.φ ↑m) g) else 0) + Cst 41 * ip (tp (OO.φ ↑m) g) (tp (OO.φ ↑m) g)
    rw [if_neg (by simp), kin0_tp, ip_tp, OO.one]
    --> ⊢ ip g g * k1 (OO.φ ↑m) (OO.φ ↑m) ≤ 0 + Cst 41 * (1 * ip g g)
    have := (H m ((l1 m ha).resolve_left fun e => ne ⟨congrArg some e, rfl⟩).1).1
    --> this : Self (Ob ↑m) 1 ≤ Cst 41
    rw [self11 (ar_ob m), I1_ob] at this; /-> this : k1 (OO.φ ↑m) (OO.φ ↑m) ≤ Cst 41 -/ linarith [mul_le_mul_of_nonneg_left this (ip_self g)]
  have K' : 0 ≤ if a = none then kin 0 w w else 0 := by have := kin_nonneg 0 w; /-> this : 0 ≤ kin 0 w w -/ positivity
  generalize (if a = none then kin 0 w w else 0) = k at K K'
  --> k : ℝ;  K : kin 0 w w ≤ k + Cst 41 * ip w w;  K' : 0 ≤ k
  --> ⊢ O2 0 1 w (tp (OO.φ 2) (OO.φ 2)) ^ 2 ≤ Cst (38 + kc a (some 3)) * ((k + …) + Cst (41 + kc a (some 3)) * ip w w)
  obtain ⟨f, _, rfl⟩ : ∃ f, Nice f ∧ w = tp f (OO.φ 2) := ⟨OO.tt w 3, inferInstance, by rw [← OO.phi3, ← OO.PP1_tt]; /-> ⊢ w = PP 1 (OO.φ 3) w -/ exact p1.symm⟩
  --> ⊢ O2 0 1 (tp f (OO.φ 2)) (tp (OO.φ 2) (OO.φ 2)) ^ 2 ≤ Cst (38 + kc a (some 3)) * ((k + if some 3 = none then kin 1 (tp f (OO.φ 2)) (tp f (OO.φ 2)) else 0) + Cst (41 + kc a (some 3)) * ip (tp f (OO.φ 2)) (tp f (OO.φ 2)))
  simp only [kin0_tp, ip_tp, OO.one, mul_one, one_mul] at o K
  --> o : ip f (OO.φ 2) = 0;  K : k1 f f ≤ k + Cst 41 * ip f f
  simp only [O, o, kc, ip_tp, OO.one, true_or, reduceCtorEq, if_true, if_false, one_mul, zero_mul, add_zero, mul_one]
  --> ⊢ (h1 0 f (OO.φ 2) + cf (f * OO.φ 2) (OO.φ 2 * OO.φ 2)) ^ 2 ≤ Cst 38 * (k + Cst 41 * ip f f)
  linarith [A f o, mul_le_mul_of_nonneg_left K K0, mul_nonneg K0 K']

def RR (chk : PR.Check) : Rough OO PR where
  B := nBaz
  β T t u := gg T (9 + t * nBaz + u)
  χ T j := gg T (6 + j)
  nβ := inferInstance
  nχ := inferInstance
  chk := chk
  cpl a ha d hd ne w _ := by simpa only [PR, cq_eq] using coupling ha hd ne w
  ec := by
    --> ⊢ ↑PR.Ec ≤ O2 0 1 (tp (OO.φ 2) (OO.φ 2)) (tp (OO.φ 2) (OO.φ 2))
    refine (cq_eq 36).trans_le (FF.h.2.2.2.2.2.2.2.2.2.2.2.2.2.2.2.2.2.2.2.2.2.2.2.2.2.1.1.trans_eq ?_)
    --> ⊢ 2 * HOrb 2 2 + SelfW 4 = O2 0 1 (tp (OO.φ 2) (OO.φ 2)) (tp (OO.φ 2) (OO.φ 2))
    rw [O2, ww_tp, SelfW_eq (by omega), HOrb, H1_eq 0 (ar_ob 2) (ar_ob 2), two_mul, I1_ob]; congr 2
    --> ⊢ h1 0 (OO.φ 2) (OO.φ 2) = hh 0 0 (tp (OO.φ 2) (OO.φ 2)) (tp (OO.φ 2) (OO.φ 2))
    · rw [tp_eq, sl_hh_adj, Spl.con_ten, ip_f1, OO.one, one_smul]
    --> ⊢ h1 0 (OO.φ 2) (OO.φ 2) = hh 0 1 (tp (OO.φ 2) (OO.φ 2)) (tp (OO.φ 2) (OO.φ 2))
    · rw [tp_eq', sl_hh_adj, Spl.con_ten, ip_f1, OO.one, one_smul]
  chi T hT t0 := by have := (FF.h.2.2.2.2.2.2.2.2.2.2.2.2.2.2.2.2.2.2.2.2.2.2.2.1 T hT).2.resolve_left t0; simp only [VG_eq] at this; /-> this : ∑ x ∈ range 3, of1 0 (vv T 2 (6 + x) 3) (vv T 2 (6 + x) 3) ≤ Cst (6 * T + 5)  ⊢ ∑ j ∈ range 3, ip (gg T (6 + j)) (gg T (6 + j)) ≤ ↑(PR.ε T 5) -/ exact this.trans (cq_eq _).ge
  cert T hT k hk v _ ax := by
    --> ⊢ ∑ m ∈ os k, ↑(PR.ε T (min (↑m) 2)) * (ip v (OO.φ ↑m) * ip v (OO.φ ↑m)) + (↑(PR.ε T 3) * ip (OO.Q1 k v) (OO.Q1 k v) + ↑(PR.ε T 4) * k1 (OO.Q1 k v) (OO.Q1 k v)) ≤ h1 0 v v + ∑ t ∈ range (nb T), ∑ μ ∈ range nBaz, ip v (gg T (9 + t * nBaz + μ)) * ip v (gg T (9 + t * nBaz + μ)) + ∑ j ∈ range 3, ip (OO.Q1 k v) (gg T (6 + j)) * ip (OO.Q1 k v) (gg T (6 + j))
    have km : ∀ m, k.1 < 3 ∨ m = 2 ↔ T < 4 ∨ m = 2 := fun m => by split_ifs at hk <;> omega
    have cl : ∀ m, OO.φ (om m) = OO.φ m := fun m => OO.cl m
    refine le_of_eq_of_le ?_ (cert0 hT (OO.Q1 k v) (sub_mem ⟨‹_›, fun h => ax (of_decide_eq_true h)⟩ (sum_mem fun m _ => Submodule.smul_mem _ _ ⟨inferInstance, fun _ => OO.ax m⟩))
      (fun m hm h => ?_) (fun m => if k.1 < 3 ∨ m = 2 then ip v (OO.φ m) else 0) (v := v) ?_)
    --> ⊢ … = ∑ m ∈ range 3, Cst (6 * T + m) * ((if ↑k < 3 ∨ m = 2 then ip v (OO.φ m) else 0) * if ↑k < 3 ∨ m = 2 then ip v (OO.φ m) else 0) + (Cst (6 * T + 3) * ip (OO.Q1 k v) (OO.Q1 k v) + Cst (6 * T + 4) * k1 (OO.Q1 k v) (OO.Q1 k v))
    · simp only [PR, cq_eq, ite_zero_mul_ite_zero, and_self]; simp only [mul_ite, mul_zero, os_sum, cl]; /-> ⊢ ∑ x ∈ os k, Cst (6 * T + min (↑x) 2) * (ip v (OO.φ ↑x) * ip v (OO.φ ↑x)) + … = ∑ x ∈ os k, Cst (6 * T + om x) * (ip v (OO.φ ↑x) * ip v (OO.φ ↑x)) + (Cst (6 * T + 3) * ip (OO.Q1 k v) (OO.Q1 k v) + Cst (6 * T + 4) * k1 (OO.Q1 k v) (OO.Q1 k v)) -/ rfl
    --> m : ℕ;  hm : m < 3;  h : T < 4 ∨ m = 2  ⊢ ip (OO.Q1 k v) (OO.φ m) = 0
    · obtain ⟨l, hl, rfl⟩ : ∃ l ∈ os k, om l = m := by rw [← km] at h; clear * - h hm; revert m; revert k; /-> ⊢ ∀ (k : Fin 4), ∀ m < 3, ↑k < 3 ∨ m = 2 → ∃ l ∈ os k, om l = m -/ decide
      --> ⊢ ip (OO.Q1 k v) (OO.φ (om l)) = 0
      rw [cl, Orb.Q1, sub_ip, sum_ip, sum_eq_single_of_mem l hl fun m hm e => by simp [smul_ip, OO.orth' hm hl, e], smul_ip, OO.one, mul_one, sub_self]
    --> ⊢ v = OO.Q1 k v + ∑ m ∈ range 3, (if ↑k < 3 ∨ m = 2 then ip v (OO.φ m) else 0) • OO.φ m
    · ext y; /-> y : Space  ⊢ v y = (OO.Q1 k v + ∑ m ∈ range 3, (if ↑k < 3 ∨ m = 2 then ip v (OO.φ m) else 0) • OO.φ m) y -/ simp only [Orb.Q1, Pi.add_apply, Pi.sub_apply, Finset.sum_apply, Pi.smul_apply, smul_eq_mul, ite_mul, zero_mul, os_sum, cl, sub_add_cancel]
  baz T t ht w _ o := by
    --> ⊢ (if t = 0 then 1 else 2) * ∑ μ ∈ range nBaz, ip w (tp (gg T (9 + t * nBaz + μ)) (OO.φ (if t = 2 then 0 else 2))) ^ 2 ≤ ww 0 1 w w
    have T2 : T < 2 ∧ t < 3 := by unfold nb at ht; /-> ht : t < if T = 0 then 3 else if T = 1 then 2 else 0 -/ split_ifs at ht <;> omega
    obtain ⟨z, p⟩ := FF.h.2.2.2.2.2.2.2.2.2.2.2.2.2.2.2.2.2.2.2.2.2.2.2.2.1 T T2.1 t ht
    --> z : ∀ u < nBaz, ∀ p < nBas, bUse (t / 2) p ≠ 0 ∨ Vec0 T 2 (9 + t * nBaz + u) 3 p = 0
    --> p : psd nBaz fun i j => Dl i j - ∑ p ∈ range nBas, Vec0 T 2 (9 + t * nBaz + i) 3 p * BazA T t j p
    rw [show (if t = 2 then 0 else 2) = 2 - 2 * (t / 2) by split_ifs <;> omega, ← bs_orb (by omega),
      show (if t = 0 then 1 else 2 : ℝ) = 1 + if t = 0 then 0 else 1 by split_ifs <;> norm_num]
    --> ⊢ (1 + if t = 0 then 0 else 1) * ∑ μ ∈ range nBaz, ip w (tp (gg T (9 + t * nBaz + μ)) (bs (2 - 2 * (t / 2)))) ^ 2 ≤ ww 0 1 w w
    refine bazley (fun u => gg T (9 + t * nBaz + u)) _ w (by split_ifs with h; exacts [.inl rfl, .inr ⟨rfl, o h⟩]) fun x => (p x).trans_eq ?_
    --> x : ℕ → ℝ  ⊢ (long)
    refine sum_congr rfl fun i hi => sum_congr rfl fun j hj => congrArg (fun u => x i * (Dl i j - u) * x j) ?_
    --> i : ℕ;  hi : i ∈ range nBaz;  j : ℕ;  hj : j ∈ range nBaz
    --> ⊢ ∑ p ∈ range nBas, Vec0 T 2 (9 + t * nBaz + i) 3 p * BazA T t j p = cr (gg T (9 + t * nBaz + i) * gg T (9 + t * nBaz + j)) (bs (2 - 2 * (t / 2)) * bs (2 - 2 * (t / 2))) - (if t = 0 then 0 else 1) * cr (gg T (9 + t * nBaz + i) * bs (2 - 2 * (t / 2))) (bs (2 - 2 * (t / 2)) * gg T (9 + t * nBaz + j))
    have ob : 2 - 2 * (t / 2) < nBas := lt_bas (by omega)
    simp only [BazA, BazR]; generalize 2 - 2 * (t / 2) = c at ob; generalize (if t = 0 then 0 else 1 : ℝ) = s
    --> c : ℕ;  ob : c < nBas;  s : ℝ  ⊢ (long)
    have ml : ∀ f : F1, Lin fun g => f * g := fun f => ⟨fun _ _ _ _ => mul_add _ _ _, fun _ _ => mul_smul_comm _ _ _⟩
    have Q : Bil fun f g : F1 => cr (f * g) (bs c * bs c) - s * cr (f * bs c) (bs c * g) :=
      ⟨fun f g => by rw [mul_comm f g, cr_bil.symm (f * _), mul_comm f, mul_comm g (bs c)], fun f _ =>
        ((cr_bil.l _).comp (ml f) fun _ _ => inferInstance).minus (((cr_bil.r _).comp (ml _) fun _ _ => inferInstance).times s)⟩
    refine Eq.trans (sum_congr rfl fun p hp => ?_) (Q.vv (Vec0 T 2 _ 3) (Vec0 T 2 _ 3) (M := fun p q => DenR p q c c - s * DenR p c c q)
      fun p a q b => by rw [DenR_eq a b ob ob, DenR_eq a ob ob b])
    --> p : ℕ;  hp : p ∈ range nBas
    --> ⊢ Vec0 T 2 (9 + t * nBaz + i) 3 p * ∑ x ∈ range nBas, ((if bUse (t / 2) p = 0 ∨ bUse (t / 2) x = 0 then 0 else if True then DenR p x c c else DenR p c c x) - s * if bUse (t / 2) p = 0 ∨ bUse (t / 2) x = 0 then 0 else if 1 = 0 then DenR p x c c else DenR p c c x) * Vec0 T 2 (9 + t * nBaz + j) 3 x = Vec0 T 2 (9 + t * nBaz + i) 3 p * ∑ r ∈ range nBas, (DenR p r c c - s * DenR p c c r) * Vec0 T 2 (9 + t * nBaz + j) 3 r
    obtain a | a := z i (mem_range.1 hi) p (mem_range.1 hp)
    swap; /-> a : Vec0 T 2 (9 + t * nBaz + i) 3 p = 0 -/ · simp only [a, zero_mul]
    --> a : bUse (t / 2) p ≠ 0
    exact congrArg _ (sum_congr rfl fun q hq => by obtain b | b := z j (mem_range.1 hj) q (mem_range.1 hq) <;> simp [a, b])

def xi (j : ℕ) : F1 := ∑ p ∈ range 6, LowC j p • bs (LowB p)
instance (j) : Nice (xi j) := by unfold xi; /-> ⊢ Nice (∑ p ∈ range 6, LowC j p • bs (LowB p)) -/ infer_instance

theorem final (chk : PR.Check) (pos : ∀ S < 16, 0 < PR.ω S ∧ 0 < PR.c S) {lo hi : ℝ} (u : dReal 7 + 224 / 3 < hi) (l1 : lo ≤ 4 * dReal 0 + 224 / 3) (l2 : lo ≤ bestLo) :
    Claim lo ∧ ¬Claim hi := by
  obtain ⟨γ, u1, u2, u3, -⟩ := FF.h.2.2.2.2.2.2.2.2.2.2.2.2.2.2.2.2.2.2.2.2.2.2.2.2.2.2.2.1
  --> γ : 0 < dReal 8;  u1 : 4 * dReal 0 ≤ dReal 7;  u2 : bestHi < dReal 7;  u3 : dReal 7 ≤ Cst 37
  obtain ⟨aA, aC, ps⟩ := FF.h.2.2.2.2.2.2.2.2.2.2.2.2.2.2.2.2.2.2.2.2.2.2.2.2.2.2.1
  --> aA : Ar (dNat 7) = 1;  aC : Ar (dNat 8) = 1
  --> ps : psd 3 fun i j => -∑ p ∈ range 6, ∑ q ∈ range 6, LowC i p * LowM p q * LowC j q - 1e-6 * Dl i j
  have lb : ∀ p < 6, LowB p < 9 := by decide
  refine enclose CC (RR chk) pos TRIAL good_trial (add_zero _) (add_zero _) (symm_trial fun S R h => ?_) Resid (fun F G _ _ r z => ?_) energy_trial (fun j => xi j) (fun j => ?_) (fun j m => ?_) (fun x v hv => ?_)
    γ u1 u2 (u3.trans (cq_eq 37).ge) u l1 (by simp only [PR, cq_eq]; /-> ⊢ lo ≤ 4 * CC.e + NR + (enVal + yVal) - (enErr + yErr) - ∑ x ∈ range 16, Resid x ^ 2 / Cst (56 + x) -/ exact l2)
  --> S : ℕ;  R : Space ≃ₗᵢ[ℝ] Space;  h : ∀ (x : Space), (R x).ofLp 2 = x.ofLp 2  ⊢ Fix (⇑R) (AA S)
  · unfold AA Orb.QQ; refine Fix.pr h (Fix.pr h (fun x => ?_) _ _ _ _) _ _ _ _
    --> x : Cf 2  ⊢ UU S (⇑R ∘ x) = UU S x
    have e : ∀ a o b m n x y, g2f a o b m n x y = exp (-(a * ‖x‖ ^ 2 + 2 * o * inner ℝ x y + b * ‖y‖ ^ 2 - Numerics.Con a o b (x 2) (y 2) + Numerics.Con a o b (x 2 - m) (y 2 - n))) :=
      fun a o b m n x y => by simp only [g2f, nsq, inn3, Numerics.Con]; congr 1; ring
    unfold UU I2; split_ifs <;> simp [g2, e, h]
  --> F : Cf 4 → ℝ;  G : Fam;  x✝¹ : Nice F;  x✝ : ∀ (S n : ℕ), Nice (G S n);  r : CC.Rep F G
  --> z : G 0 0 = 0
  --> ⊢ |HH CC.e F (AS (CC.ket TRIAL))| ≤ 6 * ∑ S ∈ range 16, Resid S * nn (↑(PR.c S)) (G S (dim S))
  · simpa only [PR, cq_eq, ket_trial] using residual r z
  --> j : Fin 3  ⊢ Ax (xi ↑j)
  · exact (sum_mem fun p hp => Submodule.smul_mem (Adm true) _ ⟨inferInstance, fun _ => bs_low (lb p (mem_range.1 hp)) ▸ IS_ax _⟩ : xi j ∈ Adm true).2 rfl
  --> j : Fin 3;  m : ℕ  ⊢ ip (xi ↑j) (CC.φ m) = 0
  · have e : xi j = bs (6 + j) - ∑ p ∈ range 3, ip (bs (6 + j)) (OO.φ p) • OO.φ p := by
      fin_cases j <;> simp (disch := first | omega | (apply lt_bas; omega)) [xi, sum_range_succ, LowC, LowB, Dl, BG_eq, of1, bs_orb] <;> abel
    rw [e, CC_orb, sub_ip, sum_ip, sum_eq_single_of_mem (min m 2) (by simp) fun p hp ne => by rw [smul_ip, OO.orth, if_neg (by simp at hp; omega), mul_zero], OO.cl, smul_ip, OO.one, mul_one, sub_self]
  --> x : Fin 3 → ℝ;  v : Space → ℝ;  hv : v = ∑ j, x j • xi ↑j
  --> ⊢ CC.Ed v - dReal 7 * ip v v + dReal 8 * (k1 v v + ↑(PR.c 2) * ip v v) + 1e-6 * ∑ j, x j ^ 2 ≤ 0
  have nv : Nice v := by rw [hv]; /-> ⊢ Nice (∑ j, x j • xi ↑j) -/ infer_instance
  have ml : ∀ f : F1, Lin fun g => f * g := fun f => ⟨fun _ _ _ _ => mul_add _ _ _, fun _ _ => mul_smul_comm _ _ _⟩
  have T : ∀ r, Bil fun f g : F1 => ip (f * g) (I1 r) := fun r => ⟨fun f g => by rw [mul_comm], fun f _ => (ip_bil.l _).comp (ml f) fun _ _ => inferInstance⟩
  have Q := ((fm_bil (1 / 2 + dReal 8 + lowErr) 14 8 (coreE - dReal 7 + dReal 8 * Cst 74 + lowErr)).plus (T (dNat 7))).plus ((T (dNat 8)).times 2)
  --> Q : Bil fun f g => fm (1 / 2 + dReal 8 + lowErr) 14 8 (coreE - dReal 7 + dReal 8 * Cst 74 + lowErr) f g + ip (f * g) (I1 (dNat 7)) + 2 * ip (f * g) (I1 (dNat 8))
  obtain ⟨y, hy⟩ : ∃ y : ℕ → ℝ, ∀ i : Fin 3, x i = y i := ⟨fun i => if h : i < 3 then x ⟨i, h⟩ else 0, by simp⟩
  simp only [hy] at hv ⊢; rw [← sum_range fun i => y i • xi i] at hv; rw [← sum_range fun i => y i ^ 2]
  --> hv : v = ∑ i ∈ range 3, y i • xi i
  --> ⊢ CC.Ed v - dReal 7 * ip v v + dReal 8 * (k1 v v + ↑(PR.c 2) * ip v v) + 1e-6 * ∑ i ∈ range 3, y i ^ 2 ≤ 0
  have E := Q.comb (range 3) xi xi y y
  rw [← hv] at E
  --> E : fm (1 / 2 + dReal 8 + lowErr) 14 8 (coreE - dReal 7 + dReal 8 * Cst 74 + lowErr) v v + ip (v * v) (I1 (dNat 7)) + 2 * ip (v * v) (I1 (dNat 8)) = ∑ i ∈ range 3, ∑ j ∈ range 3, y i * (fm (1 / 2 + dReal 8 + lowErr) 14 8 (coreE - dReal 7 + dReal 8 * Cst 74 + lowErr) (xi i) (xi j) + ip (xi i * xi j) (I1 (dNat 7)) + 2 * ip (xi i * xi j) (I1 (dNat 8))) * y j
  have P := ((HasQ.neg (z := y) (Eq.trans (sum_congr rfl fun i _ => sum_congr rfl fun j _ => congrArg (y i * · * y j) ?_) E.symm)).sub (HasQ.dl.times 0.000001)).pos ps
  swap
  --> i : ℕ;  x✝¹ : i ∈ range 3;  j : ℕ;  x✝ : j ∈ range 3
  --> ⊢ ∑ p ∈ range 6, ∑ q ∈ range 6, LowC i p * LowM p q * LowC j q = fm (1 / 2 + dReal 8 + lowErr) 14 8 (coreE - dReal 7 + dReal 8 * Cst 74 + lowErr) (xi i) (xi j) + ip (xi i * xi j) (I1 (dNat 7)) + 2 * ip (xi i * xi j) (I1 (dNat 8))
  · refine Eq.trans (sum_congr rfl fun p hp => sum_congr rfl fun q hq => congrArg (LowC i p * · * LowC j q) ?_) (Q.comb (range 6) _ _ _ _).symm
    --> p : ℕ;  hp : p ∈ range 6;  q : ℕ;  hq : q ∈ range 6
    --> ⊢ LowM p q = fm (1 / 2 + dReal 8 + lowErr) 14 8 … (bs (LowB p)) (bs (LowB q)) + ip (bs (LowB p) * bs (LowB q)) (I1 (dNat 7)) + 2 * ip (bs (LowB p) * bs (LowB q)) (I1 (dNat 8))
    have a := lb p (mem_range.1 hp); have b := lb q (mem_range.1 hq)
    --> a : LowB p < 9;  b : LowB q < 9
    simp only [LowM, BG_eq _ (lt_bas a) (lt_bas b), DenV_eq a b aA, DenV_eq a b aC]; /-> ⊢ (1 / 2 + dReal 8 + lowErr) * of1 1 (bs (LowB p)) (bs (LowB q)) - 14 * of1 2 (bs (LowB p)) (bs (LowB q)) - 8 * of1 3 (bs (LowB p)) (bs (LowB q)) + … * of1 0 (bs (LowB p)) (bs (LowB q)) + … + … = fm (1 / 2 + dReal 8 + lowErr) 14 8 (coreE - dReal 7 + dReal 8 * Cst 74 + lowErr) (bs (LowB p)) (bs (LowB q)) + ip (bs (LowB p) * bs (LowB q)) (I1 (dNat 7)) + 2 * ip (bs (LowB p) * bs (LowB q)) (I1 (dNat 8)) -/ rfl
  --> P : 0 ≤ -(fm (1 / 2 + dReal 8 + lowErr) 14 8 (coreE - dReal 7 + dReal 8 * Cst 74 + lowErr) v v + ip (v * v) (I1 (dNat 7)) + 2 * ip (v * v) (I1 (dNat 8))) - 1e-6 * ∑ i ∈ range 3, y i ^ 2
  have J : ∀ t < 6, ∀ r, Ar r = 1 → cf (v * v) (rho t) ≤ ip (v * v) (I1 r) + PotErr t r * (ip v v + k1 v v) := fun t ht r a => by
    --> t : ℕ;  ht : t < 6;  r : ℕ;  a : Ar r = 1
    --> ⊢ cf (v * v) (rho t) ≤ ip (v * v) (I1 r) + PotErr t r * (ip v v + k1 v v)
    have m := cf_mar (f1 v) (f1 v)
    --> m : √(cf ((sl 0).mar (f1 v * f1 v)) ((sl 0).mar (f1 v * f1 v))) ≤ nr (f1 v) * √(2 * nr (f1 v) * √(kin 0 (f1 v) (f1 v)))
    rw [mar_f1, nr_f1, kin_f1] at m
    --> m : √(cf (v * v) (v * v)) ≤ nr v * √(2 * nr v * √(k1 v v))
    have := nr_nonneg v
    --> this : 0 ≤ nr v
    have b : √(cf (v * v) (v * v)) ≤ ip v v + k1 v v := m.trans (by
      --> ⊢ nr v * √(2 * nr v * √(k1 v v)) ≤ ip v v + k1 v v
      linarith [sq_nonneg (nr v - √(2 * nr v * √(k1 v v))), sq_sqrt (show 0 ≤ 2 * nr v * √(k1 v v) by positivity), sq_nonneg (nr v - √(k1 v v)), nr_sq v, sq_sqrt (k1_nonneg v), k1_nonneg v])
    have := (le_abs_self _).trans ((poisson (green r) (v * v) (rho t)).trans (mul_le_mul_of_nonneg_right b (sqrt_nonneg _)))
    --> this : cf (v * v) (rho t) - ip (v * v) (I1 r) ≤ (ip v v + k1 v v) * pe (rho t) (I1 r)
    rw [PotErr_eq ht a]; /-> ⊢ cf (v * v) (rho t) ≤ ip (v * v) (I1 r) + pe (rho t) (I1 r) * (ip v v + k1 v v) -/ linarith
  have j0 : cf _ (OO.φ 0 * OO.φ 0) ≤ _ := J 0 (by omega) _ aA
  --> j0 : cf (v * v) (OO.φ 0 * OO.φ 0) ≤ ip (v * v) (I1 (dNat 7)) + PotErr 0 (dNat 7) * (ip v v + k1 v v)
  have j2 : cf _ (OO.φ 2 * OO.φ 2) ≤ _ := J 4 (by omega) _ aC
  --> j2 : cf (v * v) (OO.φ 2 * OO.φ 2) ≤ ip (v * v) (I1 (dNat 8)) + PotErr 4 (dNat 8) * (ip v v + k1 v v)
  have e3 : OO.E3 ≤ coreE := by
    have := (abs_le.1 (Eri_le (t := 0) (u := 4) (by omega) (by omega))).2
    --> this : cf (rho 0) (rho 4) - Eri 0 4 ≤ FitErr 0 * FitErr 4
    simp only [coreE, HOrb, H1_eq 0 (ar_ob _) (ar_ob _), I1_ob, SelfW_eq (t := 4) (by omega)]
    --> ⊢ OO.E3 ≤ h1 0 (OO.φ 0) (OO.φ 0) + 2 * h1 0 (OO.φ 2) (OO.φ 2) + cf (rho 4) (rho 4) + 2 * (Eri 0 4 + FitErr 0 * FitErr 4)
    exact add_le_add le_rfl (mul_le_mul_of_nonneg_left (sub_le_iff_le_add'.1 this) two_pos.le)
  rw [fm, lowErr] at P; rw [CC_orb, Orb.Ed, h1, show (PR.c 2 : ℝ) = Cst 74 from cq_eq _]
  --> P : 0 ≤ -((1 / 2 + dReal 8 + (PotErr 0 (dNat 7) + 2 * PotErr 4 (dNat 8))) * k1 v v - 14 * v1 (zz (-0.545)) v v - 8 * v1 (zz 0.955) v v + (coreE - dReal 7 + dReal 8 * Cst 74 + (PotErr 0 (dNat 7) + 2 * PotErr 4 (dNat 8))) * ip v v + ip (v * v) (I1 (dNat 7)) + 2 * ip (v * v) (I1 (dNat 8))) - 1e-6 * ∑ i ∈ range 3, y i ^ 2
  --> ⊢ OO.E3 * ip v v + (1 / 2 * k1 v v - 14 * v1 (zz (-0.545)) v v - 8 * v1 (zz 0.955) v v - 0 * ip v v) + cf (v * v) (OO.φ 0 * OO.φ 0) + 2 * cf (v * v) (OO.φ 2 * OO.φ 2) - dReal 7 * ip v v + dReal 8 * (k1 v v + Cst 74 * ip v v) + 1e-6 * ∑ i ∈ range 3, y i ^ 2 ≤ 0
  linarith [mul_le_mul_of_nonneg_right e3 (ip_self v)]
end SiO
end

theorem SiO.constants_ok : SiO.PR.Check := by decide +kernel
theorem SiO.weights_pos : ∀ S < 16, 0 < SiO.PR.ω S ∧ 0 < SiO.PR.c S := by decide +kernel

theorem main : Facts → Claim (-176.4251374) ∧ ¬Claim (-176.4250543) := fun h =>
  @SiO.final ⟨h⟩ SiO.constants_ok SiO.weights_pos _ _ h.2.2.2.2.2.2.2.2.2.2.2.2.2.2.2.2.2.2.2.2.2.2.2.2.2.2.2.1.2.2.2.2.1
    h.2.2.2.2.2.2.2.2.2.2.2.2.2.2.2.2.2.2.2.2.2.2.2.2.2.2.2.1.2.2.2.2.2.1
    h.2.2.2.2.2.2.2.2.2.2.2.2.2.2.2.2.2.2.2.2.2.2.2.2.2.2.2.1.2.2.2.2.2.2
```
